# Entropy of connected spanning subgraphs of the cubic lattice: bounds proved in Lean

## Problem

Let N(L) be the number of sets of nearest-neighbour bonds of an L by L by L cube of the cubic lattice that connect all of its L³ sites. The number is the entropy per site: the limit of log N(L) / L³, with the natural logarithm.

## Result

The exact value is between 2.062860980494087020099 and 2.0628609804940870202148. The gap is 5.6e-20 of its size. This result is probabilistic: some of the numerical facts use random numbers, and the proof shows that the chance of a false bound passing is at most 10⁻⁹.

## The claim in Lean 4

```lean
import Mathlib

namespace Problem

noncomputable section

abbrev Site := Fin 3 → ℤ

def cube (L : ℕ) : Finset Site := Fintype.piFinset fun _ => Finset.Ico (0 : ℤ) L

/-- `fromRel` makes the relation symmetric. -/
def grid (L : ℕ) : SimpleGraph (cube L) :=
  SimpleGraph.fromRel fun x y => ∃ i : Fin 3, y.val = x.val + Pi.single i 1

def count (L : ℕ) : ℕ := Nat.card {G : SimpleGraph (cube L) // G ≤ grid L ∧ G.Connected}

end

end Problem

noncomputable def value : ℝ :=
  Filter.limsup (fun L : ℕ => Real.log (Problem.count L) / (L : ℝ) ^ 3) Filter.atTop

def Lower (b : ℝ) : Prop := b ≤ value

def Upper (b : ℝ) : Prop := value ≤ b
```

## Numerical facts for the lower bound

The proof assumes some finite numerical facts, as the proposition `Facts`, with their definitions in the namespace `Numerics`. They were checked in ball arithmetic by a generated program, which isn't shown.

Some assertions are random. `Passes d` says that those hold for a draw `d` of independent uniform numbers, whose law is `Chance.law`. Of them, `Facts` says only that they hold with probability above 10⁻⁹.

## Proof for the lower bound

Comments that start with `-->` or `/->` are Lean's own output: what is new in the first goal and its hypotheses before the next tactic, apart from very long entries. In them, … is a subterm that hasn't changed since that goal or hypothesis was last shown.

```lean
/-! `omega`, with its certificate rewritten so that the kernels check it faster. Omega's own has them compute with lists of integers.
Here a linear form is one big number, got by putting `2 ^ (512 (i + 1))` for atom `i`, and a derivation is a sum of nonnegative terms with roundings. -/
namespace Packed

set_option exponentiation.threshold 512

noncomputable def nth (v : List ℤ) : ℕ → ℤ := v.rec (fun _ => 0) fun a _ f i => (i.beq 0).rec (f (i.sub 1)) a

/-- The linear form `a` packs to `p - n`, and `m` bounds its coefficients. -/
def Rep (v : List ℤ) (a : ℤ) (p n m : ℕ) : Prop := ∃ (c : ℕ → ℤ) (k : ℕ), (∀ i, |c i| ≤ m) ∧ ∀ l, k < l →
  a = ∑ i ∈ .range l, c i * nth (1 :: v) i ∧ p - n = ∑ i ∈ .range l, c i * (Nat.pow 2 512 : ℕ) ^ i

variable {v : List ℤ} {a : ℤ} {p n m : ℕ} (h : Rep v a p n m) {b : ℤ} {p' n' m' : ℕ} (h' : Rep v b p' n' m')

theorem basis (j k : ℕ) : Rep v (k * nth (1 :: v) j) (k * Nat.pow 2 512 ^ j) 0 k := by
  unfold Rep; generalize Nat.pow 2 512 = B
  --> B : ℕ
  --> ⊢ ∃ c k_1, (∀ (i : ℕ), |c i| ≤ ↑k) ∧ ∀ (l : ℕ), k_1 < l → ↑k * nth (1 :: v) j = ∑ i ∈ Finset.range l, c i * nth (1 :: v) i ∧ ↑(k * B ^ j) - ↑0 = ∑ i ∈ Finset.range l, c i * ↑B ^ i
  exact ⟨fun i => if i = j then k else 0, j, fun i => by dsimp only; split <;> simp, fun l h => by simp [h]⟩
theorem num (k : ℕ) : Rep v (.ofNat k) k 0 k := by
  have := basis (v := v) 0 k; /-> this : Rep v (↑k * nth (1 :: v) 0) (k * Nat.pow 2 512 ^ 0) 0 k -/ rwa [Nat.pow_zero, Nat.mul_one, show nth _ 0 = 1 from rfl, Int.mul_one] at this
theorem atom (i : ℕ) : Rep v (nth v i) ((Nat.pow 2 512).pow i.succ) 0 1 := by
  have := basis (v := v) i.succ 1; /-> this : Rep v (↑1 * nth (1 :: v) i.succ) (1 * Nat.pow 2 512 ^ i.succ) 0 1 -/ rwa [Nat.one_mul, Int.ofNat_one, Int.one_mul] at this
theorem zero (e : a = 0) : 0 ≤ a := e.ge
theorem scale (k : ℕ) : 0 ≤ a → 0 ≤ Int.ofNat k * a := Int.mul_nonneg (Int.natCast_nonneg k)
theorem neg_zero (e : a = 0) : 0 ≤ -a := Int.neg_nonneg_of_nonpos e.le
theorem absurd : ¬0 ≤ -Int.ofNat 1 := by decide

include h
theorem cast (e : b = a) : Rep v b p n m := e ▸ h
theorem neg : Rep v (-a) n p m :=
  let ⟨c, k, s, e⟩ := h
  ⟨(-c ·), k, fun i => (abs_neg _).trans_le (s i), fun l h => by simp only [neg_mul, Finset.sum_neg_distrib, ← (e l h).1, ← (e l h).2, neg_sub, and_self]⟩
theorem mul (k : ℕ) (e : b = .ofNat k) : Rep v (b * a) (k.mul p) (k.mul n) (k.mul m) := by
  obtain ⟨c, j, s, f⟩ := h
  --> c : ℕ → ℤ;  j : ℕ;  s : ∀ (i : ℕ), |c i| ≤ ↑m
  --> f : ∀ (l : ℕ), j < l → a = ∑ i ∈ Finset.range l, c i * nth (1 :: v) i ∧ ↑p - ↑n = ∑ i ∈ Finset.range l, c i * ↑(Nat.pow 2 512) ^ i
  refine ⟨(k * c ·), j, fun i => ?_, fun l h => ?_⟩
  --> i : ℕ  ⊢ |(fun x => ↑k * c x) i| ≤ ↑(k.mul m)
  · rw [abs_mul, Nat.abs_cast]; /-> ⊢ ↑k * |c i| ≤ ↑(k.mul m) -/ exact Int.mul_le_mul_of_nonneg_left (s i) k.cast_nonneg
  --> l : ℕ;  h : j < l
  --> ⊢ b * a = ∑ i ∈ Finset.range l, (fun x => ↑k * c x) i * nth (1 :: v) i ∧ ↑(k.mul p) - ↑(k.mul n) = ∑ i ∈ Finset.range l, (fun x => ↑k * c x) i * ↑(Nat.pow 2 512) ^ i
  · simp only [mul_assoc, ← Finset.mul_sum, ← (f l h).1, ← (f l h).2]; /-> ⊢ b * a = ↑k * a ∧ ↑(k.mul p) - ↑(k.mul n) = ↑k * (↑p - ↑n) -/ exact ⟨e ▸ rfl, (Int.mul_sub k p n).symm⟩

include h'
theorem add : Rep v (a + b) (p.add p') (n.add n') (m.add m') := by
  obtain ⟨c, k, s, e⟩ := h; obtain ⟨d, j, t, f⟩ := h'
  --> c : ℕ → ℤ;  k : ℕ;  s : ∀ (i : ℕ), |c i| ≤ ↑m
  --> e : ∀ (l : ℕ), k < l → a = ∑ i ∈ Finset.range l, c i * nth (1 :: v) i ∧ ↑p - ↑n = ∑ i ∈ Finset.range l, c i * ↑(Nat.pow 2 512) ^ i
  --> d : ℕ → ℤ;  j : ℕ;  t : ∀ (i : ℕ), |d i| ≤ ↑m'
  --> f : ∀ (l : ℕ), j < l → b = ∑ i ∈ Finset.range l, d i * nth (1 :: v) i ∧ ↑p' - ↑n' = ∑ i ∈ Finset.range l, d i * ↑(Nat.pow 2 512) ^ i
  refine ⟨fun i => c i + d i, max k j, fun i => (abs_add_le ..).trans (Int.add_le_add (s i) (t i)), fun l h => ?_⟩
  --> l : ℕ;  h : max k j < l
  --> ⊢ a + b = ∑ i ∈ Finset.range l, (fun i => c i + d i) i * nth (1 :: v) i ∧ ↑(p.add p') - ↑(n.add n') = ∑ i ∈ Finset.range l, (fun i => c i + d i) i * ↑(Nat.pow 2 512) ^ i
  rw [Nat.max_lt] at h; specialize e l h.1; specialize f l h.2
  --> f : b = ∑ i ∈ Finset.range l, d i * nth (1 :: v) i ∧ ↑p' - ↑n' = ∑ i ∈ Finset.range l, d i * ↑(Nat.pow 2 512) ^ i
  --> e : a = ∑ i ∈ Finset.range l, c i * nth (1 :: v) i ∧ ↑p - ↑n = ∑ i ∈ Finset.range l, c i * ↑(Nat.pow 2 512) ^ i
  --> h : k < l ∧ j < l
  simp only [add_mul, Finset.sum_add_distrib, ← e.1, ← e.2, ← f.1, ← f.2]; /-> ⊢ True ∧ ↑(p.add p') - ↑(n.add n') = ↑p - ↑n + (↑p' - ↑n') -/ exact ⟨trivial, add_sub_add_comm (p : ℤ) p' n n'⟩
theorem sub : Rep v (a - b) (p.add n') (n.add p') (m.add m') := add h (neg h')

theorem eq (e : (p.add n').beq (n.add p')) (s : (m.add m').succ.ble (Nat.pow 2 512)) : a = b := by
  obtain ⟨c, k, t, f⟩ := sub h h'
  --> c : ℕ → ℤ;  k : ℕ;  t : ∀ (i : ℕ), |c i| ≤ ↑(m.add m')
  --> f : ∀ (l : ℕ), k < l → a - b = ∑ i ∈ Finset.range l, c i * nth (1 :: v) i ∧ ↑(p.add n') - ↑(n.add p') = ∑ i ∈ Finset.range l, c i * ↑(Nat.pow 2 512) ^ i
  obtain ⟨x, y⟩ := f _ k.lt_succ_self
  --> x : a - b = ∑ i ∈ Finset.range k.succ, c i * nth (1 :: v) i
  --> y : ↑(p.add n') - ↑(n.add p') = ∑ i ∈ Finset.range k.succ, c i * ↑(Nat.pow 2 512) ^ i
  replace t (i) := (t i).trans_lt (Int.ofNat_lt.2 (Nat.le_of_ble_eq_true s))
  --> t : ∀ (i : ℕ), |c i| < ↑(Nat.pow 2 512)
  rw [Nat.eq_of_beq_eq_true e, sub_self] at y; rw [← sub_eq_zero, x]; clear * - t y
  --> y : 0 = ∑ i ∈ Finset.range k.succ, c i * ↑(Nat.pow 2 512) ^ i
  --> ⊢ ∑ i ∈ Finset.range k.succ, c i * nth (1 :: v) i = 0
  generalize Nat.pow 2 512 = B, k.succ = l, nth _ = w at t y ⊢
  --> B l : ℕ;  w : ℕ → ℤ;  t : ∀ (i : ℕ), |c i| < ↑B;  y : 0 = ∑ i ∈ Finset.range l, c i * ↑B ^ i
  --> ⊢ ∑ i ∈ Finset.range l, c i * w i = 0
  induction l generalizing c w with
  --> y : 0 = ∑ i ∈ Finset.range 0, c i * ↑B ^ i  ⊢ ∑ i ∈ Finset.range 0, c i * w i = 0
  | zero => rfl
  | succ l ih =>
    --> ih : ∀ (c w : ℕ → ℤ), (∀ (i : ℕ), |c i| < ↑B) → 0 = ∑ i ∈ Finset.range l, c i * ↑B ^ i → ∑ i ∈ Finset.range l, c i * w i = 0
    --> y : 0 = ∑ i ∈ Finset.range (l + 1), c i * ↑B ^ i  ⊢ ∑ i ∈ Finset.range (l + 1), c i * w i = 0
    simp only [Finset.sum_range_succ', pow_succ, ← mul_assoc, ← Finset.sum_mul, pow_zero, mul_one] at y ⊢
    --> y : 0 = (∑ i ∈ Finset.range l, c (i + 1) * ↑B ^ i) * ↑B + c 0
    --> ⊢ ∑ k ∈ Finset.range l, c (k + 1) * w (k + 1) + c 0 * w 0 = 0
    have z := Int.eq_zero_of_abs_lt_dvd ((Int.dvd_add_right (dvd_mul_left ..)).1 (y ▸ dvd_zero _)) (t 0)
    --> z : c 0 = 0
    rw [z, add_zero, zero_eq_mul] at y
    --> y : ∑ i ∈ Finset.range l, c (i + 1) * ↑B ^ i = 0 ∨ ↑B = 0
    rw [z, ih _ _ (fun _ => t _) (y.resolve_right ((abs_nonneg _).trans_lt (t 0)).ne').symm, zero_mul]; /-> ⊢ 0 + 0 = 0 -/ rfl

theorem round (g r : ℕ) (e : (p.add ((g.mul n').add 0)).beq (n.add ((g.mul p').add r))) (s : (m.add ((g.mul m').add r)).succ.ble (Nat.pow 2 512))
    (l : r.succ.ble g) (z : 0 ≤ a) : 0 ≤ b := by
  have l := Int.ofNat_lt.2 (Nat.le_of_ble_eq_true l)
  --> l : ↑r < ↑g
  rw [eq h (add (mul h' g rfl) (num r)) e s] at z
  --> z : 0 ≤ Int.ofNat g * b + Int.ofNat r
  exact Int.lt_add_one_iff.1 (Int.pos_of_mul_pos_right ((z.trans_lt (Int.add_lt_add_left l _)).trans_eq (mul_add_one ..).symm) (r.cast_nonneg.trans_lt l))

end Packed
namespace Packed
open Lean

/-- `rep : Rep v e p n m`. -/
structure Form where (e p n m rep : Expr)

def Form.on (a : Form) (f : Expr) := mkApp5 f a.e a.p a.n a.m a.rep
def op (f : Name) (a b : Expr) := mkApp2 (mkConst f) a b
def rule (f : Name) (v : Expr) (a : Form) := a.on (.app (mkConst f) v)
def mkNeg (v : Expr) (a : Form) : Form := ⟨mkIntNeg a.e, a.n, a.p, a.m, rule ``neg v a⟩
def mkAdd (v : Expr) (a b : Form) : Form := ⟨mkIntAdd a.e b.e, op ``Nat.add a.p b.p, op ``Nat.add a.n b.n, op ``Nat.add a.m b.m, b.on (rule ``add v a)⟩
def mkSub (v : Expr) (a b : Form) : Form := ⟨mkIntSub a.e b.e, op ``Nat.add a.p b.n, op ``Nat.add a.n b.p, op ``Nat.add a.m b.m, b.on (rule ``sub v a)⟩
def mkCast (v : Expr) (a : Form) (e h : Expr) := { a with e, rep := mkApp2 (rule ``cast v a) e h }
def mkNum (v : Expr) (c : ℤ) : Form :=
  let k := mkRawNatLit c.natAbs; let a := ⟨.app (mkConst ``Int.ofNat) k, k, mkNatLit 0, k, op ``num v k⟩
  if c < 0 then mkNeg v a else a
def mkAtom (v i : Expr) : Form :=
  ⟨op ``nth v i, op ``Nat.pow (op ``Nat.pow (mkNatLit 2) (mkNatLit 512)) (mkNatSucc i), mkNatLit 0, mkNatLit 1, op ``atom v i⟩
def mkMul (v : Expr) (k a : Form) : Form := ⟨mkIntMul k.e a.e, op ``Nat.mul k.p a.p, op ``Nat.mul k.p a.n, op ``Nat.mul k.p a.m,
  mkApp3 (rule ``mul v a) k.e k.p (mkApp2 (.const ``Eq.refl [1]) Int.mkType k.e)⟩

/-- From omega's proof of `e = lc.eval v`. -/
partial def form (v h : Expr) : Option Form :=
  let x := h.getRevArg!; let f := h.getAppFn.constName
  if f == ``id then let e := (x 1).getRevArg!; (((e 0).getRevArg! 1).getRevArg! 1).int?.map ({ mkNum v · with e := e 1 })
  else if f == ``Eq.symm then some { mkAtom v ((x 2).getRevArg! 1).appArg! with e := x 1 }
  else if f != ``Eq.trans then none else
  let g := (x 1).getAppFn.constName; let arg i := form v ((x 1).getRevArg! i)
  if g == ``Omega.Int.add_congr then .map₂ (mkAdd v) (arg 1) (arg 0)
  else if g == ``Omega.Int.sub_congr then .map₂ (mkSub v) (arg 1) (arg 0)
  else if g == ``Omega.Int.neg_congr then (arg 0).map (mkNeg v)
  else if g == ``Omega.Int.mul_congr then (arg 1).bind fun a => (arg 0).bind fun b =>
    if a.p.isLit then mkMul v a b else if b.p.isLit then mkCast v (mkMul v b a) (x 4) (op ``Int.mul_comm a.e b.e) else none
  else (form v (x 0)).map fun a => if (x 3).isAppOf ``Omega.Coeffs.get then { a with e := x 4 } else mkCast v a (x 4) (x 1)

/-- `pos : 0 ≤ a.e`, and `a` is `c ± coeffs · v`. The atoms that omega invents stand for the forms in `defs`. -/
structure Bound where (a : Form) (pos : Expr) (c : ℤ) (defs : List (ℕ × Form))

def Bound.add (v : Expr) (s t : Bound) : Bound := ⟨mkAdd v s.a t.a, mkApp2 (op ``Int.add_nonneg s.a.e t.a.e) s.pos t.pos, s.c + t.c, s.defs ++ t.defs⟩
def ints (e : Expr) : List ℤ := (e.listLit?.getD (e, [])).2.filterMap Expr.int?
def dot (v : Expr) (defs : List (ℕ × Form)) (a : Form) (i : ℕ) : List ℤ → Form
  | [] => a
  | k :: x => dot v defs (if k = 0 then a else
    (if k < 0 then mkSub else mkAdd) v a (mkMul v (mkNum v k.natAbs) ((defs.lookup i).getD (mkAtom v (mkNatLit i))))) (i + 1) x
def mkRound (v : Expr) (b : Bound) (g : ℕ) (x : List ℤ) : Bound :=
  let c := b.c / g; let a := dot v b.defs (mkNum v c) 0 x
  ⟨a, mkApp6 (a.on (rule ``round v b.a)) (mkRawNatLit g) (mkRawNatLit (b.c % g).toNat) reflBoolTrue reflBoolTrue reflBoolTrue b.pos, c, b.defs⟩
def offset (low : Bool) (s : Expr) : ℤ :=
  let o := (s.getRevArg! low.toNat).appArg!.int?; (if low then o.map (-·) else o).getD (Nat.pow 2 512)

/-- The lower or upper half of omega's proof of `s.sat' coeffs v`. -/
partial def bound (v : Expr) (low : Bool) (h : Expr) : Option Bound :=
  let x := h.getRevArg!; let f := h.getAppFn.constName; let int i := (x i).int?.getD 0
  if f == ``Omega.Constraint.addInequality_sat then (form v (x 0).appArg!).map (⟨·, (x 0).getRevArg! 1, int 3, []⟩)
  else if f == ``Omega.Constraint.addEquality_sat then
    if !(x 0).isAppOf ``Eq.trans then none else (form v ((x 0).getRevArg! 1).appArg!).map fun a =>
      if low then ⟨a, op ``zero a.e (x 0).appArg!, int 3, []⟩ else ⟨mkNeg v a, op ``neg_zero a.e (x 0).appArg!, -int 3, []⟩
  else if f == ``Omega.Constraint.combine_sat' then bound v low (x (if offset low (x 5) ≤ offset low (x 4) then 1 else 0))
  else if f == ``Omega.combo_sat' then
    let term (k : ℤ) h := (bound v (low == (0 < k)) h).map fun b =>
      let n := mkNum v k.natAbs
      if k.natAbs = 1 then b else ⟨mkMul v n b.a, .app (op ``scale b.a.e n.p) b.pos, k.natAbs * b.c, b.defs⟩
    .map₂ (Bound.add v) (term (int 6) (x 1)) (term (int 4) (x 0))
  else if f == ``Omega.tidy_sat then
    let l := ints (x 2); let g := Omega.IntList.gcd l
    let low : Bool := if g = 0 then offset true (x 3) < 0 else low == (0 < Omega.IntList.leading l)
    (bound v low (x 0)).map fun b => if g < 2 then b else mkRound v b g (Omega.IntList.sdiv l (if low then g else -g))
  else if f == ``Omega.bmod_sat then (bound v low (x 0)).map fun b =>
    let m := (int 7).toNat; let r := (int 6).bmod m; let q (k : ℤ) := (k - k.bmod m) / m
    { b with c := if low then -r else r, defs := ((int 5).toNat, dot v b.defs (mkNum v (-q (int 6))) 0 ((ints (x 4)).map q)) :: b.defs }
  else none

partial def convert (h : Expr) : Expr :=
  let x := h.getRevArg!
  if h.isLambda then h.updateLambdaE! h.bindingDomain! (convert h.bindingBody!)
  else if h.isAppOf ``Or.elim then
    let skip (l : Expr) (k : Expr → Expr) := let l := convert l; if l.bindingBody!.hasLooseBVar 0 then k l else l.beta #[l]
    skip (x 1) fun p => skip (x 0) (mkApp2 h.appFn!.appFn! p)
  else if !h.isAppOf ``Omega.Constraint.not_sat'_of_isImpossible then h else
  let v := (x 1).appArg!
  (Option.map₂ (Bound.add v) (bound v true (x 0)) (bound v false (x 0))).elim h fun b => .app (mkConst ``absurd) (mkRound v b b.c.natAbs []).pos

open Meta Elab.Tactic in
elab_rules : tactic | `(tactic| omega) => withReducibleAndInstances (evalAssumption .missing) <|> liftMetaFinishingTactic fun g => do
  let some g ← g.falseOrByContra | return
  g.withContext do
    let h ← (Omega.omegaImpl { facts := (← getLocalHyps).toList }).run {}
    g.assign (← mkAuxTheorem (← g.getType) (ShareCommon.shareCommon' (convert (← instantiateMVars h))) (zetaDelta := true))

end Packed
-- Speed only: direct answers to the slowest instance searches. The first is asked by `omega` for every product.
instance (priority := high) (l : Lean.Omega.Coeffs) : Decidable l.isZero := List.decidableBAll ..
run_elab (open Lean Meta in do
  let add (t : Term) := do
    let t ← Elab.Term.elabTermAndSynthesize t none
    if let some v ← synthInstance? t then addInstance (← mkAuxLemma [] t v) .global 10000
  for α in [``Nat, ``Int, ``Real].map mkIdent do
    for c in [``Nontrivial, ``CharZero, ``IsStrictOrderedRing, ``IsOrderedRing, ``IsOrderedCancelAddMonoid, ``IsOrderedAddMonoid, ``IsLeftCancelAdd,
        ``IsRightCancelAdd, ``IsCancelMulZero, ``NoZeroDivisors, ``IsReduced, ``MulDivCancelClass, ``OrderedSub, ``IsBotZeroClass, ``MulRightMono] ++
        [`AddLeft, `AddRight, `PosMul, `MulPos].flatMap (["Mono", "StrictMono", "ReflectLE", "ReflectLT"].map ·.appendAfter) do
      add (← `($(mkIdent c) $α))
    add (← `(NeZero (1 : $α)))
  add (← `(CharZero ℚ≥0)))
def TM.Jobs.facts : Prop :=
  (∀ «k» : ℕ, «k» < Numerics.«tm_n» → (((0 : ℕ) < (Numerics.«tm_len» «k»)) ∧ (((Numerics.«tm_len» «k») < (96 : ℕ)) ∧ (((Numerics.«tm_op» «k» (Numerics.«tm_len» «k»)) = (0 : ℕ)) ∧ (((Numerics.«tm_link» (Numerics.«tm_op» «k» (0 : ℕ))) = (0 : ℕ)) ∧ (((Numerics.«tm_x» (Numerics.«tm_op» «k» (0 : ℕ))) = (Numerics.«tm_w» (Numerics.«tm_op» «k» (0 : ℕ)))) ∧ (∀ «d» : ℕ, «d» < (Numerics.«tm_len» «k») → ((Numerics.«tm_step_ok» «k» «d») = (1 : ℕ))))))))) ∧
  True
def TM.Jobs.passes («draw» : Chance.Draw) : Prop :=
  True
def TM.Trie.facts : Prop :=
  ((Numerics.«tm_max» ≤ (12 : ℕ)) ∧ (((Numerics.«tm_size» (0 : ℕ)) = (2 : ℕ)) ∧ (((Numerics.«tm_node» (1 : ℕ)) = (272 : ℕ)) ∧ ((Numerics.«tm_fib» (1 : ℕ)) = (17 : ℕ))))) ∧
  (∀ «w» : ℕ, «w» < (13 : ℕ) → ((Numerics.«tm_size» «w») ≤ (67108864 : ℕ))) ∧
  (∀ «w» : ℕ, «w» < Numerics.«tm_max» → (∀ «q» : ℕ, «q» < (Numerics.«tm_size» «w») → ((«q» = (0 : ℕ)) ∨ ((Numerics.«tm_fibre_ok» «w» «q») = (1 : ℕ))))) ∧
  (∀ «s» : ℕ, «s» < (256 : ℕ) → (∀ «w» : ℕ, «w» < ((Numerics.«tm_wide» «s») + (1 : ℕ)) → ((«w» ≤ Numerics.«tm_max») ∧ (((Numerics.«tm_size» «w») ≤ Numerics.«tm_top») ∧ ((((Numerics.«tm_base» «s») % (4096 : ℕ)) = (0 : ℕ)) ∧ (((Numerics.«tm_base» «s») < (4294967296 : ℕ)) ∧ (∀ «b» : ℕ, «b» < (((Numerics.«tm_size» «w») / (4096 : ℕ)) + (1 : ℕ)) → ((Numerics.«tm_shape» (((Numerics.«tm_base» «s») / (4096 : ℕ)) + «b»)) = «s»)))))))) ∧
  True
def TM.Trie.passes («draw» : Chance.Draw) : Prop :=
  True
def TM.Tree.facts : Prop :=
  (∀ «k» : ℕ, «k» < Numerics.«tm_n» → (∀ «d» : ℕ, «d» < (Numerics.«tm_len» «k») → ((«d» < (Numerics.«tm_lcp» «k»)) ∨ ((Numerics.«tm_node_ok» «k» «d») = (1 : ℕ))))) ∧
  (((Numerics.«tm_task» Numerics.«tm_tasks») = Numerics.«tm_n») ∧ (∀ «c» : ℕ, «c» < Numerics.«tm_tasks» → (((Numerics.«tm_task» («c» + (1 : ℕ))) ≤ Numerics.«tm_n») ∧ ((Numerics.«tm_lcp» (Numerics.«tm_task» «c»)) = (0 : ℕ))))) ∧
  True
def TM.Tree.passes («draw» : Chance.Draw) : Prop :=
  True
def TM.Run.facts : Prop :=
  (∀ «k» : ℕ, «k» < Numerics.«tm_n» → ((Numerics.«tm_len» «k») ≤ Numerics.«tm_depth»)) ∧
  True
def TM.Run.passes («draw» : Chance.Draw) : Prop :=
  True
def TM.Num.facts : Prop :=
  ((Numerics.«tm_n» ≤ (1048576 : ℕ)) ∧ (∀ «k» : ℕ, «k» < Numerics.«tm_n» → (((0 : ℕ) < (Numerics.«tm_man» «k»)) ∧ (((Numerics.«tm_man» «k») ≤ (72057594037927936 : ℕ)) ∧ (((Numerics.«tm_exp» «k») ≤ (456 : ℕ)) ∧ (((2 : ℕ) ≤ (Numerics.«tm_coef» «k»)) ∧ ((Numerics.«tm_coef» «k») ≤ (1073741824 : ℕ)))))))) ∧
  (∀ «i» : ℕ, «i» < (700 : ℕ) → ((Numerics.«tm_exact» «i») ≤ (4294967296 : ℕ))) ∧
  (((∑ «k» ∈ Finset.range Numerics.«tm_n», ((Numerics.«tm_coef» «k») / (2 : ℕ))) ≤ (250000000 : ℕ)) ∧ (∀ «s» : ℕ, «s» < (2 : ℕ) → (((Numerics.«tm_excess» «s») ≤ (1 : ℝ)) ∧ (((Numerics.«tm_bound» «s»)) < (3 : ℝ))))) ∧
  True
def TM.Num.passes («draw» : Chance.Draw) : Prop :=
  True
def Final.TestL.facts : Prop :=
  True
def Final.TestL.passes («draw» : Chance.Draw) : Prop :=
  ((Numerics.«tm_test» «draw» (1 : ℕ)) = (1 : ℕ)) ∧
  True
def Flm.Cov.facts : Prop :=
  (∀ «g» : ℕ, «g» < (48 : ℕ) → (∀ «f» : ℕ, «f» < (18 : ℕ) → (((Numerics.«fl_inv» «g») < (48 : ℕ)) ∧ (((Numerics.«fl_fp» (((18 : ℕ) * «g») + «f»)) < (18 : ℕ)) ∧ ((((Numerics.«fl_fp» (((18 : ℕ) * «g») + «f»)) / (12 : ℕ)) = («f» / (12 : ℕ))) ∧ (((Numerics.«fl_fp» (((18 : ℕ) … (the rest restates the numerics in Lean)
def Flm.Cov.passes («draw» : Chance.Draw) : Prop :=
  True
def Flm.Red.facts : Prop :=
  True
def Flm.Red.passes («draw» : Chance.Draw) : Prop :=
  True
def Flm.Kids.facts : Prop :=
  (∀ «e» : ℕ, «e» < ((18 : ℕ) * Numerics.«fl_n») → ((((Numerics.«fl_kids» «e») / (262144 : ℕ)) = Numerics.«fl_N») ∨ ((((Numerics.«fl_kids» «e») / (262144 : ℕ)) < Numerics.«fl_N») ∧ ((Numerics.«fl_rank» (((Numerics.«fl_kids» «e») / (262144 : ℕ)) / (48 : ℕ))) < … (the rest restates the numerics in Lean)
def Flm.Kids.passes («draw» : Chance.Draw) : Prop :=
  True

-- Left out here: 12 repetitive declarations (facts, passes, facts, …, passes).
def Small.Step.facts : Prop :=
  True
def Small.Step.passes («draw» : Chance.Draw) : Prop :=
  True
def Small.Hist.facts : Prop :=
  True
def Small.Hist.passes («draw» : Chance.Draw) : Prop :=
  True
def Small.Root.facts : Prop :=
  (∀ «j» : ℕ, «j» < Numerics.«sm_n» → (((Numerics.«sm_boxOK» (Numerics.«sm_boxes» «j»)) = (1 : ℕ)) ∧ ((Numerics.«sm_number» (Numerics.«sm_boxes» «j»)) = «j»))) ∧
  (∀ «i» : ℕ, «i» < (2048 : ℕ) → (((Numerics.«sm_mult» «i») = (0 : ℕ)) ∨ (((Numerics.«sm_number» «i») < Numerics.«sm_n») ∧ ((Numerics.«sm_boxes» (Numerics.«sm_number» «i»)) = «i»)))) ∧
  ((∑ «j» ∈ Finset.range Numerics.«sm_n», ((Nat.cast ((((Numerics.«sm_dim» «j» (0 : ℕ)) * (Numerics.«sm_dim» «j» (1 : ℕ))) * (Numerics.«sm_dim» «j» (2 : ℕ))) * (Numerics.«sm_mult» (Numerics.«sm_boxes» «j»))) : ℝ) * (Numerics.«sm_mass» «j»))) ≤ (0.0001 : ℝ)) ∧
  True
def Small.Root.passes («draw» : Chance.Draw) : Prop :=
  True
def Eff.Par.facts : Prop :=
  True
def Eff.Par.passes («draw» : Chance.Draw) : Prop :=
  True
def Eff.Pat.facts : Prop :=
  (((Numerics.«ef_bell» (0 : ℕ)) = (1 : ℕ)) ∧ ((Numerics.«ef_bell» (2 : ℕ)) = (5 : ℕ))) ∧
  (∀ «w» : ℕ, «w» < Numerics.«ef_wide» → (∀ «p» : ℕ, «p» < (Numerics.«ef_bell» «w») → ((∀ «i» : ℕ, «i» < «w» → ((Numerics.«ef_dig» «p» «i») < (Numerics.«ef_used» «p»))) ∧ (∀ «d» : … (the rest restates the numerics in Lean)
def Eff.Pat.passes («draw» : Chance.Draw) : Prop :=
  True
def Eff.Eval.facts : Prop :=
  True
def Eff.Eval.passes («draw» : Chance.Draw) : Prop :=
  True
def Eff.Grow.facts : Prop :=
  True
def Eff.Grow.passes («draw» : Chance.Draw) : Prop :=
  True
def Eff.Pair.facts : Prop :=
  True
def Eff.Pair.passes («draw» : Chance.Draw) : Prop :=
  True
def Eff.Num.facts : Prop :=
  (((0 : ℝ) < Numerics.«fn_theta») ∧ ((0 : ℝ) < Numerics.«ef_theta»)) ∧
  True
def Eff.Num.passes («draw» : Chance.Draw) : Prop :=
  True
def Small.Run.facts : Prop :=
  True
def Small.Run.passes («draw» : Chance.Draw) : Prop :=
  True
def Heap.Piece.facts : Prop :=
  True
def Heap.Piece.passes («draw» : Chance.Draw) : Prop :=
  True
def Heap.Num.facts : Prop :=
  (∀ «q» : ℕ, «q» < (128 : ℕ) → ((0 : ℝ) ≤ (Numerics.«hp_u» «q»))) ∧
  (∀ «i» : ℕ, «i» < Numerics.«hp_n» → (((Numerics.«hp_len» «i») < (49 : ℕ)) ∧ (((0 : ℝ) ≤ (Numerics.«hp_mass» «i»)) ∧ (∀ «h» : ℕ, «h» < (2 : ℕ) → (∀ «g» : ℕ, «g» < (6 : ℕ) → (((Nat.cast (Numerics.«hp_coef» «h» «i» «g») : ℝ) * (Numerics.«hp_big» «i»)) ≤ (Numerics.«hp_held» (((64 : ℕ) * «h») + (Numerics.«hp_len» «i»)) (((6 : ℕ) * «i») + «g»)))))))) ∧
  True
def Heap.Num.passes («draw» : Chance.Draw) : Prop :=
  True
def Final.NumL.facts : Prop :=
  (Numerics.«fn_room» ≤ (((-(Numerics.«tm_bound» (1 : ℕ))) - (0.00000000000000000000066 : ℝ)) - Numerics.«fn_bound»)) ∧
  True
def Final.NumL.passes («draw» : Chance.Draw) : Prop :=
  ((Numerics.«fn_rounds» (20 : ℕ) «draw») ≤ (-(20.724 : ℝ))) ∧
  True
theorem Facts.TM_Jobs (h : Facts) : TM.Jobs.facts := ⟨h.1, trivial⟩
theorem Facts.TM_Trie (h : Facts) : TM.Trie.facts := ⟨h.2.1, h.2.2.1, h.2.2.2.1, h.2.2.2.2.1, trivial⟩
theorem Facts.TM_Tree (h : Facts) : TM.Tree.facts := ⟨h.2.2.2.2.2.1, h.2.2.2.2.2.2.1, trivial⟩
theorem Facts.TM_Run (h : Facts) : TM.Run.facts := ⟨h.2.2.2.2.2.2.2.1, trivial⟩
theorem Facts.TM_Num (h : Facts) : TM.Num.facts := ⟨h.2.2.2.2.2.2.2.2.1, h.2.2.2.2.2.2.2.2.2.1, h.2.2.2.2.2.2.2.2.2.2.1, trivial⟩
theorem Facts.Final_TestL (h : Facts) : Final.TestL.facts := ⟨⟩
theorem Passes.Final_TestL {d} (h : Passes d) : Final.TestL.passes d := ⟨h.1, trivial⟩
theorem Facts.Flm_Cov (h : Facts) : Flm.Cov.facts := ⟨h.2.2.2.2.2.2.2.2.2.2.2.1, h.2.2.2.2.2.2.2.2.2.2.2.2.1, h.2.2.2.2.2.2.2.2.2.2.2.2.2.1, trivial⟩
theorem Facts.Flm_Red (h : Facts) : Flm.Red.facts := ⟨⟩
theorem Facts.Flm_Kids (h : Facts) : Flm.Kids.facts := ⟨h.2.2.2.2.2.2.2.2.2.2.2.2.2.2.1, h.2.2.2.2.2.2.2.2.2.2.2.2.2.2.2.1, h.2.2.2.2.2.2.2.2.2.2.2.2.2.2.2.2.1, trivial⟩
theorem Facts.Flm_Sum (h : Facts) : Flm.Sum.facts := ⟨h.2.2.2.2.2.2.2.2.2.2.2.2.2.2.2.2.2.1, trivial⟩
theorem Passes.Flm_Sum {d} (h : Passes d) : Flm.Sum.passes d := ⟨h.2.1, trivial⟩
theorem Facts.Cut_Num (h : Facts) : Cut.Num.facts := ⟨h.2.2.2.2.2.2.2.2.2.2.2.2.2.2.2.2.2.2.1, h.2.2.2.2.2.2.2.2.2.2.2.2.2.2.2.2.2.2.2.1, h.2.2.2.2.2.2.2.2.2.2.2.2.2.2.2.2.2.2.2.2.1, h.2.2.2.2.2.2.2.2.2.2.2.2.2.2.2.2.2.2.2.2.2.1, trivial⟩
theorem Facts.Final_Par (h : Facts) : Final.Par.facts := ⟨h.2.2.2.2.2.2.2.2.2.2.2.2.2.2.2.2.2.2.2.2.2.2.1, trivial⟩
theorem Facts.Large_Num (h : Facts) : Large.Num.facts := ⟨h.2.2.2.2.2.2.2.2.2.2.2.2.2.2.2.2.2.2.2.2.2.2.2.1, h.2.2.2.2.2.2.2.2.2.2.2.2.2.2.2.2.2.2.2.2.2.2.2.2.1, h.2.2.2.2.2.2.2.2.2.2.2.2.2.2.2.2.2.2.2.2.2.2.2.2.2.1, h.2.2.2.2.2.2.2.2.2.2.2.2.2.2.2.2.2.2.2.2.2.2.2.2.2.2.1, h.2.2.2.2.2.2.2.2.2.2.2.2.2.2.2.2.2.2.2.2.2.2.2.2.2.2.2.1, h.2.2.2.2.2.2.2.2.2.2.2.2.2.2.2.2.2.2.2.2.2.2.2.2.2.2.2.2.1, h.2.2.2.2.2.2.2.2.2.2.2.2.2.2.2.2.2.2.2.2.2.2.2.2.2.2.2.2.2.1, h.2.2.2.2.2.2.2.2.2.2.2.2.2.2.2.2.2.2.2.2.2.2.2.2.2.2.2.2.2.2.1, h.2.2.2.2.2.2.2.2.2.2.2.2.2.2.2.2.2.2.2.2.2.2.2.2.2.2.2.2.2.2.2.1, h.2.2.2.2.2.2.2.2.2.2.2.2.2.2.2.2.2.2.2.2.2.2.2.2.2.2.2.2.2.2.2.2.1, h.2.2.2.2.2.2.2.2.2.2.2.2.2.2.2.2.2.2.2.2.2.2.2.2.2.2.2.2.2.2.2.2.2.1, h.2.2.2.2.2.2.2.2.2.2.2.2.2.2.2.2.2.2.2.2.2.2.2.2.2.2.2.2.2.2.2.2.2.2.1, h.2.2.2.2.2.2.2.2.2.2.2.2.2.2.2.2.2.2.2.2.2.2.2.2.2.2.2.2.2.2.2.2.2.2.2.1, trivial⟩
theorem Facts.Small_Col (h : Facts) : Small.Col.facts := ⟨h.2.2.2.2.2.2.2.2.2.2.2.2.2.2.2.2.2.2.2.2.2.2.2.2.2.2.2.2.2.2.2.2.2.2.2.2.1, h.2.2.2.2.2.2.2.2.2.2.2.2.2.2.2.2.2.2.2.2.2.2.2.2.2.2.2.2.2.2.2.2.2.2.2.2.2.1, h.2.2.2.2.2.2.2.2.2.2.2.2.2.2.2.2.2.2.2.2.2.2.2.2.2.2.2.2.2.2.2.2.2.2.2.2.2.2.1, h.2.2.2.2.2.2.2.2.2.2.2.2.2.2.2.2.2.2.2.2.2.2.2.2.2.2.2.2.2.2.2.2.2.2.2.2.2.2.2.1, h.2.2.2.2.2.2.2.2.2.2.2.2.2.2.2.2.2.2.2.2.2.2.2.2.2.2.2.2.2.2.2.2.2.2.2.2.2.2.2.2.1, trivial⟩
theorem Facts.Small_Dag (h : Facts) : Small.Dag.facts := ⟨h.2.2.2.2.2.2.2.2.2.2.2.2.2.2.2.2.2.2.2.2.2.2.2.2.2.2.2.2.2.2.2.2.2.2.2.2.2.2.2.2.2.1, h.2.2.2.2.2.2.2.2.2.2.2.2.2.2.2.2.2.2.2.2.2.2.2.2.2.2.2.2.2.2.2.2.2.2.2.2.2.2.2.2.2.2.1, h.2.2.2.2.2.2.2.2.2.2.2.2.2.2.2.2.2.2.2.2.2.2.2.2.2.2.2.2.2.2.2.2.2.2.2.2.2.2.2.2.2.2.2.1, h.2.2.2.2.2.2.2.2.2.2.2.2.2.2.2.2.2.2.2.2.2.2.2.2.2.2.2.2.2.2.2.2.2.2.2.2.2.2.2.2.2.2.2.2.1, h.2.2.2.2.2.2.2.2.2.2.2.2.2.2.2.2.2.2.2.2.2.2.2.2.2.2.2.2.2.2.2.2.2.2.2.2.2.2.2.2.2.2.2.2.2.1, h.2.2.2.2.2.2.2.2.2.2.2.2.2.2.2.2.2.2.2.2.2.2.2.2.2.2.2.2.2.2.2.2.2.2.2.2.2.2.2.2.2.2.2.2.2.2.1, h.2.2.2.2.2.2.2.2.2.2.2.2.2.2.2.2.2.2.2.2.2.2.2.2.2.2.2.2.2.2.2.2.2.2.2.2.2.2.2.2.2.2.2.2.2.2.2.1, h.2.2.2.2.2.2.2.2.2.2.2.2.2.2.2.2.2.2.2.2.2.2.2.2.2.2.2.2.2.2.2.2.2.2.2.2.2.2.2.2.2.2.2.2.2.2.2.2.1, trivial⟩
theorem Facts.Small_Step (h : Facts) : Small.Step.facts := ⟨⟩
theorem Facts.Small_Hist (h : Facts) : Small.Hist.facts := ⟨⟩
theorem Facts.Small_Root (h : Facts) : Small.Root.facts := ⟨h.2.2.2.2.2.2.2.2.2.2.2.2.2.2.2.2.2.2.2.2.2.2.2.2.2.2.2.2.2.2.2.2.2.2.2.2.2.2.2.2.2.2.2.2.2.2.2.2.2.1, h.2.2.2.2.2.2.2.2.2.2.2.2.2.2.2.2.2.2.2.2.2.2.2.2.2.2.2.2.2.2.2.2.2.2.2.2.2.2.2.2.2.2.2.2.2.2.2.2.2.2.1, h.2.2.2.2.2.2.2.2.2.2.2.2.2.2.2.2.2.2.2.2.2.2.2.2.2.2.2.2.2.2.2.2.2.2.2.2.2.2.2.2.2.2.2.2.2.2.2.2.2.2.2.1, trivial⟩
theorem Facts.Eff_Par (h : Facts) : Eff.Par.facts := ⟨⟩
theorem Facts.Eff_Pat (h : Facts) : Eff.Pat.facts := …  -- left out, as it's much like another proof
theorem Facts.Eff_Eval (h : Facts) : Eff.Eval.facts := ⟨⟩
theorem Facts.Eff_Grow (h : Facts) : Eff.Grow.facts := ⟨⟩
theorem Facts.Eff_Pair (h : Facts) : Eff.Pair.facts := ⟨⟩
theorem Facts.Eff_Num (h : Facts) : Eff.Num.facts := ⟨h.2.2.2.2.2.2.2.2.2.2.2.2.2.2.2.2.2.2.2.2.2.2.2.2.2.2.2.2.2.2.2.2.2.2.2.2.2.2.2.2.2.2.2.2.2.2.2.2.2.2.2.2.2.2.2.2.1, trivial⟩
theorem Facts.Small_Run (h : Facts) : Small.Run.facts := ⟨⟩
theorem Facts.Heap_Piece (h : Facts) : Heap.Piece.facts := ⟨⟩
theorem Facts.Heap_Num (h : Facts) : Heap.Num.facts := ⟨h.2.2.2.2.2.2.2.2.2.2.2.2.2.2.2.2.2.2.2.2.2.2.2.2.2.2.2.2.2.2.2.2.2.2.2.2.2.2.2.2.2.2.2.2.2.2.2.2.2.2.2.2.2.2.2.2.2.1, h.2.2.2.2.2.2.2.2.2.2.2.2.2.2.2.2.2.2.2.2.2.2.2.2.2.2.2.2.2.2.2.2.2.2.2.2.2.2.2.2.2.2.2.2.2.2.2.2.2.2.2.2.2.2.2.2.2.2.1, trivial⟩
theorem Facts.Final_NumL (h : Facts) : Final.NumL.facts := ⟨h.2.2.2.2.2.2.2.2.2.2.2.2.2.2.2.2.2.2.2.2.2.2.2.2.2.2.2.2.2.2.2.2.2.2.2.2.2.2.2.2.2.2.2.2.2.2.2.2.2.2.2.2.2.2.2.2.2.2.2.1, trivial⟩
theorem Passes.Final_NumL {d} (h : Passes d) : Final.NumL.passes d := ⟨h.2.2.1, trivial⟩
theorem Facts.all (h : Facts) : TM.Jobs.facts ∧
  TM.Trie.facts ∧
  TM.Tree.facts ∧
  TM.Run.facts ∧
  TM.Num.facts ∧
  Final.TestL.facts ∧
  Flm.Cov.facts ∧
  Flm.Red.facts ∧
  Flm.Kids.facts ∧
  Flm.Sum.facts ∧
  Cut.Num.facts ∧
  Final.Par.facts ∧
  Large.Num.facts ∧
  Small.Col.facts ∧
  Small.Dag.facts ∧
  Small.Step.facts ∧
  Small.Hist.facts ∧
  Small.Root.facts ∧
  Eff.Par.facts ∧
  Eff.Pat.facts ∧
  Eff.Eval.facts ∧
  Eff.Grow.facts ∧
  Eff.Pair.facts ∧
  Eff.Num.facts ∧
  Small.Run.facts ∧
  Heap.Piece.facts ∧
  Heap.Num.facts ∧
  Final.NumL.facts ∧
  True
 := ⟨h.TM_Jobs, h.TM_Trie, h.TM_Tree, h.TM_Run, h.TM_Num, h.Final_TestL, h.Flm_Cov, h.Flm_Red, h.Flm_Kids, h.Flm_Sum, h.Cut_Num, h.Final_Par, h.Large_Num, h.Small_Col, h.Small_Dag, h.Small_Step, h.Small_Hist, h.Small_Root, h.Eff_Par, h.Eff_Pat, h.Eff_Eval, h.Eff_Grow, h.Eff_Pair, h.Eff_Num, h.Small_Run, h.Heap_Piece, h.Heap_Num, h.Final_NumL, trivial⟩
theorem Facts.chance (h : Facts) : (1 : ℝ) / 10 ^ 9 < Chance.law.real {d | Passes d} := h.2.2.2.2.2.2.2.2.2.2.2.2.2.2.2.2.2.2.2.2.2.2.2.2.2.2.2.2.2.2.2.2.2.2.2.2.2.2.2.2.2.2.2.2.2.2.2.2.2.2.2.2.2.2.2.2.2.2.2.2.1
section -- Base.Eqn


/-! `eqn% f` is `f.eq_def` without the lets that tools/tune.py adds. `untune` removes them from the goal. -/
namespace Base
open Lean Meta Elab

def untuneExpr (e : Expr) : CoreM Expr := Core.transform e (pre := fun e => do
  let .letE (.str _ n) _ v b _ := e | return .continue
  if n.startsWith "zz" then return .visit (b.instantiateBetaRevRange 0 1 #[v]) else return .continue)

def hideLets (K : Expr) : Expr → Expr
  | .letE n t v b d => if n.toString.startsWith "zz" then .letE n t v (hideLets K b) d else mkApp3 K t v (.lam n t (hideLets K b) .default)
  | .mdata _ e => hideLets K e
  | e => e

/-- A proof that `r` equals its untuned form `s`. For `rfl`, the kernel would expand the other lets exponentially,
so the outer ones are hidden behind a variable. -/
def untuneProof (α r s : Expr) : MetaM Expr := do
  let app ← withLocalDeclD `β (.sort 1) fun β => withLocalDeclD `v β fun v => do
    withLocalDeclD `f (← mkArrow β α) fun f => mkLambdaFVars #[β, v, f] (f.app v)
  withLocalDeclD `K (← inferType app) fun K => do
    let r := hideLets K r
    return .app (← mkLambdaFVars #[K] (mkExpectedPropHint (mkApp2 (.const ``Eq.refl [1]) α r) (mkApp3 (.const ``Eq [1]) α r (hideLets K s)))) app

def untuneEqn (h : Expr) : MetaM Expr := do
  forallTelescope (← inferType h) fun xs t => do
    let some (α, l, r) := t.eq? | throwError "no equation"
    let s ← untuneExpr r
    if s == r then return h
    mkLambdaFVars xs (mkApp6 (.const ``Eq.trans [1]) α l r s (mkAppN h xs) (← untuneProof α r s))

elab "eqn% " f:ident : term => do
  let some n ← getUnfoldEqnFor? (← realizeGlobalConstNoOverloadWithInfo f) (nonRec := true) | throwError "no equation"
  untuneEqn (mkConst n)

elab "untune" : tactic => Tactic.liftMetaTactic1 fun g => do
  g.replaceTargetDefEq (← untuneExpr (← instantiateMVars (← g.getType)))

end Base

end

section -- Base.Coin


/-! Finitely many fair coins: `ω ⊆ E` is the set of coins showing heads. -/
namespace Base
open Finset

open Classical in
/-- The indicator of a proposition. -/
noncomputable def ind (P : Prop) : ℝ := if P then 1 else 0

section ind
variable {P Q : Prop}
end ind

variable {ι κ : Type*}

/-- The mean of `f` over a uniformly random subset of `E`. -/
noncomputable def avg (E : Finset ι) (f : Finset ι → ℝ) : ℝ := (∑ ω ∈ E.powerset, f ω) / 2 ^ E.card

/-- The probability that a uniformly random subset of `E` satisfies `P`. -/
noncomputable def pr (E : Finset ι) (P : Finset ι → Prop) : ℝ := avg E fun ω => ind (P ω)

end Base

end

section -- Base.MC



/-! A calculus for programs that use `randint` and `part`, with no measure theory left in it. -/
namespace Base
open Finset MeasureTheory ProbabilityTheory Chance

/-- `inl j` is a draw's own `j`-th number, and `inr i` is its `i`-th part. -/
def slot : List ℕ × ℕ → ℕ ⊕ ℕ
  | ([], j) => .inl j
  | (i :: _, _) => .inr i

@[reducible] def slotAlgebra (S : Set (ℕ ⊕ ℕ)) : MeasurableSpace Draw :=
  ⨆ k ∈ slot ⁻¹' S, MeasurableSpace.comap (fun d : Draw => d k) inferInstance

variable {α β γ κ : Type*} {S T : Set (ℕ ⊕ ℕ)} {f : Draw → α} {X Y : Draw → ℝ}

/-- `f` takes finitely many values, is measurable, and looks only at the slots in `S`. -/
def Uses (S : Set (ℕ ⊕ ℕ)) (f : Draw → α) : Prop := ∃ s : @SimpleFunc Draw (slotAlgebra S) α, ⇑s = f

noncomputable def mean (X : Draw → ℝ) : ℝ := ∫ d, X d ∂law

namespace Uses

theorem const (a : α) : Uses S fun _ => a := ⟨@SimpleFunc.const _ _ (slotAlgebra S) a, rfl⟩

theorem bind (hf : Uses S f) (g : α → Draw → β) (hg : ∀ a, Uses S (g a)) : Uses S fun d => g (f d) d := by
  obtain ⟨s, rfl⟩ := hf
  --> s : SimpleFunc Draw α  ⊢ Uses S fun d => g (s d) d
  choose t ht using hg
  --> t : α → SimpleFunc Draw β;  ht : ∀ (a : α), ⇑(t a) = g a
  exact ⟨@SimpleFunc.bind _ _ _ (slotAlgebra S) s t, funext fun d => congrFun (ht _) d⟩

theorem map (hf : Uses S f) (g : α → β) : Uses S fun d => g (f d) := hf.bind (fun a _ => g a) fun _ => const _

theorem map₂ {g : Draw → β} (hf : Uses S f) (hg : Uses S g) (h : α → β → γ) : Uses S fun d => h (f d) (g d) :=
  hf.bind (fun a d => h a (g d)) fun _ => hg.map _

@[to_additive]
theorem prod [CommMonoid β] {s : Finset κ} {f : κ → Draw → β} (h : ∀ i ∈ s, Uses S (f i)) :
    Uses S fun d => ∏ i ∈ s, f i d := by
  rw [← prod_fn]
  --> ⊢ Uses S (∏ c ∈ s, f c)
  exact prod_induction _ _ (fun _ _ a b => a.map₂ b (· * ·)) (const 1) h

end Uses

@[simp] theorem mean_const (c : ℝ) : mean (fun _ => c) = c := by simp [mean]
variable {Pass : Draw → Prop}

/-- `X` is a safe overestimate of `v`: it is below `v - t` with probability at most `exp (-t)`. -/
structure Over (X : Draw → ℝ) (v : ℝ) : Prop where
  uses : Uses Set.univ X
  le : mean (fun d => Real.exp (-X d)) ≤ Real.exp (-v)

namespace Over
variable {v w c : ℝ}

theorem const (h : v ≤ c) : Over (fun _ => c) v := ⟨.const _, by simpa⟩

end Over

end Base

end

section -- Final.Rounds


/-! Ville's inequality: a test may be repeated until it succeeds. -/
namespace Final
end Final

end

section -- TM.Pattern



/-! The position of a list of colours in the tables. -/
namespace TM
open Finset Numerics
noncomputable section

mutual
def classes : List ℕ → ℕ
  | [] => 1
  | b :: l => max (classes l) (cls l b + 1)
def cls : List ℕ → ℕ → ℕ
  | [], a => min a 1
  | b :: l, a => if cls l a = classes l ∧ cls l b = classes l ∧ a ≠ b then classes l + 1 else cls l a
end

def pos : List ℕ → ℕ
  | [] => 1
  | b :: l => tm_fib (pos l) / 16 + cls l b

end
end TM

end

section -- Base.Log


/-! Mathlib proves these through analytic functions, which would be a tenth of the replay. -/
namespace Base
open Finset Filter Real
variable {x : ℝ}

/-- `HasDerivAt` in Carathéodory's form, which needs no continuous linear maps. -/
def Slope (f : ℝ → ℝ) (d x : ℝ) : Prop := ∃ s : ℝ → ℝ, Tendsto s (nhds x) (nhds d) ∧ ∀ᶠ y in nhds x, f y - f x = s y * (y - x)

namespace Slope
variable {f g : ℝ → ℝ} {d e : ℝ} {ι : Type*} {u : Finset ι} {F : ι → ℝ → ℝ} {D : ι → ℝ}

theorem const (c : ℝ) : Slope (fun _ => c) 0 x := ⟨_, tendsto_const_nhds, .of_forall fun _ => by rw [sub_self, zero_mul]⟩
end Slope

end Base

end

section -- Base.Mobius



/-! The Möbius transform of a set function, and the cone of functions whose transform is nonnegative. -/
namespace Base
namespace MPos
end MPos
end Base

end

section -- Base.Shearer


/-! A gas of disjoint pieces with weights `-p S`, inside Shearer's region. -/
namespace Base
open Finset
variable {V : Type*} [DecidableEq V]

/-- `Z A` is the sum over families of disjoint pieces `S ⊆ A` of `∏ -p S`, and it is always positive. -/
structure Shearer (Z p : Finset V → ℝ) : Prop where
  empty : Z ∅ = 1
  pos : ∀ A, 0 < Z A
  nonneg : ∀ S, 0 ≤ p S
  step : ∀ A v, Z (A.erase v) = Z A + ∑ S ∈ A.powerset with v ∈ S, p S * Z (A \ S)

namespace Shearer
end Shearer
end Base

end

section -- Base.Conn


/-! The probability `conn G R W` that all of `W` reaches the roots `R ⊆ W` inside `W`. It is the same for
bond percolation, independent arcs and random orientations, and so is the law of the set that reaches `R`. -/
namespace Base
open Finset
variable {V ι : Type*} {r r' : V → V → Prop} {R R' T W : Finset V}

/-- A way to open arcs with fair coins. Only the two arcs of one edge may share a coin. -/
structure Model (V ι : Type*) where
  coin : V → V → ι
  sgn : V → V → Prop
  inj : ∀ {x y x' y'}, coin x y = coin x' y' → x = x' ∧ y = y' ∨ x = y' ∧ y = x'

namespace Model
@[simps] def directed : Model V (V × V) := ⟨Prod.mk, fun _ _ => True, fun h => .inl (Prod.mk.inj h)⟩
@[simps] def bond : Model V (Sym2 V) := ⟨fun x y => s(x, y), fun _ _ => True, Sym2.eq_iff.1⟩
end Model

variable [DecidableEq V] (G : SimpleGraph V) [DecidableRel G.Adj]

noncomputable def conn (R W : Finset V) : ℝ :=
  1 - ∑ T ∈ (Ico R W).attach, conn R T.1 * 2⁻¹ ^ #(G.interedges (W \ T.1) T.1)
termination_by W.card
decreasing_by exact card_lt_card (mem_Ico.1 T.2).2

end Base

end

section -- Base.Z



/-! The directed model on a locally finite graph: `ω` is the set of open arcs.
`Z G A` is the probability that every site of `A` has an open path out of `A`, and `piece G S` the
probability that `S` is a sink component. `phi G B ≥ 0` is the weight of the clusters with support `B`. -/
namespace Base
open Finset
variable {V V' : Type*} {ω ω' E : Finset (V × V)} {A B I S T W : Finset V}

/-- No open arc leaves `S`. -/
def Closed (ω : Finset (V × V)) (S : Finset V) : Prop := ∀ e ∈ ω, e.1 ∈ S → e.2 ∈ S
/-- Every site of `A` has an open path out of `A`. -/
def Good (ω : Finset (V × V)) (A : Finset V) : Prop := ∀ S ⊆ A, Closed ω S → S = ∅
variable [DecidableEq V]

variable (G : SimpleGraph V) [G.LocallyFinite]

/-- The arcs that start in `A`. -/
def arcs (A : Finset V) : Finset (V × V) := A.biUnion fun x => {x} ×ˢ G.neighborFinset x
noncomputable def Z (A : Finset V) : ℝ := pr (arcs G A) (Good · A)
/-- Every component is infinite. -/
class NoTrap : Prop where
  out : ∀ S : Finset V, S.Nonempty → ∃ x ∈ S, ∃ y ∉ S, G.Adj x y

section iso
end iso

end Base

end

section -- Base.Lattice



/-! The cubic lattice `lat`, its symmetries, bricks and bounding boxes. -/
namespace Base
open Finset Problem
open scoped Pointwise

def lat : SimpleGraph Site where
  Adj x y := (x 0 - y 0).natAbs + (x 1 - y 1).natAbs + (x 2 - y 2).natAbs = 1
  symm := ⟨fun x _ h => by simpa only [← Int.natAbs_neg (x _ - _), neg_sub] using h⟩
  loopless := ⟨by simp⟩

variable {x y t : Site} {A B : Finset Site} {n : Fin 3 → ℕ} {i : Fin 3} {a : ℤ}

theorem lat_adj : lat.Adj x y ↔ (x 0 - y 0).natAbs + (x 1 - y 1).natAbs + (x 2 - y 2).natAbs = 1 := Iff.rfl
theorem lat_adj_sum : lat.Adj x y ↔ ∑ i, (x i - y i).natAbs = 1 := by rw [Fin.sum_univ_three]; /-> ⊢ lat.Adj x y ↔ (x 0 - y 0).natAbs + (x 1 - y 1).natAbs + (x 2 - y 2).natAbs = 1 -/ rfl
theorem forall_fin3 {P : Fin 3 → Prop} : (∀ i, P i) ↔ P 0 ∧ P 1 ∧ P 2 := by simp [Fin.forall_fin_succ]
theorem exists_fin3 {P : Fin 3 → Prop} : (∃ i, P i) ↔ P 0 ∨ P 1 ∨ P 2 := by simp [Fin.exists_fin_succ]
theorem site_eq : x = y ↔ x 0 = y 0 ∧ x 1 = y 1 ∧ x 2 = y 2 := by rw [funext_iff, forall_fin3]

def dir : Fin 6 → Site := ![![1, 0, 0], ![-1, 0, 0], ![0, 1, 0], ![0, -1, 0], ![0, 0, 1], ![0, 0, -1]]

theorem lat_adj_add : lat.Adj x (x + y) ↔ (∃ i, y = Pi.single i 1) ∨ ∃ i, y = -Pi.single i 1 := by
  simp [lat_adj, site_eq, exists_fin3, Nat.add_eq_one_iff, Int.natAbs_eq_iff]
  --> ⊢ (y 0 = 0 ∧ y 1 = 0) ∧ (y 2 = 1 ∨ y 2 = -1) ∨ (y 0 = 0 ∧ (y 1 = 1 ∨ y 1 = -1) ∨ (y 0 = 1 ∨ y 0 = -1) ∧ y 1 = 0) ∧ y 2 = 0 ↔ (y 0 = 1 ∧ y 1 = 0 ∧ y 2 = 0 ∨ y 0 = 0 ∧ y 1 = 1 ∧ y 2 = 0 ∨ y 0 = 0 ∧ y 1 = 0 ∧ y 2 = 1) ∨ y 0 = -1 ∧ y 1 = 0 ∧ y 2 = 0 ∨ y 0 = 0 ∧ y 1 = -1 ∧ y 2 = 0 ∨ y 0 = 0 ∧ y 1 = 0 ∧ y 2 = -1
  simp only [or_and_right, and_or_left, iff_def, or_imp]; simp +contextual

theorem lat_adj_dir : lat.Adj x y ↔ ∃ d, x + dir d = y := by
  obtain ⟨y, rfl⟩ := add_left_surjective x y
  --> ⊢ lat.Adj x ((fun x_1 => x + x_1) y) ↔ ∃ d, x + dir d = (fun x_1 => x + x_1) y
  have : univ.image (Pi.single · 1) ∪ univ.image (-Pi.single · 1) = univ.image dir := by decide +kernel
  simpa [lat_adj_add, eq_comm] using Finset.ext_iff.1 this y

instance latLocallyFinite : lat.LocallyFinite := fun x =>
  Fintype.ofFinset (univ.image (x + dir ·)) (by simp [lat_adj_dir])

/-- The 48 symmetries that fix the origin. -/
def symIso (σ : Equiv.Perm (Fin 3)) (ε : Fin 3 → ℤˣ) : lat ≃g lat where
  toFun x i := ε i * x (σ i)
  invFun x i := ε (σ.symm i) * x (σ.symm i)
  left_inv x := by simp [← mul_assoc]
  right_inv x := by simp [← mul_assoc]
  map_rel_iff' {x y} := by
    --> ⊢ lat.Adj ({ toFun := fun x i => ↑(ε i) * x (σ i), invFun := fun x i => ↑(ε ((Equiv.symm σ) i)) * x ((Equiv.symm σ) i), left_inv := ⋯, right_inv := ⋯ } x) ({ toFun := fun x i => ↑(ε i) * x (σ i), invFun := fun x i => ↑(ε ((Equiv.symm σ) i)) * x ((Equiv.symm σ) i), left_inv := ⋯, right_inv := ⋯ } y) ↔ lat.Adj x y
    simp only [lat_adj_sum, Equiv.coe_fn_mk, ← mul_sub, Int.natAbs_mul, Int.units_natAbs, one_mul]
    --> ⊢ ∑ x_1, (x (σ x_1) - y (σ x_1)).natAbs = 1 ↔ ∑ i, (x i - y i).natAbs = 1
    rw [Equiv.sum_comp σ fun i => (x i - y i).natAbs]
noncomputable def brick (n : Fin 3 → ℕ) : Finset Site := Fintype.piFinset fun i => Ico (0 : ℤ) (n i)
/-- The corners of the bounding box, which has `span B i + 1` layers along axis `i`. -/
noncomputable def lo (B : Finset Site) : Site := fun i => if h : B.Nonempty then B.inf' h (· i) else 0
noncomputable def hi (B : Finset Site) : Site := fun i => if h : B.Nonempty then B.sup' h (· i) else 0
noncomputable def span (B : Finset Site) (i : Fin 3) : ℕ := (hi B i - lo B i).toNat

end Base

end

section -- Base.Count


/-! `count (L + 2)` is `8 ^ L³ * Z (cube L)`, up to a surface term. -/
namespace Base
end Base

end

section -- Base.Value


/-! `value = 3 log 2 - free`, and `free` is the sum of `phi` over translation classes of finite sets. -/
namespace Base
open Finset Problem Filter Topology
open scoped Pointwise

/-- Weights that add up to one on each translation class. -/
structure IsAnchor (α : Finset Site → ℝ) : Prop where
  nonneg : ∀ B, 0 ≤ α B
  sum : ∀ B : Finset Site, B.Nonempty → HasSum (fun t : Site => α (t +ᵥ B)) 1

end Base

end

section -- Bethe.Spec


/-! Shared definitions. Ask lead before changing this file. -/
namespace Bethe
open Finset Base Problem
noncomputable section

theorem exists_tB : ∃ t ∈ Set.Icc (0.50866039164 : ℝ) 0.50866039165, t ^ 5 + t ^ 4 + t ^ 3 + t ^ 2 + t = 1 :=
  intermediate_value_Icc (by norm_num) (by fun_prop) (by norm_num)

def tB : ℝ := exists_tB.choose
def sB : ℝ := 2 * tB - 1
def zB : ℝ := sB / (1 - sB)
def bB : ℝ := 4 * (1 - sB) / (1 + sB) - 1
abbrev Bond := Site × Fin 3
def tip (e : Bond) : Site := e.1 + Pi.single e.2 1
def bonds (R : Finset Site) : Finset Bond := {e ∈ R ×ˢ univ | tip e ∈ R}
def verts (G : Finset Bond) : Finset Site := G.image Prod.fst ∪ G.image tip
def deg (G : Finset Bond) (v : Site) : ℕ := #{e ∈ G | e.1 = v ∨ tip e = v}

/-- Nonempty, leafless and connected. -/
structure IsPoly (G : Finset Bond) : Prop where
  nonempty : G.Nonempty
  leafless : ∀ v, deg G v ≠ 1
  conn : ∀ P : Site → Prop, (∀ e ∈ G, P e.1 ↔ P (tip e)) → ∀ x ∈ verts G, ∀ y ∈ verts G, P x → P y

open Classical in
/-- The polymers whose bounding box is exactly `brick n`. -/
@[irreducible] def polys (n : Fin 3 → ℕ) : Finset (Finset Bond) :=
  {G ∈ (bonds (brick n)).powerset | IsPoly G ∧ ∀ i, span (verts G) i + 1 = n i}

end
end Bethe

end

section -- Bethe.Colour


/-! The sum over colourings with `q = 0` colours: the constant term of the sum over `n` colours.
`cint A f σ` sums over the colours of the sites in `A`; the other sites keep their colours `σ`. -/
namespace Bethe
open Finset Base Filter Function Polynomial
noncomputable section

theorem exists_ct : ∃ L : (ℕ → ℝ) →ₗ[ℝ] ℝ,
    (∀ F G, F =ᶠ[atTop] G → L F = L G) ∧ ∀ P : ℝ[X], L (fun n => P.eval (n : ℝ)) = P.eval 0 := by
  let g : (ℕ → ℝ) →ₗ[ℝ] Germ (atTop : Filter ℕ) ℝ := ⟨⟨Germ.ofFun, fun _ _ => rfl⟩, fun _ _ => rfl⟩
  let e : ℝ[X] →ₗ[ℝ] ℕ → ℝ := LinearMap.pi fun n => leval (n : ℝ)
  have z (k) (c : ℕ → ℝ) (h : Tendsto (fun n : ℕ => ∑ i ∈ range k, c i * n ^ i) atTop (nhds 0)) : ∀ i < k, c i = 0 := by
    induction k generalizing c with
    --> h : Tendsto (fun n => ∑ i ∈ range 0, c i * ↑n ^ i) atTop (nhds 0)  ⊢ ∀ i < 0, c i = 0
    | zero => nofun
    | succ k ih =>
      --> ih : ∀ (c : ℕ → ℝ), Tendsto (fun n => ∑ i ∈ range k, c i * ↑n ^ i) atTop (nhds 0) → ∀ i < k, c i = 0
      --> h : Tendsto (fun n => ∑ i ∈ range (k + 1), c i * ↑n ^ i) atTop (nhds 0)  ⊢ ∀ i < k + 1, c i = 0
      simp only [sum_range_succ', pow_succ, ← mul_assoc, ← sum_mul, pow_zero, mul_one] at h
      --> h : Tendsto (fun n => (∑ i ∈ range k, c (i + 1) * ↑n ^ i) * ↑n + c 0) atTop (nhds 0)
      have := ih (c <| · + 1) (((h.sub_const (c 0)).div_atTop tendsto_natCast_atTop_atTop).congr'
        ((eventually_ne_atTop 0).mono fun n h => by rw [add_sub_cancel_right, mul_div_cancel_right₀ _ (Nat.cast_ne_zero.2 h)]))
      --> this : ∀ i < k, c (i + 1) = 0
      refine Nat.forall_lt_succ_left.2 ⟨tendsto_nhds_unique tendsto_const_nhds (h.congr fun n => ?_), this⟩
      --> n : ℕ  ⊢ (∑ i ∈ range k, c (i + 1) * ↑n ^ i) * ↑n + c 0 = c 0
      rw [sum_eq_zero fun i h => by rw [this i (mem_range.1 h), zero_mul], zero_mul, zero_add]
  obtain ⟨i, hi⟩ := (g ∘ₗ e).exists_leftInverse_of_injective (LinearMap.ker_eq_bot'.2 fun P h => leadingCoeff_eq_zero.1
    (z _ _ (tendsto_const_nhds.congr' ((Germ.coe_eq.1 h).mono fun n h => h.symm.trans (eval_eq_sum_range _))) _ (Nat.lt_succ_self _)))
  --> i : atTop.Germ ℝ →ₗ[ℝ] ℝ[X];  hi : i ∘ₗ g ∘ₗ e = LinearMap.id
  exact ⟨leval 0 ∘ₗ i ∘ₗ g, fun F G h => congrArg (fun x => (i x).eval 0) (Germ.coe_eq.2 h),
    fun P => congrArg (Polynomial.eval 0) (LinearMap.congr_fun hi P)⟩

/-- A linear functional that gives the constant term of a sequence that is eventually polynomial. -/
def ct : (ℕ → ℝ) →ₗ[ℝ] ℝ := exists_ct.choose

variable {V κ : Type*} {A B D D' : Finset V} {σ τ : V → ℕ} {f g : (V → ℕ) → ℝ} {x : V} {m n k c : ℕ}

/-- The same pattern on `D`, up to renaming the colours `≥ m`. -/
def Same (m : ℕ) (D : Finset V) (σ τ : V → ℕ) : Prop :=
  (∀ x ∈ D, min (σ x) m = min (τ x) m) ∧ ∀ x ∈ D, ∀ y ∈ D, σ x = σ y ↔ τ x = τ y

/-- `f` depends only on the pattern on `D`. -/
def Dep (m : ℕ) (D : Finset V) (f : (V → ℕ) → ℝ) : Prop := ∀ σ τ, Same m D σ τ → f σ = f τ

variable [DecidableEq V]

open Classical in
def cols (n : ℕ) (A : Finset V) (σ : V → ℕ) : Finset (V → ℕ) :=
  (A.pi fun _ => range n).image fun p x => if h : x ∈ A then p x h else σ x

def csum (n : ℕ) (A : Finset V) (f : (V → ℕ) → ℝ) (σ : V → ℕ) : ℝ := ∑ τ ∈ cols n A σ, f τ
def cint (A : Finset V) (f : (V → ℕ) → ℝ) (σ : V → ℕ) : ℝ := ct fun n => csum n A f σ

namespace Dep
end Dep
end
end Bethe

end

section -- Bethe.Defs



/-! Polymer weights, and sums over sorted boxes. -/
namespace Bethe
open Finset Base Problem
open scoped Pointwise
noncomputable section

/-- Colour 0 is the root. -/
def muB (c : ℕ) : ℝ := if c = 0 then 1 + zB else zB
def UB (c d : ℕ) : ℝ :=
  if c = 0 then if d = 0 then -sB ^ 2 else -sB else if d = 0 then -sB else if c = d then bB else (bB - 1) / 2
def WB (G : Finset Bond) : ℝ :=
  cint (verts G) (fun σ => (∏ x ∈ verts G, muB (σ x)) * ∏ e ∈ G, UB (σ e.1) (σ (tip e))) fun _ => 0
def wB (G : Finset Bond) : ℝ := ind (IsPoly G) * -WB G
/-- Invariant under translations and permutations of the axes. -/
structure Invar {β : Sort*} (F : Finset Site → β) : Prop where
  shift : ∀ (t : Site) B, F (t +ᵥ B) = F B
  perm : ∀ σ B, F (image (symIso σ 1) B) = F B

def mult (n : Fin 3 → ℕ) : ℕ := if n 0 = n 2 then 1 else if n 0 = n 1 ∨ n 1 = n 2 then 3 else 6

end
end Bethe

end

section -- Bethe.Potts


/-! Colour sums on a multigraph, with site weights `μ` and an edge kernel `U`, and their Mayer expansion. -/
namespace Bethe
open Finset Base Function
noncomputable section

structure Net (V ι : Type*) where
  a : ι → V
  b : ι → V

variable {V ι : Type*} {μ μ' : V → ℕ → ℝ} {U U' : ℕ → ℕ → ℝ} {m o : ℕ}

/-- The weights treat all colours `≥ m` alike. -/
structure Potts (m : ℕ) (μ : V → ℕ → ℝ) (U : ℕ → ℕ → ℝ) : Prop where
  site : ∀ x c c', min c m = min c' m → μ x c = μ x c'
  edge : ∀ c d c' d', min c m = min c' m → min d m = min d' m → (c = d ↔ c' = d') → U c d = U c' d'

namespace Net
end Net
end
end Bethe

end

section -- Bethe.Sign


/-! With `-m` colours, edge weight `u + (1 + m u) δ` and a small weight `ρ` for deleting a site, the colour sum is
positive if every site is joined to a pinned one, and negative for a connected graph with no pinned site. -/
namespace Bethe.Net
noncomputable section
end
end Bethe.Net

end

section -- Bethe.Cuts



/-! `Q u A E / (2u+1)^#E` is the probability that `E`, with all sites outside `A` identified, is strongly connected.
Seen from the pinned colour it is a Shearer gas of `-2` colours, so it is log-submodular in `A`, and each site costs
at least the factor of any cut around it. -/
namespace Bethe.Net
noncomputable section
end
end Bethe.Net

end

section -- Bethe.Spin



/-! `ZB` as a colour sum, and its expansion in polymers. -/
namespace Bethe
noncomputable section

section
end

end
end Bethe

end

section -- TM.Geo




/-! The steps of a job are those of summing the colours of its sites one at a time. -/
namespace TM
open Finset Numerics Base Bethe Problem Function
noncomputable section

def site (c : ℕ) : Site := ![(c % 32 : ℕ), (c / 32 % 32 : ℕ), (c / 1024 % 32 : ℕ)]
def pt (n : ℕ) : Site := site (tm_sites n)
def front (n : ℕ) : List Site := (List.range (tm_w (tm_ops n) - tm_x (tm_ops n))).map fun s => pt (tm_to n (tm_x (tm_ops n) + s))
end
end TM

end

section -- TM.Kernel




/-! One step of the transfer matrix, modulo `p`. -/
namespace TM
open Finset Numerics
noncomputable section
variable {p : ℕ}

def Big (p : ℕ) : Prop := p ∈ Ico 36028797018963968 72057594037927936 ∧ (p % 268435456 * tm_inv p + 1) % 268435456 = 0
def padded (p : ℕ) (K : ℕ → ℕ) (f : ℕ) : ℕ :=
  let g (c) := K (tm_at f c)
  tm_total (g 0) (g 1) (g 2) (g 3) (g 4) (g 5) (g 6) (g 7) (g 8) (g 9) (g 10) (g 11) (g 12) p

def paired (p : ℕ) (K : ℕ → ℕ) (f : ℕ) : ℕ :=
  let h := (f % 16 + 1) / 2 % 8; let y := K (f / 16 + f % 16)
  let z := ∑ c ∈ range h, (K (f / 16 + c % 8 * 2) + K (f / 16 + c % 8 * 2 + 1)) + h * 2 * if 4 * p < y then tm_neg (y - 0) p else 4 * p - y
  z % 72057594037927936 + z / 72057594037927936 * ((72057594037927936 - p) % 72057594037927936)

def cell (p : ℕ) (I X S : ℕ → ℕ) (o a b e : ℕ) : ℕ :=
  let i := I (tm_base (o % 256) % 4294967296 + e % 4294967296)
  tm_cell (S (i / 67108864 % 67108864)) (X (i % 67108864)) i o a b p (tm_inv p)

def word (o v : ℕ) (l : List ℕ) : ℕ :=
  let L := (l.insertIdx (tm_r o) v).drop (tm_x o)
  (if tm_link o = 0 then pos L * 67108864 else pos L + pos L.tail * 67108864)
    + (tm_eq 11 (pos (v :: l)) + 2048 * (1 - cls l v)) * 4503599627370496

def Index (I : ℕ → ℕ) : Prop := ∀ s < 256, I (tm_base s) = 0 ∧
  ∀ v l, tm_r s ≤ l.length → l.length < tm_wide s → I (tm_base s + pos (v :: l)) = word s v l

def Powers (p u o a b : ℕ) : Prop := a = tm_mul 268435456 (tm_pow (tm_g o) u p) p ∧ b = tm_mul 1152921504606846976 (tm_pow (tm_g o) u p) p

end
end TM

end

section -- TM.Walk



/-! The walk over the tree of jobs. -/
namespace TM
open Finset Numerics
noncomputable section

def hotCell (p : ℕ) (I X S : ℕ → ℕ) (o a b e : ℕ) : ℕ :=
  let i := I (tm_base (o % 256) % 4294967296 + e % 4294967296)
  let x := (S (i / 67108864 % 67108864) + X (i % 67108864)) * tm_and (tm_mask o * 4096 + i / 4503599627370496)
  let z := if i < tm_limit o then x else tm_times (x - 0) a b p (tm_inv p)
  z % 72057594037927936 + z / 72057594037927936 * ((72057594037927936 - p) % 72057594037927936)

def kids (L : ℕ → ℕ) (n : ℕ) : ℕ :=
  let g (c) := if c < tm_kids n % 8 then L (tm_child n c) else 0
  tm_add (g 0) (g 1) (g 2) (g 3) (g 4) (g 5) (g 6)

abbrev Level := (ℕ → ℕ) → (ℕ → ℕ) → ℕ → ℕ
def bottom : Level := fun _ _ _ => 0
def cold (p side : ℕ) (I U : ℕ → ℕ) (L : Level) : Level := fun X S n =>
  let K := cell p I X S (tm_ops n) (U (tm_g (tm_ops n))) (U (tm_g (tm_ops n) + 8))
  let T (e) := padded p K (tm_fib e)
  tm_fin n (T 1) (kids (L K T) n) p side
def hot (p side : ℕ) (I U : ℕ → ℕ) (L : Level) : Level := fun X S n =>
  let K := hotCell p I X S (tm_ops n) (U (tm_g (tm_ops n))) (U (tm_g (tm_ops n) + 8))
  let T (e) := paired p K (tm_fib e)
  tm_fin n (T 1) (kids (L K T) n) p side

section
open Lean

/-- Folds the nested levels into `hot` and `cold`. A plain `rfl` would take exponential time; this proof has the kernel compare one level at a time.
The results are the new term, the proof, and the kinds of the levels. -/
partial def foldLevels (ns : List Name) : Expr → Expr × Expr × List Name
  | e@(.lam n t b i) =>
    let (b, h, k) := foldLevels (n :: ns) b
    (.lam n t b i, mkApp5 (.const ``funext [1, 1]) t (.lam n t t i) e (.lam n t b i) (.lam n t h i), k)
  | .letE n t v b nd =>
    if n.toString.front = 'L' then
      let (_, h, k) := foldLevels ns v
      let args := #[`p, `side, `I, `U].map fun x => Expr.bvar (ns.idxOf x)
      let w := mkApp2 (k.foldr (fun c L => mkAppN (mkConst c) (args.push L)) (mkConst ``bottom)) (.bvar (ns.findIdx (·.toString.front = 'X'))) (.bvar 0)
      (.letE n t w b nd, mkApp6 (.const ``congrArg [1, 1]) t (mkConst ``Nat) v w (.lam n t b .default) h,
        (if ns[4]!.toString.front = 'r' then ``hot else ``cold) :: k)
    else
      -- Lean has lifted the tables `X7` and `S7` of a hot level to the top. Put their `let`s back, after `K7` and `T7`.
      let x := (if n.toString.front = 'K' then "X" else "S") ++ n.toString.drop 1
      let X := mkConst (.str ``tm_run x)
      let b := if n.toString.front ∉ ['K', 'T'] then b else
        mkLet (.mkSimple x) (.forallE `e (mkConst ``Nat) (mkConst ``Nat) .default) (X.app (.bvar 0)) <| (b.liftLooseBVars 0 1).replace fun
          | .app f (.bvar i) => if f == X then mkBVar (i - 1) else none
          | _ => none
      let (b, h, k) := foldLevels (n :: ns) b
      (.letE n t v b nd, if n.toString.front ∈ ['X', 'S'] then .app (.lam n t h .default) v else .letE n t v h false, k)
  | e => (e, mkApp2 (.const ``Eq.refl [1]) (mkConst ``Nat) e, [])

elab "run_eqn%" : term => do
  let .lam a t (.lam b _ (.lam c _ e i) _) _ := (← getConstInfo ``tm_run).value! | throwError "tm_run"
  let (e, h, _) := foldLevels [c, b, a] e
  let s := mkApp3 (.const ``Eq [1]) t (mkApp3 (mkConst ``tm_run) (.bvar 2) (.bvar 1) (.bvar 0)) e
  (Base.untuneEqn <| mkConst ·) =<< Meta.mkAuxLemma [] (.forallE a t (.forallE b t (.forallE c t s i) i) i) (.lam a t (.lam b t (.lam c t h i) i) i)
end

structure Ready (p u : ℕ) (I U : ℕ → ℕ) : Prop where
  J : TM.Jobs.facts
  F : TM.Trie.facts
  T : TM.Tree.facts
  big : Big p
  index : Index I
  powers : ∀ o, Powers p u o (U (tm_g o)) (U (tm_g o + 8))

end
end TM

end

section -- TM.Norm


/-! An integer polynomial that is nonzero at the real root of the quintic shares a root with it modulo few primes.
The proof counts lattice points, because norms and resultants would drag much of Mathlib through the kernels. -/
namespace TM
noncomputable section

namespace Poly
end Poly

end
end TM

end

section -- TM.Main





/-! If the test passes with probability above 1e-9, the claimed exact sum is right, and it bounds the sum of logarithms. -/
namespace TM
open Finset Numerics Base Bethe Problem Chance Real
noncomputable section

structure Ok : Prop where
  jobs : TM.Jobs.facts
  trie : TM.Trie.facts
  tree : TM.Tree.facts
  run : TM.Run.facts
  num : TM.Num.facts

end
end TM

end

section -- Flm.Key



/-! Hulls, their symmetries, `cov`, and how to evaluate it with `fl_start`, `fl_put` and `fl_cov`. -/
namespace Flm
open Finset Base Problem Numerics
open scoped Pointwise
noncomputable section

section
variable {b n u : ℕ} {w : ℕ → ℕ}
end

variable {f g k o : ℕ} {h h' : ℕ → ℤ} {x y : Site} {B : Finset Site} {n : Fin 3 → ℕ}

def dot (f : ℕ) (x : Site) : ℤ := ∑ i : Fin 3, (fl_d f i - 1) * x i
/-- The span or cut at facet `f` of the support function `h`. -/
def wid (h : ℕ → ℤ) (f : ℕ) : ℤ := h (fl_p f) + h (fl_q f) - if f < 12 then h f else 0
def hull (B : Finset Site) (f : ℕ) : ℤ := if h : B.Nonempty then B.sup' h (dot f) else -1
def Shape (o : ℕ) (h : ℕ → ℤ) : Prop := ∀ f < 18, wid h f = fl_ow o f
def cov (B : Finset Site) : Prop := ∃ o < fl_N, Shape o (hull B)
section
variable (F : Flm.Cov.facts)
include F

end

/-- The distance from `x` to the face `a` (12..17) of `brick n`. -/
def faceDist (n : Fin 3 → ℕ) (a : ℕ) (x : Site) : ℕ :=
  let i : Fin 3 := if a < 14 then 0 else if a < 16 then 1 else 2
  if a % 2 = 0 then (x i).toNat else n i - 1 - (x i).toNat
def cutAt (n : Fin 3 → ℕ) (f : ℕ) (x : Site) : ℕ := faceDist n (fl_p f) x + faceDist n (fl_q f) x
def cutOf (n : Fin 3 → ℕ) (B : Finset Site) (f : ℕ) : ℕ := B.fold min 15 (cutAt n f)
def keyDigit (n : Fin 3 → ℕ) (c : ℕ → ℕ) (d : ℕ) : ℕ :=
  if d < 12 then c d else n (if d = 12 then 0 else if d = 13 then 1 else 2) - 1
def mkKey (n : Fin 3 → ℕ) (c : ℕ → ℕ) : ℕ := ∑ d ∈ range 15, keyDigit n c d * 16 ^ d
def keyIn (n : Fin 3 → ℕ) (B : Finset Site) : ℕ := mkKey n (cutOf n B)

section
end

end
end Flm

end

section -- Flm.Reduce



/-! `fl_red` shrinks a polytope without losing any of its leafless subsets. -/
namespace Flm
open Finset Base Problem Numerics
noncomputable section

variable {a b c e f k m t : ℕ} {h H : ℕ → ℤ} {x : Site} {B : Finset Site} {C D : Finset Site → Prop}

def Core (B : Finset Site) : Prop := B.Nonempty ∧ ∀ x ∈ B, 2 ≤ #(lat.neighborFinset x ∩ B)
def In (h : ℕ → ℤ) (B : Finset Site) : Prop := ∀ f < 18, hull B f ≤ h f
/-- The leafless subsets of `h ≤ H` are those in `C`, and `m` marks where `h = H`. -/
structure Cuts (C : Finset Site → Prop) (H h : ℕ → ℤ) (m : ℕ) : Prop where
  lt : m < 262144
  iff : ∀ B, Core B → (In h B ↔ C B)
  le : ∀ f < 18, h f ≤ H f
  bit : ∀ f < 18, fl_bit m f = 1 ↔ h f = H f

end
end Flm

end

section -- Flm.Down



/-! Every leafless subset of a polytope of the family is covered. -/
namespace Flm
noncomputable section

end
end Flm

end

section -- Bethe.Gas


/-! The gas of disjoint pieces, and the weight of its heaps. -/
namespace Bethe
open Finset Base
noncomputable section
variable {V : Type*} [DecidableEq V] {Z p q f g F H : Finset V → ℝ} {A B S T U Λ : Finset V} {v : V} {ξ t : ℝ}

/-- Dobrushin's condition. -/
structure Dob (ξ : ℝ) (p : Finset V → ℝ) : Prop where
  one : 1 ≤ ξ
  nonneg : ∀ S, 0 ≤ p S
  sum : ∀ (A : Finset V) v, ∑ S ∈ A.powerset with v ∈ S, p S * ξ ^ #S ≤ ξ - 1

section
end

end
end Bethe

end

section -- Bethe.Limit



/-! Symmetry, the support of `phiB`, and its sum over translation classes. -/
namespace Bethe
noncomputable section
section
end

end
end Bethe

end

section -- Flm.Mass



/-! The weight of the covered sets, by inclusion-exclusion on one facet at a time. -/
namespace Flm
noncomputable section

end
end Flm

end

section -- Flm.Main




/-! The jobs and their coefficients give the weight of the covered sets. -/
namespace Flm
noncomputable section

end
end Flm

end

section -- Cut.Game


/-! A strategy for wetting one layer, row by row. `U E S` is the mean of `0.75 ^ (new wet sites)` when `S` is wet and the arcs `E`
are still to be tossed. A loop at `t ∈ A` stands for the arc from the previous layer. -/
namespace Cut
open Finset

abbrev Pt := ℤ × ℤ
def Near (s t : Pt) : Prop := (s.1 - t.1).natAbs + (s.2 - t.2).natAbs = 1
def Ins (M : ℤ) (q : Pt) : Prop := -M < q.1 ∧ q.1 < M ∧ -M < q.2 ∧ q.2 < M

structure Game (A : Finset Pt) (M : ℤ) (U : (Pt → Pt → Prop) → Finset Pt → ℝ) : Prop where
  ins : ∀ q ∈ A, Ins M q
  mono {E E' : Pt → Pt → Prop} {S} : (∀ s t, E' s t → E s t) → U E S ≤ U E' S
  step {E S t} (E' : Pt → Pt → Prop) (I : Finset Pt) : t ∉ S → (∀ s t, E' s t → E s t) →
    (∀ s ∈ I, E s t ∧ ¬E' s t ∧ (s = t ∧ t ∈ A ∨ s ∈ S ∧ Near s t)) →
    U E S ≤ 0.5 ^ #I * U E' S + (1 - 0.5 ^ #I) * (0.75 * U E' (insert t S))
  out {E S q} : q ∈ S → ¬Ins M q → U E S ≤ 0

noncomputable def mix (f i j d : ℕ) (x y : ℝ) : ℝ :=
  0.5 ^ (i + j + (1 - d)) * x + (1 - 0.5 ^ (i + j + (1 - d))) * (0.75 * if j < f then 0.875 * y else y)

structure RowCert (f : ℕ) (g : ℕ → ℕ → ℝ) (T W : ℕ → ℕ → ℕ → ℕ → ℝ) (n b m d : ℕ) : Prop where
  nonneg : 0 ≤ T n b m d
  stop : g n m ≤ T n 0 m (d + 1)
  zero : T n b m 0 ≤ W n b m 0
  succ : 0.5 * T n b m 0 + 0.375 * W n b (m + 1) d ≤ W n b m (d + 1)
  step : ∀ i ≤ 1, ∀ j ≤ f, mix f i j d (T n b m (d + 1)) (W n b (m + 1) d) ≤ T (n + i) (b + j) m d

structure Cert (K : ℕ) (G : ℕ → ℕ → ℝ) (T W : ℕ → ℕ → ℕ → ℕ → ℕ → ℝ) : Prop where
  row : ∀ f < 2, ∀ n < K, ∀ b m d, RowCert f (fun n m => if f = 0 then G n m * G 0 m else G n m) (T f) (W f) n b m d
  next : ∀ n < K, ∀ m, 0 < G n m ∧ G 0 (m + 1) ≤ G 0 m ∧ T 1 n m 0 3 ≤ G n m
  one : 1 ≤ G 0 0

namespace Game
end Game
end Cut

end

section -- Cut.Closure


/-! The sites that can be reached from `S` along the arcs `ω`. -/
namespace Cut
open Finset Base
variable {V : Type*} [DecidableEq V] {ω ω' : Finset (V × V)} {S T : Finset V}

open Classical in
noncomputable def cl (ω : Finset (V × V)) (S : Finset V) : Finset V :=
  {x ∈ S ∪ ω.image Prod.snd | ∀ T, S ⊆ T → Closed ω T → x ∈ T}

end Cut

end

section -- Cut.Kernel



/-! The potential `pot Λ X` of the seeds `X` in a layer `Λ` shrinks by `0.1352` from each layer to the next, until the seeds die out. -/
namespace Cut
open Finset Base
noncomputable section

variable {Λ Λ' A S X : Finset Pt}

def flat (Λ : Finset Pt) : Finset (Pt × Pt) :=
  Λ.biUnion fun s => {s} ×ˢ {(s.1 + 1, s.2), (s.1 - 1, s.2), (s.1, s.2 + 1), (s.1, s.2 - 1)}
def score (Λ S : Finset Pt) : ℝ := ind (S ⊆ Λ) * 0.75 ^ #S
def val (Λ X : Finset Pt) : ℝ := avg (flat Λ) fun η => score Λ (cl η X)
def pot (Λ X : Finset Pt) : ℝ := min 0.09 (val Λ X)
/-- All that is needed from the numerics. -/
structure Contracts : Prop where
  single : ∀ Λ w, val Λ {w} ≤ 0.09
  mean : ∀ Λ A, avg A (pot Λ) ≤ 0.1352 * 0.75 ^ #A + 2e-23

namespace Contracts
end Contracts
end
end Cut

end

section -- Cut.Biased


/-! Biased coins: coin `e` shows tails with probability `q e`. -/
namespace Cut
open Finset Base
variable {ι κ : Type*} [DecidableEq ι]

class Bias (q : ι → ℝ) : Prop where
  ge (e) : 0.4 ≤ q e
  le (e) : q e ≤ 0.51

end Cut

end

section -- Cut.Pop



/-! The directed model with biased coins. Conditioning more sites to escape only enlarges the set reached from `v`. -/
namespace Cut
noncomputable section
end
end Cut

end

section -- Cut.Layer




/-! The clusters that meet both layer `0` and the last layer `n` weigh at most `eps n` per site. -/
namespace Cut
noncomputable section

namespace Contracts
end Contracts
end
end Cut

end

section -- Cut.Slab



/-! The `(n + 2)`-th layer of a wide slab with ghost edges already adds almost `free - f0` per site. -/
namespace Cut
noncomputable section

namespace Contracts
end Contracts
end
end Cut

end

section -- Cut.Glue



/-! The tables saturate, so the finite check covers all counts. -/
namespace Cut
end Cut

end

section -- Bethe.Boxes


/-! Sums over sorted boxes, and the two bounds on `free`. -/
namespace Bethe
open Finset Base Problem
open scoped Pointwise
noncomputable section
variable {G : Finset Bond} {S : Finset Site} {α F : Finset Site → ℝ} {N : Finset (Fin 3 → ℕ)} {L : ℕ}
  {cov : Finset Site → Prop} {P : ℝ} {n : Fin 3 → ℕ} {σ : Equiv.Perm (Fin 3)}

/-- The first `mult n` of these give the distinct rearrangements of a sorted box `n`. -/
def perm6 : ℕ → Equiv.Perm (Fin 3)
  | 0 => 1
  | 1 => ⟨![1, 2, 0], ![2, 0, 1], by decide, by decide⟩
  | 2 => ⟨![2, 0, 1], ![1, 2, 0], by decide, by decide⟩
  | 3 => ⟨![0, 2, 1], ![0, 2, 1], by decide, by decide⟩
  | 4 => ⟨![1, 0, 2], ![1, 0, 2], by decide, by decide⟩
  | _ => ⟨![2, 1, 0], ![2, 1, 0], by decide, by decide⟩
def turn (σ : Equiv.Perm (Fin 3)) (S : Finset Site) : Finset Site := S.image (symIso σ 1)
def dims (S : Finset Site) (i : Fin 3) : ℕ := span S i + 1
def sumAt (N : Finset (Fin 3 → ℕ)) (F : Finset Site → ℝ) : ℝ :=
  ∑ n ∈ N, ∑ j ∈ range (mult n), ∑ G ∈ polys n, wB G * F (turn (perm6 j) (verts G))

/-- The sum of `F` over the ways to glue a piece to `U`. -/
def glue (N : Finset (Fin 3 → ℕ)) (F : Finset Site → ℝ) (U : Finset Site) : ℝ :=
  sumAt N fun S => ∑ t ∈ U - S, F (U ∪ (t +ᵥ S))

/-- The uncovered ways to glue fewer than `k` pieces to `U`, and all the ways to glue `k`. -/
def pile (N : Finset (Fin 3 → ℕ)) (cov : Finset Site → Prop) : ℕ → Finset Site → ℝ
  | 0 => fun U => 1.001 ^ #U
  | k + 1 => fun U => ind (¬cov U) + glue N (pile N cov k) U

end
end Bethe

end

section -- Bethe.Main


/-! The whole package. See README.md. -/

end

section -- Cut.Main




/-! The weight of the clusters with a side longer than `L`. -/
namespace Cut
end Cut

end

section -- Large.Pick



/-! Weighted choices, binary digits, and the windows `lg_ab`. -/
namespace Large
noncomputable section
end
end Large

end

section -- Large.Col



/-! Level 1: the chance that a column gets the bonds `E`, `N`, `Z`, given those that enter it, `W` and `S`. -/
namespace Large
open Finset Base Bethe Chance Numerics
noncomputable section
variable {p j b W S E N Z Z' T w s e n : ℕ} {d : Draw}

def colV (j p W S E N Z : ℕ) : ℕ := lg_V j p (lg_ab W 16) (lg_ab S 16) (lg_ab E 2) (lg_ab N 2) (Z % 2)
def colOpt (E N Z : ℕ) : ℕ := 16 * lg_ab E 4 + 2 * lg_ab N 4 + Z / 2 % 2
def Fills (j p W S E N Z T : ℕ) (d : Draw) : Prop := match j with
  | 0 => True
  | j + 1 => lg_step j d p W S (lg_ab E 2 * 4 + lg_ab N 2) (Z % 2) T = colOpt E N Z
    ∧ Fills j p (W / 2) (S / 2) (E / 2) (N / 2) (Z / 2) (colV j p (W / 2) (S / 2) (E / 2) (N / 2) (Z / 2)) d

variable (F : Num.facts)
include F

def Mask (b x : ℕ) : Prop := x < 2 ^ (b + 1) ∧ x % 2 = 0
end
end Large

end

section -- Large.Plane


/-! Level 2: the projection, and the chance that a dart is a given set of bonds. -/
namespace Large
open Finset Base Bethe Chance Numerics
noncomputable section
variable (i b c : ℕ) (X Y Z : ℕ → ℕ → ℕ) (x y : ℕ) (d : Draw)

/-- `X x y`, `Y x y` and `Z x y` are the masks of the bonds whose tips are in column `(x, y)`. -/
structure Conf : Prop where
  F : Num.facts
  ins : i < 54 ∧ lg_b i = b ∧ c ≤ lg_rows i
  pos : 0 < c
  le : b ≤ 26
  mX : ∀ x y, Mask b (X x y)
  mY : ∀ x y, Mask b (Y x y)
  mZ : ∀ x y, Mask b (Z x y)
  zero : ∀ t, X 0 t = 0 ∧ Y t 0 = 0
  out : ∀ x y, ¬(x < c ∧ y < b) → X x y = 0 ∧ Y x y = 0 ∧ Z x y = 0
  cX : ∀ x < c - 1, ∃ y < b, X (x + 1) y ≠ 0
  cY : ∀ y < b - 1, ∃ x < c, Y x (y + 1) ≠ 0

def flags : ℕ → ℕ → ℕ
  | 0, 0 => 0
  | x + 1, 0 => flags x b
  | x, y + 1 => if lg_ab (Y x (y + 1)) 1 = 0 then flags x y else lg_nx i y (flags x y)
namespace Conf
end Conf
end
end Large

end

section -- Large.Dart


/-! What `lg_dart` returns. -/
namespace Large
noncomputable section
namespace Conf
end Conf
end
end Large

end

section -- Large.Bridge


/-! Every bridge gives a factor `0.444` on top of `wbar`. -/
namespace Large
end Large

end

section -- Large.Encode




/-! A polymer as masks, and its reflections. -/
namespace Large
open Finset Base Problem Bethe Chance Numerics
noncomputable section
variable {G G' : Finset Bond} {b c i x y k t : ℕ} {j : Fin 3} {u v : Site}

def pt (x y k : ℕ) : Site := ![x, y, k - 1]
structure Spans (b c : ℕ) (G : Finset Bond) : Prop where
  poly : Bethe.IsPoly G
  box : ∀ v ∈ verts G, ∀ j, 0 ≤ v j ∧ v j < ![c, b, b] j
  low : ∀ j, ∃ v ∈ verts G, v j = 0
  high : ∀ j ≠ 2, ∃ v ∈ verts G, v j = ![c, b, b] j - 1

namespace Spans
variable (h : Spans b c G)
include h

theorem cover (hv : v ∈ verts G) : ∃ x < c, ∃ y < b, ∃ k < b + 1, pt x y k = v := by
  have := h.box v hv
  --> this : ∀ (j : Fin 3), 0 ≤ v j ∧ v j < ↑(![c, b, b] j)
  simp [forall_fin3] at this
  --> this : (0 ≤ v 0 ∧ v 0 < ↑c) ∧ (0 ≤ v 1 ∧ v 1 < ↑b) ∧ 0 ≤ v 2 ∧ v 2 < ↑b
  exact ⟨(v 0).toNat, (Int.toNat_lt this.1.1).2 this.1.2, (v 1).toNat, (Int.toNat_lt this.2.1.1).2 this.2.1.2, (v 2).toNat + 1,
    Nat.succ_lt_succ ((Int.toNat_lt this.2.2.1).2 this.2.2.2), by simp [site_eq, pt, this]⟩

@[to_additive]
theorem prod_pt {M : Type} [CommMonoid M] (f : Site → M) (z : ∀ v, f v ≠ 1 → v ∈ verts G) :
    ∏ x ∈ range c, ∏ y ∈ range b, ∏ k ∈ range (b + 1), f (pt x y k) = ∏ v ∈ verts G, f v := by
  simp only [← prod_product']
  --> ⊢ ∏ x ∈ range c ×ˢ range b ×ˢ range (b + 1), f (pt x.1 x.2.1 x.2.2) = ∏ v ∈ verts G, f v
  refine prod_bij_ne_one (fun u _ _ => pt u.1 u.2.1 u.2.2) (fun _ _ => z _) (fun _ _ _ _ _ _ => by simp [pt, Prod.ext_iff])
    (fun v hv n => ?_) fun _ _ _ => rfl
  --> v : Site;  hv : v ∈ verts G;  n : f v ≠ 1
  --> ⊢ ∃ a, ∃ (_ : a ∈ range c ×ˢ range b ×ˢ range (b + 1)) (_ : f (pt a.1 a.2.1 a.2.2) ≠ 1), pt a.1 a.2.1 a.2.2 = v
  obtain ⟨x, hx, y, hy, k, hk, rfl⟩ := h.cover hv
  --> x : ℕ;  hx : x < c;  y : ℕ;  hy : y < b;  k : ℕ;  hk : k < b + 1;  hv : pt x y k ∈ verts G
  --> n : f (pt x y k) ≠ 1
  --> ⊢ ∃ a, ∃ (_ : …) (_ : f (pt a.1 a.2.1 a.2.2) ≠ 1), pt a.1 a.2.1 a.2.2 = pt x y k
  exact ⟨(x, y, k), by simp only [mem_product, mem_range, hx, hy, hk, and_self], n, rfl⟩

end Spans

end
end Large

end

section -- Large.Main


/-! The mass of the polymers with large boxes. -/
namespace Large
end Large

end

section -- Small.Column



/-! Bundles, and the z-bonds of one column. -/
namespace Small
noncomputable section
end
end Small

end

section -- Small.Polymer



/-! Facts about polymers that don't mention the sweep. -/
namespace Small
end Small

end

section -- Small.History



/-! The lateral bundles of a sweep, and the 20 words that record them. -/
namespace Small
open Finset Numerics
noncomputable section
variable {H : ℕ → ℕ} {j s t : ℕ}

@[to_additive]
theorem prod_blocks {α} [CommMonoid α] (f : ℕ → α) (x Q : ℕ) : ∏ i ∈ range (x * Q), f i = ∏ j ∈ range x, ∏ u ∈ range Q, f (j * Q + u) := by
  induction x <;> simp [add_mul, prod_range_add, *]

abbrev Ten (α : Type) := ℕ → ℕ → ℕ → ℕ → ℕ → ℕ → ℕ → ℕ → ℕ → ℕ → α
abbrev app20 {α : Type} (f : Ten (Ten α)) (H : ℕ → ℕ) : α :=
  f (H 0) (H 1) (H 2) (H 3) (H 4) (H 5) (H 6) (H 7) (H 8) (H 9) (H 10) (H 11) (H 12) (H 13) (H 14) (H 15) (H 16) (H 17) (H 18) (H 19)
def push (H : ℕ → ℕ) (s : ℕ) : ℕ → ℕ
  | 0 => 65536 * H 19 + s
  | j + 1 => H j
def hget (H : ℕ → ℕ) (j : ℕ) : ℕ := app20 (sm_get j) H

/-- `W t` and `S t` enter column `t`, and `W (t + b)` and `S (t + 1)` leave it. -/
structure Sweep where
  (b L : ℕ) (W S : ℕ → ℕ)
  pos : 0 < b
  W_lt : ∀ t, W t < 256
  S_lt : ∀ t, S t < 256
  W_zero : ∀ t, t < b ∨ L ≤ t → W t = 0
  S_zero : ∀ t, t % b = 0 ∨ L ≤ t → S t = 0

namespace Sweep
variable (σ : Sweep)

def others (t : ℕ) : ℕ := ∑ j ∈ range (σ.b - 1), sm_pc (σ.W (t + 1 + j))
def hist : ℕ → ℕ → ℕ
  | 0 => fun _ => 0
  | t + 1 => push (hist t) (256 * σ.W (t + σ.b) + σ.S (t + 1))

def X (τ : ℕ) : ℕ := if τ % 2 = 0 then σ.W (τ / 2 + σ.b) else σ.S (τ / 2 + 1)
end Sweep
end
end Small

end

section -- Eff.Codes


/-! Sets of bonds as 30 words. -/
namespace Eff
open Bethe Problem

def pt (x y z : ℕ) : Site := ![x, y, z]
def bit (g : ℕ → ℕ) (t : ℕ) : ℕ := g (t / 64) / 2 ^ (t % 64) % 2

/-- The bits of sites outside the box are ignored. -/
def Codes (n : Fin 3 → ℕ) (g : ℕ → ℕ) (G : Finset Bond) : Prop :=
  ∀ x < n 0, ∀ y < n 1, ∀ z < n 2, ∀ i : Fin 3, (pt x y z, i) ∈ G ↔ bit g (24 * (x * n 1 + y) + 8 * i + z) = 1

abbrev Ten (α : Type) := ℕ → ℕ → ℕ → ℕ → ℕ → ℕ → ℕ → ℕ → ℕ → ℕ → α
-- The kernel unfolds an `abbrev` first. Otherwise it would unfold the large function `f`.
abbrev app30 {α : Type} (f : Ten (Ten (Ten α))) (g : ℕ → ℕ) : α :=
  f (g 0) (g 1) (g 2) (g 3) (g 4) (g 5) (g 6) (g 7) (g 8) (g 9) (g 10) (g 11) (g 12) (g 13) (g 14) (g 15)
    (g 16) (g 17) (g 18) (g 19) (g 20) (g 21) (g 22) (g 23) (g 24) (g 25) (g 26) (g 27) (g 28) (g 29)
abbrev app {α : Type} (f : ℕ → ℕ → ℕ → Ten (Ten (Ten α))) (n : Fin 3 → ℕ) : (ℕ → ℕ) → α := app30 (f (n 0) (n 1) (n 2))
end Eff

end

section -- Small.Geo




/-! The sweep of a polymer. -/
namespace Small
open Finset Base Bethe Numerics Problem
open Eff (pt)
noncomputable section
variable {f : ℕ → ℕ} {a k t u v x y z : ℕ} {s : Site} {e : Bond} {i : Fin 3}

def pack (f : ℕ → ℕ) : ℕ → ℕ → ℕ
  | 0, _ => 0
  | k + 1, v => f v + 2 * pack f k (v + 1)
section
variable (h : ∀ v, f v ≤ 1)
include h
end
variable (n : Fin 3 → ℕ) (G : Finset Bond)
structure Box : Prop where
  pos : ∀ i, 0 < n i
  fits : n 0 ≤ 16 ∧ n 1 ≤ 8 ∧ n 2 ≤ 8
structure Poly : Prop extends Box n where
  mem : G ∈ polys n
namespace Poly
end Poly
end
end Small

end

section -- Small.Cone


/-! With `-1` colours, a graph whose edges have weights in `[0, 1/2]` acts on any set of its sites as a mixture of identifications.
So an inequality between two gadgets holds in every such graph, if it holds under every identification of their terminals. -/
namespace Gadget
open Finset Base Bethe Function
noncomputable section
variable {V ι : Type*} {A B S Y : Finset V} {F G : (V → ℕ) → ℝ} {x y : V} {m r p q : ℕ} {a b a' b' : ℝ}

def Pat (m : ℕ) (F : (V → ℕ) → ℝ) : Prop := ∃ D, Dep m D F
end
end Gadget

end

section -- Small.Star



/-! The sites behind the sweep are merged into one root, at the price of new weights on the bonds that cross it. -/
namespace Gadget
noncomputable section
end
end Gadget

end

section -- Small.Split




/-! The root weights `ρ`. At a site of degree 2 they are a change of the bond weights; elsewhere they cost `1 + |ρ|`. -/
namespace Gadget
noncomputable section

section
end

end
end Gadget

end

section -- Small.Major




/-! The product of the column weights majorises the polymer weight. -/
namespace Small
noncomputable section
namespace Poly
end Poly
end
end Small

end

section -- Base.Fix


namespace Base
open Lean Meta Elab

/-- `eqn%` for a loop-free recursion with dozens of arguments, where Lean's own proof takes each kernel seconds. -/
elab "fix_eqn% " f:ident : term => do
  let eqn ← untuneExpr (← getConstVal ((← realizeGlobalConstNoOverloadWithInfo f) ++ `eq_def)).type
  forallTelescope eqn fun xs t => do
    let some e ← (← delta? t.appFn!.appArg!).bindM (delta? ·) | failure
    mkConst <$> mkAuxLemma [] eqn (← mkLambdaFVars xs (mkAppN (.const ``WellFounded.Nat.fix_eq [1, 1]) e.getAppArgs))

end Base

end

section -- Small.Hull




/-! The lateral bonds determine the hull. -/
namespace Small
open Finset Base Bethe Numerics
open Eff (pt)
open Flm (mkKey keyIn cutAt cutOf faceDist keyDigit)
noncomputable section
variable {n : Fin 3 → ℕ} {G : Finset Bond} {a e k t x y z E N F : ℕ} {c c' : ℕ → ℕ}

def num (n : Fin 3 → ℕ) : ℕ := n 0 - 1 + 16 * (n 1 - 1) + 256 * (n 2 - 1)
namespace Poly
end Poly
end
end Small

end

section -- Small.Mirror



/-! Some mirror image of a polymer reaches the low walls first. -/
namespace Small
noncomputable section
namespace Poly
end Poly
end
end Small

end

section -- Small.Find



/-! What `sm_step` does, whatever the tables hold. -/
namespace Small
noncomputable section

end
end Small

end

section -- Small.Row



/-! A state has enough positions for every pair of outgoing bundles. -/
namespace Small
open Finset Numerics
noncomputable section
variable {K s t x h l o c W S E N : ℕ}

def Has (K s x : ℕ) : Prop := 0 < K ∧ sm_has s x = K
def Heads (K h W S : ℕ) : Prop := Has K (sm_rw h) W ∧ Has K (sm_rs h) S ∨ Has K (sm_rw h) S ∧ Has K (sm_rs h) W

structure Member (K s x : ℕ) : Prop where
  spot : ∃ i < sm_size (sm_set s), sm_first (sm_set s) + i = sm_spot s x
  mem : sm_mem (sm_spot s x) % 256 = x ∧ sm_mem (sm_spot s x) / 256 % 65536 = sm_tn x ∧ sm_mem (sm_spot s x) / 4294967296 = sm_h (K + x)
  bw : sm_bw (K + x) % 4294967296 = sm_tn x
  inv : 32768 ≤ sm_bw (K + x) / 4294967296 * sm_h (K + x)
  legs : sm_legs s < 4 → sm_legs s = sm_pc x
  meet : ∀ h, sm_meet x h = 1 → sm_meet (sm_uni s) h = 1

end
end Small

end

section -- Small.Walk



/-! The path of one dart. -/
namespace Small
open Finset Base Numerics Chance
noncomputable section

structure Node where
  (l e : ℕ) (H : ℕ → ℕ)

namespace Node
variable (v : Node) (b s : ℕ)
def step : ℕ → ℕ → ℕ := sm_step v.l (app20 (sm_sel (b - 1)) v.H % 65536 / 256) (v.H 0 % 256)
def word : ℕ := sm_link (sm_blk v.l + s % 256)
def kid : Node := ⟨v.word s / 128, v.e + v.word s % 128, push v.H (s / 256 % 65536)⟩
def rad : ℕ := sm_rad (v.word s % 128)
def val : ℕ := sm_val (sm_st v.l)
end Node

def fin (b : ℕ) : ℕ → Node → ℕ → Draw → Option Node
  | 0, v, y, _ => if y < v.val then some v else none
  | k + 1, v, y, d => let s := v.step b 0 y
    if y < v.val ∧ s % 256 ≠ 0 then fin b k (v.kid s) (s / 16777216 * v.rad s + randint d (k + 1) (v.rad s)) d else none

def ev (b : ℕ) (φ : Node → ℝ) (k : ℕ) (v : Node) (y : ℕ) : ℝ := mean fun d => (fin b k v y d).elim 0 φ
def tot (b : ℕ) (φ : Node → ℝ) (k : ℕ) (v : Node) : ℝ := ∑ y ∈ range v.val, ev b φ k v y

end
end Small

end

section -- Small.Path



/-! Every sweep that has the needed events is a path of the certificate. -/
namespace Small
open Finset Numerics
noncomputable section

namespace Sweep
variable (σ : Sweep) (p : ℕ)

def Trig (k s : ℕ) : Prop := sm_meet (σ.X s) (sm_hit (40 * (p + s) + k)) = 1

structure Layout : Prop where
  order : ∀ i < sm_io (p / 256), ∀ s, σ.Trig p (2 * i + 1) s → ∃ r ≤ s, σ.Trig p (2 * i) r
  io : sm_io (p / 256) ≤ 2
  fit : p % 256 + 2 * σ.L < 256 ∧ p + 2 * σ.L < sm_nP
  ib : sm_ib (p / 256) = σ.b
  b_le : σ.b ≤ 20
  stop : sm_bound (p + 2 * σ.L) = 0
  lt : ∀ t < σ.L, σ.W (t + σ.b) < sm_bound (p + 2 * t) ∧ σ.S (t + 1) < sm_bound (p + 2 * t + 1)
  go : ∀ t < σ.L, 1 < sm_bound (p + 2 * t) → σ.others t = 0 → σ.W (t + σ.b) = 0 ∧ σ.S (t + 1) = 0 → σ.W t = 0 ∧ σ.S t = 0

def Occ (k τ : ℕ) : Prop := ∃ s < 2 * σ.L, τ ≤ s ∧ σ.Trig p k s
def Needs (g τ : ℕ) : Prop := sm_pos g = p + τ ∧ ∀ k < 40, sm_due (40 * g + k) % 2 = 1 → σ.Occ p k τ ∧ ∀ s < τ, ¬σ.Trig p k s
structure Inv (t g l : ℕ) : Prop where
  valid : sm_valid l = 1
  node : sm_node (sm_link (sm_blk l)) = g
  needs : σ.Needs p g (2 * t)
  heads : Heads (sm_ik (p / 256)) (sm_term (8 * sm_row l)) (σ.W t) (σ.S t)
  wait : ∀ j < σ.b - 1, Has (sm_ik (p / 256)) (sm_wait (sm_link (sm_blk l)) j) (σ.W (t + 1 + j))

end Sweep
end
end Small

end

section -- Small.Events





/-! A polymer has the events that its root needs, or is covered. -/
namespace Small
open Finset Base Bethe Numerics
open Eff (pt)
open Flm (mkKey cutAt cutOf cov)
noncomputable section
attribute [local irreducible] fl_all
variable {n : Fin 3 → ℕ} {G : Finset Bond} {f g j k m p r w x z : ℕ} {c : ℕ → ℕ}

structure Ok : Prop where
  col : Small.Col.facts
  dag : Small.Dag.facts
  root : Small.Root.facts
  cov : Flm.Cov.facts
  kids : Flm.Kids.facts

def root (r : ℕ) : Node := ⟨sm_rl r, 0, fun _ => 0⟩
def rootSum (r : ℕ) (φ : Node → ℝ) : ℝ := tot (sm_rb r) φ (sm_rb r * sm_rc r) (root r)

namespace Poly
end Poly
end
end Small

end

section -- Small.Tree





/-! The tree search pays for all the positions that it is given. -/
namespace Small
open Finset Base Numerics Chance
noncomputable section
attribute [local irreducible] sm_tie sm_key sm_open sm_eval sm_score sm_turn sm_at sm_get
variable {f k m n r y L R : ℕ} {v w : Node} {d : Draw} {S T : Set (ℕ ⊕ ℕ)} {X Y : Draw → ℕ} {a b : ℝ} {H Z Z' : ℕ → ℕ}

def colOf (r : ℕ) (H : ℕ → ℕ) (t : ℕ) : ℕ := app20 (sm_at (sm_rb r) (sm_rb r * sm_rc r) t) H
def lifts (r : ℕ) (H : ℕ → ℕ) (d : Draw) (t : ℕ) : ℕ := sm_lift (colOf r H t) (part d t)
def byte (L : ℕ) (H Z : ℕ → ℕ) (t j : ℕ) : ℕ := if t < L then (if j = 2 then Z t else hget H (L - 1 - t) / 256 ^ (1 - j)) % 256 else 0
def bitAt (L b a f : ℕ) (H Z : ℕ → ℕ) (t j z : ℕ) : ℕ := if t < L ∧ z < a - j / 2 ∧ t % b < b - j % 2
  then sm_bit (byte L H Z (t / b * b + sm_flip f 1 (b - j % 2) (t % b)) j) (sm_flip f 2 (a - j / 2) z) else 0
def words (L b a f : ℕ) (H Z : ℕ → ℕ) (w : ℕ) : ℕ :=
  ∑ j ∈ range 64, bitAt L b a f H Z ((64 * w + j) / 24) ((64 * w + j) / 8 % 3) ((64 * w + j) % 8) * sm_p2 j
def weigh (r m i f : ℕ) (v : Node) (Z : ℕ → ℕ) : ℕ :=
  let L := sm_rb r * sm_rc r; let b := sm_n1 i; let a := sm_n2 i
  let x := if ∏ t ∈ range L, min 1 (sm_Tf (colOf r v.H t)) = 0 ∨ f % 2 = 1 ∧ app20 (sm_tie b a L 0 (16 * b)) v.H = 1
    ∨ 2 ≤ f ∧ app20 (sm_tie b a L 1 8) v.H = 1 then 0 else Eff.app30 (sm_eval m (sm_n0 i) b a) (words L b a f v.H Z)
  if x ≤ 0 then 0 else sm_score r m i (x / (sm_scale r v.e * ∏ t ∈ range L, sm_liftw (colOf r v.H t) (Z t)))
def keyOf (r : ℕ) (v : Node) : ℕ := app20 (sm_key (sm_rb r) (sm_rc r)) v.H
def leaf (r m : ℕ) (v : Node) : Draw → ℕ := app20 (sm_leaf v.e r m) v.H
namespace Pays
end Pays

end
end Small

end

section -- Eff.Elim



/-! Colour patterns, and bucket elimination. -/
namespace Eff
noncomputable section

end
end Eff

end

section -- Eff.Near



/-! The program has 610 digits of `tB`, which is enough for 150 of any weight. -/
namespace Eff
end Eff

end

section -- Eff.Word




/-! Canonical words, the key, and the flood fill. -/
namespace Eff
noncomputable section

end
end Eff

end

section -- Eff.Graph




/-! The evaluator. -/
namespace Eff
open Finset Base Bethe Numerics Problem
noncomputable section

elab "name_lets" : tactic => Lean.Elab.Tactic.liftMetaTactic1 fun g => do
  some <$> (← Lean.getLCtx).foldlM (fun g d => if d.isLet then g.rename d.fvarId d.userName.eraseMacroScopes else pure g) g

theorem have_congr {α β : Type} {v w : α} {f g : α → β} (a : v = w) (b : ∀ x, f x = g x) : f v = g w := a ▸ b v
open Eff Numerics
section
open Lean Meta
def sameLets (ty : Expr) : Expr → Expr → Expr × Expr × Expr
  | .letE n t v a true, .letE _ _ w b _ =>
    let (a, b, h) := sameLets ty a b
    let f e := Expr.lam n t e .default
    ((f a).app v, (f b).app w, mkApp8 (.const ``have_congr []) t ty v w (f a) (f b) (mkApp2 (.const ``Eq.refl [1]) t w) (f h))
  | a, b => (a, b, mkApp2 (.const ``Eq.refl [1]) ty b)
def sameEqn (e : Expr) : Expr → Expr → Expr
  | .forallE n t a i, .forallE _ _ b _ => .lam n t (sameEqn ((e.liftLooseBVars 0 1).app (.bvar 0)) a b) i
  | mkApp3 eq t l a, .app _ b => mkApp6 (.const ``Eq.trans [1]) t l a b e (mkExpectedPropHint (sameLets t a b).2.2 (mkApp3 eq t a b))
  | _, _ => e
/-- `eqn%`, proved one `let` at a time, which is much faster in the kernel. -/
elab "long_eqn% " f:ident : term => do
  let some n ← getUnfoldEqnFor? (← Elab.realizeGlobalConstNoOverloadWithInfo f) (nonRec := true) | throwError "no equation"
  let a := (← getConstVal n).type
  let b ← Base.untuneExpr a
  mkConst <$> mkAuxLemma [] b (sameEqn (mkConst n) a b)
end

structure Lists (n : Fin 3 → ℕ) (G : Finset Bond) (E V : ℕ) (lo hi : ℕ → ℕ) (x : ℕ → Site) (b : ℕ → Bond) : Prop where
  eq : G = (range E).image b
  injb : Set.InjOn b (range E)
  injx : ∀ i < V, ∀ j < V, x i = x j → i = j
  ends : ∀ e < E, lo e < V ∧ hi e < V ∧ (b e).1 = x (lo e) ∧ tip (b e) = x (hi e)
  box : ∀ v < V, x v ∈ brick n

namespace Lists
end Lists

end
end Eff

end

section -- Eff.Replay


/-! The law of a sampler that can be replayed. -/
namespace Eff
noncomputable section

end
end Eff

end

section -- Eff.Dart




/-! The mean score of one dart. -/
namespace Eff
noncomputable section

section
end

end
end Eff

end

section -- Eff.Main


/-! What the other packages use. -/
namespace Eff
open Finset Base Bethe Numerics
open Flm (cov)
noncomputable section

/-- The assertions of Eff and of what it imports. Final supplies it. -/
structure Ok : Prop where
  cov : Flm.Cov.facts
  pat : Eff.Pat.facts
  run : Eff.Num.facts

section
end

end
end Eff

end

section -- Small.Leaf





/-! What happens when a dart hits a polymer, and how likely that is. -/
namespace Small
open Finset Base Bethe Numerics Chance
open Eff (pt)
open Flm (cov keyIn)
noncomputable section
variable {n n' : Fin 3 → ℕ} {G G' : Finset Bond} {f i m r t : ℕ} {Z : ℕ → ℕ} {x x' : ℝ} {w : Node} {d : Draw}

def wordsAt (n : Fin 3 → ℕ) (r : ℕ) (w : Node) (d : Draw) : ℕ → ℕ :=
  words (sm_rb r * sm_rc r) (n 1) (n 2) (randint d 0 (sm_images r)) w.H (lifts r w.H d)

/-- The leaf `w` with the draw `d` is the polymer `G`, which owns `x` positions of the root. -/
structure Shows (n : Fin 3 → ℕ) (G : Finset Bond) (r : ℕ) (x : ℝ) (w : Node) (d : Draw) : Prop extends Poly n G where
  e_le : w.e ≤ sm_re r
  box : 0 < keyOf r w ∧ sm_box (keyOf r w) = num n
  cov_iff : cov (verts G) ↔ fl_cov (keyOf r w) = 1
  key : sm_turn (randint d 0 (sm_images r)) (keyOf r w) = keyIn n (verts G)
  coded : Eff.Codes n (wordsAt n r w d) G
  weight : ∀ m, weigh r m (num n) (randint d 0 (sm_images r)) w (lifts r w.H d) = let y := Eff.app (sm_eval m) n (wordsAt n r w d)
    if y ≤ 0 then 0 else sm_score r m (num n) (y / x)
  site : ∀ x y z, pt x y z ∈ verts G → leaf r (4096 * x + 256 * y + 16 * z + n 2 + 3) w d = 1

structure Hits (n : Fin 3 → ℕ) (G : Finset Bond) (r : ℕ) (x : ℝ) (M : Node → Draw → Prop) : Prop where
  pos : 0 < x
  le : wB G * 1.001 ^ #(verts G) ≤ 1.269 * x / sm_scale r (sm_re r)
  uses : ∀ w, Uses .univ (M w)
  shows : ∀ {w d}, M w d → Shows n G r x w d
  le_sum : ∀ a, 0 ≤ a → x * a ≤ rootSum r fun w => mean fun d => ind (M w d) * a

namespace Shows
end Shows
end
end Small

end

section -- Small.Main


/-! What Small delivers: `over_total`, `vol_total_le`, and `exists_hit` for Heap. -/
namespace Small
noncomputable section
end
end Small

end

section -- Heap.Spec




/-! What Heap needs to know about the sampler of single pieces. -/
namespace Heap
open Finset Base Bethe Numerics

noncomputable def box (i : ℕ) (a : Fin 3) : ℕ := hp_dim i a

structure Pieces : Prop where
  uses_piece : ∀ i, Uses .univ (hp_piece i)
  uses_site : ∀ i x y z, Uses .univ (hp_site i x y z)
  uses_acc : ∀ i, Uses .univ (hp_acc i)
  small : ∀ i < hp_n, ∀ a, box i a ≤ 16
  hit : ∀ i < hp_n, ∃ Hit : Finset Bond → Chance.Draw → Prop, ∀ G ∈ polys (box i), Uses .univ (Hit G) ∧
    ∃ p ≤ mean fun d => ind (Hit G d), wB G * 1.001 ^ #(verts G) ≤ hp_mass i * p ∧ ∀ d, Hit G d →
      (∀ H ∈ polys (box i), Hit H d → H = G) ∧ hp_piece i d = Flm.keyIn (box i) (verts G) + 2 ^ 60 ∧
      wB G / (hp_mass i * p) ≤ hp_acc i d ∧ ∀ x ∈ verts G, hp_site i (x 0).toNat (x 1).toNat (x 2).toNat d = 1

end Heap

end

section -- Small.Pieces



end

section -- Heap.Keys




/-! Turning and gluing sets and their keys. -/
namespace Heap
open Finset Base Bethe Problem Numerics
open scoped Pointwise
noncomputable section
variable {a b f j k o s : ℕ} {A B : Finset Site} {e n u v y : Fin 3 → ℕ} {x : Site} {σ : Equiv.Perm (Fin 3)}

def up (u : Fin 3 → ℕ) : Site := fun i => u i
structure Tidy (A : Finset Site) : Prop where
  ne : A.Nonempty
  lo : lo A = 0
  leafless : ∀ x ∈ A, 2 ≤ #(lat.neighborFinset x ∩ A)

def dg (k f : ℕ) : ℕ := k / 16 ^ f % 16
/-- `D a i` is the distance of a site from the low or high face of axis `i`. -/
def Cuts (k : ℕ) (D : Fin 2 → Fin 3 → ℕ) : Prop :=
  ∀ (i : Fin 3) (a b : Fin 2), dg k (4 * i + a + 2 * b) ≤ D a (i + 1) + D b (i + 2)

structure Fit (k : ℕ) (A : Finset Site) : Prop where
  live : dg k 15 = 1
  sp : hp_ok k = 1 → ∀ i : Fin 3, hp_sp k i = span A i
  cuts : hp_ok k = 1 → ∀ y, up y ∈ A → Cuts k ![y, span A - y]

end
end Heap

end

section -- Heap.Lists



/-! The random set made by a list of boxes, and what the program knows about it. -/
namespace Heap
open Finset Base Bethe Problem Numerics Chance
open scoped Pointwise
noncomputable section
attribute [local irreducible] hp_n hp_dim hp_mass hp_piece hp_site hp_acc hp_T hp_u hp_tick hp_join hp_turn
variable {i j k l r : ℕ} {A : Finset Site} {d : Draw} {x : ℝ}

def cap (x : ℝ) (A : Finset Site) : ℝ := min (hp_clip x) (1 / 1.001 ^ #A)
def Has (h : ℕ → ℕ → ℕ → ℕ) (A : Finset Site) : Prop := ∀ y, up y ∈ A → h (y 0) (y 1) (y 2) = 1

/-- `S` is the piece that was drawn in box `i`, or `∅`. -/
structure Drawn (i : ℕ) (S : Draw → Finset Site) : Prop where
  uses : Uses .univ S
  spec : ∀ d, (S d).Nonempty → Tidy (S d) ∧ dims (S d) = box i ∧ Fit (hp_piece i d) (S d) ∧ Has (hp_site i · · · d) (S d)
  le : i < hp_n → ∀ F : Finset Site → ℝ, (∀ U, 0 ≤ F U) →
    ∑ G ∈ polys (box i), wB G * F (verts G) ≤ hp_mass i * mean fun d => cap (hp_acc i d) (S d) * F (S d)

structure Setup : Prop extends Pieces where
  facts : Heap.Num.facts
  cov : Flm.Cov.facts
  kids : Flm.Kids.facts

structure Known (s : ℕ) (k : ℕ → ℕ) (h : ℕ → ℕ → ℕ → ℕ) (v w : ℝ) (A : Finset Site) : Prop where
  tidy : Tidy A
  len : ∑ i, span A i ≤ s
  fit : ∀ m, Fit (k m) A
  has : hp_ok (k 0) = 1 → Has h A
  le : w * 1.001 ^ #A ≤ 1
  wt : w ≤ v

namespace Setup
end Setup
end
end Heap

end

section -- Heap.Main


/-! `hp_total` is a safe overestimate of `heaps`. -/
namespace Heap
noncomputable section
namespace Setup
end Setup
end
end Heap

end

section -- Final.Lower









namespace Final
end Final

end
/-- Scheduling only: notes a proof that has started, and waits until a core is free.
Otherwise the kernel's checks queue behind all the elaboration, and then run on one core. -/
syntax (name := pace) "#pace " ident : command
open Lean Elab.Command in
run_cmd
  let busy ← IO.mkRef ([] : List (Task ConstantInfo × Task Kernel.Environment))
  let checked ← IO.mkRef (← getEnv).checked
  commandElabAttribute.ext.add (kind := .local) { key := ``pace, declName := ``pace, isBuiltin := false, value := fun s => do
    let some c := (← getEnv).findAsync? s[1].getId | return
    busy.modify (·.concat (c.constInfo, ← checked.swap (← getEnv).checked))
    repeat
      busy.set (← (← busy.get).filterM (not <$> IO.hasFinished ·.1))
      let a :: l ← busy.get | return
      if l.length < 2 + (← IO.hasFinished a.2).toNat then return
      discard (IO.wait (← (IO.waitAny (a.1 :: l.map (·.1))).asTask .dedicated)) }

section -- Base.Eqn


/-! `eqn% f` is `f.eq_def` without the lets that tools/tune.py adds. `untune` removes them from the goal. -/
namespace Base
open Lean Meta Elab

end Base

end

section -- Base.Coin


/-! Finitely many fair coins: `ω ⊆ E` is the set of coins showing heads. -/
namespace Base
open Finset

section ind
variable {P Q : Prop}
theorem ind_eq_ite (P : Prop) [Decidable P] : ind P = if P then 1 else 0 := by unfold ind; congr
#pace Base.ind_eq_ite
theorem ind_pos (h : P) : ind P = 1 := if_pos h
#pace Base.ind_pos
theorem ind_neg (h : ¬P) : ind P = 0 := if_neg h
#pace Base.ind_neg
@[simp] theorem ind_true : ind True = 1 := ind_pos trivial
#pace Base.ind_true
@[simp] theorem ind_false : ind False = 0 := ind_neg id
#pace Base.ind_false
theorem ind_nonneg (P : Prop) : 0 ≤ ind P := by by_cases h : P <;> simp [h]
#pace Base.ind_nonneg
theorem ind_le_one (P : Prop) : ind P ≤ 1 := by by_cases h : P <;> simp [h]
#pace Base.ind_le_one
theorem ind_and (P Q : Prop) : ind (P ∧ Q) = ind P * ind Q := by by_cases h : P <;> simp [h]
#pace Base.ind_and
theorem ind_not (P : Prop) : ind (¬P) = 1 - ind P := by by_cases h : P <;> simp [h]
#pace Base.ind_not
theorem ind_mono (h : P → Q) : ind P ≤ ind Q := by by_cases hP : P <;> simp [hP, h, ind_nonneg]

#pace Base.ind_mono
theorem ind_exists_le {κ : Type*} (s : Finset κ) (Q : κ → Prop) :
    ind (∃ i ∈ s, Q i) ≤ ∑ i ∈ s, ind (Q i) := by
  by_cases h : ∃ i ∈ s, Q i
  · obtain ⟨i, hi, hQ⟩ := id h
    rw [ind_pos h, ← ind_pos hQ]
    exact single_le_sum (f := fun i => ind (Q i)) (fun _ _ => ind_nonneg _) hi
  · rw [ind_neg h]; exact sum_nonneg fun _ _ => ind_nonneg _

#pace Base.ind_exists_le
theorem ind_exists_unique {κ : Type*} {s : Finset κ} {Q : κ → Prop}
    (hu : ∀ i ∈ s, ∀ j ∈ s, Q i → Q j → i = j) : ind (∃ i ∈ s, Q i) = ∑ i ∈ s, ind (Q i) := by
  by_cases h : ∃ i ∈ s, Q i
  --> h : ∃ i ∈ s, Q i
  · obtain ⟨i, hi, hQ⟩ := id h
    --> i : κ;  hi : i ∈ s;  hQ : Q i
    rw [ind_pos h, sum_eq_single_of_mem i hi fun j hj hne => ind_neg fun hj' => hne (hu j hj i hi hj' hQ),
      ind_pos hQ]
  --> h : ¬∃ i ∈ s, Q i
  · rw [ind_neg h, sum_eq_zero fun i hi => ind_neg fun hQ => h ⟨i, hi, hQ⟩]
#pace Base.ind_exists_unique
end ind

variable {ι κ : Type*}

variable {E F F' σ : Finset ι} {f g : Finset ι → ℝ} {P Q Q' : Finset ι → Prop} {e : ι}

theorem avg_congr (h : ∀ ω ⊆ E, f ω = g ω) : avg E f = avg E g := by
  unfold avg; /-> ⊢ (∑ ω ∈ E.powerset, f ω) / 2 ^ #E = (∑ ω ∈ E.powerset, g ω) / 2 ^ #E -/ rw [sum_congr rfl fun ω hω => h ω (mem_powerset.1 hω)]
#pace Base.avg_congr
theorem avg_mono (h : ∀ ω ⊆ E, f ω ≤ g ω) : avg E f ≤ avg E g := by
  unfold avg; gcongr with ω hω; /-> ω : Finset ι;  hω : ω ∈ E.powerset  ⊢ f ω ≤ g ω -/ exact h ω (mem_powerset.1 hω)
#pace Base.avg_mono
@[simp] theorem avg_const (E : Finset ι) (c : ℝ) : avg E (fun _ => c) = c := by simp [avg]
#pace Base.avg_const
@[simp] theorem avg_empty (f : Finset ι → ℝ) : avg ∅ f = f ∅ := by simp [avg]
#pace Base.avg_empty
theorem avg_nonneg (h : ∀ ω ⊆ E, 0 ≤ f ω) : 0 ≤ avg E f := by simpa using avg_mono h
#pace Base.avg_nonneg
theorem avg_add (E : Finset ι) (f g : Finset ι → ℝ) : avg E (fun ω => f ω + g ω) = avg E f + avg E g := by
  simp only [avg, sum_add_distrib, add_div]
#pace Base.avg_add
theorem avg_mul_left (E : Finset ι) (c : ℝ) (f : Finset ι → ℝ) : avg E (fun ω => c * f ω) = c * avg E f := by
  simp only [avg, ← mul_sum, mul_div_assoc]
#pace Base.avg_mul_left
theorem avg_mul_right (E : Finset ι) (c : ℝ) (f : Finset ι → ℝ) : avg E (fun ω => f ω * c) = avg E f * c := by
  simp only [mul_comm _ c, avg_mul_left]
#pace Base.avg_mul_right
theorem avg_sum (E : Finset ι) (s : Finset κ) (f : κ → Finset ι → ℝ) :
    avg E (fun ω => ∑ i ∈ s, f i ω) = ∑ i ∈ s, avg E (f i) := by
  unfold avg; /-> ⊢ (∑ ω ∈ E.powerset, (fun ω => ∑ i ∈ s, f i ω) ω) / 2 ^ #E = ∑ i ∈ s, (∑ ω ∈ E.powerset, f i ω) / 2 ^ #E -/ rw [sum_comm, sum_div]

#pace Base.avg_sum
theorem pr_congr (h : ∀ ω ⊆ E, P ω ↔ Q ω) : pr E P = pr E Q := avg_congr fun ω hω => by rw [h ω hω]
#pace Base.pr_congr
theorem pr_mono (h : ∀ ω ⊆ E, P ω → Q ω) : pr E P ≤ pr E Q := avg_mono fun ω hω => ind_mono (h ω hω)
#pace Base.pr_mono
theorem pr_nonneg (E : Finset ι) (P : Finset ι → Prop) : 0 ≤ pr E P := avg_nonneg fun _ _ => ind_nonneg _
#pace Base.pr_nonneg
theorem pr_eq_one (h : ∀ ω ⊆ E, P ω) : pr E P = 1 :=
  (avg_congr fun ω hω => ind_pos (h ω hω)).trans (avg_const _ _)
#pace Base.pr_eq_one
theorem pr_eq_zero (h : ∀ ω ⊆ E, ¬P ω) : pr E P = 0 :=
  (avg_congr fun ω hω => ind_neg (h ω hω)).trans (avg_const _ _)
#pace Base.pr_eq_zero
theorem pr_split (E : Finset ι) (P Q : Finset ι → Prop) :
    pr E P = pr E (fun ω => P ω ∧ Q ω) + pr E (fun ω => P ω ∧ ¬Q ω) := by
  simp only [pr, ← avg_add, ind_and, ind_not]; /-> ⊢ (avg E fun ω => ind (P ω)) = avg E fun ω => ind (P ω) * ind (Q ω) + ind (P ω) * (1 - ind (Q ω)) -/ exact avg_congr fun _ _ => by ring
#pace Base.pr_split
theorem pr_eq_card (E : Finset ι) (P : Finset ι → Prop) [DecidablePred P] :
    pr E P = #{ω ∈ E.powerset | P ω} / 2 ^ E.card := by simp [pr, avg, ind_eq_ite]
#pace Base.pr_eq_card
theorem pr_single (hσ : σ ⊆ E) : pr E (· = σ) = 2⁻¹ ^ E.card := by
  classical simp [pr, avg, ind_eq_ite, hσ]

#pace Base.pr_single
theorem pr_partition (s : Finset κ) (Q : κ → Finset ι → Prop) (h : ∀ ω ⊆ E, P ω ↔ ∃ i ∈ s, Q i ω)
    (hu : ∀ ω ⊆ E, ∀ i ∈ s, ∀ j ∈ s, Q i ω → Q j ω → i = j) : pr E P = ∑ i ∈ s, pr E (Q i) :=
  (pr_congr h).trans ((avg_congr fun ω hω => ind_exists_unique (hu ω hω)).trans (avg_sum _ _ _))

#pace Base.pr_partition
variable [DecidableEq ι]

theorem avg_insert (h : e ∉ E) (f : Finset ι → ℝ) :
    avg (insert e E) f = (avg E f + avg E fun ω => f (insert e ω)) / 2 := by
  unfold avg; rw [sum_powerset_insert h, card_insert_of_notMem h]; /-> ⊢ (∑ t ∈ E.powerset, f t + ∑ t ∈ E.powerset, f (insert e t)) / 2 ^ (#E + 1) = ((∑ ω ∈ E.powerset, f ω) / 2 ^ #E + (∑ ω ∈ E.powerset, (fun ω => f (insert e ω)) ω) / 2 ^ #E) / 2 -/ ring

#pace Base.avg_insert
/-- Revealing one coin. -/
theorem avg_erase (h : e ∈ E) (f : Finset ι → ℝ) :
    avg E f = (avg (E.erase e) f + avg (E.erase e) fun ω => f (insert e ω)) / 2 := by
  rw [← avg_insert (notMem_erase e E), insert_erase h]

#pace Base.avg_erase
theorem pr_erase (h : e ∈ E) (P : Finset ι → Prop) :
    pr E P = (pr (E.erase e) P + pr (E.erase e) fun ω => P (insert e ω)) / 2 := avg_erase h _

#pace Base.pr_erase
/-- Fubini. -/
theorem avg_union (h : Disjoint E F) (f : Finset ι → ℝ) :
    avg (E ∪ F) f = avg E fun a => avg F fun b => f (a ∪ b) := by
  induction E using Finset.induction generalizing f with
  --> h : Disjoint ∅ F  ⊢ avg (∅ ∪ F) f = avg ∅ fun a => avg F fun b => f (a ∪ b)
  | empty => simp
  | insert e E he ih =>
    --> e : ι;  he : e ∉ E
    --> ih : Disjoint E F → ∀ (f : Finset ι → ℝ), avg (E ∪ F) f = avg E fun a => avg F fun b => f (a ∪ b)
    --> h : Disjoint (insert e E) F
    --> ⊢ avg (insert e E ∪ F) f = avg (insert e E) fun a => avg F fun b => f (a ∪ b)
    rw [disjoint_insert_left] at h
    --> h : e ∉ F ∧ Disjoint E F
    rw [insert_union, avg_insert (by simp [he, h.1]), avg_insert he, ih h.2, ih h.2]
    --> ⊢ ((avg E fun a => avg F fun b => f (a ∪ b)) + avg E fun a => avg F fun b => f (insert e (a ∪ b))) / 2 = ((avg E fun a => avg F fun b => f (a ∪ b)) + avg E fun ω => avg F fun b => f (insert e ω ∪ b)) / 2
    simp only [insert_union]

#pace Base.avg_union
theorem avg_inter' (E F : Finset ι) (f : Finset ι → ℝ) : avg E (fun ω => f (ω ∩ F)) = avg (E ∩ F) f := by
  conv_lhs => rw [← sdiff_union_inter E F, avg_union (disjoint_sdiff_inter E F)]
  --> ⊢ (avg (E \ F) fun a => avg (E ∩ F) fun b => f ((a ∪ b) ∩ F)) = avg (E ∩ F) f
  refine (avg_congr (g := fun _ => avg (E ∩ F) f) fun a ha => avg_congr fun b hb => ?_).trans (avg_const _ _)
  --> a : Finset ι;  ha : a ⊆ E \ F;  b : Finset ι;  hb : b ⊆ E ∩ F  ⊢ f ((a ∪ b) ∩ F) = f b
  congr 1; /-> ⊢ (a ∪ b) ∩ F = b -/ grind

#pace Base.avg_inter'
theorem avg_inter (h : F ⊆ E) (f : Finset ι → ℝ) : avg E (fun ω => f (ω ∩ F)) = avg F f := by
  rw [avg_inter', inter_eq_right.2 h]

#pace Base.avg_inter
theorem avg_indep (hF : F ⊆ E) (hF' : F' ⊆ E) (hd : Disjoint F F') (f g : Finset ι → ℝ) :
    avg E (fun ω => f (ω ∩ F) * g (ω ∩ F')) = avg F f * avg F' g := by
  have h1 := avg_inter (union_subset hF hF') fun ω => f (ω ∩ F) * g (ω ∩ F')
  --> h1 : (avg E fun ω => f (ω ∩ (F ∪ F') ∩ F) * g (ω ∩ (F ∪ F') ∩ F')) = avg (F ∪ F') fun ω => f (ω ∩ F) * g (ω ∩ F')
  simp only [inter_assoc, union_inter_cancel_left, union_inter_cancel_right] at h1
  --> h1 : (avg E fun ω => f (ω ∩ F) * g (ω ∩ F')) = avg (F ∪ F') fun ω => f (ω ∩ F) * g (ω ∩ F')
  rw [h1, avg_union hd, ← avg_mul_right]
  --> ⊢ (avg F fun a => avg F' fun b => f ((a ∪ b) ∩ F) * g ((a ∪ b) ∩ F')) = avg F fun ω => f ω * avg F' g
  refine avg_congr fun a ha => ?_
  --> a : Finset ι;  ha : a ⊆ F  ⊢ (avg F' fun b => f ((a ∪ b) ∩ F) * g ((a ∪ b) ∩ F')) = f a * avg F' g
  rw [← avg_mul_left]
  --> ⊢ (avg F' fun b => f ((a ∪ b) ∩ F) * g ((a ∪ b) ∩ F')) = avg F' fun ω => f a * g ω
  refine avg_congr fun b hb => ?_
  --> b : Finset ι;  hb : b ⊆ F'  ⊢ f ((a ∪ b) ∩ F) * g ((a ∪ b) ∩ F') = f a * g b
  rw [disjoint_left] at hd
  --> hd : ∀ ⦃a : ι⦄, a ∈ F → a ∉ F'
  congr 2 <;> grind

#pace Base.avg_indep
/-- An event that only looks at the coins of `F`. -/
theorem pr_restrict (hF : F ⊆ E) (h : ∀ ω ⊆ E, P ω ↔ Q (ω ∩ F)) : pr E P = pr F Q :=
  (pr_congr h).trans (avg_inter hF fun ω => ind (Q ω))

#pace Base.pr_restrict
theorem pr_indep (hF : F ⊆ E) (hF' : F' ⊆ E) (hd : Disjoint F F')
    (h : ∀ ω ⊆ E, P ω ↔ Q (ω ∩ F) ∧ Q' (ω ∩ F')) : pr E P = pr F Q * pr F' Q' := by
  rw [pr_congr h]; simp only [pr, ind_and]
  --> ⊢ (avg E fun ω => ind (Q (ω ∩ F)) * ind (Q' (ω ∩ F'))) = (avg F fun ω => ind (Q ω)) * avg F' fun ω => ind (Q' ω)
  exact avg_indep hF hF' hd (fun ω => ind (Q ω)) fun ω => ind (Q' ω)

#pace Base.pr_indep
theorem avg_image [DecidableEq κ] {m : ι → κ} (hm : Set.InjOn m E) (f : Finset κ → ℝ) :
    avg (E.image m) f = avg E fun ω => f (ω.image m) := by
  induction E using Finset.induction generalizing f with
  --> hm : Set.InjOn m ↑∅  ⊢ avg (image m ∅) f = avg ∅ fun ω => f (image m ω)
  | empty => simp
  | insert e E he ih =>
    --> e : ι;  he : e ∉ E
    --> ih : Set.InjOn m ↑E → ∀ (f : Finset κ → ℝ), avg (image m E) f = avg E fun ω => f (image m ω)
    --> hm : Set.InjOn m ↑(insert e E)
    --> ⊢ avg (image m (insert e E)) f = avg (insert e E) fun ω => f (image m ω)
    rw [coe_insert, Set.injOn_insert he] at hm
    --> hm : Set.InjOn m ↑E ∧ m e ∉ m '' ↑E
    rw [image_insert, avg_insert (by simpa using hm.2), avg_insert he, ih hm.1, ih hm.1]
    --> ⊢ ((avg E fun ω => f (image m ω)) + avg E fun ω => f (insert (m e) (image m ω))) / 2 = ((avg E fun ω => f (image m ω)) + avg E fun ω => f (image m (insert e ω))) / 2
    simp only [image_insert]

#pace Base.avg_image
theorem pr_image [DecidableEq κ] {m : ι → κ} (hm : Set.InjOn m E) (P : Finset κ → Prop) :
    pr (E.image m) P = pr E fun ω => P (ω.image m) := avg_image hm _

#pace Base.pr_image
/-- The Harris inequality. -/
theorem avg_harris (E : Finset ι) (hf : Monotone f) (hg : Monotone g) :
    avg E f * avg E g ≤ avg E fun ω => f ω * g ω := by
  induction E using Finset.induction generalizing f g with
  --> ⊢ avg ∅ f * avg ∅ g ≤ avg ∅ fun ω => f ω * g ω
  | empty => simp
  | insert e E he ih =>
    --> e : ι;  he : e ∉ E
    --> ih : ∀ {f g : Finset ι → ℝ}, Monotone f → Monotone g → avg E f * avg E g ≤ avg E fun ω => f ω * g ω
    --> ⊢ avg (insert e E) f * avg (insert e E) g ≤ avg (insert e E) fun ω => f ω * g ω
    simp only [avg_insert he]
    --> ⊢ (avg E f + avg E fun ω => f (insert e ω)) / 2 * ((avg E g + avg E fun ω => g (insert e ω)) / 2) ≤ ((avg E fun ω => f ω * g ω) + avg E fun ω => f (insert e ω) * g (insert e ω)) / 2
    have h0 := ih hf hg
    --> h0 : avg E f * avg E g ≤ avg E fun ω => f ω * g ω
    have h1 := @ih (fun ω => f (insert e ω)) (fun ω => g (insert e ω))
      (fun _ _ h => hf (insert_subset_insert e h)) fun _ _ h => hg (insert_subset_insert e h)
    --> h1 : ((avg E fun ω => f (insert e ω)) * avg E fun ω => g (insert e ω)) ≤ avg E fun ω => f (insert e ω) * g (insert e ω)
    have a : avg E f ≤ avg E fun ω => f (insert e ω) := avg_mono fun ω _ => hf (subset_insert e ω)
    have b : avg E g ≤ avg E fun ω => g (insert e ω) := avg_mono fun ω _ => hg (subset_insert e ω)
    nlinarith [mul_nonneg (sub_nonneg.2 a) (sub_nonneg.2 b)]

#pace Base.avg_harris
theorem pr_harris (E : Finset ι) (hP : Monotone P) (hQ : Monotone Q) :
    pr E P * pr E Q ≤ pr E fun ω => P ω ∧ Q ω := by
  simp only [pr, ind_and]
  --> ⊢ ((avg E fun ω => ind (P ω)) * avg E fun ω => ind (Q ω)) ≤ avg E fun ω => ind (P ω) * ind (Q ω)
  exact avg_harris E (fun _ _ h => ind_mono (hP h)) fun _ _ h => ind_mono (hQ h)

#pace Base.pr_harris
end Base

end

section -- Base.MC



/-! A calculus for programs that use `randint` and `part`, with no measure theory left in it. -/
namespace Base
open Finset MeasureTheory ProbabilityTheory Chance

theorem slotAlgebra_le (S : Set (ℕ ⊕ ℕ)) : slotAlgebra S ≤ MeasurableSpace.pi :=
  iSup₂_le fun k _ => (measurable_pi_apply k).comap_le

#pace Base.slotAlgebra_le
variable {α β γ κ : Type*} {S T : Set (ℕ ⊕ ℕ)} {f : Draw → α} {X Y : Draw → ℝ}

namespace Uses

theorem comp (hf : Uses T f) {m : Draw → Draw} (hm : Measurable[slotAlgebra S, slotAlgebra T] m) :
    Uses S fun d => f (m d) := by
  obtain ⟨s, rfl⟩ := hf
  --> s : SimpleFunc Draw α  ⊢ Uses S fun d => s (m d)
  exact ⟨@SimpleFunc.comp _ _ _ (slotAlgebra S) (slotAlgebra T) s m hm, rfl⟩

#pace Base.Uses.comp
theorem mono (hf : Uses S f) (h : S ⊆ T) : Uses T f :=
  hf.comp (measurable_id'' (biSup_mono fun _ m => h m))

#pace Base.Uses.mono
theorem part (hf : Uses T f) {i : ℕ} (h : .inr i ∈ S) : Uses S fun d => f (Chance.part d i) := by
  refine hf.comp (measurable_iff_comap_le.2 ?_)
  --> ⊢ MeasurableSpace.comap (fun d => Chance.part d i) (slotAlgebra T) ≤ slotAlgebra S
  simp only [slotAlgebra, MeasurableSpace.comap_iSup, MeasurableSpace.comap_comp]
  --> ⊢ ⨆ i_1 ∈ slot ⁻¹' T, MeasurableSpace.comap ((fun d => d i_1) ∘ fun d => Chance.part d i) inferInstance ≤ ⨆ k ∈ slot ⁻¹' S, MeasurableSpace.comap (fun d => d k) inferInstance
  exact iSup₂_le fun k _ => le_iSup₂_of_le (i :: k.1, k.2) h le_rfl

#pace Base.Uses.part
theorem randint {j n : ℕ} (hn : 0 < n) (h : .inl j ∈ S) : Uses S fun d => Chance.randint d j n := by
  have a : Measurable[slotAlgebra S] fun d : Draw => d ([], j) :=
    measurable_iff_comap_le.2 (le_iSup₂_of_le ([], j) h le_rfl)
  have b : Measurable fun u : unitInterval => Chance.randint (fun _ => u) j n := by fun_prop
  --> b : Measurable fun u => Chance.randint (fun x => u) j n
  exact ⟨@SimpleFunc.mk _ (slotAlgebra S) _ _ (fun k => (b.comp a) (measurableSet_singleton k))
    ((Set.finite_Iio n).subset (Set.range_subset_iff.2 fun _ => randint_lt _ _ hn)), rfl⟩

#pace Base.Uses.randint
theorem filter [DecidableEq κ] {s : Finset κ} {f : κ → Draw → α} (h : ∀ i ∈ s, Uses S (f i)) (P : κ → α → Prop)
    [∀ i a, Decidable (P i a)] : Uses S fun d => {i ∈ s | P i (f i d)} := by
  induction s using Finset.induction with
  --> h : ∀ i ∈ ∅, Uses S (f i)  ⊢ Uses S fun d => {i ∈ ∅ | P i (f i d)}
  | empty => exact const ∅
  | insert i s _ ih =>
    --> i : κ;  a✝ : i ∉ s;  ih : (∀ i ∈ s, Uses S (f i)) → Uses S fun d => {i ∈ s | P i (f i d)}
    --> h : ∀ i_1 ∈ insert i s, Uses S (f i_1)  ⊢ Uses S fun d => {i ∈ insert i s | P i (f i d)}
    rw [forall_mem_insert] at h
    --> h : Uses S (f i) ∧ ∀ x ∈ s, Uses S (f x)
    simp only [filter_insert]
    --> ⊢ Uses S fun d => if P i (f i d) then insert i ({i ∈ s | P i (f i d)}) else {i ∈ s | P i (f i d)}
    exact h.1.map₂ (ih h.2) fun a t => if P i a then insert i t else t

#pace Base.Uses.filter
theorem measurableSet (hf : Uses S f) (s : Set α) : MeasurableSet[slotAlgebra S] (f ⁻¹' s) := by
  obtain ⟨t, rfl⟩ := hf
  --> t : SimpleFunc Draw α  ⊢ MeasurableSet (⇑t ⁻¹' s)
  exact @SimpleFunc.measurableSet_preimage _ _ (slotAlgebra S) t s

#pace Base.Uses.measurableSet
theorem finite (hf : Uses S f) : ∃ s : Finset α, ∀ d, f d ∈ s := by
  obtain ⟨t, rfl⟩ := hf
  --> t : SimpleFunc Draw α  ⊢ ∃ s, ∀ (d : Draw), t d ∈ s
  exact ⟨_, @SimpleFunc.mem_range_self _ _ (slotAlgebra S) t⟩

#pace Base.Uses.finite
theorem measurable [MeasurableSpace α] (hf : Uses S f) : Measurable f := fun s _ =>
  slotAlgebra_le S _ (hf.measurableSet s)

#pace Base.Uses.measurable
theorem integrable (h : Uses S X) : Integrable X law := by
  obtain ⟨s, hs⟩ := (h.map norm).finite
  --> s : Finset ℝ;  hs : ∀ (d : Draw), ‖X d‖ ∈ s
  obtain ⟨c, hc⟩ := s.bddAbove
  --> c : ℝ;  hc : c ∈ upperBounds ↑s
  exact .of_bound h.measurable.aestronglyMeasurable c (.of_forall fun d => hc (hs d))

#pace Base.Uses.integrable
end Uses

theorem mean_congr (h : ∀ d, X d = Y d) : mean X = mean Y := congrArg _ (funext h)
#pace Base.mean_congr
theorem mean_nonneg (h : ∀ d, 0 ≤ X d) : 0 ≤ mean X := integral_nonneg h
#pace Base.mean_nonneg
theorem mean_mono (hX : Uses S X) (hY : Uses T Y) (h : ∀ d, X d ≤ Y d) : mean X ≤ mean Y :=
  integral_mono hX.integrable hY.integrable h
#pace Base.mean_mono
theorem mean_add (hX : Uses S X) (hY : Uses T Y) : mean (fun d => X d + Y d) = mean X + mean Y :=
  integral_add hX.integrable hY.integrable
#pace Base.mean_add
theorem mean_sub (hX : Uses S X) (hY : Uses T Y) : mean (fun d => X d - Y d) = mean X - mean Y :=
  integral_sub hX.integrable hY.integrable
#pace Base.mean_sub
theorem mean_mul_left (c : ℝ) (X : Draw → ℝ) : mean (fun d => c * X d) = c * mean X := integral_const_mul _ _
#pace Base.mean_mul_left
theorem mean_mul_right (c : ℝ) (X : Draw → ℝ) : mean (fun d => X d * c) = mean X * c := by simp only [mul_comm _ c, mean_mul_left]
#pace Base.mean_mul_right
theorem mean_sum {s : Finset κ} {X : κ → Draw → ℝ} (h : ∀ i ∈ s, Uses S (X i)) :
    mean (fun d => ∑ i ∈ s, X i d) = ∑ i ∈ s, mean (X i) := integral_finsetSum _ fun i hi => (h i hi).integrable

#pace Base.mean_sum
theorem mean_mul (hX : Uses S X) (hY : Uses T Y) (h : Disjoint S T) :
    mean (fun d => X d * Y d) = mean X * mean Y := by
  have : Indep (slotAlgebra S) (slotAlgebra T) law :=
    indep_iSup_of_disjoint (fun k => (measurable_pi_apply k).comap_le)
      (iIndepFun_infinitePi (X := … (left out)
  have k {S T} {X Y : Draw → ℝ} (hX : Uses S X) (hY : Uses T Y)
      (h : ∀ a, mean (fun d => Y d * (X ⁻¹' {a}).indicator 1 d) = mean Y * mean ((X ⁻¹' {a}).indicator 1)) :
      mean (fun d => X d * Y d) = mean X * mean Y := by
    obtain ⟨s, hs⟩ := hX.finite
    --> s : Finset ℝ;  hs : ∀ (d : Draw), X d ∈ s
    have e {Y : Draw → ℝ} (hY : Uses .univ Y) : mean (fun d => X d * Y d) = ∑ a ∈ s, a * mean fun d => Y d * (X ⁻¹' {a}).indicator 1 d := by
      rw [← sum_congr rfl fun a _ => mean_mul_left a _]
      --> ⊢ (mean fun d => X d * Y d) = ∑ a ∈ s, mean fun d => a * (Y d * (X ⁻¹' {a}).indicator 1 d)
      refine (mean_congr fun d => ?_).trans (mean_sum fun a _ => (hX.mono S.subset_univ).map₂ hY fun x y => a * (y * Set.indicator {a} 1 x))
      --> d : Draw  ⊢ X d * Y d = ∑ i ∈ s, i * (Y d * (X ⁻¹' {i}).indicator 1 d)
      simp [Set.indicator, hs]
    have := e (.const 1); simp only [mul_one, one_mul] at this
    --> this : (mean fun d => X d) = ∑ x ∈ s, x * mean fun d => (X ⁻¹' {x}).indicator 1 d
    simp only [e (hY.mono T.subset_univ), this, h, sum_mul, mul_assoc, mul_comm (mean Y)]
  refine k hX hY fun a => k hY (hX.map (Set.indicator {a} 1)) fun b => ?_
  --> a b : ℝ
  --> ⊢ (mean fun d => (X ⁻¹' {a}).indicator 1 d * (Y ⁻¹' {b}).indicator 1 d) = mean ((X ⁻¹' {a}).indicator 1) * mean ((Y ⁻¹' {b}).indicator 1)
  have x := hX.measurableSet {a}; have y := hY.measurableSet {b}
  --> x : MeasurableSet (X ⁻¹' {a});  y : MeasurableSet (Y ⁻¹' {b})
  have i := slotAlgebra_le _ _ x; have j := slotAlgebra_le _ _ y
  --> i : MeasurableSet (X ⁻¹' {a});  j : MeasurableSet (Y ⁻¹' {b})
  simp only [mean, ← Pi.mul_def, ← Set.inter_indicator_one, integral_indicator_one, i, j, i.inter j, Measure.real,
    (Indep_iff ..).1 this _ _ x y, ENNReal.toReal_mul]

#pace Base.mean_mul
/-- Fubini: run `f`, then a continuation that uses other slots. -/
theorem mean_bind (hf : Uses S f) (g : α → Draw → ℝ) (hg : ∀ a, Uses T (g a)) (h : Disjoint S T) :
    mean (fun d => g (f d) d) = mean fun d => mean (g (f d)) := by
  classical
  obtain ⟨s, hs⟩ := hf.finite
  --> s : Finset α;  hs : ∀ (d : Draw), f d ∈ s
  have e (u : α → ℝ) (d) : u (f d) = ∑ a ∈ s, ind (f d = a) * u a := by simp [ind_eq_ite, hs]
  have i (a : α) := hf.map fun b => ind (b = a)
  --> i : ∀ (a : α), Uses S fun d => ind (f d = a)
  rw [mean_congr fun d => e (g · d) d, mean_congr (e fun a => mean (g a)),
    mean_sum fun a _ => ((i a).mono S.subset_univ).map₂ ((hg a).mono T.subset_univ) _,
    mean_sum fun a _ => (i a).map₂ (.const _) _]
  --> ⊢ (∑ i ∈ s, mean fun d => ind (f d = i) * g i d) = ∑ i ∈ s, mean fun d => ind (f d = i) * mean (g i)
  exact sum_congr rfl fun a _ => by rw [mean_mul (i a) (hg a) h, mean_mul_right]

#pace Base.mean_bind
theorem mean_part (h : Uses S X) (i : ℕ) : mean (fun d => X (part d i)) = mean X := by
  … (left out)

#pace Base.mean_part
theorem mean_ind (hf : Uses S f) (P : α → Prop) : mean (fun d => ind (P (f d))) = law.real {d | P (f d)} :=
  integral_indicator_one (slotAlgebra_le S _ (hf.measurableSet {a | P a}))

#pace Base.mean_ind
theorem mean_randint {n : ℕ} (hn : 0 < n) (j : ℕ) (g : ℕ → ℝ) :
    mean (fun d => g (randint d j n)) = (∑ k ∈ range n, g k) / n := by
  have u := Uses.randint (j := j) hn (Set.mem_univ _)
  --> u : Uses Set.univ fun d => randint d j n
  rw [mean_congr (Y := fun d => ∑ k ∈ range n, ind (randint d j n = k) * g k)
    (by simp [ind_eq_ite, randint_lt _ _ hn]), mean_sum fun k _ => u.map fun b => ind (b = k) * g k, sum_div]
  --> ⊢ (∑ i ∈ range n, mean fun d => ind (randint d j n = i) * g i) = ∑ i ∈ range n, g i / ↑n
  exact sum_congr rfl fun k hk => by rw [mean_mul_right, mean_ind u (· = k), law_randint j (mem_range.1 hk)]; /-> k : ℕ;  hk : k ∈ range n  ⊢ 1 / ↑n * g k = g k / ↑n -/ ring

#pace Base.mean_randint
theorem mean_bind_randint {n j : ℕ} (hn : 0 < n) (g : ℕ → Draw → ℝ) (hg : ∀ k, Uses T (g k)) (h : .inl j ∉ T) :
    mean (fun d => g (randint d j n) d) = (∑ k ∈ range n, mean (g k)) / n := by
  rw [mean_bind (.randint hn (Set.mem_singleton _)) g hg (by simpa), mean_randint hn j fun k => mean (g k)]

#pace Base.mean_bind_randint
theorem mean_prod {s : Finset κ} {S : κ → Set (ℕ ⊕ ℕ)} {X : κ → Draw → ℝ} (h : ∀ i ∈ s, Uses (S i) (X i))
    (hd : (s : Set κ).PairwiseDisjoint S) : mean (fun d => ∏ i ∈ s, X i d) = ∏ i ∈ s, mean (X i) := by
  induction s using Finset.cons_induction with
  --> h : ∀ i ∈ ∅, Uses (S i) (X i);  hd : (↑∅).PairwiseDisjoint S
  --> ⊢ (mean fun d => ∏ i ∈ ∅, X i d) = ∏ i ∈ ∅, mean (X i)
  | empty => simp
  | cons i s hi ih =>
    --> i : κ;  hi : i ∉ s
    --> ih : (∀ i ∈ s, Uses (S i) (X i)) → (↑s).PairwiseDisjoint S → (mean fun d => ∏ i ∈ s, X i d) = ∏ i ∈ s, mean (X i)
    --> h : ∀ i_1 ∈ cons i s hi, Uses (S i_1) (X i_1);  hd : (↑(cons i s hi)).PairwiseDisjoint S
    --> ⊢ (mean fun d => ∏ i ∈ cons i s hi, X i d) = ∏ i ∈ cons i s hi, mean (X i)
    rw [forall_mem_cons] at h
    --> h : Uses (S i) (X i) ∧ ∀ x ∈ s, Uses (S x) (X x)
    rw [coe_cons, Set.pairwiseDisjoint_insert_of_notMem hi] at hd
    --> hd : (↑s).PairwiseDisjoint S ∧ ∀ j ∈ ↑s, Disjoint (S i) (S j)
    simp only [prod_cons]
    --> ⊢ (mean fun d => X i d * ∏ i ∈ s, X i d) = mean (X i) * ∏ i ∈ s, mean (X i)
    rw [mean_mul h.1 (.prod fun j hj => (h.2 j hj).mono (hd.2 j hj).subset_compl_left) disjoint_compl_right, ih h.2 hd.1]

#pace Base.mean_prod
theorem mean_prod_part {s : Finset ℕ} {X : ℕ → Draw → ℝ} (h : ∀ i ∈ s, Uses S (X i)) :
    mean (fun d => ∏ i ∈ s, X i (part d i)) = ∏ i ∈ s, mean (X i) := by
  rw [mean_prod (fun i hi => (h i hi).part (Set.mem_singleton _)) fun _ _ _ _ n => by simpa [Function.onFun]]
  --> ⊢ (∏ i ∈ s, mean fun d => X i (part d i)) = ∏ i ∈ s, mean (X i)
  exact prod_congr rfl fun i hi => mean_part (h i hi) i

#pace Base.mean_prod_part
variable {Pass : Draw → Prop}

/-- Markov: the only way the last conjunct of `Facts` is used. -/
theorem le_mean_of_passes (hp : (1 : ℝ) / 10 ^ 9 < law.real {d | Pass d}) (hX : Uses S X) (h0 : ∀ d, 0 ≤ X d)
    {c : ℝ} (hc : 0 < c) (h : ∀ d, Pass d → c ≤ X d) : c / 10 ^ 9 < mean X := by
  refine lt_of_lt_of_le ?_ (mul_meas_ge_le_integral_of_nonneg (.of_forall h0) hX.integrable c)
  --> ⊢ c / 10 ^ 9 < c * law.real {x | c ≤ X x}
  rw [← mul_one_div]
  --> ⊢ c * (1 / 10 ^ 9) < c * law.real {x | c ≤ X x}
  exact mul_lt_mul_of_pos_left (hp.trans_le (measureReal_mono h)) hc

#pace Base.le_mean_of_passes
namespace Over
variable {v w c : ℝ}

theorem mono (h : Over X v) (hY : Uses Set.univ Y) (hXY : ∀ d, X d - v ≤ Y d - w) : Over Y w := ⟨hY, by
  --> ⊢ (mean fun d => Real.exp (-Y d)) ≤ Real.exp (-w)
  grw [mean_mono (hY.map fun y => Real.exp (-y)) (h.uses.map fun x => Real.exp (v - w) * Real.exp (-x)) fun d => by
    --> d : Draw  ⊢ Real.exp (-Y d) ≤ Real.exp (v - w) * Real.exp (-X d)
    rw [← Real.exp_add, Real.exp_le_exp]; linarith [hXY d], mean_mul_left, h.le, ← Real.exp_add, Real.exp_le_exp]
  --> ⊢ v - w + -v ≤ -w
  linarith⟩

#pace Base.Over.mono
theorem sum {s : Finset ℕ} {X : ℕ → Draw → ℝ} {v : ℕ → ℝ} (h : ∀ i ∈ s, Over (X i) (v i)) :
    Over (fun d => ∑ i ∈ s, X i (part d i)) (∑ i ∈ s, v i) := ⟨.sum fun i hi => (h i hi).uses.part trivial, by
  --> ⊢ (mean fun d => Real.exp (-∑ i ∈ s, X i (part d i))) ≤ Real.exp (-∑ i ∈ s, v i)
  simp only [← sum_neg_distrib, Real.exp_sum]
  --> ⊢ (mean fun d => ∏ x ∈ s, Real.exp (-X x (part d x))) ≤ ∏ x ∈ s, Real.exp (-v x)
  rw [mean_prod_part fun i hi => (h i hi).uses.map fun x => Real.exp (-x)]
  --> ⊢ (∏ i ∈ s, mean fun d => Real.exp (-X i d)) ≤ ∏ x ∈ s, Real.exp (-v x)
  exact prod_le_prod (fun _ _ => mean_nonneg fun _ => Real.exp_nonneg _) fun i hi => (h i hi).le⟩

#pace Base.Over.sum
/-- Betting: any `Y < 1` gives a safe overestimate of its mean. Scale `Y` to trade bias against `20.73`. -/
theorem of_log (hY : Uses S Y) (hX : Uses T X) (h : ∀ d, Real.exp (-X d) ≤ 1 - Y d) (hv : v ≤ mean Y) : Over X v :=
  ⟨hX.mono T.subset_univ, by
    --> ⊢ (mean fun d => Real.exp (-X d)) ≤ Real.exp (-v)
    grw [mean_mono (hX.map fun x => Real.exp (-x)) (hY.map (1 - ·)) h, mean_sub (S := S) (.const 1) hY, mean_const, ← hv]
    --> ⊢ 1 - v ≤ Real.exp (-v)
    exact Real.one_sub_le_exp_neg v⟩

#pace Base.Over.of_log
theorem lt_of_passes (hX : Over X v) (hp : (1 : ℝ) / 10 ^ 9 < law.real {d | Pass d}) (h : ∀ d, Pass d → X d ≤ c) :
    v < c + 20.724 := by
  have a := (le_mean_of_passes hp (hX.uses.map fun x => Real.exp (-x)) (fun _ => Real.exp_nonneg _)
    (Real.exp_pos (-c)) (by simpa)).trans_le hX.le
  --> a : Real.exp (-c) / 10 ^ 9 < Real.exp (-v)
  replace a := Real.log_lt_log (by positivity) a
  --> a : Real.log (Real.exp (-c) / 10 ^ 9) < Real.log (Real.exp (-v))
  rw [Real.log_div (by positivity) (by positivity), Real.log_exp, Real.log_exp, Real.log_pow] at a
  --> a : -c - ↑9 * Real.log 10 < -v
  have : Real.log 10 ≤ 2.3026 := (Real.log_le_iff_le_exp (by simp)).2
    (le_trans (by norm_num [sum_range_succ, Nat.factorial]) (Real.sum_le_exp_of_nonneg (by norm_num) 12))
  push_cast at a
  --> a : -c - 9 * Real.log 10 < -v
  linarith

#pace Base.Over.lt_of_passes
end Over

end Base

end

section -- Final.Rounds


/-! Ville's inequality: a test may be repeated until it succeeds. -/
namespace Final
open Base Chance

theorem over_list (X : ℕ → Draw → ℝ) (n : ℕ) {l : List ℝ} (h : List.Forall₂ (fun i => Base.Over (X i)) (.range n) l) :
    Over (fun d => ∑ i ∈ .range n, X i (part d i)) l.sum := by
  obtain rfl : n = l.length := by simpa using h.length_eq
  --> ⊢ Over (fun d => ∑ i ∈ Finset.range l.length, X i (part d i)) l.sum
  simpa [Finset.sum_range] using Over.sum (s := .range l.length) (X := X) (v := (l.getD · 0)) fun i m => by
    --> i : ℕ;  m : i ∈ Finset.range l.length  ⊢ Over (X i) (l.getD i 0)
    rw [Finset.mem_range] at m; /-> m : i < l.length -/ simpa [m] using h.get (by simpa) m

#pace Final.over_list
theorem over_sub {X : Draw → ℝ} {v w : ℝ} (o : Over X v) (h : w ≤ v) : Over (X · - w) 0 :=
  o.mono (o.uses.map (· - w)) fun _ => by linarith

#pace Final.over_sub
theorem not_over {X : Draw → ℝ} {R : ℕ → Draw → ℝ} {Pass : Draw → Prop} {n : ℕ}
    (e : ∀ k d, R k d = let s := if k = 0 then 0 else R (k - 1) (part d 1); if k = 0 ∨ s ≤ -20.724 then s else s + X (part d 0))
    (hp : (1 : ℝ) / 10 ^ 9 < law.real {d | Pass d}) (h : ∀ d, Pass d → R n d ≤ -20.724) : ¬Over X 0 := fun o => by
  --> ⊢ False
  refine absurd (Over.lt_of_passes (v := 0) ?_ hp h) (by simp)
  --> ⊢ Over (R n) 0
  clear h
  induction n with
  --> ⊢ Over (R 0) 0
  | zero => simpa [funext (e 0)] using Over.const le_rfl
  | succ n ih =>
    --> ih : Over (R n) 0  ⊢ Over (R (n + 1)) 0
    let g (s : ℝ) (d : Draw) := if s ≤ -20.724 then s else s + X d
    have k (s) : Over (g s) s := by
      unfold g; split_ifs; /-> h✝ : s ≤ -20.724  ⊢ Over (fun d => s) s -/ exacts [.const le_rfl, o.mono (o.uses.map (s + ·)) (by simp)]
    have u (s) := (k s).uses.map fun x => Real.exp (-x)
    --> u : ∀ (s : ℝ), Uses Set.univ fun d => Real.exp (-g s d)
    have v := ih.uses.part (Set.mem_singleton (Sum.inr 1))
    --> v : Uses {Sum.inr 1} fun d => R n (part d 1)
    rw [show R (n + 1) = fun d => g (R n (part d 1)) (part d 0) by ext; /-> x✝ : Draw  ⊢ R (n + 1) x✝ = g (R n (part x✝ 1)) (part x✝ 0) -/ simp [e (n + 1), g]]
    --> ⊢ Over (fun d => g (R n (part d 1)) (part d 0)) 0
    refine ⟨(ih.uses.part (Set.mem_univ _)).bind _ fun s => (k s).uses.part trivial, ?_⟩
    --> ⊢ (mean fun d => Real.exp (-g (R n (part d 1)) (part d 0))) ≤ Real.exp (-0)
    rw [mean_bind v _ (fun s => (u s).part (Set.mem_singleton _)) (by simp)]
    --> ⊢ (mean fun d => mean fun d_1 => Real.exp (-g (R n (part d 1)) (part d_1 0))) ≤ Real.exp (-0)
    exact (mean_mono (v.map fun s => mean fun d => Real.exp (-g s (part d 0))) (v.map fun x => Real.exp (-x))
      fun d => (mean_part (u _) 0).trans_le (k _).le).trans ((mean_part (ih.uses.map fun x => Real.exp (-x)) 1).trans_le ih.le)

#pace Final.not_over
end Final

end

section -- TM.Pattern



/-! The position of a list of colours in the tables. -/
namespace TM
open Finset Numerics
noncomputable section

theorem cls_le (l : List ℕ) (a : ℕ) : cls l a ≤ classes l := by induction l <;> grind [cls, classes]
#pace TM.cls_le
theorem classes_mem (l : List ℕ) : 0 < classes l ∧ classes l ≤ l.length + 1 := by
  induction l <;> grind [classes, cls_le]
#pace TM.classes_mem
theorem cls_inj (l : List ℕ) (a b : ℕ) : cls l a = cls l b → cls l a < classes l → a = b := by
  induction l <;> grind [cls, classes, cls_le]
#pace TM.cls_inj
theorem cls_eq_zero (l : List ℕ) (a : ℕ) : cls l a = 0 ↔ a = 0 := by induction l <;> grind [cls, classes_mem]
#pace TM.cls_eq_zero
theorem cls_surj (l : List ℕ) {i : ℕ} (h : i < classes l) : ∃ a ∈ 0 :: l, cls l a = i := by
  induction l with
  --> h : i < classes []  ⊢ ∃ a ∈ [0], cls [] a = i
  | nil => exact ⟨0, by grind [cls, classes]⟩
  | cons b l ih =>
    --> b : ℕ;  ih : i < classes l → ∃ a ∈ 0 :: l, cls l a = i;  h : i < classes (b :: l)
    --> ⊢ ∃ a ∈ 0 :: b :: l, cls (b :: l) a = i
    by_cases c : i < classes l
    --> c : i < classes l
    · exact (ih c).imp (by grind [cls])
    --> c : ¬i < classes l
    · exact ⟨b, by grind [cls, classes, cls_le]⟩
#pace TM.cls_surj
theorem cls_tail (l : List ℕ) (a : ℕ) : min (cls l a) (classes l.tail) = cls l.tail a := by
  cases l <;> grind [cls, cls_le]
#pace TM.cls_tail
theorem cls_head (l : List ℕ) (a : ℕ) : cls l.tail (l.headD 0) = cls l a ↔ l.headD 0 = a := by
  obtain _ | ⟨b, l⟩ := l
  --> ⊢ cls [].tail ([].headD 0) = cls [] a ↔ [].headD 0 = a
  · grind [cls]
  --> b : ℕ  ⊢ cls (b :: l).tail ((b :: l).headD 0) = cls (b :: l) a ↔ (b :: l).headD 0 = a
  · have := cls_inj l a b; /-> this : cls l a = cls l b → cls l a < classes l → a = b -/ grind [cls, cls_le]

#pace TM.cls_head
theorem sum_cls {R : Type} [CommRing R] {l : List ℕ} {m : ℕ} (h : ∀ a ∈ 0 :: l, a < m) (g : ℕ → R) :
    ∑ i ∈ range (classes l), g i - classes l * g (classes l) = ∑ c ∈ range m, g (cls l c) - m * g (cls l m) := by
  rw [show cls l m = classes l from (cls_le l m).eq_of_not_lt fun c =>
    let ⟨a, b, e⟩ := cls_surj l c; (h a b).ne' (cls_inj l _ _ e.symm c)]
  --> ⊢ ∑ i ∈ range (classes l), g i - ↑(classes l) * g (classes l) = ∑ c ∈ range m, g (cls l c) - ↑m * g (classes l)
  suffices ∑ c ∈ range m, (g (cls l c) - g (classes l)) = ∑ i ∈ range (classes l), (g i - g (classes l)) by
    --> this : ∑ c ∈ range m, (g (cls l c) - g (classes l)) = ∑ i ∈ range (classes l), (g i - g (classes l))
    simpa using this.symm
  have k (a) (n : g (cls l a) - g (classes l) ≠ 0) : cls l a < classes l :=
    (cls_le l a).lt_of_ne fun e => by simp [e] at n
  exact sum_bij_ne_zero (fun c _ _ => cls l c) (fun a _ n => mem_range.2 (k a n))
    (fun a _ n b _ _ e => cls_inj l a b e (k a n))
    (fun i hi n => let ⟨a, b, e⟩ := cls_surj l (mem_range.1 hi); ⟨a, mem_range.2 (h a b), e ▸ n, e⟩) fun _ _ _ => rfl

#pace TM.sum_cls
theorem rel_eq (a c j : ℕ) : tm_rel a c j = if a = c then min c j else if j ≤ a ∧ a < c then a + 1 else a := by
  unfold tm_rel; /-> ⊢ (if a = c then min c j else a + min (min (c - a) (a + 1 - j)) 1) = … -/ split_ifs <;> omega

#pace TM.rel_eq
theorem cls_new (l : List ℕ) (a : ℕ) : cls l a = classes l ↔ a ∉ 0 :: l := by
  induction l with
  --> ⊢ cls [] a = classes [] ↔ a ∉ [0]
  | nil => simp [cls, classes]; /-> ⊢ 1 ≤ a ↔ ¬a = 0 -/ omega
  | cons b l ih =>
    --> b : ℕ;  ih : cls l a = classes l ↔ a ∉ 0 :: l  ⊢ cls (b :: l) a = classes (b :: l) ↔ a ∉ 0 :: b :: l
    rw [(List.Perm.swap ..).mem_iff, List.mem_cons, not_or, ← ih, cls, classes]
    --> ⊢ (if cls l a = classes l ∧ cls l b = classes l ∧ a ≠ b then classes l + 1 else cls l a) = max (classes l) (cls l b + 1) ↔ ¬a = b ∧ cls l a = classes l
    have := cls_le l a; have := cls_le l b; have := @congrArg _ _ a b (cls l)
    --> this✝¹ : cls l a ≤ classes l;  this✝ : cls l b ≤ classes l;  this : a = b → cls l a = cls l b
    split_ifs <;> omega

#pace TM.cls_new
theorem classes_cons (b : ℕ) (l : List ℕ) : classes (b :: l) = classes l + if cls l b = classes l then 1 else 0 := by
  have := cls_le l b; rw [classes]; /-> this : cls l b ≤ classes l  ⊢ max (classes l) (cls l b + 1) = classes l + if cls l b = classes l then 1 else 0 -/ split_ifs <;> omega

#pace TM.classes_cons
theorem cls_old {l : List ℕ} {a b : ℕ} (h : cls l a ≠ classes l ∨ a = b) : cls (b :: l) a = cls l a ∧ cls l a < classes (b :: l) := by
  rw [cls, classes]; /-> ⊢ (if cls l a = classes l ∧ cls l b = classes l ∧ a ≠ b then classes l + 1 else cls l a) = cls l a ∧ cls l a < max (classes l) (cls l b + 1) -/ exact ⟨if_neg fun c => h.elim (· c.1) c.2.2, lt_max_iff.2 (h.imp (cls_le l a).lt_of_ne fun e : a = b => e ▸ Nat.lt_succ_self _)⟩

#pace TM.cls_old
theorem rel_swap {l : List ℕ} {a b j : ℕ} (v : ℕ) (le : j ≤ classes l) (h : cls l a ≠ classes l ∨ a = b) :
    tm_rel (cls (v :: l) a) (cls l v) j = tm_rel (cls l a) (cls (b :: l) v) j := by
  rw [cls, cls]
  --> ⊢ tm_rel (if cls l a = classes l ∧ cls l v = classes l ∧ a ≠ v then classes l + 1 else cls l a) (cls l v) j = tm_rel (cls l a) (if cls l v = classes l ∧ cls l b = classes l ∧ v ≠ b then classes l + 1 else cls l v) j
  obtain h | rfl := h
  --> h : cls l a ≠ classes l
  · rw [if_neg (h ·.1)]
    --> ⊢ tm_rel (cls l a) (cls l v) j = …
    refine iteInduction (motive := (_ = tm_rel _ · j)) (fun c => ?_) fun _ => rfl
    --> c : cls l v = classes l ∧ cls l b = classes l ∧ v ≠ b
    --> ⊢ tm_rel (cls l a) (cls l v) j = tm_rel (cls l a) (classes l + 1) j
    have k := (cls_le l a).lt_of_ne h
    --> k : cls l a < classes l
    simp only [rel_eq, c.1, h, k, Nat.lt_add_right 1 k, (Nat.lt_add_right 1 k).ne, if_false]
  --> ⊢ … = tm_rel (cls l a) (if cls l v = classes l ∧ cls l a = classes l ∧ v ≠ a then classes l + 1 else cls l v) j
  by_cases c : cls l a = classes l ∧ cls l v = classes l ∧ a ≠ v
  --> c : cls l a = classes l ∧ cls l v = classes l ∧ a ≠ v
  · rw [if_pos c, if_pos ⟨c.2.1, c.1, c.2.2.symm⟩]; /-> ⊢ tm_rel (classes l + 1) (cls l v) j = tm_rel (cls l a) (classes l + 1) j -/ simp [rel_eq, c, le]
  --> c : ¬(cls l a = classes l ∧ cls l v = classes l ∧ a ≠ v)
  · rw [if_neg c, if_neg fun h => c ⟨h.2.1, h.1, h.2.2.symm⟩]

#pace TM.rel_swap
theorem cls_insertIdx (v a r : ℕ) (l : List ℕ) (h : r ≤ l.length) : classes (l.insertIdx r v) = classes (v :: l) ∧
    cls (l.insertIdx r v) a = tm_rel (cls (v :: l) a) (cls l v) (classes (l.drop r)) ∧ classes (l.drop r) ≤ classes l := by
  have k (r) (l : List ℕ) (h : r ≤ l.length) : classes (l.insertIdx r v) = classes (v :: l) := by
    suffices ∀ l, classes l = #(0 :: l).toFinset by
      --> this : ∀ (l : List ℕ), classes l = #(0 :: l).toFinset
      rw [this, this, List.toFinset_eq_of_perm _ _ ((List.perm_insertIdx v l h).cons 0)]
    intro l; induction l with
    --> ⊢ classes [] = # [0].toFinset
    | nil => rfl
    | cons b l ih =>
      --> h✝ : r✝ ≤ l✝¹.length;  h : r ≤ l✝.length;  b : ℕ;  ih : classes l = #(0 :: l).toFinset
      --> ⊢ classes (b :: l) = #(0 :: b :: l).toFinset
      rw [classes_cons, List.toFinset_eq_of_perm _ _ (.swap ..), List.toFinset_cons, card_insert_eq_ite, ← ih]
      --> ⊢ (classes l + if cls l b = classes l then 1 else 0) = if b ∈ (0 :: l).toFinset then classes l else classes l + 1
      simp only [cls_new, List.mem_toFinset]; /-> ⊢ (classes l + if b ∉ 0 :: l then 1 else 0) = if b ∈ 0 :: l then classes l else classes l + 1 -/ split_ifs <;> rfl
  refine ⟨k r l h, ?_⟩
  --> ⊢ cls (l.insertIdx r v) a = tm_rel (cls (v :: l) a) (cls l v) (classes (List.drop r l)) ∧ classes (List.drop r l) ≤ classes l
  induction r generalizing l with
  --> h : 0 ≤ l.length
  --> ⊢ cls (l.insertIdx 0 v) a = tm_rel (cls (v :: l) a) (cls l v) (classes (List.drop 0 l)) ∧ classes (List.drop 0 l) ≤ classes l
  | zero => have := cls_le l v; simp only [List.insertIdx_zero, List.drop_zero, rel_eq]; /-> this : cls l v ≤ classes l  ⊢ (cls (v :: l) a = if cls (v :: l) a = cls l v then min (cls l v) (classes l) else if classes l ≤ cls (v :: l) a ∧ cls (v :: l) a < cls l v then cls (v :: l) a + 1 else cls (v :: l) a) ∧ classes l ≤ classes l -/ split_ifs <;> omega
  | succ r ih =>
    --> ih : ∀ (l : List ℕ), r ≤ l.length → cls (l.insertIdx r v) a = tm_rel (cls (v :: l) a) (cls l v) (classes (List.drop r l)) ∧ classes (List.drop r l) ≤ classes l
    --> h : r + 1 ≤ l.length
    --> ⊢ cls (l.insertIdx (r + 1) v) a = tm_rel (cls (v :: l) a) (cls l v) (classes (List.drop (r + 1) l)) ∧ classes (List.drop (r + 1) l) ≤ classes l
    obtain _ | ⟨b, l⟩ := l; /-> h : r + 1 ≤ [].length  ⊢ cls ([].insertIdx (r + 1) v) a = tm_rel (cls [v] a) (cls [] v) (classes (List.drop (r + 1) [])) ∧ classes (List.drop (r + 1) []) ≤ classes [] -/ · cases h
    --> b : ℕ;  h : r + 1 ≤ (b :: l).length
    --> ⊢ cls ((b :: l).insertIdx (r + 1) v) a = tm_rel (cls (v :: b :: l) a) (cls (b :: l) v) (classes (List.drop (r + 1) (b :: l))) ∧ classes (List.drop (r + 1) (b :: l)) ≤ classes (b :: l)
    have h' := Nat.le_of_succ_le_succ h
    --> h' : r ≤ l.length
    obtain ⟨e, le⟩ := ih l h'
    --> e : cls (l.insertIdx r v) a = tm_rel (cls (v :: l) a) (cls l v) (classes (List.drop r l))
    --> le : classes (List.drop r l) ≤ classes l
    refine ⟨?_, le.trans (le_max_left ..)⟩
    --> ⊢ cls ((b :: l).insertIdx (r + 1) v) a = tm_rel (cls (v :: b :: l) a) (cls (b :: l) v) (classes (List.drop (r + 1) (b :: l)))
    by_cases c : a ∈ 0 :: v :: b :: l
    --> c : a ∈ 0 :: v :: b :: l
    · replace c : a = v ∨ cls l a ≠ classes l ∨ a = b := by
        simp only [Ne, cls_new, List.mem_cons, not_not] at c ⊢; /-> c : a = 0 ∨ a = v ∨ a = b ∨ a ∈ l  ⊢ a = v ∨ (a = 0 ∨ a ∈ l) ∨ a = b -/ rwa [or_left_comm, or_comm (a := a = b), ← @or_assoc (a = 0)] at c
      rw [List.insertIdx_succ_cons, cls, if_neg ?_, e, List.drop_succ_cons]
      --> ⊢ tm_rel (cls (v :: l) a) (cls l v) (classes (List.drop r l)) = tm_rel (cls (v :: b :: l) a) (cls (b :: l) v) (classes (List.drop r l))
      · obtain rfl | c := c
        --> k : ∀ (r : ℕ) (l : List ℕ), r ≤ l.length → classes (l.insertIdx r a) = classes (a :: l)
        --> ih : ∀ (l : List ℕ), r ≤ l.length → cls (l.insertIdx r a) a = tm_rel (cls (a :: l) a) (cls l a) (classes (List.drop r l)) ∧ classes (List.drop r l) ≤ classes l
        --> e : cls (l.insertIdx r a) a = tm_rel (cls (a :: l) a) (cls l a) (classes (List.drop r l))
        --> ⊢ tm_rel (cls (a :: l) a) (cls l a) (classes (List.drop r l)) = tm_rel (cls (a :: b :: l) a) (cls (b :: l) a) (classes (List.drop r l))
        · rw [(cls_old (.inr rfl)).1, (cls_old (.inr rfl)).1, rel_eq, rel_eq, if_pos rfl, if_pos rfl]
          --> ⊢ min (cls l a) (classes (List.drop r l)) = min (cls (b :: l) a) (classes (List.drop r l))
          exact (congrArg (min · _) (cls_tail (b :: l) a)).symm.trans ((min_assoc ..).trans (congrArg _ (min_eq_right le)))
        --> c : cls l a ≠ classes l ∨ a = b
        · obtain ⟨x, y⟩ := cls_old c
          --> x : cls (b :: l) a = cls l a;  y : cls l a < classes (b :: l)
          rw [rel_swap v le c, (cls_old (.inl (x.trans_lt y).ne)).1, x]
      --> ⊢ ¬(cls (l.insertIdx r v) a = classes (l.insertIdx r v) ∧ cls (l.insertIdx r v) b = classes (l.insertIdx r v) ∧ a ≠ b)
      rw [cls_new, (((List.perm_insertIdx v l h').cons 0).trans (.swap ..)).mem_iff, List.mem_cons, not_or, ← cls_new]
      --> ⊢ ¬((¬a = v ∧ cls l a = classes l) ∧ cls (l.insertIdx r v) b = classes (l.insertIdx r v) ∧ a ≠ b)
      exact fun n => c.elim n.1.1 (·.elim (· n.1.2) n.2.2)
    --> c : a ∉ 0 :: v :: b :: l
    · rw [(cls_new _ _).2 c, (cls_new _ _).2 (by rwa [((List.perm_insertIdx v _ h).cons 0).mem_iff]), k _ _ h, rel_eq, classes]
      --> ⊢ max (classes (b :: l)) (cls (b :: l) v + 1) = if max (classes (b :: l)) (cls (b :: l) v + 1) = cls (b :: l) v then min (cls (b :: l) v) … else if classes (List.drop (r + 1) (b :: l)) ≤ max (classes (b :: l)) (cls (b :: l) v + 1) ∧ max (classes (b :: l)) (cls (b :: l) v + 1) < cls (b :: l) v then max (classes (b :: l)) (cls (b :: l) v + 1) + 1 else max (classes (b :: l)) (cls (b :: l) v + 1)
      clear * -; split_ifs <;> omega

#pace TM.cls_insertIdx
theorem eq_lt (n e : ℕ) : tm_eq n e < 2 ^ n := by
  induction n generalizing e <;> rw [tm_eq] <;> grind

#pace TM.eq_lt
variable (F : TM.Trie.facts) {l : List ℕ}
include F

theorem fib_of {w q : ℕ} (h : w < tm_max) (a : 0 < q) (b : q < tm_size w) :
    0 < tm_fib q / 16 ∧ tm_fib q % 16 = tm_classes (tm_node q) ∧ tm_fib q / 16 + tm_fib q % 16 < tm_size (w + 1) ∧
      ∀ c < tm_fib q % 16 + 1, tm_node (tm_fib q / 16 + c) = q * 256 + tm_fib q % 16 * 16 + c :=
  one_ne_zero.ite_eq_left_iff.1 ((F.2.2.1 w h q b).resolve_left a.ne')

#pace TM.fib_of
theorem pos_spec (h : l.length ≤ tm_max) : 0 < pos l ∧ pos l < tm_size l.length ∧ tm_classes (tm_node (pos l)) = classes l ∧
    tm_node (pos l) / 256 = pos l.tail ∧ tm_node (pos l) / 16 % 16 = classes l.tail ∧
      tm_node (pos l) % 16 = cls l.tail (l.headD 0) := by
  induction l with
  --> h : [].length ≤ tm_max
  --> ⊢ 0 < pos [] ∧ pos [] < tm_size [].length ∧ tm_classes (tm_node (pos [])) = classes [] ∧ tm_node (pos []) / 256 = pos [].tail ∧ tm_node (pos []) / 16 % 16 = classes [].tail ∧ tm_node (pos []) % 16 = cls [].tail ([].headD 0)
  | nil => simp [pos, F.1, tm_classes, classes, cls]
  | cons b l ih =>
    --> b : ℕ
    --> ih : l.length ≤ tm_max → 0 < pos l ∧ pos l < tm_size l.length ∧ tm_classes (tm_node (pos l)) = classes l ∧ tm_node (pos l) / 256 = pos l.tail ∧ tm_node (pos l) / 16 % 16 = classes l.tail ∧ tm_node (pos l) % 16 = cls l.tail (l.headD 0)
    --> h : (b :: l).length ≤ tm_max
    --> ⊢ 0 < pos (b :: l) ∧ pos (b :: l) < tm_size (b :: l).length ∧ tm_classes (tm_node (pos (b :: l))) = classes (b :: l) ∧ tm_node (pos (b :: l)) / 256 = pos (b :: l).tail ∧ tm_node (pos (b :: l)) / 16 % 16 = classes (b :: l).tail ∧ tm_node (pos (b :: l)) % 16 = cls (b :: l).tail ((b :: l).headD 0)
    obtain ⟨a, c, d, -⟩ := ih (Nat.le_of_lt h)
    --> a : 0 < pos l;  c : pos l < tm_size l.length;  d : tm_classes (tm_node (pos l)) = classes l
    obtain ⟨x, y, z, w⟩ := fib_of F h a c
    --> x : 0 < tm_fib (pos l) / 16;  y : tm_fib (pos l) % 16 = tm_classes (tm_node (pos l))
    --> z : tm_fib (pos l) / 16 + tm_fib (pos l) % 16 < tm_size (l.length + 1)
    --> w : ∀ c < tm_fib (pos l) % 16 + 1, tm_node (tm_fib (pos l) / 16 + c) = pos l * 256 + tm_fib (pos l) % 16 * 16 + c
    have := cls_le l b; have := classes_mem l; have := F.1.1
    --> this✝¹ : cls l b ≤ classes l;  this✝ : 0 < classes l ∧ classes l ≤ l.length + 1;  this : tm_max ≤ 12
    rw [y, d] at z w
    --> z : tm_fib (pos l) / 16 + classes l < tm_size (l.length + 1)
    --> w : ∀ c < classes l + 1, tm_node (tm_fib (pos l) / 16 + c) = pos l * 256 + classes l * 16 + c
    have k (q j c : ℕ) (a : c ≤ j) (b : j < 16) : (q * 256 + j * 16 + c) / 256 = q ∧ (q * 256 + j * 16 + c) / 16 % 16 = j ∧
      (q * 256 + j * 16 + c) % 16 = c := by clear * - a b; omega
    rw [List.length_cons] at h
    --> h : l.length + 1 ≤ tm_max
    simp only [k _ _ _ (cls_le l b) (by omega), and_true, pos, w (cls l b) (by omega), tm_classes, classes, List.tail_cons, List.headD_cons, List.length_cons]
    --> ⊢ 0 < tm_fib (pos l) / 16 + cls l b ∧ tm_fib (pos l) / 16 + cls l b < tm_size (l.length + 1)
    clear y d; omega

#pace TM.pos_spec
theorem node_pos (h : l.length ≤ tm_max) : tm_node (pos l) / 256 = pos l.tail ∧ tm_node (pos l) / 16 % 16 = classes l.tail ∧
    tm_node (pos l) % 16 = cls l.tail (l.headD 0) := (pos_spec F h).2.2.2
#pace TM.node_pos
theorem pos_lt (h : l.length ≤ tm_max) : pos l < 67108864 :=
  (pos_spec F h).2.1.trans_le (F.2.1 _ (Nat.lt_succ_of_le (h.trans F.1.1)))
#pace TM.pos_lt
theorem fib_pos (h : l.length < tm_max) : tm_fib (pos l) % 16 = classes l :=
  let ⟨a, b, c, _⟩ := pos_spec F h.le; (fib_of F h a b).2.1.trans c

#pace TM.fib_pos
theorem drop_pos (h : l.length < tm_max) (v : ℕ) : tm_drop (pos (v :: l)) = pos (v :: l.tail) := by
  simp only [tm_drop, node_pos F (l := v :: l) h, List.tail_cons, node_pos F h.le, cls_tail]; /-> ⊢ tm_fib (pos l.tail) / 16 + cls l.tail ((v :: l).headD 0) = pos (v :: l.tail) -/ rfl

#pace TM.drop_pos
theorem up_pos (x : ℕ) (h : l.length ≤ tm_max) : tm_up x (pos l) = pos (l.drop x) := by
  induction x generalizing l with rw [tm_up]
  --> ⊢ (if 0 = 0 then pos l else tm_up (0 - 1) (tm_node (pos l) / 256)) = pos (List.drop 0 l)
  | zero => rfl
  --> ih : ∀ {l : List ℕ}, l.length ≤ tm_max → tm_up x (pos l) = pos (List.drop x l)
  --> ⊢ (if x + 1 = 0 then pos l else tm_up (x + 1 - 1) (tm_node (pos l) / 256)) = pos (List.drop (x + 1) l)
  | succ x ih => simpa [node_pos F h] using ih (l := l.tail) (by grind)

#pace TM.up_pos
theorem both_pos (n m t v : ℕ) (h : l.length < tm_max) : tm_both n m (tm_eq n (pos (v :: l)) + 2 ^ n * t)
    = ∏ s ∈ range n, (1 + m / 2 ^ s % 2 * if l.getD s 0 = v then 1 else 0) := by
  induction n generalizing l m with rw [tm_both]
  --> ⊢ (if 0 = 0 then 1 else (1 + m % 2 * ((tm_eq 0 (pos (v :: l)) + 2 ^ 0 * t) % 2)) * tm_both (0 - 1) (m / 2) ((tm_eq 0 (pos (v :: l)) + 2 ^ 0 * t) / 2)) = ∏ s ∈ range 0, …
  | zero => rfl
  | succ n ih =>
    --> ih : ∀ {l : List ℕ} (m : ℕ), l.length < tm_max → tm_both n m (tm_eq n (pos (v :: l)) + 2 ^ n * t) = ∏ s ∈ range n, (1 + m / 2 ^ s % 2 * if l.getD s 0 = v then 1 else 0)
    --> ⊢ (if n + 1 = 0 then 1 else (1 + m % 2 * ((tm_eq (n + 1) (pos (v :: l)) + 2 ^ (n + 1) * t) % 2)) * tm_both (n + 1 - 1) (m / 2) ((tm_eq (n + 1) (pos (v :: l)) + 2 ^ (n + 1) * t) / 2)) = ∏ s ∈ range (n + 1), …
    rw [tm_eq, prod_range_succ', mul_comm (∏ _ ∈ _, _), pow_succ', mul_assoc]
    simp only [n.succ_ne_zero, if_false, node_pos F (l := v :: l) h, List.tail_cons, node_pos F h.le, cls_head, drop_pos F h,
      List.headD_cons, Nat.add_sub_cancel]
    --> ⊢ (1 + m % 2 * (((if l.headD 0 = v then 1 else 0) + 2 * tm_eq n (pos (v :: l.tail)) + 2 * (2 ^ n * t)) % 2)) * tm_both n (m / 2) (((if l.headD 0 = v then 1 else 0) + 2 * tm_eq n (pos (v :: l.tail)) + 2 * (2 ^ n * t)) / 2) = (1 + m / 2 ^ 0 % 2 * if l.getD 0 0 = v then 1 else 0) * ∏ x ∈ range n, (1 + m / 2 ^ (x + 1) % 2 * if l.getD (x + 1) 0 = v then 1 else 0)
    congr 1
    --> ⊢ 1 + m % 2 * (((if l.headD 0 = v then 1 else 0) + 2 * tm_eq n (pos (v :: l.tail)) + 2 * (2 ^ n * t)) % 2) = 1 + m / 2 ^ 0 % 2 * if l.getD 0 0 = v then 1 else 0
    · rw [show l.headD 0 = l.getD 0 0 by cases l <;> rfl, pow_zero, Nat.div_one]; congr 2; /-> ⊢ ((if l.getD 0 0 = v then 1 else 0) + 2 * tm_eq n (pos (v :: l.tail)) + 2 * (2 ^ n * t)) % 2 = if l.getD 0 0 = v then 1 else 0 -/ split_ifs <;> omega
    --> ⊢ tm_both n (m / 2) (((if l.headD 0 = v then 1 else 0) + 2 * tm_eq n (pos (v :: l.tail)) + 2 * (2 ^ n * t)) / 2) = ∏ x ∈ range n, (1 + m / 2 ^ (x + 1) % 2 * if l.getD (x + 1) 0 = v then 1 else 0)
    · convert ih (m / 2) (l := l.tail) (by grind) using 2
      --> ⊢ … / 2 = tm_eq n (pos (v :: l.tail)) + 2 ^ n * t
      · split_ifs <;> omega
      --> a✝ : x✝ ∈ range n
      --> ⊢ (1 + m / 2 ^ (x✝ + 1) % 2 * if l.getD (x✝ + 1) 0 = v then 1 else 0) = 1 + m / 2 / 2 ^ x✝ % 2 * if l.tail.getD x✝ 0 = v then 1 else 0
      · simp [pow_succ', Nat.div_div_eq_div_mul]

#pace TM.both_pos
theorem move_pos (r v : ℕ) (hr : r ≤ l.length) (h : l.length < tm_max) :
    tm_move r (pos (v :: l)) / 16 = pos (l.insertIdx r v) ∧ tm_move r (pos (v :: l)) % 16 = classes (l.drop r) := by
  induction r generalizing l with rw [tm_move]
  --> hr : 0 ≤ l.length  ⊢ (long)
  | zero => have := (node_pos F (l := v :: l) h).2.1; simp at this ⊢; /-> this : tm_node (pos (v :: l)) / 16 % 16 = classes l  ⊢ (pos (v :: l) * 16 + tm_node (pos (v :: l)) / 16 % 16) / 16 = pos (v :: l) ∧ tm_node (pos (v :: l)) / 16 % 16 = classes l -/ omega
  | succ r ih =>
    --> ih : ∀ {l : List ℕ}, r ≤ l.length → l.length < tm_max → tm_move r (pos (v :: l)) / 16 = pos (l.insertIdx r v) ∧ tm_move r (pos (v :: l)) % 16 = classes (List.drop r l)
    --> hr : r + 1 ≤ l.length  ⊢ (long)
    obtain _ | ⟨a, l⟩ := l; /-> hr : r + 1 ≤ [].length;  h : [].length < tm_max  ⊢ (long) -/ · cases hr
    --> a : ℕ;  hr : r + 1 ≤ (a :: l).length;  h : (a :: l).length < tm_max  ⊢ (long)
    replace hr := Nat.le_of_succ_le_succ hr
    --> hr : r ≤ l.length  ⊢ (long)
    obtain ⟨x, y⟩ := ih hr (Nat.le_of_lt h)
    --> x : tm_move r (pos (v :: l)) / 16 = pos (l.insertIdx r v)
    --> y : tm_move r (pos (v :: l)) % 16 = classes (List.drop r l)  ⊢ (long)
    obtain ⟨-, e, le⟩ := cls_insertIdx v a r l hr
    --> e : cls (l.insertIdx r v) a = tm_rel (cls (v :: l) a) (cls l v) (classes (List.drop r l))
    --> le : classes (List.drop r l) ≤ classes l  ⊢ (long)
    simp only [r.succ_ne_zero, if_false, node_pos F (l := v :: _) h, List.tail_cons, node_pos F h.le, drop_pos F h,
      List.headD_cons, Nat.add_sub_cancel, x, y, List.insertIdx_succ_cons, List.drop_succ_cons]
    --> ⊢ ((tm_fib (pos (l.insertIdx r v)) / 16 + tm_rel (cls l a) (cls (a :: l) v) (classes (List.drop r l))) * 16 + classes (List.drop r l)) / 16 = pos (a :: l.insertIdx r v) ∧ ((tm_fib (pos (l.insertIdx r v)) / 16 + tm_rel (cls l a) (cls (a :: l) v) (classes (List.drop r l))) * 16 + classes (List.drop r l)) % 16 = classes (List.drop r l)
    suffices tm_rel (cls l a) (cls (a :: l) v) (classes (l.drop r)) = cls (l.insertIdx r v) a by rw [this, pos]; /-> this : tm_rel (cls l a) (cls (a :: l) v) (classes (List.drop r l)) = cls (l.insertIdx r v) a  ⊢ ((tm_fib (pos (l.insertIdx r v)) / 16 + cls (l.insertIdx r v) a) * 16 + classes (List.drop r l)) / 16 = tm_fib (pos (l.insertIdx r v)) / 16 + cls (l.insertIdx r v) a ∧ ((tm_fib (pos (l.insertIdx r v)) / 16 + cls (l.insertIdx r v) a) * 16 + classes (List.drop r l)) % 16 = classes (List.drop r l) -/ omega
    rw [e, rel_swap v le (.inr rfl)]

#pace TM.move_pos
end
end TM

end

section -- Base.Log


/-! Mathlib proves these through analytic functions, which would be a tenth of the replay. -/
namespace Base
open Finset Filter Real
variable {x : ℝ}

namespace Slope
variable {f g : ℝ → ℝ} {d e : ℝ} {ι : Type*} {u : Finset ι} {F : ι → ℝ → ℝ} {D : ι → ℝ}

theorem id : Slope (·) 1 x := ⟨_, tendsto_const_nhds, .of_forall fun _ => (one_mul _).symm⟩
#pace Base.Slope.id
theorem congr (h : Slope f d x) (k : d = e) : Slope f e x := k ▸ h
#pace Base.Slope.congr
theorem add : Slope f d x → Slope g e x → Slope (fun y => f y + g y) (d + e) x
  | ⟨_, s, a⟩, ⟨_, t, b⟩ => ⟨_, s.add t, (a.and b).mono fun _ h => by rw [add_sub_add_comm, h.1, h.2, add_mul]⟩
#pace Base.Slope.add
theorem continuousAt : Slope f d x → ContinuousAt f x
  | ⟨_, s, a⟩ => tendsto_sub_nhds_zero_iff.1 ((tendsto_congr' a).2 (mul_zero d ▸ s.mul (tendsto_sub_nhds_zero_iff.2 tendsto_id)))
#pace Base.Slope.continuousAt
theorem mul (h : Slope f d x) : Slope g e x → Slope (fun y => f y * g y) (d * g x + f x * e) x
  | ⟨_, t, b⟩ => let ⟨_, s, a⟩ := h; ⟨_, (s.mul_const _).add (Tendsto.mul h.continuousAt t), (a.and b).mono fun y h => by
    --> ⊢ (fun y => f y * g y) y - (fun y => f y * g y) x = (w✝ y * g x + f y * w✝¹ y) * (y - x)
    linear_combination g x * h.1 + f y * h.2⟩
#pace Base.Slope.mul
theorem mul_const (h : Slope f d x) (c : ℝ) : Slope (f · * c) (d * c) x := (h.mul (const c)).congr (by rw [mul_zero, add_zero])
#pace Base.Slope.mul_const
theorem const_mul (c : ℝ) (h : Slope f d x) : Slope (c * f ·) (c * d) x := ((const c).mul h).congr (by rw [zero_mul, zero_add])
#pace Base.Slope.const_mul
theorem neg (h : Slope f d x) : Slope (-f ·) (-d) x := by simpa only [neg_one_mul] using h.const_mul (-1)
#pace Base.Slope.neg
theorem sub (h : Slope f d x) (k : Slope g e x) : Slope (fun y => f y - g y) (d - e) x := h.add k.neg
#pace Base.Slope.sub
theorem pow (n : ℕ) : Slope (· ^ (n + 1)) ((n + 1) * x ^ n) x := by
  induction n with
  --> ⊢ Slope (fun x => x ^ (0 + 1)) ((↑0 + 1) * x ^ 0) x
  | zero => simpa using id
  --> ih : Slope (fun x => x ^ (n + 1)) ((↑n + 1) * x ^ n) x
  --> ⊢ Slope (fun x => x ^ (n + 1 + 1)) ((↑(n + 1) + 1) * x ^ (n + 1)) x
  | succ n ih => exact (ih.mul id).congr (by push_cast; /-> ⊢ (↑n + 1) * x ^ n * x + x ^ (n + 1) * 1 = (↑n + 1 + 1) * x ^ (n + 1) -/ ring)
#pace Base.Slope.pow
theorem sum (h : ∀ i, Slope (F i) (D i) x) : Slope (∑ i ∈ u, F i ·) (∑ i ∈ u, D i) x := by
  induction u using cons_induction with
  --> ⊢ Slope (fun x => ∑ i ∈ ∅, F i x) (∑ i ∈ ∅, D i) x
  | empty => exact const 0
  --> i : ι;  h✝ : i ∉ u;  ih : Slope (fun x => ∑ i ∈ u, F i x) (∑ i ∈ u, D i) x
  --> ⊢ Slope (fun x => ∑ i ∈ cons i u h✝, F i x) (∑ i ∈ cons i u h✝, D i) x
  | cons i u _ ih => simp only [sum_cons]; /-> ⊢ Slope (fun x => F i x + ∑ i ∈ u, F i x) (D i + ∑ i ∈ u, D i) x -/ exact (h i).add ih
#pace Base.Slope.sum
theorem prod [DecidableEq ι] (h : ∀ i, Slope (F i) (D i) x) : Slope (∏ i ∈ u, F i ·) (∑ i ∈ u, (∏ j ∈ u.erase i, F j x) * D i) x := by
  induction u using Finset.induction with
  --> ⊢ Slope (fun x => ∏ i ∈ ∅, F i x) (∑ i ∈ ∅, (∏ j ∈ ∅.erase i, F j x) * D i) x
  | empty => exact const 1
  | insert i u n ih =>
    --> i : ι;  n : i ∉ u;  ih : Slope (fun x => ∏ i ∈ u, F i x) (∑ i ∈ u, (∏ j ∈ u.erase i, F j x) * D i) x
    --> ⊢ Slope (fun x => ∏ i ∈ insert i u, F i x) (∑ i_1 ∈ insert i u, (∏ j ∈ (insert i u).erase i_1, F j x) * D i_1) x
    simp only [prod_insert n, sum_insert n, erase_insert n]
    --> ⊢ Slope (fun x => F i x * ∏ i ∈ u, F i x) ((∏ j ∈ u, F j x) * D i + ∑ i_1 ∈ u, …) x
    refine ((h i).mul ih).congr (congrArg₂ _ (mul_comm ..) ((mul_sum ..).trans (sum_congr rfl fun j m => ?_)))
    --> j : ι;  m : j ∈ u
    --> ⊢ F i x * ((∏ j ∈ u.erase j, F j x) * D j) = (∏ j ∈ (insert i u).erase j, F j x) * D j
    rw [erase_insert_of_ne (ne_of_mem_of_not_mem m n).symm, prod_insert (mt mem_of_mem_erase n), mul_assoc]

#pace Base.Slope.prod
theorem log (h : Slope f d x) (p : 0 < f x) : Slope (fun y => log (f y)) ((f x)⁻¹ * d) x := by
  have c : Tendsto f _ _ := h.continuousAt
  --> c : Tendsto f (nhds x) (nhds (f x))
  have k {a b : ℝ} (p : 0 < a) (q : 0 < b) : b.log - a.log ≤ a⁻¹ * (b - a) := by
    rw [← log_div q.ne' p.ne', inv_mul_eq_div, ← div_sub_one p.ne']; /-> ⊢ Real.log (b / a) ≤ b / a - 1 -/ exact log_le_sub_one_of_pos (div_pos q p)
  have m (y) (q : 0 < f y) : ∃ r ∈ Set.uIcc (f y)⁻¹ (f x)⁻¹, r * (f y - f x) = (f y).log - (f x).log :=
    (Set.image_mul_const_uIcc ..).ge (Set.mem_uIcc_of_le (by linear_combination k q p) (k p q))
  choose! r m e using m
  --> r : ℝ → ℝ;  m : ∀ (y : ℝ), 0 < f y → r y ∈ Set.uIcc (f y)⁻¹ (f x)⁻¹
  --> e : ∀ (y : ℝ), 0 < f y → r y * (f y - f x) = Real.log (f y) - Real.log (f x)
  obtain ⟨s, t, a⟩ := h
  --> s : ℝ → ℝ;  t : Tendsto s (nhds x) (nhds d);  a : ∀ᶠ (y : ℝ) in nhds x, f y - f x = s y * (y - x)
  have q := c.eventually_const_lt p
  --> q : ∀ᶠ (a : ℝ) in nhds x, 0 < f a
  refine ⟨(fun y => r y * s y), .mul (tendsto_iff_dist_tendsto_zero.2 ?_) t, (q.and a).mono fun y h => by rw [← e y h.1, h.2, mul_assoc]⟩
  --> ⊢ Tendsto (fun b => dist (r b) (f x)⁻¹) (nhds x) (nhds 0)
  exact squeeze_zero' (.of_forall fun _ => dist_nonneg) (q.mono fun y q => dist_right_le_of_mem_uIcc (m y q))
    (tendsto_iff_dist_tendsto_zero.1 (c.inv₀ p.ne'))

#pace Base.Slope.log
theorem eq_zero (m : IsLocalMin f x) : Slope f d x → d = 0
  | ⟨s, t, a⟩ =>
    have k := (m.and a).mono fun _ h => (sub_nonneg.2 h.1).trans_eq h.2
    le_antisymm (le_of_tendsto (t.mono_left (nhdsWithin_le_nhds (s := .Iio x)))
        (eventually_nhdsWithin_iff.2 (k.mono fun _ h l => nonpos_of_mul_nonneg_left h (sub_neg.2 l))))
      (ge_of_tendsto (t.mono_left (nhdsWithin_le_nhds (s := .Ioi x)))
        (eventually_nhdsWithin_iff.2 (k.mono fun _ h l => nonneg_of_mul_nonneg_left h (sub_pos.2 l))))

#pace Base.Slope.eq_zero
theorem mean_value (p : 0 < x) (h : ∀ t ∈ Set.Icc 0 x, Slope f (g t) t) : ∃ t ∈ Set.Ioo 0 x, g t = (f x - f 0) / x := by
  have k (t m) := (h t m).sub (id.mul_const ((f x - f 0) / x))
  --> k : ∀ t ∈ Set.Icc 0 x, Slope (fun y => f y - y * ((f x - f 0) / x)) (g t - 1 * ((f x - f 0) / x)) t
  obtain ⟨t, m, e⟩ := exists_isLocalExtr_Ioo p (fun t m => (k t m).continuousAt.continuousWithinAt)
    (by rw [mul_div_cancel₀ _ p.ne', sub_sub_cancel, zero_mul, sub_zero])
  --> t : ℝ;  m : t ∈ Set.Ioo 0 x;  e : IsLocalExtr (fun y => f y - y * ((f x - f 0) / x)) t
  specialize k t ⟨m.1.le, m.2.le⟩; rw [one_mul] at k
  --> k : Slope (fun y => f y - y * ((f x - f 0) / x)) (g t - (f x - f 0) / x) t
  exact ⟨t, m, sub_eq_zero.1 (e.elim (eq_zero · k) fun m => neg_eq_zero.1 (eq_zero m.neg k.neg))⟩

#pace Base.Slope.mean_value
end Slope

theorem log_hasSum (h : 0 ≤ x) (l : x < 1) : HasSum (fun n : ℕ => x ^ (n + 1) / (n + 1)) (-log (1 - x)) := by
  obtain rfl | h := h.eq_or_lt
  --> h : 0 ≤ 0;  l : 0 < 1  ⊢ HasSum (fun n => 0 ^ (n + 1) / (↑n + 1)) (-log (1 - 0))
  · simp
  --> h : 0 < x
  refine (hasSum_iff_tendsto_nat_of_nonneg (fun _ => by positivity) _).2 (tendsto_sub_nhds_zero_iff.1 (squeeze_zero_norm
    (fun n => ?_) (by simpa only [zero_div, zero_mul] using ((tendsto_pow_atTop_nhds_zero_of_lt_one h.le l).div_const (1 - x)).mul_const x)))
  --> n : ℕ  ⊢ ‖∑ i ∈ range n, x ^ (i + 1) / (↑i + 1) - -log (1 - x)‖ ≤ x ^ n / (1 - x) * x
  obtain ⟨t, ⟨a, b⟩, e⟩ := Slope.mean_value h fun t a => (Slope.sum (u := range n) fun i => (Slope.pow i).mul_const (i + 1)⁻¹).sub
    (((Slope.const 1).sub .id).log (sub_pos.2 (a.2.trans_lt l))).neg
  --> t : ℝ
  --> e : ∑ i ∈ range n, (↑i + 1) * t ^ i * (↑i + 1)⁻¹ - -((1 - t)⁻¹ * (0 - 1)) = (∑ i ∈ range n, x ^ (i + 1) * (↑i + 1)⁻¹ - -log (1 - x) - (∑ i ∈ range n, 0 ^ (i + 1) * (↑i + 1)⁻¹ - -log (1 - 0))) / x
  --> a : 0 < t;  b : t < x
  have m := b.trans l
  --> m : t < 1
  simp [← div_eq_mul_inv, Nat.cast_add_one_ne_zero, geom_sum_eq m.ne, eq_div_iff h.ne'] at e
  --> e : ((t ^ n - 1) / (t - 1) - (1 - t)⁻¹) * x = ∑ x_1 ∈ range n, x ^ (x_1 + 1) / (↑x_1 + 1) + log (1 - x)
  rw [sub_neg_eq_add, ← e, ← neg_div_neg_eq, neg_sub, neg_sub, sub_div, one_div, sub_sub_cancel_left, neg_mul, norm_neg]
  --> ⊢ ‖t ^ n / (1 - t) * x‖ ≤ x ^ n / (1 - x) * x
  rw [← sub_pos] at l m
  --> l : 0 < 1 - x;  m : 0 < 1 - t
  rw [norm_of_nonneg (by positivity)]; /-> ⊢ t ^ n / (1 - t) * x ≤ x ^ n / (1 - x) * x -/ gcongr

#pace Base.log_hasSum
end Base

end

section -- Base.Mobius



/-! The Möbius transform of a set function, and the cone of functions whose transform is nonnegative. -/
namespace Base
open Finset
variable {V κ : Type*}

/-- The function with `∑ B ⊆ A, mob f B = f A`. -/
noncomputable def mob (f : Finset V → ℝ) (B : Finset V) : ℝ :=
  ∑ C ∈ B.powerset, (-1) ^ (B.card + C.card) * f C

variable {f g : Finset V → ℝ} {A B S T Λ : Finset V} {v : V}

@[simp] theorem mob_empty (f : Finset V → ℝ) : mob f ∅ = f ∅ := by simp [mob]
#pace Base.mob_empty
@[simp] theorem mob_zero (B : Finset V) : mob (fun _ => 0) B = 0 := by simp [mob]
#pace Base.mob_zero
theorem mob_congr (h : ∀ C ⊆ B, f C = g C) : mob f B = mob g B :=
  sum_congr rfl fun C hC => by rw [h C (mem_powerset.1 hC)]
#pace Base.mob_congr
theorem mob_add (f g : Finset V → ℝ) (B : Finset V) : mob (fun A => f A + g A) B = mob f B + mob g B := by
  simp only [mob, mul_add, sum_add_distrib]
#pace Base.mob_add
theorem mob_sub (f g : Finset V → ℝ) (B : Finset V) : mob (fun A => f A - g A) B = mob f B - mob g B := by
  simp only [mob, mul_sub, sum_sub_distrib]
#pace Base.mob_sub
theorem mob_mul_left (c : ℝ) (f : Finset V → ℝ) (B : Finset V) : mob (fun A => c * f A) B = c * mob f B := by
  simp only [mob, mul_sum, mul_left_comm c]
#pace Base.mob_mul_left
theorem mob_sum (s : Finset κ) (f : κ → Finset V → ℝ) (B : Finset V) :
    mob (fun A => ∑ i ∈ s, f i A) B = ∑ i ∈ s, mob (f i) B := by
  simp only [mob, mul_sum]; /-> ⊢ ∑ x ∈ B.powerset, ∑ i ∈ s, (-1) ^ (#B + #x) * f i x = ∑ i ∈ s, ∑ C ∈ B.powerset, (-1) ^ (#B + #C) * f i C -/ exact sum_comm

#pace Base.mob_sum
variable [DecidableEq V]

theorem mob_insert (h : v ∉ B) (f : Finset V → ℝ) :
    mob f (insert v B) = mob (fun A => f (insert v A)) B - mob f B := by
  unfold mob
  --> ⊢ ∑ C ∈ (insert v B).powerset, (-1) ^ (#(insert v B) + #C) * f C = ∑ C ∈ B.powerset, (-1) ^ (#B + #C) * (fun A => f (insert v A)) C - ∑ C ∈ B.powerset, (-1) ^ (#B + #C) * f C
  rw [sum_powerset_insert h, card_insert_of_notMem h, ← sum_add_distrib, ← sum_sub_distrib]
  --> ⊢ ∑ x ∈ B.powerset, ((-1) ^ (#B + 1 + #x) * f x + (-1) ^ (#B + 1 + #(insert v x)) * f (insert v x)) = ∑ x ∈ B.powerset, ((-1) ^ (#B + #x) * (fun A => f (insert v A)) x - (-1) ^ (#B + #x) * f x)
  refine sum_congr rfl fun C hC => ?_
  --> C : Finset V;  hC : C ∈ B.powerset
  --> ⊢ (-1) ^ (#B + 1 + #C) * f C + (-1) ^ (#B + 1 + #(insert v C)) * f (insert v C) = (-1) ^ (#B + #C) * (fun A => f (insert v A)) C - (-1) ^ (#B + #C) * f C
  rw [card_insert_of_notMem fun hv => h (mem_powerset.1 hC hv)]
  --> ⊢ (-1) ^ (#B + 1 + #C) * f C + (-1) ^ (#B + 1 + (#C + 1)) * f (insert v C) = …
  simp only [pow_add]; /-> ⊢ (-1) ^ #B * (-1) ^ 1 * (-1) ^ #C * f C + (-1) ^ #B * (-1) ^ 1 * ((-1) ^ #C * (-1) ^ 1) * f (insert v C) = (-1) ^ #B * (-1) ^ #C * f (insert v C) - (-1) ^ #B * (-1) ^ #C * f C -/ ring

#pace Base.mob_insert
theorem sum_mob (f : Finset V → ℝ) (A : Finset V) : ∑ B ∈ A.powerset, mob f B = f A := by
  induction A using Finset.induction generalizing f with
  --> ⊢ ∑ B ∈ ∅.powerset, mob f B = f ∅
  | empty => simp
  | insert v A hv ih =>
    --> v : V;  hv : v ∉ A;  ih : ∀ (f : Finset V → ℝ), ∑ B ∈ A.powerset, mob f B = f A
    --> ⊢ ∑ B ∈ (insert v A).powerset, mob f B = f (insert v A)
    rw [sum_powerset_insert hv, ← ih fun A => f (insert v A), ← sum_add_distrib]
    --> ⊢ ∑ x ∈ A.powerset, (mob f x + mob f (insert v x)) = ∑ B ∈ A.powerset, mob (fun A => f (insert v A)) B
    exact sum_congr rfl fun B hB => by rw [mob_insert fun h => hv (mem_powerset.1 hB h)]; /-> B : Finset V;  hB : B ∈ A.powerset  ⊢ mob f B + (mob (fun A => f (insert v A)) B - mob f B) = mob (fun A => f (insert v A)) B -/ ring

#pace Base.sum_mob
theorem mob_unique (h : ∀ A ⊆ B, f A = ∑ C ∈ A.powerset, g C) : mob f B = g B := by
  induction B using Finset.strongInduction with
  | H B ih =>
    --> ih : ∀ t ⊂ B, (∀ A ⊆ t, f A = ∑ C ∈ A.powerset, g C) → mob f t = g t
    have := (sum_mob f B).trans (h B Subset.rfl)
    --> this : ∑ B ∈ B.powerset, mob f B = ∑ C ∈ B.powerset, g C
    rw [← add_sum_erase _ _ (mem_powerset_self B), ← add_sum_erase _ g (mem_powerset_self B),
      sum_congr rfl fun C hC => ih C (by grind) fun A hA => h A (by grind)] at this
    --> this : mob f B + (B.powerset.erase B).sum g = g B + ∑ x ∈ B.powerset.erase B, g x
    linarith

#pace Base.mob_unique
/-- The transform vanishes on a set that has a site which `f` ignores. -/
theorem mob_eq_zero (hv : v ∈ B) (h : ∀ A ⊆ B.erase v, f (insert v A) = f A) : mob f B = 0 := by
  rw [← insert_erase hv, mob_insert (notMem_erase v B), mob_congr h, sub_self]

#pace Base.mob_eq_zero
theorem mob_ind (S B : Finset V) : mob (fun A => ind (S ⊆ A)) B = ind (B = S) :=
  mob_unique (g := fun B => ind (B = S)) fun A _ => by simp [ind_eq_ite]

#pace Base.mob_ind
theorem mob_image {W : Type*} [DecidableEq W] {m : V → W} (hm : Function.Injective m) (f : Finset W → ℝ)
    (B : Finset V) : mob f (B.image m) = mob (fun A => f (A.image m)) B := by
  induction B using Finset.induction generalizing f with
  --> ⊢ mob f (image m ∅) = mob (fun A => f (image m A)) ∅
  | empty => simp
  | insert v B hv ih =>
    --> v : V;  hv : v ∉ B;  ih : ∀ (f : Finset W → ℝ), mob f (image m B) = mob (fun A => f (image m A)) B
    --> ⊢ mob f (image m (insert v B)) = mob (fun A => f (image m A)) (insert v B)
    rw [image_insert, mob_insert (by rwa [hm.mem_finset_image]), mob_insert hv, ih, ih]
    --> ⊢ mob (fun A => f (insert (m v) (image m A))) B - mob (fun A => f (image m A)) B = mob (fun A => f (image m (insert v A))) B - mob (fun A => f (image m A)) B
    simp only [image_insert]

#pace Base.mob_image
theorem eq_sum_mob_ind (f : Finset V → ℝ) (h : A ⊆ Λ) : f A = ∑ B ∈ Λ.powerset, mob f B * ind (B ⊆ A) := by
  rw [← sum_mob f A]
  --> ⊢ ∑ B ∈ A.powerset, mob f B = ∑ B ∈ Λ.powerset, mob f B * ind (B ⊆ A)
  exact sum_subset_zero_on_sdiff (powerset_mono.2 h) (by simp +contextual) (by simp +contextual)

#pace Base.eq_sum_mob_ind
/-- On subsets of `Λ`, `f` is a nonnegative combination of the indicators `ind (B ⊆ ·)`. -/
def MPos (Λ : Finset V) (f : Finset V → ℝ) : Prop := ∀ B ⊆ Λ, 0 ≤ mob f B

namespace MPos

theorem congr (hf : MPos Λ f) (h : ∀ A ⊆ Λ, g A = f A) : MPos Λ g := fun B hB =>
  (hf B hB).trans_eq (mob_congr fun C hC => (h C (hC.trans hB)).symm)
#pace Base.MPos.congr
theorem subset (S : Finset V) : MPos Λ fun A => ind (S ⊆ A) := fun B _ => mob_ind S B ▸ ind_nonneg _
#pace Base.MPos.subset
theorem one : MPos Λ fun _ => 1 := (subset ∅).congr (by simp)
#pace Base.MPos.one
theorem add (hf : MPos Λ f) (hg : MPos Λ g) : MPos Λ fun A => f A + g A := fun B hB =>
  mob_add f g B ▸ add_nonneg (hf B hB) (hg B hB)
#pace Base.MPos.add
theorem smul {c : ℝ} (hc : 0 ≤ c) (hf : MPos Λ f) : MPos Λ fun A => c * f A := fun B hB =>
  mob_mul_left c f B ▸ mul_nonneg hc (hf B hB)
#pace Base.MPos.smul
theorem sum {s : Finset κ} {f : κ → Finset V → ℝ} (h : ∀ i ∈ s, MPos Λ (f i)) :
    MPos Λ fun A => ∑ i ∈ s, f i A := fun B hB => mob_sum s f B ▸ sum_nonneg fun i hi => h i hi B hB

#pace Base.MPos.sum
theorem mul (hf : MPos Λ f) (hg : MPos Λ g) : MPos Λ fun A => f A * g A := by
  refine (sum (s := Λ.powerset) fun B hB => sum (s := Λ.powerset) fun C hC =>
    smul (mul_nonneg (hf B (mem_powerset.1 hB)) (hg C (mem_powerset.1 hC))) (subset (B ∪ C))).congr fun A hA => ?_
  --> A : Finset V;  hA : A ⊆ Λ
  --> ⊢ f A * g A = ∑ i ∈ Λ.powerset, ∑ i_1 ∈ Λ.powerset, mob f i * mob g i_1 * ind (i ∪ i_1 ⊆ A)
  rw [eq_sum_mob_ind f hA, eq_sum_mob_ind g hA, sum_mul_sum]
  --> ⊢ ∑ i ∈ Λ.powerset, ∑ j ∈ Λ.powerset, mob f i * ind (i ⊆ A) * (mob g j * ind (j ⊆ A)) = …
  simp only [union_subset_iff, ind_and, mul_mul_mul_comm]

#pace Base.MPos.mul
theorem pow (hf : MPos Λ f) (n : ℕ) : MPos Λ fun A => f A ^ n := by
  induction n with
  --> ⊢ MPos Λ fun A => f A ^ 0
  | zero => simpa using one
  --> ih : MPos Λ fun A => f A ^ n  ⊢ MPos Λ fun A => f A ^ (n + 1)
  | succ n ih => simpa only [pow_succ] using ih.mul hf

#pace Base.MPos.pow
theorem hasSum {f : κ → Finset V → ℝ} (h : ∀ i, MPos Λ (f i)) (hg : ∀ A ⊆ Λ, HasSum (f · A) (g A)) :
    MPos Λ g := fun B hB =>
  HasSum.nonneg (fun i => h i B hB) (hasSum_sum fun C hC => (hg C ((mem_powerset.1 hC).trans hB)).mul_left _)

#pace Base.MPos.hasSum
theorem sdiff (hf : MPos (Λ \ T) f) : MPos Λ fun A => f (A \ T) := by
  intro B hB
  --> B : Finset V;  hB : B ⊆ Λ  ⊢ 0 ≤ mob (fun A => f (A \ T)) B
  by_cases h : Disjoint B T
  --> h : Disjoint B T
  · rw [mob_congr (g := f) fun C hC => by rw [sdiff_eq_self_of_disjoint (h.mono_left hC)]]
    --> ⊢ 0 ≤ mob f B
    exact hf B (subset_sdiff.2 ⟨hB, h⟩)
  --> h : ¬Disjoint B T
  · obtain ⟨v, hv, hT⟩ := not_disjoint_iff.1 h
    --> v : V;  hv : v ∈ B;  hT : v ∈ T
    rw [mob_eq_zero hv fun A _ => by rw [insert_sdiff_of_mem _ hT]]

#pace Base.MPos.sdiff
theorem erase (hf : MPos (Λ.erase v) f) : MPos Λ fun A => f (A.erase v) := by
  simp only [erase_eq] at hf ⊢; /-> hf : MPos (Λ \ {v}) f  ⊢ MPos Λ fun A => f (A \ {v}) -/ exact hf.sdiff

#pace Base.MPos.erase
theorem anti (hf : MPos Λ f) (h : A ⊆ Λ) : MPos A f := fun B hB => hf B (hB.trans h)

#pace Base.MPos.anti
theorem le (hf : MPos Λ f) (h : A ⊆ Λ) : f A ≤ f Λ := by
  rw [← sum_mob f A, ← sum_mob f Λ]
  --> ⊢ ∑ B ∈ A.powerset, mob f B ≤ ∑ B ∈ Λ.powerset, mob f B
  exact sum_le_sum_of_subset_of_nonneg (powerset_mono.2 h) fun B hB _ => hf B (mem_powerset.1 hB)

#pace Base.MPos.le
theorem nonneg (hf : MPos Λ f) (h : A ⊆ Λ) : 0 ≤ f A :=
  (mob_empty f ▸ hf ∅ (empty_subset _)).trans ((hf.anti h).le (empty_subset _))

#pace Base.MPos.nonneg
theorem inv (hf : MPos Λ f) (h : f Λ < 1) : MPos Λ fun A => (1 - f A)⁻¹ :=
  hasSum hf.pow fun _ hA => hasSum_geometric_of_lt_one (hf.nonneg hA) ((hf.le hA).trans_lt h)

#pace Base.MPos.inv
theorem log (hf : MPos Λ f) (h : f Λ < 1) : MPos Λ fun A => -Real.log (1 - f A) :=
  hasSum (f := fun (n : ℕ) A => f A ^ (n + 1) / (n + 1))
    (fun n => (smul (c := ((n : ℝ) + 1)⁻¹) (by positivity) (hf.pow (n + 1))).congr fun _ _ => div_eq_inv_mul _ _)
    fun _ hA => log_hasSum (hf.nonneg hA) ((hf.le hA).trans_lt h)

#pace Base.MPos.log
end MPos
end Base

end

section -- Base.Shearer


/-! A gas of disjoint pieces with weights `-p S`, inside Shearer's region. -/
namespace Base
open Finset
variable {V : Type*} [DecidableEq V]

namespace Shearer
variable {Z p : Finset V → ℝ} (h : Shearer Z p) {A B Λ : Finset V} {v : V}
include h

theorem one_sub_ratio (A : Finset V) (v : V) :
    1 - Z A / Z (A.erase v) = ∑ S ∈ A.powerset with v ∈ S, p S * (Z (A \ S) / Z (A.erase v)) := by
  simp only [← mul_div_assoc, ← sum_div]
  --> ⊢ 1 - Z A / Z (A.erase v) = (∑ i ∈ A.powerset with v ∈ i, p i * Z (A \ i)) / Z (A.erase v)
  rw [one_sub_div (h.pos _).ne']
  --> ⊢ (Z (A.erase v) - Z A) / Z (A.erase v) = (∑ i ∈ A.powerset with v ∈ i, p i * Z (A \ i)) / Z (A.erase v)
  congr 1; /-> ⊢ Z (A.erase v) - Z A = ∑ i ∈ A.powerset with v ∈ i, p i * Z (A \ i) -/ linarith [h.step A v]

#pace Base.Shearer.one_sub_ratio
theorem mpos_pop_aux (ih : ∀ T, MPos (Λ.erase v) fun A => Z (A \ T) / Z A) :
    MPos Λ fun A => 1 - Z A / Z (A.erase v) := by
  refine (MPos.sum (s := {S ∈ Λ.powerset | v ∈ S}) fun S _ =>
    (MPos.subset S).mul (.smul (h.nonneg S) (ih S).erase)).congr fun A hA => ?_
  --> A : Finset V;  hA : A ⊆ Λ
  --> ⊢ 1 - Z A / Z (A.erase v) = ∑ i ∈ Λ.powerset with v ∈ i, ind (i ⊆ A) * (p i * (Z (A.erase v \ i) / Z (A.erase v)))
  rw [h.one_sub_ratio]
  --> ⊢ ∑ S ∈ A.powerset with v ∈ S, p S * (Z (A \ S) / Z (A.erase v)) = …
  refine sum_subset_zero_on_sdiff (filter_subset_filter _ (powerset_mono.2 hA)) (fun S hS => ?_) fun S hS => ?_
  --> S : Finset V;  hS : S ∈ {S ∈ Λ.powerset | v ∈ S} \ {S ∈ A.powerset | v ∈ S}
  --> ⊢ ind (S ⊆ A) * (p S * (Z (A.erase v \ S) / Z (A.erase v))) = 0
  · rw [ind_neg (by grind), zero_mul]
  --> S : Finset V;  hS : S ∈ {S ∈ A.powerset | v ∈ S}
  --> ⊢ p S * (Z (A \ S) / Z (A.erase v)) = ind (S ⊆ A) * (p S * (Z (A.erase v \ S) / Z (A.erase v)))
  · rw [ind_pos (by grind), one_mul, show A.erase v \ S = A \ S by grind]

#pace Base.Shearer.mpos_pop_aux
/-- `Z (A \ T) / Z A` is a sum of nonnegative weights (of heaps) over supports inside `A`. -/
theorem mpos_ratio (Λ T : Finset V) : MPos Λ fun A => Z (A \ T) / Z A := by
  induction Λ using Finset.strongInduction generalizing T with
  | H Λ ih =>
    --> ih : ∀ t ⊂ Λ, ∀ (T : Finset V), MPos t fun A => Z (A \ T) / Z A
    have one (v : V) : MPos Λ fun A => Z (A.erase v) / Z A := by
      by_cases hv : v ∈ Λ
      --> hv : v ∈ Λ
      · exact ((h.mpos_pop_aux (ih _ (erase_ssubset hv))).inv
          (sub_lt_self _ (div_pos (h.pos _) (h.pos _)))).congr fun A _ => by simp
      --> hv : v ∉ Λ
      · exact MPos.one.congr fun A hA => by rw [erase_eq_of_notMem fun h => hv (hA h), div_self (h.pos _).ne']
    induction T using Finset.induction with
    --> ⊢ MPos Λ fun A => Z (A \ ∅) / Z A
    | empty => exact MPos.one.congr fun A _ => by rw [sdiff_empty, div_self (h.pos _).ne']
    | insert v T _ ihT =>
      --> v : V;  a✝ : v ∉ T;  ihT : MPos Λ fun A => Z (A \ T) / Z A
      --> ⊢ MPos Λ fun A => Z (A \ insert v T) / Z A
      refine ((((one v).anti (sdiff_subset (t := T))).sdiff).mul ihT).congr fun A _ => ?_
      --> A : Finset V;  x✝ : A ⊆ Λ
      --> ⊢ Z (A \ insert v T) / Z A = Z ((A \ T).erase v) / Z (A \ T) * (Z (A \ T) / Z A)
      rw [div_mul_div_cancel₀ (h.pos _).ne', sdiff_insert]

#pace Base.Shearer.mpos_ratio
theorem mpos_pop (Λ : Finset V) (v : V) : MPos Λ fun A => 1 - Z A / Z (A.erase v) :=
  h.mpos_pop_aux (h.mpos_ratio _)

#pace Base.Shearer.mpos_pop
theorem mpos_log_ratio (Λ : Finset V) (v : V) : MPos Λ fun A => Real.log (Z (A.erase v)) - Real.log (Z A) :=
  ((h.mpos_pop Λ v).log (sub_lt_self _ (div_pos (h.pos _) (h.pos _)))).congr fun A _ => by
    --> ⊢ Real.log (Z (A.erase v)) - Real.log (Z A) = -Real.log (1 - (1 - Z A / Z (A.erase v)))
    rw [sub_sub_cancel, Real.log_div (h.pos _).ne' (h.pos _).ne', neg_sub]

#pace Base.Shearer.mpos_log_ratio
theorem mpos_log (Λ : Finset V) : MPos Λ fun A => -Real.log (Z A) := by
  induction Λ using Finset.induction with
  --> ⊢ MPos ∅ fun A => -Real.log (Z A)
  | empty => simp [MPos, h.empty]
  | insert v Λ hv ih =>
    --> v : V;  hv : v ∉ Λ;  ih : MPos Λ fun A => -Real.log (Z A)
    --> ⊢ MPos (insert v Λ) fun A => -Real.log (Z A)
    rw [← erase_insert hv] at ih
    --> ih : MPos ((insert v Λ).erase v) fun A => -Real.log (Z A)
    exact (ih.erase.add (h.mpos_log_ratio _ v)).congr fun _ _ => by ring

#pace Base.Shearer.mpos_log
theorem ratio_mono (hAB : A ⊆ B) (T : Finset V) : Z (A \ T) / Z A ≤ Z (B \ T) / Z B :=
  (h.mpos_ratio B T).le hAB

#pace Base.Shearer.ratio_mono
theorem ratio_erase_mono (hAB : A ⊆ B) (v : V) : Z (A.erase v) / Z A ≤ Z (B.erase v) / Z B := by
  simpa only [erase_eq] using h.ratio_mono hAB {v}

#pace Base.Shearer.ratio_erase_mono
theorem anti (hAB : A ⊆ B) : Z B ≤ Z A :=
  (Real.log_le_log_iff (h.pos _) (h.pos _)).1 (neg_le_neg_iff.1 ((h.mpos_log B).le hAB))

#pace Base.Shearer.anti
theorem le_one (A : Finset V) : Z A ≤ 1 := h.empty ▸ h.anti (empty_subset A)

#pace Base.Shearer.le_one
theorem submodular (A B : Finset V) : Z (A ∩ B) * Z (A ∪ B) ≤ Z A * Z B := by
  have := h.ratio_mono (subset_union_right (s₁ := A) (s₂ := B)) (B \ A)
  --> this : Z (B \ (B \ A)) / Z B ≤ Z ((A ∪ B) \ (B \ A)) / Z (A ∪ B)
  rwa [div_le_div_iff₀ (h.pos _) (h.pos _), show B \ (B \ A) = A ∩ B by grind,
    show (A ∪ B) \ (B \ A) = A by grind] at this

#pace Base.Shearer.submodular
end Shearer
end Base

end

section -- Base.Conn


/-! The probability `conn G R W` that all of `W` reaches the roots `R ⊆ W` inside `W`. It is the same for
bond percolation, independent arcs and random orientations, and so is the law of the set that reaches `R`. -/
namespace Base
open Finset
variable {V ι : Type*} {r r' : V → V → Prop} {R R' T W : Finset V}

/-- No arc enters `T` from the rest of `W`. -/
def Sealed (r : V → V → Prop) (W T : Finset V) : Prop := ∀ x ∈ W, ∀ y ∈ T, r x y → x ∈ T

/-- Every site of `W` reaches `R` inside `W`. -/
def Conn (r : V → V → Prop) (R W : Finset V) : Prop := ∀ T, R ⊆ T → T ⊆ W → Sealed r W T → W ⊆ T

open Classical in
/-- The sites that reach `R` inside `W`. -/
noncomputable def reach (r : V → V → Prop) (R W : Finset V) : Finset V :=
  {x ∈ W | ∃ y ∈ R, Relation.ReflTransGen (fun a b => a ∈ W ∧ r a b) x y}

theorem mem_reach {x : V} :
    x ∈ reach r R W ↔ x ∈ W ∧ ∃ y ∈ R, Relation.ReflTransGen (fun a b => a ∈ W ∧ r a b) x y := by simp [reach]
#pace Base.mem_reach
theorem reach_subset : reach r R W ⊆ W := fun _ h => (mem_reach.1 h).1
#pace Base.reach_subset
theorem subset_reach (h : R ⊆ W) : R ⊆ reach r R W := fun x hx => mem_reach.2 ⟨h hx, x, hx, .refl⟩
#pace Base.subset_reach
theorem sealed_reach : Sealed r W (reach r R W) := fun _ hx _ hy h =>
  let ⟨_, z, hz, p⟩ := mem_reach.1 hy
  mem_reach.2 ⟨hx, z, hz, .head ⟨hx, h⟩ p⟩
#pace Base.sealed_reach
theorem Sealed.reach_subset (h : Sealed r W T) (hR : R ⊆ T) : reach r R W ⊆ T := by
  intro x hx
  --> x : V;  hx : x ∈ reach r R W  ⊢ x ∈ T
  obtain ⟨-, z, hz, p⟩ := mem_reach.1 hx
  --> z : V;  hz : z ∈ R;  p : Relation.ReflTransGen (fun a b => a ∈ W ∧ r a b) x z
  clear hx
  induction p using Relation.ReflTransGen.head_induction_on with
  --> ⊢ z ∈ T
  | refl => exact hR hz
  --> a : a✝ ∈ W ∧ r a✝ c✝;  h✝ : Relation.ReflTransGen (fun a b => a ∈ W ∧ r a b) c✝ z;  ih : c✝ ∈ T
  --> ⊢ a✝ ∈ T
  | head a _ ih => exact h _ a.1 _ ih a.2

#pace Base.Sealed.reach_subset
theorem reach_eq_iff (hR : R ⊆ T) (hT : T ⊆ W) : reach r R W = T ↔ Conn r R T ∧ Sealed r W T := by
  constructor
  --> ⊢ reach r R W = T → Conn r R T ∧ Sealed r W T
  · rintro rfl
    --> hR : R ⊆ reach r R W;  hT : reach r R W ⊆ W  ⊢ Conn r R (reach r R W) ∧ Sealed r W (reach r R W)
    exact ⟨fun U h1 h2 h3 => Sealed.reach_subset (fun x hx y hy h => h3 x (sealed_reach x hx y (h2 hy) h) y hy h) h1,
      sealed_reach⟩
  --> ⊢ Conn r R T ∧ Sealed r W T → reach r R W = T
  · rintro ⟨h1, h2⟩
    --> h1 : Conn r R T;  h2 : Sealed r W T
    exact (h2.reach_subset hR).antisymm
      (h1 _ (subset_reach (hR.trans hT)) (h2.reach_subset hR) fun x hx => sealed_reach x (hT hx))

#pace Base.reach_eq_iff
theorem conn_iff_reach (h : R ⊆ W) : Conn r R W ↔ reach r R W = W := by
  rw [reach_eq_iff h Subset.rfl, and_iff_left]; /-> ⊢ Sealed r W W -/ exact fun _ h _ _ _ => h

#pace Base.conn_iff_reach
theorem Conn.mono (h : Conn r R W) (hR : R ⊆ R') (hr : ∀ x ∈ W, x ∉ R' → ∀ y ∈ W, r x y → r' x y) : Conn r' R' W :=
  fun T h1 h2 h3 => h T (hR.trans h1) h2 fun x hx y hy a =>
    (em (x ∈ R')).elim (h1 ·) fun n => h3 x hx y hy (hr x hx n y (h2 hy) a)

#pace Base.Conn.mono
theorem conn_congr (hr : ∀ x ∈ W, x ∉ R → ∀ y ∈ W, r x y ↔ r' x y) : Conn r R W ↔ Conn r' R W :=
  ⟨(·.mono Subset.rfl (by grind)), (·.mono Subset.rfl (by grind))⟩

#pace Base.conn_congr
namespace Model
def arc (M : Model V ι) (G : SimpleGraph V) (ω : Finset ι) (x y : V) : Prop :=
  G.Adj x y ∧ (M.coin x y ∈ ω ↔ M.sgn x y)

/-- `E` has the coins of all arcs from `W \ R` to `W`. -/
def Covers (M : Model V ι) (G : SimpleGraph V) (E : Finset ι) (R W : Finset V) : Prop :=
  ∀ x ∈ W, x ∉ R → ∀ y ∈ W, G.Adj x y → M.coin x y ∈ E
end Model

variable [DecidableEq V] (G : SimpleGraph V) [DecidableRel G.Adj]

theorem conn_eq (R W : Finset V) :
    conn G R W = 1 - ∑ T ∈ Ico R W, conn G R T * 2⁻¹ ^ #(G.interedges (W \ T) T) := by
  rw [conn, ← sum_attach (Ico R W)]

#pace Base.conn_eq
variable {G} [DecidableEq ι] {M : Model V ι} {E : Finset ι}

theorem Model.Covers.split (hE : M.Covers G E R W) (hR : R ⊆ T) (hT : T ⊆ W) :
    ∃ F, M.Covers G F R T ∧ pr E (fun ω => reach (M.arc G ω) R W = T)
      = pr F (fun ω => Conn (M.arc G ω) R T) * 2⁻¹ ^ #(G.interedges (W \ T) T) := by
  classical
  set X := G.interedges (W \ T) T
  --> ⊢ ∃ F, M.Covers G F R T ∧ … = … * 2⁻¹ ^ #X
  have hX (e : V × V) : e ∈ X ↔ (e.1 ∈ W ∧ e.1 ∉ T) ∧ e.2 ∈ T ∧ G.Adj e.1 e.2 := by
    simp [X, G.mem_interedges_iff]
  let c (e : V × V) := M.coin e.1 e.2
  have inj : Set.InjOn c X := fun a ha b hb h => by
    --> a : V × V;  ha : a ∈ ↑X;  b : V × V;  hb : b ∈ ↑X;  h : c a = c b  ⊢ a = b
    have := M.inj h; rw [mem_coe, hX] at ha hb; /-> ha : (a.1 ∈ W ∧ a.1 ∉ T) ∧ a.2 ∈ T ∧ G.Adj a.1 a.2;  hb : (b.1 ∈ W ∧ b.1 ∉ T) ∧ b.2 ∈ T ∧ G.Adj b.1 b.2;  this : a.1 = b.1 ∧ a.2 = b.2 ∨ a.1 = b.2 ∧ a.2 = b.1 -/ grind
  have out : ∀ x ∈ T, ∀ y ∈ T, M.coin x y ∉ X.image c := fun x hx y hy h => by
    --> x : V;  hx : x ∈ T;  y : V;  hy : y ∈ T;  h : M.coin x y ∈ image c X  ⊢ False
    obtain ⟨e, he, h⟩ := mem_image.1 h
    --> e : V × V;  he : e ∈ X;  h : c e = M.coin x y
    have := M.inj h; rw [hX] at he; /-> he : (e.1 ∈ W ∧ e.1 ∉ T) ∧ e.2 ∈ T ∧ G.Adj e.1 e.2;  this : e.1 = x ∧ e.2 = y ∨ e.1 = y ∧ e.2 = x -/ grind
  refine ⟨E \ X.image c, fun x hx n y hy a => mem_sdiff.2 ⟨hE x (hT hx) n y (hT hy) a, out x hx y hy⟩, ?_⟩
  --> ⊢ (pr E fun ω => reach (M.arc G ω) R W = T) = (pr (E \ image c X) fun ω => Conn (M.arc G ω) R T) * 2⁻¹ ^ #X
  rw [← card_image_of_injOn inj, ← pr_single (image_subset_image (filter_subset (fun e => ¬M.sgn e.1 e.2) X))]
  --> ⊢ … = … * pr (image c X) fun x => x = image c ({e ∈ X | ¬M.sgn e.1 e.2})
  refine pr_indep sdiff_subset (image_subset_iff.2 fun e he => ?_) sdiff_disjoint fun ω hω => ?_
  --> e : V × V;  he : e ∈ X  ⊢ c e ∈ E
  · rw [hX] at he; /-> he : (e.1 ∈ W ∧ e.1 ∉ T) ∧ e.2 ∈ T ∧ G.Adj e.1 e.2 -/ exact hE _ he.1.1 (fun h => he.1.2 (hR h)) _ (hT he.2.1) he.2.2
  --> ω : Finset ι;  hω : ω ⊆ E
  --> ⊢ reach (M.arc G ω) R W = T ↔ Conn (M.arc G (ω ∩ (E \ image c X))) R T ∧ ω ∩ image c X = image c ({e ∈ X | ¬M.sgn e.1 e.2})
  rw [reach_eq_iff hR hT]
  --> ⊢ Conn (M.arc G ω) R T ∧ Sealed (M.arc G ω) W T ↔ …
  refine and_congr (conn_congr fun x hx _ y hy => ?_) ?_
  --> x : V;  hx : x ∈ T;  x✝ : x ∉ R;  y : V;  hy : y ∈ T
  --> ⊢ M.arc G ω x y ↔ M.arc G (ω ∩ (E \ image c X)) x y
  · simp only [arc, mem_inter, mem_sdiff, out x hx y hy, not_false_eq_true, and_true, and_iff_left_of_imp (@hω _)]
  --> ⊢ Sealed (M.arc G ω) W T ↔ ω ∩ image c X = image c ({e ∈ X | ¬M.sgn e.1 e.2})
  trans ∀ e ∈ X, (c e ∈ ω ↔ ¬M.sgn e.1 e.2)
  --> ⊢ Sealed (M.arc G ω) W T ↔ ∀ e ∈ X, c e ∈ ω ↔ ¬M.sgn e.1 e.2
  · simp only [Sealed, arc, hX, Prod.forall, c]; clear * -; /-> ⊢ (∀ x ∈ W, ∀ y ∈ T, G.Adj x y ∧ (M.coin x y ∈ ω ↔ M.sgn x y) → x ∈ T) ↔ ∀ (a b : V), (a ∈ W ∧ a ∉ T) ∧ b ∈ T ∧ G.Adj a b → (M.coin a b ∈ ω ↔ ¬M.sgn a b) -/ grind
  --> ⊢ (∀ e ∈ X, c e ∈ ω ↔ ¬M.sgn e.1 e.2) ↔ ω ∩ image c X = image c ({e ∈ X | ¬M.sgn e.1 e.2})
  rw [← filter_inj', inter_comm, ← filter_mem_eq_inter, filter_image,
    image_eq_image_iff_of_injOn inj (filter_subset _ _) (filter_subset _ _)]

#pace Base.Model.Covers.split
omit [DecidableEq ι] in
theorem avg_reach_eq (h : R ⊆ W) (r : Finset ι → V → V → Prop) (f : Finset V → ℝ) :
    avg E (fun ω => f (reach (r ω) R W)) = ∑ T ∈ Icc R W, pr E (fun ω => reach (r ω) R W = T) * f T := by
  simp only [pr, ← avg_mul_right, ← avg_sum]
  --> ⊢ (avg E fun ω => f (reach (r ω) R W)) = avg E fun ω => ∑ i ∈ Icc R W, ind (reach (r ω) R W = i) * f i
  exact avg_congr fun ω _ => by simp [ind_eq_ite, subset_reach h, reach_subset]

#pace Base.avg_reach_eq
theorem Model.Covers.pr_conn (hE : M.Covers G E R W) (h : R ⊆ W) :
    pr E (fun ω => Conn (M.arc G ω) R W) = conn G R W := by
  induction W using Finset.strongInduction generalizing E with
  | H W ih =>
    --> ih : ∀ t ⊂ W, ∀ {E : Finset ι}, M.Covers G E R t → R ⊆ t → (pr E fun ω => Conn (M.arc G ω) R t) = conn G R t
    have := avg_reach_eq (E := E) h (M.arc G) fun _ => 1
    --> this : (avg E fun ω => 1) = ∑ T ∈ Icc R W, (pr E fun ω => reach (M.arc G ω) R W = T) * 1
    simp only [avg_const, mul_one, Icc_eq_cons_Ico h, sum_cons, ← conn_iff_reach h] at this
    --> this : 1 = (pr E fun ω => Conn (M.arc G ω) R W) + ∑ x ∈ Ico R W, pr E fun ω => reach (M.arc G ω) R W = x
    rw [conn_eq, eq_sub_iff_add_eq, this]
    --> ⊢ … + ∑ T ∈ Ico R W, conn G R T * 2⁻¹ ^ #(G.interedges (W \ T) T) = (pr E fun ω => Conn (M.arc G ω) R W) + ∑ x ∈ Ico R W, pr E fun ω => reach (M.arc G ω) R W = x
    refine congrArg _ (sum_congr rfl fun T hT => ?_)
    --> T : Finset V;  hT : T ∈ Ico R W
    --> ⊢ conn G R T * 2⁻¹ ^ #(G.interedges (W \ T) T) = pr E fun ω => reach (M.arc G ω) R W = T
    rw [mem_Ico] at hT
    --> hT : R ⊆ T ∧ T ⊂ W
    obtain ⟨F, hF, e⟩ := hE.split hT.1 hT.2.le
    --> F : Finset ι;  hF : M.Covers G F R T
    --> e : (pr E fun ω => reach (M.arc G ω) R W = T) = (pr F fun ω => Conn (M.arc G ω) R T) * 2⁻¹ ^ #(G.interedges (W \ T) T)
    rw [e, ih T hT.2 hF hT.1]

#pace Base.Model.Covers.pr_conn
theorem conn_eq_pr (h : R ⊆ W) : conn G R W = pr (W ×ˢ W) fun ω => Conn (fun x y => G.Adj x y ∧ (x, y) ∈ ω) R W := by
  rw [← Model.Covers.pr_conn (M := .directed) (E := W ×ˢ W) (fun x hx _ y hy _ => mk_mem_product hx hy) h]
  --> ⊢ (pr (W ×ˢ W) fun ω => Conn (Model.directed.arc G ω) R W) = …
  unfold Model.arc; /-> ⊢ (pr (W ×ˢ W) fun ω => Conn (fun x y => G.Adj x y ∧ (Model.directed.coin x y ∈ ω ↔ Model.directed.sgn x y)) R W) = … -/ simp

#pace Base.conn_eq_pr
theorem conn_nonneg (h : R ⊆ W) : 0 ≤ conn G R W := conn_eq_pr (G := G) h ▸ pr_nonneg _ _

#pace Base.conn_nonneg
@[simp] theorem conn_self : conn G W W = 1 := by simp [conn_eq G W W]

#pace Base.conn_self
theorem conn_mono (h : R ⊆ R') (h' : R' ⊆ W) : conn G R W ≤ conn G R' W := by
  rw [conn_eq_pr h', conn_eq_pr (h.trans h')]
  --> ⊢ (pr (W ×ˢ W) fun ω => Conn (fun x y => G.Adj x y ∧ (x, y) ∈ ω) R W) ≤ pr (W ×ˢ W) fun ω => Conn (fun x y => G.Adj x y ∧ (x, y) ∈ ω) R' W
  exact pr_mono fun ω _ c => c.mono h fun _ _ _ _ _ => id

#pace Base.conn_mono
theorem conn_insert_le {u v : V} (h : insert v R ⊆ W) (hu : u ∈ R) (a : G.Adj v u) :
    conn G (insert v R) W ≤ 2 * conn G R W := by
  obtain ⟨hv, hR⟩ := insert_subset_iff.1 h
  --> hv : v ∈ W;  hR : R ⊆ W
  have h1 := pr_harris (W ×ˢ W) (P := fun ω => Conn (fun x y => G.Adj x y ∧ (x, y) ∈ ω) (insert v R) W)
    (Q := ((v, u) ∈ ·)) (fun _ _ h c => c.mono Subset.rfl fun _ _ _ _ _ a => ⟨a.1, h a.2⟩) fun _ _ h m => h m
  --> h1 : ((pr (W ×ˢ W) fun ω => Conn (fun x y => G.Adj x y ∧ (x, y) ∈ ω) (insert v R) W) * pr (W ×ˢ W) fun x => (v, u) ∈ x) ≤ pr (W ×ˢ W) fun ω => Conn (fun x y => G.Adj x y ∧ (x, y) ∈ ω) (insert v R) W ∧ (v, u) ∈ ω
  rw [← conn_eq_pr h, pr_erase (mk_mem_product hv (hR hu)), pr_eq_zero (by grind), pr_eq_one (by simp)] at h1
  --> h1 : conn G (insert v R) W * ((0 + 1) / 2) ≤ …
  have := h1.trans ((pr_mono fun ω _ c T h1 h2 h3 =>
    c.1 T (insert_subset (h3 v hv u (h1 hu) ⟨a, c.2⟩) h1) h2 h3).trans_eq (conn_eq_pr (G := G) hR).symm)
  --> this : conn G (insert v R) W * ((0 + 1) / 2) ≤ conn G R W
  linarith

#pace Base.conn_insert_le
/-- Each extra root gains at most a factor 2, if the graph joins it to the old roots. -/
theorem conn_le_pow (h : R ⊆ R') (h' : R' ⊆ W) (c : Conn G.Adj R R') :
    conn G R' W ≤ 2 ^ #(R' \ R) * conn G R W := by
  induction hn : #(R' \ R) generalizing R with
  --> hn : #(R' \ R) = 0  ⊢ conn G R' W ≤ 2 ^ 0 * conn G R W
  | zero => rw [h.antisymm (by simpa using hn)]; /-> ⊢ conn G R' W ≤ 2 ^ 0 * conn G R' W -/ simp
  | succ n ih =>
    --> n : ℕ
    --> ih : ∀ {R : Finset V}, R ⊆ R' → Conn G.Adj R R' → #(R' \ R) = n → conn G R' W ≤ 2 ^ n * conn G R W
    --> hn : #(R' \ R) = n + 1  ⊢ conn G R' W ≤ 2 ^ (n + 1) * conn G R W
    have : ¬Sealed G.Adj R' R := fun s => by simp [sdiff_eq_empty_iff_subset.2 (c R Subset.rfl h s)] at hn
    simp only [Sealed, not_forall] at this
    --> this : ∃ x, ∃ (_ : x ∈ R'), ∃ x_1, ∃ (_ : x_1 ∈ R) (_ : G.Adj x x_1), x ∉ R
    obtain ⟨v, hv, u, hu, a, hvR⟩ := this
    --> v : V;  hv : v ∈ R';  u : V;  hu : u ∈ R;  a : G.Adj v u;  hvR : v ∉ R
    have hs := insert_subset hv h
    --> hs : insert v R ⊆ R'
    grw [ih hs (c.mono (subset_insert _ _) fun _ _ _ _ _ => id) (by simp [sdiff_insert, hv, hvR, hn]),
      conn_insert_le (hs.trans h') hu a, pow_succ, mul_assoc]

#pace Base.conn_le_pow
theorem conn_of_height (h : V → ℕ) (hh : ∀ x ∈ W, x ∉ R → ∃ y ∈ W, r x y ∧ h y < h x) : Conn r R W := by
  intro T h1 h2 h3 x hx
  --> T : Finset V;  h1 : R ⊆ T;  h2 : T ⊆ W;  h3 : Sealed r W T;  x : V;  hx : x ∈ W  ⊢ x ∈ T
  induction hn : h x using Nat.strong_induction_on generalizing x with
  | _ n ih =>
    --> n : ℕ;  ih : ∀ m < n, ∀ ⦃x : V⦄, x ∈ W → h x = m → x ∈ T;  hn : h x = n
    by_cases m : x ∈ R
    --> m : x ∈ R
    · exact h1 m
    --> m : x ∉ R
    obtain ⟨y, hy, a, lt⟩ := hh x hx m
    --> y : V;  hy : y ∈ W;  a : r x y;  lt : h y < h x
    exact h3 x hx y (ih _ (hn ▸ lt) hy rfl) a

#pace Base.conn_of_height
theorem connected_iff_conn (H : SimpleGraph V) {o : V} (ho : o ∈ W) :
    (H.comap (Subtype.val : W → V)).Connected ↔ Conn H.Adj {o} W := by
  classical
  constructor
  --> ⊢ (SimpleGraph.comap Subtype.val H).Connected → Conn H.Adj {o} W
  · intro c T h1 _ h3 x hx
    --> c : (SimpleGraph.comap Subtype.val H).Connected;  T : Finset V;  h1 : {o} ⊆ T;  a✝ : T ⊆ W
    --> h3 : Sealed H.Adj W T;  x : V;  hx : x ∈ W  ⊢ x ∈ T
    suffices ∀ a b : W, (H.comap Subtype.val).Walk a b → b.1 ∈ T → a.1 ∈ T from
      (c.preconnected ⟨x, hx⟩ ⟨o, ho⟩).elim fun p => this _ _ p (by simpa using h1)
    --> ⊢ ∀ (a b : ↥W) (a_1 : (SimpleGraph.comap Subtype.val H).Walk a b), ↑b ∈ T → ↑a ∈ T
    intro a b p hb
    --> a b : ↥W;  p : (SimpleGraph.comap Subtype.val H).Walk a b;  hb : ↑b ∈ T
    induction p with
    --> hb : ↑u✝ ∈ T  ⊢ ↑u✝ ∈ T
    | nil => exact hb
    --> a : (SimpleGraph.comap Subtype.val H).Adj u✝ v✝;  p✝ : (SimpleGraph.comap Subtype.val H).Walk v✝ w✝
    --> ih : ↑w✝ ∈ T → ↑v✝ ∈ T;  hb : ↑w✝ ∈ T  ⊢ ↑u✝ ∈ T
    | cons a _ ih => exact h3 _ (Subtype.prop _) _ (ih hb) a
  --> ⊢ Conn H.Adj {o} W → (SimpleGraph.comap Subtype.val H).Connected
  · intro c
    --> c : Conn H.Adj {o} W
    let _ (K : SimpleGraph W) : DecidableRel K.Reachable := Classical.decRel _
    have := c {x ∈ W | ∃ h, (H.comap (Subtype.val : W → V)).Reachable ⟨o, ho⟩ ⟨x, h⟩} (by simp [ho])
      (filter_subset _ _) fun x hx y hy a => by
        --> x : V;  hx : x ∈ W;  y : V
        --> hy : y ∈ {x ∈ W | ∃ (h : x ∈ W), (SimpleGraph.comap Subtype.val H).Reachable ⟨o, ho⟩ ⟨x, h⟩}
        --> a : H.Adj x y
        --> ⊢ x ∈ {x ∈ W | ∃ (h : x ∈ W), (SimpleGraph.comap Subtype.val H).Reachable ⟨o, ho⟩ ⟨x, h⟩}
        obtain ⟨_, _, p⟩ := mem_filter.1 hy
        --> left✝ w✝ : y ∈ W;  p : (SimpleGraph.comap Subtype.val H).Reachable ⟨o, ho⟩ ⟨y, w✝⟩
        exact mem_filter.2 ⟨hx, hx, p.trans (SimpleGraph.Adj.reachable a.symm)⟩
    --> this : W ⊆ {x ∈ W | ∃ (h : x ∈ W), (SimpleGraph.comap Subtype.val H).Reachable ⟨o, ho⟩ ⟨x, h⟩}
    exact (SimpleGraph.connected_iff_exists_forall_reachable _).2 ⟨⟨o, ho⟩, fun x => (mem_filter.1 (this x.2)).2.2⟩

#pace Base.connected_iff_conn
/-- The number of connected spanning subgraphs of `G[W]`, whose edges are `E`. -/
theorem card_connected {o : V} (ho : o ∈ W) {E : Finset (Sym2 V)}
    (hE : ∀ x y, s(x, y) ∈ E ↔ x ∈ W ∧ y ∈ W ∧ G.Adj x y) :
    (Nat.card {H : SimpleGraph W // H ≤ G.comap Subtype.val ∧ H.Connected} : ℝ) = 2 ^ #E * conn G {o} W := by
  classical
  rw [← Model.Covers.pr_conn (M := .bond) (E := E) (fun x hx _ y hy a => (hE x y).2 ⟨hx, hy, a⟩) (by simpa),
    pr_eq_card, mul_div_cancel₀ _ (by positivity), ← Nat.card_eq_finsetCard, Nat.cast_inj]
  --> ⊢ Nat.card … = Nat.card ↥({ω ∈ E.powerset | Conn (Model.bond.arc G ω) {o} W})
  have adj {ω : Finset (Sym2 V)} (hω : ω ⊆ E) {x y} (h : s(x, y) ∈ ω) := (hE x y).1 (hω h)
  --> adj : ∀ {ω : Finset (Sym2 V)}, ω ⊆ E → ∀ {x y : V}, s(x, y) ∈ ω → x ∈ W ∧ y ∈ W ∧ G.Adj x y
  have key {ω : Finset (Sym2 V)} (hω : ω ⊆ E) (x y) : (SimpleGraph.fromEdgeSet ↑ω).Adj x y ↔ s(x, y) ∈ ω :=
    and_iff_left_of_imp fun h => (adj hω h).2.2.ne
  let g (ω : Finset (Sym2 V)) : SimpleGraph W := (SimpleGraph.fromEdgeSet ↑ω).comap Subtype.val
  have hc {ω} (hω : ω ⊆ E) : (g ω).Connected ↔ Conn (Model.bond.arc G ω) {o} W :=
    (connected_iff_conn _ ho).trans (conn_congr fun x _ _ y _ => by
      --> ω : Finset (Sym2 V);  hω : ω ⊆ E;  x : V;  x✝² : x ∈ W;  x✝¹ : x ∉ {o};  y : V;  x✝ : y ∈ W
      --> ⊢ (SimpleGraph.fromEdgeSet ↑ω).Adj x y ↔ Model.bond.arc G ω x y
      rw [key hω]; /-> ⊢ s(x, y) ∈ ω ↔ Model.bond.arc G ω x y -/ simpa [Model.arc] using fun h => (adj hω h).2.2)
  refine (Nat.card_congr (Set.BijOn.equiv (s := (({ω ∈ E.powerset | Conn (Model.bond.arc G ω) {o} W} : Finset _) : Set _))
    (t := {H | H ≤ G.comap Subtype.val ∧ H.Connected}) g ⟨?_, ?_, ?_⟩)).symm
  --> ⊢ Set.MapsTo g ↑… {H | H ≤ SimpleGraph.comap Subtype.val G ∧ H.Connected}
  all_goals simp only [coe_filter, mem_powerset]
  --> ⊢ Set.MapsTo g {x | x ⊆ E ∧ Conn (Model.bond.arc G x) {o} W} …
  · exact fun ω h => ⟨fun x y a => (adj h.1 a.1).2.2, (hc h.1).2 h.2⟩
  --> ⊢ Set.InjOn g {x | x ⊆ E ∧ Conn (Model.bond.arc G x) {o} W}
  · have {a b} (ha : a ⊆ E) (e : g a = g b) : a ⊆ b := by
      rintro ⟨x, y⟩ h
      --> x✝ : Sym2 V;  x y : V;  h : Quot.mk (Sym2.Rel V) (x, y) ∈ a  ⊢ Quot.mk (Sym2.Rel V) (x, y) ∈ b
      have : (g a).Adj ⟨x, (adj ha h).1⟩ ⟨y, (adj ha h).2.1⟩ := (key ha x y).2 h
      exact (e ▸ this).1
    exact fun a ha b hb e => (this ha.1 e).antisymm (this hb.1 e.symm)
  --> ⊢ Set.SurjOn g {x | x ⊆ E ∧ Conn (Model.bond.arc G x) {o} W} …
  · intro H hH
    --> H : SimpleGraph ↥W;  hH : H ∈ {H | H ≤ SimpleGraph.comap Subtype.val G ∧ H.Connected}
    --> ⊢ H ∈ g '' {x | x ⊆ E ∧ Conn (Model.bond.arc G x) {o} W}
    have s := filter_subset (· ∈ (H.map (Function.Embedding.subtype _)).edgeSet) E
    --> s : {x ∈ E | x ∈ (SimpleGraph.map (⇑(Function.Embedding.subtype fun x => x ∈ W)) H).edgeSet} ⊆ E
    have : g {e ∈ E | e ∈ (H.map (Function.Embedding.subtype _)).edgeSet} = H := by
      ext x y
      --> x y : ↥W  ⊢ (g …).Adj x y ↔ H.Adj x y
      refine (key s x y).trans (mem_filter.trans ((and_congr_right' (SimpleGraph.map_adj_apply (G := H)
        (f := Function.Embedding.subtype _))).trans (and_iff_right_of_imp fun a => ?_)))
      --> a : H.Adj x y  ⊢ s(↑x, ↑y) ∈ E
      exact (hE _ _).2 ⟨x.2, y.2, hH.1 a⟩
    --> this : g ({e ∈ E | e ∈ (SimpleGraph.map (⇑(Function.Embedding.subtype fun x => x ∈ W)) H).edgeSet}) = H
    exact ⟨_, ⟨s, (hc s).1 (by rw [this]; exact hH.2)⟩, this⟩

#pace Base.card_connected
end Base

end

section -- Base.Z



/-! The directed model on a locally finite graph: `ω` is the set of open arcs.
`Z G A` is the probability that every site of `A` has an open path out of `A`, and `piece G S` the
probability that `S` is a sink component. `phi G B ≥ 0` is the weight of the clusters with support `B`. -/
namespace Base
open Finset
variable {V V' : Type*} {ω ω' E : Finset (V × V)} {A B I S T W : Finset V}

/-- `S` is closed and strongly connected. -/
def Sink (ω : Finset (V × V)) (S : Finset V) : Prop := Minimal (fun T => T.Nonempty ∧ Closed ω T) S
/-- `B` induces a connected graph (or is empty). -/
def IsConn (G : SimpleGraph V) (B : Finset V) : Prop :=
  ∀ P : V → Prop, (∀ a ∈ B, ∀ b ∈ B, G.Adj a b → P a → P b) → ∀ x ∈ B, ∀ y ∈ B, P x → P y

theorem Closed.anti (h : Closed ω' S) (hω : ω ⊆ ω') : Closed ω S := fun e he => h e (hω he)
#pace Base.Closed.anti
theorem good_mono (A : Finset V) : Monotone (Good · A) := fun _ _ h g S hS c => g S hS (c.anti h)
#pace Base.good_mono
theorem Good.anti (h : Good ω B) (hA : A ⊆ B) : Good ω A := fun S hS => h S (hS.trans hA)

#pace Base.Good.anti
theorem good_iff_sink : Good ω A ↔ ∀ S ⊆ A, ¬Sink ω S := by
  refine ⟨fun g S hS s => s.1.1.ne_empty (g S hS s.1.2), fun h S hS c => not_nonempty_iff_eq_empty.1 fun n => ?_⟩
  --> h : ∀ S ⊆ A, ¬Sink ω S;  S : Finset V;  hS : S ⊆ A;  c : Closed ω S;  n : S.Nonempty  ⊢ False
  obtain ⟨T, hT, m⟩ := exists_minimal_le_of_wellFoundedLT (fun T => T.Nonempty ∧ Closed ω T) S ⟨n, c⟩
  --> T : Finset V;  hT : T ⊆ S;  m : Minimal (fun T => T.Nonempty ∧ Closed ω T) T
  exact h T (Subset.trans hT hS) m

#pace Base.good_iff_sink
variable [DecidableEq V]

theorem Closed.inter (h : Closed ω S) (h' : Closed ω T) : Closed ω (S ∩ T) := by grind [Closed]
#pace Base.Closed.inter
theorem Sink.subset (h : Sink ω S) (c : Closed ω T) {v : V} (hS : v ∈ S) (hT : v ∈ T) : S ⊆ T :=
  Subset.trans (h.2 ⟨⟨v, mem_inter.2 ⟨hS, hT⟩⟩, h.1.2.inter c⟩ inter_subset_left) inter_subset_right

#pace Base.Sink.subset
theorem Sink.eq (h : Sink ω S) (h' : Sink ω T) {v : V} (hS : v ∈ S) (hT : v ∈ T) : S = T :=
  (h.subset h'.1.2 hS hT).antisymm (h'.subset h.1.2 hT hS)

#pace Base.Sink.eq
variable (G : SimpleGraph V) [G.LocallyFinite]

noncomputable def piece (S : Finset V) : ℝ := pr (arcs G S) (Sink · S)
noncomputable def nlZ (A : Finset V) : ℝ := -Real.log (Z G A)
noncomputable def phi (B : Finset V) : ℝ := mob (nlZ G) B

variable {G}

@[simp] theorem mem_arcs {e : V × V} : e ∈ arcs G A ↔ e.1 ∈ A ∧ G.Adj e.1 e.2 := by
  simp only [arcs, mem_biUnion, mem_product, mem_singleton, SimpleGraph.mem_neighborFinset]; /-> ⊢ (∃ a ∈ A, e.1 = a ∧ G.Adj a e.2) ↔ e.1 ∈ A ∧ G.Adj e.1 e.2 -/ grind
#pace Base.mem_arcs
theorem arcs_mono (h : A ⊆ B) : arcs G A ⊆ arcs G B := by intro e; simp only [mem_arcs]; /-> e : V × V  ⊢ e.1 ∈ A ∧ G.Adj e.1 e.2 → e.1 ∈ B ∧ G.Adj e.1 e.2 -/ grind
#pace Base.arcs_mono
theorem arcs_disjoint (h : Disjoint A B) : Disjoint (arcs G A) (arcs G B) := by
  simp only [disjoint_left, mem_arcs] at h ⊢; /-> h : ∀ ⦃a : V⦄, a ∈ A → a ∉ B  ⊢ ∀ ⦃a : V × V⦄, a.1 ∈ A ∧ G.Adj a.1 a.2 → ¬(a.1 ∈ B ∧ G.Adj a.1 a.2) -/ grind
#pace Base.arcs_disjoint
theorem card_arcs (A : Finset V) : #(arcs G A) = ∑ x ∈ A, G.degree x := by
  rw [arcs, card_biUnion fun x _ y _ h => disjoint_product.2 (.inl (disjoint_singleton.2 h))]; /-> ⊢ ∑ u ∈ A, #({u} ×ˢ G.neighborFinset u) = ∑ x ∈ A, G.degree x -/ simp

#pace Base.card_arcs
theorem closed_inter_arcs (hω : ω ⊆ arcs G B) (hS : S ⊆ A) : Closed (ω ∩ arcs G A) S ↔ Closed ω S :=
  ⟨fun c e he h => c e (mem_inter.2 ⟨he, mem_arcs.2 ⟨hS h, (mem_arcs.1 (hω he)).2⟩⟩) h,
    (·.anti inter_subset_left)⟩
#pace Base.closed_inter_arcs
theorem good_inter_arcs (hω : ω ⊆ arcs G B) : Good (ω ∩ arcs G A) A ↔ Good ω A :=
  forall₂_congr fun _ hS => by rw [closed_inter_arcs hω hS]
#pace Base.good_inter_arcs
theorem sink_inter_arcs (hω : ω ⊆ arcs G B) : Sink (ω ∩ arcs G S) S ↔ Sink ω S := by
  have := @closed_inter_arcs V ω S B
  --> this : ∀ {S_1 : Finset V} [inst : DecidableEq V] {G : SimpleGraph V} [inst_1 : G.LocallyFinite], ω ⊆ arcs G B → S_1 ⊆ S → (Closed (ω ∩ arcs G S) S_1 ↔ Closed ω S_1)
  simp only [Sink, Minimal]; /-> ⊢ ((S.Nonempty ∧ Closed (ω ∩ arcs G S) S) ∧ ∀ ⦃y : Finset V⦄, y.Nonempty ∧ Closed (ω ∩ arcs G S) y → y ⊆ S → S ⊆ y) ↔ (S.Nonempty ∧ Closed ω S) ∧ ∀ ⦃y : Finset V⦄, y.Nonempty ∧ Closed ω y → y ⊆ S → S ⊆ y -/ grind

#pace Base.sink_inter_arcs
theorem pr_good (h : A ⊆ B) : pr (arcs G B) (Good · A) = Z G A :=
  pr_restrict (arcs_mono h) fun _ hω => (good_inter_arcs hω).symm
#pace Base.pr_good
theorem pr_sink_good (hS : S ⊆ B) (hA : A ⊆ B) (h : Disjoint S A) :
    pr (arcs G B) (fun ω => Sink ω S ∧ Good ω A) = piece G S * Z G A :=
  pr_indep (arcs_mono hS) (arcs_mono hA) (arcs_disjoint h) fun _ hω => by
    --> ⊢ Sink x✝ S ∧ Good x✝ A ↔ Sink (x✝ ∩ arcs G S) S ∧ Good (x✝ ∩ arcs G A) A
    rw [sink_inter_arcs hω, good_inter_arcs hω]

#pace Base.pr_sink_good
theorem Sink.good_erase (s : Sink ω S) {v : V} (hv : v ∈ S) : Good ω (A.erase v) ↔ Good ω (A \ S) :=
  ⟨(·.anti (by grind)), fun g T hT c => g T (fun x hx => mem_sdiff.2
    ⟨mem_of_mem_erase (hT hx), fun h => notMem_erase v A (hT (s.subset c h hx hv))⟩) c⟩

#pace Base.Sink.good_erase
theorem Z_step (A : Finset V) (v : V) :
    Z G (A.erase v) = Z G A + ∑ S ∈ A.powerset with v ∈ S, piece G S * Z G (A \ S) := by
  rw [← pr_good (erase_subset v A), pr_split _ _ (Good · A)]
  --> ⊢ ((pr (arcs G A) fun ω => Good ω (A.erase v) ∧ Good ω A) + pr (arcs G A) fun ω => Good ω (A.erase v) ∧ ¬Good ω A) = …
  congr 1
  --> ⊢ (pr (arcs G A) fun ω => Good ω (A.erase v) ∧ Good ω A) = Z G A
  · exact pr_congr fun ω _ => and_iff_right_of_imp (·.anti (erase_subset v A))
  --> ⊢ (pr (arcs G A) fun ω => Good ω (A.erase v) ∧ ¬Good ω A) = ∑ S ∈ A.powerset with v ∈ S, piece G S * Z G (A \ S)
  rw [pr_partition {S ∈ A.powerset | v ∈ S} fun S ω => Sink ω S ∧ Good ω (A \ S)]
  --> ⊢ (∑ i ∈ A.powerset with v ∈ i, pr (arcs G A) fun ω => Sink ω i ∧ Good ω (A \ i)) = …
  · exact sum_congr rfl fun S hS => pr_sink_good (by grind) sdiff_subset disjoint_sdiff
  --> ⊢ ∀ ω ⊆ arcs G A, Good ω (A.erase v) ∧ ¬Good ω A ↔ ∃ i ∈ {S ∈ A.powerset | v ∈ S}, Sink ω i ∧ Good ω (A \ i)
  · intro ω _
    --> ω : Finset (V × V);  a✝ : ω ⊆ arcs G A
    simp only [good_iff_sink (A := A), not_forall, not_not, mem_filter, mem_powerset]
    --> ⊢ (Good ω (A.erase v) ∧ ∃ x, ∃ (_ : x ⊆ A), Sink ω x) ↔ ∃ i, (i ⊆ A ∧ v ∈ i) ∧ Sink ω i ∧ Good ω (A \ i)
    refine ⟨fun ⟨g, S, hS, s⟩ => ?_, fun ⟨S, hS, s, g⟩ => ⟨(s.good_erase hS.2).2 g, S, hS.1, s⟩⟩
    --> x✝ : Good ω (A.erase v) ∧ ∃ x, ∃ (_ : x ⊆ A), Sink ω x;  g : Good ω (A.erase v);  S : Finset V
    --> hS : S ⊆ A;  s : Sink ω S  ⊢ ∃ i, (i ⊆ A ∧ v ∈ i) ∧ Sink ω i ∧ Good ω (A \ i)
    have hv : v ∈ S := by_contra fun n => good_iff_sink.1 g S (subset_erase.2 ⟨hS, n⟩) s
    exact ⟨S, ⟨hS, hv⟩, s, (s.good_erase hv).1 g⟩
  --> ⊢ ∀ ω ⊆ arcs G A, ∀ i ∈ {S ∈ A.powerset | v ∈ S}, ∀ j ∈ {S ∈ A.powerset | v ∈ S}, Sink ω i ∧ Good ω (A \ i) → Sink ω j ∧ Good ω (A \ j) → i = j
  · exact fun ω _ S hS T hT s t => s.1.eq t.1 (mem_filter.1 hS).2 (mem_filter.1 hT).2

#pace Base.Z_step
@[simp] theorem Z_empty : Z G ∅ = 1 := pr_eq_one fun _ _ _ h _ => subset_empty.1 h
#pace Base.Z_empty
@[simp] theorem nlZ_empty : nlZ G ∅ = 0 := by simp [nlZ]
#pace Base.nlZ_empty
@[simp] theorem phi_empty : phi G ∅ = 0 := by simp [phi]
#pace Base.phi_empty
theorem piece_nonneg (S : Finset V) : 0 ≤ piece G S := pr_nonneg _ _
#pace Base.piece_nonneg
theorem sum_phi (A : Finset V) : ∑ B ∈ A.powerset, phi G B = nlZ G A := sum_mob _ _

#pace Base.sum_phi
/-- `Z` in any model, through `Model.Covers.pr_conn`. -/
theorem Z_eq_conn [DecidableRel G.Adj] (hA : A ⊆ W) (hW : ∀ x ∈ A, ∀ y, G.Adj x y → y ∈ W) :
    Z G A = conn G (W \ A) W := by
  rw [← Model.Covers.pr_conn (M := .directed) (E := arcs G A) (by simp +contextual [Model.Covers]) sdiff_subset]
  --> ⊢ Z G A = pr (arcs G A) fun ω => Conn (Model.directed.arc G ω) (W \ A) W
  refine pr_congr fun ω hω => ⟨fun g T h1 h2 h3 => ?_, fun c S hS h => ?_⟩
  --> ω : Finset (V × V);  hω : ω ⊆ arcs G A;  g : Good ω A;  T : Finset V;  h1 : W \ A ⊆ T;  h2 : T ⊆ W
  --> h3 : Sealed (Model.directed.arc G ω) W T  ⊢ W ⊆ T
  · refine sdiff_eq_empty_iff_subset.1 (g _ (by grind) fun e he m => ?_)
    --> e : V × V;  he : e ∈ ω;  m : e.1 ∈ W \ T  ⊢ e.2 ∈ W \ T
    have a := mem_arcs.1 (hω he)
    --> a : e.1 ∈ A ∧ G.Adj e.1 e.2
    rw [mem_sdiff] at m ⊢
    --> m : e.1 ∈ W ∧ e.1 ∉ T  ⊢ e.2 ∈ W ∧ e.2 ∉ T
    exact ⟨hW _ a.1 _ a.2, fun n => m.2 (h3 _ m.1 _ n ⟨a.2, iff_true_intro he⟩)⟩
  --> ω : Finset (V × V);  hω : ω ⊆ arcs G A;  c : Conn (Model.directed.arc G ω) (W \ A) W;  S : Finset V
  --> hS : S ⊆ A;  h : Closed ω S  ⊢ S = ∅
  · have := c (W \ S) (by grind) sdiff_subset fun x hx y hy a =>
      mem_sdiff.2 ⟨hx, fun n => (mem_sdiff.1 hy).2 (h (x, y) (a.2.2 trivial) n)⟩
    --> this : W ⊆ W \ S
    exact eq_empty_of_forall_notMem fun x hx => (mem_sdiff.1 (this (hA (hS hx)))).2 hx

#pace Base.Z_eq_conn
theorem Closed.filter (c : Closed ω S) (hω : ω ⊆ arcs G B) (P : V → Prop) [DecidablePred P]
    (h : ∀ a ∈ S, ∀ b ∈ S, G.Adj a b → P a → P b) : Closed ω (S.filter P) := fun e he m => by
  --> ⊢ e.2 ∈ Finset.filter P S
  rw [mem_filter] at m ⊢
  --> m : e.1 ∈ S ∧ P e.1  ⊢ e.2 ∈ S ∧ P e.2
  exact ⟨c e he m.1, h _ m.1 _ (c e he m.1) (mem_arcs.1 (hω he)).2 m.2⟩

#pace Base.Closed.filter
theorem Z_filter (P : V → Prop) [DecidablePred P] (h : ∀ a ∈ A, ∀ b ∈ A, G.Adj a b → P a → P b) :
    Z G A = Z G (A.filter P) * Z G (A.filter (¬P ·)) := by
  refine pr_indep (arcs_mono (filter_subset _ _)) (arcs_mono (filter_subset _ _))
    (arcs_disjoint (disjoint_filter_filter_not _ _ _)) fun ω hω => ?_
  --> ω : Finset (V × V);  hω : ω ⊆ arcs G A
  --> ⊢ Good ω A ↔ Good (ω ∩ arcs G (filter P A)) (filter P A) ∧ Good (ω ∩ arcs G ({x ∈ A | ¬P x})) ({x ∈ A | ¬P x})
  rw [good_inter_arcs hω, good_inter_arcs hω]
  --> ⊢ Good ω A ↔ Good ω (filter P A) ∧ Good ω ({x ∈ A | ¬P x})
  refine ⟨fun g => ⟨g.anti (filter_subset _ _), g.anti (filter_subset _ _)⟩, fun g S hS c => g.2 S ?_ c⟩
  --> g : Good ω (filter P A) ∧ Good ω ({x ∈ A | ¬P x});  S : Finset V;  hS : S ⊆ A;  c : Closed ω S
  --> ⊢ S ⊆ {x ∈ A | ¬P x}
  have := g.1 _ (filter_subset_filter P hS) (c.filter hω P fun a ha b hb => h a (hS ha) b (hS hb))
  --> this : filter P S = ∅
  exact fun x hx => mem_filter.2 ⟨hS hx, filter_eq_empty_iff.1 this hx⟩

#pace Base.Z_filter
theorem Z_union (hd : Disjoint A B) (h : ∀ a ∈ A, ∀ b ∈ B, ¬G.Adj a b) : Z G (A ∪ B) = Z G A * Z G B := by
  rw [Z_filter (· ∈ A) (by grind)]
  --> ⊢ Z G ({x ∈ A ∪ B | x ∈ A}) * Z G ({x ∈ A ∪ B | x ∉ A}) = Z G A * Z G B
  rw [disjoint_left] at hd
  --> hd : ∀ ⦃a : V⦄, a ∈ A → a ∉ B
  congr 2 <;> grind

#pace Base.Z_union
section iso
variable [DecidableEq V'] {G' : SimpleGraph V'} [G'.LocallyFinite] (m : G ≃g G')

theorem arcs_iso (A : Finset V) : arcs G' (A.image m) = (arcs G A).image (Prod.map m m) := by
  ext e
  --> e : V' × V'  ⊢ e ∈ arcs G' (image (⇑m) A) ↔ e ∈ image (Prod.map ⇑m ⇑m) (arcs G A)
  obtain ⟨e, rfl⟩ := m.surjective.prodMap m.surjective e
  --> e : V × V
  --> ⊢ Prod.map (⇑m) (⇑m) e ∈ arcs G' (image (⇑m) A) ↔ Prod.map (⇑m) (⇑m) e ∈ image (Prod.map ⇑m ⇑m) (arcs G A)
  rw [(m.injective.prodMap m.injective).mem_finset_image]
  --> ⊢ Prod.map (⇑m) (⇑m) e ∈ arcs G' (image (⇑m) A) ↔ e ∈ arcs G A
  simp [m.map_adj_iff]

#pace Base.arcs_iso
omit [DecidableEq V] [G.LocallyFinite] [G'.LocallyFinite] in
theorem closed_iso : Closed (ω.image (Prod.map m m)) (S.image m) ↔ Closed ω S := by
  simp only [Closed, forall_mem_image, Prod.map, m.injective.mem_finset_image]

#pace Base.closed_iso
theorem Z_iso (A : Finset V) : Z G' (A.image m) = Z G A := by
  rw [Z, arcs_iso, pr_image (m.injective.prodMap m.injective).injOn]
  --> ⊢ (pr (arcs G A) fun ω => Good (image (Prod.map ⇑m ⇑m) ω) (image (⇑m) A)) = Z G A
  refine pr_congr fun ω _ => ?_
  --> ω : Finset (V × V);  x✝ : ω ⊆ arcs G A  ⊢ Good (image (Prod.map ⇑m ⇑m) ω) (image (⇑m) A) ↔ Good ω A
  simp only [Good, subset_image_iff, forall_exists_index, and_imp, forall_apply_eq_imp_iff₂, closed_iso,
    image_eq_empty]

#pace Base.Z_iso
theorem nlZ_iso (A : Finset V) : nlZ G' (A.image m) = nlZ G A := by simp only [nlZ, Z_iso]

#pace Base.nlZ_iso
theorem phi_iso (B : Finset V) : phi G' (B.image m) = phi G B := by
  simp only [phi, mob_image m.injective, nlZ_iso]
#pace Base.phi_iso
end iso

variable [NoTrap G]

theorem pow_le_Z (A : Finset V) : 2⁻¹ ^ #(arcs G A) ≤ Z G A := by
  rw [← pr_single Subset.rfl]
  --> ⊢ (pr (arcs G A) fun x => x = arcs G A) ≤ Z G A
  refine pr_mono fun ω _ e S hS c => not_nonempty_iff_eq_empty.1 fun n => ?_
  --> ω : Finset (V × V);  x✝ : ω ⊆ arcs G A;  e : ω = arcs G A;  S : Finset V;  hS : S ⊆ A;  c : Closed ω S
  --> n : S.Nonempty  ⊢ False
  obtain ⟨x, hx, y, hy, a⟩ := NoTrap.out (G := G) S n
  --> x : V;  hx : x ∈ S;  y : V;  hy : y ∉ S;  a : G.Adj x y
  exact hy (c (x, y) (e ▸ mem_arcs.2 ⟨hS hx, a⟩) hx)

#pace Base.pow_le_Z
theorem Z_pos (A : Finset V) : 0 < Z G A := lt_of_lt_of_le (by positivity) (pow_le_Z A)

#pace Base.Z_pos
variable (G) in
theorem shearer : Shearer (Z G) (piece G) := ⟨Z_empty, Z_pos, piece_nonneg, Z_step⟩

#pace Base.shearer
theorem phi_nonneg (B : Finset V) : 0 ≤ phi G B := (shearer G).mpos_log B B Subset.rfl
#pace Base.phi_nonneg
end Base

end

section -- Base.Lattice



/-! The cubic lattice `lat`, its symmetries, bricks and bounding boxes. -/
namespace Base
open Finset Problem
open scoped Pointwise

variable {x y t : Site} {A B : Finset Site} {n : Fin 3 → ℕ} {i : Fin 3} {a : ℤ}

theorem dir_injective : Function.Injective dir := by decide

#pace Base.dir_injective
theorem lat_adj_single : lat.Adj x y ↔ (∃ i, y = x + Pi.single i 1) ∨ ∃ i, x = y + Pi.single i 1 := by
  obtain ⟨y, rfl⟩ := add_left_surjective x y
  --> ⊢ lat.Adj x ((fun x_1 => x + x_1) y) ↔ (∃ i, (fun x_1 => x + x_1) y = x + Pi.single i 1) ∨ ∃ i, x = (fun x_1 => x + x_1) y + Pi.single i 1
  simp [lat_adj_add, add_assoc, eq_neg_iff_add_eq_zero]

#pace Base.lat_adj_single
instance latDecidable : DecidableRel lat.Adj := fun _ _ => decidable_of_iff _ lat_adj.symm

theorem lat_neighborFinset (x : Site) : lat.neighborFinset x = univ.image (x + dir ·) := by
  ext; /-> ⊢ a✝ ∈ lat.neighborFinset x ↔ a✝ ∈ image (fun x_1 => x + dir x_1) univ -/ simp [lat_adj_dir]

#pace Base.lat_neighborFinset
@[simp] theorem lat_degree (x : Site) : lat.degree x = 6 := by
  rw [SimpleGraph.degree, lat_neighborFinset]
  --> ⊢ #(image (fun x_1 => x + dir x_1) univ) = 6
  exact card_image_of_injective _ ((add_right_injective x).comp dir_injective)

#pace Base.lat_degree
instance latNoTrap : NoTrap lat where
  out S h := by
    --> ⊢ ∃ x ∈ S, ∃ y ∉ S, lat.Adj x y
    obtain ⟨x, hx, m⟩ := S.exists_max_image (· 0) h
    --> hx : x ∈ S;  m : ∀ x' ∈ S, x' 0 ≤ x 0
    exact ⟨x, hx, x + dir 0, fun h => by simpa [dir, -Matrix.add_cons] using m _ h, lat_adj_dir.2 ⟨0, rfl⟩⟩

def shiftIso (t : Site) : lat ≃g lat := ⟨Equiv.addLeft t, by simp [lat_adj]⟩
@[simp] theorem shiftIso_apply : shiftIso t x = t + x := rfl

#pace Base.shiftIso_apply
@[simp] theorem symIso_apply (σ ε) : symIso σ ε x i = ε i * x (σ i) := rfl

#pace Base.symIso_apply
theorem mem_shift : x ∈ t +ᵥ A ↔ x - t ∈ A := by rw [← neg_vadd_mem_iff, vadd_eq_add, neg_add_eq_sub]
#pace Base.mem_shift
@[simp] theorem Z_shift (t : Site) (A : Finset Site) : Z lat (t +ᵥ A) = Z lat A := Z_iso (shiftIso t) A
#pace Base.Z_shift
@[simp] theorem nlZ_shift (t : Site) (A : Finset Site) : nlZ lat (t +ᵥ A) = nlZ lat A := nlZ_iso (shiftIso t) A
#pace Base.nlZ_shift
@[simp] theorem phi_shift (t : Site) (A : Finset Site) : phi lat (t +ᵥ A) = phi lat A := phi_iso (shiftIso t) A
#pace Base.phi_shift
theorem nlZ_le_card (A : Finset Site) : nlZ lat A ≤ 6 * Real.log 2 * #A := by
  have := Real.log_le_log (by positivity) (pow_le_Z (G := lat) A)
  --> this : Real.log (2⁻¹ ^ #(arcs lat A)) ≤ Real.log (Z lat A)
  simp [card_arcs] at this
  --> this : -(↑(#A) * 6 * Real.log 2) ≤ Real.log (Z lat A)
  rw [nlZ]; /-> ⊢ -Real.log (Z lat A) ≤ 6 * Real.log 2 * ↑(#A) -/ linarith

#pace Base.nlZ_le_card
theorem cube_eq_brick (L : ℕ) : cube L = brick fun _ => L := rfl
#pace Base.cube_eq_brick
theorem mem_brick : x ∈ brick n ↔ ∀ i, 0 ≤ x i ∧ x i < n i := by simp [brick]
#pace Base.mem_brick
theorem mem_cube {L : ℕ} : x ∈ cube L ↔ ∀ i, 0 ≤ x i ∧ x i < L := mem_brick
#pace Base.mem_cube
@[simp] theorem card_brick : #(brick n) = ∏ i, n i := by simp [brick]
#pace Base.card_brick
@[simp] theorem card_cube (L : ℕ) : #(cube L) = L ^ 3 := by simp [cube]

#pace Base.card_cube
theorem le_lo (h : B.Nonempty) : a ≤ lo B i ↔ ∀ x ∈ B, a ≤ x i := by simp [lo, h]
#pace Base.le_lo
theorem hi_le (h : B.Nonempty) : hi B i ≤ a ↔ ∀ x ∈ B, x i ≤ a := by simp [hi, h]
#pace Base.hi_le
theorem lo_le (h : x ∈ B) (i) : lo B i ≤ x i := (le_lo ⟨x, h⟩).1 le_rfl x h
#pace Base.lo_le
theorem le_hi (h : x ∈ B) (i) : x i ≤ hi B i := (hi_le ⟨x, h⟩).1 le_rfl x h
#pace Base.le_hi
theorem exists_lo (h : B.Nonempty) (i) : ∃ x ∈ B, lo B i = x i := by
  rw [lo, dif_pos h]; /-> ⊢ ∃ x ∈ B, (B.inf' h fun x => x i) = x i -/ exact exists_mem_eq_inf' h _
#pace Base.exists_lo
theorem exists_hi (h : B.Nonempty) (i) : ∃ x ∈ B, hi B i = x i := by
  rw [hi, dif_pos h]; /-> ⊢ ∃ x ∈ B, (B.sup' h fun x => x i) = x i -/ exact exists_mem_eq_sup' h _
#pace Base.exists_hi
theorem cast_span (h : B.Nonempty) (i) : (span B i : ℤ) = hi B i - lo B i :=
  h.elim fun _ hx => Int.toNat_sub_of_le ((lo_le hx i).trans (le_hi hx i))

#pace Base.cast_span
theorem lo_shift (h : B.Nonempty) (t : Site) : lo (t +ᵥ B) = t + lo B :=
  funext fun i => eq_of_forall_le_iff fun a => by
    --> ⊢ a ≤ lo (t +ᵥ B) i ↔ a ≤ (t + lo B) i
    rw [le_lo h.vadd_finset, Pi.add_apply, ← sub_le_iff_le_add', le_lo h]; /-> ⊢ (∀ x ∈ t +ᵥ B, a ≤ x i) ↔ ∀ x ∈ B, a - t i ≤ x i -/ simp [mem_vadd_finset, add_comm]
#pace Base.lo_shift
theorem hi_shift (h : B.Nonempty) (t : Site) : hi (t +ᵥ B) = t + hi B :=
  funext fun i => eq_of_forall_ge_iff fun a => by
    --> ⊢ hi (t +ᵥ B) i ≤ a ↔ (t + hi B) i ≤ a
    rw [hi_le h.vadd_finset, Pi.add_apply, ← le_sub_iff_add_le', hi_le h]
    --> ⊢ (∀ x ∈ t +ᵥ B, x i ≤ a) ↔ ∀ x ∈ B, x i ≤ a - t i
    simp [mem_vadd_finset, le_sub_iff_add_le']
#pace Base.hi_shift
@[simp] theorem span_shift (t : Site) (B : Finset Site) : span (t +ᵥ B) = span B := by
  obtain rfl | h := B.eq_empty_or_nonempty
  --> ⊢ span (t +ᵥ ∅) = span ∅
  · simp
  --> h : B.Nonempty
  · ext; /-> x✝ : Fin 3  ⊢ span (t +ᵥ B) x✝ = span B x✝ -/ simp [span, lo_shift h, hi_shift h]

#pace Base.span_shift
/-- The translations that take the nonempty set `B` into `A`. -/
def fits (B A : Finset Site) : Finset Site := {t ∈ A - B | t +ᵥ B ⊆ A}

@[simp] theorem fits_empty : fits ∅ A = ∅ := by simp [fits]

#pace Base.fits_empty
theorem mem_fits (h : B.Nonempty) : t ∈ fits B A ↔ t +ᵥ B ⊆ A := by
  obtain ⟨x, hx⟩ := h
  --> x : Site;  hx : x ∈ B
  exact mem_filter.trans (and_iff_right_of_imp fun s => by simpa using sub_mem_sub (s (vadd_mem_vadd_finset hx)) hx)

#pace Base.mem_fits
theorem shift_subset_brick (h : B.Nonempty) : t +ᵥ B ⊆ brick n ↔ ∀ i, -lo B i ≤ t i ∧ t i < n i - hi B i := by
  trans ∀ i, 0 ≤ lo (t +ᵥ B) i ∧ hi (t +ᵥ B) i ≤ n i - 1
  --> ⊢ t +ᵥ B ⊆ brick n ↔ ∀ (i : Fin 3), 0 ≤ lo (t +ᵥ B) i ∧ hi (t +ᵥ B) i ≤ ↑(n i) - 1
  · simp only [le_lo h.vadd_finset, ↓hi_le h.vadd_finset, subset_iff, mem_brick, Int.le_sub_one_iff, ← forall_and]
    --> ⊢ (∀ ⦃x : Site⦄, x ∈ t +ᵥ B → ∀ (i : Fin 3), 0 ≤ x i ∧ x i < ↑(n i)) ↔ ∀ (i : Fin 3), ∀ x ∈ t +ᵥ B, 0 ≤ x i ∧ x i < ↑(n i)
    exact ⟨fun a i _ m => a m i, fun a _ m i => a i _ m⟩
  --> ⊢ (∀ (i : Fin 3), 0 ≤ lo (t +ᵥ B) i ∧ hi (t +ᵥ B) i ≤ ↑(n i) - 1) ↔ …
  · exact forall_congr' fun i => by simp only [lo_shift h, hi_shift h, Pi.add_apply]; /-> i : Fin 3  ⊢ 0 ≤ t i + lo B i ∧ t i + hi B i ≤ ↑(n i) - 1 ↔ -lo B i ≤ t i ∧ t i < ↑(n i) - hi B i -/ omega

#pace Base.shift_subset_brick
theorem card_fits_brick (h : B.Nonempty) (n : Fin 3 → ℕ) : #(fits B (brick n)) = ∏ i, (n i - span B i) := by
  rw [show fits B (brick n) = Fintype.piFinset fun i => Ico (-lo B i) (n i - hi B i) by
    ext; simp [mem_fits h, shift_subset_brick h], Fintype.card_piFinset]
  --> ⊢ ∏ i, #(Ico (-lo B i) (↑(n i) - hi B i)) = ∏ i, (n i - span B i)
  exact prod_congr rfl fun i _ => by have := cast_span h i; rw [Int.card_Ico]; /-> i : Fin 3;  x✝ : i ∈ univ;  this : ↑(span B i) = hi B i - lo B i  ⊢ (↑(n i) - hi B i - -lo B i).toNat = n i - span B i -/ omega

#pace Base.card_fits_brick
end Base

end

section -- Base.Count


/-! `count (L + 2)` is `8 ^ L³ * Z (cube L)`, up to a surface term. -/
namespace Base
open Finset Problem
open scoped Pointwise

theorem grid_eq (L : ℕ) : grid L = lat.comap Subtype.val := by
  ext x y
  --> x y : ↥(cube L)  ⊢ (grid L).Adj x y ↔ (SimpleGraph.comap Subtype.val lat).Adj x y
  rw [grid, SimpleGraph.fromRel_adj, ← lat_adj_single]
  --> ⊢ x ≠ y ∧ lat.Adj ↑x ↑y ↔ (SimpleGraph.comap Subtype.val lat).Adj x y
  exact and_iff_right_of_imp fun a e => a.ne (congrArg _ e)

#pace Base.grid_eq
theorem mem_inner {L : ℕ} {x : Site} : x ∈ (1 : Site) +ᵥ cube L ↔ ∀ i, 1 ≤ x i ∧ x i ≤ L := by
  simp [mem_shift, mem_cube]

#pace Base.mem_inner
theorem inner_subset (L : ℕ) : (1 : Site) +ᵥ cube L ⊆ cube (L + 2) := fun x h =>
  mem_cube.2 fun i => by have := mem_inner.1 h i; /-> this : 1 ≤ x i ∧ x i ≤ ↑L  ⊢ 0 ≤ x i ∧ x i < ↑(L + 2) -/ omega

#pace Base.inner_subset
theorem inner_adj (L : ℕ) : ∀ x ∈ (1 : Site) +ᵥ cube L, ∀ y, lat.Adj x y → y ∈ cube (L + 2) := by
  simp only [mem_inner, mem_cube, forall_fin3, lat_adj]; /-> ⊢ ∀ (x : Site), (1 ≤ x 0 ∧ x 0 ≤ ↑L) ∧ (1 ≤ x 1 ∧ x 1 ≤ ↑L) ∧ 1 ≤ x 2 ∧ x 2 ≤ ↑L → ∀ (y : Site), (x 0 - y 0).natAbs + (x 1 - y 1).natAbs + (x 2 - y 2).natAbs = 1 → (0 ≤ y 0 ∧ y 0 < ↑(L + 2)) ∧ (0 ≤ y 1 ∧ y 1 < ↑(L + 2)) ∧ 0 ≤ y 2 ∧ y 2 < ↑(L + 2) -/ omega

#pace Base.inner_adj
theorem exists_edges (L : ℕ) : ∃ E : Finset (Sym2 Site), 3 * L ^ 3 ≤ #E ∧ #E ≤ 3 * (L + 2) ^ 3 ∧
    ∀ x y, s(x, y) ∈ E ↔ x ∈ cube (L + 2) ∧ y ∈ cube (L + 2) ∧ lat.Adj x y := by
  let e (p : Fin 3 × Site) := s(p.2, p.2 + Pi.single p.1 1)
  have inj : Function.Injective e := by
    rintro ⟨i, x⟩ ⟨j, y⟩ h
    --> i : Fin 3;  x : Site;  j : Fin 3;  y : Site;  h : e (i, x) = e (j, y)  ⊢ (i, x) = (j, y)
    have k : ∀ i j : Fin 3, ((Pi.single i 1 : Site) = Pi.single j 1 → i = j) ∧
      (Pi.single j 1 + Pi.single i 1 : Site) ≠ 0 := by decide
    obtain ⟨rfl, h⟩ | ⟨rfl, h⟩ : x = y ∧ _ ∨ x = y + Pi.single j 1 ∧ _ := Sym2.eq_iff.1 h
    --> h✝ : e (i, x) = e (j, x);  h : (i, x).2 + Pi.single (i, x).1 1 = x + Pi.single j 1  ⊢ (i, x) = (j, x)
    · rw [(k i j).1 (add_left_cancel h)]
    --> h✝ : e (i, y + Pi.single j 1) = e (j, y)
    --> h : (i, y + Pi.single j 1).2 + Pi.single (i, y + Pi.single j 1).1 1 = y
    --> ⊢ (i, y + Pi.single j 1) = (j, y)
    · exact ((k i j).2 (by simpa [add_assoc] using h)).elim
  refine ⟨image e {p ∈ univ ×ˢ cube (L + 2) | p.2 + Pi.single p.1 1 ∈ cube (L + 2)}, ?_, ?_, fun x y => ?_⟩
  --> ⊢ 3 * L ^ 3 ≤ #(image e ({p ∈ univ ×ˢ cube (L + 2) | p.2 + Pi.single p.1 1 ∈ cube (L + 2)}))
  · rw [card_image_of_injective _ inj]
    --> ⊢ 3 * L ^ 3 ≤ #({p ∈ univ ×ˢ cube (L + 2) | p.2 + Pi.single p.1 1 ∈ cube (L + 2)})
    refine le_trans (by simp) (card_le_card (s := univ ×ˢ ((1 : Site) +ᵥ cube L)) fun p hp => ?_)
    --> p : Fin 3 × Site;  hp : p ∈ univ ×ˢ (1 +ᵥ cube L)
    --> ⊢ p ∈ {p ∈ univ ×ˢ cube (L + 2) | p.2 + Pi.single p.1 1 ∈ cube (L + 2)}
    have := (mem_product.1 hp).2
    --> this : p.2 ∈ 1 +ᵥ cube L
    simp [inner_subset L this, inner_adj L _ this _ (lat_adj_single.2 (.inl ⟨p.1, rfl⟩))]
  --> ⊢ #(image e ({p ∈ univ ×ˢ cube (L + 2) | p.2 + Pi.single p.1 1 ∈ cube (L + 2)})) ≤ 3 * (L + 2) ^ 3
  · exact card_image_le.trans ((card_filter_le _ _).trans (by simp))
  --> x y : Site
  --> ⊢ s(x, y) ∈ image e ({p ∈ univ ×ˢ cube (L + 2) | p.2 + Pi.single p.1 1 ∈ cube (L + 2)}) ↔ …
  · simp only [lat_adj_single, mem_image, mem_filter, mem_product, mem_univ, true_and, Prod.exists, e, Sym2.eq_iff]
    --> ⊢ (∃ a b, (b ∈ cube (L + 2) ∧ b + Pi.single a 1 ∈ cube (L + 2)) ∧ (b = x ∧ b + Pi.single a 1 = y ∨ b = y ∧ b + Pi.single a 1 = x)) ↔ x ∈ cube (L + 2) ∧ y ∈ cube (L + 2) ∧ ((∃ i, y = x + Pi.single i 1) ∨ ∃ i, x = y + Pi.single i 1)
    constructor
    --> ⊢ (∃ a b, (b ∈ cube (L + 2) ∧ b + Pi.single a 1 ∈ cube (L + 2)) ∧ (b = x ∧ b + Pi.single a 1 = y ∨ b = y ∧ b + Pi.single a 1 = x)) → x ∈ cube (L + 2) ∧ y ∈ cube (L + 2) ∧ ((∃ i, y = x + Pi.single i 1) ∨ ∃ i, x = y + Pi.single i 1)
    · rintro ⟨i, z, h, ⟨rfl, rfl⟩ | ⟨rfl, rfl⟩⟩
      --> i : Fin 3;  z : Site;  h : z ∈ cube (L + 2) ∧ z + Pi.single i 1 ∈ cube (L + 2)
      --> ⊢ z ∈ cube (L + 2) ∧ z + Pi.single i 1 ∈ cube (L + 2) ∧ ((∃ i_1, z + Pi.single i 1 = z + Pi.single i_1 1) ∨ ∃ i_1, z = z + Pi.single i 1 + Pi.single i_1 1)
      exacts [⟨h.1, h.2, .inl ⟨i, rfl⟩⟩, ⟨h.2, h.1, .inr ⟨i, rfl⟩⟩]
    --> ⊢ … → ∃ a b, (b ∈ cube (L + 2) ∧ b + Pi.single a 1 ∈ cube (L + 2)) ∧ (b = x ∧ b + Pi.single a 1 = y ∨ b = y ∧ b + Pi.single a 1 = x)
    · rintro ⟨hx, hy, ⟨i, rfl⟩ | ⟨i, rfl⟩⟩
      --> hx : x ∈ cube (L + 2);  i : Fin 3;  hy : x + Pi.single i 1 ∈ cube (L + 2)
      --> ⊢ ∃ a b, … ∧ (b = x ∧ b + Pi.single a 1 = x + Pi.single i 1 ∨ b = x + Pi.single i 1 ∧ b + Pi.single a 1 = x)
      exacts [⟨i, _, ⟨hx, hy⟩, .inl ⟨rfl, rfl⟩⟩, ⟨i, _, ⟨hy, hx⟩, .inr ⟨rfl, rfl⟩⟩]

#pace Base.exists_edges
theorem conn_shell (L : ℕ) : Conn lat.Adj {0} (cube (L + 2) \ ((1 : Site) +ᵥ cube L)) := by
  refine conn_of_height (fun x => (x 0 + x 1 + x 2).toNat) fun x hx n => by_contra fun h => ?_
  --> x : Site;  hx : x ∈ cube (L + 2) \ (1 +ᵥ cube L);  n : x ∉ {0}
  --> h : ¬∃ y ∈ cube (L + 2) \ (1 +ᵥ cube L), lat.Adj x y ∧ (y 0 + y 1 + y 2).toNat < (x 0 + x 1 + x 2).toNat
  --> ⊢ False
  simp only [not_exists, mem_sdiff, mem_inner, mem_cube, forall_fin3, lat_adj, mem_singleton, site_eq,
    Pi.zero_apply] at h hx n
  --> h : ∀ (x_1 : Site), ¬((((0 ≤ x_1 0 ∧ x_1 0 < ↑(L + 2)) ∧ (0 ≤ x_1 1 ∧ x_1 1 < ↑(L + 2)) ∧ 0 ≤ x_1 2 ∧ x_1 2 < ↑(L + 2)) ∧ ¬((1 ≤ x_1 0 ∧ x_1 0 ≤ ↑L) ∧ (1 ≤ x_1 1 ∧ x_1 1 ≤ ↑L) ∧ 1 ≤ x_1 2 ∧ x_1 2 ≤ ↑L)) ∧ (x 0 - x_1 0).natAbs + (x 1 - x_1 1).natAbs + (x 2 - x_1 2).natAbs = 1 ∧ (x_1 0 + x_1 1 + x_1 2).toNat < (x 0 + x 1 + x 2).toNat)
  --> hx : ((0 ≤ x 0 ∧ x 0 < ↑(L + 2)) ∧ (0 ≤ x 1 ∧ x 1 < ↑(L + 2)) ∧ 0 ≤ x 2 ∧ x 2 < ↑(L + 2)) ∧ ¬((1 ≤ x 0 ∧ x 0 ≤ ↑L) ∧ (1 ≤ x 1 ∧ x 1 ≤ ↑L) ∧ 1 ≤ x 2 ∧ x 2 ≤ ↑L)
  --> n : ¬(x 0 = 0 ∧ x 1 = 0 ∧ x 2 = 0)
  have h0 := h ![x 0 - 1, x 1, x 2]
  have h1 := h ![x 0, x 1 - 1, x 2]
  have h2 := h ![x 0, x 1, x 2 - 1]
  clear h
  simp only [Matrix.cons_val, sub_self, sub_sub_cancel] at h0 h1 h2
  --> h0 : ¬((((0 ≤ x 0 - 1 ∧ x 0 - 1 < ↑(L + 2)) ∧ (0 ≤ x 1 ∧ x 1 < ↑(L + 2)) ∧ 0 ≤ x 2 ∧ x 2 < ↑(L + 2)) ∧ ¬((1 ≤ x 0 - 1 ∧ x 0 - 1 ≤ ↑L) ∧ (1 ≤ x 1 ∧ x 1 ≤ ↑L) ∧ 1 ≤ x 2 ∧ x 2 ≤ ↑L)) ∧ Int.natAbs 1 + Int.natAbs 0 + Int.natAbs 0 = 1 ∧ (x 0 - 1 + x 1 + x 2).toNat < (x 0 + x 1 + x 2).toNat)
  --> h1 : ¬((((0 ≤ x 0 ∧ x 0 < ↑(L + 2)) ∧ (0 ≤ x 1 - 1 ∧ x 1 - 1 < ↑(L + 2)) ∧ 0 ≤ x 2 ∧ x 2 < ↑(L + 2)) ∧ ¬((1 ≤ x 0 ∧ x 0 ≤ ↑L) ∧ (1 ≤ x 1 - 1 ∧ x 1 - 1 ≤ ↑L) ∧ 1 ≤ x 2 ∧ x 2 ≤ ↑L)) ∧ Int.natAbs 0 + Int.natAbs 1 + Int.natAbs 0 = 1 ∧ (x 0 + (x 1 - 1) + x 2).toNat < (x 0 + x 1 + x 2).toNat)
  --> h2 : ¬((((0 ≤ x 0 ∧ x 0 < ↑(L + 2)) ∧ (0 ≤ x 1 ∧ x 1 < ↑(L + 2)) ∧ 0 ≤ x 2 - 1 ∧ x 2 - 1 < ↑(L + 2)) ∧ ¬((1 ≤ x 0 ∧ x 0 ≤ ↑L) ∧ (1 ≤ x 1 ∧ x 1 ≤ ↑L) ∧ 1 ≤ x 2 - 1 ∧ x 2 - 1 ≤ ↑L)) ∧ Int.natAbs 0 + Int.natAbs 0 + Int.natAbs 1 = 1 ∧ (x 0 + x 1 + (x 2 - 1)).toNat < (x 0 + x 1 + x 2).toNat)
  grind (splits := 40)

#pace Base.conn_shell
theorem log_count_sub (L : ℕ) :
    |Real.log (count (L + 2)) - (3 * Real.log 2 * L ^ 3 - nlZ lat (cube L))| ≤ 3 * Real.log 2 * ((L + 2) ^ 3 - L ^ 3) := by
  obtain ⟨E, e1, e2, hE⟩ := exists_edges L
  --> E : Finset (Sym2 Site);  e1 : 3 * L ^ 3 ≤ #E;  e2 : #E ≤ 3 * (L + 2) ^ 3
  --> hE : ∀ (x y : Site), s(x, y) ∈ E ↔ x ∈ cube (L + 2) ∧ y ∈ cube (L + 2) ∧ lat.Adj x y
  have h0 : (0 : Site) ∈ cube (L + 2) := mem_cube.2 fun _ => by simp; /-> x✝ : Fin 3  ⊢ 0 < ↑L + 2 -/ omega
  have hs : {0} ⊆ cube (L + 2) \ ((1 : Site) +ᵥ cube L) := by simp [h0, mem_inner]
  have a := conn_mono (G := lat) hs sdiff_subset
  --> a : conn lat {0} (cube (L + 2)) ≤ conn lat (cube (L + 2) \ (1 +ᵥ cube L)) (cube (L + 2))
  have b := conn_le_pow hs sdiff_subset (conn_shell L)
  --> b : conn lat (cube (L + 2) \ (1 +ᵥ cube L)) (cube (L + 2)) ≤ 2 ^ #((cube (L + 2) \ (1 +ᵥ cube L)) \ {0}) * conn lat {0} (cube (L + 2))
  rw [← Z_eq_conn (inner_subset L) (inner_adj L), Z_shift] at a b
  --> a : conn lat {0} (cube (L + 2)) ≤ Z lat (cube L)
  --> b : Z lat (cube L) ≤ 2 ^ #((cube (L + 2) \ (1 +ᵥ cube L)) \ {0}) * conn lat {0} (cube (L + 2))
  have pos := pos_of_mul_pos_right ((Z_pos _).trans_le b) (by positivity)
  --> pos : 0 < conn lat {0} (cube (L + 2))
  have c : #((cube (L + 2) \ ((1 : Site) +ᵥ cube L)) \ {0}) + L ^ 3 ≤ (L + 2) ^ 3 := by
    rw [← card_cube, ← card_cube, ← card_sdiff_add_card_eq_card (inner_subset L), card_vadd_finset]
    --> ⊢ #((cube (L + 2) \ (1 +ᵥ cube L)) \ {0}) + #(cube L) ≤ #(cube (L + 2) \ (1 +ᵥ cube L)) + #(cube L)
    exact Nat.add_le_add_right (card_le_card sdiff_subset) _
  replace a := Real.log_le_log pos a
  --> a : Real.log (conn lat {0} (cube (L + 2))) ≤ Real.log (Z lat (cube L))
  replace b := Real.log_le_log (Z_pos _) b
  --> b : Real.log (Z lat (cube L)) ≤ Real.log (… * conn lat {0} (cube (L + 2)))
  rw [count, grid_eq, card_connected h0 hE, nlZ, abs_le]
  --> ⊢ -(3 * Real.log 2 * ((↑L + 2) ^ 3 - ↑L ^ 3)) ≤ Real.log (2 ^ #E * conn lat {0} (cube (L + 2))) - (3 * Real.log 2 * ↑L ^ 3 - -Real.log (Z lat (cube L))) ∧ Real.log (2 ^ #E * conn lat {0} (cube (L + 2))) - (3 * Real.log 2 * ↑L ^ 3 - -Real.log (Z lat (cube L))) ≤ …
  rw [Real.log_mul (by positivity) pos.ne', Real.log_pow] at b ⊢
  --> b : Real.log (Z lat (cube L)) ≤ ↑(#…) * Real.log 2 + Real.log (conn lat {0} (cube (L + 2)))
  --> ⊢ … ≤ ↑(#E) * Real.log 2 + Real.log (conn lat {0} (cube (L + 2))) - … ∧ ↑(#E) * Real.log 2 + Real.log (conn lat {0} (cube (L + 2))) - … ≤ …
  have l := Real.log_pos one_lt_two
  --> l : 0 < Real.log 2
  rify at e1 e2 c
  --> e1 : 3 * ↑L ^ 3 ≤ ↑(#E);  e2 : ↑(#E) ≤ 3 * (↑L + 2) ^ 3
  --> c : ↑(#((cube (L + 2) \ (1 +ᵥ cube L)) \ {0})) + ↑L ^ 3 ≤ (↑L + 2) ^ 3
  have m {a b : ℝ} (h : a ≤ b) := mul_le_mul_of_nonneg_right h l.le
  --> m : ∀ {a b : ℝ}, a ≤ b → a * Real.log 2 ≤ b * Real.log 2
  exact ⟨by linear_combination b + m e1 + m c + 2 / 3 * m (e1.trans e2), by linear_combination a + m e2⟩

#pace Base.log_count_sub
end Base

end

section -- Base.Value


/-! `value = 3 log 2 - free`, and `free` is the sum of `phi` over translation classes of finite sets. -/
namespace Base
open Finset Problem Filter Topology
open scoped Pointwise

noncomputable def free : ℝ := 3 * Real.log 2 - value

variable {α : Finset Site → ℝ}

theorem isAnchor_unique {P : Finset Site → Prop} (h : ∀ B : Finset Site, B.Nonempty → ∃! t : Site, P (t +ᵥ B)) :
    IsAnchor fun B => ind (P B) := ⟨fun _ => ind_nonneg _, fun B hB => by
  --> ⊢ HasSum (fun t => ind (P (t +ᵥ B))) 1
  obtain ⟨t, p, u⟩ := h B hB
  --> t : Site;  p : P (t +ᵥ B);  u : ∀ (y : Site), (fun t => P (t +ᵥ B)) y → y = t
  rw [← ind_pos p]
  --> ⊢ HasSum (fun t => ind (P (t +ᵥ B))) (ind (P (t +ᵥ B)))
  exact hasSum_single t fun s n => ind_neg fun p => n (u s p)⟩

#pace Base.isAnchor_unique
theorem isAnchor_lo : IsAnchor fun B => ind (lo B = 0) :=
  isAnchor_unique fun B h => by simp [lo_shift h, add_eq_zero_iff_eq_neg]

#pace Base.isAnchor_lo
theorem hasSum_prod_iff {β γ : Type*} {u : β × γ → ℝ} {r : β → ℝ} (h0 : 0 ≤ u)
    (h : ∀ b, HasSum (fun c => u (b, c)) (r b)) (s : ℝ) : HasSum u s ↔ HasSum r s := by
  have : RegularSpace ℝ := UniformSpace.to_regularSpace
  refine ⟨(·.prod_fiberwise h), fun hr => ?_⟩
  --> hr : HasSum r s  ⊢ HasSum u s
  have := ((summable_prod_of_nonneg h0).2 ⟨fun b => (h b).summable,
    hr.summable.congr fun b => (h b).tsum_eq.symm⟩).hasSum
  --> this : HasSum u (∑' (b : β × γ), u b) (SummationFilter.unconditional (β × γ))
  rwa [hr.unique (this.prod_fiberwise h)]

#pace Base.hasSum_prod_iff
/-- Mass transport: a sum over all sets, grouped by translation class. -/
theorem IsAnchor.transport (hα : IsAnchor α) {h H : Finset Site → ℝ} (h0 : ∀ B, 0 ≤ h B) (he : h ∅ = 0)
    (hH : ∀ B, HasSum (fun t : Site => h (t +ᵥ B)) (H B)) (s : ℝ) :
    HasSum (fun B => α B * H B) s ↔ HasSum h s := by
  have inv : Function.Involutive fun p : Finset Site × Site => (p.2 +ᵥ p.1, -p.2) := fun p => by simp
  rw [← hasSum_prod_iff (u := fun p : Finset Site × Site => α p.1 * h (p.2 +ᵥ p.1))
    (fun _ => mul_nonneg (hα.nonneg _) (h0 _)) fun B => (hH B).mul_left (α B), ← inv.toPerm.hasSum_iff]
  --> ⊢ HasSum ((fun p => α p.1 * h (p.2 +ᵥ p.1)) ∘ ⇑(Function.Involutive.toPerm (fun p => (p.2 +ᵥ p.1, -p.2)) inv)) s ↔ HasSum h s
  refine hasSum_prod_iff (fun _ => mul_nonneg (hα.nonneg _) (h0 _)) (fun B => ?_) s
  --> B : Finset Site
  --> ⊢ HasSum (fun c => α (… (B, c)).1 * h (((Function.Involutive.toPerm (fun p => (p.2 +ᵥ p.1, -p.2)) inv) (B, c)).2 +ᵥ ((Function.Involutive.toPerm (fun p => (p.2 +ᵥ p.1, -p.2)) inv) (B, c)).1)) (h B)
  obtain rfl | n := B.eq_empty_or_nonempty
  --> ⊢ HasSum (fun c => α (… (∅, c)).1 * h ((… (∅, c)).2 +ᵥ (… (∅, c)).1)) (h ∅)
  · simp [he]
  --> n : B.Nonempty
  · simpa using (hα.sum B n).mul_right (h B)

#pace Base.IsAnchor.transport
/-- The sum of an invariant weight over the subsets of `A` counts each class once for each way it fits. -/
theorem IsAnchor.hasSum_fits (hα : IsAnchor α) {g : Finset Site → ℝ} (h0 : ∀ B, 0 ≤ g B) (he : g ∅ = 0)
    (hg : ∀ (t : Site) B, g (t +ᵥ B) = g B) (A : Finset Site) :
    HasSum (fun B => α B * (#(fits B A) * g B)) (∑ B ∈ A.powerset, g B) := by
  have fin {β : Type} (s : Finset β) (f : β → ℝ) : HasSum (fun b => ind (b ∈ s) * f b) (∑ b ∈ s, f b) := by
    rw [← sum_congr rfl fun b (hb : b ∈ s) => show ind (b ∈ s) * f b = f b by simp [hb]]
    --> ⊢ HasSum (fun b => ind (b ∈ s) * f b) (∑ b ∈ s, ind (b ∈ s) * f b)
    exact hasSum_sum_of_ne_finset_zero (by simp +contextual)
  refine (hα.transport (fun B => mul_nonneg (ind_nonneg _) (h0 B)) (by simp [he]) (fun B => ?_) _).2 (fin _ g)
  --> B : Finset Site  ⊢ HasSum (fun t => ind (t +ᵥ B ∈ A.powerset) * g (t +ᵥ B)) (↑(#(fits B A)) * g B)
  obtain rfl | n := B.eq_empty_or_nonempty
  --> ⊢ HasSum (fun t => ind (t +ᵥ ∅ ∈ A.powerset) * g (t +ᵥ ∅)) (↑(#(fits ∅ A)) * g ∅)
  · simp [he]
  --> n : B.Nonempty
  · simpa [hg, mem_fits n] using fin (fits B A) fun _ => g B

#pace Base.IsAnchor.hasSum_fits
/-- The sum of an invariant weight over classes doesn't depend on the anchor. -/
theorem IsAnchor.change (hα : IsAnchor α) {β g : Finset Site → ℝ} (hβ : IsAnchor β) (h0 : ∀ B, 0 ≤ g B)
    (he : g ∅ = 0) (hg : ∀ (t : Site) B, g (t +ᵥ B) = g B) (s : ℝ) :
    HasSum (fun B => α B * g B) s ↔ HasSum (fun B => β B * g B) s := by
  refine hα.transport (fun B => mul_nonneg (hβ.nonneg _) (h0 B)) (by simp [he]) (fun B => ?_) _
  --> B : Finset Site  ⊢ HasSum (fun t => β (t +ᵥ B) * g (t +ᵥ B)) (g B)
  obtain rfl | n := B.eq_empty_or_nonempty
  --> ⊢ HasSum (fun t => β (t +ᵥ ∅) * g (t +ᵥ ∅)) (g ∅)
  · simp [he]
  --> n : B.Nonempty
  · simpa [hg] using (hβ.sum B n).mul_right (g B)

#pace Base.IsAnchor.change
theorem IsAnchor.hasSum_nlZ (hα : IsAnchor α) (A : Finset Site) :
    HasSum (fun B => α B * (#(fits B A) * phi lat B)) (nlZ lat A) :=
  sum_phi (G := lat) A ▸ hα.hasSum_fits phi_nonneg phi_empty phi_shift A

#pace Base.IsAnchor.hasSum_nlZ
theorem tendsto_sub_div (k : ℕ) : Tendsto (fun L : ℕ => ((L - k : ℕ) : ℝ) / L) atTop (𝓝 1) := by
  rw [← tendsto_add_atTop_iff_nat k]
  --> ⊢ Tendsto (fun n => ↑(n + k - k) / ↑(n + k)) atTop (𝓝 1)
  simpa using tendsto_natCast_div_add_atTop (k : ℝ)

#pace Base.tendsto_sub_div
theorem IsAnchor.limit (hα : IsAnchor α) : ∃ f, HasSum (fun B => α B * phi lat B) f ∧
    Tendsto (fun L : ℕ => nlZ lat (cube L) / L ^ 3) atTop (𝓝 f) := by
  let u (L : ℕ) (B : Finset Site) := α B * phi lat B * ∏ i, ((L - span B i : ℕ) : ℝ) / L
  have h0 (B) : 0 ≤ α B * phi lat B := mul_nonneg (hα.nonneg B) (phi_nonneg B)
  have u0 (L B) : 0 ≤ u L B := mul_nonneg (h0 B) (by positivity)
  have hs (L : ℕ) : HasSum (u L) (nlZ lat (cube L) / L ^ 3) := by
    refine ((hα.hasSum_nlZ (cube L)).div_const _).congr_fun fun B => ?_
    --> B : Finset Site  ⊢ u L B = α B * (↑(#(fits B (cube L))) * phi lat B) / ↑L ^ 3
    obtain rfl | n := B.eq_empty_or_nonempty
    --> ⊢ u L ∅ = α ∅ * (↑(#(fits ∅ (cube L))) * phi lat ∅) / ↑L ^ 3
    · simp [u]
    --> n : B.Nonempty
    · simp [u, cube_eq_brick, card_fits_brick n]; /-> ⊢ α B * phi lat B * ((∏ x, ↑(L - span B x)) / ↑L ^ 3) = α B * ((∏ i, ↑(L - span B i)) * phi lat B) / ↑L ^ 3 -/ ring
  have lim (B) : Tendsto (u · B) atTop (𝓝 (α B * phi lat B)) := by
    simpa only [prod_const_one, mul_one] using
      (tendsto_finsetProd univ fun i _ => tendsto_sub_div (span B i)).const_mul (α B * phi lat B)
  have sm : Summable fun B => α B * phi lat B := summable_of_sum_le (c := 6 * Real.log 2) h0 fun s =>
    le_of_tendsto' (tendsto_finsetSum s fun B _ => lim B) fun L => (sum_le_hasSum s (fun B _ => u0 L B) (hs L)).trans
      (div_le_of_le_mul₀ (by positivity) (by positivity) (by simpa using nlZ_le_card (cube L)))
  refine ⟨_, sm.hasSum, (tendsto_tsum_of_dominated_convergence sm lim (.of_forall fun L B => ?_)).congr
    fun L => (hs L).tsum_eq⟩
  --> L : ℕ;  B : Finset Site  ⊢ ‖u L B‖ ≤ α B * phi lat B
  rw [Real.norm_of_nonneg (u0 L B)]
  --> ⊢ u L B ≤ α B * phi lat B
  exact mul_le_of_le_one_right (h0 B) (prod_le_one (fun _ _ => by positivity)
    fun _ _ => div_le_one_of_le₀ (by simp) (by simp))

#pace Base.IsAnchor.limit
theorem free_eq_of_tendsto {f : ℝ} (h : Tendsto (fun L : ℕ => nlZ lat (cube L) / L ^ 3) atTop (𝓝 f)) : free = f := by
  suffices Tendsto (fun L : ℕ => Real.log (count L) / (L : ℝ) ^ 3) atTop (𝓝 (3 * Real.log 2 - f)) by
    --> this : Tendsto (fun L => Real.log ↑(count L) / ↑L ^ 3) atTop (𝓝 (3 * Real.log 2 - f))
    rw [free, value, this.limsup_eq, sub_sub_cancel]
  rw [← tendsto_add_atTop_iff_nat 2]
  --> ⊢ Tendsto (fun n => Real.log ↑(count (n + 2)) / ↑(n + 2) ^ 3) atTop (𝓝 (3 * Real.log 2 - f))
  have r := (tendsto_natCast_div_add_atTop (2 : ℝ)).pow 3
  --> r : Tendsto (fun x => (↑x / (↑x + 2)) ^ 3) atTop (𝓝 (1 ^ 3))
  have a := (h.const_sub (3 * Real.log 2)).mul r
  --> a : Tendsto (fun x => (3 * Real.log 2 - nlZ lat (cube x) / ↑x ^ 3) * (↑x / (↑x + 2)) ^ 3) atTop (𝓝 ((3 * Real.log 2 - f) * 1 ^ 3))
  have b := (r.const_sub 1).const_mul (3 * Real.log 2)
  --> b : Tendsto (fun x => 3 * Real.log 2 * (1 - (↑x / (↑x + 2)) ^ 3)) atTop (𝓝 (3 * Real.log 2 * (1 - 1 ^ 3)))
  simp only [one_pow, mul_one, sub_self, mul_zero] at a b
  --> a : Tendsto … atTop (𝓝 (3 * Real.log 2 - f))
  --> b : Tendsto (fun x => 3 * Real.log 2 * (1 - (↑x / (↑x + 2)) ^ 3)) atTop (𝓝 0)
  refine a.congr_dist (squeeze_zero' (.of_forall fun _ => dist_nonneg) ?_ b)
  --> ⊢ ∀ᶠ (t : ℕ) in atTop, dist ((3 * Real.log 2 - nlZ lat (cube t) / ↑t ^ 3) * (↑t / (↑t + 2)) ^ 3) (Real.log ↑(count (t + 2)) / ↑(t + 2) ^ 3) ≤ 3 * Real.log 2 * (1 - (↑t / (↑t + 2)) ^ 3)
  filter_upwards [eventually_gt_atTop 0] with L hL
  --> L : ℕ;  hL : 0 < L
  --> ⊢ dist ((3 * Real.log 2 - nlZ lat (cube L) / ↑L ^ 3) * (↑L / (↑L + 2)) ^ 3) (Real.log ↑(count (L + 2)) / ↑(L + 2) ^ 3) ≤ 3 * Real.log 2 * (1 - (↑L / (↑L + 2)) ^ 3)
  have p : (0 : ℝ) < (L + 2) ^ 3 := by positivity
  refine le_of_mul_le_mul_right ?_ (abs_pos_of_pos p)
  --> ⊢ … * |(↑L + 2) ^ 3| ≤ … * |(↑L + 2) ^ 3|
  rw [dist_comm, Real.dist_eq, ← abs_mul, abs_of_pos p]
  --> ⊢ |(Real.log ↑(count (L + 2)) / ↑(L + 2) ^ 3 - … * (↑L / (↑L + 2)) ^ 3) * (↑L + 2) ^ 3| ≤ … * (↑L + 2) ^ 3
  refine (le_of_eq (congrArg _ ?_)).trans ((log_count_sub L).trans_eq ?_) <;> (push_cast; field_simp)

#pace Base.free_eq_of_tendsto
theorem tendsto_free : Tendsto (fun L : ℕ => nlZ lat (cube L) / L ^ 3) atTop (𝓝 free) :=
  isAnchor_lo.limit.elim fun _ h => free_eq_of_tendsto h.2 ▸ h.2

#pace Base.tendsto_free
end Base

end

section -- Bethe.Spec


/-! Shared definitions. Ask lead before changing this file. -/
namespace Bethe
open Finset Base Problem
noncomputable section

theorem tB_mem : tB ∈ Set.Icc 0.50866039164 0.50866039165 := exists_tB.choose_spec.1
#pace Bethe.tB_mem
theorem tB_root : tB ^ 5 + tB ^ 4 + tB ^ 3 + tB ^ 2 + tB = 1 := exists_tB.choose_spec.2

#pace Bethe.tB_root
theorem tB_pow_six : tB ^ 6 = sB := by rw [sB]; /-> ⊢ tB ^ 6 = 2 * tB - 1 -/ linear_combination (tB - 1) * tB_root
#pace Bethe.tB_pow_six
def piB : ℝ := (bB - 1) / (2 * bB)
/-- The Bethe approximation of `free`. -/
def f0 : ℝ := 3 * Real.log (1 - sB ^ 2) - Real.log (1 - sB)

def ghosts (R : Finset Site) (v : Site) : ℕ := #(lat.neighborFinset v \ R)

/-- The probability that all of `R` reaches the outside when the edges leaving `R` are closed with probability `t`. -/
def Zg (t : ℝ) (R : Finset Site) : ℝ :=
  ∑ K ∈ R.powerset, conn lat K R * (∏ v ∈ K, (1 - t ^ ghosts R v)) * ∏ v ∈ R \ K, t ^ ghosts R v

def ZB (R : Finset Site) : ℝ := (1 - sB ^ 2) ^ #(bonds R) / (1 - sB) ^ #R * Zg tB R
def nlZB (R : Finset Site) : ℝ := -Real.log (ZB R)
def phiB (B : Finset Site) : ℝ := mob nlZB B

/-- At least `1.001 * zB * (1 + sB ^ (d - 1)) * √bB ^ d * (1 - 2 * piB ^ d)` for `2 ≤ d ≤ 6`. -/
def gbar : ℕ → ℝ
  | 0 => 1 | 2 => 0.04052 | 3 => 0.07964 | 4 => 0.14146 | 5 => 0.24309 | 6 => 0.41342 | _ => 0

/-- The plain majorant of a polymer's weight. It includes `1.001` per site for the environment. -/
def wbar (G : Finset Bond) : ℝ := 1.269 * ∏ v ∈ verts G, gbar (deg G v)

end
end Bethe

end

section -- Bethe.Colour


/-! The sum over colourings with `q = 0` colours: the constant term of the sum over `n` colours.
`cint A f σ` sums over the colours of the sites in `A`; the other sites keep their colours `σ`. -/
namespace Bethe
open Finset Base Filter Function Polynomial
noncomputable section

theorem ct_congr {F G : ℕ → ℝ} (h : ∀ᶠ n in atTop, F n = G n) : ct F = ct G := exists_ct.choose_spec.1 _ _ h
#pace Bethe.ct_congr
theorem ct_poly {F : ℕ → ℝ} (P : ℝ[X]) (h : ∀ᶠ n in atTop, F n = P.eval (n : ℝ)) : ct F = P.eval 0 :=
  (ct_congr h).trans (exists_ct.choose_spec.2 P)

#pace Bethe.ct_poly
variable {V κ : Type*} {A B D D' : Finset V} {σ τ : V → ℕ} {f g : (V → ℕ) → ℝ} {x : V} {m n k c : ℕ}

theorem Same.mono (h : Same m D' σ τ) (hD : D ⊆ D') : Same m D σ τ :=
  ⟨fun x hx => h.1 x (hD hx), fun x hx y hy => h.2 x (hD hx) y (hD hy)⟩
#pace Bethe.Same.mono
theorem Dep.eq (h : Dep m D f) (e : ∀ x ∈ D, σ x = τ x) : f σ = f τ := h _ _ (by simp +contextual [Same, e])

#pace Bethe.Dep.eq
theorem eventually_lt (D : Finset V) (σ : V → ℕ) : ∀ᶠ n in atTop, ∀ x ∈ D, σ x < n :=
  (eventually_all_finset D).2 fun _ _ => eventually_gt_atTop _

#pace Bethe.eventually_lt
variable [DecidableEq V]

theorem Same.exists_perm (h : Same m D σ τ) (hn : ∀ x ∈ D, σ x < n ∧ τ x < n) :
    ∃ p : Equiv.Perm ℕ, (∀ c, min c m = min (p c) m ∧ (c < n ↔ p c < n)) ∧ ∀ x ∈ D, p (σ x) = τ x := by
  induction D using Finset.induction with
  --> h : Same m ∅ σ τ;  hn : ∀ x ∈ ∅, σ x < n ∧ τ x < n
  --> ⊢ ∃ p, (∀ (c : ℕ), min c m = min (p c) m ∧ (c < n ↔ p c < n)) ∧ ∀ x ∈ ∅, p (σ x) = τ x
  | empty => exact ⟨1, by simp⟩
  | insert x D _ ih =>
    --> x : V;  a✝ : x ∉ D
    --> ih : Same m D σ τ → (∀ x ∈ D, σ x < n ∧ τ x < n) → ∃ p, (∀ (c : ℕ), min c m = min (p c) m ∧ (c < n ↔ p c < n)) ∧ ∀ x ∈ D, p (σ x) = τ x
    --> h : Same m (insert x D) σ τ;  hn : ∀ x_1 ∈ insert x D, σ x_1 < n ∧ τ x_1 < n
    --> ⊢ ∃ p, (∀ (c : ℕ), min c m = min (p c) m ∧ (c < n ↔ p c < n)) ∧ ∀ x_1 ∈ insert x D, p (σ x_1) = τ x_1
    obtain ⟨p, h1, h2⟩ := ih (h.mono (subset_insert _ _)) fun y hy => hn y (mem_insert_of_mem hy)
    --> p : Equiv.Perm ℕ;  h1 : ∀ (c : ℕ), min c m = min (p c) m ∧ (c < n ↔ p c < n)
    --> h2 : ∀ x ∈ D, p (σ x) = τ x
    have hx := mem_insert_self x D
    --> hx : x ∈ insert x D
    refine ⟨p.trans (Equiv.swap (p (σ x)) (τ x)), fun c => ⟨(h1 c).1.trans ?_, (h1 c).2.trans ?_⟩,
      (forall_mem_insert _ _ _).2 ⟨by simp, fun y hy => ?_⟩⟩
    --> c : ℕ  ⊢ min (p c) m = min ((Equiv.trans p (Equiv.swap (p (σ x)) (τ x))) c) m
    · exact (Equiv.apply_swap_eq_self (v := (min · m)) ((h1 _).1.symm.trans (h.1 x hx)) _).symm
    --> c : ℕ  ⊢ p c < n ↔ (Equiv.trans p (Equiv.swap (p (σ x)) (τ x))) c < n
    · exact (Equiv.apply_swap_eq_self (v := (· < n)) (by simp [← (h1 _).2, hn x hx]) _).symm.to_iff
    --> y : V;  hy : y ∈ D  ⊢ (Equiv.trans p (Equiv.swap (p (σ x)) (τ x))) (σ y) = τ y
    · have := h2 y hy; have := p.injective.eq_iff.trans (h.2 x hx y (mem_insert_of_mem hy))
      --> this✝ : p (σ y) = τ y;  this : p (σ x) = p (σ y) ↔ τ x = τ y
      rw [Equiv.trans_apply, Equiv.swap_apply_def]; /-> ⊢ (if p (σ y) = p (σ x) then τ x else if p (σ y) = τ x then p (σ x) else p (σ y)) = τ y -/ split_ifs <;> omega

#pace Bethe.Same.exists_perm
theorem mem_cols : τ ∈ cols n A σ ↔ ∀ x, if x ∈ A then τ x < n else τ x = σ x := by
  simp only [cols, mem_image, Finset.mem_pi, mem_range]
  --> ⊢ (∃ a, (∀ (a_1 : V) (h : a_1 ∈ A), a a_1 h < n) ∧ (fun x => if h : x ∈ A then a x h else σ x) = τ) ↔ …
  exact ⟨by grind, fun h => ⟨fun x _ => τ x, by grind, by grind⟩⟩

#pace Bethe.mem_cols
@[simp] theorem csum_empty : csum n ∅ f σ = f σ := by
  rw [csum, show cols n ∅ σ = {σ} by ext; simp [mem_cols, funext_iff], sum_singleton]

#pace Bethe.csum_empty
theorem cols_filter (hx : x ∉ A) (hc : c < n) :
    {τ ∈ cols n (insert x A) σ | τ x = c} = cols n A (update σ x c) := by
  ext τ; simp only [mem_filter, mem_cols]
  --> τ : V → ℕ
  --> ⊢ (∀ (x_1 : V), if x_1 ∈ insert x A then τ x_1 < n else τ x_1 = σ x_1) ∧ τ x = c ↔ ∀ (x_1 : V), if x_1 ∈ A then τ x_1 < n else τ x_1 = Function.update σ x c x_1
  exact ⟨fun h y => by have := h.1 y; grind, fun h => ⟨fun y => by have := h y; grind, by have := h x; /-> h : ∀ (x_1 : V), if x_1 ∈ A then τ x_1 < n else τ x_1 = Function.update σ x c x_1;  this : if x ∈ A then τ x < n else τ x = Function.update σ x c x  ⊢ τ x = c -/ grind⟩⟩

#pace Bethe.cols_filter
theorem csum_insert (hx : x ∉ A) : csum n (insert x A) f σ = ∑ c ∈ range n, csum n A f (update σ x c) := by
  rw [csum, ← sum_fiberwise_of_maps_to (g := (· x)) (t := range n) fun τ h => by simpa using mem_cols.1 h x]
  --> ⊢ ∑ j ∈ range n, ∑ i ∈ cols n (insert x A) σ with i x = j, f i = …
  exact sum_congr rfl fun c hc => by rw [cols_filter hx (mem_range.1 hc), csum]

#pace Bethe.csum_insert
theorem csum_congr₂ {σ' : V → ℕ} (h : ∀ τ, f (A.piecewise τ σ) = g (A.piecewise τ σ')) :
    csum n A f σ = csum n A g σ' := by
  have e {σ τ : V → ℕ} (h : τ ∈ cols n A σ) : A.piecewise τ σ = τ := by
    ext x; have := mem_cols.1 h x; /-> x : V;  this : if x ∈ A then τ x < n else τ x = σ x  ⊢ A.piecewise τ σ x = τ x -/ grind [Finset.piecewise]
  have i {σ σ' τ : V → ℕ} (h : τ ∈ cols n A σ) : A.piecewise τ σ' ∈ cols n A σ' :=
    mem_cols.2 fun x => by have := mem_cols.1 h x; /-> h✝ : ∀ (τ : V → ℕ), f (A.piecewise τ σ✝) = g (A.piecewise τ σ'✝);  τ : V → ℕ;  h : τ ∈ cols n A σ;  x : V;  this : if x ∈ A then τ x < n else τ x = σ x  ⊢ if x ∈ A then A.piecewise τ σ' x < n else A.piecewise τ σ' x = σ' x -/ grind [Finset.piecewise]
  exact sum_nbij' (A.piecewise · σ') (A.piecewise · σ) (fun _ => i) (fun _ => i)
    (fun _ h => by simp [e h]) (fun _ h => by simp [e h]) fun τ m => by rw [← h, e m]

#pace Bethe.csum_congr₂
theorem cint_congr₂ {σ' : V → ℕ} (h : ∀ τ, f (A.piecewise τ σ) = g (A.piecewise τ σ')) :
    cint A f σ = cint A g σ' := by simp only [cint, csum_congr₂ h]
#pace Bethe.cint_congr₂
theorem cint_congr (h : ∀ τ : V → ℕ, (∀ x ∉ A, τ x = σ x) → f τ = g τ) : cint A f σ = cint A g σ :=
  cint_congr₂ fun _ => h _ (by simp +contextual)

#pace Bethe.cint_congr
@[simp] theorem cint_empty : cint ∅ f σ = f σ := (ct_poly (C (f σ)) (by simp)).trans eval_C
#pace Bethe.cint_empty
theorem cint_add : cint A (fun τ => f τ + g τ) σ = cint A f σ + cint A g σ := by
  simp only [cint, csum, sum_add_distrib]; /-> ⊢ (ct fun n => ∑ x ∈ cols n A σ, f x + ∑ x ∈ cols n A σ, g x) = (ct fun n => ∑ x ∈ cols n A σ, f x) + ct fun n => ∑ x ∈ cols n A σ, g x -/ exact ct.map_add _ _
#pace Bethe.cint_add
theorem cint_mul_left (r : ℝ) : cint A (fun τ => r * f τ) σ = r * cint A f σ := by
  simp only [cint, csum, ← mul_sum]; /-> ⊢ (ct fun n => r * ∑ i ∈ cols n A σ, f i) = r * ct fun n => ∑ i ∈ cols n A σ, f i -/ exact ct.map_smul r _
#pace Bethe.cint_mul_left
theorem cint_sum (s : Finset κ) (f : κ → (V → ℕ) → ℝ) :
    cint A (fun τ => ∑ i ∈ s, f i τ) σ = ∑ i ∈ s, cint A (f i) σ := by
  simp only [cint, csum, ← map_sum, sum_fn]; /-> ⊢ (ct fun n => ∑ x ∈ cols n A σ, ∑ i ∈ s, f i x) = ct fun a => ∑ c ∈ s, ∑ τ ∈ cols a A σ, f c τ -/ exact congrArg _ (funext fun _ => sum_comm)

#pace Bethe.cint_sum
theorem cint_pin (h : B ⊆ A) : cint A (fun τ => ind (∀ x ∈ B, τ x = σ x) * f τ) σ = cint (A \ B) f σ := by
  refine ct_congr ((eventually_lt B σ).mono fun n hn => ?_)
  --> n : ℕ;  hn : ∀ x ∈ B, σ x < n
  --> ⊢ csum n A (fun τ => ind (∀ x ∈ B, τ x = σ x) * f τ) σ = csum n (A \ B) f σ
  simp only [csum, ind_eq_ite, boole_mul, ← sum_filter]
  --> ⊢ ∑ a ∈ cols n A σ with ∀ x ∈ B, a x = σ x, f a = ∑ a ∈ cols n (A \ B) σ, f a
  congr 1; ext τ; simp only [mem_filter, mem_cols]
  --> τ : V → ℕ
  --> ⊢ ((∀ (x : V), if x ∈ A then τ x < n else τ x = σ x) ∧ ∀ x ∈ B, τ x = σ x) ↔ ∀ (x : V), if x ∈ A \ B then τ x < n else τ x = σ x
  exact ⟨fun h y => by have := h.1 y; grind, fun h => ⟨fun y => by have := h y; grind, fun y => by have := h y; /-> h : ∀ (x : V), if x ∈ A \ B then τ x < n else τ x = σ x;  y : V;  this : if y ∈ A \ B then τ y < n else τ y = σ y  ⊢ y ∈ B → τ y = σ y -/ grind⟩⟩

#pace Bethe.cint_pin
namespace Dep
variable (hf : Dep m D f)
include hf

theorem csum_eq (h : Same m (D \ A) σ τ) (hn : ∀ x ∈ D, σ x < n ∧ τ x < n) : csum n A f σ = csum n A f τ := by
  induction A using Finset.induction generalizing σ τ with
  --> h : Same m (D \ ∅) σ τ  ⊢ csum n ∅ f σ = csum n ∅ f τ
  | empty => simpa using hf _ _ (by simpa using h)
  | insert x A hx ih =>
    --> x : V;  hx : x ∉ A
    --> ih : ∀ {σ τ : V → ℕ}, Same m (D \ A) σ τ → (∀ x ∈ D, σ x < n ∧ τ x < n) → csum n A f σ = csum n A f τ
    --> h : Same m (D \ insert x A) σ τ  ⊢ csum n (insert x A) f σ = csum n (insert x A) f τ
    obtain ⟨p, h1, h2⟩ := h.exists_perm fun y hy => hn y (sdiff_subset hy)
    --> p : Equiv.Perm ℕ;  h1 : ∀ (c : ℕ), min c m = min (p c) m ∧ (c < n ↔ p c < n)
    --> h2 : ∀ x_1 ∈ D \ insert x A, p (σ x_1) = τ x_1
    rw [csum_insert hx, csum_insert hx]
    --> ⊢ ∑ c ∈ range n, csum n A f (Function.update σ x c) = ∑ c ∈ range n, csum n A f (Function.update τ x c)
    refine sum_equiv p (fun c => by simpa using (h1 c).2) fun c hc => ?_
    --> c : ℕ;  hc : c ∈ range n
    --> ⊢ csum n A f (Function.update σ x c) = csum n A f (Function.update τ x (p c))
    have e : ∀ y ∈ D \ A, update τ x (p c) y = p (update σ x c y) := by clear * - h2; grind
    exact ih ⟨fun y hy => e y hy ▸ (h1 _).1, by simp +contextual only [e, p.injective.eq_iff, implies_true]⟩
      (by have := (h1 c).2; clear * - this hn hc; /-> this : c < n ↔ p c < n  ⊢ ∀ x_1 ∈ D, Function.update σ x c x_1 < n ∧ Function.update τ x (p c) x_1 < n -/ grind)

#pace Bethe.Dep.csum_eq
theorem cint (A : Finset V) : Dep m (D \ A) (cint A f) := fun σ τ h =>
  ct_congr (((eventually_lt D σ).and (eventually_lt D τ)).mono fun _ hn =>
    hf.csum_eq h fun x hx => ⟨hn.1 x hx, hn.2 x hx⟩)

#pace Bethe.Dep.cint
theorem csum_peel (hx : x ∉ A) {C : Finset ℕ} (hm : ∀ c < m, c ∈ C) (hC : ∀ y ∈ D, y ∉ insert x A → σ y ∈ C)
    (hc : c ∉ C) (hn : ∀ y ∈ D, σ y < n) (hs : C ⊆ range n) (hl : ∀ d ∈ range n \ C, c < n) :
    csum n (insert x A) f σ = ∑ d ∈ C, csum n A f (update σ x d) + (n - #C) * csum n A f (update σ x c) := by
  rw [csum_insert hx, ← sum_sdiff hs, add_comm, sum_eq_card_nsmul (s := range n \ C) fun d hd =>
    hf.csum_eq (τ := update σ x c) ?_ ?_, nsmul_eq_mul, cast_card_sdiff hs, card_range]
  --> d : ℕ;  hd : d ∈ range n \ C  ⊢ Same m (D \ A) (Function.update σ x d) (Function.update σ x c)
  · have := hm c; have := hm d
    --> this✝ : c < m → c ∈ C;  this : d < m → d ∈ C
    constructor <;> grind
  --> d : ℕ;  hd : d ∈ range n \ C
  --> ⊢ ∀ x_1 ∈ D, Function.update σ x d x_1 < n ∧ Function.update σ x c x_1 < n
  · have := hl d hd; /-> this : c < n -/ grind

#pace Bethe.Dep.csum_peel
theorem poly (A : Finset V) (hm : m ≤ k) (hk : ∀ x ∈ D, σ x < k) :
    ∃ P : ℝ[X], ∀ n, k ≤ n → csum n A f σ = P.eval (n : ℝ) := by
  induction A using Finset.induction generalizing σ k with
  --> ⊢ ∃ P, ∀ (n : ℕ), k ≤ n → csum n ∅ f σ = Polynomial.eval (↑n) P
  | empty => exact ⟨C (f σ), by simp⟩
  | insert x A hx ih =>
    --> x : V;  hx : x ∉ A
    --> ih : ∀ {σ : V → ℕ} {k : ℕ}, m ≤ k → (∀ x ∈ D, σ x < k) → ∃ P, ∀ (n : ℕ), k ≤ n → csum n A f σ = Polynomial.eval (↑n) P
    --> ⊢ ∃ P, ∀ (n : ℕ), k ≤ n → csum n (insert x A) f σ = Polynomial.eval (↑n) P
    choose P hP using fun c => @ih (update σ x c) (max k (c + 1)) (by omega) (by clear * - hk; /-> c : ℕ  ⊢ ∀ x_1 ∈ D, Function.update σ x c x_1 < max k (c + 1) -/ grind)
    --> P : ℕ → ℝ[X]
    --> hP : ∀ (c n : ℕ), max k (c + 1) ≤ n → csum n A f (Function.update σ x c) = Polynomial.eval (↑n) (P c)
    refine ⟨∑ c ∈ range k, P c + (X - (k : ℝ[X])) * P k, fun n hn => ?_⟩
    --> n : ℕ;  hn : k ≤ n
    --> ⊢ csum n (insert x A) f σ = Polynomial.eval (↑n) (∑ c ∈ range k, P c + (X - ↑k) * P k)
    clear ih
    rw [hf.csum_peel hx (C := range k) (c := k) (by grind) (by grind) (by simp) (by grind) (by simpa) (by grind),
      sum_congr rfl fun c hc => hP c n (by grind)]
    --> ⊢ ∑ c ∈ range k, Polynomial.eval (↑n) (P c) + (↑n - ↑(#(range k))) * csum n A f (Function.update σ x k) = …
    obtain rfl | l := hn.eq_or_lt
    --> hn : k ≤ k
    --> ⊢ ∑ c ∈ range k, Polynomial.eval (↑k) (P c) + (↑k - ↑(#(range k))) * csum k A f (Function.update σ x k) = Polynomial.eval (↑k) …
    · simp [eval_finsetSum]
    --> l : k < n
    · simp [eval_finsetSum, hP k n (by omega)]

#pace Bethe.Dep.poly
theorem exists_poly (A : Finset V) (σ : V → ℕ) :
    ∃ P : ℝ[X], (∀ᶠ n in atTop, csum n A f σ = P.eval (n : ℝ)) ∧ Bethe.cint A f σ = P.eval 0 := by
  obtain ⟨k, hm, hk⟩ := ((eventually_ge_atTop m).and (eventually_lt D σ)).exists
  --> k : ℕ;  hm : m ≤ k;  hk : ∀ x ∈ D, σ x < k
  obtain ⟨P, h⟩ := hf.poly A hm hk
  --> P : ℝ[X];  h : ∀ (n : ℕ), k ≤ n → csum n A f σ = Polynomial.eval (↑n) P
  exact ⟨P, eventually_atTop.2 ⟨k, h⟩, ct_poly P (eventually_atTop.2 ⟨k, h⟩)⟩

#pace Bethe.Dep.exists_poly
/-- One site: `C` holds the colours in use, and the fresh colour `c` has multiplicity `-#C`. -/
theorem cint_insert (hx : x ∉ A) {C : Finset ℕ} (hm : ∀ c < m, c ∈ C) (hC : ∀ y ∈ D, y ∉ insert x A → σ y ∈ C)
    (hc : c ∉ C) : Bethe.cint (insert x A) f σ
      = ∑ d ∈ C, Bethe.cint A f (update σ x d) - #C * Bethe.cint A f (update σ x c) := by
  choose P h1 h2 using fun d => hf.exists_poly A (update σ x d)
  --> P : ℕ → ℝ[X]
  --> h1 : ∀ (d : ℕ), ∀ᶠ (n : ℕ) in atTop, csum n A f (Function.update σ x d) = Polynomial.eval (↑n) (P d)
  --> h2 : ∀ (d : ℕ), Bethe.cint A f (Function.update σ x d) = Polynomial.eval 0 (P d)
  refine (ct_poly (∑ d ∈ C, P d + (X - (#C : ℝ[X])) * P c) ?_).trans (by simp [eval_finsetSum, h2, sub_eq_add_neg])
  --> ⊢ ∀ᶠ (n : ℕ) in atTop, csum n (insert x A) f σ = Polynomial.eval (↑n) (∑ d ∈ C, P d + (X - ↑(#C)) * P c)
  filter_upwards [eventually_lt D σ, eventually_lt C id, eventually_gt_atTop c, h1 c,
    (eventually_all_finset C).2 fun d _ => h1 d] with n a1 a2 a3 a4 a5
  --> n : ℕ;  a1 : ∀ x ∈ D, σ x < n;  a2 : ∀ x ∈ C, id x < n;  a3 : c < n
  --> a4 : csum n A f (Function.update σ x c) = Polynomial.eval (↑n) (P c)
  --> a5 : ∀ i ∈ C, csum n A f (Function.update σ x i) = Polynomial.eval (↑n) (P i)
  rw [hf.csum_peel hx hm hC hc a1 (fun d hd => mem_range.2 (a2 d hd)) fun _ _ => a3, a4, sum_congr rfl a5]
  --> ⊢ ∑ x ∈ C, Polynomial.eval (↑n) (P x) + (↑n - ↑(#C)) * Polynomial.eval (↑n) (P c) = …
  simp [eval_finsetSum]

#pace Bethe.Dep.cint_insert
theorem cint_union (hg : Dep m D' g) (h : Disjoint A B) (hB : Disjoint D B) (hA : Disjoint D' A) :
    Bethe.cint (A ∪ B) (fun τ => f τ * g τ) σ = Bethe.cint A f σ * Bethe.cint B g σ := by
  have e (n) : csum n (A ∪ B) (fun τ => f τ * g τ) σ = csum n A f σ * csum n B g σ := by
    induction A using Finset.induction generalizing σ with
    | empty =>
      --> h : Disjoint ∅ B;  hA : Disjoint D' ∅
      --> ⊢ csum n (∅ ∪ B) (fun τ => f τ * g τ) σ = csum n ∅ f σ * csum n B g σ
      rw [empty_union, csum_empty, csum, csum, mul_sum]
      --> ⊢ ∑ τ ∈ cols n B σ, f τ * g τ = ∑ i ∈ cols n B σ, f σ * g i
      refine sum_congr rfl fun τ hτ => congrArg (· * _) (hf.eq fun x hx => ?_)
      --> τ : V → ℕ;  hτ : τ ∈ cols n B σ;  x : V;  hx : x ∈ D  ⊢ τ x = σ x
      simpa [disjoint_left.1 hB hx] using mem_cols.1 hτ x
    | insert x A hx ih =>
      --> x : V;  hx : x ∉ A
      --> ih : ∀ {σ : V → ℕ}, Disjoint A B → Disjoint D' A → csum n (A ∪ B) (fun τ => f τ * g τ) σ = csum n A f σ * csum n B g σ
      --> h : Disjoint (insert x A) B;  hA : Disjoint D' (insert x A)
      --> ⊢ csum n (insert x A ∪ B) (fun τ => f τ * g τ) σ = csum n (insert x A) f σ * csum n B g σ
      rw [disjoint_insert_left] at h
      --> h : x ∉ B ∧ Disjoint A B
      rw [disjoint_insert_right] at hA
      --> hA : x ∉ D' ∧ Disjoint D' A
      rw [insert_union, csum_insert (by simp [hx, h.1]), csum_insert hx, sum_mul]
      --> ⊢ ∑ c ∈ range n, csum n (A ∪ B) (fun τ => f τ * g τ) (Function.update σ x c) = ∑ i ∈ range n, csum n A f (Function.update σ x i) * csum n B g σ
      refine sum_congr rfl fun c _ => (ih h.2 hA.2).trans (congrArg _ (csum_congr₂ fun τ => hg.eq fun y hy => ?_))
      --> c : ℕ;  x✝ : c ∈ range n;  τ : V → ℕ;  y : V;  hy : y ∈ D'
      --> ⊢ B.piecewise τ (Function.update σ x c) y = B.piecewise τ σ y
      simp [Finset.piecewise, ne_of_mem_of_not_mem hy hA.1]
  obtain ⟨P, p1, p2⟩ := hf.exists_poly A σ
  --> P : ℝ[X];  p1 : ∀ᶠ (n : ℕ) in atTop, csum n A f σ = Polynomial.eval (↑n) P
  --> p2 : Bethe.cint A f σ = Polynomial.eval 0 P
  obtain ⟨Q, q1, q2⟩ := hg.exists_poly B σ
  --> Q : ℝ[X];  q1 : ∀ᶠ (n : ℕ) in atTop, csum n B g σ = Polynomial.eval (↑n) Q
  --> q2 : Bethe.cint B g σ = Polynomial.eval 0 Q
  rw [p2, q2, ← eval_mul]
  --> ⊢ Bethe.cint (A ∪ B) (fun τ => f τ * g τ) σ = Polynomial.eval 0 (P * Q)
  exact ct_poly _ ((p1.and q1).mono fun n h => by rw [e, h.1, h.2, eval_mul])

#pace Bethe.Dep.cint_union
end Dep
end
end Bethe

end

section -- Bethe.Defs



/-! Polymer weights, and sums over sorted boxes. -/
namespace Bethe
open Finset Base Problem
open scoped Pointwise
noncomputable section

def pB (S : Finset Site) : ℝ := ∑ G ∈ (bonds S).powerset with verts G = S, wB G

/-- The number of edges of `G` with exactly one end in `X`. -/
def cutSize (G : Finset Bond) (X : Finset Site) : ℕ := #{e ∈ G | ¬(e.1 ∈ X ↔ tip e ∈ X)}

def boxes (L : ℕ) : Finset (Fin 3 → ℕ) := {n ∈ Fintype.piFinset fun _ => Icc 1 L | n 2 ≤ n 1 ∧ n 1 ≤ n 0}
theorem mem_boxes {L : ℕ} {n : Fin 3 → ℕ} : n ∈ boxes L ↔ 1 ≤ n 2 ∧ n 2 ≤ n 1 ∧ n 1 ≤ n 0 ∧ n 0 ≤ L := by
  simp only [boxes, mem_filter, Fintype.mem_piFinset, forall_fin3, mem_Icc]; /-> ⊢ ((1 ≤ n 0 ∧ n 0 ≤ L) ∧ (1 ≤ n 1 ∧ n 1 ≤ L) ∧ 1 ≤ n 2 ∧ n 2 ≤ L) ∧ n 2 ≤ n 1 ∧ n 1 ≤ n 0 ↔ … -/ omega
#pace Bethe.mem_boxes
/-- The weight per site of the polymers whose sorted box is in `N`. -/
def total (N : Finset (Fin 3 → ℕ)) (F : Finset Site → ℝ) : ℝ :=
  ∑ n ∈ N, mult n * ∑ G ∈ polys n, wB G * F (verts G)

theorem mem_bonds {e : Bond} {R : Finset Site} : e ∈ bonds R ↔ e.1 ∈ R ∧ tip e ∈ R := by simp [bonds]
#pace Bethe.mem_bonds
theorem mem_verts {x : Site} {G : Finset Bond} : x ∈ verts G ↔ ∃ e ∈ G, e.1 = x ∨ tip e = x := by
  simp only [verts, mem_union, mem_image]; /-> ⊢ ((∃ a ∈ G, a.1 = x) ∨ ∃ a ∈ G, tip a = x) ↔ ∃ e ∈ G, e.1 = x ∨ tip e = x -/ grind
#pace Bethe.mem_verts
theorem subset_bonds {G : Finset Bond} {R : Finset Site} : G ⊆ bonds R ↔ verts G ⊆ R := by
  simp only [subset_iff, mem_bonds, mem_verts]; /-> ⊢ (∀ ⦃x : Bond⦄, x ∈ G → x.1 ∈ R ∧ tip x ∈ R) ↔ ∀ ⦃x : Site⦄, (∃ e ∈ G, e.1 = x ∨ tip e = x) → x ∈ R -/ grind
#pace Bethe.subset_bonds
theorem mem_polys {G : Finset Bond} {n : Fin 3 → ℕ} :
    G ∈ polys n ↔ G ⊆ bonds (brick n) ∧ IsPoly G ∧ ∀ i, span (verts G) i + 1 = n i := by simp [polys]

#pace Bethe.mem_polys
theorem sB_mem : 0.01732078328 ≤ sB ∧ sB ≤ 0.0173207833 := by
  have := tB_mem; unfold sB; /-> this : tB ∈ Set.Icc 0.50866039164 0.50866039165  ⊢ 1732078328e-11 ≤ 2 * tB - 1 ∧ 2 * tB - 1 ≤ 173207833e-10 -/ constructor <;> linarith [this.1, this.2]
#pace Bethe.sB_mem
theorem sB_pos : 0 < sB := by linarith [sB_mem.1]
#pace Bethe.sB_pos
theorem one_sub_sB_pos : 0 < 1 - sB := by linarith [sB_mem.2]
#pace Bethe.one_sub_sB_pos
theorem zB_mem : 0.01762608 ≤ zB ∧ zB ≤ 0.01762609 := by
  rw [zB, le_div_iff₀ one_sub_sB_pos, div_le_iff₀ one_sub_sB_pos]; /-> ⊢ 1762608e-8 * (1 - sB) ≤ sB ∧ sB ≤ 1762609e-8 * (1 - sB) -/ constructor <;> linarith [sB_mem.1, sB_mem.2]
#pace Bethe.zB_mem
theorem bB_mem : 2.8637929 ≤ bB ∧ bB ≤ 2.863793 := by
  have : 0 < 1 + sB := by linarith [sB_pos]
  rw [bB, le_sub_iff_add_le, sub_le_iff_le_add, le_div_iff₀ this, div_le_iff₀ this]
  --> ⊢ (2.8637929 + 1) * (1 + sB) ≤ 4 * (1 - sB) ∧ 4 * (1 - sB) ≤ (2.863793 + 1) * (1 + sB)
  constructor <;> linarith [sB_mem.1, sB_mem.2]
#pace Bethe.bB_mem
theorem piB_mem : 0.3254063 ≤ piB ∧ piB ≤ 0.3254064 := by
  have : 0 < 2 * bB := by linarith [bB_mem.1]
  rw [piB, le_div_iff₀ this, div_le_iff₀ this]; /-> ⊢ 0.3254063 * (2 * bB) ≤ bB - 1 ∧ bB - 1 ≤ 0.3254064 * (2 * bB) -/ constructor <;> linarith [bB_mem.1, bB_mem.2]

#pace Bethe.piB_mem
end
end Bethe

end

section -- Bethe.Potts


/-! Colour sums on a multigraph, with site weights `μ` and an edge kernel `U`, and their Mayer expansion. -/
namespace Bethe
open Finset Base Function
noncomputable section

variable {V ι : Type*} {μ μ' : V → ℕ → ℝ} {U U' : ℕ → ℕ → ℝ} {m o : ℕ}

theorem Potts.succ (h : Potts m μ U) : Potts (m + 1) μ U :=
  have k {c d} (e : min c (m + 1) = min d (m + 1)) : min c m = min d m := by simpa using congrArg (min · m) e
  ⟨fun _ _ _ a => h.site _ _ _ (k a), fun _ _ _ _ a b => h.edge _ _ _ _ (k a) (k b)⟩

#pace Bethe.Potts.succ
namespace Net
variable [DecidableEq V] (Γ : Net V ι)

def vs (E : Finset ι) : Finset V := E.image Γ.a ∪ E.image Γ.b
def dg (E : Finset ι) (x : V) : ℕ := #{e ∈ E | Γ.a e = x ∨ Γ.b e = x}
def ends (E : Finset ι) (x : V) : ℕ := #{e ∈ E | Γ.a e = x} + #{e ∈ E | Γ.b e = x}
def within (E : Finset ι) (T : Finset V) : Finset ι := {e ∈ E | Γ.a e ∈ T ∧ Γ.b e ∈ T}
def off (E : Finset ι) (T : Finset V) : Finset ι := {e ∈ E | Γ.a e ∉ T ∧ Γ.b e ∉ T}
def Cl (E : Finset ι) (T : Finset V) : Prop := ∀ e ∈ E, Γ.a e ∈ T ↔ Γ.b e ∈ T
/-- Every site of `A` is joined to the outside. -/
def Att (E : Finset ι) (A : Finset V) : Prop := ∀ T ⊆ A, Γ.Cl E T → T = ∅
def Con (E : Finset ι) : Prop := ∀ T, Γ.Cl E T → ∀ x ∈ Γ.vs E, x ∈ T → Γ.vs E ⊆ T

def wt (μ : V → ℕ → ℝ) (U : ℕ → ℕ → ℝ) (A : Finset V) (E : Finset ι) (σ : V → ℕ) : ℝ :=
  (∏ x ∈ A, μ x (σ x)) * ∏ e ∈ E, U (σ (Γ.a e)) (σ (Γ.b e))
def pf (μ : V → ℕ → ℝ) (U : ℕ → ℕ → ℝ) (A : Finset V) (E : Finset ι) (σ : V → ℕ) : ℝ := cint A (Γ.wt μ U A E) σ

variable {Γ} {A B T : Finset V} {E F : Finset ι} {σ : V → ℕ} {x : V} {e : ι}

theorem mem_vs : x ∈ Γ.vs E ↔ ∃ e ∈ E, Γ.a e = x ∨ Γ.b e = x := by simp only [vs, mem_union, mem_image]; /-> ⊢ ((∃ a ∈ E, Γ.a a = x) ∨ ∃ a ∈ E, Γ.b a = x) ↔ ∃ e ∈ E, Γ.a e = x ∨ Γ.b e = x -/ grind
#pace Bethe.Net.mem_vs
theorem vs_subset : Γ.vs E ⊆ A ↔ ∀ e ∈ E, Γ.a e ∈ A ∧ Γ.b e ∈ A := by simp only [subset_iff, mem_vs]; /-> ⊢ (∀ ⦃x : V⦄, (∃ e ∈ E, Γ.a e = x ∨ Γ.b e = x) → x ∈ A) ↔ ∀ e ∈ E, Γ.a e ∈ A ∧ Γ.b e ∈ A -/ grind
#pace Bethe.Net.vs_subset
theorem ends_mem (h : e ∈ E) : Γ.a e ∈ Γ.vs E ∧ Γ.b e ∈ Γ.vs E := vs_subset.1 Subset.rfl e h
#pace Bethe.Net.ends_mem
@[simp] theorem vs_empty : Γ.vs ∅ = ∅ := rfl
#pace Bethe.Net.vs_empty
theorem mem_within : e ∈ Γ.within E T ↔ e ∈ E ∧ Γ.a e ∈ T ∧ Γ.b e ∈ T := mem_filter
#pace Bethe.Net.mem_within
theorem mem_off : e ∈ Γ.off E T ↔ e ∈ E ∧ Γ.a e ∉ T ∧ Γ.b e ∉ T := mem_filter
#pace Bethe.Net.mem_off
theorem subset_off : F ⊆ Γ.off E T ↔ F ⊆ E ∧ Disjoint T (Γ.vs F) := by
  simp only [subset_iff, mem_off, disjoint_right, mem_vs]; /-> ⊢ (∀ ⦃x : ι⦄, x ∈ F → x ∈ E ∧ Γ.a x ∉ T ∧ Γ.b x ∉ T) ↔ (∀ ⦃x : ι⦄, x ∈ F → x ∈ E) ∧ ∀ ⦃a : V⦄, (∃ e ∈ F, Γ.a e = a ∨ Γ.b e = a) → a ∉ T -/ grind
#pace Bethe.Net.subset_off
theorem dg_mono (h : E ⊆ F) : Γ.dg E x ≤ Γ.dg F x := card_le_card (filter_subset_filter _ h)
#pace Bethe.Net.dg_mono
omit [DecidableEq V] in
theorem Att.anti (h : Γ.Att E A) (hB : B ⊆ A) : Γ.Att E B := fun T hT => h T (hT.trans hB)
#pace Bethe.Net.Att.anti
theorem Con.att (h : Γ.Con E) (hx : x ∈ Γ.vs E) : Γ.Att E ((Γ.vs E).erase x) := fun T hT c =>
  eq_empty_of_forall_notMem fun y hy => notMem_erase x _ (hT (h T c y (mem_of_mem_erase (hT hy)) hy hx))

#pace Bethe.Net.Con.att
theorem wt_dep (h : Potts m μ U) : Dep m (A ∪ Γ.vs E) (Γ.wt μ U A E) := fun _ _ s =>
  congrArg₂ HMul.hMul (prod_congr rfl fun x hx => h.site _ _ _ (s.1 x (mem_union_left _ hx))) (prod_congr rfl fun _ he =>
    have a := mem_union_right A (ends_mem (Γ := Γ) he).1
    have b := mem_union_right A (ends_mem (Γ := Γ) he).2
    h.edge _ _ _ _ (s.1 _ a) (s.1 _ b) (s.2 _ a _ b))

#pace Bethe.Net.wt_dep
theorem pf_dep (h : Potts m μ U) : Dep m (Γ.vs E \ A) (Γ.pf μ U A E) :=
  union_sdiff_left A (Γ.vs E) ▸ (wt_dep h).cint A

#pace Bethe.Net.pf_dep
theorem pf_empty : Γ.pf μ U ∅ E σ = ∏ e ∈ E, U (σ (Γ.a e)) (σ (Γ.b e)) := by simp [pf, wt]

#pace Bethe.Net.pf_empty
theorem pf_peel (h : Potts m μ U) (hx : x ∉ A) (ho : ∀ y, σ y < m) : Γ.pf μ U (insert x A) E σ
    = ∑ c ∈ range m, μ x c * Γ.pf μ U A E (update σ x c) - m * (μ x m * Γ.pf μ U A E (update σ x m)) := by
  have e (σ : V → ℕ) : cint A (Γ.wt μ U (insert x A) E) σ = μ x (σ x) * Γ.pf μ U A E σ := by
    rw [pf, ← cint_mul_left]
    --> ⊢ cint A (Γ.wt μ U (insert x A) E) σ = cint A (fun τ => μ x (σ x) * Γ.wt μ U A E τ) σ
    exact cint_congr fun τ e => by rw [wt, prod_insert hx, e x hx, mul_assoc, wt]
  rw [pf, (wt_dep h).cint_insert hx (C := range m) (c := m) (by simp) (by simp [ho]) (by simp)]
  --> ⊢ ∑ d ∈ range m, cint A (Γ.wt μ U (insert x A) E) (update σ x d) - ↑(#(range m)) * cint A (Γ.wt μ U (insert x A) E) (update σ x m) = …
  simp [e]

#pace Bethe.Net.pf_peel
theorem pf_gauge (κ : ℝ) (g : ℕ → ℝ) (l : V → ℝ) (hU : ∀ c d, U c d = κ * (g c * g d * U' c d))
    (hμ : ∀ x ∈ A, ∀ c, μ x c * g c ^ Γ.ends E x = l x * μ' x c) (hσ : ∀ x ∈ Γ.vs E, x ∉ A → g (σ x) = 1) :
    Γ.pf μ U A E σ = κ ^ #E * (∏ x ∈ A, l x) * Γ.pf μ' U' A E σ := by
  rw [pf, pf, ← cint_mul_left]
  --> ⊢ cint A (Γ.wt μ U A E) σ = cint A (fun τ => (κ ^ #E * ∏ x ∈ A, l x) * Γ.wt μ' U' A E τ) σ
  refine cint_congr fun τ hτ => ?_
  --> τ : V → ℕ;  hτ : ∀ x ∉ A, τ x = σ x  ⊢ Γ.wt μ U A E τ = (κ ^ #E * ∏ x ∈ A, l x) * Γ.wt μ' U' A E τ
  have k (a : ι → V) (ha : ∀ e ∈ E, a e ∈ Γ.vs E) :
      ∏ e ∈ E, g (τ (a e)) = ∏ x ∈ A, g (τ x) ^ #{e ∈ E | a e = x} := by
    simp only [← prod_const]
    --> ⊢ ∏ e ∈ E, g (τ (a e)) = ∏ x ∈ A, ∏ _x ∈ E with a _x = x, g (τ x)
    rw [prod_fiberwise_eq_prod_filter' E A a fun x => g (τ x), prod_filter_of_ne]
    --> ⊢ ∀ x ∈ E, g (τ (a x)) ≠ 1 → a x ∈ A
    exact fun e he n => by_contra fun m => n (hτ _ m ▸ hσ _ (ha e he) m)
  have := prod_congr rfl fun x hx => hμ x hx (τ x)
  --> this : ∏ x ∈ A, μ x (τ x) * g (τ x) ^ Γ.ends E x = ∏ x ∈ A, l x * μ' x (τ x)
  simp only [ends, pow_add, prod_mul_distrib, ← k Γ.a fun _ h => (ends_mem h).1,
    ← k Γ.b fun _ h => (ends_mem h).2] at this
  --> this : (∏ x ∈ A, μ x (τ x)) * ((∏ e ∈ E, g (τ (Γ.a e))) * ∏ e ∈ E, g (τ (Γ.b e))) = (∏ x ∈ A, l x) * ∏ x ∈ A, μ' x (τ x)
  simp only [wt, hU, prod_mul_distrib, prod_const]
  --> ⊢ (∏ x ∈ A, μ x (τ x)) * (κ ^ #E * (((∏ x ∈ E, g (τ (Γ.a x))) * ∏ x ∈ E, g (τ (Γ.b x))) * ∏ x ∈ E, U' (τ (Γ.a x)) (τ (Γ.b x)))) = (κ ^ #E * ∏ x ∈ A, l x) * ((∏ x ∈ A, μ' x (τ x)) * ∏ x ∈ E, U' (τ (Γ.a x)) (τ (Γ.b x)))
  linear_combination κ ^ #E * (∏ e ∈ E, U' (τ (Γ.a e)) (τ (Γ.b e))) * this

#pace Bethe.Net.pf_gauge
theorem pf_roots (r : V → ℝ) (h : ∀ x c, μ x c = r x * ind (c = 0) + μ' x c) :
    Γ.pf μ U A E (fun _ => 0) = ∑ K ∈ A.powerset, (∏ x ∈ K, r x) * Γ.pf μ' U (A \ K) E fun _ => 0 := by
  unfold pf wt
  --> ⊢ (cint A (fun σ => (∏ x ∈ A, μ x (σ x)) * ∏ e ∈ E, U (σ (Γ.a e)) (σ (Γ.b e))) fun x => 0) = ∑ K ∈ A.powerset, (∏ x ∈ K, r x) * cint (A \ K) (fun σ => (∏ x ∈ A \ K, μ' x (σ x)) * ∏ e ∈ E, U (σ (Γ.a e)) (σ (Γ.b e))) fun x => 0
  simp only [h, prod_add, sum_mul, cint_sum]
  --> ⊢ (∑ i ∈ A.powerset, cint A (fun τ => ((∏ i ∈ i, r i * ind (τ i = 0)) * ∏ i ∈ A \ i, μ' i (τ i)) * ∏ e ∈ E, U (τ (Γ.a e)) (τ (Γ.b e))) fun x => 0) = …
  refine sum_congr rfl fun K hK => ?_
  --> K : Finset V;  hK : K ∈ A.powerset
  --> ⊢ (cint A (fun τ => ((∏ i ∈ K, r i * ind (τ i = 0)) * ∏ i ∈ A \ K, μ' i (τ i)) * ∏ e ∈ E, U (τ (Γ.a e)) (τ (Γ.b e))) fun x => 0) = …
  rw [← cint_pin (mem_powerset.1 hK), ← cint_mul_left]
  --> ⊢ … = cint A (fun τ => (∏ x ∈ K, r x) * (ind (∀ x ∈ K, τ x = 0) * ((∏ x ∈ A \ K, μ' x (τ x)) * ∏ e ∈ E, U (τ (Γ.a e)) (τ (Γ.b e))))) fun x => 0
  simp only [prod_mul_distrib, ind_eq_ite, prod_boole, mul_assoc]

#pace Bethe.Net.pf_roots
/-- Identifying pinned sites. -/
theorem pf_map (f : V → V) (hf : ∀ x, (x ∈ A ∨ f x ∈ A) → f x = x) :
    Net.pf ⟨f ∘ Γ.a, f ∘ Γ.b⟩ μ U A E σ = Γ.pf μ U A E (σ ∘ f) := cint_congr₂ fun τ => by
  --> ⊢ { a := f ∘ Γ.a, b := f ∘ Γ.b }.wt μ U A E (A.piecewise τ σ) = Γ.wt μ U A E (A.piecewise τ (σ ∘ f))
  have (x : V) : A.piecewise τ σ (f x) = A.piecewise τ (σ ∘ f) x := by
    have := hf x; simp only [Finset.piecewise, comp]; /-> this : x ∈ A ∨ f x ∈ A → f x = x  ⊢ (if f x ∈ A then τ (f x) else σ (f x)) = if x ∈ A then τ x else σ (f x) -/ grind
  simp +contextual [wt, this]

#pace Bethe.Net.pf_map
variable [DecidableEq ι]

theorem pf_drop (hF : F ⊆ E) (k : ι → ℝ)
    (h : ∀ τ : V → ℕ, (∀ x ∉ A, τ x = σ x) → ∀ e ∈ E \ F, U (τ (Γ.a e)) (τ (Γ.b e)) = k e) :
    Γ.pf μ U A E σ = (∏ e ∈ E \ F, k e) * Γ.pf μ U A F σ := by
  rw [pf, pf, ← cint_mul_left]
  --> ⊢ cint A (Γ.wt μ U A E) σ = cint A (fun τ => (∏ e ∈ E \ F, k e) * Γ.wt μ U A F τ) σ
  exact cint_congr fun τ e => by rw [wt, ← prod_sdiff hF, prod_congr rfl (h τ e), wt]; /-> τ : V → ℕ;  e : ∀ x ∉ A, τ x = σ x  ⊢ (∏ x ∈ A, μ x (τ x)) * ((E \ F).prod k * ∏ x ∈ F, U (τ (Γ.a x)) (τ (Γ.b x))) = (∏ e ∈ E \ F, k e) * ((∏ x ∈ A, μ x (τ x)) * ∏ e ∈ F, U (τ (Γ.a e)) (τ (Γ.b e))) -/ ring

#pace Bethe.Net.pf_drop
theorem pf_union (h : Potts m μ U) (hd : Disjoint (A ∪ Γ.vs E) (B ∪ Γ.vs F)) :
    Γ.pf μ U (A ∪ B) (E ∪ F) σ = Γ.pf μ U A E σ * Γ.pf μ U B F σ := by
  have d := hd.mono subset_union_left subset_union_left
  --> d : Disjoint A B
  have d' : Disjoint E F := disjoint_left.2 fun e a b =>
    disjoint_left.1 hd (mem_union_right _ (ends_mem a).1) (mem_union_right _ (ends_mem b).1)
  refine (cint_congr fun τ _ => ?_).trans
    ((wt_dep h).cint_union (wt_dep h) d (hd.mono_right subset_union_left) (hd.symm.mono_right subset_union_left))
  --> τ : V → ℕ;  x✝ : ∀ x ∉ A ∪ B, τ x = σ x
  --> ⊢ Γ.wt μ U (A ∪ B) (E ∪ F) τ = Γ.wt μ U A E τ * Γ.wt μ U B F τ
  simp only [wt, prod_union d, prod_union d']; /-> ⊢ ((∏ x ∈ A, μ x (τ x)) * ∏ x ∈ B, μ x (τ x)) * ((∏ e ∈ E, U (τ (Γ.a e)) (τ (Γ.b e))) * ∏ e ∈ F, U (τ (Γ.a e)) (τ (Γ.b e))) = ((∏ x ∈ A, μ x (τ x)) * ∏ e ∈ E, U (τ (Γ.a e)) (τ (Γ.b e))) * ((∏ x ∈ B, μ x (τ x)) * ∏ e ∈ F, U (τ (Γ.a e)) (τ (Γ.b e))) -/ ring

#pace Bethe.Net.pf_union
theorem pf_split (h : Potts m μ U) (c : Γ.Cl E T) (A : Finset V) (σ : V → ℕ) :
    Γ.pf μ U A E σ = Γ.pf μ U (A \ T) (Γ.off E T) σ * Γ.pf μ U (A ∩ T) (Γ.within E T) σ := by
  rw [← pf_union h ((disjoint_union_left.2 ⟨sdiff_disjoint, (subset_off.1 Subset.rfl).2.symm⟩).mono_right
    (union_subset inter_subset_right (vs_subset.2 fun e he => (mem_within.1 he).2))), sdiff_union_inter]
  --> ⊢ Γ.pf μ U A E σ = Γ.pf μ U A (Γ.off E T ∪ Γ.within E T) σ
  congr 1; ext e; have := c e; simp only [mem_union, mem_off, mem_within]; clear * - this; /-> e : ι;  this : e ∈ E → (Γ.a e ∈ T ↔ Γ.b e ∈ T)  ⊢ e ∈ E ↔ e ∈ E ∧ Γ.a e ∉ T ∧ Γ.b e ∉ T ∨ e ∈ E ∧ Γ.a e ∈ T ∧ Γ.b e ∈ T -/ grind only

#pace Bethe.Net.pf_split
theorem pf_vs (h : Potts m μ U) (ho : o < m) (h1 : ∀ x, ∑ c ∈ range m, μ x c - m * μ x m = 1) (hA : Γ.vs E ⊆ A) :
    Γ.pf μ U A E (fun _ => o) = Γ.pf μ U (Γ.vs E) E fun _ => o := by
  have (B : Finset V) : Γ.pf μ U B ∅ (fun _ => o) = 1 := by
    induction B using Finset.induction with
    --> ⊢ (Γ.pf μ U ∅ ∅ fun x => o) = 1
    | empty => simp [pf_empty]
    | insert x B hx ih =>
      --> x : V;  hx : x ∉ B;  ih : (Γ.pf μ U B ∅ fun x => o) = 1  ⊢ (Γ.pf μ U (insert x B) ∅ fun x => o) = 1
      have (σ : V → ℕ) : Γ.pf μ U B ∅ σ = 1 := ((pf_dep h).eq (by simp)).trans ih
      simp [pf_peel h hx fun _ => ho, this, h1]
  --> this : ∀ (B : Finset V), (Γ.pf μ U B ∅ fun x => o) = 1
  have e := Γ.pf_union h (σ := fun _ => o) (A := Γ.vs E) (B := A \ Γ.vs E) (E := E) (F := ∅)
    (by simp [disjoint_sdiff])
  --> e : (Γ.pf μ U (Γ.vs E ∪ A \ Γ.vs E) (E ∪ ∅) fun x => o) = (Γ.pf μ U (Γ.vs E) E fun x => o) * Γ.pf μ U (A \ Γ.vs E) ∅ fun x => o
  rwa [union_sdiff_of_subset hA, union_empty, this, mul_one] at e

#pace Bethe.Net.pf_vs
theorem pf_mayer (h : Potts m μ U) (ho : o < m) (h1 : ∀ x, ∑ c ∈ range m, μ x c - m * μ x m = 1) (hA : Γ.vs E ⊆ A) :
    Γ.pf μ (fun c d => 1 + U c d) A E (fun _ => o) = ∑ G ∈ E.powerset, Γ.pf μ U (Γ.vs G) G fun _ => o := by
  rw [← sum_congr rfl fun G hG => pf_vs h ho h1 (A := A)
    (vs_subset.2 fun e he => vs_subset.1 hA e (mem_powerset.1 hG he))]
  --> ⊢ (Γ.pf μ (fun c d => 1 + U c d) A E fun x => o) = ∑ G ∈ E.powerset, Γ.pf μ U A G fun x => o
  unfold pf wt
  --> ⊢ (cint A (fun σ => (∏ x ∈ A, μ x (σ x)) * ∏ e ∈ E, (fun c d => 1 + U c d) (σ (Γ.a e)) (σ (Γ.b e))) fun x => o) = ∑ G ∈ E.powerset, cint A (fun σ => (∏ x ∈ A, μ x (σ x)) * ∏ e ∈ G, U (σ (Γ.a e)) (σ (Γ.b e))) fun x => o
  simp only [prod_one_add, mul_sum, cint_sum]

#pace Bethe.Net.pf_mayer
theorem pf_vs_union (h : Potts m μ U) (hd : Disjoint (Γ.vs E) (Γ.vs F)) :
    Γ.pf μ U (Γ.vs (E ∪ F)) (E ∪ F) σ = Γ.pf μ U (Γ.vs E) E σ * Γ.pf μ U (Γ.vs F) F σ := by
  rw [← pf_union h (by simpa)]
  --> ⊢ Γ.pf μ U (Γ.vs (E ∪ F)) (E ∪ F) σ = Γ.pf μ U (Γ.vs E ∪ Γ.vs F) (E ∪ F) σ
  simp only [vs, image_union]; /-> ⊢ Γ.pf μ U (image Γ.a E ∪ image Γ.a F ∪ (image Γ.b E ∪ image Γ.b F)) (E ∪ F) σ = Γ.pf μ U (image Γ.a E ∪ image Γ.b E ∪ (image Γ.a F ∪ image Γ.b F)) (E ∪ F) σ -/ rw [union_union_union_comm]

#pace Bethe.Net.pf_vs_union
omit [DecidableEq ι] in
theorem exists_component (hx : x ∈ Γ.vs E) : ∃ T, x ∈ T ∧ Γ.Cl E T ∧ Γ.Con (Γ.within E T) := by
  obtain ⟨T, ⟨h1, h2⟩, m⟩ := exists_minimal_of_wellFoundedLT (fun T => x ∈ T ∧ Γ.Cl E T)
    ⟨_, hx, fun e he => by simp [ends_mem he]⟩
  --> T : Finset V;  m : ∀ ⦃y : Finset V⦄, (fun T => x ∈ T ∧ Γ.Cl E T) y → y ⊆ T → T ⊆ y;  h1 : x ∈ T
  --> h2 : Γ.Cl E T
  refine ⟨T, h1, h2, fun S c y hy hS => ?_⟩
  --> S : Finset V;  c : Γ.Cl (Γ.within E T) S;  y : V;  hy : y ∈ Γ.vs (Γ.within E T);  hS : y ∈ S
  --> ⊢ Γ.vs (Γ.within E T) ⊆ S
  have s : Γ.vs (Γ.within E T) ⊆ T := vs_subset.2 fun e he => (mem_within.1 he).2
  have := @m {z ∈ T | z ∈ S ↔ x ∈ S} ⟨by simpa, fun e he => by
    --> e : ι;  he : e ∈ E  ⊢ Γ.a e ∈ {z ∈ T | z ∈ S ↔ x ∈ S} ↔ Γ.b e ∈ {z ∈ T | z ∈ S ↔ x ∈ S}
    have a := h2 e he; have b := c e; clear * - a b he; simp only [mem_within, mem_filter] at *; grind only⟩ (filter_subset _ _)
  --> this : T ⊆ {z ∈ T | z ∈ S ↔ x ∈ S}
  exact fun z hz => (mem_filter.1 (this (s hz))).2.2 ((mem_filter.1 (this (s hy))).2.1 hS)

#pace Bethe.Net.exists_component
theorem sum_component (W : Finset ι → ℝ) (E : Finset ι) (x : V) : ∑ G ∈ E.powerset with x ∈ Γ.vs G, W G
    = ∑ H ∈ E.powerset with x ∈ Γ.vs H, ind (Γ.Con H) * ∑ R ∈ (Γ.off E (Γ.vs H)).powerset, W (H ∪ R) := by
  classical
  simp only [ind_eq_ite, boole_mul, ← sum_filter, sum_sigma']
  --> ⊢ … = ∑ x ∈ {a ∈ {G ∈ E.powerset | x ∈ Γ.vs G} | Γ.Con a}.sigma fun a => (Γ.off E (Γ.vs a)).powerset, W (x.fst ∪ x.snd)
  refine (sum_bij (fun p _ => p.1 ∪ p.2) ?_ ?_ ?_ fun _ _ => rfl).symm
  --> ⊢ ∀ a ∈ …, a.fst ∪ a.snd ∈ {G ∈ E.powerset | x ∈ Γ.vs G}
  all_goals simp only [mem_sigma, mem_filter, mem_powerset, Sigma.forall, Sigma.exists, exists_prop]
  --> ⊢ ∀ (a b : Finset ι), ((a ⊆ E ∧ x ∈ Γ.vs a) ∧ Γ.Con a) ∧ b ⊆ Γ.off E (Γ.vs a) → a ∪ b ⊆ E ∧ x ∈ Γ.vs (a ∪ b)
  · intro H R h
    --> H R : Finset ι;  h : ((H ⊆ E ∧ x ∈ Γ.vs H) ∧ Γ.Con H) ∧ R ⊆ Γ.off E (Γ.vs H)
    --> ⊢ H ∪ R ⊆ E ∧ x ∈ Γ.vs (H ∪ R)
    obtain ⟨e, he, i⟩ := mem_vs.1 h.1.1.2
    --> e : ι;  he : e ∈ H;  i : Γ.a e = x ∨ Γ.b e = x
    exact ⟨union_subset h.1.1.1 (subset_off.1 h.2).1, mem_vs.2 ⟨e, mem_union_left _ he, i⟩⟩
  --> ⊢ ∀ (a b : Finset ι), ((a ⊆ E ∧ x ∈ Γ.vs a) ∧ Γ.Con a) ∧ b ⊆ Γ.off E (Γ.vs a) → ∀ (a_1 b_1 : Finset ι), ((a_1 ⊆ E ∧ x ∈ Γ.vs a_1) ∧ Γ.Con a_1) ∧ b_1 ⊆ Γ.off E (Γ.vs a_1) → a ∪ b = a_1 ∪ b_1 → ⟨a, b⟩ = ⟨a_1, b_1⟩
  · have k {H H' R} (c : Γ.Con H) (h : x ∈ Γ.vs H) (h' : x ∈ Γ.vs H') (hR : R ⊆ Γ.off E (Γ.vs H'))
        (s : H ⊆ H' ∪ R) : H ⊆ H' := by
      have := c (Γ.vs H') (fun e he => (mem_union.1 (s he)).elim (fun m => by simp [ends_mem m])
        fun m => by simp [mem_off.1 (hR m)]) x h h'
      --> this : Γ.vs H ⊆ Γ.vs H'
      exact fun e he => (mem_union.1 (s he)).resolve_right fun r => (mem_off.1 (hR r)).2.1 (this (ends_mem he).1)
    have d {H R} (hR : R ⊆ Γ.off E (Γ.vs H)) : (H ∪ R) \ H = R :=
      union_sdiff_cancel_left (disjoint_left.2 fun e a b => (mem_off.1 (hR b)).2.1 (ends_mem a).1)
    intro H R h H' R' h' e
    --> H R : Finset ι;  h : ((H ⊆ E ∧ x ∈ Γ.vs H) ∧ Γ.Con H) ∧ R ⊆ Γ.off E (Γ.vs H);  H' R' : Finset ι
    --> h' : ((H' ⊆ E ∧ x ∈ Γ.vs H') ∧ Γ.Con H') ∧ R' ⊆ Γ.off E (Γ.vs H');  e : H ∪ R = H' ∪ R'
    --> ⊢ ⟨H, R⟩ = ⟨H', R'⟩
    obtain rfl := (k h.1.2 h.1.1.2 h'.1.1.2 h'.2 (e ▸ subset_union_left)).antisymm
      (k h'.1.2 h'.1.1.2 h.1.1.2 h.2 (e ▸ subset_union_left))
    --> h' : ((H ⊆ E ∧ x ∈ Γ.vs H) ∧ Γ.Con H) ∧ R' ⊆ Γ.off E (Γ.vs H);  e : H ∪ R = H ∪ R'
    --> ⊢ ⟨H, R⟩ = ⟨H, R'⟩
    rw [← d h.2, e, d h'.2]
  --> ⊢ ∀ (b : Finset ι), b ⊆ E ∧ x ∈ Γ.vs b → ∃ a b_1, (((a ⊆ E ∧ x ∈ Γ.vs a) ∧ Γ.Con a) ∧ b_1 ⊆ Γ.off E (Γ.vs a)) ∧ a ∪ b_1 = b
  · intro G h
    --> G : Finset ι;  h : G ⊆ E ∧ x ∈ Γ.vs G
    --> ⊢ ∃ a b, (((a ⊆ E ∧ x ∈ Γ.vs a) ∧ Γ.Con a) ∧ b ⊆ Γ.off E (Γ.vs a)) ∧ a ∪ b = G
    obtain ⟨T, h1, h2, c⟩ := exists_component h.2
    --> T : Finset V;  h1 : x ∈ T;  h2 : Γ.Cl G T;  c : Γ.Con (Γ.within G T)
    obtain ⟨e, he, i⟩ := mem_vs.1 h.2
    --> e : ι;  he : e ∈ G;  i : Γ.a e = x ∨ Γ.b e = x
    refine ⟨Γ.within G T, Γ.off G T, ⟨⟨⟨(filter_subset _ _).trans h.1, mem_vs.2 ⟨e, mem_within.2 ⟨he, ?_⟩, i⟩⟩, c⟩,
      subset_off.2 ⟨(filter_subset _ _).trans h.1,
        (subset_off.1 Subset.rfl).2.mono_left (vs_subset.2 fun e he => (mem_within.1 he).2)⟩⟩, ?_⟩
    --> ⊢ Γ.a e ∈ T ∧ Γ.b e ∈ T
    · have := h2 e he; clear * - this i h1; /-> this : Γ.a e ∈ T ↔ Γ.b e ∈ T -/ grind
    --> ⊢ Γ.within G T ∪ Γ.off G T = G
    · ext e; have := h2 e; simp only [mem_union, mem_off, mem_within]; clear * - this; /-> this : e ∈ G → (Γ.a e ∈ T ↔ Γ.b e ∈ T)  ⊢ e ∈ G ∧ Γ.a e ∈ T ∧ Γ.b e ∈ T ∨ e ∈ G ∧ Γ.a e ∉ T ∧ Γ.b e ∉ T ↔ e ∈ G -/ grind only

#pace Bethe.Net.sum_component
/-- The sum of a multiplicative weight over edge sets is a gas of connected pieces. -/
theorem gas_step {W w : Finset ι → ℝ} (hW : ∀ G H, Disjoint (Γ.vs G) (Γ.vs H) → W (G ∪ H) = W G * W H)
    {Ed : Finset V → Finset ι} (P : ι → Prop) (hE : ∀ A e, e ∈ Ed A ↔ P e ∧ Γ.a e ∈ A ∧ Γ.b e ∈ A)
    (hw : ∀ H : Finset ι, H.Nonempty → w H = ind (Γ.Con H) * -W H)
    {Z : Finset V → ℝ} (hZ : ∀ A, Z A = ∑ G ∈ (Ed A).powerset, W G) (A : Finset V) (x : V) :
    Z (A.erase x) = Z A + ∑ S ∈ A.powerset with x ∈ S, (∑ H ∈ (Ed S).powerset with Γ.vs H = S, w H) * Z (A \ S) := by
  have o (T) : Γ.off (Ed A) T = Ed (A \ T) := by ext; simp only [mem_off, hE, mem_sdiff]; clear * -; /-> a✝ : ι  ⊢ (P a✝ ∧ Γ.a a✝ ∈ A ∧ Γ.b a✝ ∈ A) ∧ Γ.a a✝ ∉ T ∧ Γ.b a✝ ∉ T ↔ P a✝ ∧ (Γ.a a✝ ∈ A ∧ Γ.a a✝ ∉ T) ∧ Γ.b a✝ ∈ A ∧ Γ.b a✝ ∉ T -/ grind only
  have s (G B) : G ⊆ Ed B ↔ (∀ e ∈ G, P e) ∧ Γ.vs G ⊆ B := by
    rw [vs_subset, ← forall₂_and]; /-> ⊢ G ⊆ Ed B ↔ ∀ x ∈ G, P x ∧ Γ.a x ∈ B ∧ Γ.b x ∈ B -/ simp only [subset_iff, hE]
  have a : ∑ G ∈ (Ed A).powerset with x ∉ Γ.vs G, W G = Z (A.erase x) := by
    rw [hZ, erase_eq, ← o]; congr 1; ext; /-> a✝ : Finset ι  ⊢ a✝ ∈ {G ∈ (Ed A).powerset | x ∉ Γ.vs G} ↔ a✝ ∈ (Γ.off (Ed A) {x}).powerset -/ simp [subset_off]
  rw [hZ A, ← sum_filter_not_add_sum_filter _ (x ∈ Γ.vs ·) W, a, sum_component, add_assoc, left_eq_add,
    ← sum_fiberwise_of_maps_to (g := Γ.vs) (t := {S ∈ A.powerset | x ∈ S}) (by simp +contextual [s]),
    ← sum_add_distrib]
  --> ⊢ ∑ x_1 ∈ A.powerset with x ∈ x_1, (∑ i ∈ {H ∈ (Ed A).powerset | x ∈ Γ.vs H} with Γ.vs i = x_1, ind (Γ.Con i) * ∑ R ∈ (Γ.off (Ed A) (Γ.vs i)).powerset, W (i ∪ R) + (∑ H ∈ (Ed x_1).powerset with Γ.vs H = x_1, w H) * Z (A \ x_1)) = 0
  refine sum_eq_zero fun S hS => ?_
  --> S : Finset V;  hS : S ∈ {S ∈ A.powerset | x ∈ S}
  --> ⊢ ∑ i ∈ {H ∈ (Ed A).powerset | x ∈ Γ.vs H} with Γ.vs i = S, … + (∑ H ∈ (Ed S).powerset with Γ.vs H = S, w H) * Z (A \ S) = 0
  rw [mem_filter, mem_powerset] at hS
  --> hS : S ⊆ A ∧ x ∈ S
  rw [add_eq_zero_iff_neg_eq, sum_mul, ← sum_neg_distrib]
  --> ⊢ ∑ x ∈ {H ∈ (Ed A).powerset | x ∈ Γ.vs H} with Γ.vs x = S, -(ind (Γ.Con x) * ∑ R ∈ (Γ.off (Ed A) (Γ.vs x)).powerset, W (x ∪ R)) = ∑ i ∈ (Ed S).powerset with Γ.vs i = S, w i * Z (A \ S)
  refine sum_congr (by ext; simp +contextual [s, hS]) fun H hH => ?_
  --> H : Finset ι;  hH : H ∈ {H ∈ (Ed S).powerset | Γ.vs H = S}
  --> ⊢ -(ind (Γ.Con H) * ∑ R ∈ (Γ.off (Ed A) (Γ.vs H)).powerset, W (H ∪ R)) = w H * Z (A \ S)
  obtain rfl := (mem_filter.1 hH).2
  --> hS : Γ.vs H ⊆ A ∧ x ∈ Γ.vs H;  hH : H ∈ {H_1 ∈ (Ed (Γ.vs H)).powerset | Γ.vs H_1 = Γ.vs H}
  --> ⊢ -(ind (Γ.Con H) * ∑ R ∈ (Γ.off (Ed A) (Γ.vs H)).powerset, W (H ∪ R)) = w H * Z (A \ Γ.vs H)
  rw [sum_congr rfl fun R hR => hW H R (subset_off.1 (mem_powerset.1 hR)).2, ← mul_sum,
    o, ← hZ, hw H ((mem_vs.1 hS.2).imp fun _ h => h.1)]; /-> ⊢ -(ind (Γ.Con H) * (W H * Z (A \ Γ.vs H))) = ind (Γ.Con H) * -W H * Z (A \ Γ.vs H) -/ ring

#pace Bethe.Net.gas_step
end Net
end
end Bethe

end

section -- Bethe.Sign


/-! With `-m` colours, edge weight `u + (1 + m u) δ` and a small weight `ρ` for deleting a site, the colour sum is
positive if every site is joined to a pinned one, and negative for a connected graph with no pinned site. -/
namespace Bethe.Net
open Finset Base Function
noncomputable section
variable {V ι : Type*} {m : ℕ} {u K : ℝ} {ρ : V → ℝ}

def nu (m : ℕ) (ρ : V → ℝ) (x : V) (c : ℕ) : ℝ := if c = 0 then ρ x else if c < m then 0 else 1
def ker (m : ℕ) (u : ℝ) (c d : ℕ) : ℝ := if c = 0 ∨ d = 0 then -1 else if c = d then u + (1 + m * u) else u

theorem potts_nu (hm : 0 < m) : Potts m (nu m ρ) (ker m u) :=
  have k {c d} (e : min c m = min d m) : (c = 0 ↔ d = 0) ∧ (c < m ↔ d < m) :=
    ⟨by simpa [hm.ne'] using congrArg (· = 0) e, by simpa using congrArg (· < m) e⟩
  ⟨fun _ _ _ a => by simp only [nu, k a], fun _ _ _ _ a b c => by simp only [ker, k a, k b, c]⟩

#pace Bethe.Net.potts_nu
variable [DecidableEq V] [DecidableEq ι] {Γ : Net V ι} {A B T : Finset V} {E F : Finset ι} {σ : V → ℕ} {x : V} {e : ι}

def Fk (Γ : Net V ι) (m : ℕ) (u : ℝ) (ρ : V → ℝ) (A : Finset V) (E : Finset ι) : ℝ :=
  Γ.pf (nu m ρ) (ker m u) A E fun _ => m
def pin (Γ : Net V ι) (m : ℕ) (u : ℝ) (ρ : V → ℝ) (A : Finset V) (E : Finset ι) (x : V) (c : ℕ) : ℝ :=
  Γ.pf (nu m ρ) (ker m u) A E (update (fun _ => m) x c)

theorem pf_edge {μ U} (he : e ∉ E) (ha : Γ.a e ∉ A) (hb : Γ.b e ∉ A) (σ : V → ℕ) :
    Γ.pf μ U A (insert e E) σ = U (σ (Γ.a e)) (σ (Γ.b e)) * Γ.pf μ U A E σ := by
  rw [pf_drop (subset_insert e E) fun _ => U (σ (Γ.a e)) (σ (Γ.b e))] <;>
    simp +contextual [insert_sdiff_cancel he, ha, hb]

#pace Bethe.Net.pf_edge
variable (hm : 0 < m)
include hm

theorem abs_pf_zero (hF : F ⊆ E) (h0 : ∀ e ∈ E, e ∉ F → Γ.a e ∉ A ∧ σ (Γ.a e) = 0 ∨ Γ.b e ∉ A ∧ σ (Γ.b e) = 0)
    (h1 : ∀ e ∈ F, ∀ x, Γ.a e = x ∨ Γ.b e = x → x ∉ A → σ x = m) :
    |Γ.pf (nu m ρ) (ker m u) A E σ| = |Γ.Fk m u ρ A F| := by
  rw [pf_drop hF (fun _ => -1) fun τ hτ e he => if_pos (by grind), (pf_dep (potts_nu hm)).eq (τ := fun _ => m)]
  --> ⊢ |(∏ e ∈ E \ F, -1) * Γ.pf (nu m ρ) (ker m u) A F fun x => m| = |Γ.Fk m u ρ A F|
  · simp [Fk]
  --> ⊢ ∀ x ∈ Γ.vs F \ A, σ x = m
  · simp only [mem_sdiff, mem_vs]; /-> ⊢ ∀ (x : V), (∃ e ∈ F, Γ.a e = x ∨ Γ.b e = x) ∧ x ∉ A → σ x = m -/ grind

#pace Bethe.Net.abs_pf_zero
omit [DecidableEq ι] in
theorem Fk_peel (hx : x ∉ A) : Γ.Fk m u ρ (insert x A) E
    = ρ x * Γ.pin m u ρ A E x 0 + Γ.Fk m u ρ A E - (m + 1) * Γ.pin m u ρ A E x (m + 1) := by
  rw [Fk, pf_peel (potts_nu hm).succ hx fun _ => m.lt_succ_self, sum_range_succ, update_eq_self x fun _ => m,
    sum_eq_single_of_mem 0 (by simpa) (by simp +contextual [nu])]
  --> ⊢ (nu m ρ x 0 * Γ.pf (nu m ρ) (ker m u) A E (update (fun x => m) x 0) + nu m ρ x m * Γ.pf (nu m ρ) (ker m u) A E fun x => m) - ↑(m + 1) * (nu m ρ x (m + 1) * Γ.pf (nu m ρ) (ker m u) A E (update (fun x => m) x (m + 1))) = …
  simp [nu, hm.ne', Fk, pin]

#pace Bethe.Net.Fk_peel
theorem Fk_closed (hx : x ∉ A) (hT : T ⊆ insert x A) (hxT : x ∈ T) (c : Γ.Cl E T) :
    Γ.Fk m u ρ (insert x A) E = ρ x * Γ.pin m u ρ A E x 0 - m * Γ.Fk m u ρ A E := by
  suffices Γ.pin m u ρ A E x (m + 1) = Γ.Fk m u ρ A E by rw [Fk_peel hm hx, this]; /-> this : Γ.pin m u ρ A E x (m + 1) = Γ.Fk m u ρ A E  ⊢ ρ x * Γ.pin m u ρ A E x 0 + Γ.Fk m u ρ A E - (↑m + 1) * Γ.Fk m u ρ A E = … -/ ring
  rw [pin, Fk, pf_split (potts_nu hm) c, pf_split (potts_nu hm) c]
  --> ⊢ Γ.pf (nu m ρ) (ker m u) (A \ T) (Γ.off E T) (update (fun x => m) x (m + 1)) * Γ.pf (nu m ρ) (ker m u) (A ∩ T) (Γ.within E T) (update (fun x => m) x (m + 1)) = (Γ.pf (nu m ρ) (ker m u) (A \ T) (Γ.off E T) fun x => m) * Γ.pf (nu m ρ) (ker m u) (A ∩ T) (Γ.within E T) fun x => m
  refine congrArg₂ HMul.hMul ((pf_dep (potts_nu hm)).eq fun y hy => update_of_ne ?_ ..) (pf_dep (potts_nu hm) _ _ ?_)
  --> y : V;  hy : y ∈ Γ.vs (Γ.off E T) \ (A \ T)  ⊢ y ≠ x
  · rintro rfl; /-> hx : y ∉ A;  hT : T ⊆ insert y A;  hxT : y ∈ T  ⊢ False -/ exact disjoint_left.1 (subset_off.1 Subset.rfl).2 hxT (sdiff_subset hy)
  --> ⊢ Same m (Γ.vs (Γ.within E T) \ (A ∩ T)) (update (fun x => m) x (m + 1)) fun x => m
  · refine Same.mono (D' := {x}) (by simp [Same]) fun y => ?_
    --> y : V  ⊢ y ∈ Γ.vs (Γ.within E T) \ (A ∩ T) → y ∈ {x}
    simp only [mem_sdiff, mem_vs, mem_within]; clear c; /-> ⊢ (∃ e, (e ∈ E ∧ Γ.a e ∈ T ∧ Γ.b e ∈ T) ∧ (Γ.a e = y ∨ Γ.b e = y)) ∧ y ∉ A ∩ T → y ∈ {x} -/ grind

#pace Bethe.Net.Fk_closed
theorem Fk_edge (he : e ∉ E) (hn : ¬(Γ.a e ∈ A ∧ Γ.b e ∈ A)) (h : Γ.Att (insert e E) A) (u : ℝ) (ρ : V → ℝ) :
    Γ.Att E A ∧ Γ.Fk m u ρ A (insert e E) = (u + (1 + m * u)) * Γ.Fk m u ρ A E ∨
    ∃ x ∈ A, ∃ D, |D| = |ρ x| * |Γ.Fk m u ρ (A.erase x) (Γ.off E {x})| ∧ Γ.Att E (A.erase x) ∧
      Γ.Fk m u ρ A (insert e E) = u * Γ.Fk m u ρ A E + (1 + m * u) * Γ.Fk m u ρ (A.erase x) E - (1 + u) * D ∧
      (Γ.Att E A ∨ Γ.Fk m u ρ A E = D - m * Γ.Fk m u ρ (A.erase x) E) := by
  have att {B} (s : B ⊆ A) (ha : Γ.a e ∉ B) (hb : Γ.b e ∉ B) : Γ.Att E B := fun T hT c =>
    h T (hT.trans s) ((forall_mem_insert _ _ _).2 ⟨iff_of_false (ha <| hT ·) (hb <| hT ·), c⟩)
  by_cases o : Γ.a e ∉ A ∧ Γ.b e ∉ A
  --> o : Γ.a e ∉ A ∧ Γ.b e ∉ A
  · exact .inl ⟨att Subset.rfl o.1 o.2, by simp [Fk, pf_edge he o.1 o.2, ker, hm.ne']⟩
  --> o : ¬(Γ.a e ∉ A ∧ Γ.b e ∉ A)
  obtain ⟨x, hx, i⟩ : ∃ x ∈ A, Γ.a e = x ∧ Γ.b e ∉ A ∨ Γ.b e = x ∧ Γ.a e ∉ A := by clear * - o hn; grind
  obtain ⟨ha, hb⟩ : Γ.a e ∉ A.erase x ∧ Γ.b e ∉ A.erase x := by clear * - i; grind
  replace att := att (erase_subset x A) ha hb
  --> att : Γ.Att E (A.erase x)
  have n := notMem_erase x A
  --> n : x ∉ A.erase x
  refine .inr ⟨x, hx, ρ x * Γ.pin m u ρ (A.erase x) E x 0, ?_, att, ?_, or_iff_not_imp_left.2 fun h => ?_⟩
  --> ⊢ |ρ x * Γ.pin m u ρ (A.erase x) E x 0| = |ρ x| * |Γ.Fk m u ρ (A.erase x) (Γ.off E {x})|
  · rw [abs_mul, pin, abs_pf_zero hm (F := Γ.off E {x}) (filter_subset _ _)] <;>
      (simp only [mem_off]; clear * -; grind)
  --> ⊢ Γ.Fk m u ρ A (insert e E) = … - (1 + u) * (ρ x * Γ.pin m u ρ (A.erase x) E x 0)
  · have k (c : ℕ) : Γ.pin m u ρ (A.erase x) (insert e E) x c = ker m u c m * Γ.pin m u ρ (A.erase x) E x c := by
      refine (pf_edge he ha hb _).trans (congrArg (· * _) ?_)
      --> ⊢ ker m u (update (fun x => m) x c (Γ.a e)) (update (fun x => m) x c (Γ.b e)) = ker m u c m
      obtain i | i := i <;> rw [i.1, update_self, update_of_ne (ne_of_mem_of_not_mem hx i.2).symm]
      --> i : Γ.b e = x ∧ Γ.a e ∉ A  ⊢ ker m u m c = ker m u c m
      simp only [ker, or_comm, eq_comm]
    have p (E : Finset ι) := Γ.Fk_peel hm n (u := u) (ρ := ρ) (E := E)
    --> p : ∀ (E : Finset ι), Γ.Fk m u ρ (insert x (A.erase x)) E = ρ x * Γ.pin m u ρ (A.erase x) E x 0 + Γ.Fk m u ρ (A.erase x) E - (↑m + 1) * Γ.pin m u ρ (A.erase x) E x (m + 1)
    rw [insert_erase hx] at p
    --> p : ∀ (E : Finset ι), Γ.Fk m u ρ A E = …
    rw [p, p, k, k]
    --> ⊢ ρ x * (ker m u 0 m * Γ.pin m u ρ (A.erase x) E x 0) + Γ.Fk m u ρ (A.erase x) (insert e E) - (↑m + 1) * (ker m u (m + 1) m * Γ.pin m u ρ (A.erase x) E x (m + 1)) = u * (ρ x * Γ.pin m u ρ (A.erase x) E x 0 + Γ.Fk m u ρ (A.erase x) E - (↑m + 1) * Γ.pin m u ρ (A.erase x) E x (m + 1)) + … - …
    simp [Fk, pf_edge he ha hb, ker, hm.ne']; /-> ⊢ (-… + (u + (1 + ↑m * u)) * Γ.pf (nu m ρ) (ker m u) (A.erase x) E fun x => m) - (↑m + 1) * (u * Γ.pin m u ρ (A.erase x) E x (m + 1)) = (u * ((ρ x * Γ.pin m u ρ (A.erase x) E x 0 + Γ.pf (nu m ρ) (ker m u) (A.erase x) E fun x => m) - (↑m + 1) * Γ.pin m u ρ (A.erase x) E x (m + 1)) + (1 + ↑m * u) * Γ.pf (nu m ρ) (ker m u) (A.erase x) E fun x => m) - (1 + u) * (ρ x * Γ.pin m u ρ (A.erase x) E x 0) -/ ring
  --> h : ¬Γ.Att E A
  --> ⊢ Γ.Fk m u ρ A E = ρ x * Γ.pin m u ρ (A.erase x) E x 0 - ↑m * Γ.Fk m u ρ (A.erase x) E
  · simp only [Att, not_forall] at h
    --> h : ∃ x, ∃ (_ : x ⊆ A) (_ : Γ.Cl E x), ¬x = ∅
    obtain ⟨T, hT, c, ne⟩ := h
    --> h : Γ.Att (insert e E) A;  T : Finset V;  hT : T ⊆ A;  c : Γ.Cl E T;  ne : ¬T = ∅
    rw [← Fk_closed hm n (by rwa [insert_erase hx]) (by_contra fun m => ne (att T (subset_erase.2 ⟨hT, m⟩) c)) c,
      insert_erase hx]

#pace Bethe.Net.Fk_edge
theorem abs_off_le (hK : 0 ≤ K) (hx : x ∉ A)
    (h : ∀ B ⊆ A, ∀ F e, e ∉ F → insert e F ⊆ E → ¬(Γ.a e ∈ B ∧ Γ.b e ∈ B) → Γ.Att (insert e F) B →
      |Γ.Fk m u ρ B F| ≤ K * Γ.Fk m u ρ B (insert e F)) :
    |Γ.Fk m u ρ A (Γ.off E {x})| ≤ K ^ Γ.dg E x * |Γ.Fk m u ρ A E| := by
  have k (B F e) (hB : B ⊆ A) (he : e ∉ F) (hs : insert e F ⊆ E) (i : Γ.a e = x ∨ Γ.b e = x) :
      |Γ.Fk m u ρ B F| ≤ K * |Γ.Fk m u ρ B (insert e F)| := by
    induction B using Finset.strongInduction generalizing F with
    | H B ih =>
      --> ih : ∀ t ⊂ B, ∀ (F : Finset ι), t ⊆ A → e ∉ F → insert e F ⊆ E → |Γ.Fk m u ρ t F| ≤ K * |Γ.Fk m u ρ t (insert e F)|
      have hn : ¬(Γ.a e ∈ B ∧ Γ.b e ∈ B) := by clear * - i hx hB; grind
      by_cases a : Γ.Att (insert e F) B
      --> a : Γ.Att (insert e F) B
      · grw [h B hB F e he hs hn a, ← le_abs_self]
      --> a : ¬Γ.Att (insert e F) B
      simp only [Att, not_forall] at a
      --> a : ∃ x, ∃ (_ : x ⊆ B) (_ : Γ.Cl (insert e F) x), ¬x = ∅
      obtain ⟨T, hT, c, ne⟩ := a
      --> T : Finset V;  hT : T ⊆ B;  c : Γ.Cl (insert e F) T;  ne : ¬T = ∅
      obtain ⟨c1, c2⟩ := (forall_mem_insert _ _ _).1 c
      --> c1 : Γ.a e ∈ T ↔ Γ.b e ∈ T;  c2 : ∀ x ∈ F, Γ.a x ∈ T ↔ Γ.b x ∈ T
      have o : Γ.a e ∉ T ∧ Γ.b e ∉ T := by clear * - c1 hn hT; grind
      rw [Fk, Fk, pf_split (potts_nu hm) c, pf_split (potts_nu hm) c2, abs_mul, abs_mul, ← mul_assoc,
        show Γ.off (insert e F) T = insert e (Γ.off F T) by simp [off, filter_insert, o],
        show Γ.within (insert e F) T = Γ.within F T by simp [within, filter_insert, o]]
      --> ⊢ |Γ.pf (nu m ρ) (ker m u) (B \ T) (Γ.off F T) fun x => m| * |Γ.pf (nu m ρ) (ker m u) (B ∩ T) (Γ.within F T) fun x => m| ≤ K * |Γ.pf (nu m ρ) (ker m u) (B \ T) (insert e (Γ.off F T)) fun x => m| * |Γ.pf (nu m ρ) (ker m u) (B ∩ T) (Γ.within F T) fun x => m|
      exact mul_le_mul_of_nonneg_right (ih _ (sdiff_ssubset hT (nonempty_iff_ne_empty.2 ne)) _ (sdiff_subset.trans hB)
        (fun m => he (mem_off.1 m).1) ((insert_subset_insert e (filter_subset _ _)).trans hs)) (abs_nonneg _)
  clear h
  suffices ∀ S : Finset ι, (∀ e ∈ S, e ∈ E ∧ (Γ.a e = x ∨ Γ.b e = x)) →
      |Γ.Fk m u ρ A (E \ S)| ≤ K ^ #S * |Γ.Fk m u ρ A E| by
    --> this : ∀ (S : Finset ι), (∀ e ∈ S, e ∈ E ∧ (Γ.a e = x ∨ Γ.b e = x)) → |Γ.Fk m u ρ A (E \ S)| ≤ K ^ #S * |Γ.Fk m u ρ A E|
    simpa [← filter_not, off, dg] using this _ fun _ => mem_filter.1
  intro S hS
  --> S : Finset ι;  hS : ∀ e ∈ S, e ∈ E ∧ (Γ.a e = x ∨ Γ.b e = x)
  induction S using Finset.induction with
  --> hS : ∀ e ∈ ∅, e ∈ E ∧ (Γ.a e = x ∨ Γ.b e = x)  ⊢ |Γ.Fk m u ρ A (E \ ∅)| ≤ K ^ #∅ * |Γ.Fk m u ρ A E|
  | empty => simp
  | insert e S he ih =>
    --> e : ι;  he : e ∉ S
    --> ih : (∀ e ∈ S, e ∈ E ∧ (Γ.a e = x ∨ Γ.b e = x)) → |Γ.Fk m u ρ A (E \ S)| ≤ K ^ #S * |Γ.Fk m u ρ A E|
    --> hS : ∀ e_1 ∈ insert e S, e_1 ∈ E ∧ (Γ.a e_1 = x ∨ Γ.b e_1 = x)
    --> ⊢ |Γ.Fk m u ρ A (E \ insert e S)| ≤ K ^ #(insert e S) * |Γ.Fk m u ρ A E|
    rw [forall_mem_insert] at hS
    --> hS : (e ∈ E ∧ (Γ.a e = x ∨ Γ.b e = x)) ∧ ∀ x_1 ∈ S, x_1 ∈ E ∧ (Γ.a x_1 = x ∨ Γ.b x_1 = x)
    have : insert e (E \ insert e S) = E \ S := by rw [sdiff_insert, insert_erase (mem_sdiff.2 ⟨hS.1.1, he⟩)]
    grw [k A _ e Subset.rfl (by simp) (this ▸ sdiff_subset) hS.1.2, this, ih hS.2, card_insert_of_notMem he,
      pow_succ', mul_assoc]

#pace Bethe.Net.abs_off_le
variable (h2 : m ≤ 2) (hu : 1 / 3 ≤ u)
include h2 hu

theorem Fk_main (hρ : ∀ x ∈ A, |ρ x| * 3 ^ Γ.dg E x ≤ 1 / 4) (h : Γ.Att E A) : 0 < Γ.Fk m u ρ A E ∧
    ∀ e ∈ E, ¬(Γ.a e ∈ A ∧ Γ.b e ∈ A) → |Γ.Fk m u ρ A (E.erase e)| ≤ 3 * Γ.Fk m u ρ A E := by
  induction E using Finset.strongInduction generalizing A with
  | H E ih =>
    --> ih : ∀ t ⊂ E, ∀ {A : Finset V}, (∀ x ∈ A, |ρ x| * 3 ^ Γ.dg t x ≤ 1 / 4) → Γ.Att t A → 0 < Γ.Fk m u ρ A t ∧ ∀ e ∈ t, ¬(Γ.a e ∈ A ∧ Γ.b e ∈ A) → |Γ.Fk m u ρ A (t.erase e)| ≤ 3 * Γ.Fk m u ρ A t
    suffices ∀ e ∈ E, ¬(Γ.a e ∈ A ∧ Γ.b e ∈ A) →
        0 < Γ.Fk m u ρ A E ∧ |Γ.Fk m u ρ A (E.erase e)| ≤ 3 * Γ.Fk m u ρ A E by
      --> this : ∀ e ∈ E, ¬(Γ.a e ∈ A ∧ Γ.b e ∈ A) → 0 < Γ.Fk m u ρ A E ∧ |Γ.Fk m u ρ A (E.erase e)| ≤ 3 * Γ.Fk m u ρ A E
      refine ⟨by_contra fun n => ?_, fun e he hn => (this e he hn).2⟩
      --> n : ¬0 < Γ.Fk m u ρ A E  ⊢ False
      have i (e he) := not_not.1 fun hn => n (this e he hn).1
      --> i : ∀ e ∈ E, Γ.a e ∈ A ∧ Γ.b e ∈ A
      obtain rfl := h A Subset.rfl fun e he => by simp [i e he]
      --> hρ : ∀ x ∈ ∅, |ρ x| * 3 ^ Γ.dg E x ≤ 1 / 4;  h : Γ.Att E ∅
      --> this : ∀ e ∈ E, ¬(Γ.a e ∈ ∅ ∧ Γ.b e ∈ ∅) → 0 < Γ.Fk m u ρ ∅ E ∧ |Γ.Fk m u ρ ∅ (E.erase e)| ≤ 3 * Γ.Fk m u ρ ∅ E
      --> n : ¬0 < Γ.Fk m u ρ ∅ E;  i : ∀ e ∈ E, Γ.a e ∈ ∅ ∧ Γ.b e ∈ ∅
      obtain rfl := eq_empty_of_forall_notMem fun e he => notMem_empty _ (i e he).1
      --> ih : ∀ t ⊂ ∅, ∀ {A : Finset V}, (∀ x ∈ A, |ρ x| * 3 ^ Γ.dg t x ≤ 1 / 4) → Γ.Att t A → 0 < Γ.Fk m u ρ A t ∧ ∀ e ∈ t, ¬(Γ.a e ∈ A ∧ Γ.b e ∈ A) → |Γ.Fk m u ρ A (t.erase e)| ≤ 3 * Γ.Fk m u ρ A t
      --> hρ : ∀ x ∈ ∅, |ρ x| * 3 ^ Γ.dg ∅ x ≤ 1 / 4;  h : Γ.Att ∅ ∅
      --> this : ∀ e ∈ ∅, ¬(Γ.a e ∈ ∅ ∧ Γ.b e ∈ ∅) → 0 < Γ.Fk m u ρ ∅ ∅ ∧ |Γ.Fk m u ρ ∅ (∅.erase e)| ≤ 3 * Γ.Fk m u ρ ∅ ∅
      --> n : ¬0 < Γ.Fk m u ρ ∅ ∅;  i : ∀ e ∈ ∅, Γ.a e ∈ ∅ ∧ Γ.b e ∈ ∅
      simp [Fk, pf_empty] at n
    intro e he hn
    --> e : ι;  he : e ∈ E;  hn : ¬(Γ.a e ∈ A ∧ Γ.b e ∈ A)
    replace ih {F B} (s : F ⊆ E.erase e) (hB : B ⊆ A) := @ih F (s.trans_ssubset (erase_ssubset he)) B fun x hx => by
      --> F : Finset ι;  B : Finset V;  s : F ⊆ E.erase e;  hB : B ⊆ A;  x : V;  hx : x ∈ B
      --> ⊢ |ρ x| * 3 ^ Γ.dg F x ≤ 1 / 4
      grw [dg_mono (s.trans (erase_subset e E)), hρ x (hB hx)]; /-> ⊢ 1 ≤ 3 -/ norm_num
    --> ih : ∀ {F : Finset ι} {B : Finset V}, F ⊆ E.erase e → B ⊆ A → Γ.Att F B → 0 < Γ.Fk m u ρ B F ∧ ∀ e ∈ F, ¬(Γ.a e ∈ B ∧ Γ.b e ∈ B) → |Γ.Fk m u ρ B (F.erase e)| ≤ 3 * Γ.Fk m u ρ B F
    have := Fk_edge hm (notMem_erase e E) hn (by rwa [insert_erase he]) u ρ
    rw [insert_erase he] at this
    --> this : Γ.Att (E.erase e) A ∧ Γ.Fk m u ρ A E = (u + (1 + ↑m * u)) * Γ.Fk m u ρ A (E.erase e) ∨ ∃ x ∈ A, ∃ D, |D| = |ρ x| * |Γ.Fk m u ρ (A.erase x) (Γ.off (E.erase e) {x})| ∧ Γ.Att (E.erase e) (A.erase x) ∧ Γ.Fk m u ρ A E = u * Γ.Fk m u ρ A (E.erase e) + (1 + ↑m * u) * Γ.Fk m u ρ (A.erase x) (E.erase e) - (1 + u) * D ∧ (Γ.Att (E.erase e) A ∨ Γ.Fk m u ρ A (E.erase e) = D - ↑m * Γ.Fk m u ρ (A.erase x) (E.erase e))
    have m1 : (1 : ℝ) ≤ m := by exact_mod_cast hm
    have m2 : (m : ℝ) ≤ 2 := by exact_mod_cast h2
    have u0 : 0 < u := hu.trans_lt' (by norm_num)
    have r0 {a b c : ℝ} (h : a ≤ b) (p : 0 < c) := mul_le_mul_of_nonneg_right h p.le
    --> r0 : ∀ {a b c : ℝ}, a ≤ b → 0 < c → a * c ≤ b * c
    obtain ⟨a, r⟩ | ⟨x, hx, D, hD, a, r, c⟩ := this
    --> a : Γ.Att (E.erase e) A;  r : Γ.Fk m u ρ A E = (u + (1 + ↑m * u)) * Γ.Fk m u ρ A (E.erase e)
    · have := (ih Subset.rfl Subset.rfl a).1
      --> this : 0 < Γ.Fk m u ρ A (E.erase e)
      rw [r, abs_of_pos this]; have k := add_lt_add_of_lt_of_le (mul_pos (add_pos u0 u0) this) (r0 (r0 m1 u0) this)
      --> k : 0 + 1 * u * Γ.Fk m u ρ A (E.erase e) < (u + u) * Γ.Fk m u ρ A (E.erase e) + ↑m * u * Γ.Fk m u ρ A (E.erase e)
      --> ⊢ 0 < (u + (1 + ↑m * u)) * Γ.Fk m u ρ A (E.erase e) ∧ Γ.Fk m u ρ A (E.erase e) ≤ 3 * ((u + (1 + ↑m * u)) * Γ.Fk m u ρ A (E.erase e))
      exact ⟨by linear_combination this + k, by linear_combination 2 * this + 3 * k⟩
    --> x : V;  hx : x ∈ A;  D : ℝ;  hD : |D| = |ρ x| * |Γ.Fk m u ρ (A.erase x) (Γ.off (E.erase e) {x})|
    --> a : Γ.Att (E.erase e) (A.erase x)
    --> r : Γ.Fk m u ρ A E = u * Γ.Fk m u ρ A (E.erase e) + (1 + ↑m * u) * Γ.Fk m u ρ (A.erase x) (E.erase e) - (1 + u) * D
    --> c : Γ.Att (E.erase e) A ∨ Γ.Fk m u ρ A (E.erase e) = D - ↑m * Γ.Fk m u ρ (A.erase x) (E.erase e)
    have p := (ih Subset.rfl (erase_subset x A) a).1
    --> p : 0 < Γ.Fk m u ρ (A.erase x) (E.erase e)
    have d : |D| ≤ 1 / 4 * Γ.Fk m u ρ (A.erase x) (E.erase e) := by
      grw [hD, abs_off_le hm zero_le_three (notMem_erase x A), abs_of_pos p, dg_mono (erase_subset e E),
        ← mul_assoc, hρ x hx]
      --> ⊢ 1 ≤ 3
      · norm_num
      --> ⊢ ∀ B ⊆ A.erase x, ∀ (F : Finset ι), ∀ e_1 ∉ F, insert e_1 F ⊆ E.erase e → ¬(Γ.a e_1 ∈ B ∧ Γ.b e_1 ∈ B) → Γ.Att (insert e_1 F) B → |Γ.Fk m u ρ B F| ≤ 3 * Γ.Fk m u ρ B (insert e_1 F)
      intro B hB F f hf s hn a
      --> B : Finset V;  hB : B ⊆ A.erase x;  F : Finset ι;  f : ι;  hf : f ∉ F;  s : insert f F ⊆ E.erase e
      --> hn : ¬(Γ.a f ∈ B ∧ Γ.b f ∈ B);  a : Γ.Att (insert f F) B
      --> ⊢ |Γ.Fk m u ρ B F| ≤ 3 * Γ.Fk m u ρ B (insert f F)
      simpa [hf] using (ih s (hB.trans (erase_subset x A)) a).2 f (by simp) hn
    have c := c.imp_left fun a => (ih Subset.rfl Subset.rfl a).1
    --> c : 0 < Γ.Fk m u ρ A (E.erase e) ∨ Γ.Fk m u ρ A (E.erase e) = D - ↑m * Γ.Fk m u ρ (A.erase x) (E.erase e)
    rw [r]
    --> ⊢ 0 < u * Γ.Fk m u ρ A (E.erase e) + (1 + ↑m * u) * Γ.Fk m u ρ (A.erase x) (E.erase e) - (1 + u) * D ∧ |Γ.Fk m u ρ A (E.erase e)| ≤ 3 * (u * Γ.Fk m u ρ A (E.erase e) + (1 + ↑m * u) * Γ.Fk m u ρ (A.erase x) (E.erase e) - (1 + u) * D)
    generalize Γ.Fk m u ρ (A.erase x) (E.erase e) = C at *
    --> C : ℝ;  r : Γ.Fk m u ρ A E = u * Γ.Fk m u ρ A (E.erase e) + (1 + ↑m * u) * C - (1 + u) * D
    --> c✝ : Γ.Att (E.erase e) A ∨ Γ.Fk m u ρ A (E.erase e) = D - ↑m * C;  p : 0 < C;  d : |D| ≤ 1 / 4 * C
    --> c : 0 < Γ.Fk m u ρ A (E.erase e) ∨ Γ.Fk m u ρ A (E.erase e) = D - ↑m * C
    --> ⊢ 0 < u * Γ.Fk m u ρ A (E.erase e) + (1 + ↑m * u) * C - (1 + u) * D ∧ |Γ.Fk m u ρ A (E.erase e)| ≤ 3 * (u * Γ.Fk m u ρ A (E.erase e) + (1 + ↑m * u) * C - (1 + u) * D)
    generalize Γ.Fk m u ρ A (E.erase e) = G at *
    --> G : ℝ;  r : Γ.Fk m u ρ A E = u * G + (1 + ↑m * u) * C - (1 + u) * D
    --> c✝ : Γ.Att (E.erase e) A ∨ G = D - ↑m * C;  c : 0 < G ∨ G = D - ↑m * C
    --> ⊢ 0 < u * G + (1 + ↑m * u) * C - (1 + u) * D ∧ |G| ≤ 3 * (u * G + (1 + ↑m * u) * C - (1 + u) * D)
    rw [abs_le] at d ⊢
    --> d : -(1 / 4 * C) ≤ D ∧ D ≤ 1 / 4 * C
    --> ⊢ … ∧ -(3 * …) ≤ G ∧ G ≤ 3 * (u * G + (1 + ↑m * u) * C - (1 + u) * D)
    obtain c | rfl := c
    --> c : 0 < G
    · have : G < 3 * (u * G + (1 + m * u) * C - (1 + u) * D) := by
        linear_combination 3 * (r0 hu c + d.2 + r0 d.2 u0 + r0 (r0 m1 u0) p + 3 / 4 * (p + mul_pos u0 p))
      exact ⟨pos_of_mul_pos_right (c.trans this) zero_le_three, (neg_nonpos.2 (c.trans this).le).trans c.le, this.le⟩
    --> r : Γ.Fk m u ρ A E = u * (D - ↑m * C) + (1 + ↑m * u) * C - (1 + u) * D
    --> c : Γ.Att (E.erase e) A ∨ D - ↑m * C = D - ↑m * C
    --> ⊢ 0 < u * (D - ↑m * C) + (1 + ↑m * u) * C - (1 + u) * D ∧ -(3 * (u * (D - ↑m * C) + (1 + ↑m * u) * C - (1 + u) * D)) ≤ D - ↑m * C ∧ D - ↑m * C ≤ 3 * (u * (D - ↑m * C) + (1 + ↑m * u) * C - (1 + u) * D)
    · exact ⟨by linear_combination d.2 + 3 / 4 * p, by linear_combination 2 * d.2 + r0 m2 p + p / 2, by linear_combination 4 * d.2 + r0 m1 p + 3 * p⟩

#pace Bethe.Net.Fk_main
theorem Fk_pos (h : Γ.Att E A) : 0 < Γ.Fk m u 0 A E := (Fk_main hm h2 hu (by simp) h).1

#pace Bethe.Net.Fk_pos
theorem pf_neg (hρ : ∀ x ∈ Γ.vs E, |ρ x| * 3 ^ Γ.dg E x ≤ 1 / 4) (h : Γ.Con E) (ne : E.Nonempty) :
    Γ.pf (nu m ρ) (ker m u) (Γ.vs E) E σ < 0 := by
  obtain ⟨x, hx⟩ : (Γ.vs E).Nonempty := ne.elim fun e he => ⟨_, (ends_mem he).1⟩
  have n := notMem_erase x (Γ.vs E)
  --> n : x ∉ (Γ.vs E).erase x
  have ih {F B} (s : F ⊆ E) (hB : B ⊆ (Γ.vs E).erase x) := Γ.Fk_main hm h2 hu (E := F) (A := B) (ρ := ρ) fun x hx => by
    --> hx✝ : x✝ ∈ Γ.vs E;  n : x✝ ∉ (Γ.vs E).erase x✝;  F : Finset ι;  B : Finset V;  s : F ⊆ E
    --> hB : B ⊆ (Γ.vs E).erase x✝;  hx : x ∈ B  ⊢ |ρ x| * 3 ^ Γ.dg F x ≤ 1 / 4
    grw [dg_mono s, hρ x (mem_of_mem_erase (hB hx))]; norm_num
  --> ih : ∀ {F : Finset ι} {B : Finset V}, F ⊆ E → B ⊆ (Γ.vs E).erase x → Γ.Att F B → 0 < Γ.Fk m u ρ B F ∧ ∀ e ∈ F, ¬(Γ.a e ∈ B ∧ Γ.b e ∈ B) → |Γ.Fk m u ρ B (F.erase e)| ≤ 3 * Γ.Fk m u ρ B F
  have p := (ih Subset.rfl Subset.rfl (h.att hx)).1
  --> p : 0 < Γ.Fk m u ρ ((Γ.vs E).erase x) E
  rw [(pf_dep (potts_nu hm)).eq (τ := fun _ => m) (by simp), ← Fk, ← insert_erase hx,
    Fk_closed hm n (insert_erase hx).ge hx fun e he => by simp [ends_mem he], sub_neg]
  --> ⊢ ρ x * Γ.pin m u ρ ((Γ.vs E).erase x) E x 0 < ↑m * Γ.Fk m u ρ ((Γ.vs E).erase x) E
  grw [le_abs_self (ρ x * _), abs_mul, pin, abs_pf_zero hm (F := Γ.off E {x}) (filter_subset _ _),
    abs_off_le hm zero_le_three n, abs_of_pos p, ← mul_assoc, hρ x hx]
  --> ⊢ 1 / 4 * Γ.Fk m u ρ ((Γ.vs E).erase x) E < ↑m * Γ.Fk m u ρ ((Γ.vs E).erase x) E
  · nlinarith only [p, (by exact_mod_cast hm : (1 : ℝ) ≤ m)]
  --> ⊢ ∀ B ⊆ (Γ.vs E).erase x, ∀ (F : Finset ι), ∀ e ∉ F, insert e F ⊆ E → ¬(Γ.a e ∈ B ∧ Γ.b e ∈ B) → Γ.Att (insert e F) B → |Γ.Fk m u ρ B F| ≤ 3 * Γ.Fk m u ρ B (insert e F)
  · intro B hB F f hf s hn a
    --> B : Finset V;  hB : B ⊆ (Γ.vs E).erase x;  F : Finset ι;  f : ι;  hf : f ∉ F;  s : insert f F ⊆ E
    --> hn : ¬(Γ.a f ∈ B ∧ Γ.b f ∈ B);  a : Γ.Att (insert f F) B
    --> ⊢ |Γ.Fk m u ρ B F| ≤ 3 * Γ.Fk m u ρ B (insert f F)
    simpa [hf] using (ih s hB a).2 f (by simp) hn
  --> ⊢ ∀ e ∈ E, e ∉ Γ.off E {x} → Γ.a e ∉ (Γ.vs E).erase x ∧ update (fun x => m) x 0 (Γ.a e) = 0 ∨ Γ.b e ∉ (Γ.vs E).erase x ∧ update (fun x => m) x 0 (Γ.b e) = 0
  all_goals simp only [mem_off]; clear * -; grind

#pace Bethe.Net.pf_neg
end
end Bethe.Net

end

section -- Bethe.Cuts



/-! `Q u A E / (2u+1)^#E` is the probability that `E`, with all sites outside `A` identified, is strongly connected.
Seen from the pinned colour it is a Shearer gas of `-2` colours, so it is log-submodular in `A`, and each site costs
at least the factor of any cut around it. -/
namespace Bethe.Net
open Finset Base Function
noncomputable section
variable {V ι : Type*} [DecidableEq V] {Γ : Net V ι} {A B X : Finset V} {E F : Finset ι} {x : V} {u : ℝ}

def Q (Γ : Net V ι) (u : ℝ) (A : Finset V) (E : Finset ι) : ℝ := Γ.Fk 1 u 0 A E
def cut (Γ : Net V ι) (E : Finset ι) (X : Finset V) : ℕ := #{e ∈ E | ¬(Γ.a e ∈ X ↔ Γ.b e ∈ X)}
def fac (u : ℝ) (k : ℕ) : ℝ := 1 - 2 * (u / (2 * u + 1)) ^ k

theorem ends_ne_zero (h : x ∈ Γ.vs E) : Γ.ends E x ≠ 0 := by
  obtain ⟨e, he, i⟩ := mem_vs.1 h
  --> e : ι;  he : e ∈ E;  i : Γ.a e = x ∨ Γ.b e = x
  simp only [ends, ne_eq, Nat.add_eq_zero_iff, card_eq_zero, filter_eq_empty_iff]; /-> ⊢ ¬((∀ ⦃x_1 : ι⦄, x_1 ∈ E → ¬Γ.a x_1 = x) ∧ ∀ ⦃x_1 : ι⦄, x_1 ∈ E → ¬Γ.b x_1 = x) -/ grind

#pace Bethe.Net.ends_ne_zero
theorem Att.mem_vs (h : Γ.Att E A) (hx : x ∈ A) : x ∈ Γ.vs E := by_contra fun n =>
  singleton_ne_empty x (h _ (by simpa) fun e he => by have := Γ.ends_mem he; /-> this : Γ.a e ∈ Γ.vs E ∧ Γ.b e ∈ Γ.vs E  ⊢ Γ.a e ∈ {x} ↔ Γ.b e ∈ {x} -/ grind)

#pace Bethe.Net.Att.mem_vs
theorem Q_empty : Γ.Q u ∅ E = (2 * u + 1) ^ #E := by simp [Q, Fk, pf_empty, ker]; /-> ⊢ (u + (1 + u)) ^ #E = (2 * u + 1) ^ #E -/ ring

#pace Bethe.Net.Q_empty
theorem Q_insert (hx : x ∉ A) : Γ.Q u (insert x A) E = Γ.Q u A E - 2 * Γ.pin 1 u 0 A E x 2 := by
  rw [Q, Fk_peel one_pos hx, Q]; /-> ⊢ 0 x * Γ.pin 1 u 0 A E x 0 + Γ.Fk 1 u 0 A E - (↑1 + 1) * Γ.pin 1 u 0 A E x (1 + 1) = Γ.Fk 1 u 0 A E - 2 * Γ.pin 1 u 0 A E x 2 -/ norm_num

#pace Bethe.Net.Q_insert
variable (hu : 1 / 3 ≤ u)
include hu

theorem fac_mono : Monotone (fac u) := fun _ _ h =>
  sub_le_sub_left (mul_le_mul_of_nonneg_left (pow_le_pow_of_le_one (by positivity)
    (div_le_one_of_le₀ (by linarith) (by linarith)) h) zero_le_two) _

#pace Bethe.Net.fac_mono
theorem fac_pos {k : ℕ} (h : k ≠ 0) : 0 < fac u k := by
  refine lt_of_lt_of_le ?_ (fac_mono hu (Nat.one_le_iff_ne_zero.2 h))
  --> ⊢ 0 < fac u 1
  rw [fac, pow_one, sub_pos, ← mul_div_assoc, div_lt_one] <;> linarith

#pace Bethe.Net.fac_pos
theorem Q_singleton : Γ.Q u {x} E = fac u (Γ.cut E {x}) * Γ.Q u ∅ E := by
  have : Γ.pin 1 u 0 ∅ E x 2 = (u / (2 * u + 1)) ^ Γ.cut E {x} * (2 * u + 1) ^ #E := by
    rw [pin, pf_empty, cut, ← prod_const, ← prod_const, prod_filter, ← prod_mul_distrib]
    --> ⊢ ∏ e ∈ E, ker 1 u (update (fun x => 1) x 2 (Γ.a e)) (update (fun x => 1) x 2 (Γ.b e)) = ∏ x_1 ∈ E, (if ¬(Γ.a x_1 ∈ {x} ↔ Γ.b x_1 ∈ {x}) then u / (2 * u + 1) else 1) * (2 * u + 1)
    refine prod_congr rfl fun e _ => ?_
    --> e : ι;  x✝ : e ∈ E  ⊢ … = (if ¬(Γ.a e ∈ {x} ↔ Γ.b e ∈ {x}) then u / (2 * u + 1) else 1) * (2 * u + 1)
    by_cases a : Γ.a e = x <;> by_cases b : Γ.b e = x <;> simp [a, b, ker] <;> field_simp <;> ring
  rw [← insert_empty_eq, Q_insert (notMem_empty x), this, Q_empty, fac, insert_empty_eq]; /-> ⊢ (2 * u + 1) ^ #E - 2 * ((u / (2 * u + 1)) ^ Γ.cut E {x} * (2 * u + 1) ^ #E) = (1 - 2 * (u / (2 * u + 1)) ^ Γ.cut E {x}) * (2 * u + 1) ^ #E -/ ring

#pace Bethe.Net.Q_singleton
variable [DecidableEq ι]

theorem Q_gas (Γ : Net V ι) (E : Finset ι) : ∃ W : Finset ι → ℝ, W ∅ = 1 ∧
    (∀ G H, Disjoint (Γ.vs G) (Γ.vs H) → W (G ∪ H) = W G * W H) ∧ (∀ G ⊆ E, G.Nonempty → Γ.Con G → W G ≤ 0) ∧
    ∀ A, Γ.Q u A E = (2 * u + 1) ^ #E * (∏ x ∈ A, fac u (Γ.ends E x)) * ∑ G ∈ (Γ.within E A).powerset, W G := by
  let g (c : ℕ) : ℝ := if c = 0 then 0 else if c = 1 then 1 else u / (2 * u + 1)
  let n (k c : ℕ) : ℝ := if c < k then 0 else 1
  let μ (x : V) (c : ℕ) : ℝ := nu 1 0 x c * g c ^ Γ.ends E x / fac u (Γ.ends E x)
  let M (c d : ℕ) : ℝ := (u + 1) / u ^ 2 * (n 2 c * n 2 d * ker 2 u c d)
  have ne (k : ℕ) : fac u k ≠ 0 := by
    obtain rfl | h := eq_or_ne k 0
    --> ⊢ fac u 0 ≠ 0
    · norm_num [fac]
    --> h : k ≠ 0
    · exact (fac_pos hu h).ne'
  have P : Potts 2 μ M := by
    refine ⟨fun x c c' h => ?_, fun c d c' d' h1 h2 h3 => ?_⟩
    --> x : V;  c c' : ℕ;  h : min c 2 = min c' 2  ⊢ μ x c = μ x c'
    · simp only [μ, g, nu, Nat.lt_one_iff, show c = 0 ↔ c' = 0 by omega, show c = 1 ↔ c' = 1 by omega]
    --> c d c' d' : ℕ;  h1 : min c 2 = min c' 2;  h2 : min d 2 = min d' 2;  h3 : c = d ↔ c' = d'
    --> ⊢ M c d = M c' d'
    · simp only [M, n, (potts_nu (ρ := (0 : V → ℝ)) two_pos).edge c d c' d' h1 h2 h3,
        show c < 2 ↔ c' < 2 by omega, show d < 2 ↔ d' < 2 by omega]
  refine ⟨fun G => Γ.pf μ M (Γ.vs G) G fun _ => 1, by simp [pf_empty], fun _ _ => pf_vs_union P,
    fun G s h c => ?_, fun A => ?_⟩
  --> G : Finset ι;  s : G ⊆ E;  h : G.Nonempty;  c : Γ.Con G
  --> ⊢ (fun G => Γ.pf μ M (Γ.vs G) G fun x => 1) G ≤ 0
  · have e (x : V) (hx : x ∈ Γ.vs G) := ends_ne_zero (vs_subset.2 (fun _ h => ends_mem (s h)) hx)
    --> e : ∀ x ∈ Γ.vs G, Γ.ends E x ≠ 0
    beta_reduce
    --> ⊢ (Γ.pf μ M (Γ.vs G) G fun x => 1) ≤ 0
    rw [pf_gauge (μ' := nu 2 0) _ (n 2) (μ · 2) (fun _ _ => rfl) (fun x hx c => by
      --> x : V;  hx : x ∈ Γ.vs G;  c : ℕ  ⊢ μ x c * n 2 c ^ Γ.ends G x = μ x 2 * nu 2 0 x c
      rcases c with _ | _ | c <;> simp [μ, nu, n, g, ends_ne_zero hx]) fun _ a b => absurd a b]
    --> ⊢ ((((u + 1) / u ^ 2) ^ #G * ∏ x ∈ Γ.vs G, μ x 2) * Γ.pf (nu 2 0) (ker 2 u) (Γ.vs G) G fun x => 1) ≤ 0
    refine mul_nonpos_of_nonneg_of_nonpos (mul_nonneg (by positivity) (prod_nonneg fun x hx =>
      div_nonneg ?_ (fac_pos hu (e x hx)).le)) (pf_neg two_pos le_rfl hu (by simp) c h).le
    --> x : V;  hx : x ∈ Γ.vs G  ⊢ 0 ≤ nu 1 0 x 2 * g 2 ^ Γ.ends E x
    simp [nu, g]; /-> ⊢ 0 ≤ (u / (2 * u + 1)) ^ Γ.ends E x -/ positivity
  --> A : Finset V
  --> ⊢ Γ.Q u A E = … * ∑ G ∈ (Γ.within E A).powerset, (fun G => Γ.pf μ M (Γ.vs G) G fun x => 1) G
  have a := Γ.pf_gauge (μ := nu 1 0) (μ' := nu 1 0) (U' := ker 1 u) (A := A) (E := E) (σ := fun _ => 1) 1 (n 1) 1
    (fun _ _ => rfl) (fun x _ c => by cases c <;> simp [nu, n]) (by simp [n])
  --> a : (Γ.pf (nu 1 0) (fun x x_1 => 1 * (n 1 x * n 1 x_1 * ker 1 u x x_1)) A E fun x => 1) = (1 ^ #E * ∏ x ∈ A, 1 x) * Γ.pf (nu 1 0) (ker 1 u) A E fun x => 1
  simp only [one_pow, Pi.one_apply, prod_const_one, one_mul] at a
  --> a : (Γ.pf (nu 1 0) (fun x x_1 => n 1 x * n 1 x_1 * ker 1 u x x_1) A E fun x => 1) = …
  rw [Q, Fk, ← a, pf_gauge (μ' := μ) (U' := fun c d => 1 + M c d) (2 * u + 1) g (fun x => fac u (Γ.ends E x)) _
    (fun x _ c => (mul_div_cancel₀ _ (ne _)).symm) (by simp [g]),
    pf_drop (F := Γ.within E A) (filter_subset _ _) fun _ => 1, prod_const_one, one_mul,
    pf_mayer P one_lt_two _ (vs_subset.2 fun e he => (mem_within.1 he).2)]
  --> ⊢ ∀ (x : V), ∑ c ∈ range 2, μ x c - ↑2 * μ x 2 = 1
  · intro x
    --> x : V
    have := ne (Γ.ends E x)
    --> this : fac u (Γ.ends E x) ≠ 0
    simp [μ, sum_range_succ, nu, g]; field_simp; /-> ⊢ 1 - 2 * (u / (2 * u + 1)) ^ Γ.ends E x = fac u (Γ.ends E x) -/ rfl
  --> ⊢ ∀ (τ : V → ℕ), (∀ x ∉ A, τ x = 1) → ∀ e ∈ E \ Γ.within E A, 1 + M (τ (Γ.a e)) (τ (Γ.b e)) = 1
  · intro τ h e he
    --> τ : V → ℕ;  h : ∀ x ∉ A, τ x = 1;  e : ι;  he : e ∈ E \ Γ.within E A
    obtain i | i : Γ.a e ∉ A ∨ Γ.b e ∉ A := by rw [mem_sdiff, mem_within] at he; clear * - he; /-> he : e ∈ E ∧ ¬(e ∈ E ∧ Γ.a e ∈ A ∧ Γ.b e ∈ A) -/ grind only
    all_goals simp [M, n, h _ i]
  --> ⊢ ∀ (c d : ℕ), n 1 c * n 1 d * ker 1 u c d = (2 * u + 1) * (g c * g d * (1 + M c d))
  · rintro (_ | _ | c) (_ | _ | d) <;> simp [M, n, g, ker] <;> (try split_ifs) <;> field_simp <;> ring

#pace Bethe.Net.Q_gas
theorem Q_submod (h : Γ.Att E (insert x A)) (hx : x ∉ A) (hB : B ⊆ A) :
    Γ.Q u (insert x A) E / Γ.Q u A E ≤ Γ.Q u (insert x B) E / Γ.Q u B E := by
  obtain ⟨W, w0, wm, wn, wq⟩ := Q_gas hu Γ E
  --> W : Finset ι → ℝ;  w0 : W ∅ = 1
  --> wm : ∀ (G H : Finset ι), Disjoint (Γ.vs G) (Γ.vs H) → W (G ∪ H) = W G * W H
  --> wn : ∀ G ⊆ E, G.Nonempty → Γ.Con G → W G ≤ 0
  --> wq : ∀ (A : Finset V), Γ.Q u A E = ((2 * u + 1) ^ #E * ∏ x ∈ A, fac u (Γ.ends E x)) * ∑ G ∈ (Γ.within E A).powerset, W G
  generalize hD : insert x A = D at h
  --> D : Finset V;  hD : insert x A = D;  h : Γ.Att E D
  --> ⊢ Γ.Q u D E / Γ.Q u A E ≤ Γ.Q u (insert x B) E / Γ.Q u B E
  let Z (S : Finset V) := ∑ G ∈ (Γ.within E (D ∩ S)).powerset, W G
  have fp (y : V) (hy : y ∈ D) := fac_pos hu (ends_ne_zero (h.mem_vs hy))
  --> fp : ∀ y ∈ D, 0 < fac u (Γ.ends E y)
  have pp {S} (s : S ⊆ D) : 0 < (2 * u + 1) ^ #E * ∏ y ∈ S, fac u (Γ.ends E y) :=
    mul_pos (by positivity) (prod_pos fun y hy => fp y (s hy))
  have sh : Shearer Z _ := ⟨by simp [Z, within, w0],
    fun S => (mul_pos_iff_of_pos_left (pp inter_subset_left)).1
      ((Fk_pos one_pos one_le_two hu (h.anti inter_subset_left)).trans_eq (wq (D ∩ S))), ?_,
    gas_step (w := fun H => ind (H.Nonempty ∧ Γ.Con H) * -W H) wm (· ∈ Γ.within E D)
      (fun _ _ => by simp only [mem_within, mem_inter]; clear * -; grind only) (fun _ h => by simp [h]) fun _ => rfl⟩
  --> sh : Shearer Z fun S => ∑ H ∈ (Γ.within E (D ∩ S)).powerset with Γ.vs H = S, ind (H.Nonempty ∧ Γ.Con H) * -W H
  · have k {S} (s : S ⊆ A) : Γ.Q u (insert x S) E / Γ.Q u S E
        = fac u (Γ.ends E x) / (Z ((insert x S).erase x) / Z (insert x S)) := by
      have s1 := hD ▸ insert_subset_insert x s
      --> s1 : insert x S ⊆ D
      have s2 := (subset_insert x S).trans s1
      --> s2 : S ⊆ D
      rw [wq, wq, prod_insert (hx <| s ·), erase_insert (hx <| s ·), mul_comm (fac _ _), ← mul_assoc, mul_assoc,
        mul_div_mul_left _ _ (pp s2).ne', div_div_eq_mul_div]
      --> ⊢ (fac u (Γ.ends E x) * ∑ G ∈ (Γ.within E (insert x S)).powerset, W G) / ∑ G ∈ (Γ.within E S).powerset, W G = fac u (Γ.ends E x) * Z (insert x S) / Z S
      simp only [Z, inter_eq_right.2 s1, inter_eq_right.2 s2]
    rw [← hD, k hB, k Subset.rfl]
    --> ⊢ fac u (Γ.ends E x) / (Z ((insert x A).erase x) / Z (insert x A)) ≤ fac u (Γ.ends E x) / (Z ((insert x B).erase x) / Z (insert x B))
    exact div_le_div_of_nonneg_left (fp x (hD ▸ mem_insert_self x A)).le (div_pos (sh.pos _) (sh.pos _))
      (sh.ratio_erase_mono (insert_subset_insert x hB) x)
  --> ⊢ ∀ (S : Finset V), 0 ≤ ∑ H ∈ (Γ.within E (D ∩ S)).powerset with Γ.vs H = S, ind (H.Nonempty ∧ Γ.Con H) * -W H
  · refine fun S => sum_nonneg fun H hH => ?_
    --> S : Finset V;  H : Finset ι;  hH : H ∈ {H ∈ (Γ.within E (D ∩ S)).powerset | Γ.vs H = S}
    --> ⊢ 0 ≤ ind (H.Nonempty ∧ Γ.Con H) * -W H
    by_cases c : H.Nonempty ∧ Γ.Con H
    --> c : H.Nonempty ∧ Γ.Con H
    · simpa [c] using wn H ((mem_powerset.1 (mem_filter.1 hH).1).trans (filter_subset _ _)) c.1 c.2
    --> c : ¬(H.Nonempty ∧ Γ.Con H)
    · simp only [c, ind_false, zero_mul, le_rfl]

#pace Bethe.Net.Q_submod
theorem Q_cut (h : Γ.Att E (insert x A)) (hx : x ∉ A) :
    Γ.Q u (insert x A) E / Γ.Q u A E ≤ fac u (Γ.cut E (insert x A)) := by
  obtain ⟨r, hr⟩ : ∃ r, r ∉ insert x A := not_forall.1 fun a =>
    insert_ne_empty _ _ (h _ Subset.rfl fun _ _ => iff_of_true (a _) (a _))
  have hA : r ∉ A := (hr <| mem_insert_of_mem ·)
  obtain ⟨f, hf⟩ : ∃ f : V → V, ∀ y, f y = if y ∈ insert x A then y else r := ⟨_, fun _ => rfl⟩
  let Δ : Net V ι := ⟨f ∘ Γ.a, f ∘ Γ.b⟩
  have k (σ : V → ℕ) : Δ.pf (nu 1 0) (ker 1 u) A E σ = _ := pf_map f (by clear * - hf hr; /-> ⊢ ∀ (x : V), x ∈ A ∨ f x ∈ A → f x = x -/ grind)
  --> k : ∀ (σ : V → ℕ), Δ.pf (nu 1 0) (ker 1 u) A E σ = Γ.pf (nu 1 0) (ker 1 u) A E (σ ∘ f)
  have e1 : Δ.Q u A E = Γ.Q u A E := k _
  have e2 : Δ.pin 1 u 0 A E r 2 = Γ.pin 1 u 0 A E x 2 :=
    (k _).trans (pf_dep (potts_nu one_pos) _ _ (by clear * - hf hr; /-> ⊢ Same 1 (Γ.vs E \ A) (update (fun x => 1) r 2 ∘ f) (update (fun x => 1) x 2) -/ constructor <;> grind))
  have e3 : Δ.cut E {r} = Γ.cut E (insert x A) :=
    congrArg card (filter_congr fun e _ => by simp only [Δ, comp]; clear * - hf hr; /-> e : ι  ⊢ ¬(f (Γ.a e) ∈ {r} ↔ f (Γ.b e) ∈ {r}) ↔ ¬(Γ.a e ∈ insert x A ↔ Γ.b e ∈ insert x A) -/ grind)
  have a : Δ.Att E (insert r A) := fun T hT c => by
    --> T : Finset V;  hT : T ⊆ insert r A;  c : Δ.Cl E T  ⊢ T = ∅
    have := filter_eq_empty_iff.1 (h {y ∈ insert x A | ¬(y ∈ T ↔ r ∈ T)} (filter_subset _ _) fun e he => by
      --> e : ι;  he : e ∈ E
      --> ⊢ Γ.a e ∈ {y ∈ insert x A | ¬(y ∈ T ↔ r ∈ T)} ↔ Γ.b e ∈ {y ∈ insert x A | ¬(y ∈ T ↔ r ∈ T)}
      have : f (Γ.a e) ∈ T ↔ f (Γ.b e) ∈ T := c e he
      clear * - this hf; grind)
    --> this : ∀ ⦃x_1 : V⦄, x_1 ∈ insert x A → ¬¬(x_1 ∈ T ↔ r ∈ T)
    have t := this (mem_insert_self x A)
    --> t : ¬¬(x ∈ T ↔ r ∈ T)
    exact eq_empty_of_forall_notMem fun y => by have := @this y; clear * - this t hT hx hr; /-> y : V;  this : y ∈ insert x A → ¬¬(y ∈ T ↔ r ∈ T)  ⊢ y ∉ T -/ grind
  have := Q_submod hu a hA (empty_subset A)
  --> this : Δ.Q u (insert r A) E / Δ.Q u A E ≤ Δ.Q u (insert r ∅) E / Δ.Q u ∅ E
  rwa [insert_empty_eq, Q_singleton hu, Q_empty, mul_div_cancel_right₀ _ (by positivity), Q_insert hA, e1, e2, e3,
    ← Q_insert hx] at this

#pace Bethe.Net.Q_cut
theorem Q_insert_le (h : Γ.Att E (insert x A)) (hx : x ∉ A) (hB : B ⊆ A) :
    Γ.Q u (insert x A) E ≤ fac u (Γ.cut E (insert x B)) * Γ.Q u A E :=
  (div_le_iff₀ (Fk_pos one_pos one_le_two hu (h.anti (subset_insert x A)))).1
    ((Q_submod hu h hx hB).trans (Q_cut hu (h.anti (insert_subset_insert x hB)) (hx <| hB ·)))

#pace Bethe.Net.Q_insert_le
theorem Q_le_prod {β : Type*} [LinearOrder β] (r : V → β) (lam : V → ℕ) (h : Γ.Att E A)
    (hl : ∀ x ∈ A, ∃ X ⊆ A, (∀ y ∈ X, r y < r x) ∧ Γ.cut E (insert x X) ≤ lam x) :
    Γ.Q u A E ≤ (∏ x ∈ A, fac u (lam x)) * (2 * u + 1) ^ #E := by
  induction A using Finset.induction_on_max_value r with
  --> h : Γ.Att E ∅;  hl : ∀ x ∈ ∅, ∃ X ⊆ ∅, (∀ y ∈ X, r y < r x) ∧ Γ.cut E (insert x X) ≤ lam x
  --> ⊢ Γ.Q u ∅ E ≤ (∏ x ∈ ∅, fac u (lam x)) * (2 * u + 1) ^ #E
  | empty => simp [Q_empty]
  | insert x A hx m ih =>
    --> x : V;  hx : x ∉ A;  m : ∀ x_1 ∈ A, r x_1 ≤ r x
    --> ih : Γ.Att E A → (∀ x ∈ A, ∃ X ⊆ A, (∀ y ∈ X, r y < r x) ∧ Γ.cut E (insert x X) ≤ lam x) → Γ.Q u A E ≤ (∏ x ∈ A, fac u (lam x)) * (2 * u + 1) ^ #E
    --> h : Γ.Att E (insert x A)
    --> hl : ∀ x_1 ∈ insert x A, ∃ X ⊆ insert x A, (∀ y ∈ X, r y < r x_1) ∧ Γ.cut E (insert x_1 X) ≤ lam x_1
    --> ⊢ Γ.Q u (insert x A) E ≤ (∏ x ∈ insert x A, fac u (lam x)) * (2 * u + 1) ^ #E
    obtain ⟨X, s, l, c⟩ := hl x (mem_insert_self x A)
    --> X : Finset V;  s : X ⊆ insert x A;  l : ∀ y ∈ X, r y < r x;  c : Γ.cut E (insert x X) ≤ lam x
    have a := h.anti (subset_insert x A)
    --> a : Γ.Att E A
    have p : 0 < Γ.Q u A E := Fk_pos one_pos one_le_two hu a
    have := Q_insert_le hu h hx ((subset_insert_iff_of_notMem fun i => (l x i).false).1 s)
    --> this : Γ.Q u (insert x A) E ≤ fac u (Γ.cut E (insert x X)) * Γ.Q u A E
    grw [fac_mono hu c] at this
    --> this : Γ.Q u (insert x A) E ≤ fac u (lam x) * Γ.Q u A E
    have q := (mul_pos_iff_of_pos_right p).1 ((Fk_pos one_pos one_le_two hu h).trans_le this)
    --> q : 0 < fac u (lam x)
    grw [this, ih a, prod_insert hx, mul_assoc]
    --> ⊢ ∀ x ∈ A, ∃ X ⊆ A, (∀ y ∈ X, r y < r x) ∧ Γ.cut E (insert x X) ≤ lam x
    exact fun y hy => (hl y (mem_insert_of_mem hy)).imp fun Y k =>
      ⟨(subset_insert_iff_of_notMem fun i => (k.2.1 x i).not_ge (m y hy)).1 k.1, k.2⟩

#pace Bethe.Net.Q_le_prod
theorem abs_pf_mono (h : A ⊆ B) :
    |Γ.pf (nu 1 0) (ker 1 u) A E fun _ => 0| ≤ |Γ.pf (nu 1 0) (ker 1 u) B E fun _ => 0| := by
  have k (A : Finset V) : |Γ.pf (nu 1 0) (ker 1 u) A E fun _ => 0| = |Γ.Fk 1 u 0 A (Γ.within E A)| := by
    apply abs_pf_zero one_pos (filter_subset _ _) <;> grind
  --> k : ∀ (A : Finset V), |Γ.pf (nu 1 0) (ker 1 u) A E fun x => 0| = |Γ.Fk 1 u 0 A (Γ.within E A)|
  rw [k, k]
  --> ⊢ |Γ.Fk 1 u 0 A (Γ.within E A)| ≤ |Γ.Fk 1 u 0 B (Γ.within E B)|
  refine (monotone_iff_forall_le_insert (f := fun A => |Γ.Fk 1 u 0 A (Γ.within E A)|)).2 (fun A x hx => ?_) h
  --> h : A✝ ⊆ B;  x : V;  hx : x ∉ A
  --> ⊢ |Γ.Fk 1 u 0 A (Γ.within E A)| ≤ |Γ.Fk 1 u 0 (insert x A) (Γ.within E (insert x A))|
  clear k h
  grw [Fk_closed one_pos hx Subset.rfl (mem_insert_self x A) fun e he => by simp only [mem_within.1 he],
    show Γ.within E A = Γ.off (Γ.within E (insert x A)) {x} by ext; simp only [mem_off, mem_within]; /-> a✝ : ι  ⊢ a✝ ∈ E ∧ Γ.a a✝ ∈ A ∧ Γ.b a✝ ∈ A ↔ (a✝ ∈ E ∧ Γ.a a✝ ∈ insert x A ∧ Γ.b a✝ ∈ insert x A) ∧ Γ.a a✝ ∉ {x} ∧ Γ.b a✝ ∉ {x} -/ grind,
    abs_off_le one_pos zero_le_one hx]
  --> ⊢ 1 ^ Γ.dg (Γ.within E (insert x A)) x * |Γ.Fk 1 u 0 A (Γ.within E (insert x A))| ≤ |0 x * Γ.pin 1 u 0 A (Γ.within E (insert x A)) x 0 - ↑1 * Γ.Fk 1 u 0 A (Γ.within E (insert x A))|
  · simp
  --> ⊢ ∀ B ⊆ A, ∀ (F : Finset ι), ∀ e ∉ F, insert e F ⊆ Γ.within E (insert x A) → ¬(Γ.a e ∈ B ∧ Γ.b e ∈ B) → Γ.Att (insert e F) B → |Γ.Fk 1 u 0 B F| ≤ 1 * Γ.Fk 1 u 0 B (insert e F)
  intro B _ F e he _ hn a
  --> a✝¹ : B ⊆ A;  F : Finset ι;  e : ι;  he : e ∉ F;  a✝ : insert e F ⊆ Γ.within E (insert x A)
  --> hn : ¬(Γ.a e ∈ B ∧ Γ.b e ∈ B);  a : Γ.Att (insert e F) B
  have p {B} := Γ.Fk_pos (E := F) (A := B) one_pos one_le_two hu
  --> p : ∀ {B : Finset V}, Γ.Att F B → 0 < Γ.Fk 1 u 0 B F
  obtain ⟨a, r⟩ | ⟨y, hy, D, hD, a, r, c⟩ := Fk_edge one_pos he hn a u 0
  --> a : Γ.Att F B;  r : Γ.Fk 1 u 0 B (insert e F) = (u + (1 + ↑1 * u)) * Γ.Fk 1 u 0 B F
  · rw [r, abs_of_pos (p a), Nat.cast_one]; /-> ⊢ Γ.Fk 1 u 0 B F ≤ 1 * ((u + (1 + 1 * u)) * Γ.Fk 1 u 0 B F) -/ nlinarith only [p a, hu]
  --> y : V;  hy : y ∈ B;  D : ℝ;  hD : |D| = |0 y| * |Γ.Fk 1 u 0 (B.erase y) (Γ.off F {y})|
  --> a : Γ.Att F (B.erase y)
  --> r : Γ.Fk 1 u 0 B (insert e F) = u * Γ.Fk 1 u 0 B F + (1 + ↑1 * u) * Γ.Fk 1 u 0 (B.erase y) F - (1 + u) * D
  --> c : Γ.Att F B ∨ Γ.Fk 1 u 0 B F = D - ↑1 * Γ.Fk 1 u 0 (B.erase y) F
  obtain rfl : D = 0 := by simpa using hD
  rw [r, abs_le]
  --> ⊢ -(1 * (u * Γ.Fk 1 u 0 B F + (1 + ↑1 * u) * Γ.Fk 1 u 0 (B.erase y) F - (1 + u) * 0)) ≤ Γ.Fk 1 u 0 B F ∧ Γ.Fk 1 u 0 B F ≤ 1 * (u * Γ.Fk 1 u 0 B F + (1 + ↑1 * u) * Γ.Fk 1 u 0 (B.erase y) F - (1 + u) * 0)
  obtain c | c := c
  --> c : Γ.Att F B
  · have := Q_insert_le hu ((insert_erase hy).symm ▸ c) (notMem_erase y B) Subset.rfl
    --> this : Γ.Q u (insert y (B.erase y)) F ≤ fac u (Γ.cut F (insert y (B.erase y))) * Γ.Q u (B.erase y) F
    have := this.trans (mul_le_of_le_one_left (p a).le (sub_le_self _ (by positivity)))
    --> this : Γ.Q u (insert y (B.erase y)) F ≤ Γ.Q u (B.erase y) F
    rw [insert_erase hy, Q, Q] at this
    --> this : Γ.Fk 1 u 0 B F ≤ Γ.Fk 1 u 0 (B.erase y) F
    rw [Nat.cast_one]; /-> ⊢ -(1 * (u * Γ.Fk 1 u 0 B F + (1 + 1 * u) * Γ.Fk 1 u 0 (B.erase y) F - (1 + u) * 0)) ≤ Γ.Fk 1 u 0 B F ∧ Γ.Fk 1 u 0 B F ≤ 1 * (u * Γ.Fk 1 u 0 B F + (1 + 1 * u) * Γ.Fk 1 u 0 (B.erase y) F - (1 + u) * 0) -/ constructor <;> nlinarith only [p a, p c, this, hu]
  --> c : Γ.Fk 1 u 0 B F = 0 - ↑1 * Γ.Fk 1 u 0 (B.erase y) F
  · rw [c, Nat.cast_one]; /-> ⊢ -(1 * (u * (0 - 1 * Γ.Fk 1 u 0 (B.erase y) F) + (1 + 1 * u) * Γ.Fk 1 u 0 (B.erase y) F - (1 + u) * 0)) ≤ 0 - 1 * Γ.Fk 1 u 0 (B.erase y) F ∧ 0 - 1 * Γ.Fk 1 u 0 (B.erase y) F ≤ 1 * (u * (0 - 1 * Γ.Fk 1 u 0 (B.erase y) F) + (1 + 1 * u) * Γ.Fk 1 u 0 (B.erase y) F - (1 + u) * 0) -/ constructor <;> linarith only [p a]

#pace Bethe.Net.abs_pf_mono
theorem abs_pf_le {ρ : V → ℝ} (hρ : ∀ x, 0 ≤ ρ x) (h : Γ.Con E) (hx : x ∈ Γ.vs E) :
    |Γ.pf (nu 1 ρ) (ker 1 u) (Γ.vs E) E fun _ => 0| ≤ (∏ y ∈ Γ.vs E, (1 + ρ y)) * Γ.Q u ((Γ.vs E).erase x) E := by
  grw [pf_roots (μ' := nu 1 0) ρ fun x c => by cases c <;> simp [nu], abs_sum_le_sum_abs, prod_one_add, sum_mul]
  --> ⊢ ∑ i ∈ (Γ.vs E).powerset, |(∏ x ∈ i, ρ x) * Γ.pf (nu 1 0) (ker 1 u) (Γ.vs E \ i) E fun x => 0| ≤ ∑ i ∈ (Γ.vs E).powerset, (∏ i ∈ i, ρ i) * Γ.Q u ((Γ.vs E).erase x) E
  refine sum_le_sum fun K _ => ?_
  --> K : Finset V;  x✝ : K ∈ (Γ.vs E).powerset
  --> ⊢ |(∏ x ∈ K, ρ x) * Γ.pf (nu 1 0) (ker 1 u) (Γ.vs E \ K) E fun x => 0| ≤ (∏ i ∈ K, ρ i) * Γ.Q u ((Γ.vs E).erase x) E
  have := Γ.Fk_closed (E := E) (u := u) (ρ := 0) one_pos (notMem_erase x _) (insert_erase hx).ge hx
    fun e he => by simp [ends_mem he]
  --> this : Γ.Fk 1 u 0 (insert x ((Γ.vs E).erase x)) E = 0 x * Γ.pin 1 u 0 ((Γ.vs E).erase x) E x 0 - ↑1 * Γ.Fk 1 u 0 ((Γ.vs E).erase x) E
  rw [insert_erase hx] at this
  --> this : Γ.Fk 1 u 0 (Γ.vs E) E = 0 x * Γ.pin 1 u 0 ((Γ.vs E).erase x) E x 0 - ↑1 * Γ.Fk 1 u 0 ((Γ.vs E).erase x) E
  grw [abs_mul, abs_pf_mono hu sdiff_subset, abs_of_nonneg (prod_nonneg fun x _ => hρ x),
    (pf_dep (potts_nu one_pos)).eq (τ := fun _ => 1) (by simp), ← Fk, this]
  --> ⊢ (∏ i ∈ K, ρ i) * |0 x * Γ.pin 1 u 0 ((Γ.vs E).erase x) E x 0 - ↑1 * Γ.Fk 1 u 0 ((Γ.vs E).erase x) E| ≤ …
  simp [Q, abs_of_pos (Fk_pos one_pos one_le_two hu (h.att hx))]

#pace Bethe.Net.abs_pf_le
end
end Bethe.Net

end

section -- Bethe.Spin



/-! `ZB` as a colour sum, and its expansion in polymers. -/
namespace Bethe
open Finset Base Problem Net
noncomputable section

def halfKer (c d : ℕ) : ℝ := if c = d then 1 else 2⁻¹

section
variable {V ι : Type*} [DecidableEq V] (Γ : Net V ι)

theorem csum_succ (n : ℕ) (A : Finset V) (f : (V → ℕ) → ℝ) (σ : V → ℕ) :
    csum (n + 1) A f σ = ∑ B ∈ A.powerset, csum n (A \ B) f fun x => if x ∈ B then n else σ x := by
  rw [csum, ← sum_fiberwise_of_maps_to (g := fun τ => {x ∈ A | τ x = n}) (t := A.powerset) (by simp)]
  --> ⊢ ∑ j ∈ A.powerset, ∑ i ∈ cols (n + 1) A σ with {x ∈ A | i x = n} = j, f i = …
  refine sum_congr rfl fun B hB => sum_congr (ext fun τ => ?_) fun _ _ => rfl
  --> B : Finset V;  hB : B ∈ A.powerset;  τ : V → ℕ
  --> ⊢ τ ∈ {i ∈ cols (n + 1) A σ | {x ∈ A | i x = n} = B} ↔ τ ∈ cols n (A \ B) fun x => if x ∈ B then n else σ x
  simp only [mem_filter, mem_cols, Finset.ext_iff, ← forall_and]
  --> ⊢ (∀ (x : V), (if x ∈ A then τ x < n + 1 else τ x = σ x) ∧ (x ∈ A ∧ τ x = n ↔ x ∈ B)) ↔ ∀ (x : V), if x ∈ A \ B then τ x < n else τ x = if x ∈ B then n else σ x
  exact forall_congr' fun x => by grind

#pace Bethe.csum_succ
/-- Adding one colour to `q = 0` gives percolation. -/
theorem Net.sum_pf_half (A : Finset V) (E : Finset ι) :
    ∑ B ∈ A.powerset, 2⁻¹ ^ Γ.cut E B * Γ.pf 1 halfKer (A \ B) (Γ.off E B) (fun _ => 0) = 1 := by
  have p : Potts 1 (1 : V → ℕ → ℝ) halfKer := ⟨by simp, by simp +contextual [halfKer]⟩
  obtain ⟨P, hP⟩ := (Γ.wt_dep p (A := A) (E := E)).poly (σ := fun _ => 0) A le_rfl (by simp)
  --> P : Polynomial ℝ
  --> hP : ∀ (n : ℕ), 1 ≤ n → (csum n A (Γ.wt 1 halfKer A E) fun x => 0) = Polynomial.eval (↑n) P
  simp only [pf, cint, ← smul_eq_mul, ← map_smul, ← map_sum]
  --> ⊢ ct (∑ x ∈ A.powerset, 2⁻¹ ^ Γ.cut E x • fun n => csum n (A \ x) (Γ.wt 1 halfKer (A \ x) (Γ.off E x)) fun x => 0) = 1
  rw [ct_poly (P.comp (.X + 1))]
  --> ⊢ Polynomial.eval 0 (P.comp (Polynomial.X + 1)) = 1
  · have : cols 1 A (fun _ => 0) = {fun _ => 0} := by ext; /-> a✝ : V → ℕ  ⊢ (a✝ ∈ cols 1 A fun x => 0) ↔ a✝ ∈ {fun x => 0} -/ simp [mem_cols, funext_iff]
    --> this : (cols 1 A fun x => 0) = {fun x => 0}
    simpa [csum, this, wt, halfKer] using (hP 1 le_rfl).symm
  --> ⊢ ∀ᶠ (n : ℕ) in Filter.atTop, … n = Polynomial.eval (↑n) (P.comp (Polynomial.X + 1))
  filter_upwards [Filter.eventually_gt_atTop 0] with n hn
  --> n : ℕ;  hn : 0 < n
  refine Eq.trans ?_ ((hP (n + 1) (by omega)).trans (by simp))
  --> ⊢ … = csum (n + 1) A (Γ.wt 1 halfKer A E) fun x => 0
  rw [csum_succ, Finset.sum_apply]
  --> ⊢ ∑ c ∈ A.powerset, (2⁻¹ ^ Γ.cut E c • fun n => csum n (A \ c) (Γ.wt 1 halfKer (A \ c) (Γ.off E c)) fun x => 0) n = ∑ B ∈ A.powerset, csum n (A \ B) (Γ.wt 1 halfKer A E) fun x => if x ∈ B then n else 0
  refine sum_congr rfl fun B _ => ?_
  --> B : Finset V;  x✝ : B ∈ A.powerset
  --> ⊢ (2⁻¹ ^ Γ.cut E B • fun n => csum n (A \ B) (Γ.wt 1 halfKer (A \ B) (Γ.off E B)) fun x => 0) n = …
  rw [Pi.smul_apply, csum_congr₂ (σ' := fun x => if x ∈ B then n else 0) fun τ => (wt_dep p).eq fun x hx => ?_,
    csum, csum, smul_sum]
  --> ⊢ ∑ x ∈ cols n (A \ B) fun x => if x ∈ B then n else 0, 2⁻¹ ^ Γ.cut E B • Γ.wt 1 halfKer (A \ B) (Γ.off E B) x = ∑ τ ∈ cols n (A \ B) fun x => if x ∈ B then n else 0, Γ.wt 1 halfKer A E τ
  · refine sum_congr rfl fun τ hτ => ?_
    --> τ : V → ℕ;  hτ : τ ∈ cols n (A \ B) fun x => if x ∈ B then n else 0
    --> ⊢ 2⁻¹ ^ Γ.cut E B • Γ.wt 1 halfKer (A \ B) (Γ.off E B) τ = Γ.wt 1 halfKer A E τ
    have (x : V) : τ x = n ↔ x ∈ B := by have := mem_cols.1 hτ x; clear * - this hn; /-> this : if x ∈ A \ B then τ x < n else τ x = if x ∈ B then n else 0 -/ grind
    simp only [wt, Pi.one_apply, prod_const_one, one_mul, cut, off, ← prod_const, prod_filter, smul_eq_mul,
      ← prod_mul_distrib, ← this, halfKer]
    --> ⊢ (∏ x ∈ E, (if ¬(τ (Γ.a x) = n ↔ τ (Γ.b x) = n) then 2⁻¹ else 1) * if ¬τ (Γ.a x) = n ∧ ¬τ (Γ.b x) = n then if τ (Γ.a x) = τ (Γ.b x) then 1 else 2⁻¹ else 1) = ∏ e ∈ E, if τ (Γ.a e) = τ (Γ.b e) then 1 else 2⁻¹
    exact prod_congr rfl fun e _ => by split_ifs <;> first | omega | simp
  --> τ : V → ℕ;  x : V;  hx : x ∈ A \ B ∪ Γ.vs (Γ.off E B)
  --> ⊢ (A \ B).piecewise τ (fun x => 0) x = (A \ B).piecewise τ (fun x => if x ∈ B then n else 0) x
  · simp [Finset.piecewise, (mem_union.1 hx).elim (mem_sdiff.1 · |>.2) (disjoint_right.1 (subset_off.1 Subset.rfl).2 ·)]

#pace Bethe.Net.sum_pf_half
theorem Net.sum_ends {A : Finset V} {E : Finset ι} (h : Γ.vs E ⊆ A) : ∑ x ∈ A, Γ.ends E x = 2 * #E := by
  rw [vs_subset] at h
  --> h : ∀ e ∈ E, Γ.a e ∈ A ∧ Γ.b e ∈ A
  simp only [ends, sum_add_distrib, ← card_eq_sum_card_fiberwise fun e he => (h e he).1,
    ← card_eq_sum_card_fiberwise fun e he => (h e he).2, two_mul]
#pace Bethe.Net.sum_ends
end

def net : Net Site Bond := ⟨Prod.fst, tip⟩
theorem net_vs : net.vs = verts := rfl
#pace Bethe.net_vs
theorem net_dg : net.dg = deg := rfl
#pace Bethe.net_dg
theorem net_cut : net.cut = cutSize := rfl

#pace Bethe.net_cut
variable {G : Finset Bond} {I K R T X Y : Finset Site} {x y : Site} {e f : Bond}

theorem adj_tip (e : Bond) : lat.Adj e.1 (tip e) := lat_adj_single.2 (.inl ⟨_, rfl⟩)
#pace Bethe.adj_tip
theorem exists_bond (h : lat.Adj x y) : ∃ e : Bond, e.1 = x ∧ tip e = y ∨ e.1 = y ∧ tip e = x :=
  (lat_adj_single.1 h).elim (fun ⟨i, h⟩ => ⟨(x, i), .inl ⟨rfl, h.symm⟩⟩) fun ⟨i, h⟩ => ⟨(y, i), .inr ⟨rfl, h.symm⟩⟩
#pace Bethe.exists_bond
theorem bond_ext (h : e.1 = f.1 ∧ tip e = tip f ∨ e.1 = tip f ∧ tip e = f.1) : e = f := by
  obtain ⟨a, b⟩ | ⟨a, b⟩ := h <;> have := congrFun b e.2 <;> simp [tip, a, Pi.single_apply] at this
  --> a : e.1 = f.1;  b : tip e = tip f;  this : e.2 = f.2
  · exact Prod.ext a this
  --> a : e.1 = tip f;  b : tip e = f.1;  this : (f.1 e.2 + if e.2 = f.2 then 1 else 0) + 1 = f.1 e.2
  · omega

#pace Bethe.bond_ext
theorem card_interedges (hX : X ⊆ R) : #(lat.interedges X (R \ X)) = cutSize (bonds R) X := by
  refine (card_bij (fun e _ => if e.1 ∈ X then (e.1, tip e) else (tip e, e.1)) ?_ (fun e _ f _ h => bond_ext ?_) ?_).symm
  --> ⊢ ∀ a ∈ {e ∈ bonds R | ¬(e.1 ∈ X ↔ tip e ∈ X)}, (if a.1 ∈ X then (a.1, tip a) else (tip a, a.1)) ∈ lat.interedges X (R \ X)
  · intro e; have := adj_tip e; have := this.symm
    --> e : Bond;  this✝ : lat.Adj e.1 (tip e);  this : lat.Adj (tip e) e.1
    --> ⊢ e ∈ … → (if e.1 ∈ X then (e.1, tip e) else (tip e, e.1)) ∈ lat.interedges X (R \ X)
    simp only [mem_filter, mem_bonds, lat.mem_interedges_iff]; /-> ⊢ (e.1 ∈ R ∧ tip e ∈ R) ∧ ¬(e.1 ∈ X ↔ tip e ∈ X) → ….1 ∈ X ∧ (if e.1 ∈ X then (e.1, tip e) else (tip e, e.1)).2 ∈ R \ X ∧ lat.Adj (if e.1 ∈ X then (e.1, tip e) else (tip e, e.1)).1 (if e.1 ∈ X then (e.1, tip e) else (tip e, e.1)).2 -/ grind
  --> e : Bond;  x✝¹ : e ∈ {e ∈ bonds R | ¬(e.1 ∈ X ↔ tip e ∈ X)};  f : Bond
  --> x✝ : f ∈ {e ∈ bonds R | ¬(e.1 ∈ X ↔ tip e ∈ X)}
  --> h : (if e.1 ∈ X then (e.1, tip e) else (tip e, e.1)) = if f.1 ∈ X then (f.1, tip f) else (tip f, f.1)
  --> ⊢ e.1 = f.1 ∧ tip e = tip f ∨ e.1 = tip f ∧ tip e = f.1
  · clear * - h; grind
  --> ⊢ ∀ b ∈ lat.interedges X (R \ X), ∃ a, ∃ (_ : a ∈ {e ∈ bonds R | ¬(e.1 ∈ X ↔ tip e ∈ X)}), (if a.1 ∈ X then (a.1, tip a) else (tip a, a.1)) = b
  · simp only [mem_filter, mem_bonds, lat.mem_interedges_iff, exists_prop]
    --> ⊢ ∀ (b : Site × Site), b.1 ∈ X ∧ b.2 ∈ R \ X ∧ lat.Adj b.1 b.2 → ∃ a, ((a.1 ∈ R ∧ tip a ∈ R) ∧ ¬(a.1 ∈ X ↔ tip a ∈ X)) ∧ …
    exact fun p h => (exists_bond h.2.2).imp fun e => by grind

#pace Bethe.card_interedges
theorem cutSize_singleton : cutSize G {x} = deg G x :=
  congrArg card (filter_congr fun e _ => by have := (adj_tip e).ne; /-> this : e.1 ≠ tip e  ⊢ ¬(e.1 ∈ {x} ↔ tip e ∈ {x}) ↔ e.1 = x ∨ tip e = x -/ grind)

#pace Bethe.cutSize_singleton
theorem net_ends : net.ends G x = deg G x := by
  rw [deg, filter_or, card_union_of_disjoint (disjoint_filter.2 fun e _ a b => (adj_tip e).ne (a.trans b.symm))]; /-> ⊢ net.ends G x = #({e ∈ G | e.1 = x}) + #({e ∈ G | tip e = x}) -/ rfl

#pace Bethe.net_ends
theorem deg_bonds (h : x ∈ R) : deg (bonds R) x = #(lat.neighborFinset x ∩ R) := by
  rw [← cutSize_singleton, ← card_interedges (by simpa), ← one_mul #(_ ∩ R), ← card_singleton x, ← card_product]
  --> ⊢ #(lat.interedges {x} (R \ {x})) = #({x} ×ˢ (lat.neighborFinset x ∩ R))
  congr 1; ext p
  --> p : Site × Site  ⊢ p ∈ lat.interedges {x} (R \ {x}) ↔ p ∈ {x} ×ˢ (lat.neighborFinset x ∩ R)
  have := @SimpleGraph.Adj.ne _ lat p.1 p.2
  --> this : lat.Adj p.1 p.2 → p.1 ≠ p.2
  simp only [lat.mem_interedges_iff, mem_product, mem_inter, lat.mem_neighborFinset]; /-> ⊢ p.1 ∈ {x} ∧ p.2 ∈ R \ {x} ∧ lat.Adj p.1 p.2 ↔ p.1 ∈ {x} ∧ lat.Adj x p.2 ∧ p.2 ∈ R -/ grind

#pace Bethe.deg_bonds
theorem ghosts_add_deg (h : x ∈ R) : ghosts R x + deg (bonds R) x = 6 := by
  rw [deg_bonds h, ghosts, card_sdiff_add_card_inter]; /-> ⊢ #(lat.neighborFinset x) = 6 -/ exact lat_degree x

#pace Bethe.ghosts_add_deg
theorem deg_pos : 0 < deg G x ↔ x ∈ verts G := by rw [deg, card_pos, filter_nonempty_iff, mem_verts]

#pace Bethe.deg_pos
theorem deg_le_card (h : verts G ⊆ R) : deg G x ≤ #(lat.neighborFinset x ∩ R) :=
  (deg G x).eq_zero_or_pos.elim (by simp +contextual) fun p =>
    deg_bonds (h (deg_pos.1 p)) ▸ net.dg_mono (subset_bonds.2 h)

#pace Bethe.deg_le_card
theorem deg_le_six (G : Finset Bond) (x : Site) : deg G x ≤ 6 :=
  (deg_le_card Subset.rfl).trans ((card_le_card inter_subset_left).trans (lat_degree x).le)

#pace Bethe.deg_le_six
theorem sum_deg (h : verts G ⊆ R) : ∑ x ∈ R, deg G x = 2 * #G := by simpa only [net_ends] using net.sum_ends h

#pace Bethe.sum_deg
theorem sum_ghosts (R : Finset Site) : ∑ x ∈ R, ghosts R x + 2 * #(bonds R) = #R * 6 := by
  rw [← sum_deg (subset_bonds.1 Subset.rfl), ← sum_add_distrib]; /-> ⊢ ∑ x ∈ R, (ghosts R x + deg (bonds R) x) = #R * 6 -/ exact sum_const_nat fun _ => ghosts_add_deg

#pace Bethe.sum_ghosts
theorem conn_unique {f : Finset Site → ℝ}
    (h : ∀ W, K ⊆ W → ∑ T ∈ Icc K W, f T * 2⁻¹ ^ #(lat.interedges (W \ T) T) = 1) (hK : K ⊆ R) :
    f R = conn lat K R := by
  induction R using Finset.strongInduction with
  | H R ih =>
    --> ih : ∀ t ⊂ R, K ⊆ t → f t = conn lat K t
    rw [conn_eq, ← h R hK, Icc_eq_cons_Ico hK, sum_cons,
      sum_congr rfl fun T hT => by rw [ih T (mem_Ico.1 hT).2 (mem_Ico.1 hT).1]]
    --> ⊢ f R = f R * 2⁻¹ ^ #(lat.interedges (R \ R) R) + ∑ T ∈ Ico K R, conn lat K T * 2⁻¹ ^ #(lat.interedges (R \ T) T) - ∑ T ∈ Ico K R, conn lat K T * 2⁻¹ ^ #(lat.interedges (R \ T) T)
    simp

#pace Bethe.conn_unique
theorem pf_eq_conn (h : K ⊆ R) : net.pf 1 halfKer (R \ K) (bonds R) (fun _ => 0) = conn lat K R := by
  refine conn_unique (f := fun R => net.pf 1 halfKer (R \ K) (bonds R) fun _ => 0) (fun W hW => ?_) h
  --> W : Finset Site;  hW : K ⊆ W
  --> ⊢ ∑ T ∈ Icc K W, (net.pf 1 halfKer (T \ K) (bonds T) fun x => 0) * 2⁻¹ ^ #(lat.interedges (W \ T) T) = 1
  rw [← net.sum_pf_half (W \ K) (bonds W)]
  --> ⊢ … = ∑ B ∈ (W \ K).powerset, 2⁻¹ ^ net.cut (bonds W) B * net.pf 1 halfKer ((W \ K) \ B) (net.off (bonds W) B) fun x => 0
  refine sum_nbij' (W \ ·) (W \ ·) ?_ ?_ ?_ ?_ ?_ <;> simp only [mem_Icc, mem_powerset] <;> intro T hT
  --> T : Finset Site;  hT : K ⊆ T ∧ T ⊆ W  ⊢ W \ T ⊆ W \ K
  iterate 4 grind
  --> T : Finset Site;  hT : K ⊆ T ∧ T ⊆ W
  --> ⊢ … = 2⁻¹ ^ net.cut (bonds W) (W \ T) * net.pf 1 halfKer ((W \ K) \ (W \ T)) (net.off (bonds W) (W \ T)) fun x => 0
  rw [mul_comm, net_cut, ← card_interedges sdiff_subset, Finset.sdiff_sdiff_eq_self hT.2]
  --> ⊢ (2⁻¹ ^ #(lat.interedges (W \ T) T) * net.pf 1 halfKer (T \ K) (bonds T) fun x => 0) = 2⁻¹ ^ #(lat.interedges (W \ T) T) * …
  congr 2 <;> ext <;> simp only [mem_off, mem_bonds, net, mem_sdiff] <;> grind

#pace Bethe.pf_eq_conn
theorem Zg_eq_cint (t : ℝ) (R : Finset Site) : Zg t R = cint R (fun σ =>
    (∏ x ∈ R, if σ x = 0 then 1 else t ^ ghosts R x) * ∏ e ∈ bonds R, if σ e.1 = σ (tip e) then 1 else 2⁻¹)
      fun _ => 0 := by
  refine .trans (sum_congr rfl fun K hK => ?_) (net.pf_roots (μ := fun x c => if c = 0 then 1 else t ^ ghosts R x)
    (μ' := fun x _ => t ^ ghosts R x) (U := halfKer) (1 - t ^ ghosts R ·) fun x c => by cases c <;> simp).symm
  --> K : Finset Site;  hK : K ∈ R.powerset
  --> ⊢ (conn lat K R * ∏ v ∈ K, (1 - t ^ ghosts R v)) * ∏ v ∈ R \ K, t ^ ghosts R v = (∏ x ∈ K, (1 - t ^ ghosts R x)) * net.pf (fun x x_1 => t ^ ghosts R x) halfKer (R \ K) (bonds R) fun x => 0
  rw [pf_gauge (μ' := 1) (U' := halfKer) 1 1 (t ^ ghosts R ·) (by simp) (by simp) (by simp),
    pf_eq_conn (mem_powerset.1 hK)]
  --> ⊢ … = (∏ x ∈ K, (1 - t ^ ghosts R x)) * ((1 ^ #(bonds R) * ∏ x ∈ R \ K, t ^ ghosts R x) * conn lat K R)
  ring

#pace Bethe.Zg_eq_cint
theorem ZB_eq_cint (R : Finset Site) :
    ZB R = cint R (fun σ => (∏ x ∈ R, muB (σ x)) * ∏ e ∈ bonds R, (1 + UB (σ e.1) (σ (tip e)))) fun _ => 0 := by
  have h0 := sB_pos
  --> h0 : 0 < sB
  have h1 := one_sub_sB_pos
  --> h1 : 0 < 1 - sB
  have h2 : 0 < 1 - sB ^ 2 := by nlinarith
  rw [ZB, (Zg_eq_cint tB R).trans (net.pf_gauge (μ := fun x c => if c = 0 then 1 else tB ^ ghosts R x)
    (μ' := fun _ => muB) (U := halfKer) (U' := (1 + UB · ·)) (1 - sB ^ 2)⁻¹ (if · = 0 then 1 else tB)
    (fun _ => 1 - sB) _ _ fun x a b => absurd (subset_bonds.1 Subset.rfl a) b), prod_const, inv_pow]
  --> ⊢ (1 - sB ^ 2) ^ #(bonds R) / (1 - sB) ^ #R * (((1 - sB ^ 2) ^ #(bonds R))⁻¹ * (1 - sB) ^ #R * net.pf (fun x => muB) (fun x1 x2 => 1 + UB x1 x2) R (bonds R) fun x => 0) = …
  · field_simp; /-> ⊢ (net.pf (fun x => muB) (fun x1 x2 => 1 + UB x1 x2) R (bonds R) fun x => 0) = cint R (fun σ => (∏ x ∈ R, muB (σ x)) * ∏ x ∈ bonds R, (1 + UB (σ x.1) (σ (tip x)))) fun x => 0 -/ rfl
  --> ⊢ ∀ (c d : ℕ), halfKer c d = (1 - sB ^ 2)⁻¹ * (((if c = 0 then 1 else tB) * if d = 0 then 1 else tB) * (1 + UB c d))
  · rw [show tB = (1 + sB) / 2 by rw [sB]; /-> ⊢ tB = (1 + (2 * tB - 1)) / 2 -/ ring]
    --> ⊢ ∀ (c d : ℕ), halfKer c d = (1 - sB ^ 2)⁻¹ * (((if c = 0 then 1 else (1 + sB) / 2) * if d = 0 then 1 else (1 + sB) / 2) * (1 + UB c d))
    rintro (_ | c) (_ | d) <;> simp [halfKer, UB, bB] <;> (try split_ifs) <;> field_simp <;> ring
  --> ⊢ ∀ x ∈ R, ∀ (c : ℕ), (if c = 0 then 1 else tB ^ ghosts R x) * (if c = 0 then 1 else tB) ^ net.ends (bonds R) x = (1 - sB) * muB c
  · rintro x hx (_ | c) <;> simp [muB, zB, ← pow_add, net_ends, ghosts_add_deg hx, tB_pow_six] <;> field_simp
    --> x : Site;  hx : x ∈ R  ⊢ 1 = 1 - sB + sB
    ring

#pace Bethe.ZB_eq_cint
theorem pottsB : Potts 1 (fun _ : Site => muB) UB :=
  have k {c d} (e : min c 1 = min d 1) : c = 0 ↔ d = 0 := by simpa using congrArg (· = 0) e
  ⟨fun _ _ _ a => by simp only [muB, k a], fun _ _ _ _ a b c => by simp only [UB, k a, k b, c]⟩

#pace Bethe.pottsB
theorem ZB_eq_sum (R : Finset Site) : ZB R = ∑ G ∈ (bonds R).powerset, WB G :=
  (ZB_eq_cint R).trans (net.pf_mayer pottsB one_pos (by simp [muB]) (subset_bonds.1 Subset.rfl))

#pace Bethe.ZB_eq_sum
def uB : ℝ := (bB - 1) / 2
theorem uB_ge : 1 / 3 ≤ uB := by rw [uB]; /-> ⊢ 1 / 3 ≤ (bB - 1) / 2 -/ linarith [bB_mem.1]

#pace Bethe.uB_ge
theorem WB_eq_pf (G : Finset Bond) :
    WB G = zB ^ #(verts G) * net.pf (nu 1 fun x => sB ^ (deg G x - 1)) (ker 1 uB) (verts G) G fun _ => 0 := by
  refine (net.pf_gauge (μ := fun _ => muB) (U := UB) 1 (if · = 0 then sB else 1) (fun _ => zB) ?_ ?_
    fun _ a b => absurd a b).trans (by rw [one_pow, one_mul, prod_const]; /-> ⊢ (zB ^ #(net.vs G) * net.pf ?m.37 ?m.38 (net.vs G) G fun x => 0) = … -/ rfl)
  --> ⊢ ∀ (c d : ℕ), UB c d = 1 * (((if c = 0 then sB else 1) * if d = 0 then sB else 1) * ker 1 uB c d)
  · rintro (_ | c) (_ | d) <;> simp [UB, Net.ker, uB] <;> ring_nf
  --> ⊢ ∀ x ∈ net.vs G, ∀ (c : ℕ), muB c * (if c = 0 then sB else 1) ^ net.ends G x = zB * nu 1 (fun x => sB ^ (deg G x - 1)) x c
  · intro x hx c
    --> x : Site;  hx : x ∈ net.vs G;  c : ℕ
    obtain ⟨k, hk⟩ := Nat.exists_eq_add_one.2 (deg_pos.2 hx)
    --> k : ℕ;  hk : deg G x = k + 1
    have := one_sub_sB_pos
    --> this : 0 < 1 - sB
    cases c <;> simp [muB, nu, net_ends, hk, zB]
    --> ⊢ (1 + sB / (1 - sB)) * sB ^ (k + 1) = sB / (1 - sB) * sB ^ k
    field_simp; /-> ⊢ (1 - sB + sB) * sB ^ (k + 1) = sB * sB ^ k -/ ring

#pace Bethe.WB_eq_pf
theorem WB_leaf (h : deg G x = 1) : WB G = 0 := by
  obtain ⟨e, he⟩ := card_eq_one.1 h
  --> e : Bond;  he : {e ∈ G | e.1 = x ∨ tip e = x} = {e}
  simp only [eq_singleton_iff_unique_mem, mem_filter] at he
  --> he : (e ∈ G ∧ (e.1 = x ∨ tip e = x)) ∧ ∀ (x_1 : Bond), x_1 ∈ G ∧ (x_1.1 = x ∨ tip x_1 = x) → x_1 = e
  obtain ⟨y, i⟩ : ∃ y, e.1 = x ∧ tip e = y ∨ e.1 = y ∧ tip e = x := by simpa [exists_or] using he.1.2
  obtain ⟨A, hx, hy, hA⟩ : ∃ A, x ∉ A ∧ y ∉ insert x A ∧ verts G = insert y (insert x A) := by
    have a := (adj_tip e).ne
    --> a : e.1 ≠ tip e
    have b : e.1 ∈ verts G ∧ tip e ∈ verts G := net.ends_mem he.1.1
    exact ⟨verts G \ {x, y}, by clear * - a b i; /-> ⊢ x ∉ verts G \ {x, y} ∧ y ∉ insert x (verts G \ {x, y}) ∧ verts G = insert y (insert x (verts G \ {x, y})) -/ grind⟩
  have k (σ : Site → ℕ) (hσ : ∀ y, σ y < 2) :
      net.pf (nu 1 fun x => sB ^ (deg G x - 1)) (ker 1 uB) (insert x A) G σ = 0 := by
    have d (c : ℕ) (ρ : Site → ℝ) := (net.pf_dep (A := A) (E := G.erase e) (potts_nu (ρ := ρ) (u := uB) one_pos)).eq
      (σ := Function.update σ x c) (τ := σ) (by simp only [mem_sdiff, net_vs, mem_verts]; clear * - he; /-> c : ℕ  ⊢ ∀ (x_1 : Site), (∃ e_1 ∈ G.erase e, e_1.1 = x_1 ∨ tip e_1 = x_1) ∧ x_1 ∉ A → Function.update σ x c x_1 = σ x_1 -/ grind)
    --> d : ∀ (c : ℕ) (ρ : Site → ℝ), net.pf (nu 1 ρ) (ker 1 uB) A (G.erase e) (Function.update σ x c) = net.pf (nu 1 ρ) (ker 1 uB) A (G.erase e) σ
    rw [mem_insert, not_or] at hy
    --> hy : ¬y = x ∧ y ∉ A
    have o : net.a e ∉ A ∧ net.b e ∉ A := by obtain i | i := i <;> simp [net, i, hx, hy]
    rw [pf_peel (potts_nu one_pos).succ hx hσ]
    --> ⊢ ∑ c ∈ range (1 + 1), nu 1 (fun x => sB ^ (deg G x - 1)) x c * net.pf (nu 1 fun x => sB ^ (deg G x - 1)) (ker 1 uB) A G (Function.update σ x c) - ↑(1 + 1) * (nu 1 (fun x => sB ^ (deg G x - 1)) x (1 + 1) * net.pf (nu 1 fun x => sB ^ (deg G x - 1)) (ker 1 uB) A G (Function.update σ x (1 + 1))) = 0
    generalize hρ : (fun x => sB ^ (deg G x - 1)) = ρ
    --> ρ : Site → ℝ;  hρ : (fun x => sB ^ (deg G x - 1)) = ρ
    --> ⊢ ∑ c ∈ range (1 + 1), nu 1 ρ x c * net.pf (nu 1 ρ) (ker 1 uB) A G (Function.update σ x c) - ↑(1 + 1) * (nu 1 ρ x (1 + 1) * net.pf (nu 1 ρ) (ker 1 uB) A G (Function.update σ x (1 + 1))) = 0
    have r : ρ x = 1 := by simp [← hρ, h]
    rw [← insert_erase he.1.1]
    --> ⊢ ∑ c ∈ range (1 + 1), nu 1 ρ x c * net.pf (nu 1 ρ) (ker 1 uB) A (insert e (G.erase e)) (Function.update σ x c) - ↑(1 + 1) * (nu 1 ρ x (1 + 1) * net.pf (nu 1 ρ) (ker 1 uB) A (insert e (G.erase e)) (Function.update σ x (1 + 1))) = 0
    simp only [pf_edge (notMem_erase e G) o.1 o.2, d]
    --> ⊢ ∑ x_1 ∈ range (1 + 1), nu 1 ρ x x_1 * (ker 1 uB (Function.update σ x x_1 (net.a e)) (Function.update σ x x_1 (net.b e)) * net.pf (nu 1 ρ) (ker 1 uB) A (G.erase e) σ) - ↑(1 + 1) * (nu 1 ρ x (1 + 1) * (ker 1 uB (Function.update σ x (1 + 1) (net.a e)) (Function.update σ x (1 + 1) (net.b e)) * net.pf (nu 1 ρ) (ker 1 uB) A (G.erase e) σ)) = 0
    obtain s | s := Nat.le_one_iff_eq_zero_or_eq_one.1 (Nat.le_of_lt_succ (hσ y)) <;> obtain i | i := i <;>
      simp [sum_range_succ, net, i, hy, nu, Net.ker, r, s] <;> ring
  rw [WB_eq_pf, hA, pf_peel (potts_nu one_pos) hy (by simp), sum_range_one, k, k]
  --> ⊢ zB ^ #(insert y (insert x A)) * (nu 1 (fun x => sB ^ (deg G x - 1)) y 0 * 0 - ↑1 * (nu 1 (fun x => sB ^ (deg G x - 1)) y 1 * 0)) = 0
  · simp
  --> ⊢ ∀ (y_1 : Site), Function.update (fun x => 0) y 1 y_1 < 2
  all_goals clear * -; grind

#pace Bethe.WB_leaf
theorem con_iff : net.Con G ↔
    ∀ P : Site → Prop, (∀ e ∈ G, P e.1 ↔ P (tip e)) → ∀ x ∈ verts G, ∀ y ∈ verts G, P x → P y := by
  classical
  refine ⟨fun c P h x hx y hy p => ?_, fun c T h x hx p y hy => c (· ∈ T) h x hx y hy p⟩
  --> c : net.Con G;  P : Site → Prop;  h : ∀ e ∈ G, P e.1 ↔ P (tip e);  x : Site;  hx : x ∈ verts G
  --> y : Site;  hy : y ∈ verts G;  p : P x
  exact (mem_filter.1 (c {x ∈ net.vs G | P x} (fun e he => by simpa [net.ends_mem he] using! h e he) x hx
    (mem_filter.2 ⟨hx, p⟩) hy)).2

#pace Bethe.con_iff
theorem IsPoly.deg_mem (h : IsPoly G) (hx : x ∈ verts G) : 2 ≤ deg G x ∧ deg G x ≤ 6 :=
  ⟨by have := h.leafless x; have := deg_pos.2 hx; omega, deg_le_six G x⟩
#pace Bethe.IsPoly.deg_mem
theorem IsPoly.verts_nonempty (h : IsPoly G) : (verts G).Nonempty := (h.nonempty.image _).inl

#pace Bethe.IsPoly.verts_nonempty
theorem IsPoly.wB_pos (h : IsPoly G) : 0 < wB G := by
  rw [wB, ind_pos h, one_mul, neg_pos, WB_eq_pf]
  --> ⊢ (zB ^ #(verts G) * net.pf (nu 1 fun x => sB ^ (deg G x - 1)) (ker 1 uB) (verts G) G fun x => 0) < 0
  refine mul_neg_of_pos_of_neg (pow_pos (zB_mem.1.trans_lt' (by norm_num)) _)
    (net.pf_neg one_pos one_le_two uB_ge (fun x hx => ?_) (con_iff.2 h.conn) h.nonempty)
  --> x : Site;  hx : x ∈ net.vs G  ⊢ |sB ^ (deg G x - 1)| * 3 ^ net.dg G x ≤ 1 / 4
  obtain ⟨a, b⟩ := h.deg_mem hx
  --> a : 2 ≤ deg G x;  b : deg G x ≤ 6
  have := sB_pos
  --> this : 0 < sB
  grw [abs_of_pos (pow_pos sB_pos _), net_dg, sB_mem.2]
  --> ⊢ 173207833e-10 ^ (deg G x - 1) * 3 ^ deg G x ≤ 1 / 4
  interval_cases deg G x <;> norm_num

#pace Bethe.IsPoly.wB_pos
theorem wB_eq_zero (h : ¬IsPoly G) : wB G = 0 := by simp [wB, h]
#pace Bethe.wB_eq_zero
theorem wB_nonneg (G : Finset Bond) : 0 ≤ wB G := (em (IsPoly G)).elim (·.wB_pos.le) (wB_eq_zero · |>.ge)
#pace Bethe.wB_nonneg
theorem pB_nonneg (S : Finset Site) : 0 ≤ pB S := sum_nonneg fun _ _ => wB_nonneg _

#pace Bethe.pB_nonneg
theorem pB_support (h : pB R ≠ 0) : ∃ G, IsPoly G ∧ verts G = R :=
  let ⟨G, m, k⟩ := exists_ne_zero_of_sum_ne_zero h
  ⟨G, not_not.1 (mt wB_eq_zero k), (mem_filter.1 m).2⟩
#pace Bethe.pB_support
@[simp] theorem pB_empty : pB ∅ = 0 :=
  not_not.1 fun h => (pB_support h).elim fun _ k => k.1.verts_nonempty.ne_empty k.2

#pace Bethe.pB_empty
theorem ghosts_eq_zero : ghosts R x = 0 ↔ ∀ y, lat.Adj x y → y ∈ R := by simp [ghosts, subset_iff]

#pace Bethe.ghosts_eq_zero
/-- Comparison with the wired interior `I`. -/
theorem Zg_bounds (h : ∀ x, x ∈ I ↔ x ∈ R ∧ ghosts R x = 0) :
    Z lat I * (1 - tB) ^ #(R \ I) ≤ Zg tB R ∧ Zg tB R ≤ Z lat I := by
  have t0 : 0 ≤ tB := by linarith [tB_mem.1]
  have t1 : tB ≤ 1 := by linarith [tB_mem.2]
  have p (K : Finset Site) : 0 ≤ ∏ v ∈ K, (1 - tB ^ ghosts R v) :=
    prod_nonneg fun _ _ => sub_nonneg.2 (pow_le_one₀ t0 t1)
  rw [Z_eq_conn (fun x m => ((h x).1 m).1) fun x m => ghosts_eq_zero.1 ((h x).1 m).2]
  --> ⊢ conn lat (R \ I) R * (1 - tB) ^ #(R \ I) ≤ Zg tB R ∧ Zg tB R ≤ conn lat (R \ I) R
  constructor
  --> ⊢ conn lat (R \ I) R * (1 - tB) ^ #(R \ I) ≤ Zg tB R
  · grw [Zg, ← single_le_sum (a := R \ I) (fun K hK => mul_nonneg (mul_nonneg (conn_nonneg (mem_powerset.1 hK)) (p K))
      (by positivity)) (by simp), prod_eq_one (s := R \ (R \ I)) (by simp +contextual [h]), mul_one, ← prod_const]
    --> ⊢ conn lat (R \ I) R * ∏ _x ∈ R \ I, (1 - tB) ≤ conn lat (R \ I) R * ∏ v ∈ R \ I, (1 - tB ^ ghosts R v)
    refine mul_le_mul_of_nonneg_left (prod_le_prod (by simp [t1]) fun x hx => ?_) (conn_nonneg sdiff_subset)
    --> x : Site;  hx : x ∈ R \ I  ⊢ 1 - tB ≤ 1 - tB ^ ghosts R x
    exact sub_le_sub_left (pow_le_of_le_one t0 t1 (by clear * - h hx; grind)) _
  --> ⊢ Zg tB R ≤ conn lat (R \ I) R
  · have := prod_add (1 - tB ^ ghosts R ·) (tB ^ ghosts R ·) R
    --> this : ∏ i ∈ R, (1 - tB ^ ghosts R i + tB ^ ghosts R i) = ∑ t ∈ R.powerset, (∏ i ∈ t, (1 - tB ^ ghosts R i)) * ∏ i ∈ R \ t, tB ^ ghosts R i
    simp only [sub_add_cancel, prod_const_one] at this
    --> this : 1 = ∑ t ∈ R.powerset, (∏ i ∈ t, (1 - tB ^ ghosts R i)) * ∏ i ∈ R \ t, tB ^ ghosts R i
    rw [← mul_one (conn _ _ _), this, mul_sum]
    --> ⊢ Zg tB R ≤ ∑ i ∈ R.powerset, conn lat (R \ I) R * ((∏ i ∈ i, (1 - tB ^ ghosts R i)) * ∏ i ∈ R \ i, tB ^ ghosts R i)
    refine sum_le_sum fun K hK => ?_
    --> K : Finset Site;  hK : K ∈ R.powerset
    --> ⊢ (conn lat K R * ∏ v ∈ K, (1 - tB ^ ghosts R v)) * ∏ v ∈ R \ K, tB ^ ghosts R v ≤ conn lat (R \ I) R * ((∏ i ∈ K, (1 - tB ^ ghosts R i)) * ∏ i ∈ R \ K, tB ^ ghosts R i)
    by_cases d : Disjoint K I
    --> d : Disjoint K I
    · have := p K
      --> this : 0 ≤ ∏ v ∈ K, (1 - tB ^ ghosts R v)
      grw [conn_mono (subset_sdiff.2 ⟨mem_powerset.1 hK, d⟩) sdiff_subset, mul_assoc]
    --> d : ¬Disjoint K I
    · obtain ⟨x, a, b⟩ := not_disjoint_iff.1 d
      --> x : Site;  a : x ∈ K;  b : x ∈ I
      rw [prod_eq_zero a (by simp [(h x).1 b])]; /-> ⊢ conn lat K R * 0 * ∏ v ∈ R \ K, tB ^ ghosts R v ≤ conn lat (R \ I) R * (0 * ∏ i ∈ R \ K, tB ^ ghosts R i) -/ simp

#pace Bethe.Zg_bounds
theorem Zg_pos (R : Finset Site) : 0 < Zg tB R :=
  (mul_pos (Z_pos _) (pow_pos (by linarith [tB_mem.2]) _)).trans_le (Zg_bounds fun _ => mem_filter).1

#pace Bethe.Zg_pos
theorem one_sub_sB_sq_pos : 0 < 1 - sB ^ 2 := by nlinarith [sB_pos, one_sub_sB_pos]
#pace Bethe.one_sub_sB_sq_pos
theorem ZB_pos (R : Finset Site) : 0 < ZB R :=
  mul_pos (div_pos (pow_pos one_sub_sB_sq_pos _) (pow_pos one_sub_sB_pos _)) (Zg_pos R)

#pace Bethe.ZB_pos
theorem shearerB : Shearer ZB pB := by
  refine ⟨by simp [ZB, Zg, bonds], ZB_pos, pB_nonneg, net.gas_step (fun _ _ => net.pf_vs_union pottsB) (fun _ => True)
    (by simp [mem_bonds, net]) (fun G h => ?_) ZB_eq_sum⟩
  --> G : Finset Bond;  h : G.Nonempty  ⊢ wB G = ind (net.Con G) * -WB G
  by_cases! l : ∃ x, deg G x = 1
  --> l : ∃ x, deg G x = 1
  · simp [wB, l.elim fun _ => WB_leaf]
  --> l : ∀ (x : Site), deg G x ≠ 1
  · rw [wB, con_iff.trans ⟨IsPoly.mk h l, (·.conn)⟩]

#pace Bethe.shearerB
theorem fac_uB (k : ℕ) : fac uB k = 1 - 2 * piB ^ k := by rw [fac, uB, piB]; congr 3; field_simp; /-> ⊢ (bB - 1) / (bB - 1 + 1) = (bB - 1) / bB -/ ring

#pace Bethe.fac_uB
theorem IsPoly.fac_ge (h : IsPoly G) (hx : x ∈ verts G) : 1.269⁻¹ ≤ 1 - 2 * piB ^ deg G x := by
  grw [← fac_uB, ← fac_mono uB_ge (h.deg_mem hx).1, fac_uB]
  --> ⊢ 1.269⁻¹ ≤ 1 - 2 * piB ^ 2
  linear_combination 2 * pow_le_pow_left₀ (piB_mem.1.trans' (by norm_num)) piB_mem.2 2

#pace Bethe.IsPoly.fac_ge
/-- The last factor is the probability of strong connectivity. -/
theorem IsPoly.wB_le (h : IsPoly G) (hx : x ∈ verts G) : wB G * 1.001 ^ #(verts G)
    ≤ (∏ y ∈ verts G, gbar (deg G y) / (1 - 2 * piB ^ deg G y)) * (net.Q uB ((verts G).erase x) G / bB ^ #G) := by
  have z : 0 < zB := zB_mem.1.trans_lt' (by norm_num)
  have b : 0 < bB := bB_mem.1.trans_lt' (by norm_num)
  have s := sB_pos
  --> s : 0 < sB
  have c := con_iff.2 h.conn
  --> c : net.Con G
  have q : 0 < net.Q uB ((verts G).erase x) G := Fk_pos one_pos one_le_two uB_ge (c.att hx)
  have k := abs_pf_le uB_ge (fun y => (pow_pos s (deg G y - 1)).le) c hx
  --> k : |net.pf (nu 1 fun y => sB ^ (deg G y - 1)) (ker 1 uB) (net.vs G) G fun x => 0| ≤ (∏ y ∈ net.vs G, (1 + sB ^ (deg G y - 1))) * net.Q uB ((net.vs G).erase x) G
  rw [net_vs] at k
  --> k : |net.pf (nu 1 fun y => sB ^ (deg G y - 1)) (ker 1 uB) (verts G) G fun x => 0| ≤ (∏ y ∈ verts G, (1 + sB ^ (deg G y - 1))) * net.Q uB ((verts G).erase x) G
  have e : bB ^ #G ≤ ∏ y ∈ verts G, 1.6922746 ^ deg G y := by
    rw [prod_pow_eq_pow_sum, sum_deg Subset.rfl, pow_mul]; /-> ⊢ bB ^ #G ≤ (1.6922746 ^ 2) ^ #G -/ exact pow_le_pow_left₀ b.le (bB_mem.2.trans (by norm_num)) _
  grw [← mul_div_assoc, le_div_iff₀ (by positivity), wB, ind_pos h, one_mul, WB_eq_pf, ← mul_neg, neg_le_abs, k, e,
    ← prod_le_prod (f := fun y => zB * (1 + sB ^ (deg G y - 1)) * 1.001 * 1.6922746 ^ deg G y)
      (g := fun y => gbar (deg G y) / _) (fun _ _ => by positivity)]
  --> ⊢ zB ^ #(verts G) * ((∏ y ∈ verts G, (1 + sB ^ (deg G y - 1))) * net.Q uB ((verts G).erase x) G) * 1.001 ^ #(verts G) * ∏ y ∈ verts G, 1.6922746 ^ deg G y ≤ (∏ i ∈ verts G, zB * (1 + sB ^ (deg G i - 1)) * 1.001 * 1.6922746 ^ deg G i) * net.Q uB ((verts G).erase x) G
  · simp only [prod_mul_distrib, prod_const]; apply le_of_eq; /-> ⊢ … = ((zB ^ #(verts G) * ∏ x ∈ verts G, (1 + sB ^ (deg G x - 1))) * 1.001 ^ #(verts G) * ∏ y ∈ verts G, 1.6922746 ^ deg G y) * net.Q uB ((verts G).erase x) G -/ ring
  --> ⊢ ∀ i ∈ verts G, zB * (1 + sB ^ (deg G i - 1)) * 1.001 * 1.6922746 ^ deg G i ≤ gbar (deg G i) / (1 - 2 * piB ^ deg G i)
  intro y hy
  --> y : Site;  hy : y ∈ verts G
  --> ⊢ zB * (1 + sB ^ (deg G y - 1)) * 1.001 * 1.6922746 ^ deg G y ≤ gbar (deg G y) / (1 - 2 * piB ^ deg G y)
  have p := lt_of_lt_of_le (by norm_num : (0 : ℝ) < _) (h.fac_ge hy)
  --> p : 0 < 1 - 2 * piB ^ deg G y
  obtain ⟨a, b⟩ := h.deg_mem hy
  --> a : 2 ≤ deg G y;  b : deg G y ≤ 6
  grw [le_div_iff₀ p, zB_mem.2, sB_mem.2, ← piB_mem.1]
  --> ⊢ 1762609e-8 * (1 + 173207833e-10 ^ (deg G y - 1)) * 1.001 * 1.6922746 ^ deg G y * (1 - 2 * 0.3254063 ^ deg G y) ≤ gbar (deg G y)
  clear * - a b
  interval_cases deg G y <;> norm_num [gbar]

#pace Bethe.IsPoly.wB_le
theorem gbar_nonneg (d : ℕ) : 0 ≤ gbar d := by unfold gbar; /-> ⊢ 0 ≤ match d with | 0 => 1 | 2 => 4052e-5 | 3 => 7964e-5 | 4 => 0.14146 | 5 => 0.24309 | 6 => 0.41342 | x => 0 -/ split <;> norm_num
#pace Bethe.gbar_nonneg
theorem wbar_nonneg (G : Finset Bond) : 0 ≤ wbar G := mul_nonneg (by norm_num) (prod_nonneg fun _ _ => gbar_nonneg _)

#pace Bethe.wbar_nonneg
/-- `r` orders the sites other than `last`, and `lam x` bounds a cut between `x` and all later sites. -/
theorem wB_mul_le_cuts {β : Type*} [LinearOrder β] (p : IsPoly G) (r : Site → β) (lam : Site → ℕ) {last : Site}
    (hl : last ∈ verts G)
    (h : ∀ x ∈ (verts G).erase last, ∃ X, x ∈ X ∧ last ∉ X ∧ (∀ y ∈ X, y = x ∨ r y < r x) ∧ cutSize G X ≤ lam x) :
    wB G * 1.001 ^ #(verts G)
      ≤ wbar G * ∏ x ∈ (verts G).erase last, (1 - 2 * piB ^ lam x) / (1 - 2 * piB ^ deg G x) := by
  have a := (con_iff.2 p.conn).att hl
  --> a : net.Att G ((net.vs G).erase last)
  have k := Q_le_prod uB_ge r lam a fun x hx => by
    --> x : Site;  hx : x ∈ (net.vs G).erase last
    --> ⊢ ∃ X ⊆ (net.vs G).erase last, (∀ y ∈ X, r y < r x) ∧ net.cut G (insert x X) ≤ lam x
    obtain ⟨X, h1, h2, h3, h4⟩ := h x hx
    --> X : Finset Site;  h1 : x ∈ X;  h2 : last ∉ X;  h3 : ∀ y ∈ X, y = x ∨ r y < r x
    --> h4 : cutSize G X ≤ lam x
    refine ⟨(X ∩ net.vs G).erase x, by clear * - h2; grind, by clear * - h3; /-> ⊢ ∀ y ∈ (X ∩ net.vs G).erase x, r y < r x -/ grind,
      (congrArg card (filter_congr fun e he => ?_)).trans_le h4⟩
    --> e : Bond;  he : e ∈ G
    --> ⊢ ¬(net.a e ∈ insert x ((X ∩ net.vs G).erase x) ↔ net.b e ∈ insert x ((X ∩ net.vs G).erase x)) ↔ ¬(e.1 ∈ X ↔ tip e ∈ X)
    have := net.ends_mem he
    --> this : net.a e ∈ net.vs G ∧ net.b e ∈ net.vs G
    simp only [net] at *; clear * - this h1; /-> this : e.1 ∈ { a := Prod.fst, b := tip }.vs G ∧ tip e ∈ { a := Prod.fst, b := tip }.vs G  ⊢ ¬(e.1 ∈ insert x ((X ∩ { a := Prod.fst, b := tip }.vs G).erase x) ↔ tip e ∈ insert x ((X ∩ { a := Prod.fst, b := tip }.vs G).erase x)) ↔ ¬(e.1 ∈ X ↔ tip e ∈ X) -/ grind
  --> k : net.Q uB ((net.vs G).erase last) G ≤ (∏ x ∈ (net.vs G).erase last, fac uB (lam x)) * (2 * uB + 1) ^ #G
  have b : 0 < bB ^ #G := pow_pos (bB_mem.1.trans_lt' (by norm_num)) _
  rw [show 2 * uB + 1 = bB by rw [uB]; ring, ← div_le_iff₀ b] at k
  --> k : net.Q uB ((net.vs G).erase last) G / bB ^ #G ≤ ∏ x ∈ (net.vs G).erase last, fac uB (lam x)
  simp only [fac_uB, net_vs] at k
  --> k : net.Q uB ((verts G).erase last) G / bB ^ #G ≤ ∏ x ∈ (verts G).erase last, (1 - 2 * piB ^ lam x)
  have q := (div_pos (Fk_pos one_pos one_le_two uB_ge a) b).trans_le k
  --> q : 0 < ∏ x ∈ (verts G).erase last, (1 - 2 * piB ^ lam x)
  have f {y} (hy : y ∈ verts G) := lt_of_lt_of_le (by norm_num : (0 : ℝ) < _) (p.fac_ge hy)
  --> f : ∀ {y : Site}, y ∈ verts G → 0 < 1 - 2 * piB ^ deg G y
  have f1 := f hl
  --> f1 : 0 < 1 - 2 * piB ^ deg G last
  have f2 := prod_pos fun y (hy : y ∈ (verts G).erase last) => f (mem_of_mem_erase hy)
  --> f2 : 0 < ∏ i ∈ (verts G).erase last, (1 - 2 * piB ^ deg G i)
  have g := prod_nonneg fun y (_ : y ∈ verts G) => gbar_nonneg (deg G y)
  --> g : 0 ≤ ∏ i ∈ verts G, gbar (deg G i)
  grw [p.wB_le hl, prod_div_distrib, prod_div_distrib, ← mul_prod_erase _ (1 - 2 * piB ^ deg G ·) hl, k,
    ← p.fac_ge hl, wbar]
  --> ⊢ (∏ x ∈ verts G, gbar (deg G x)) / (1.269⁻¹ * ∏ x ∈ (verts G).erase last, (1 - 2 * piB ^ deg G x)) * ∏ x ∈ (verts G).erase last, (1 - 2 * piB ^ lam x) ≤ (1.269 * ∏ v ∈ verts G, gbar (deg G v)) * ((∏ x ∈ (verts G).erase last, (1 - 2 * piB ^ lam x)) / ∏ x ∈ (verts G).erase last, (1 - 2 * piB ^ deg G x))
  apply le_of_eq; /-> ⊢ (∏ x ∈ verts G, gbar (deg G x)) / (1.269⁻¹ * ∏ x ∈ (verts G).erase last, (1 - 2 * piB ^ deg G x)) * ∏ x ∈ (verts G).erase last, (1 - 2 * piB ^ lam x) = (1.269 * ∏ v ∈ verts G, gbar (deg G v)) * ((∏ x ∈ (verts G).erase last, (1 - 2 * piB ^ lam x)) / ∏ x ∈ (verts G).erase last, (1 - 2 * piB ^ deg G x)) -/ field_simp

#pace Bethe.wB_mul_le_cuts
theorem wB_mul_le_wbar (G : Finset Bond) : wB G * 1.001 ^ #(verts G) ≤ wbar G := by
  obtain p | p := em' (IsPoly G)
  --> p : ¬IsPoly G
  · simp [wB_eq_zero p, wbar_nonneg]
  --> p : IsPoly G
  obtain ⟨x, hx⟩ := p.verts_nonempty
  --> x : Site;  hx : x ∈ verts G
  grw [wB_mul_le_cuts p (fun _ => 0) (deg G) hx fun y hy => ⟨{y}, by simp [cutSize_singleton, (ne_of_mem_erase hy).symm]⟩,
    prod_eq_one fun y hy => div_self (by linarith [p.fac_ge (mem_of_mem_erase hy)]), mul_one]

#pace Bethe.wB_mul_le_wbar
theorem wB_le_wbar (G : Finset Bond) : wB G ≤ wbar G :=
  (le_mul_of_one_le_right (wB_nonneg G) (one_le_pow₀ (by norm_num))).trans (wB_mul_le_wbar G)

#pace Bethe.wB_le_wbar
end
end Bethe

end

section -- TM.Geo




/-! The steps of a job are those of summing the colours of its sites one at a time. -/
namespace TM
open Finset Numerics Base Bethe Problem Function
noncomputable section

def mu (u : ℝ) (R : Finset Site) (x : Site) (c : ℕ) : ℝ := if c = 0 then u ^ ghosts R x else 1
def ker (c d : ℕ) : ℝ := if c = d then 2 else 1
def Zi (u : ℝ) (R : Finset Site) : ℝ := net.pf (mu u R) ker R (bonds R) fun _ => 0
def half (u : ℝ) (R A : Finset Site) : (Site → ℕ) → ℝ := net.pf (mu u R) ker A {e ∈ bonds R | e.1 ∈ A ∨ tip e ∈ A}

theorem potts {m : ℕ} (h : 0 < m) {u : ℝ} {R : Finset Site} : Potts m (mu u R) ker :=
  ⟨fun _ _ _ _ => if_congr (by omega) rfl rfl, fun _ _ _ _ _ _ e => if_congr e rfl rfl⟩

#pace TM.potts
theorem half_insert {u : ℝ} {R A : Finset Site} {v : Site} {σ : Site → ℕ} {m : ℕ} (hR : v ∈ R) (hA : v ∉ A) (h : ∀ y, σ y < m)
    (G : ℕ → ℝ) (hG : ∀ c, G c = mu u R v c * ((∏ y ∈ R \ A with lat.Adj v y, ker (σ y) c) * half u R A (update σ v c))) :
    half u R (insert v A) σ = ∑ c ∈ range m, G c - m * G m := by
  rw [half, Net.pf_peel (potts (h v).pos) hA h]
  --> ⊢ ∑ c ∈ range m, mu u R v c * net.pf (mu u R) ker A ({e ∈ bonds R | e.1 ∈ insert v A ∨ tip e ∈ insert v A}) (update σ v c) - ↑m * (mu u R v m * net.pf (mu u R) ker A ({e ∈ bonds R | e.1 ∈ insert v A ∨ tip e ∈ insert v A}) (update σ v m)) = ∑ c ∈ range m, G c - ↑m * G m
  suffices ∀ c, net.pf (mu u R) ker A {e ∈ bonds R | e.1 ∈ insert v A ∨ tip e ∈ insert v A} (update σ v c)
    = (∏ y ∈ R \ A with lat.Adj v y, ker (σ y) c) * half u R A (update σ v c) by simp only [this, hG]
  refine fun c => (Net.pf_drop (F := {e ∈ bonds R | e.1 ∈ A ∨ tip e ∈ A}) (monotone_filter_right _ fun _ _ => .imp mem_insert_of_mem mem_insert_of_mem)
    (fun e => ker (σ (if e.1 = v then tip e else e.1)) c) fun τ t e => ?_).trans (congrArg (· * _) ?_)
  --> c : ℕ;  τ : Site → ℕ;  t : ∀ x ∉ A, τ x = update σ v c x;  e : Bond
  --> ⊢ e ∈ {e ∈ bonds R | …} \ {e ∈ bonds R | e.1 ∈ A ∨ tip e ∈ A} → ker (τ (net.a e)) (τ (net.b e)) = ker (σ (if e.1 = v then tip e else e.1)) c
  · intro x; have n := (adj_tip e).ne
    --> x : e ∈ {e ∈ bonds R | e.1 ∈ insert v A ∨ tip e ∈ insert v A} \ {e ∈ bonds R | e.1 ∈ A ∨ tip e ∈ A}
    --> n : e.1 ≠ tip e
    obtain ⟨a, b, rfl | rfl⟩ : e.1 ∉ A ∧ tip e ∉ A ∧ (e.1 = v ∨ tip e = v) := by clear * - x; grind
    --> ⊢ ker (τ (net.a e)) (τ (net.b e)) = ker (σ (if e.1 = e.1 then tip e else e.1)) c
    all_goals simp [net, t _ a, t _ b, n, n.symm, ker, eq_comm]
  --> c : ℕ
  --> ⊢ ∏ e ∈ {e ∈ bonds R | …} \ {e ∈ bonds R | e.1 ∈ A ∨ tip e ∈ A}, ker (σ (if e.1 = v then tip e else e.1)) c = ∏ y ∈ R \ A with lat.Adj v y, ker (σ y) c
  clear * - hR hA
  refine prod_bij (fun e _ => if e.1 = v then tip e else e.1) ?_ (fun e a f b c => bond_ext ?_) ?_ fun _ _ => rfl <;>
    simp only [mem_sdiff, mem_filter, mem_insert, mem_bonds, exists_prop] at *
  --> ⊢ ∀ (a : Bond), ((a.1 ∈ R ∧ tip a ∈ R) ∧ ((a.1 = v ∨ a.1 ∈ A) ∨ tip a = v ∨ tip a ∈ A)) ∧ ¬((a.1 ∈ R ∧ tip a ∈ R) ∧ (a.1 ∈ A ∨ tip a ∈ A)) → ((if a.1 = v then tip a else a.1) ∈ R ∧ (if a.1 = v then tip a else a.1) ∉ A) ∧ lat.Adj v (if a.1 = v then tip a else a.1)
  · intro e; have := adj_tip e; have := this.symm; /-> e : Bond;  this✝ : lat.Adj e.1 (tip e);  this : lat.Adj (tip e) e.1  ⊢ ((e.1 ∈ R ∧ tip e ∈ R) ∧ ((e.1 = v ∨ e.1 ∈ A) ∨ tip e = v ∨ tip e ∈ A)) ∧ ¬((e.1 ∈ R ∧ tip e ∈ R) ∧ (e.1 ∈ A ∨ tip e ∈ A)) → ((if e.1 = v then tip e else e.1) ∈ R ∧ (if e.1 = v then tip e else e.1) ∉ A) ∧ lat.Adj v (if e.1 = v then tip e else e.1) -/ grind
  --> e f : Bond;  c : (if e.1 = v then tip e else e.1) = if f.1 = v then tip f else f.1
  --> a : ((e.1 ∈ R ∧ tip e ∈ R) ∧ ((e.1 = v ∨ e.1 ∈ A) ∨ tip e = v ∨ tip e ∈ A)) ∧ ¬((e.1 ∈ R ∧ tip e ∈ R) ∧ (e.1 ∈ A ∨ tip e ∈ A))
  --> b : ((f.1 ∈ R ∧ tip f ∈ R) ∧ ((f.1 = v ∨ f.1 ∈ A) ∨ tip f = v ∨ tip f ∈ A)) ∧ ¬((f.1 ∈ R ∧ tip f ∈ R) ∧ (f.1 ∈ A ∨ tip f ∈ A))
  --> ⊢ e.1 = f.1 ∧ tip e = tip f ∨ e.1 = tip f ∧ tip e = f.1
  · grind
  --> ⊢ ∀ (b : Site), (b ∈ R ∧ b ∉ A) ∧ lat.Adj v b → ∃ a, (((a.1 ∈ R ∧ tip a ∈ R) ∧ ((a.1 = v ∨ a.1 ∈ A) ∨ tip a = v ∨ tip a ∈ A)) ∧ ¬((a.1 ∈ R ∧ tip a ∈ R) ∧ (a.1 ∈ A ∨ tip a ∈ A))) ∧ (if a.1 = v then tip a else a.1) = b
  · exact fun y h => (exists_bond h.2).imp fun e => by grind

#pace TM.half_insert
def done (k d : ℕ) : Finset Site := (range d).image fun i => pt (k * 96 + i)
def region (k : ℕ) : Finset Site := done k (tm_len k)
def Inside (v : ℕ) : Prop := 0 < v % 32 ∧ v % 32 < 31 ∧ 0 < v / 32 % 32 ∧ v / 32 % 32 < 31 ∧ 0 < v / 1024 ∧ v / 1024 < 31

theorem of_flag {P : Prop} {_ : Decidable P} (h : (if P then 1 else 0) = 1) : P := by simpa using h

#pace TM.of_flag
theorem near_eq {a b : ℕ} (ha : Inside a) (hb : Inside b) :
    tm_near (a + 32768 - b) = if site b = site a then 16384 else if lat.Adj (site b) (site a) then 1 else 0 := by
  have k {a} (h : Inside a) : ∃ x y z : ℤ, site a = ![x, y, z] ∧ a = x + 32 * y + 1024 * z ∧
    0 < x ∧ x < 31 ∧ 0 < y ∧ y < 31 ∧ 0 < z ∧ z < 31 := ⟨_, _, _, rfl, by unfold Inside at h; /-> ha : Inside a✝;  h : 0 < a % 32 ∧ a % 32 < 31 ∧ 0 < a / 32 % 32 ∧ a / 32 % 32 < 31 ∧ 0 < a / 1024 ∧ a / 1024 < 31  ⊢ ↑a = ↑(a % 32) + 32 * ↑(a / 32 % 32) + 1024 * ↑(a / 1024 % 32) ∧ 0 < ↑(a % 32) ∧ ↑(a % 32) < 31 ∧ 0 < ↑(a / 32 % 32) ∧ ↑(a / 32 % 32) < 31 ∧ 0 < ↑(a / 1024 % 32) ∧ ↑(a / 1024 % 32) < 31 -/ omega⟩
  obtain ⟨x, y, z, e, h⟩ := k ha; obtain ⟨x', y', z', e', h'⟩ := k hb
  --> x y z : ℤ;  e : site a = ![x, y, z]
  --> h : ↑a = x + 32 * y + 1024 * z ∧ 0 < x ∧ x < 31 ∧ 0 < y ∧ y < 31 ∧ 0 < z ∧ z < 31;  x' y' z' : ℤ
  --> e' : site b = ![x', y', z']
  --> h' : ↑b = x' + 32 * y' + 1024 * z' ∧ 0 < x' ∧ x' < 31 ∧ 0 < y' ∧ y' < 31 ∧ 0 < z' ∧ z' < 31
  have k (i j k : ℤ) (n : ℕ) (c : n = 32768 + i + 32 * j + 1024 * k ∧ -1 ≤ i ∧ i ≤ 1 ∧ -1 ≤ j ∧ j ≤ 1 := by decide) :
    a + 32768 - b = n ↔ x' + i = x ∧ y' + j = y ∧ z' + k = z := by rw [Nat.sub_eq_iff_eq_add (by omega)]; /-> ⊢ a + 32768 = n + b ↔ x' + i = x ∧ y' + j = y ∧ z' + k = z -/ omega
  refine if_congr ?_ rfl (if_congr ?_ rfl rfl)
  --> ⊢ a + 32768 - b = 32768 ↔ site b = site a
  · simp [k 0 0 0 32768, e, e']
  --> ⊢ a + 32768 - b = 32769 ∨ a + 32768 - b = 32767 ∨ a + 32768 - b = 32800 ∨ a + 32768 - b = 32736 ∨ a + 32768 - b = 33792 ∨ a + 32768 - b = 31744 ↔ lat.Adj (site b) (site a)
  · rw [k 1 0 0 32769, k (-1) 0 0 32767, k 0 1 0 32800, k 0 (-1) 0 32736, k 0 0 1 33792, k 0 0 (-1) 31744]
    --> ⊢ x' + 1 = x ∧ y' + 0 = y ∧ z' + 0 = z ∨ x' + -1 = x ∧ y' + 0 = y ∧ z' + 0 = z ∨ x' + 0 = x ∧ y' + 1 = y ∧ z' + 0 = z ∨ x' + 0 = x ∧ y' + -1 = y ∧ z' + 0 = z ∨ x' + 0 = x ∧ y' + 0 = y ∧ z' + 1 = z ∨ x' + 0 = x ∧ y' + 0 = y ∧ z' + -1 = z ↔ lat.Adj (site b) (site a)
    simp [lat_adj_dir, Fin.exists_fin_succ, dir, e, e']

#pace TM.near_eq
theorem count_eq (k d v n : ℕ) :
    tm_count k d v n = ∑ j ∈ range n, (tm_near (tm_sites (k * 96 + j) + 32768 - v)
      + if d < j then tm_near (tm_sites (k * 96 + j) + 32768 - v) % 2 * 128 else 0) := by
  induction n with rw [eqn% tm_count]
  --> ⊢ (have a := tm_near (tm_sites (k * 96 + (0 - 1)) + 32768 - v); if 0 = 0 then 0 else tm_count k d v (0 - 1) + (a + if d < 0 - 1 then a % 2 * 128 else 0)) = ∑ j ∈ range 0, …
  | zero => rfl
  --> ih : tm_count k d v n = ∑ j ∈ range n, (tm_near (tm_sites (k * 96 + j) + 32768 - v) + if d < j then tm_near (tm_sites (k * 96 + j) + 32768 - v) % 2 * 128 else 0)
  --> ⊢ (have a := tm_near (tm_sites (k * 96 + (n + 1 - 1)) + 32768 - v); if n + 1 = 0 then 0 else tm_count k d v (n + 1 - 1) + (a + if d < n + 1 - 1 then a % 2 * 128 else 0)) = ∑ j ∈ range (n + 1), …
  | succ n ih => simp only [sum_range_succ, ← ih, if_neg n.succ_ne_zero, Nat.add_sub_cancel]

#pace TM.count_eq
variable (F : TM.Jobs.facts) {k d n : ℕ} (hk : k < tm_n)
include F hk

theorem step_ok (hd : d < tm_len k) (e : n = k * 96 + d) :
    tm_w (tm_ops (n + 1)) + 1 = tm_w (tm_ops n) + tm_link (tm_ops (n + 1)) + tm_x (tm_ops (n + 1)) ∧
    tm_r (tm_ops n) < tm_w (tm_ops n) ∧ Inside (tm_sites n) ∧
    tm_count k d (tm_sites n) (tm_len k) + tm_g (tm_ops n) = 16390 + 128 * ∑ s ∈ range 12, tm_bit (tm_edges n * 16 + s) ∧
    ∀ s < 12, tm_bit (tm_edges n * 16 + s) = 0 ∨ tm_edge_ok k n (tm_edges n) s = 1 :=
  by subst e; have := of_flag ((F.1 k hk).2.2.2.2.2 d hd); exact this

#pace TM.step_ok
theorem counts (hd : d < tm_len k) (e : n = k * 96 + d) : #{j ∈ range (tm_len k) | pt n = pt (k * 96 + j)} ≤ 1 ∧
    #{j ∈ range (tm_len k) | lat.Adj (pt n) (pt (k * 96 + j))} + tm_g (tm_ops n) = 6 ∧
    #{j ∈ range (tm_len k) | d < j ∧ lat.Adj (pt n) (pt (k * 96 + j))} = #{s ∈ range 12 | tm_bit (tm_edges n * 16 + s) ≠ 0} := by
  obtain ⟨-, -, i, c, -⟩ := step_ok F hk hd e
  --> i : Inside (tm_sites n)
  --> c : tm_count k d (tm_sites n) (tm_len k) + tm_g (tm_ops n) = 16390 + 128 * ∑ s ∈ range 12, tm_bit (tm_edges n * 16 + s)
  have le (P : ℕ → Prop) [DecidablePred P] (n) : #{j ∈ range n | P j} ≤ n := (card_filter_le ..).trans (card_range n).le
  have key (a b c s g n : ℕ) : n < 96 → b ≤ n → c ≤ n → s ≤ 12 → g < 8 → 16384 * a + b + 128 * c + g = 16390 + 128 * s →
    a ≤ 1 ∧ b + g = 6 ∧ c = s := by clear * -; omega
  refine key _ _ _ _ _ _ (F.1 k hk).2.1 (le ..) (le ..) (le ..) (Nat.mod_lt _ (by decide)) ?_
  --> ⊢ 16384 * … + … + 128 * … + tm_g (tm_ops n) = 16390 + 128 * …
  simp only [card_filter, mul_sum _ _ 16384, mul_sum (range (tm_len k)), ← sum_add_distrib]
  --> ⊢ ∑ x ∈ range (tm_len k), (((16384 * if pt n = pt (k * 96 + x) then 1 else 0) + if lat.Adj (pt n) (pt (k * 96 + x)) then 1 else 0) + 128 * if d < x ∧ lat.Adj (pt n) (pt (k * 96 + x)) then 1 else 0) + tm_g (tm_ops n) = 16390 + 128 * ∑ i ∈ range 12, if tm_bit (tm_edges n * 16 + i) ≠ 0 then 1 else 0
  rw [count_eq] at c
  --> c : ∑ j ∈ range (tm_len k), (tm_near (tm_sites (k * 96 + j) + 32768 - tm_sites n) + if d < j then tm_near (tm_sites (k * 96 + j) + 32768 - tm_sites n) % 2 * 128 else 0) + tm_g (tm_ops n) = …
  refine .trans (congrArg (· + tm_g (tm_ops n)) (sum_congr rfl fun j h => ?_)) (c.trans (congrArg (16390 + 128 * ·) (sum_congr rfl fun s _ => ?_)))
  --> j : ℕ;  h : j ∈ range (tm_len k)
  --> ⊢ (((16384 * if pt n = pt (k * 96 + j) then 1 else 0) + if lat.Adj (pt n) (pt (k * 96 + j)) then 1 else 0) + 128 * if d < j ∧ lat.Adj (pt n) (pt (k * 96 + j)) then 1 else 0) = tm_near (tm_sites (k * 96 + j) + 32768 - tm_sites n) + if d < j then tm_near (tm_sites (k * 96 + j) + 32768 - tm_sites n) % 2 * 128 else 0
  · rw [near_eq (step_ok F hk (mem_range.1 h) rfl).2.2.1 i, ← pt, ← pt]
    --> ⊢ … = (if pt n = pt (k * 96 + j) then 16384 else if lat.Adj (pt n) (pt (k * 96 + j)) then 1 else 0) + if d < j then (if pt n = pt (k * 96 + j) then 16384 else if lat.Adj (pt n) (pt (k * 96 + j)) then 1 else 0) % 2 * 128 else 0
    by_cases a : lat.Adj (pt n) (pt (k * 96 + j))
    --> a : lat.Adj (pt n) (pt (k * 96 + j))
    · by_cases b : d < j <;> simp [a, a.ne, b]
    --> a : ¬lat.Adj (pt n) (pt (k * 96 + j))
    · simp only [a, and_false, if_false]; /-> ⊢ … + 0 + 128 * 0 = (if pt n = pt (k * 96 + j) then 16384 else 0) + if d < j then (if pt n = pt (k * 96 + j) then 16384 else 0) % 2 * 128 else 0 -/ split_ifs <;> rfl
  --> s : ℕ;  x✝ : s ∈ range 12
  --> ⊢ tm_bit (tm_edges n * 16 + s) = if tm_bit (tm_edges n * 16 + s) ≠ 0 then 1 else 0
  · unfold tm_bit; clear * -; /-> ⊢ (tm_edges n * 16 + s) / 16 / 2 ^ ((tm_edges n * 16 + s) % 16) % 2 = if (tm_edges n * 16 + s) / 16 / 2 ^ ((tm_edges n * 16 + s) % 16) % 2 ≠ 0 then 1 else 0 -/ split_ifs <;> omega

#pace TM.counts
theorem pt_inj {j : ℕ} (hd : d < tm_len k) (hj : j < tm_len k) (e : pt (k * 96 + d) = pt (k * 96 + j)) : d = j :=
  card_le_one.1 (counts F hk hd rfl).1 _ (by simpa) _ (by simp [hj, e])
#pace TM.pt_inj
theorem pt_injOn : Set.InjOn (fun i => pt (k * 96 + i)) (range (tm_len k)) := fun _ a _ b =>
  pt_inj F hk (mem_range.1 a) (mem_range.1 b)
#pace TM.pt_injOn
theorem mem_done {j : ℕ} (hd : d < tm_len k) (hj : j < tm_len k) : pt (k * 96 + j) ∈ done k d ↔ j < d := by
  simp only [done, mem_image, mem_range]
  --> ⊢ (∃ a < d, pt (k * 96 + a) = pt (k * 96 + j)) ↔ j < d
  exact ⟨fun ⟨i, a, b⟩ => pt_inj F hk (a.trans hd) hj b ▸ a, fun h => ⟨j, h, rfl⟩⟩

#pace TM.mem_done
theorem ghosts_pt (hd : d < tm_len k) (e : n = k * 96 + d) : ghosts (region k) (pt n) = tm_g (tm_ops n) := by
  have a := (counts F hk hd e).2.1
  --> a : #({j ∈ range (tm_len k) | lat.Adj (pt n) (pt (k * 96 + j))}) + tm_g (tm_ops n) = 6
  have b := (card_sdiff_add_card_inter (lat.neighborFinset (pt n)) (region k)).trans (lat_degree _)
  --> b : #(lat.neighborFinset (pt n) \ region k) + #(lat.neighborFinset (pt n) ∩ region k) = 6
  subst e
  --> a : #({j ∈ range (tm_len k) | lat.Adj (pt (k * 96 + d)) (pt (k * 96 + j))}) + tm_g (tm_ops (k * 96 + d)) = 6
  --> b : #(lat.neighborFinset (pt (k * 96 + d)) \ region k) + #(lat.neighborFinset (pt (k * 96 + d)) ∩ region k) = 6
  --> ⊢ ghosts (region k) (pt (k * 96 + d)) = tm_g (tm_ops (k * 96 + d))
  rw [← card_image_of_injOn ((pt_injOn F hk).mono (filter_subset ..)), ← filter_image, ← done, ← region] at a
  --> a : #(filter (lat.Adj (pt (k * 96 + d))) (region k)) + tm_g (tm_ops (k * 96 + d)) = 6
  rw [inter_comm, ← filter_mem_eq_inter] at b
  --> b : … + #({i ∈ region k | i ∈ …}) = 6
  simp only [lat.mem_neighborFinset] at b; /-> b : #(lat.neighborFinset (pt (k * 96 + d)) \ region k) + #({x ∈ region k | lat.Adj (pt (k * 96 + d)) x}) = 6 -/ exact Nat.add_right_cancel (b.trans (a.symm.trans (add_comm ..)))

#pace TM.ghosts_pt
theorem prod_edges (hd : d < tm_len k) (e : n = k * 96 + d) (σ : Site → ℕ) (c : ℕ) :
    ∏ y ∈ region k \ done k d with lat.Adj (pt n) y, ker (σ y) c
      = (∏ s ∈ range 12, (1 + tm_edges n / 2 ^ s % 2 * if ((front (n + 1)).map σ).getD s 0 = c then 1 else 0) : ℕ) := by
  obtain ⟨w, -, i, -, ok⟩ := step_ok F hk hd e
  --> w : tm_w (tm_ops (n + 1)) + 1 = tm_w (tm_ops n) + tm_link (tm_ops (n + 1)) + tm_x (tm_ops (n + 1))
  --> i : Inside (tm_sites n)
  --> ok : ∀ s < 12, tm_bit (tm_edges n * 16 + s) = 0 ∨ tm_edge_ok k n (tm_edges n) s = 1
  have cd := (counts F hk hd e).2.2
  --> cd : #({j ∈ range (tm_len k) | d < j ∧ lat.Adj (pt n) (pt (k * 96 + j))}) = #({s ∈ range 12 | tm_bit (tm_edges n * 16 + s) ≠ 0})
  set S := {s ∈ range 12 | tm_bit (tm_edges n * 16 + s) ≠ 0}
  set T := {j ∈ range (tm_len k) | d < j ∧ lat.Adj (pt n) (pt (k * 96 + j))}
  replace ok (s) (h : s ∈ S) := of_flag ((ok s (mem_range.1 (mem_filter.1 h).1)).resolve_left (mem_filter.1 h).2)
  --> ok : ∀ s ∈ S, s + 1 < tm_w (tm_ops n) + tm_link (tm_ops (n + 1)) ∧ n < tm_nb n s ∧ tm_nb n s < k * 96 + tm_len k ∧ tm_near (tm_sites (tm_nb n s) + 32768 - tm_sites n) = 1 ∧ ∀ t < s, tm_bit (tm_edges n * 16 + t) = 0 ∨ tm_nb n t ≠ tm_nb n s
  have r (s) (h : s ∈ S) : k * 96 + (tm_nb n s - k * 96) = tm_nb n s := by have := (ok s h).2.1; /-> this : n < tm_nb n s -/ omega
  have maps (s) (h : s ∈ S) : tm_nb n s - k * 96 ∈ T := by
    obtain ⟨-, a, b, c, -⟩ := ok s h
    --> a : n < tm_nb n s;  b : tm_nb n s < k * 96 + tm_len k
    --> c : tm_near (tm_sites (tm_nb n s) + 32768 - tm_sites n) = 1
    rw [← r s h, near_eq (step_ok F hk (by omega) rfl).2.2.1 i] at c
    --> c : (if site (tm_sites n) = site (tm_sites (k * 96 + (tm_nb n s - k * 96))) then 16384 else if lat.Adj (site (tm_sites n)) (site (tm_sites (k * 96 + (tm_nb n s - k * 96)))) then 1 else 0) = 1
    refine mem_filter.2 ⟨mem_range.2 (by omega), by omega, ?_⟩
    --> ⊢ lat.Adj (pt n) (pt (k * 96 + (tm_nb n s - k * 96)))
    split_ifs at c <;> trivial
  have inj : Set.InjOn (tm_nb n · - k * 96) S := fun s a t b e => by
    --> s : ℕ;  a : s ∈ ↑S;  t : ℕ;  b : t ∈ ↑S
    --> e : (fun x => tm_nb n x - k * 96) s = (fun x => tm_nb n x - k * 96) t  ⊢ s = t
    replace e : tm_nb n s = tm_nb n t := by rw [← r s a, ← r t b]; /-> ⊢ k * 96 + (tm_nb n s - k * 96) = k * 96 + (tm_nb n t - k * 96) -/ exact congrArg _ e
    exact le_antisymm (not_lt.1 fun l => ((ok s a).2.2.2.2 t l).elim (mem_filter.1 b).2 (· e.symm))
      (not_lt.1 fun l => ((ok t b).2.2.2.2 s l).elim (mem_filter.1 a).2 (· e))
  have im : {y ∈ region k \ done k d | lat.Adj (pt n) y} = T.image fun i => pt (k * 96 + i) := by
    rw [sdiff_eq_filter, filter_filter, region, done.eq_1 k (tm_len k), filter_image]
    --> ⊢ image (fun i => pt (k * 96 + i)) ({a ∈ range (tm_len k) | pt (k * 96 + a) ∉ done k d ∧ lat.Adj (pt n) (pt (k * 96 + a))}) = image (fun i => pt (k * 96 + i)) T
    refine congrArg _ (filter_congr fun j h => and_congr_left fun a => ?_)
    --> j : ℕ;  h : j ∈ range (tm_len k);  a : lat.Adj (pt n) (pt (k * 96 + j))
    --> ⊢ pt (k * 96 + j) ∉ done k d ↔ d < j
    rw [mem_done F hk hd (mem_range.1 h), not_lt]
    --> ⊢ d ≤ j ↔ d < j
    exact Ne.le_iff_lt fun x => a.ne (by rw [e, x])
  rw [im, prod_image ((pt_injOn F hk).mono (filter_subset ..)), ← prod_nbij _ maps inj
    (surjOn_of_injOn_of_card_le _ maps inj cd.le) (f := fun s => ker (((front (n + 1)).map σ).getD s 0) c) fun s h => ?_,
    prod_filter, Nat.cast_prod]
  --> ⊢ (∏ a ∈ range 12, if tm_bit (tm_edges n * 16 + a) ≠ 0 then ker ((List.map σ (front (n + 1))).getD a 0) c else 1) = ∏ i ∈ range 12, ↑(1 + tm_edges n / 2 ^ i % 2 * if (List.map σ (front (n + 1))).getD i 0 = c then 1 else 0)
  · refine prod_congr rfl fun s h => ?_
    --> s : ℕ;  h : s ∈ range 12
    --> ⊢ (if tm_bit (tm_edges n * 16 + s) ≠ 0 then ker ((List.map σ (front (n + 1))).getD s 0) c else 1) = ↑(1 + tm_edges n / 2 ^ s % 2 * if (List.map σ (front (n + 1))).getD s 0 = c then 1 else 0)
    clear * - h; rw [mem_range] at h
    --> h : s < 12
    rw [tm_bit, show (tm_edges n * 16 + s) / 16 = tm_edges n by omega, show (tm_edges n * 16 + s) % 16 = s by omega, ker]
    --> ⊢ (if tm_edges n / 2 ^ s % 2 ≠ 0 then if … then 2 else 1 else 1) = ↑(1 + tm_edges n / 2 ^ s % 2 * if (List.map σ (front (n + 1))).getD s 0 = c then 1 else 0)
    obtain e | e := Nat.mod_two_eq_zero_or_one (tm_edges n / 2 ^ s) <;> norm_num [e, add_ite]
  --> s : ℕ;  h : s ∈ S
  --> ⊢ ker ((List.map σ (front (n + 1))).getD s 0) c = ker (σ (pt (k * 96 + (tm_nb n s - k * 96)))) c
  · rw [r s h]; /-> ⊢ ker ((List.map σ (front (n + 1))).getD s 0) c = ker (σ (pt (tm_nb n s))) c -/ simp [front, tm_nb, show s < tm_w (tm_ops (n + 1)) - tm_x (tm_ops (n + 1)) by have := (ok s h).1; /-> this : s + 1 < tm_w (tm_ops n) + tm_link (tm_ops (n + 1)) -/ omega]

#pace TM.prod_edges
theorem to_eq (hd : d < tm_len k) (e : n = k * 96 + d) (i : ℕ) : tm_to n i
    = if i = tm_r (tm_ops n) then n else tm_nb n (tm_link (tm_ops (n + 1)) + if i < tm_r (tm_ops n) then i else i - 1) := by
  have : n < tm_all := by have := (F.1 k hk).2.1; rw [tm_all]; /-> this : tm_len k < 96  ⊢ n < tm_n * 96 -/ omega
  rw [tm_to, eqn% tm_go]; /-> ⊢ (have r := tm_r (tm_ops n); have o := tm_ops (n + 1); if tm_all - n = 0 ∨ i = r then n else tm_go (tm_all - n - 1) (n + 1) (tm_x o + tm_link o + if i < r then i else i - 1)) = … -/ simp only [Nat.sub_ne_zero_of_lt this, false_or, tm_nb, tm_to, Nat.sub_sub, add_assoc]

#pace TM.to_eq
theorem to_mem (hd : d ≤ tm_len k) :
    ∀ i < tm_w (tm_ops (k * 96 + d)), ∃ j, d ≤ j ∧ j < tm_len k ∧ tm_to (k * 96 + d) i = k * 96 + j := by
  induction hd using Nat.decreasingInduction with
  --> ⊢ ∀ i < tm_w (tm_ops (k * 96 + tm_len k)), ∃ j, tm_len k ≤ j ∧ j < tm_len k ∧ tm_to (k * 96 + tm_len k) i = k * 96 + j
  | self => simp [show tm_ops _ = 0 from (F.1 k hk).2.2.1, tm_w]
  | of_succ d h ih =>
    --> h : d < tm_len k
    --> ih : ∀ i < tm_w (tm_ops (k * 96 + (d + 1))), ∃ j, d + 1 ≤ j ∧ j < tm_len k ∧ tm_to (k * 96 + (d + 1)) i = k * 96 + j
    intro i hi; obtain ⟨w, r, -⟩ := step_ok F hk h rfl
    --> i : ℕ;  hi : i < tm_w (tm_ops (k * 96 + d))
    --> w : tm_w (tm_ops (k * 96 + d + 1)) + 1 = tm_w (tm_ops (k * 96 + d)) + tm_link (tm_ops (k * 96 + d + 1)) + tm_x (tm_ops (k * 96 + d + 1))
    --> r : tm_r (tm_ops (k * 96 + d)) < tm_w (tm_ops (k * 96 + d))
    rw [to_eq F hk h rfl]; split
    --> h✝ : i = tm_r (tm_ops (k * 96 + d))  ⊢ ∃ j, d ≤ j ∧ j < tm_len k ∧ k * 96 + d = k * 96 + j
    · exact ⟨d, le_rfl, h, rfl⟩
    --> h✝ : ¬i = tm_r (tm_ops (k * 96 + d))
    --> ⊢ ∃ j, d ≤ j ∧ j < tm_len k ∧ tm_nb (k * 96 + d) (tm_link (tm_ops (k * 96 + d + 1)) + if i < tm_r (tm_ops (k * 96 + d)) then i else i - 1) = k * 96 + j
    · exact (ih _ (by rw [← add_assoc (k * 96)]; split_ifs <;> omega)).imp fun j => And.imp_left Nat.le_of_lt

#pace TM.to_mem
theorem front_update (hd : d < tm_len k) (e : n = k * 96 + d) (σ : Site → ℕ) (c : ℕ) : (front n).map (update σ (pt n) c)
    = ((((front (n + 1)).map σ).drop (tm_link (tm_ops (n + 1)))).insertIdx (tm_r (tm_ops n)) c).drop (tm_x (tm_ops n)) := by
  obtain ⟨w, r, -⟩ := step_ok F hk hd e
  --> w : tm_w (tm_ops (n + 1)) + 1 = tm_w (tm_ops n) + tm_link (tm_ops (n + 1)) + tm_x (tm_ops (n + 1))
  --> r : tm_r (tm_ops n) < tm_w (tm_ops n)
  have ne (s) (h : tm_x (tm_ops (n + 1)) + s < tm_w (tm_ops (n + 1))) : pt (tm_nb n s) ≠ pt n := by
    subst e; obtain ⟨j, a, b, c⟩ := to_mem F hk hd _ h
    --> w : tm_w (tm_ops (k * 96 + d + 1)) + 1 = tm_w (tm_ops (k * 96 + d)) + tm_link (tm_ops (k * 96 + d + 1)) + tm_x (tm_ops (k * 96 + d + 1))
    --> r : tm_r (tm_ops (k * 96 + d)) < tm_w (tm_ops (k * 96 + d))
    --> h : tm_x (tm_ops (k * 96 + d + 1)) + s < tm_w (tm_ops (k * 96 + d + 1));  j : ℕ;  a : d.succ ≤ j
    --> b : j < tm_len k;  c : tm_to (k * 96 + d.succ) (tm_x (tm_ops (k * 96 + d + 1)) + s) = k * 96 + j
    --> ⊢ pt (tm_nb (k * 96 + d) s) ≠ pt (k * 96 + d)
    exact fun x => Nat.ne_of_gt a (pt_inj F hk b hd (c ▸ x))
  refine List.ext_getElem ?_ fun i h _ => ?_
  --> ⊢ (List.map (update σ (pt n) c) (front n)).length = (List.drop (tm_x (tm_ops n)) …).length
  · rw [List.length_drop, List.length_insertIdx_of_le_length] <;> simp [front] <;> omega
  --> i : ℕ;  h : i < (List.map (update σ (pt n) c) (front n)).length
  --> x✝ : i < (List.drop (tm_x (tm_ops n)) ((List.drop (tm_link (tm_ops (n + 1))) (List.map σ (front (n + 1)))).insertIdx (tm_r (tm_ops n)) c)).length
  --> ⊢ (List.map (update σ (pt n) c) (front n))[i] = (List.drop (tm_x (tm_ops n)) …)[i]
  simp [front] at h
  --> h : i < tm_w (tm_ops n) - tm_x (tm_ops n)
  simp only [front, List.getElem_map, List.getElem_range, List.getElem_drop, List.getElem_insertIdx]
  --> ⊢ update σ (pt n) c (pt (tm_to n (tm_x (tm_ops n) + i))) = if h : tm_x (tm_ops n) + i < tm_r (tm_ops n) then σ (pt (tm_to (n + 1) (tm_x (tm_ops (n + 1)) + (tm_link (tm_ops (n + 1)) + (tm_x (tm_ops n) + i))))) else if h : tm_x (tm_ops n) + i = tm_r (tm_ops n) then c else σ (pt (tm_to (n + 1) (tm_x (tm_ops (n + 1)) + (tm_link (tm_ops (n + 1)) + (tm_x (tm_ops n) + i - 1)))))
  rw [to_eq F hk hd e]
  --> ⊢ update σ (pt n) c (pt (if … then n else tm_nb n (tm_link (tm_ops (n + 1)) + if tm_x (tm_ops n) + i < tm_r (tm_ops n) then tm_x (tm_ops n) + i else tm_x (tm_ops n) + i - 1))) = if h : tm_x (tm_ops n) + i < tm_r (tm_ops n) then σ (pt (tm_to (n + 1) (tm_x (tm_ops (n + 1)) + (tm_link (tm_ops (n + 1)) + (tm_x (tm_ops n) + i))))) else if h : tm_x (tm_ops n) + i = tm_r (tm_ops n) then c else …
  split_ifs <;> first | omega | exact update_self .. | exact update_of_ne (ne _ (by omega)) ..

#pace TM.front_update
variable {p : ℕ} (u : ℕ) (Y Y' : List ℕ → ZMod p)

/-- `Y` gives the sum over the first `d` sites, from the colours of the frontier. -/
def Rep (k d : ℕ) : Prop := ∀ (σ : Site → ℕ) (m : ℕ), (∀ y, σ y < m) →
  ∃ z : ℤ, Y ((front (k * 96 + d)).map σ) = z ∧ half u (region k) (done k d) σ = z

def weight (o : ℕ) (l : List ℕ) (e c : ℕ) : ℕ :=
  (if c = 0 then u ^ tm_g o else 1) * ∏ s ∈ range 12, (1 + e / 2 ^ s % 2 * if l.getD s 0 = c then 1 else 0)

def Step (o b : ℕ) : Prop := ∀ (l : List ℕ) (m : ℕ) (G : ℕ → ZMod p), tm_r o < tm_w o → l.length + 1 = tm_w o + b → (∀ a ∈ 0 :: l, a < m) →
  (∀ c, G c = weight u o l (if b = 0 then tm_mask o else 2 * tm_mask o + 1) c * Y (((l.drop b).insertIdx (tm_r o) c).drop (tm_x o))) →
  Y' l = ∑ c ∈ range m, G c - m * G m

variable {u Y Y'}

theorem rep_zero (h : Y [] = 1) : Rep u Y k 0 := fun σ _ _ =>
  ⟨1, by simp [front, show tm_x (tm_ops (k * 96)) = tm_w (tm_ops (k * 96)) from (F.1 k hk).2.2.2.2.1, h],
    by simp [half, done, Net.pf_empty]⟩

#pace TM.rep_zero
theorem Rep.succ (hd : d < tm_len k) (h : Rep u Y k d) (s : Step u Y Y' (tm_op k d) (tm_link (tm_op k (d + 1)))) :
    Rep u Y' k (d + 1) := by
  intro σ m hm
  --> σ : Site → ℕ;  m : ℕ;  hm : ∀ (y : Site), σ y < m
  --> ⊢ ∃ z, Y' (List.map σ (front (k * 96 + (d + 1)))) = ↑z ∧ half (↑u) (region k) (done k (d + 1)) σ = ↑z
  obtain ⟨w, r, -⟩ := step_ok F hk hd rfl
  --> w : tm_w (tm_ops (k * 96 + d + 1)) + 1 = tm_w (tm_ops (k * 96 + d)) + tm_link (tm_ops (k * 96 + d + 1)) + tm_x (tm_ops (k * 96 + d + 1))
  --> r : tm_r (tm_ops (k * 96 + d)) < tm_w (tm_ops (k * 96 + d))
  choose z a b using fun c => h (update σ (pt (k * 96 + d)) c) (m + c) fun y => by
    --> c : ℕ;  y : Site  ⊢ update σ (pt (k * 96 + d)) c y < m + c
    have := hm y; rw [update_apply]; /-> this : σ y < m  ⊢ (if y = pt (k * 96 + d) then c else σ y) < m + c -/ split_ifs <;> omega
  --> z : ℕ → ℤ;  a : ∀ (c : ℕ), Y (List.map (update σ (pt (k * 96 + d)) c) (front (k * 96 + d))) = ↑(z c)
  --> b : ∀ (c : ℕ), half (↑u) (region k) (done k d) (update σ (pt (k * 96 + d)) c) = ↑(z c)
  let G (c) := weight u (tm_op k d) ((front (k * 96 + d + 1)).map σ) (tm_edges (k * 96 + d)) c * z c
  refine ⟨∑ c ∈ range m, G c - m * G m, ?_, ?_⟩ <;> push_cast
  --> ⊢ Y' (List.map σ (front (k * 96 + (d + 1)))) = ∑ x ∈ range m, ↑(G x) - ↑m * ↑(G m)
  · refine s _ m (G ·) r (by simp [front, tm_op, ← add_assoc]; omega) (by simp [hm, (hm 0).pos]) fun c => ?_
    --> c : ℕ
    --> ⊢ ↑(G c) = ↑(weight u (tm_op k d) … (if tm_link (tm_op k (d + 1)) = 0 then tm_mask (tm_op k d) else 2 * tm_mask (tm_op k d) + 1) c) * Y (List.drop (tm_x (tm_op k d)) ((List.drop (tm_link (tm_op k (d + 1))) (List.map σ (front (k * 96 + (d + 1))))).insertIdx (tm_r (tm_op k d)) c))
    rw [Int.cast_mul, ← a, front_update F hk hd rfl, Int.cast_natCast]; /-> ⊢ ↑(weight u (tm_op k d) (List.map σ (front (k * 96 + d + 1))) (tm_edges (k * 96 + d)) c) * Y (List.drop (tm_x (tm_ops (k * 96 + d))) ((List.drop (tm_link (tm_ops (k * 96 + d + 1))) (List.map σ (front (k * 96 + d + 1)))).insertIdx (tm_r (tm_ops (k * 96 + d))) c)) = … -/ rfl
  --> ⊢ half (↑u) (region k) (done k (d + 1)) σ = ∑ x ∈ range m, ↑(G x) - ↑m * ↑(G m)
  · rw [done, range_add_one, image_insert]
    --> ⊢ half (↑u) (region k) (insert (pt (k * 96 + d)) (image (fun i => pt (k * 96 + i)) (range d))) σ = ∑ x ∈ range m, ↑(G x) - ↑m * ↑(G m)
    refine half_insert (R := region k) (A := done k d) (mem_image_of_mem _ (mem_range.2 hd)) ((mem_done F hk hd hd).not.2 d.lt_irrefl) hm (G ·) fun c => ?_
    --> c : ℕ
    --> ⊢ ↑(G c) = mu (↑u) (region k) (pt (k * 96 + d)) c * ((∏ y ∈ region k \ done k d with lat.Adj (pt (k * 96 + d)) y, ker (σ y) c) * half (↑u) (region k) (done k d) (update σ (pt (k * 96 + d)) c))
    rw [prod_edges F hk hd rfl, b, mu, ghosts_pt F hk hd rfl, ← mul_assoc, Int.cast_mul, Int.cast_natCast, weight, Nat.cast_mul]
    --> ⊢ ↑(if c = 0 then u ^ tm_g (tm_op k d) else 1) * ↑(∏ s ∈ range 12, (1 + tm_edges (k * 96 + d) / 2 ^ s % 2 * if (List.map σ (front (k * 96 + d + 1))).getD s 0 = c then 1 else 0)) * ↑(z c) = (if c = 0 then ↑u ^ tm_g (tm_ops (k * 96 + d)) else 1) * ↑(∏ s ∈ range 12, (1 + tm_edges (k * 96 + d) / 2 ^ s % 2 * if (List.map σ (front (k * 96 + d + 1))).getD s 0 = c then 1 else 0)) * ↑(z c)
    simp only [Nat.cast_ite, Nat.cast_pow, Nat.cast_one, tm_op]

#pace TM.Rep.succ
theorem Rep.last (h : Rep u Y k (tm_len k)) : ∃ z : ℤ, Y [] = z ∧ Zi u (region k) = z := by
  have := h (fun _ => 0) 1 (by simp)
  --> this : ∃ z, Y (List.map (fun x => 0) (front (k * 96 + tm_len k))) = ↑z ∧ (half (↑u) (region k) (done k (tm_len k)) fun x => 0) = ↑z
  rwa [half, ← region, filter_true_of_mem fun e h => .inl (mem_bonds.1 h).1, front, show tm_ops _ = 0 from (F.1 k hk).2.2.1] at this

#pace TM.Rep.last
end
end TM

end

section -- TM.Kernel




/-! One step of the transfer matrix, modulo `p`. -/
namespace TM
open Finset Numerics
noncomputable section
variable {p : ℕ}

theorem cast_mul (b a : ℕ) : (tm_mul b a p : ZMod p) = b * a := by
  fun_induction tm_mul b a p with
  --> ⊢ ↑0 = ↑0 * ↑a
  | case1 => simp
  | case2 b _ ih =>
    --> h✝ : ¬b = 0;  ih : ↑(tm_mul (b / 128) a p) = ↑(b / 128) * ↑a
    --> ⊢ ↑((tm_mul (b / 128) a p * 128 + a * (b % 128)) % p) = ↑b * ↑a
    conv_rhs => rw [← b.div_add_mod 128]
    --> ⊢ ↑((tm_mul (b / 128) a p * 128 + a * (b % 128)) % p) = ↑(128 * (b / 128) + b % 128) * ↑a
    push_cast [ZMod.natCast_mod, ih]; /-> ⊢ ↑(b / 128) * ↑a * 128 + ↑a * ↑(b % 128) = (128 * ↑(b / 128) + ↑(b % 128)) * ↑a -/ ring

#pace TM.cast_mul
theorem cast_pow (n a : ℕ) : (tm_pow n a p : ZMod p) = a ^ n := by
  fun_induction tm_pow n a p with
  --> ⊢ ↑1 = ↑a✝ ^ 0
  | case1 => simp
  | case2 n a _ ih =>
    --> h✝ : ¬n = 0;  ih : ↑(tm_pow (n / 2) (tm_mul a a p) p) = ↑(tm_mul a a p) ^ (n / 2)
    --> ⊢ ↑(tm_mul (if n % 2 = 1 then a else 1) (tm_pow (n / 2) (tm_mul a a p) p) p) = ↑a ^ n
    conv_rhs => rw [← n.mod_add_div 2, pow_add, pow_mul, sq]
    --> ⊢ … = ↑a ^ (n % 2) * (↑a * ↑a) ^ (n / 2)
    obtain e | e := n.mod_two_eq_zero_or_one <;> simp [cast_mul, ih, e]

#pace TM.cast_pow
theorem Big.pos (h : Big p) : 0 < p := le_trans (by decide) (mem_Ico.1 h.1).1
#pace TM.Big.pos
theorem Big.lt (h : Big p) : p < 72057594037927936 := (mem_Ico.1 h.1).2

#pace TM.Big.lt
theorem montgomery {M q x y a b : ℕ} {c d : ZMod p} (hq : (p % M * q + 1) % M = 0) (hp : p < M * M)
    (ha : a < p ∧ a = M * c) (hb : b < p ∧ b = M * d) :
    let l := x * (a % M) + y * (b % M); let m := l * q % M
    (x * (a / M % M) + y * (b / M % M) + (m * (p / M % M) + (l + m * (p % M)) / M) : ℕ) = x * c + y * d := by
  intro l m
  --> l m : ℕ
  --> ⊢ ↑(x * (a / M % M) + y * (b / M % M) + (m * (p / M % M) + (l + m * (p % M)) / M)) = ↑x * c + ↑y * d
  have k (a : ℕ) : (M * (a / M : ℕ) + (a % M : ℕ) : ZMod p) = a := by rw [← Nat.cast_mul, ← Nat.cast_add, a.div_add_mod M]
  have t {a} (h : a ≤ p) : a / M % M = a / M := Nat.mod_eq_of_lt (Nat.div_lt_of_lt_mul (h.trans_lt hp))
  have z : (l + m * (p % M)) % M = 0 := by
    rw [← Nat.add_mod_mod, Nat.mod_mul_mod, Nat.add_mod_mod, show l + l * q * (p % M) = l * (p % M * q + 1) by ring, Nat.mul_mod, hq]; /-> ⊢ l % M * 0 % M = 0 -/ rfl
  have e := k (l + m * (p % M)); have f := k (p % M * q + 1); have g := k p
  --> e : ↑M * ↑((l + m * (p % M)) / M) + ↑((l + m * (p % M)) % M) = ↑(l + m * (p % M))
  --> f : ↑M * ↑((p % M * q + 1) / M) + ↑((p % M * q + 1) % M) = ↑(p % M * q + 1)
  --> g : ↑M * ↑(p / M) + ↑(p % M) = ↑p
  rw [z] at e; rw [hq] at f; rw [ZMod.natCast_self] at g; rw [t ha.1.le, t hb.1.le, t le_rfl]
  --> e : ↑M * ↑((l + m * (p % M)) / M) + ↑0 = ↑(l + m * (p % M))
  --> f : ↑M * ↑((p % M * q + 1) / M) + ↑0 = ↑(p % M * q + 1);  g : ↑M * ↑(p / M) + ↑(p % M) = 0
  --> ⊢ ↑(x * (a / M) + y * (b / M) + (m * (p / M) + (l + m * (p % M)) / M)) = ↑x * c + ↑y * d
  generalize (l + _) / M = i at e ⊢; generalize (_ + 1) / M = j at f
  --> i : ℕ;  e : ↑M * ↑i + ↑0 = ↑(l + m * (p % M));  j : ℕ;  f : ↑M * ↑j + ↑0 = ↑(p % M * q + 1)
  --> ⊢ ↑(x * (a / M) + y * (b / M) + (m * (p / M) + i)) = ↑x * c + ↑y * d
  push_cast [l] at e f ⊢
  --> e : ↑M * ↑i + 0 = ↑x * ↑(a % M) + ↑y * ↑(b % M) + ↑m * ↑(p % M);  f : ↑M * ↑j + 0 = ↑(p % M) * ↑q + 1
  --> ⊢ ↑x * ↑(a / M) + ↑y * ↑(b / M) + (↑m * ↑(p / M) + ↑i) = ↑x * c + ↑y * d
  refine (IsUnit.of_mul_eq_one (a := (M : ZMod p)) (j - (p / M : ℕ) * -q) (by linear_combination f + q * g)).mul_left_cancel ?_
  --> ⊢ ↑M * (↑x * ↑(a / M) + ↑y * ↑(b / M) + (↑m * ↑(p / M) + ↑i)) = ↑M * (↑x * c + ↑y * d)
  linear_combination e + m * g + x * (k a + ha.2) + y * (k b + hb.2)

#pace TM.montgomery
theorem cast_times (hp : Big p) (x c : ℕ) : (tm_times x (tm_mul 268435456 c p) (tm_mul 1152921504606846976 c p) p (tm_inv p) : ZMod p) = c * x := by
  have lt (b) : tm_mul b c p < p := by rw [tm_mul]; split; /-> h✝ : b = 0  ⊢ 0 < p -/ exacts [hp.pos, Nat.mod_lt _ hp.pos]
  have m (l q : ℕ) : l % 4294967296 * (q % 4294967296) % 268435456 = l * q % 268435456 := by
    rw [Nat.mul_mod, Nat.mod_mod_of_dvd l (by decide), Nat.mod_mod_of_dvd q (by decide), ← Nat.mul_mod]
  simp only [tm_times, m]
  rw [montgomery (d := (4294967296 * c : ZMod p)) hp.2 hp.lt ⟨lt _, cast_mul ..⟩ ⟨lt _, by push_cast [cast_mul]; /-> ⊢ 1152921504606846976 * ↑c = 268435456 * (4294967296 * ↑c) -/ ring⟩]
  --> ⊢ ↑(x % 4294967296) * ↑c + ↑(x / 4294967296) * (4294967296 * ↑c) = ↑c * ↑x
  conv_rhs => rw [← x.mod_add_div' 4294967296]
  --> ⊢ … = ↑c * ↑(x % 4294967296 + x / 4294967296 * 4294967296)
  push_cast; /-> ⊢ … = ↑c * (↑(x % 4294967296) + ↑(x / 4294967296) * 4294967296) -/ ring

#pace TM.cast_times
theorem cast_red (hp : Big p) (z : ℕ) : (tm_red z p : ZMod p) = z := by
  conv_rhs => rw [← z.mod_add_div' 72057594037927936]
  --> ⊢ ↑(tm_red z p) = ↑(z % 72057594037927936 + z / 72057594037927936 * 72057594037927936)
  push_cast [tm_red, Nat.mod_eq_of_lt (Nat.sub_lt hp.lt.pos hp.pos), Nat.cast_sub hp.lt.le, ZMod.natCast_self]; /-> ⊢ ↑(z % 72057594037927936) + ↑(z / 72057594037927936) * (72057594037927936 - 0) = ↑(z % 72057594037927936) + ↑(z / 72057594037927936) * 72057594037927936 -/ ring

#pace TM.cast_red
theorem cast_neg (hp : Big p) (y : ℕ) : (tm_neg y p : ZMod p) = -y := by
  rw [tm_neg, Nat.cast_sub (y.mod_lt hp.pos).le, ZMod.natCast_self, ZMod.natCast_mod, zero_sub]

#pace TM.cast_neg
def Sums (p : ℕ) (T : (ℕ → ℕ) → ℕ → ℕ) : Prop := ∀ K f, f % 16 ≤ 12 →
  T K f = ∑ c ∈ range (f % 16), (K (f / 16 + c) : ZMod p) - (f % 16 : ℕ) * K (f / 16 + f % 16)

theorem sums_padded (hp : Big p) : Sums p (padded p) := fun K f h => by
  --> ⊢ ↑(padded p K f) = ∑ c ∈ range (f % 16), ↑(K (f / 16 + c)) - ↑(f % 16) * ↑(K (f / 16 + f % 16))
  simp only [padded, tm_total, cast_red hp, Nat.cast_add, Nat.cast_mul, cast_neg hp, tm_at, min_eq_right h]
  generalize f % 16 = j, f / 16 = b at h ⊢
  --> j b : ℕ;  h : j ≤ 12
  --> ⊢ ↑(K (b + min 0 j)) + ↑(K (b + min 1 j)) + ↑(K (b + min 2 j)) + ↑(K (b + min 3 j)) + ↑(K (b + min 4 j)) + ↑(K (b + min 5 j)) + ↑(K (b + min 6 j)) + ↑(K (b + min 7 j)) + ↑(K (b + min 8 j)) + ↑(K (b + min 9 j)) + ↑(K (b + min 10 j)) + ↑(K (b + min 11 j)) + ↑12 * -↑(K (b + j)) = ∑ c ∈ range j, ↑(K (b + c)) - ↑j * ↑(K (b + j))
  have := sum_range_add_sum_Ico (fun c => (K (b + min c j) : ZMod p)) h
  --> this : ∑ k ∈ range j, ↑(K (b + min k j)) + ∑ k ∈ Ico j 12, ↑(K (b + min k j)) = ∑ k ∈ range 12, ↑(K (b + min k j))
  rw [sum_congr rfl fun c h => by rw [min_eq_left (mem_range.1 h).le],
    sum_eq_card_nsmul (s := Ico _ _) fun c h => by rw [min_eq_right (mem_Ico.1 h).1], Nat.card_Ico, nsmul_eq_mul, Nat.cast_sub h] at this
  --> this : ∑ c ∈ range j, ↑(K (b + c)) + (↑12 - ↑j) * ↑(K (b + j)) = ∑ k ∈ range 12, ↑(K (b + min k j))
  simp only [sum_range_succ, sum_range_zero] at this
  --> this : … = 0 + ↑(K (b + min 0 j)) + ↑(K (b + min 1 j)) + ↑(K (b + min 2 j)) + ↑(K (b + min 3 j)) + ↑(K (b + min 4 j)) + ↑(K (b + min 5 j)) + ↑(K (b + min 6 j)) + ↑(K (b + min 7 j)) + ↑(K (b + min 8 j)) + ↑(K (b + min 9 j)) + ↑(K (b + min 10 j)) + ↑(K (b + min 11 j))
  linear_combination -this

#pace TM.sums_padded
theorem sums_paired (hp : Big p) : Sums p (paired p) := fun K f h => by
  --> ⊢ ↑(paired p K f) = ∑ c ∈ range (f % 16), ↑(K (f / 16 + c)) - ↑(f % 16) * ↑(K (f / 16 + f % 16))
  have n (y : ℕ) : ((if 4 * p < y then tm_neg y p else 4 * p - y : ℕ) : ZMod p) = -y := by
    split_ifs with c; /-> c : 4 * p < y  ⊢ ↑(tm_neg y p) = -↑y -/ exacts [cast_neg hp y, by rw [Nat.cast_sub (not_lt.1 c), Nat.cast_mul, ZMod.natCast_self]; /-> c : ¬4 * p < y  ⊢ ↑4 * 0 - ↑y = -↑y -/ ring]
  simp only [paired, ← tm_red.eq_def, cast_red hp, Nat.cast_add, Nat.cast_mul, Nat.cast_sum, Nat.sub_zero, n]
  --> ⊢ ∑ x ∈ range ((f % 16 + 1) / 2 % 8), (↑(K (f / 16 + x % 8 * 2)) + ↑(K (f / 16 + x % 8 * 2 + 1))) + ↑((f % 16 + 1) / 2 % 8) * ↑2 * -↑(K (f / 16 + f % 16)) = …
  generalize f % 16 = j, f / 16 = b at h ⊢
  --> j b : ℕ;  h : j ≤ 12
  --> ⊢ ∑ x ∈ range ((j + 1) / 2 % 8), (↑(K (b + x % 8 * 2)) + ↑(K (b + x % 8 * 2 + 1))) + ↑((j + 1) / 2 % 8) * ↑2 * -↑(K (b + j)) = ∑ c ∈ range j, ↑(K (b + c)) - ↑j * ↑(K (b + j))
  have s (h) (l : h ≤ 8) : ∑ c ∈ range h, (K (b + c % 8 * 2) + K (b + c % 8 * 2 + 1) : ZMod p) = ∑ c ∈ range (h * 2), (K (b + c) : ZMod p) := by
    induction h with
    --> h : j ≤ 12;  l : 0 ≤ 8
    --> ⊢ ∑ c ∈ range 0, (↑(K (b + c % 8 * 2)) + ↑(K (b + c % 8 * 2 + 1))) = ∑ c ∈ range (0 * 2), ↑(K (b + c))
    | zero => rfl
    --> ih : h ≤ 8 → ∑ c ∈ range h, (↑(K (b + c % 8 * 2)) + ↑(K (b + c % 8 * 2 + 1))) = ∑ c ∈ range (h * 2), ↑(K (b + c))
    --> l : h + 1 ≤ 8  ⊢ ∑ c ∈ range (h + 1), … = ∑ c ∈ range ((h + 1) * 2), ↑(K (b + c))
    | succ h ih => rw [sum_range_succ, ih (by omega)]; /-> ⊢ ∑ c ∈ range (h * 2), ↑(K (b + c)) + (↑(K (b + h % 8 * 2)) + ↑(K (b + h % 8 * 2 + 1))) = … -/ simp only [Nat.succ_mul, sum_range_succ, Nat.mod_eq_of_lt l, add_assoc]
  rw [s _ (by omega), ← Nat.cast_mul]
  --> ⊢ ∑ c ∈ range ((j + 1) / 2 % 8 * 2), ↑(K (b + c)) + ↑((j + 1) / 2 % 8 * 2) * -↑(K (b + j)) = …
  obtain e | e : (j + 1) / 2 % 8 * 2 = j ∨ (j + 1) / 2 % 8 * 2 = j + 1 := by omega
  all_goals rw [e]; push_cast [sum_range_succ]; ring

#pace TM.sums_paired
def read (p : ℕ) (X S : ℕ → ℕ) (b : ℕ) (l : List ℕ) : ZMod p := if b = 0 then S (pos l) else S (pos l.tail) + X (pos l)

theorem cast_cell (hp : Big p) {u o a b : ℕ} (h : Powers p u o a b) (s y i : ℕ) : (tm_cell s y i o a b p (tm_inv p) : ZMod p)
    = (if i < 9223372036854775808 then 1 else (u : ZMod p) ^ tm_g o) * tm_and (tm_mask o * 4096 + i / 4503599627370496) * (s + y) := by
  simp only [tm_cell, cast_red hp, Nat.cast_ite, h.1, h.2, cast_times hp, cast_pow, Nat.sub_zero, Nat.cast_mul, Nat.cast_add]
  --> ⊢ (if i < tm_limit o then (↑s + ↑y) * … else ↑u ^ tm_g o * ((↑s + ↑y) * ↑(tm_and (tm_mask o * 4096 + i / 4503599627370496)))) = (if i < 9223372036854775808 then 1 else ↑u ^ tm_g o) * ↑(tm_and (tm_mask o * 4096 + i / 4503599627370496)) * (↑s + ↑y)
  by_cases g : tm_g o = 0
  --> g : tm_g o = 0
  · simp only [g, pow_zero, one_mul, ite_self]; /-> ⊢ … = … * (↑s + ↑y) -/ ring
  --> g : ¬tm_g o = 0
  · rw [tm_limit, if_neg g]; /-> ⊢ (if i < 9223372036854775808 then … else …) = … -/ split <;> ring

#pace TM.cast_cell
theorem unpack {i x s e t m : ℕ} (hx : x < 67108864) (hs : s < 67108864) (he : e < 2 ^ 11)
    (h : i = x + s * 67108864 + (e + 2048 * (1 - t)) * 4503599627370496) :
    i % 67108864 = x ∧ i / 67108864 % 67108864 = s ∧ (i < 9223372036854775808 ↔ ¬t = 0) ∧
      tm_and (m * 4096 + i / 4503599627370496) = tm_both 11 m (e + 2 ^ 11 * (1 - t)) := by
  rw [tm_and, show i / 4503599627370496 = e + 2 ^ 11 * (1 - t) by omega]
  --> ⊢ i % 67108864 = x ∧ i / 67108864 % 67108864 = s ∧ (i < 9223372036854775808 ↔ ¬t = 0) ∧ tm_both 11 ((m * 4096 + (e + 2 ^ 11 * (1 - t))) / 4096) ((m * 4096 + (e + 2 ^ 11 * (1 - t))) % 4096) = tm_both 11 m (e + 2 ^ 11 * (1 - t))
  exact ⟨by omega, by omega, by omega, by clear h; /-> ⊢ tm_both 11 ((m * 4096 + (e + 2 ^ 11 * (1 - t))) / 4096) ((m * 4096 + (e + 2 ^ 11 * (1 - t))) % 4096) = tm_both 11 m (e + 2 ^ 11 * (1 - t)) -/ exact congrArg₂ _ (by omega) (by omega)⟩

#pace TM.unpack
variable (F : TM.Trie.facts) (hp : Big p) {I X S : ℕ → ℕ} (hI : Index I) (z : (X 0 : ZMod p) = 0 ∧ (S 0 : ZMod p) = 0)
  {u o a b : ℕ} (ha : Powers p u o a b) (hw : tm_w o ≤ tm_wide (o % 256))
include F hp hI z ha hw

theorem cell_zero : (cell p I X S o a b 0 : ZMod p) = 0 := by
  have s := o.mod_lt (y := 256) (by decide)
  --> s : o % 256 < 256
  simp [cell, cast_cell hp ha, Nat.mod_eq_of_lt (F.2.2.2.1 _ s _ (Nat.lt_succ_of_le hw)).2.2.2.1, (hI _ s).1, z]

#pace TM.cell_zero
theorem cell_pos (v : ℕ) {l : List ℕ} (hr : tm_r o < tm_w o) (hl : l.length + 1 = tm_w o) : (cell p I X S o a b (pos (v :: l)) : ZMod p)
    = ((if v = 0 then u ^ tm_g o else 1) * ∏ s ∈ range 11, (1 + tm_mask o / 2 ^ s % 2 * if l.getD s 0 = v then 1 else 0) : ℕ)
      * read p X S (tm_link o) ((l.insertIdx (tm_r o) v).drop (tm_x o)) := by
  have s := o.mod_lt (y := 256) (by decide)
  --> s : o % 256 < 256
  obtain ⟨w, -, -, lt, -⟩ := F.2.2.2.1 _ s _ (Nat.lt_succ_of_le hw)
  --> w : tm_w o ≤ tm_max;  lt : tm_base (o % 256) < 4294967296
  have m : tm_r (o % 256) = tm_r o ∧ tm_x (o % 256) = tm_x o ∧ tm_link (o % 256) = tm_link o := by
    clear * -; unfold tm_r tm_x tm_link; /-> ⊢ o % 256 % 16 = o % 16 ∧ o % 256 / 16 % 8 = o / 16 % 8 ∧ o % 256 / 128 % 2 = o / 128 % 2 -/ omega
  have e := (hI _ s).2 v l (by omega) (by omega)
  --> e : I (tm_base (o % 256) + pos (v :: l)) = word (o % 256) v l
  simp only [word, m] at e
  --> e : … = (if tm_link o = 0 then pos (List.drop (tm_x o) (l.insertIdx (tm_r o) v)) * 67108864 else pos (List.drop (tm_x o) (l.insertIdx (tm_r o) v)) + pos (List.drop (tm_x o) (l.insertIdx (tm_r o) v)).tail * 67108864) + (tm_eq 11 (pos (v :: l)) + 2048 * (1 - cls l v)) * 4503599627370496
  have hL : ((l.insertIdx (tm_r o) v).drop (tm_x o)).length ≤ tm_max := by
    rw [List.length_drop, List.length_insertIdx_of_le_length] <;> omega
  generalize (l.insertIdx (tm_r o) v).drop (tm_x o) = L at *
  --> L : List ℕ;  e : … = (if tm_link o = 0 then pos L * 67108864 else pos L + pos L.tail * 67108864) + …
  --> hL : L.length ≤ tm_max  ⊢ … = … * read p X S (tm_link o) L
  rw [cell, cast_cell hp ha, Nat.mod_eq_of_lt lt, Nat.mod_eq_of_lt (b := 4294967296) ((pos_lt F (l := v :: l) (hl.trans_le w)).trans (by decide)), read]
  --> ⊢ (if I (tm_base (o % 256) + pos (v :: l)) < 9223372036854775808 then 1 else ↑u ^ tm_g o) * ↑(tm_and (tm_mask o * 4096 + I (tm_base (o % 256) + pos (v :: l)) / 4503599627370496)) * (↑(S (I (tm_base (o % 256) + pos (v :: l)) / 67108864 % 67108864)) + ↑(X (I (tm_base (o % 256) + pos (v :: l)) % 67108864))) = … * if tm_link o = 0 then ↑(S (pos L)) else ↑(S (pos L.tail)) + ↑(X (pos L))
  by_cases c : tm_link o = 0 <;> simp only [c, if_true, if_false] at e ⊢
  --> c : tm_link o = 0;  e : … = pos L * 67108864 + …  ⊢ … = … * ↑(S (pos L))
  on_goal 1 => have k := unpack (m := tm_mask o) (x := 0) (by decide) (pos_lt F hL) (eq_lt ..) (e.trans (congrArg (· + _) (zero_add _).symm))
  on_goal 2 => have k := unpack (m := tm_mask o) (pos_lt F hL) (pos_lt F (L.tail_sublist.length_le.trans hL)) (eq_lt ..) e
  --> k : I (tm_base (o % 256) + pos (v :: l)) % 67108864 = 0 ∧ I (tm_base (o % 256) + pos (v :: l)) / 67108864 % 67108864 = pos L ∧ (I (tm_base (o % 256) + pos (v :: l)) < 9223372036854775808 ↔ ¬cls l v = 0) ∧ tm_and (tm_mask o * 4096 + I (tm_base (o % 256) + pos (v :: l)) / 4503599627370496) = tm_both 11 (tm_mask o) (tm_eq 11 (pos (v :: l)) + 2 ^ 11 * (1 - cls l v))
  all_goals simp only [k, both_pos F _ _ _ _ (hl.trans_le w), cls_eq_zero, ite_not, z, Nat.cast_one, add_zero, Nat.cast_mul, Nat.cast_ite, Nat.cast_pow]

#pace TM.cell_pos
theorem step_cell {T} (hT : Sums p T) (q : ℕ) : Step u (read p X S (tm_link o))
    (read p (cell p I X S o a b) (fun e => T (cell p I X S o a b) (tm_fib e)) (tm_link q)) o (tm_link q) := by
  intro l m G hr hl hm hG
  --> l : List ℕ;  m : ℕ;  G : ℕ → ZMod p;  hr : tm_r o < tm_w o;  hl : l.length + 1 = tm_w o + tm_link q
  --> hm : ∀ a ∈ 0 :: l, a < m
  --> hG : ∀ (c : ℕ), G c = ↑(weight u o l (if tm_link q = 0 then tm_mask o else 2 * tm_mask o + 1) c) * read p X S (tm_link o) (List.drop (tm_x o) ((List.drop (tm_link q) l).insertIdx (tm_r o) c))
  --> ⊢ read p (cell p I X S o a b) … (tm_link q) l = ∑ c ∈ range m, G c - ↑m * G m
  have w := (F.2.2.2.1 _ (o.mod_lt (by decide)) _ (Nat.lt_succ_of_le hw)).1
  --> w : tm_w o ≤ tm_max
  have k (v l) := cell_pos F hp hI z ha hw v (l := l) hr
  --> k : ∀ (v : ℕ) (l : List ℕ), l.length + 1 = tm_w o → ↑(cell p I X S o a b (pos (v :: l))) = ↑((if v = 0 then u ^ tm_g o else 1) * ∏ s ∈ range 11, (1 + tm_mask o / 2 ^ s % 2 * if l.getD s 0 = v then 1 else 0)) * read p X S (tm_link o) (List.drop (tm_x o) (l.insertIdx (tm_r o) v))
  generalize cell p I X S o a b = K at k
  --> K : ℕ → ℕ;  k : ∀ (v : ℕ) (l : List ℕ), l.length + 1 = tm_w o → ↑(K (pos (v :: l))) = …
  --> ⊢ read p K (fun e => T K (tm_fib e)) (tm_link q) l = ∑ c ∈ range m, G c - ↑m * G m
  have s (l : List ℕ) (hl : l.length + 1 = tm_w o) (hm : ∀ a ∈ 0 :: l, a < m) :
      (T K (tm_fib (pos l)) : ZMod p) = ∑ c ∈ range m, (K (pos (c :: l)) : ZMod p) - m * K (pos (m :: l)) := by
    rw [← hl] at w
    --> w : l.length + 1 ≤ tm_max
    rw [hT _ _ (fib_pos F w ▸ (classes_mem l).2.trans (w.trans F.1.1)), fib_pos F w]
    --> ⊢ ∑ c ∈ range (classes l), ↑(K (tm_fib (pos l) / 16 + c)) - ↑(classes l) * ↑(K (tm_fib (pos l) / 16 + classes l)) = …
    exact sum_cls hm fun c => (K (tm_fib (pos l) / 16 + c) : ZMod p)
  obtain e | e : tm_link q = 0 ∨ tm_link q = 1 := Nat.mod_two_eq_zero_or_one _
  all_goals rw [e] at hl hG ⊢; rw [read]
  --> hl : l.length + 1 = tm_w o + 0
  --> hG : ∀ (c : ℕ), G c = ↑(weight u o l (if 0 = 0 then tm_mask o else 2 * tm_mask o + 1) c) * read p X S (tm_link o) (List.drop (tm_x o) ((List.drop 0 l).insertIdx (tm_r o) c))
  --> ⊢ (if 0 = 0 then ↑(T K (tm_fib (pos l))) else ↑(T K (tm_fib (pos l.tail))) + ↑(K (pos l))) = ∑ c ∈ range m, G c - ↑m * G m
  · have this (c) : G c = K (pos (c :: l)) := by
      rw [hG, k c l hl, weight, prod_range_succ, if_pos rfl, Nat.div_eq_of_lt (a := tm_mask o) (b := 2 ^ 11) (Nat.mod_lt _ (by decide))]
      simp only [Nat.zero_mod, zero_mul, add_zero, mul_one, List.drop_zero]
    simp only [this, if_true, s l hl hm]
  --> hl : l.length + 1 = tm_w o + 1
  --> hG : ∀ (c : ℕ), G c = ↑(weight u o l (if 1 = 0 then tm_mask o else 2 * tm_mask o + 1) c) * read p X S (tm_link o) (List.drop (tm_x o) ((List.drop 1 l).insertIdx (tm_r o) c))
  --> e : tm_link q = 1
  --> ⊢ (if 1 = 0 then ↑(T K (tm_fib (pos l))) else ↑(T K (tm_fib (pos l.tail))) + ↑(K (pos l))) = ∑ c ∈ range m, G c - ↑m * G m
  obtain _ | ⟨x, l⟩ := l; /-> hl : [].length + 1 = tm_w o + 1;  hm : ∀ a ∈ [0], a < m;  hG : ∀ (c : ℕ), G c = ↑(weight u o [] … c) * read p X S (tm_link o) (List.drop (tm_x o) ((List.drop 1 []).insertIdx (tm_r o) c))  ⊢ (if 1 = 0 then ↑(T K (tm_fib (pos []))) else ↑(T K (tm_fib (pos [].tail))) + ↑(K (pos []))) = ∑ c ∈ range m, G c - ↑m * G m -/ · simp at hl; /-> hl : tm_w o = 0 -/ omega
  --> x : ℕ;  hl : (x :: l).length + 1 = tm_w o + 1;  hm : ∀ a ∈ 0 :: x :: l, a < m
  --> hG : ∀ (c : ℕ), G c = ↑(weight u o (x :: l) … c) * read p X S (tm_link o) (List.drop (tm_x o) ((List.drop 1 (x :: l)).insertIdx (tm_r o) c))
  --> ⊢ (if 1 = 0 then ↑(T K (tm_fib (pos (x :: l)))) else ↑(T K (tm_fib (pos (x :: l).tail))) + ↑(K (pos (x :: l)))) = ∑ c ∈ range m, G c - ↑m * G m
  replace hl : l.length + 1 = tm_w o := Nat.succ_injective hl
  have this (c) : G c = K (pos (c :: l)) + if x = c then (K (pos (c :: l)) : ZMod p) else 0 := by
    rw [← mul_boole, hG, k c l hl, weight, prod_range_succ', if_neg one_ne_zero]
    simp only [pow_succ', ← Nat.div_div_eq_div_mul, Nat.mul_add_div two_pos, pow_zero, Nat.div_one, Nat.mul_add_mod,
      List.getD_cons_succ, List.getD_cons_zero, List.drop_one, List.tail_cons]
    push_cast; ring_nf
  simp [this, s l hl fun a h => hm a (((l.sublist_cons_self x).cons_cons 0).mem h), sum_add_distrib, hm x, (hm x (by simp)).ne]
  --> ⊢ ∑ c ∈ range m, ↑(K (pos (c :: l))) - ↑m * ↑(K (pos (m :: l))) + ↑(K (pos (x :: l))) = ∑ c ∈ range m, ↑(K (pos (c :: l))) + ↑(K (pos (x :: l))) - ↑m * ↑(K (pos (m :: l)))
  ring

#pace TM.step_cell
end
end TM

end

section -- TM.Walk



/-! The walk over the tree of jobs. -/
namespace TM
open Finset Numerics
noncomputable section

theorem hotCell_eq : hotCell = cell := by unfold hotCell cell tm_cell tm_red; rfl

#pace TM.hotCell_eq
theorem kids_eq (L : ℕ → ℕ) (n : ℕ) : kids L n = ∑ c ∈ range (tm_kids n % 8), L (tm_child n c) := by
  rw [show range (tm_kids n % 8) = {c ∈ range 7 | c < tm_kids n % 8} by ext; simp only [mem_filter, mem_range]; omega, sum_filter]
  --> ⊢ kids L n = ∑ a ∈ range 7, if a < tm_kids n % 8 then L (tm_child n a) else 0
  simp only [sum_range_succ, sum_range_zero, zero_add, kids, tm_add]

#pace TM.kids_eq
section
open Lean

end

def memo (n i : ℕ) : ℕ := if i % 12 = 0 then tm_eq n (i / 12) else tm_move (i % 12 - 1) (i / 12)
theorem div_mod_12 (d : ℕ) {r : ℕ} (h : r < 12) : (d * 12 + r) / 12 = d ∧ (d * 12 + r) % 12 = r := by omega

#pace TM.div_mod_12
theorem memo_succ (i : ℕ) (h : i % 12 < tm_max) :
    let a := tm_node (i / 12); let b := tm_node (a / 256); let m := tm_memo (tm_drop (i / 12) * 12 + (i % 12 - 1))
    (if i % 12 = 0 then (if b % 16 = a % 16 then 1 else 0) + 2 * m else if i % 12 = 1 then i / 12 * 16 + a / 16 % 16
      else (tm_fib (m / 16) / 16 + tm_rel (b % 16) (a % 16) (m % 16)) * 16 + m % 16) = memo 10 i := by
  simp only [tm_memo, memo, div_mod_12 _ (r := i % 12 - 1) (by omega)]
  generalize i % 12 = r at h
  --> r : ℕ;  h : r < tm_max  ⊢ (long)
  obtain _ | _ | r := r
  --> h : 0 < tm_max  ⊢ (long)
  · rw [tm_eq.eq_def 10]; simp
  --> h : 0 + 1 < tm_max  ⊢ (long)
  · rw [tm_move.eq_def _ (i / 12)]; simp
  --> h : r + 1 + 1 < tm_max  ⊢ (long)
  · rw [tm_move.eq_def _ (i / 12)]; simp [h]

#pace TM.memo_succ
theorem index_of (F : TM.Trie.facts) {M : ℕ → ℕ} (hM : ∀ i, i % 12 < tm_max → M i = memo 10 i) : Index fun i =>
    let s := tm_shape (i / 4096); let e := min (i - tm_base s) (tm_top - 1); let a := tm_node e; let b := tm_node (a / 256)
    let m := M (tm_drop e * 12 + tm_r s % 12)
    let q := tm_up (tm_x s) (if tm_r s = 0 then e else tm_fib (m / 16) / 16 + tm_rel (b % 16) (a % 16) (m % 16))
    if e = 0 then 0 else (if tm_link s = 0 then q * 67108864 else q + tm_node q / 256 * 67108864)
      + ((if b % 16 = a % 16 then 1 else 0) + 2 * M (tm_drop e * 12) + 2048 * (1 - a % 16)) * 4503599627370496 := by
  intro s hs
  --> s : ℕ;  hs : s < 256  ⊢ (long)
  have k (w e) (hw : w ≤ tm_wide s) (he : e < tm_size w) : tm_shape ((tm_base s + e) / 4096) = s ∧ min e (tm_top - 1) = e := by
    obtain ⟨-, a, b, -, c⟩ := F.2.2.2.1 s hs w (Nat.lt_succ_of_le hw)
    --> a : tm_size w ≤ tm_top;  b : tm_base s % 4096 = 0
    --> c : ∀ b < tm_size w / 4096 + 1, tm_shape (tm_base s / 4096 + b) = s
    exact ⟨(congrArg _ (by omega)).trans (c (e / 4096) (by omega)), by omega⟩
  refine ⟨if_pos ?_, fun v l hr hl => ?_⟩
  --> ⊢ min (tm_base s - tm_base (tm_shape (tm_base s / 4096))) (tm_top - 1) = 0
  · rw [show tm_shape (tm_base s / 4096) = s from (k 0 0 (Nat.zero_le _) (by simp [F.1])).1]; /-> ⊢ min (tm_base s - tm_base s) (tm_top - 1) = 0 -/ simp
  --> v : ℕ;  l : List ℕ;  hr : tm_r s ≤ l.length;  hl : l.length < tm_wide s
  --> ⊢ (fun i => …) (tm_base s + pos (v :: l)) = word s v l
  have h : l.length < tm_max := (F.2.2.2.1 s hs _ (Nat.succ_lt_succ hl)).1
  obtain ⟨a, b, -, -, -, c⟩ := pos_spec F (l := v :: l) h
  --> a : 0 < pos (v :: l);  b : pos (v :: l) < tm_size (v :: l).length
  --> c : tm_node (pos (v :: l)) % 16 = cls (v :: l).tail ((v :: l).headD 0)
  have m := (move_pos F _ v hr h).1
  --> m : tm_move (tm_r s) (pos (v :: l)) / 16 = pos (l.insertIdx (tm_r s) v)
  have n : (l.insertIdx (tm_r s) v).length ≤ tm_max := by rwa [List.length_insertIdx_of_le_length hr]
  have r : tm_r s < 12 := hr.trans_lt (h.trans_le F.1.1)
  have eM (d r) (a : r < 12) (b : r < tm_max) : M (d * 12 + r) = if r = 0 then tm_eq 10 d else tm_move (r - 1) d := by
    rw [hM] <;> simp only [memo, div_mod_12 d a, b]
  simp only [Nat.add_sub_cancel_left, k _ _ hl b, a.ne', if_false, word, Nat.mod_eq_of_lt r]
  generalize pos (v :: l) = e at m c
  --> e : ℕ;  m : tm_move (tm_r s) e / 16 = pos (l.insertIdx (tm_r s) v)
  --> c : tm_node e % 16 = cls (v :: l).tail ((v :: l).headD 0)  ⊢ (long)
  rw [show ite (tm_r s = 0) e _ = pos (l.insertIdx (tm_r s) v) from ?_, up_pos F _ n, (node_pos F (by simp; omega)).1,
    ← Nat.add_zero (tm_drop e * 12), eM _ 0 (by decide) h.pos, tm_eq.eq_def 11, c]
  · simp
  --> ⊢ (if tm_r s = 0 then e else tm_fib (M (tm_drop e * 12 + tm_r s) / 16) / 16 + tm_rel (tm_node (tm_node e / 256) % 16) (tm_node e % 16) (M (tm_drop e * 12 + tm_r s) % 16)) = pos (l.insertIdx (tm_r s) v)
  · rw [← m, eM _ _ r (hr.trans_lt h), tm_move.eq_def _ e]
    have (x y : ℕ) : (x * 16 + y % 16) / 16 = x := by clear * -; omega
    split_ifs <;> simp only [this]

#pace TM.index_of
def Lift {p : ℕ} (a : ZMod p) (x : ℝ) : Prop := ∃ z : ℤ, a = z ∧ x = z
theorem Lift.sum {p n : ℕ} {a : ℕ → ZMod p} {x : ℕ → ℝ} (h : ∀ c < n, Lift (a c) (x (c + 1) - x c)) :
    Lift (∑ c ∈ range n, a c) (x n - x 0) := by
  simp only [← mem_range] at h; choose! z a b using h
  --> z : ℕ → ℤ;  a : ∀ c ∈ range n, a✝ c = ↑(z c);  b : ∀ c ∈ range n, x (c + 1) - x c = ↑(z c)
  --> ⊢ Lift (∑ c ∈ range n, a✝ c) (x n - x 0)
  exact ⟨∑ c ∈ range n, z c, by rw [← sum_range_sub, sum_congr rfl a, sum_congr rfl b]; /-> ⊢ ∑ x ∈ range n, ↑(z x) = ↑(∑ c ∈ range n, z c) ∧ ∑ x ∈ range n, ↑(z x) = ↑(∑ c ∈ range n, z c) -/ simp⟩

#pace TM.Lift.sum
def err (k : ℕ) (u : ℝ) : ℝ := Zi u (region k) * (tm_man k * 2 ^ tm_exp k) - 2 ^ 512
def term (side k : ℕ) (u : ℝ) : ℝ := ((-1) ^ (tm_coef k % 2 + side) * 2 ^ 512 + 16384 * err k u) * ((tm_coef k / 2 : ℕ) * err k u)

theorem lift_term {p k a side : ℕ} {u : ℝ} (hp : Big p) (h : Lift (a : ZMod p) (Zi u (region k))) :
    Lift (tm_term k a p side : ZMod p) (term side k u) := by
  obtain ⟨z, x, y⟩ := h
  --> z : ℤ;  x : ↑a = ↑z;  y : Zi u (region k) = ↑z
  rw [term, err, tm_term, y]; generalize 512 = n
  --> n : ℕ  ⊢ (long)
  let e := z * (tm_man k * 2 ^ tm_exp k) - 2 ^ n
  generalize tm_coef k / 2 = c
  --> c : ℕ  ⊢ (long)
  refine ⟨((-1) ^ (tm_coef k % 2 + side) * 2 ^ n + 16384 * e) * (c * e), ?_, by push_cast [e]; /-> ⊢ ((-1) ^ (tm_coef k % 2 + side) * 2 ^ n + 16384 * (↑z * (↑(tm_man k) * 2 ^ tm_exp k) - 2 ^ n)) * (↑c * (↑z * (↑(tm_man k) * 2 ^ tm_exp k) - 2 ^ n)) = ((-1) ^ (tm_coef k % 2 + side) * 2 ^ n + 16384 * (↑z * (↑(tm_man k) * 2 ^ tm_exp k) - 2 ^ n)) * (↑c * (↑z * (↑(tm_man k) * 2 ^ tm_exp k) - 2 ^ n)) -/ rfl⟩
  --> ⊢ ↑(tm_mul (tm_mul (tm_pow (tm_coef k % 2 + side) (p - 1) p) (tm_pow n 2 p) p + tm_mul 16384 ((tm_mul a (tm_mul (tm_man k) (tm_pow (tm_exp k) 2 p) p) p + tm_mul (p - 1) (tm_pow n 2 p) p) % p) p) (tm_mul c ((tm_mul a (tm_mul (tm_man k) (tm_pow (tm_exp k) 2 p) p) p + tm_mul (p - 1) (tm_pow n 2 p) p) % p) p) p) = ↑(((-1) ^ (tm_coef k % 2 + side) * 2 ^ n + 16384 * e) * (↑c * e))
  push_cast [e, x, cast_mul, cast_pow, ZMod.natCast_mod, Nat.cast_sub (m := 1) hp.pos, ZMod.natCast_self]
  --> ⊢ ((0 - 1) ^ (tm_coef k % 2 + side) * 2 ^ n + 16384 * (↑z * (↑(tm_man k) * 2 ^ tm_exp k) + (0 - 1) * 2 ^ n)) * (↑c * (↑z * (↑(tm_man k) * 2 ^ tm_exp k) + (0 - 1) * 2 ^ n)) = (… + 16384 * (↑z * (↑(tm_man k) * 2 ^ tm_exp k) - 2 ^ n)) * (↑c * (↑z * (↑(tm_man k) * 2 ^ tm_exp k) - 2 ^ n))
  ring

#pace TM.lift_term
theorem lt_end (k d : ℕ) : k < tm_end k d := Nat.le_max_left ..
#pace TM.lt_end
theorem le_kid (c k d : ℕ) : k ≤ tm_kid c k d ∧ tm_kid c k d < tm_kid (c + 1) k d ∧ tm_kid (c + 1) k d = tm_end (tm_kid c k d) (d + 1) := by
  have a := lt_end
  --> a : ∀ (k d : ℕ), k < tm_end k d
  have b (c) : tm_kid (c + 1) k d = tm_end (tm_kid c k d) (d + 1) := by rw [tm_kid]; /-> ⊢ (if c + 1 = 0 then k else tm_end (tm_kid (c + 1 - 1) k d) (d + 1)) = tm_end (tm_kid c k d) (d + 1) -/ rfl
  refine ⟨?_, b c ▸ a .., b c⟩
  --> ⊢ k ≤ tm_kid c k d
  induction c with
  --> ⊢ k ≤ tm_kid 0 k d
  | zero => rw [tm_kid]; /-> ⊢ k ≤ if 0 = 0 then k else tm_end (tm_kid (0 - 1) k d) (d + 1) -/ rfl
  --> ih : k ≤ tm_kid c k d  ⊢ k ≤ tm_kid (c + 1) k d
  | succ c ih => exact b c ▸ ih.trans (a ..).le

#pace TM.le_kid
def Good (p u side d : ℕ) (L : Level) : Prop := ∀ (X S : ℕ → ℕ) k, (X 0 : ZMod p) = 0 ∧ (S 0 : ZMod p) = 0 →
  k < tm_n → tm_lcp k ≤ d → d < tm_len k → (∀ j, k ≤ j → j < tm_end k d → Rep u (read p X S (tm_link (tm_op j d))) j d) →
  tm_end k d ≤ tm_n → Lift (L X S (k * 96 + d) : ZMod p) (∑ j ∈ range (tm_end k d), term side j u - ∑ j ∈ range k, term side j u)

variable {p u side d : ℕ} {I U : ℕ → ℕ} {L : Level}

theorem Ready.good (h : Ready p u I U) (g : Good p u side (d + 1) L) {T} (hT : Sums p T) : Good p u side d fun X S n =>
    let K := cell p I X S (tm_ops n) (U (tm_g (tm_ops n))) (U (tm_g (tm_ops n) + 8))
    tm_fin n (T K (tm_fib 1)) (kids (L K fun e => T K (tm_fib e)) n) p side := by
  intro X S k z hk hl hd rep he
  --> X S : ℕ → ℕ;  k : ℕ;  z : ↑(X 0) = 0 ∧ ↑(S 0) = 0;  hk : k < tm_n;  hl : tm_lcp k ≤ d
  --> hd : d < tm_len k
  --> rep : ∀ (j : ℕ), k ≤ j → j < tm_end k d → Rep u (read p X S (tm_link (tm_op j d))) j d
  --> he : tm_end k d ≤ tm_n
  --> ⊢ Lift (↑((fun X S n => …) X S (k * 96 + d))) (∑ j ∈ range (tm_end k d), term side j ↑u - ∑ j ∈ range k, term side j ↑u)
  obtain ⟨same, w, kids⟩ := of_flag ((h.T.1 k hk d hd).resolve_left hl.not_gt)
  --> same : ∀ i < tm_end k d - k, d < tm_len (k + i) ∧ tm_op (k + i) d = tm_op k d
  --> w : tm_w (tm_op k d) ≤ tm_wide (tm_op k d % 256)
  --> kids : if d + 1 = tm_len k then tm_end k d = k + 1 else tm_kid (tm_kids (k * 96 + d) % 8) k d = tm_end k d ∧ ∀ c < tm_kids (k * 96 + d) % 8, tm_kid (c + 1) k d ≤ tm_end k d ∧ tm_lcp (tm_kid c k d) ≤ d + 1 ∧ d + 1 < tm_len (tm_kid c k d)
  have st := step_cell h.F h.big h.index z (h.powers _) w hT
  --> st : ∀ (q : ℕ), Step u (read p X S (tm_link (tm_op k d))) (read p (cell p I X S (tm_op k d) (U (tm_g (tm_op k d))) (U (tm_g (tm_op k d) + 8))) (fun e => T (cell p I X S (tm_op k d) (U (tm_g (tm_op k d))) (U (tm_g (tm_op k d) + 8))) (tm_fib e)) (tm_link q)) (tm_op k d) (tm_link q)
  --> ⊢ Lift (↑((fun X S n => let K := …; tm_fin n (T K (tm_fib 1)) (TM.kids (L K fun e => T K (tm_fib e)) n) p side) X S (k * 96 + d))) …
  have z0 := cell_zero h.F h.big h.index z (h.powers (tm_op k d)) w
  --> z0 : ↑(cell p I X S (tm_op k d) (U (tm_g (tm_op k d))) (U (tm_g (tm_op k d) + 8)) 0) = 0
  have dm : (k * 96 + d) / 96 = k ∧ (k * 96 + d) % 96 = d := by have := (h.J.1 k hk).2.1; clear * - hd this; /-> this : tm_len k < 96 -/ omega
  simp only [tm_fin, kids_eq, tm_child, dm, ← tm_op.eq_def k d]
  --> ⊢ Lift (↑(if d + 1 = tm_len k then tm_term k (T (cell p I X S (tm_op k d) (U (tm_g (tm_op k d))) (U (tm_g (tm_op k d) + 8))) (tm_fib 1)) p side else (∑ x ∈ range (tm_kids (k * 96 + d) % 8), L (cell p I X S (tm_op k d) (U (tm_g (tm_op k d))) (U (tm_g (tm_op k d) + 8))) (fun e => T (cell p I X S (tm_op k d) (U (tm_g (tm_op k d))) (U (tm_g (tm_op k d) + 8))) (tm_fib e)) (tm_kid x k d * 96 + d + 1)) % p)) …
  generalize cell p I X S _ _ _ = K at st z0 ⊢
  --> K : ℕ → ℕ
  --> st : ∀ (q : ℕ), Step u (read p X S (tm_link (tm_op k d))) (read p K (fun e => T K (tm_fib e)) (tm_link q)) (tm_op k d) (tm_link q)
  --> z0 : ↑(K 0) = 0
  --> ⊢ Lift (↑(if d + 1 = tm_len k then tm_term k (T K (tm_fib 1)) p side else (∑ x ∈ range (tm_kids (k * 96 + d) % 8), L K (fun e => T K (tm_fib e)) (tm_kid x k d * 96 + d + 1)) % p)) …
  have z1 : (T K (tm_fib 0) : ZMod p) = 0 := by
    rw [show tm_fib 0 = 0 by rw [tm_fib]; rfl, hT K 0 (by decide), z0, mul_zero]; /-> ⊢ ∑ c ∈ range (0 % 16), ↑(K (0 / 16 + c)) - 0 = 0 -/ exact sub_self 0
  replace rep (j) (a : k ≤ j) (b : j < tm_end k d) : Rep u (read p K (fun e => T K (tm_fib e)) (tm_link (tm_op j (d + 1)))) j (d + 1) := by
    have s := same (j - k) (by omega); rw [Nat.add_sub_cancel' a] at s
    --> s : d < tm_len j ∧ tm_op j d = tm_op k d
    refine (rep j a b).succ h.J (b.trans_le he) s.1 ?_
    --> ⊢ Step u (read p X S (tm_link (tm_op j d))) … (tm_op j d) (tm_link (tm_op j (d + 1)))
    rw [s.2]; /-> ⊢ Step u (read p X S (tm_link (tm_op k d))) … (tm_op k d) (tm_link (tm_op j (d + 1))) -/ apply st
  by_cases c : d + 1 = tm_len k <;> simp only [c, if_true, if_false] at kids ⊢
  --> c : d + 1 = tm_len k;  kids : tm_end k d = k + 1  ⊢ Lift (↑(tm_term k (T K (tm_fib 1)) p side)) …
  · rw [kids, sum_range_succ_sub_sum]
    --> ⊢ Lift (↑(tm_term k (T K (tm_fib 1)) p side)) (term side k ↑u)
    have r := rep k le_rfl (by omega); rw [c, (h.J.1 k hk).2.2.1] at r
    --> r : Rep u (read p K (fun e => T K (tm_fib e)) (tm_link 0)) k (tm_len k)
    refine lift_term h.big ?_
    --> ⊢ Lift (↑(T K (tm_fib 1))) (Zi (↑u) (region k))
    simpa [Lift, read, tm_link, pos] using r.last h.J hk
  --> c : ¬d + 1 = tm_len k
  --> kids : tm_kid (tm_kids (k * 96 + d) % 8) k d = tm_end k d ∧ ∀ c < tm_kids (k * 96 + d) % 8, tm_kid (c + 1) k d ≤ tm_end k d ∧ tm_lcp (tm_kid c k d) ≤ d + 1 ∧ d + 1 < tm_len (tm_kid c k d)
  --> ⊢ Lift (↑(… % p)) …
  rw [ZMod.natCast_mod, Nat.cast_sum, ← kids.1, show range k = range (tm_kid 0 k d) by rw [tm_kid]; /-> ⊢ range k = range (if 0 = 0 then k else tm_end (tm_kid (0 - 1) k d) (d + 1)) -/ rfl]
  --> ⊢ Lift (∑ x ∈ range (tm_kids (k * 96 + d) % 8), ↑(L K (fun e => T K (tm_fib e)) (tm_kid x k d * 96 + d + 1))) (∑ j ∈ range (tm_kid (tm_kids (k * 96 + d) % 8) k d), term side j ↑u - ∑ j ∈ range (tm_kid 0 k d), term side j ↑u)
  refine Lift.sum (x := fun c => ∑ j ∈ range (tm_kid c k d), term side j u) fun c hc => ?_
  --> c : ℕ;  hc : c < tm_kids (k * 96 + d) % 8
  --> ⊢ Lift (↑(L K (fun e => T K (tm_fib e)) (tm_kid c k d * 96 + d + 1))) (∑ j ∈ range (tm_kid (c + 1) k d), term side j ↑u - ∑ j ∈ range (tm_kid c k d), term side j ↑u)
  obtain ⟨x, y, e⟩ := le_kid c k d; obtain ⟨a, b, l⟩ := kids.2 c hc
  --> x : k ≤ tm_kid c k d;  y : tm_kid c k d < tm_kid (c + 1) k d
  --> e : tm_kid (c + 1) k d = tm_end (tm_kid c k d) (d + 1);  a : tm_kid (c + 1) k d ≤ tm_end k d
  --> b : tm_lcp (tm_kid c k d) ≤ d + 1;  l : d + 1 < tm_len (tm_kid c k d)
  simp only [e] at a y ⊢
  --> a : tm_end (tm_kid c k d) (d + 1) ≤ tm_end k d;  y : tm_kid c k d < tm_end (tm_kid c k d) (d + 1)
  --> ⊢ Lift … (∑ x ∈ range (tm_end (tm_kid c k d) (d + 1)), term side x ↑u - ∑ x ∈ range (tm_kid c k d), term side x ↑u)
  exact g K _ (tm_kid c k d) ⟨z0, z1⟩ (by omega) b l (fun j r s => rep j (x.trans r) (s.trans_le a)) (a.trans he)

#pace TM.Ready.good
theorem Ready.hot (h : Ready p u I U) (g : Good p u side (d + 1) L) : Good p u side d (hot p side I U L) := by
  unfold TM.hot; rw [hotCell_eq]; /-> ⊢ Good p u side d fun X S n => have K := cell p I X S (tm_ops n) (U (tm_g (tm_ops n))) (U (tm_g (tm_ops n) + 8)); have T := fun e => paired p K (tm_fib e); tm_fin n (T 1) (kids (L K T) n) p side -/ exact h.good g (sums_paired h.big)
#pace TM.Ready.hot
theorem Ready.cold (h : Ready p u I U) (g : Good p u side (d + 1) L) : Good p u side d (cold p side I U L) := h.good g (sums_padded h.big)

#pace TM.Ready.cold
theorem lift_run (J : TM.Jobs.facts) (F : TM.Trie.facts) (T : TM.Tree.facts) (R : TM.Run.facts) (hp : Big p) (u side : ℕ) :
    Lift (tm_run p u side : ZMod p) (∑ j ∈ range tm_n, term side j u) := by
  rw [run_eqn%]; extract_lets -underBinder -merge r p4 inv M I U X S L
  --> r p4 inv : ℕ;  M I U X S L : ℕ → ℕ
  --> ⊢ Lift (↑((∑ g ∈ range 16, (∑ c ∈ range tm_tasks, if tm_lane c % 16 = g then L (tm_task c * 96) else 0) % p) % p)) (∑ j ∈ range tm_n, term side j ↑u)
  have h : Ready p u I U := by
    have this (o) : tm_g o < 8 := Nat.mod_lt _ (by decide)
    exact ⟨J, F, T, hp, index_of F memo_succ, by simp [Powers, U, this, Nat.mod_eq_of_lt]⟩
  simp only [ZMod.natCast_mod, Nat.cast_sum, ← sum_filter]
  --> ⊢ Lift (∑ x ∈ range 16, ∑ x ∈ range tm_tasks with tm_lane x % 16 = x, ↑(L (tm_task x * 96))) (∑ j ∈ range tm_n, term side j ↑u)
  rw [sum_fiberwise_of_maps_to fun _ _ => mem_range.2 (Nat.mod_lt _ (by decide)), ← T.2.1.1]
  --> ⊢ Lift (∑ i ∈ range tm_tasks, ↑(L (tm_task i * 96))) (∑ j ∈ range (tm_task tm_tasks), term side j ↑u)
  rw [← sub_zero (∑ _ ∈ _, _ : ℝ), show 0 = ∑ j ∈ range (tm_task 0), term side j u by rw [tm_task]; /-> ⊢ 0 = ∑ j ∈ range (if 0 = 0 then 0 else tm_end (tm_task (0 - 1)) 0), term side j ↑u -/ rfl]
  --> ⊢ Lift … (∑ x ∈ range (tm_task tm_tasks), term side x ↑u - ∑ j ∈ range (tm_task 0), term side j ↑u)
  refine Lift.sum (x := fun c => ∑ j ∈ range (tm_task c), term side j u) fun c hc => ?_
  --> c : ℕ;  hc : c < tm_tasks
  --> ⊢ Lift (↑(L (tm_task c * 96))) (∑ j ∈ range (tm_task (c + 1)), term side j ↑u - ∑ j ∈ range (tm_task c), term side j ↑u)
  obtain ⟨a, b⟩ := T.2.1.2 c hc
  --> a : tm_task (c + 1) ≤ tm_n;  b : tm_lcp (tm_task c) = 0
  simp only [show tm_task (c + 1) = tm_end (tm_task c) 0 by rw [tm_task]; rfl] at a ⊢
  --> a : tm_end (tm_task c) 0 ≤ tm_n
  --> ⊢ Lift (↑(L (tm_task c * 96))) (∑ x ∈ range (tm_end (tm_task c) 0), term side x ↑u - ∑ x ∈ range (tm_task c), term side x ↑u)
  have k := (lt_end ..).trans_le a
  --> k : tm_task c < tm_n
  dsimp only [L]; rw [← add_zero (_ * 96)]
  refine (?_ : Good p u side 0 _) X S _ (by simp [X, S]) k b.le (J.1 _ k).1 (fun j _ l => rep_zero J (l.trans_le a) ?_) a
  · repeat with_reducible first | apply h.hot | apply h.cold
    --> ⊢ Good p u side (⋯ + 1 + 1 + 1 + 1 + 1 + 1 + 1 + 1 + 1 + 1 + 1 + 1 + 1 + 1 + 1 + 1 + 1 + 1 + 1 + 1 + 1 + 1 + 1 + 1 + 1 + 1 + 1 + 1 + 1 + 1 + 1 + 1 + 1 + 1 + 1 + 1 + 1 + 1 + 1 + 1 + 1 + 1 + 1 + 1 + 1 + 1 + 1 + 1 + 1 + 1) bottom
    exact fun _ _ k _ a _ b => absurd (R.1 k a) b.not_ge
  --> j : ℕ;  x✝ : tm_task c ≤ j;  l : j < tm_end (tm_task c) 0  ⊢ read p X S (tm_link (tm_op j 0)) [] = 1
  · simp [read, (J.1 j (l.trans_le a)).2.2.2.1, S, pos]

#pace TM.lift_run
end
end TM

end

section -- TM.Norm


/-! An integer polynomial that is nonzero at the real root of the quintic shares a root with it modulo few primes.
The proof counts lattice points, because norms and resultants would drag much of Mathlib through the kernels. -/
namespace TM
open Finset
noncomputable section

def ev (u : ℝ) (v : Fin 5 → ℤ) : ℝ := v 0 + v 1 * u + v 2 * u ^ 2 + v 3 * u ^ 3 + v 4 * u ^ 4
def quintic {R : Type} [CommRing R] (u : R) : R := u ^ 5 - ∑ i ∈ range 5, u ^ i
def shift (v : Fin 5 → ℤ) : Fin 5 → ℤ := ![v 4, v 0 + v 4, v 1 + v 4, v 2 + v 4, v 3 + v 4]

/-- Multiplying by `f` modulo the quintic adds at most `B` bits to the coefficients. -/
def Poly (B : ℕ) (f : ℝ → ℝ) : Prop := ∀ (v : Fin 5 → ℤ) (m : ℕ), (∀ i, |v i| ≤ m) → ∃ w : Fin 5 → ℤ, (∀ i, |w i| ≤ 2 ^ B * m) ∧
  ∀ R : Subring ℝ, ∀ u ∈ R, f u ∈ R ∧ ∃ q ∈ R, ev u w = f u * ev u v + q * quintic u

namespace Poly
variable {A B : ℕ} {f g : ℝ → ℝ}
theorem mono (h : Poly A f) (l : A ≤ B) : Poly B f := fun v m b =>
  (h v m b).imp fun _ => .imp_left fun a i => (a i).trans (by gcongr; /-> ⊢ 1 ≤ 2 -/ decide)
#pace TM.Poly.mono
theorem int {n : ℤ} (B : ℕ) (h : |n| ≤ 2 ^ B) : Poly B fun _ => n := fun v m b =>
  ⟨(n * v ·), fun i => by grw [abs_mul, h, b], fun R u _ => ⟨intCast_mem R n, 0, R.zero_mem, by push_cast [ev]; /-> ⊢ ↑n * ↑(v 0) + ↑n * ↑(v 1) * u + ↑n * ↑(v 2) * u ^ 2 + ↑n * ↑(v 3) * u ^ 3 + ↑n * ↑(v 4) * u ^ 4 = ↑n * (↑(v 0) + ↑(v 1) * u + ↑(v 2) * u ^ 2 + ↑(v 3) * u ^ 3 + ↑(v 4) * u ^ 4) + 0 * quintic u -/ ring⟩⟩
#pace TM.Poly.int
theorem nat {n : ℕ} (B : ℕ) (h : n ≤ 2 ^ B) : Poly B fun _ => n := int (n := n) B (mod_cast h)
#pace TM.Poly.nat
theorem sign (n : ℕ) : Poly 0 fun _ => (-1) ^ n := by simpa using int (n := (-1) ^ n) 0
#pace TM.Poly.sign
theorem one : Poly 0 fun _ => 1 := sign 0
#pace TM.Poly.one
theorem id : Poly 1 fun u => u := fun v m b =>
  ⟨shift v, by simp [Fin.forall_fin_succ, shift, abs_le] at b ⊢; /-> b : (-↑m ≤ v 0 ∧ v 0 ≤ ↑m) ∧ (-↑m ≤ v 1 ∧ v 1 ≤ ↑m) ∧ (-↑m ≤ v 2 ∧ v 2 ≤ ↑m) ∧ (-↑m ≤ v 3 ∧ v 3 ≤ ↑m) ∧ -↑m ≤ v 4 ∧ v 4 ≤ ↑m  ⊢ (-(2 * ↑m) ≤ v 4 ∧ v 4 ≤ 2 * ↑m) ∧ (-(2 * ↑m) ≤ v 0 + v 4 ∧ v 0 + v 4 ≤ 2 * ↑m) ∧ (-(2 * ↑m) ≤ v 1 + v 4 ∧ v 1 + v 4 ≤ 2 * ↑m) ∧ (-(2 * ↑m) ≤ v 2 + v 4 ∧ v 2 + v 4 ≤ 2 * ↑m) ∧ -(2 * ↑m) ≤ v 3 + v 4 ∧ v 3 + v 4 ≤ 2 * ↑m -/ omega,
    fun R u h => ⟨h, _, intCast_mem R (-v 4), by simp [ev, shift, quintic, sum_range_succ]; /-> ⊢ ↑(v 4) + (↑(v 0) + ↑(v 4)) * u + (↑(v 1) + ↑(v 4)) * u ^ 2 + (↑(v 2) + ↑(v 4)) * u ^ 3 + (↑(v 3) + ↑(v 4)) * u ^ 4 = u * (↑(v 0) + ↑(v 1) * u + ↑(v 2) * u ^ 2 + ↑(v 3) * u ^ 3 + ↑(v 4) * u ^ 4) + -(↑(v 4) * (u ^ 5 - (1 + u + u ^ 2 + u ^ 3 + u ^ 4))) -/ ring⟩⟩
#pace TM.Poly.id
theorem mul (h : Poly A f) (k : Poly B g) : Poly (A + B) fun u => f u * g u := fun v m b =>
  let ⟨x, b, c⟩ := k v m b; let ⟨y, b, d⟩ := h x (2 ^ B * m) b
  ⟨y, by rwa [pow_add, mul_assoc], fun R u hu => let ⟨a, q, hq, e⟩ := c R u hu; let ⟨b, r, hr, s⟩ := d R u hu
    ⟨mul_mem b a, _, add_mem (mul_mem b hq) hr, by rw [s, e]; /-> ⊢ f u * (g u * ev u v + q * quintic u) + r * quintic u = (fun u => f u * g u) u * ev u v + (f u * q + r) * quintic u -/ ring⟩⟩
#pace TM.Poly.mul
theorem sum {f : ℕ → ℝ → ℝ} {n : ℕ} (A B : ℕ) (l : n ≤ 2 ^ A) (h : ∀ i < n, Poly B (f i)) :
    Poly (A + B) fun u => ∑ i ∈ range n, f i u := fun v m b => by
  --> ⊢ ∃ w, (∀ (i : Fin 5), |w i| ≤ 2 ^ (A + B) * ↑m) ∧ ∀ (R : Subring ℝ), ∀ u ∈ R, (fun u => ∑ i ∈ range n, f i u) u ∈ R ∧ ∃ q ∈ R, ev u w = (fun u => ∑ i ∈ range n, f i u) u * ev u v + q * quintic u
  choose! w a c q d e using fun i hi => h i (mem_range.1 hi) v m b
  --> w : ℕ → Fin 5 → ℤ;  a : ∀ i ∈ range n, ∀ (i_1 : Fin 5), |w i i_1| ≤ 2 ^ B * ↑m
  --> c : ∀ i ∈ range n, ∀ (R : Subring ℝ), ∀ u ∈ R, f i u ∈ R;  q : ℕ → Subring ℝ → ℝ → ℝ
  --> d : ∀ i ∈ range n, ∀ (R : Subring ℝ), ∀ u ∈ R, q i R u ∈ R
  --> e : ∀ i ∈ range n, ∀ (R : Subring ℝ), ∀ u ∈ R, ev u (w i) = f i u * ev u v + q i R u * quintic u
  refine ⟨fun j => ∑ i ∈ range n, w i j, fun j => ?_, fun R u hu => ⟨sum_mem (c · · R u hu), _, sum_mem (d · · R u hu), ?_⟩⟩
  --> j : Fin 5  ⊢ |(fun j => ∑ i ∈ range n, w i j) j| ≤ 2 ^ (A + B) * ↑m
  · grw [abs_sum_le_sum_abs, sum_le_sum (a · · j), sum_const, card_range, nsmul_eq_mul, l]; /-> ⊢ ↑(2 ^ A) * (2 ^ B * ↑m) ≤ 2 ^ (A + B) * ↑m -/ simp [pow_add, mul_assoc]
  --> R : Subring ℝ;  u : ℝ;  hu : u ∈ R
  --> ⊢ (ev u fun j => ∑ i ∈ range n, w i j) = … + (∑ c ∈ range n, q c R u) * quintic u
  · rw [sum_mul, sum_mul, ← sum_add_distrib, ← sum_congr rfl (e · · R u hu)]; push_cast [ev, sum_add_distrib, sum_mul]; /-> ⊢ ∑ x ∈ range n, ↑(w x 0) + ∑ i ∈ range n, ↑(w i 1) * u + ∑ i ∈ range n, ↑(w i 2) * u ^ 2 + ∑ i ∈ range n, ↑(w i 3) * u ^ 3 + ∑ i ∈ range n, ↑(w i 4) * u ^ 4 = ∑ x ∈ range n, ↑(w x 0) + ∑ x ∈ range n, ↑(w x 1) * u + ∑ x ∈ range n, ↑(w x 2) * u ^ 2 + ∑ x ∈ range n, ↑(w x 3) * u ^ 3 + ∑ x ∈ range n, ↑(w x 4) * u ^ 4 -/ rfl
#pace TM.Poly.sum
theorem add (h : Poly A f) (k : Poly B g) : Poly (max A B + 1) fun u => f u + g u := by
  simpa [sum_range_succ, add_comm 1] using sum (f := (if · = 0 then f else g)) 1 (max A B) le_rfl fun i _ => by
    --> i : ℕ;  x✝ : i < 2 ^ 1  ⊢ Poly (max A B) (if i = 0 then f else g)
    split_ifs; /-> h✝ : i = 0  ⊢ Poly (max A B) f -/ exacts [h.mono (le_max_left ..), k.mono (le_max_right ..)]
#pace TM.Poly.add
theorem sub (h : Poly A f) (k : Poly B g) : Poly (max A B + 1) fun u => f u - g u := by
  simpa [sub_eq_add_neg] using h.add ((sign 1).mul k)
#pace TM.Poly.sub
theorem pow (h : Poly A f) : ∀ n : ℕ, Poly (A * n) fun u => f u ^ n
  | 0 => one
  | n + 1 => (h.pow n).mul h
#pace TM.Poly.pow
theorem two {n : ℕ} (B : ℕ) (h : n ≤ B) : Poly B fun _ => 2 ^ n := ((nat (n := 2) 1 le_rfl).pow n).mono (by omega)
#pace TM.Poly.two
end Poly

def approx : Fin 5 → ℤ := ![1000, 1966, 3865, 7598, 14938]
def fifth : Fin 5 → Fin 5 → ℤ := ![![1, 1, 2, 4, 8], ![1, 2, 3, 6, 12], ![1, 2, 4, 7, 14], ![1, 2, 4, 8, 15], ![1, 2, 4, 8, 16]]
theorem shift_five (v : Fin 5 → ℤ) : ∀ j, shift (shift (shift (shift (shift v)))) j = ∑ i, v i * fifth j i := by
  simp only [Fin.forall_fin_succ, shift, fifth, Fin.sum_univ_five, Matrix.cons_val, Matrix.cons_val_succ, IsEmpty.forall_iff, and_true]
  and_intros <;> ring

#pace TM.shift_five
variable {t : ℝ} (ht : quintic t = 0) (lo : 1.9659 ≤ t) (hi : t ≤ 1.966)
include lo hi

theorem near_approx (i) : |approx i - 1000 * t ^ i.1| ≤ 5 := by
  have p {x y : ℝ} (a : 1.9659 ≤ x) (b : x ≤ y) := mul_le_mul_of_nonneg_left (pow_le_pow_left₀ (a.trans' (by norm_num)) b i) (Nat.ofNat_nonneg 1000)
  --> p : ∀ {x y : ℝ}, 1.9659 ≤ x → x ≤ y → OfNat.ofNat 1000 * x ^ ↑i ≤ OfNat.ofNat 1000 * y ^ ↑i
  refine abs_sub_le_iff.2 (And.imp (sub_le_sub_left (p le_rfl lo) _).trans (sub_le_sub_right (p lo hi) _).trans ?_)
  --> ⊢ ↑(approx i) - OfNat.ofNat 1000 * 1.9659 ^ ↑i ≤ 5 ∧ OfNat.ofNat 1000 * 1.966 ^ ↑i - ↑(approx i) ≤ 5
  clear p; fin_cases i <;> norm_num [approx]

#pace TM.near_approx
theorem fifth_lt {v : Fin 5 → ℤ} {m : ℤ} (h : ev t v = 0) (p : 0 < m) (b : ∀ i, |v i| ≤ m) (j) : |∑ i, v i * fifth j i| < m := by
  have l : ∑ i, (|14938 * fifth j i - fifth j 4 * approx i| + |fifth j 4| * 5) < |14938| := by revert j; /-> ⊢ ∀ (j : Fin 5), ∑ i, (|14938 * fifth j i - fifth j 4 * approx i| + |fifth j 4| * 5) < |14938| -/ decide +kernel
  generalize fifth j = c at l
  --> c : Fin 5 → ℤ;  l : ∑ i, (|14938 * c i - c 4 * approx i| + |c 4| * 5) < |14938|
  --> ⊢ |∑ i, v i * c i| < m
  refine Int.lt_of_mul_lt_mul_right (lt_of_le_of_lt ?_ (Int.mul_lt_mul_of_pos_left l p)) (abs_nonneg _)
  --> ⊢ |∑ i, v i * c i| * |14938| ≤ m * ∑ i, (|14938 * c i - c 4 * approx i| + |c 4| * 5)
  have e : (∑ i, v i * c i : ℝ) * 14938 = ∑ i, v i * (14938 * c i - c 4 * approx i + c 4 * (approx i - 1000 * t ^ i.1)) := by
    simp only [ev, Fin.sum_univ_five, Fin.coe_ofNat_eq_mod, Nat.reduceMod] at h ⊢; /-> h : ↑(v 0) + ↑(v 1) * t + ↑(v 2) * t ^ 2 + ↑(v 3) * t ^ 3 + ↑(v 4) * t ^ 4 = 0  ⊢ (long) -/ linear_combination 1000 * c 4 * h
  rw [← abs_mul, ← Int.cast_le (R := ℝ)]; push_cast [e, mul_sum]
  --> ⊢ |∑ i, ↑(v i) * (14938 * ↑(c i) - ↑(c 4) * ↑(approx i) + ↑(c 4) * (↑(approx i) - 1000 * t ^ ↑i))| ≤ ∑ x, ↑m * (|14938 * ↑(c x) - ↑(c 4) * ↑(approx x)| + |↑(c 4)| * 5)
  refine (abs_sum_le_sum_abs ..).trans (sum_le_sum fun i _ => (abs_mul ..).trans_le (mul_le_mul (mod_cast b i)
    ((abs_add_le ..).trans (add_le_add_right ?_ _)) (abs_nonneg _) (Int.cast_nonneg p.le)))
  --> i : Fin 5;  x✝ : i ∈ univ  ⊢ |↑(c 4) * (↑(approx i) - 1000 * t ^ ↑i)| ≤ |↑(c 4)| * 5
  rw [abs_mul]; /-> ⊢ |↑(c 4)| * |↑(approx i) - 1000 * t ^ ↑i| ≤ |↑(c 4)| * 5 -/ exact mul_le_mul_of_nonneg_left (near_approx lo hi i) (abs_nonneg _)

#pace TM.fifth_lt
include ht

/-- The other roots are inside the unit circle, so `shift` shrinks any relation. -/
theorem ev_eq_zero {v : Fin 5 → ℤ} (h : ev t v = 0) : ∀ i, v i = 0 := by
  obtain ⟨m, b⟩ : ∃ m, ∀ i, (v i).natAbs ≤ m := ⟨_, fun i => le_sup (f := fun i => (v i).natAbs) (mem_univ i)⟩
  induction m generalizing v with
  --> b : ∀ (i : Fin 5), (v i).natAbs ≤ 0
  | zero => simpa using b
  | succ m ih =>
    --> ih : ∀ {v : Fin 5 → ℤ}, ev t v = 0 → (∀ (i : Fin 5), (v i).natAbs ≤ m) → ∀ (i : Fin 5), v i = 0
    --> b : ∀ (i : Fin 5), (v i).natAbs ≤ m + 1
    have s {v} (h : ev t v = 0) : ev t (shift v) = 0 := by
      linear_combination (norm := (simp [ev, shift, quintic, sum_range_succ]; ring)) t * h - v 4 * ht
    have z {v} (h : ∀ i, shift v i = 0) : ∀ i, v i = 0 := by
      have k (a : ℤ) (e : a + v 4 = 0) : a = 0 := by rwa [show v 4 = 0 from h 0, add_zero] at e
      intro i; fin_cases i; /-> ⊢ v ((fun i => i) ⟨0, ⋯⟩) = 0 -/ exacts [k _ (h 1), k _ (h 2), k _ (h 3), k _ (h 4), h 0]
    refine z <| z <| z <| z <| z <| ih (s (s (s (s (s h))))) fun j => ?_
    --> j : Fin 5  ⊢ (shift (shift (shift (shift (shift v)))) j).natAbs ≤ m
    rw [← Int.ofNat_le, Int.natCast_natAbs, ← Int.lt_add_one_iff, shift_five]
    --> ⊢ |∑ i, v i * fifth j i| < ↑m + 1
    exact fifth_lt lo hi h (by omega) (fun i => (Int.natCast_natAbs _).ge.trans (Int.ofNat_le.2 (b i))) j

#pace TM.ev_eq_zero
theorem Poly.few_primes {B : ℕ} {f : ℝ → ℝ} (h : Poly B f) (hf : f t ≠ 0) {S : Finset ℕ}
    (hS : ∀ p ∈ S, p.Prime ∧ 2 ^ 55 ≤ p ∧ ∃ (u : ℕ) (z : ℤ), quintic (u : ZMod p) = 0 ∧ f u = z ∧ (z : ZMod p) = 0) :
    55 * #S ≤ (B + 2) * 5 := by
  set Q := ∏ p ∈ S, p
  have Q0 : 0 < Q := prod_pos (hS · · |>.1.pos)
  choose w b e using fun v : Fin 5 → Fin Q => h (v ·) Q (by simp)
  --> w : (Fin 5 → Fin Q) → Fin 5 → ℤ;  b : ∀ (v : Fin 5 → Fin Q) (i : Fin 5), |w v i| ≤ 2 ^ B * ↑Q
  --> e : ∀ (v : Fin 5 → Fin Q) (R : Subring ℝ), ∀ u ∈ R, f u ∈ R ∧ ∃ q ∈ R, ev u (w v) = (f u * ev u fun x => ↑↑(v x)) + q * quintic u
  have c := card_le_card_of_injOn (s := univ) (t := Fintype.piFinset fun _ => Ico (0 : ℤ) (2 ^ (B + 2) * Q : ℕ))
    (fun (x : Fin Q × _) i => w x.2 i + 2 ^ B * Q + if i = 0 then (x.1 : ℤ) else 0) (fun x _ => Fintype.mem_piFinset.2 fun i => ?_) ?_
  --> c : #univ ≤ #(Fintype.piFinset fun x => Ico 0 ↑(2 ^ (B + 2) * Q))
  · simp only [card_univ, Fintype.card_prod, Fintype.card_fun, Fintype.card_fin, Fintype.card_piFinset_const, Int.card_Ico,
      sub_zero, Int.toNat_natCast, mul_pow] at c
    --> c : Q * Q ^ 5 ≤ (2 ^ (B + 2)) ^ 5 * Q ^ 5
    rw [← Nat.pow_le_pow_iff_right one_lt_two, pow_mul, pow_mul]
    --> ⊢ (2 ^ 55) ^ #S ≤ (2 ^ (B + 2)) ^ 5
    exact (pow_card_le_prod S (·) _ (hS · · |>.2.1)).trans (Nat.le_of_mul_le_mul_right c (pow_pos Q0 5))
  --> x : Fin Q × (Fin 5 → Fin Q);  x✝ : x ∈ ↑univ;  i : Fin 5
  --> ⊢ (fun x i => w x.2 i + 2 ^ B * ↑Q + if i = 0 then ↑↑x.1 else 0) x i ∈ Ico 0 ↑(2 ^ (B + 2) * Q)
  · have := abs_le.1 (b x.2 i); have : (Q : ℤ) ≤ 2 ^ B * Q := mod_cast Nat.le_mul_of_pos_left Q B.two_pow_pos
    rw [mem_Ico, pow_add, mul_right_comm]; push_cast; /-> ⊢ (0 ≤ …) ∧ (w x.2 i + 2 ^ B * ↑Q + if i = 0 then ↑↑x.1 else 0) < 2 ^ B * ↑Q * 4 -/ omega
  --> ⊢ Set.InjOn (fun x i => w x.2 i + 2 ^ B * ↑Q + if i = 0 then ↑↑x.1 else 0) ↑univ
  rintro ⟨r, v⟩ - ⟨s, x⟩ - k
  --> r : Fin Q;  v : Fin 5 → Fin Q;  s : Fin Q;  x : Fin 5 → Fin Q
  --> k : (fun x i => w x.2 i + 2 ^ B * ↑Q + if i = 0 then ↑↑x.1 else 0) (r, v) = (fun x i => w x.2 i + 2 ^ B * ↑Q + if i = 0 then ↑↑x.1 else 0) (s, x)
  --> ⊢ (r, v) = (s, x)
  replace k (u) : ev u (w v) + r = ev u (w x) + s := by
    linear_combination (norm := (simp [ev]; ring)) congrArg (ev u) k
  obtain rfl : r = s := by
    refine Fin.ext (Nat.ModEq.eq_of_lt_of_lt (Nat.modEq_iff_dvd.2 (Int.natCast_dvd.2 ?_)) r.2 s.2)
    --> ⊢ Q ∣ (↑↑s - ↑↑r).natAbs
    refine prod_primes_dvd _ (hS · · |>.1.prime) fun p hp => ?_
    --> p : ℕ;  hp : p ∈ S  ⊢ p ∣ (↑↑s - ↑↑r).natAbs
    obtain ⟨-, -, u, z, hu, hz, z0⟩ := hS p hp
    --> u : ℕ;  z : ℤ;  hu : quintic ↑u = 0;  hz : f ↑u = ↑z;  z0 : ↑z = 0
    have a (v) : ∃ n : ℤ, ev u (w v) = n ∧ (n : ZMod p) = 0 := by
      obtain ⟨-, _, ⟨q, rfl⟩, a⟩ := e v ⊥ u (natCast_mem ..)
      --> q : ℤ;  a : ev (↑u) (w v) = (f ↑u * ev ↑u fun x => ↑↑(v x)) + (Int.castRingHom ℝ) q * quintic ↑u
      refine ⟨z * (v 0 + v 1 * u + v 2 * u ^ 2 + v 3 * u ^ 3 + v 4 * u ^ 4) + q * quintic ↑u, ?_, ?_⟩
      --> ⊢ ev (↑u) (w v) = ↑(z * (↑↑(v 0) + ↑↑(v 1) * ↑u + ↑↑(v 2) * ↑u ^ 2 + ↑↑(v 3) * ↑u ^ 3 + ↑↑(v 4) * ↑u ^ 4) + q * quintic ↑u)
      · rw [a, hz]; /-> ⊢ (↑z * ev ↑u fun x => ↑↑(v x)) + (Int.castRingHom ℝ) q * quintic ↑u = … -/ simp [ev, quintic]
      --> ⊢ ↑(z * (↑↑(v 0) + ↑↑(v 1) * ↑u + ↑↑(v 2) * ↑u ^ 2 + ↑↑(v 3) * ↑u ^ 3 + ↑↑(v 4) * ↑u ^ 4) + q * quintic ↑u) = 0
      · rw [quintic] at hu; push_cast [quintic, hu, z0]; /-> hu : ↑u ^ 5 - ∑ i ∈ range 5, ↑u ^ i = 0  ⊢ 0 * (↑↑(v 0) + ↑↑(v 1) * ↑u + ↑↑(v 2) * ↑u ^ 2 + ↑↑(v 3) * ↑u ^ 3 + ↑↑(v 4) * ↑u ^ 4) + ↑q * 0 = 0 -/ ring
    obtain ⟨n, c, d⟩ := a v; obtain ⟨m, a, b⟩ := a x
    --> n : ℤ;  c : ev (↑u) (w v) = ↑n;  d : ↑n = 0;  m : ℤ;  a : ev (↑u) (w x) = ↑m;  b : ↑m = 0
    rw [← Int.natCast_dvd, ← ZMod.intCast_zmod_eq_zero_iff_dvd, show (s - r : ℤ) = n - m by rify; linarith [k u], Int.cast_sub, d, b, sub_self]
  --> ⊢ (r, v) = (r, x)
  refine congrArg _ (funext fun i => Fin.ext (Int.ofNat_inj.1 (sub_eq_zero.1 ?_)))
  --> i : Fin 5  ⊢ ↑↑(v i) - ↑↑(x i) = 0
  refine ev_eq_zero ht lo hi (v := fun i => v i - x i) (mul_left_cancel₀ hf ?_) i
  --> ⊢ (f t * ev t fun i => ↑↑(v i) - ↑↑(x i)) = f t * 0
  obtain ⟨-, _, -, a⟩ := e v ⊤ t trivial; obtain ⟨-, _, -, b⟩ := e x ⊤ t trivial
  --> a : ev t (w v) = (f t * ev t fun x => ↑↑(v x)) + w✝¹ * quintic t
  --> b : ev t (w x) = (f t * ev t fun x_1 => ↑↑(x x_1)) + w✝ * quintic t
  linear_combination (norm := (push_cast [ev, ht]; ring)) k t - a + b

#pace TM.Poly.few_primes
end
end TM

end

section -- TM.Main





/-! If the test passes with probability above 1e-9, the claimed exact sum is right, and it bounds the sum of logarithms. -/
namespace TM
open Finset Numerics Base Bethe Problem Chance Real
noncomputable section

theorem poly_pf (R A : Finset Site) (σ : Site → ℕ) (m : ℕ) (h : ∀ y, σ y < m) (hm : m + #A ≤ 128) :
    Poly (#(bonds R) + ∑ x ∈ A, (ghosts R x + 8)) fun u => net.pf (mu u R) ker A (bonds R) σ := by
  induction A using Finset.induction generalizing σ m with
  --> hm : m + #∅ ≤ 128
  --> ⊢ Poly (#(bonds R) + ∑ x ∈ ∅, (ghosts R x + 8)) fun u => net.pf (mu u R) ker ∅ (bonds R) σ
  | empty => simpa [Net.pf_empty, ker, prod_ite] using Poly.two _ (card_filter_le (bonds R) _)
  | insert x A hx ih =>
    --> x : Site;  hx : x ∉ A
    --> ih : ∀ (σ : Site → ℕ) (m : ℕ), (∀ (y : Site), σ y < m) → m + #A ≤ 128 → Poly (#(bonds R) + ∑ x ∈ A, (ghosts R x + 8)) fun u => net.pf (mu u R) ker A (bonds R) σ
    --> hm : m + #(insert x A) ≤ 128
    --> ⊢ Poly (#(bonds R) + ∑ x ∈ insert x A, (ghosts R x + 8)) fun u => net.pf (mu u R) ker (insert x A) (bonds R) σ
    rw [card_insert_of_notMem hx] at hm
    --> hm : m + (#A + 1) ≤ 128
    have a (c) : Poly (ghosts R x) (mu · R x c) := by
      unfold mu; split_ifs; /-> h✝ : c = 0  ⊢ Poly (ghosts R x) fun x_1 => x_1 ^ ghosts R x -/ exacts [(Poly.id.pow _).mono (by simp), Poly.one.mono (by simp)]
    have b (c) (hc : c ≤ m) := (a c).mul <| ih (Function.update σ x c) (m + 1)
      (fun y => by have := h y; rw [Function.update_apply]; split_ifs <;> omega) (by omega)
    --> b : ∀ c ≤ m, Poly (ghosts R x + (#(bonds R) + ∑ x ∈ A, (ghosts R x + 8))) fun u => mu u R x c * net.pf (mu u R) ker A (bonds R) (Function.update σ x c)
    simp only [Net.pf_peel (potts (h x).pos) hx h, sum_insert hx]
    --> ⊢ Poly (#(bonds R) + (ghosts R x + 8 + ∑ x ∈ A, (ghosts R x + 8))) fun u => ∑ c ∈ range m, mu u R x c * net.pf (mu u R) ker A (bonds R) (Function.update σ x c) - ↑m * (mu u R x m * net.pf (mu u R) ker A (bonds R) (Function.update σ x m))
    exact ((Poly.sum 7 _ (by omega) fun c hc => b c hc.le).sub ((Poly.nat 7 (by omega)).mul (b m le_rfl))).mono (by omega)

#pace TM.poly_pf
theorem poly_Zi {R : Finset Site} (h : #R < 96) : Poly 1330 (Zi · R) :=
  (poly_pf R R _ 1 (by simp) (by omega)).mono (by have := sum_ghosts R; simp [sum_add_distrib]; /-> this : ∑ x ∈ R, ghosts R x + 2 * #(bonds R) = #R * 6  ⊢ #(bonds R) + (∑ x ∈ R, ghosts R x + #R * 8) ≤ 1330 -/ omega)

#pace TM.poly_Zi
theorem Zi_eq {u : ℝ} (h : u ≠ 0) (R : Finset Site) : Zi u R = 2 ^ #(bonds R) * u ^ (∑ x ∈ R, ghosts R x) * Zg u⁻¹ R := by
  rw [Zg_eq_cint, ← prod_pow_eq_pow_sum]
  --> ⊢ Zi u R = (2 ^ #(bonds R) * ∏ i ∈ R, u ^ ghosts R i) * cint R (fun σ => (∏ x ∈ R, if σ x = 0 then 1 else u⁻¹ ^ ghosts R x) * ∏ e ∈ bonds R, if σ e.1 = σ (tip e) then 1 else 2⁻¹) fun x => 0
  exact net.pf_gauge (μ' := fun x c => if c = 0 then 1 else u⁻¹ ^ ghosts R x) (U' := halfKer) 2 1 (u ^ ghosts R ·)
    (by simp [ker, halfKer]) (by simp [mu, h]) (by simp)

#pace TM.Zi_eq
def root : ℝ := tB⁻¹
theorem root_eq : quintic root = 0 := by
  have : 0 < tB := tB_mem.1.trans_lt' (by norm_num)
  simp only [quintic, root, sum_range_succ, sum_range_zero]; field_simp; /-> ⊢ 1 - tB * (tB * (tB * (tB * (tB * (0 + 1) + 1) + 1) + 1) + 1) = tB ^ 5 * 0 -/ linear_combination -tB_root

#pace TM.root_eq
theorem root_mem : 1 < tm_lo ∧ tm_lo ≤ root ∧ root ≤ tm_hi := by
  have t : 0 < tB := tB_mem.1.trans_lt' (by norm_num)
  rw [root, tm_lo, tm_hi, le_inv_comm₀ (by norm_num) t, inv_le_comm₀ t (by norm_num)]
  --> ⊢ 1 < 1.9659482366454853371899373759344013961513 ∧ tB ≤ 1.9659482366454853371899373759344013961513⁻¹ ∧ 1.9659482366454853371899373759344013961514⁻¹ ≤ tB
  have m {x y : ℝ} (p : 0 ≤ x) (h : x ≤ y) := have k := pow_le_pow_left₀ p h; add_le_add (add_le_add (add_le_add_three (k 5) (k 4) (k 3)) (k 2)) h
  --> m : ∀ {x y : ℝ}, 0 ≤ x → x ≤ y → x ^ 5 + x ^ 4 + x ^ 3 + x ^ 2 + x ≤ y ^ 5 + y ^ 4 + y ^ 3 + y ^ 2 + y
  refine ⟨by norm_num, le_of_not_ge fun h => tB_root.not_gt ?_, le_of_not_ge fun h => tB_root.not_lt ?_⟩
  --> h : 1.9659482366454853371899373759344013961513⁻¹ ≤ tB  ⊢ 1 < tB ^ 5 + tB ^ 4 + tB ^ 3 + tB ^ 2 + tB
  · exact (m (by norm_num) h).trans_lt' (by norm_num)
  --> h : tB ≤ 1.9659482366454853371899373759344013961514⁻¹  ⊢ tB ^ 5 + tB ^ 4 + tB ^ 3 + tB ^ 2 + tB < 1
  · exact (m t.le h).trans_lt (by norm_num)

#pace TM.root_mem
theorem logs : log (1 - sB) = log (2 - 2 / root) ∧ log (1 - sB ^ 2) = log (2 - 2 / root) + log 2 - log root := by
  have t : 0 < tB := tB_mem.1.trans_lt' (by norm_num)
  have s := one_sub_sB_pos
  --> s : 0 < 1 - sB
  rw [show 2 - 2 / root = 1 - sB by rw [root, div_inv_eq_mul, sB]; ring, root, log_inv, sub_neg_eq_add,
    ← log_mul s.ne' two_ne_zero, ← log_mul (by positivity) t.ne', sB]
  --> ⊢ log (1 - (2 * tB - 1)) = log (1 - (2 * tB - 1)) ∧ log (1 - (2 * tB - 1) ^ 2) = log ((1 - (2 * tB - 1)) * 2 * tB)
  exact ⟨rfl, congrArg _ (by ring)⟩

#pace TM.logs
theorem nlZB_eq (R : Finset Site) : 0 < Zi root R ∧ nlZB R = #R * (3 * log root - 2 * log (2 - 2 / root))
    + (∑ x ∈ R, ghosts R x : ℕ) * ((log (2 - 2 / root) + log root) / 2) - log (Zi root R) := by
  have u : 0 < root := by linarith [root_mem.1, root_mem.2.1]
  have := Zg_pos R; have := one_sub_sB_pos; have := one_sub_sB_sq_pos
  --> this✝¹ : 0 < Zg tB R;  this✝ : 0 < 1 - sB;  this : 0 < 1 - sB ^ 2
  have g : ((∑ x ∈ R, ghosts R x : ℕ) + 2 * #(bonds R) : ℝ) = #R * 6 := mod_cast sum_ghosts R
  rw [Zi_eq u.ne', nlZB, ZB, show root⁻¹ = tB from inv_inv _]
  --> ⊢ 0 < (2 ^ #(bonds R) * root ^ ∑ x ∈ R, ghosts R x) * Zg tB R ∧ -log ((1 - sB ^ 2) ^ #(bonds R) / (1 - sB) ^ #R * Zg tB R) = … - log ((2 ^ #(bonds R) * root ^ ∑ x ∈ R, ghosts R x) * Zg tB R)
  refine ⟨by positivity, ?_⟩
  --> ⊢ -log ((1 - sB ^ 2) ^ #(bonds R) / (1 - sB) ^ #R * Zg tB R) = ↑(#R) * (3 * log root - 2 * log (2 - 2 / root)) + ↑(∑ x ∈ R, ghosts R x) * ((log (2 - 2 / root) + log root) / 2) - log ((2 ^ #(bonds R) * root ^ ∑ x ∈ R, ghosts R x) * Zg tB R)
  simp (disch := positivity) only [log_mul, log_div, log_pow, logs]
  --> ⊢ -(↑(#(bonds R)) * (log (2 - 2 / root) + log 2 - log root) - ↑(#R) * log (2 - 2 / root) + log (Zg tB R)) = … - (↑(#(bonds R)) * log 2 + ↑(∑ x ∈ R, ghosts R x) * log root + log (Zg tB R))
  linear_combination (log root - log (2 - 2 / root)) / 2 * g

#pace TM.nlZB_eq
theorem sum_log_le {s : Finset ℕ} {c e : ℕ → ℝ} {M : ℝ} (n : ℕ → ℕ) (hc : ∀ k ∈ s, 1 ≤ c k) (hs : ∑ k ∈ s, c k ≤ 250000000)
    (h : ∑ k ∈ s, c k * ((-1) ^ n k * e k + 16384 * e k ^ 2) ≤ M) (hM : M ≤ 1) :
    ∑ k ∈ s, c k * ((-1) ^ n k * log (1 + e k)) ≤ M := by
  have c0 (k hk) := zero_le_one.trans (hc k hk)
  --> c0 : ∀ k ∈ s, 0 ≤ c k
  have sg (k) := neg_one_pow_eq_or ℝ (n k)
  --> sg : ∀ (k : ℕ), (-1) ^ n k = 1 ∨ (-1) ^ n k = -1
  refine (sum_le_sum fun k hk => mul_le_mul_of_nonneg_left ?_ (c0 k hk)).trans h
  --> k : ℕ;  hk : k ∈ s  ⊢ (-1) ^ n k * log (1 + e k) ≤ (-1) ^ n k * e k + 16384 * e k ^ 2
  have a (k) : 0 ≤ (-1) ^ n k * e k + 16384 * e k ^ 2 + 1 / 65536 := by
    obtain x | x := sg k <;> rw [x]
    --> x : (-1) ^ n k = 1  ⊢ 0 ≤ 1 * e k + 16384 * e k ^ 2 + 1 / 65536
    exacts [by linear_combination 16384 * sq_nonneg (e k + 1 / 32768), by linear_combination 16384 * sq_nonneg (e k - 1 / 32768)]
  have b := (le_mul_of_one_le_left (a k) (hc k hk)).trans (single_le_sum (fun k hk => mul_nonneg (c0 k hk) (a k)) hk)
  --> b : (-1) ^ n k * e k + 16384 * e k ^ 2 + 1 / 65536 ≤ ∑ x ∈ s, c x * ((-1) ^ n x * e x + 16384 * e x ^ 2 + 1 / 65536)
  simp only [mul_add _ _ (1 / 65536 : ℝ), sum_add_distrib, ← sum_mul] at b
  --> b : … ≤ ∑ x ∈ s, c x * ((-1) ^ n x * e x + 16384 * e x ^ 2) + (∑ i ∈ s, c i) * (1 / 65536)
  have l : 1 / 2 < 1 + e k := by obtain x | x := sg k <;> rw [x] at b <;> linarith [sq_nonneg (e k + 1 / 2)]
  have p := one_half_pos.trans l
  --> p : 0 < 1 + e k
  obtain x | x := sg k <;> rw [x]
  --> x : (-1) ^ n k = 1  ⊢ 1 * log (1 + e k) ≤ 1 * e k + 16384 * e k ^ 2
  · linear_combination log_le_sub_one_of_pos p + 16384 * sq_nonneg (e k)
  --> x : (-1) ^ n k = -1  ⊢ -1 * log (1 + e k) ≤ -1 * e k + 16384 * e k ^ 2
  · have : (1 + e k)⁻¹ ≤ 1 - e k + 2 * e k ^ 2 := (inv_le_iff_one_le_mul₀ p).2 (by linear_combination 2 * e k ^ 2 * l.le)
    linear_combination this + one_sub_inv_le_log_of_pos p + 16382 * sq_nonneg (e k)

#pace TM.sum_log_le
def defect (side : ℕ) (u : ℝ) : ℝ := ∑ k ∈ range tm_n, term side k u + tm_poly (2 * side + 1) u - tm_poly (2 * side) u

theorem lift_poly (h u p : ℕ) : Lift (tm_poly_mod h u p : ZMod p) (tm_poly h u) :=
  ⟨∑ n ∈ range 175, tm_exact (175 * h + n) * 2 ^ (n / 5 * 32) * u ^ (n % 5),
    by push_cast [tm_poly_mod, cast_mul, cast_pow]; rfl, by push_cast; /-> ⊢ tm_poly h ↑u = ∑ x ∈ range 175, ↑(tm_exact (175 * h + x)) * 2 ^ (x / 5 * 32) * ↑u ^ (x % 5) -/ rfl⟩

#pace TM.lift_poly
theorem prime_of {p : ℕ} (hp : Big p) (h : ∀ i < 134217728, p % (2 * i + 3) ≠ 0) : p.Prime := by
  have b := mem_Ico.1 hp.1
  --> b : 36028797018963968 ≤ p ∧ p < 72057594037927936
  have o : p % 2 = 1 := by
    have := hp.2; have := Nat.odd_iff.1 (Nat.odd_mul.1 (Nat.odd_iff.2 (by omega : p % 268435456 * tm_inv p % 2 = 1))).1; /-> this✝ : (p % 268435456 * tm_inv p + 1) % 268435456 = 0;  this : p % 268435456 % 2 = 1 -/ omega
  refine Nat.prime_def_le_sqrt.2 ⟨le_trans (by decide) b.1, fun m a l d => ?_⟩
  --> m : ℕ;  a : 2 ≤ m;  l : m ≤ p.sqrt;  d : m ∣ p  ⊢ False
  have : m ≤ 268435456 := Nat.mul_self_le_mul_self_iff.1 ((Nat.le_sqrt.1 l).trans b.2.le)
  have := Nat.odd_iff.1 ((Nat.odd_iff.2 o).of_dvd_nat d)
  --> this : m % 2 = 1
  exact h (m / 2 - 1) (by omega) (by rw [show 2 * (m / 2 - 1) + 3 = m by omega, Nat.mod_eq_zero_of_dvd d])

#pace TM.prime_of
variable (F : Ok) {side : ℕ}
include F

theorem of_check {p : ℕ} (b : p ∈ Ico 36028797018963968 72057594037927936) (h : tm_check p side = 1) : p.Prime ∧ 2 ^ 55 ≤ p ∧ ∃ (u : ℕ) (z : ℤ),
    quintic (u : ZMod p) = 0 ∧ defect side u = z ∧ (z : ZMod p) = 0 := by
  simp only [tm_check, tm_is_root, one_ne_zero.ite_eq_left_iff, ← ZMod.natCast_eq_natCast_iff'] at h
  --> h : (p % 268435456 * tm_inv p + 1) % 268435456 = 0 ∧ (∀ i < 134217728, p % (2 * i + 3) ≠ 0) ∧ ↑(tm_pow 5 (tm_root p) p) = ↑(∑ i ∈ range 5, tm_pow i (tm_root p) p) ∧ ↑(tm_run p (tm_root p) side + tm_poly_mod (2 * side + 1) (tm_root p) p) = ↑(tm_poly_mod (2 * side) (tm_root p) p)
  generalize tm_root p = u at h
  --> u : ℕ
  --> h : … ∧ … ∧ ↑(tm_pow 5 u p) = ↑(∑ i ∈ range 5, tm_pow i u p) ∧ ↑(tm_run p u side + tm_poly_mod (2 * side + 1) u p) = ↑(tm_poly_mod (2 * side) u p)
  obtain ⟨o, d, r, e⟩ := h
  --> o : (p % 268435456 * tm_inv p + 1) % 268435456 = 0;  d : ∀ i < 134217728, p % (2 * i + 3) ≠ 0
  --> r : ↑(tm_pow 5 u p) = ↑(∑ i ∈ range 5, tm_pow i u p)
  --> e : ↑(tm_run p u side + tm_poly_mod (2 * side + 1) u p) = ↑(tm_poly_mod (2 * side) u p)
  obtain ⟨x, hx⟩ := lift_run F.jobs F.trie F.tree F.run ⟨b, o⟩ u side
  --> x : ℤ;  hx : ↑(tm_run p u side) = ↑x ∧ ∑ j ∈ range tm_n, term side j ↑u = ↑x
  choose y hy using (lift_poly · u p)
  --> y : ℕ → ℤ;  hy : ∀ (x : ℕ), ↑(tm_poly_mod x u p) = ↑(y x) ∧ tm_poly x ↑u = ↑(y x)
  exact ⟨prime_of ⟨b, o⟩ d, (mem_Ico.1 b).1, u, x + y (2 * side + 1) - y (2 * side), by simpa only [quintic, sub_eq_zero, Nat.cast_sum, cast_pow] using r,
    by simp only [defect, hx, hy, Int.cast_sub, Int.cast_add],
    by simpa only [hx, hy, sub_eq_zero, Int.cast_sub, Int.cast_add, Nat.cast_add] using e⟩

#pace TM.of_check
theorem poly_defect (hs : side < 2) : Poly 3753 (defect side) := by
  have a (k) (hk : k < tm_n) : Poly 3731 (term side k) := by
    obtain ⟨-, m, e, -, c⟩ := F.num.1.2 k hk
    --> m : tm_man k ≤ 72057594037927936;  e : tm_exp k ≤ 456;  c : tm_coef k ≤ 1073741824
    have z : Poly 1843 (err k) := by
      unfold err
      --> ⊢ Poly 1843 fun u => Zi u (region k) * (↑(tm_man k) * 2 ^ tm_exp k) - 2 ^ 512
      exact (((poly_Zi (R := region k) (card_image_le.trans_lt (by simpa using (F.jobs.1 k hk).2.1))).mul
        ((Poly.nat 56 m).mul (.two _ e))).sub (.two 512 le_rfl)).mono (by omega)
    exact ((((Poly.sign _).mul (.two 512 le_rfl)).add ((Poly.nat (n := 16384) 14 le_rfl).mul z)).mul
      ((Poly.nat 30 ((Nat.div_le_self ..).trans c)).mul z)).mono (by omega)
  have b (h) (l : h < 4) : Poly 1200 (tm_poly h) := .sum 8 1192 (by decide) fun n hn =>
    (((Poly.nat 32 (F.num.2.1 _ (by omega))).mul (.two 1120 (by omega))).mul (Poly.id.pow _)).mono (by omega)
  unfold defect
  --> ⊢ Poly 3753 fun u => ∑ k ∈ range tm_n, term side k u + tm_poly (2 * side + 1) u - tm_poly (2 * side) u
  exact (((Poly.sum 20 _ F.num.1.1 a).add (b (2 * side + 1) (by omega))).sub (b (2 * side) (by omega))).mono (by omega)

#pace TM.poly_defect
theorem defect_eq_zero (hs : side < 2) {Pass : Draw → Prop} (hp : (1 : ℝ) / 10 ^ 9 < law.real {d | Pass d})
    (h : ∀ d, Pass d → tm_test d side = 1) : defect side root = 0 := by
  by_contra n
  --> n : ¬defect side root = 0  ⊢ False
  obtain ⟨S, hS⟩ := Set.Finite.exists_finset (s := {p | p ∈ Ico 36028797018963968 72057594037927936 ∧ tm_check p side = 1}) ((Ico _ _).finite_toSet.subset fun _ h => h.1)
  --> S : Finset ℕ
  --> hS : ∀ (a : ℕ), a ∈ S ↔ a ∈ {p | p ∈ Ico 36028797018963968 72057594037927936 ∧ tm_check p side = 1}
  have c := (poly_defect F hs).few_primes root_eq (root_mem.2.1.trans' (by norm_num [tm_lo])) (root_mem.2.2.trans (by norm_num [tm_hi])) n
    fun p h => ((hS p).1 h).elim (of_check F)
  --> c : 55 * #S ≤ (3753 + 2) * 5
  obtain ⟨T, cT, hT⟩ : ∃ T : Finset ℕ, #T ≤ 272800 ∧ ∀ p ∈ S, ∀ i < 800, (p - 71494644084504577) / 2 - i ∈ T :=
    ⟨image₂ (fun p i => (p - 71494644084504577) / 2 - i) S (range 800), (card_image₂_le ..).trans (by rw [card_range]; /-> ⊢ #S * 800 ≤ 272800 -/ omega),
      fun _ a _ b => mem_image₂_of_mem a (mem_range.2 b)⟩
  simp only [tm_test] at h
  --> h : ∀ (d : Draw), Pass d → tm_check (71494644084504577 + 2 * randint d 0 281474976710656 + 2 * (tm_search 799 (71494644084504577 + 2 * randint d 0 281474976710656) % 800)) side = 1
  generalize e : 281474976710656 = N at h
  --> N : ℕ;  e : 281474976710656 = N
  --> h : ∀ (d : Draw), Pass d → tm_check (71494644084504577 + 2 * randint d 0 N + 2 * (tm_search 799 (71494644084504577 + 2 * randint d 0 N) % 800)) side = 1
  have N0 : 0 < N := by omega
  have m := le_mean_of_passes hp ((Uses.randint (j := 0) N0 (Set.mem_univ _)).map fun r => if r ∈ T then 1 else 0)
    (fun _ => by positivity) one_pos fun d p => by
      --> d : Draw;  p : Pass d  ⊢ 1 ≤ if randint d 0 N ∈ T then 1 else 0
      replace h := h d p; have l := randint_lt d 0 N0
      --> h : tm_check (71494644084504577 + 2 * randint d 0 N + 2 * (tm_search 799 (71494644084504577 + 2 * randint d 0 N) % 800)) side = 1
      --> l : randint d 0 N < N
      generalize tm_search _ _ = i at h
      --> i : ℕ;  h : tm_check (71494644084504577 + 2 * randint d 0 N + 2 * (i % 800)) side = 1
      have := hT _ ((hS _).2 ⟨by clear h; rw [mem_Ico]; omega, h⟩) (i % 800) (Nat.mod_lt _ (by decide))
      --> this : (71494644084504577 + 2 * randint d 0 N + 2 * (i % 800) - 71494644084504577) / 2 - i % 800 ∈ T
      clear h; rw [if_pos (by rwa [add_assoc, Nat.add_sub_cancel_left, ← mul_add, Nat.mul_div_right _ two_pos, Nat.add_sub_cancel] at this)]
  --> m : 1 / 10 ^ 9 < mean fun d => if randint d 0 N ∈ T then 1 else 0
  rw [mean_randint N0 0 fun r => if r ∈ T then 1 else 0, sum_boole, filter_mem_eq_inter] at m
  --> m : 1 / 10 ^ 9 < ↑(#(range N ∩ T)) / ↑N
  grw [inter_subset_right, cT, ← e] at m; /-> m : 1 / 10 ^ 9 < ↑272800 / ↑281474976710656 -/ norm_num at m

#pace TM.defect_eq_zero
theorem log_le (hs : side < 2) (h : defect side root = 0) :
    (-1) ^ side * (∑ k ∈ range tm_n, tm_c k * log (Zi root (region k)) - tm_guess) ≤ tm_excess side := by
  have k (k) (h : k ∈ range tm_n) := F.num.1.2 k (mem_range.1 h)
  --> k : ∀ k ∈ range tm_n, 0 < tm_man k ∧ tm_man k ≤ 72057594037927936 ∧ tm_exp k ≤ 456 ∧ 2 ≤ tm_coef k ∧ tm_coef k ≤ 1073741824
  have le := (F.num.2.2.1.2 side hs).1
  --> le : tm_excess side ≤ 1
  simp only [defect, term, err] at h
  --> h : ∑ k ∈ range tm_n, ((-1) ^ (tm_coef k % 2 + side) * 2 ^ 512 + 16384 * (Zi root (region k) * (↑(tm_man k) * 2 ^ tm_exp k) - 2 ^ 512)) * (↑(tm_coef k / 2) * (Zi root (region k) * (↑(tm_man k) * 2 ^ tm_exp k) - 2 ^ 512)) + tm_poly (2 * side + 1) root - tm_poly (2 * side) root = 0
  rw [tm_excess, show 1024 = 512 * 2 from rfl, pow_mul] at le ⊢; rw [tm_guess]
  --> le : (tm_poly (2 * side) tm_hi - tm_poly (2 * side + 1) tm_lo) / (2 ^ 512) ^ 2 ≤ 1
  --> ⊢ (-1) ^ side * (… - ∑ k ∈ range tm_n, tm_c k * log (2 ^ 512 / (↑(tm_man k) * 2 ^ tm_exp k))) ≤ (tm_poly (2 * side) tm_hi - tm_poly (2 * side + 1) tm_lo) / (2 ^ 512) ^ 2
  generalize 512 = n at h le ⊢
  --> n : ℕ
  --> h : ∑ k ∈ range tm_n, ((-1) ^ (tm_coef k % 2 + side) * 2 ^ n + 16384 * (… - 2 ^ n)) * (↑(tm_coef k / 2) * (… - 2 ^ n)) + tm_poly (2 * side + 1) root - tm_poly (2 * side) root = 0
  --> le : (tm_poly (2 * side) tm_hi - tm_poly (2 * side + 1) tm_lo) / (2 ^ n) ^ 2 ≤ 1
  --> ⊢ (-1) ^ side * (… - ∑ k ∈ range tm_n, tm_c k * log (2 ^ n / (↑(tm_man k) * 2 ^ tm_exp k))) ≤ … / (2 ^ n) ^ 2
  refine le_of_eq_of_le ?_ (sum_log_le (s := range tm_n) (c := fun k => (tm_coef k / 2 : ℕ))
    (e := fun k => Zi root (region k) / (2 ^ n / (tm_man k * 2 ^ tm_exp k)) - 1) (tm_coef · % 2 + side)
    (fun j h => mod_cast Nat.div_pos (k j h).2.2.2.1 two_pos) (mod_cast F.num.2.2.1.1) ?_ le)
  --> ⊢ … = ∑ k ∈ range tm_n, ↑(tm_coef k / 2) * ((-1) ^ (tm_coef k % 2 + side) * log (1 + (Zi root (region k) / (2 ^ n / (↑(tm_man k) * 2 ^ tm_exp k)) - 1)))
  · rw [← sum_sub_distrib, mul_sum]
    --> ⊢ ∑ i ∈ range tm_n, (-1) ^ side * (tm_c i * log (Zi root (region i)) - tm_c i * log (2 ^ n / (↑(tm_man i) * 2 ^ tm_exp i))) = …
    refine sum_congr rfl fun j h => ?_
    --> j : ℕ;  h : j ∈ range tm_n
    --> ⊢ (-1) ^ side * (tm_c j * log (Zi root (region j)) - tm_c j * log (2 ^ n / (↑(tm_man j) * 2 ^ tm_exp j))) = ↑(tm_coef j / 2) * ((-1) ^ (tm_coef j % 2 + side) * log (1 + (Zi root (region j) / (2 ^ n / (↑(tm_man j) * 2 ^ tm_exp j)) - 1)))
    have := (k j h).1
    --> this : 0 < tm_man j
    rw [add_sub_cancel, log_div (nlZB_eq _).1.ne' (by positivity), tm_c]; /-> ⊢ (-1) ^ side * ((-1) ^ (tm_coef j % 2) * ↑(tm_coef j / 2) * log (Zi root (region j)) - (-1) ^ (tm_coef j % 2) * ↑(tm_coef j / 2) * …) = ↑(tm_coef j / 2) * ((-1) ^ (tm_coef j % 2 + side) * (log (Zi root (region j)) - log …)) -/ ring
  --> ⊢ ∑ k ∈ range tm_n, ↑(tm_coef k / 2) * ((-1) ^ (tm_coef k % 2 + side) * (Zi root (region k) / … - 1) + 16384 * (Zi root (region k) / (2 ^ n / (↑(tm_man k) * 2 ^ tm_exp k)) - 1) ^ 2) ≤ …
  · obtain ⟨a, b, c⟩ := root_mem
    --> a : 1 < tm_lo;  b : tm_lo ≤ root;  c : root ≤ tm_hi
    have mono (h) {x y : ℝ} (a : 1 < x) (b : x ≤ y) : tm_poly h x ≤ tm_poly h y := by unfold tm_poly; /-> ⊢ ∑ n ∈ range 175, ↑(tm_exact (175 * h + n)) * 2 ^ (n / 5 * 32) * x ^ (n % 5) ≤ ∑ n ∈ range 175, ↑(tm_exact (175 * h + n)) * 2 ^ (n / 5 * 32) * y ^ (n % 5) -/ gcongr
    grw [mono _ a b, ← mono _ (a.trans_le b) c, ← sub_eq_zero.1 h, add_sub_cancel_right, sum_div]
    --> ⊢ … ≤ ∑ i ∈ range tm_n, ((-1) ^ (tm_coef i % 2 + side) * 2 ^ n + 16384 * (Zi root (region i) * (↑(tm_man i) * 2 ^ tm_exp i) - 2 ^ n)) * (↑(tm_coef i / 2) * (Zi root (region i) * (↑(tm_man i) * 2 ^ tm_exp i) - 2 ^ n)) / (2 ^ n) ^ 2
    exact (sum_congr rfl fun j _ => by rw [div_div_eq_mul_div]; field_simp).le

#pace TM.log_le
theorem bound (hs : side < 2) {Pass : Draw → Prop} (hp : (1 : ℝ) / 10 ^ 9 < law.real {d | Pass d})
    (h : ∀ d, Pass d → tm_test d side = 1) :
    (-1) ^ side * (3 * log 2 - f0 - ∑ j ∈ range tm_n, tm_c j * nlZB (region j)) ≤ tm_bound side := by
  have l := log_le F hs (defect_eq_zero F hs hp h)
  --> l : (-1) ^ side * (∑ k ∈ range tm_n, tm_c k * log (Zi root (region k)) - tm_guess) ≤ tm_excess side
  have e : ∑ j ∈ range tm_n, tm_c j * nlZB (region j) = tm_volume * (3 * log root - 2 * log (2 - 2 / root))
      + tm_surface * ((log (2 - 2 / root) + log root) / 2) - ∑ k ∈ range tm_n, tm_c k * log (Zi root (region k)) := by
    rw [tm_volume, tm_surface, sum_mul, sum_mul, ← sum_add_distrib, ← sum_sub_distrib]
    --> ⊢ … = ∑ x ∈ range tm_n, (tm_c x * ↑(tm_len x) * … + tm_c x * ↑(∑ d ∈ range (tm_len x), tm_g (tm_op x d)) * … - tm_c x * log (Zi root (region x)))
    refine sum_congr rfl fun k hk => ?_
    --> k : ℕ;  hk : k ∈ range tm_n
    --> ⊢ tm_c k * nlZB (region k) = tm_c k * ↑(tm_len k) * … + tm_c k * ↑(∑ d ∈ range (tm_len k), tm_g (tm_op k d)) * … - tm_c k * log (Zi root (region k))
    rw [mem_range] at hk; have i := pt_injOn F.jobs hk
    --> hk : k < tm_n;  i : Set.InjOn (fun i => pt (k * 96 + i)) ↑(range (tm_len k))
    rw [(nlZB_eq _).2, show #(region k) = _ from card_image_of_injOn i, card_range,
      show ∑ x ∈ region k, ghosts (region k) x = _ from sum_image i,
      sum_congr rfl fun d hd => ghosts_pt F.jobs hk (mem_range.1 hd) rfl]
    --> ⊢ tm_c k * (↑(tm_len k) * … + ↑(∑ d ∈ range (tm_len k), tm_g (tm_ops (k * 96 + d))) * … - log (Zi root (region k))) = tm_c k * ↑(tm_len k) * (3 * log root - 2 * log (2 - 2 / root)) + tm_c k * ↑(∑ d ∈ range (tm_len k), tm_g (tm_op k d)) * ((log (2 - 2 / root) + log root) / 2) - tm_c k * log (Zi root (region k))
    unfold tm_op; /-> ⊢ … = … + tm_c k * ↑(∑ d ∈ range (tm_len k), tm_g (tm_ops (k * 96 + d))) * … - tm_c k * log (Zi root (region k)) -/ ring
  have m (a : ℝ) {x y z : ℝ} (p : 0 < x) (b : x ≤ y) (c : y ≤ z) : a * log y ≤ max (a * log x) (a * log z) :=
    le_max_iff.2 <| (le_total a 0).imp (mul_le_mul_of_nonpos_left (log_le_log p b))
      (mul_le_mul_of_nonneg_left (log_le_log (p.trans_le b) c))
  obtain ⟨a, b, c⟩ := root_mem
  --> a : 1 < tm_lo;  b : tm_lo ≤ root;  c : root ≤ tm_hi
  have := a.trans_le b
  --> this : 1 < root
  simp only [tm_bound]
  --> ⊢ … ≤ (-1) ^ side * tm_guess + tm_excess side + max ((-1) ^ side * (2 * (tm_volume - 1) - tm_surface / 2) * log (2 - 2 / tm_lo)) ((-1) ^ side * (2 * (tm_volume - 1) - tm_surface / 2) * log (2 - 2 / tm_hi)) + max ((-1) ^ side * (3 * (1 - tm_volume) - tm_surface / 2) * log tm_lo) ((-1) ^ side * (3 * (1 - tm_volume) - tm_surface / 2) * log tm_hi)
  grw [← m _ (one_pos.trans a) b c, ← m _ (y := 2 - 2 / root) (z := 2 - 2 / tm_hi) (sub_pos.2 (div_lt_self two_pos a)) (by gcongr) (by gcongr),
    e, f0, logs.1, logs.2]
  --> ⊢ (-1) ^ side * (3 * log 2 - (3 * (log (2 - 2 / root) + log 2 - log root) - log (2 - 2 / root)) - (tm_volume * (3 * log root - 2 * log (2 - 2 / root)) + tm_surface * ((log (2 - 2 / root) + log root) / 2) - ∑ k ∈ range tm_n, tm_c k * log (Zi root (region k)))) ≤ … + … * log (2 - 2 / root) + … * log root
  linear_combination l

#pace TM.bound
end
end TM

end

section -- Flm.Key



/-! Hulls, their symmetries, `cov`, and how to evaluate it with `fl_start`, `fl_put` and `fl_cov`. -/
namespace Flm
open Finset Base Problem Numerics
open scoped Pointwise
noncomputable section

section
variable {b n u : ℕ} {w : ℕ → ℕ}
theorem sum_digits_lt (h : ∀ d < n, w d < b) : ∑ d ∈ range n, w d * b ^ d < b ^ n := by
  induction n with
  --> h : ∀ d < 0, w d < b  ⊢ ∑ d ∈ range 0, w d * b ^ d < b ^ 0
  | zero => exact Nat.one_pos
  | succ n ih =>
    --> ih : (∀ d < n, w d < b) → ∑ d ∈ range n, w d * b ^ d < b ^ n;  h : ∀ d < n + 1, w d < b
    --> ⊢ ∑ d ∈ range (n + 1), w d * b ^ d < b ^ (n + 1)
    rw [Nat.forall_lt_succ_right] at h
    --> h : (∀ m < n, w m < b) ∧ w n < b
    rw [sum_range_succ_comm, Nat.pow_succ']
    --> ⊢ w n * b ^ n + ∑ x ∈ range n, w x * b ^ x < b * b ^ n
    exact (Nat.add_lt_add_left (ih h.1) _).trans_le ((Nat.succ_mul ..).ge.trans (Nat.mul_le_mul_right _ h.2))

#pace Flm.sum_digits_lt
theorem digit_sum (h : ∀ d < n, w d < b) (hu : u < n) : (∑ d ∈ range n, w d * b ^ d) / b ^ u % b = w u := by
  induction n generalizing u w with
  --> h : ∀ d < 0, w d < b;  hu : u < 0  ⊢ (∑ d ∈ range 0, w d * b ^ d) / b ^ u % b = w u
  | zero => omega
  | succ n ih =>
    --> ih : ∀ {u : ℕ} {w : ℕ → ℕ}, (∀ d < n, w d < b) → u < n → (∑ d ∈ range n, w d * b ^ d) / b ^ u % b = w u
    --> h : ∀ d < n + 1, w d < b;  hu : u < n + 1  ⊢ (∑ d ∈ range (n + 1), w d * b ^ d) / b ^ u % b = w u
    have z := h 0 n.succ_pos
    --> z : w 0 < b
    simp only [sum_range_succ', pow_succ, ← mul_assoc, ← sum_mul, pow_zero, mul_one]
    --> ⊢ ((∑ i ∈ range n, w (i + 1) * b ^ i) * b + w 0) / b ^ u % b = w u
    obtain _ | u := u
    --> hu : 0 < n + 1  ⊢ ((∑ i ∈ range n, w (i + 1) * b ^ i) * b + w 0) / b ^ 0 % b = w 0
    · rw [Nat.pow_zero, Nat.div_one, Nat.mul_add_mod_of_lt z]
    --> hu : u + 1 < n + 1  ⊢ ((∑ i ∈ range n, w (i + 1) * b ^ i) * b + w 0) / b ^ (u + 1) % b = w (u + 1)
    · rw [pow_succ', ← Nat.div_div_eq_div_mul, add_comm, Nat.add_mul_div_right _ _ (Nat.zero_lt_of_lt z), Nat.div_eq_of_lt z,
        zero_add, ih (fun d l => h _ (Nat.succ_lt_succ l)) (Nat.lt_of_succ_lt_succ hu)]

#pace Flm.digit_sum
theorem digits_ext {k l : ℕ} (h : ∀ d < n, k / b ^ d % b = l / b ^ d % b) : k % b ^ n = l % b ^ n := by
  induction n with
  --> h : ∀ d < 0, k / b ^ d % b = l / b ^ d % b  ⊢ k % b ^ 0 = l % b ^ 0
  | zero => simp [Nat.mod_one]
  --> ih : (∀ d < n, k / b ^ d % b = l / b ^ d % b) → k % b ^ n = l % b ^ n
  --> h : ∀ d < n + 1, k / b ^ d % b = l / b ^ d % b  ⊢ k % b ^ (n + 1) = l % b ^ (n + 1)
  | succ n ih => rw [Nat.mod_pow_succ, Nat.mod_pow_succ, h n n.lt_succ_self, ih fun d l => h d (Nat.lt_succ_of_lt l)]
#pace Flm.digits_ext
end

variable {f g k o : ℕ} {h h' : ℕ → ℤ} {x y : Site} {B : Finset Site} {n : Fin 3 → ℕ}

def fp (g f : ℕ) : ℕ := fl_fp (18 * g + f)

theorem forall_lt18 {P : ℕ → Prop} : (∀ f < 18, P f) ↔ P 0 ∧ P 1 ∧ P 2 ∧ P 3 ∧ P 4 ∧ P 5 ∧ P 6 ∧ P 7 ∧ P 8 ∧ P 9
    ∧ P 10 ∧ P 11 ∧ P 12 ∧ P 13 ∧ P 14 ∧ P 15 ∧ P 16 ∧ P 17 := by
  simp only [Nat.forall_lt_succ_right, Nat.not_lt_zero, false_imp_iff, implies_true, true_and, and_assoc]

#pace Flm.forall_lt18
theorem dot_eq (x : Site) : dot 0 x = -x 1 - x 2 ∧ dot 1 x = x 1 - x 2 ∧ dot 2 x = x 2 - x 1 ∧ dot 3 x = x 1 + x 2
    ∧ dot 4 x = -x 0 - x 2 ∧ dot 5 x = x 2 - x 0 ∧ dot 6 x = x 0 - x 2 ∧ dot 7 x = x 0 + x 2
    ∧ dot 8 x = -x 0 - x 1 ∧ dot 9 x = x 0 - x 1 ∧ dot 10 x = x 1 - x 0 ∧ dot 11 x = x 0 + x 1
    ∧ dot 12 x = -x 0 ∧ dot 13 x = x 0 ∧ dot 14 x = -x 1 ∧ dot 15 x = x 1 ∧ dot 16 x = -x 2 ∧ dot 17 x = x 2 := by
  have this (f) : dot f x = (fl_d f 0 - 1) * x 0 + (fl_d f 1 - 1) * x 1 + (fl_d f 2 - 1) * x 2 := Fin.sum_univ_three _
  simp only [this, fl_d, fl_p, fl_q, seval, Nat.cast_ofNat, Int.natCast_zero, Int.natCast_one, Int.zero_mul, Int.one_mul, Int.neg_mul,
    Int.zero_add, Int.add_zero, ← Int.sub_eq_add_neg]
  --> ⊢ 0 - x 1 - x 2 = -x 1 - x 2 ∧ True ∧ 0 - x 1 + x 2 = x 2 - x 1 ∧ True ∧ True ∧ -x 0 + x 2 = x 2 - x 0 ∧ True ∧ True ∧ True ∧ True ∧ -x 0 + x 1 = x 1 - x 0 ∧ True ∧ True ∧ True ∧ 0 - x 1 = -x 1 ∧ True ∧ 0 - x 2 = -x 2 ∧ True
  simp only [Int.zero_sub, neg_add_eq_sub, and_self]

#pace Flm.dot_eq
theorem pq_mem : ∀ f < 18, 12 ≤ fl_p f ∧ fl_p f < 18 ∧ 12 ≤ fl_q f ∧ fl_q f < 18 := by decide +kernel
#pace Flm.pq_mem
theorem face_cases : ∀ f < 18, 12 ≤ f → ∃ i : Fin 3, f = 12 + 2 * i.1 ∨ f = 13 + 2 * i := by decide +kernel
#pace Flm.face_cases
theorem dot_face (x : Site) : ∀ i : Fin 3, dot (12 + 2 * i) x = -x i ∧ dot (13 + 2 * i) x = x i := by
  simp only [forall_fin3, and_assoc]; /-> ⊢ dot (12 + 2 * ↑0) x = -x 0 ∧ dot (13 + 2 * ↑0) x = x 0 ∧ dot (12 + 2 * ↑1) x = -x 1 ∧ dot (13 + 2 * ↑1) x = x 1 ∧ dot (12 + 2 * ↑2) x = -x 2 ∧ dot (13 + 2 * ↑2) x = x 2 -/ exact (dot_eq x).2.2.2.2.2.2.2.2.2.2.2.2
#pace Flm.dot_face
theorem wid_faces (h) : ∀ i : Fin 3, wid h (12 + 2 * i) = h (12 + 2 * i) + h (13 + 2 * i) ∧ wid h (13 + 2 * i) = wid h (12 + 2 * i) := by
  refine forall_fin3.2 ⟨?_, ?_, ?_⟩ <;> exact ⟨Int.sub_zero _, congrArg (· - 0) (Int.add_comm _ _)⟩
#pace Flm.wid_faces
theorem dot_add : dot f (x + y) = dot f x + dot f y := by simp only [dot, Pi.add_apply, Int.mul_add, sum_add_distrib]
#pace Flm.dot_add
theorem wid_dot (x : Site) : ∀ f < 18, wid (dot · x) f = 0 := by
  rw [forall_lt18]; simp only [wid, fl_p, fl_q, seval, dot_eq]; omega
#pace Flm.wid_dot
theorem wid_add : wid (fun f => h f + h' f) f = wid h f + wid h' f := by unfold wid; /-> ⊢ ((fun f => h f + h' f) (fl_p f) + (fun f => h f + h' f) (fl_q f) - if f < 12 then (fun f => h f + h' f) f else 0) = (h (fl_p f) + h (fl_q f) - if f < 12 then h f else 0) + (h' (fl_p f) + h' (fl_q f) - if f < 12 then h' f else 0) -/ split_ifs <;> ring
#pace Flm.wid_add
theorem wid_congr (e : ∀ f < 18, h f = h' f) (l : f < 18) : wid h f = wid h' f := by
  rw [wid, wid, e f l, e _ (pq_mem f l).2.1, e _ (pq_mem f l).2.2.2]

#pace Flm.wid_congr
theorem exists_shift (e : ∀ f < 18, wid h f = wid h' f) : ∃ t, ∀ f < 18, h' f = h f + dot f t := by
  obtain ⟨t, k⟩ : ∃ t, ∀ f < 18, 12 ≤ f → h' f = h f + dot f t := by
    refine ⟨fun i => h' (13 + 2 * i) - h (13 + 2 * i), fun f l u => ?_⟩
    --> f : ℕ;  l : f < 18;  u : 12 ≤ f  ⊢ h' f = h f + dot f fun i => h' (13 + 2 * ↑i) - h (13 + 2 * ↑i)
    obtain ⟨i, rfl | rfl⟩ := face_cases f l u
    --> i : Fin 3;  l : 12 + 2 * ↑i < 18;  u : 12 ≤ 12 + 2 * ↑i
    --> ⊢ h' (12 + 2 * ↑i) = h (12 + 2 * ↑i) + dot (12 + 2 * ↑i) fun i => h' (13 + 2 * ↑i) - h (13 + 2 * ↑i)
    · have := e _ l; simp only [wid_faces, dot_face] at this ⊢; clear l u; /-> this : h (12 + 2 * ↑i) + h (13 + 2 * ↑i) = h' (12 + 2 * ↑i) + h' (13 + 2 * ↑i)  ⊢ h' (12 + 2 * ↑i) = h (12 + 2 * ↑i) + -(h' (13 + 2 * ↑i) - h (13 + 2 * ↑i)) -/ omega
    --> i : Fin 3;  l : 13 + 2 * ↑i < 18;  u : 12 ≤ 13 + 2 * ↑i
    --> ⊢ h' (13 + 2 * ↑i) = h (13 + 2 * ↑i) + dot (13 + 2 * ↑i) fun i => h' (13 + 2 * ↑i) - h (13 + 2 * ↑i)
    · rw [(dot_face _ i).2, add_sub_cancel]
  refine ⟨t, fun f l => (f.lt_or_ge 12).elim (fun c => ?_) (k f l)⟩
  --> f : ℕ;  l : f < 18;  c : f < 12
  obtain ⟨p, p', q, q'⟩ := pq_mem f l
  --> p : 12 ≤ fl_p f;  p' : fl_p f < 18;  q : 12 ≤ fl_q f;  q' : fl_q f < 18
  have a := e f l; have b := wid_dot t f l
  --> a : wid h f = wid h' f;  b : wid (fun x => dot x t) f = 0
  simp only [wid, if_pos c, k _ p' p, k _ q' q] at a b; /-> a : h (fl_p f) + h (fl_q f) - h f = h (fl_p f) + dot (fl_p f) t + (h (fl_q f) + dot (fl_q f) t) - h' f;  b : dot (fl_p f) t + dot (fl_q f) t - dot f t = 0 -/ linear_combination b + a

#pace Flm.exists_shift
theorem le_hull (m : x ∈ B) (f) : dot f x ≤ hull B f := by rw [hull, dif_pos ⟨x, m⟩]; /-> ⊢ dot f x ≤ B.sup' ⋯ (dot f) -/ exact le_sup' _ m
#pace Flm.le_hull
theorem exists_hull (n : B.Nonempty) (f) : ∃ x ∈ B, hull B f = dot f x := by
  rw [hull, dif_pos n]; /-> ⊢ ∃ x ∈ B, B.sup' n (dot f) = dot f x -/ exact exists_mem_eq_sup' _ _
#pace Flm.exists_hull
theorem hull_image (n : B.Nonempty) {m : Site → Site} {c : ℤ} (e : ∀ x, dot g (m x) = dot f x + c) :
    hull (B.image m) g = hull B f + c := by
  simp [hull, n, e, sup'_add]

#pace Flm.hull_image
theorem hull_face (n : B.Nonempty) (i : Fin 3) : hull B (12 + 2 * i) = -lo B i ∧ hull B (13 + 2 * i) = hi B i := by
  obtain ⟨a, ha, p⟩ := exists_hull n (12 + 2 * i); obtain ⟨b, hb, q⟩ := exists_hull n (13 + 2 * i)
  --> a : Site;  ha : a ∈ B;  p : hull B (12 + 2 * ↑i) = dot (12 + 2 * ↑i) a;  b : Site;  hb : b ∈ B
  --> q : hull B (13 + 2 * ↑i) = dot (13 + 2 * ↑i) b
  obtain ⟨c, hc, r⟩ := exists_lo n i; obtain ⟨d, hd, s⟩ := exists_hi n i
  --> c : Site;  hc : c ∈ B;  r : lo B i = c i;  d : Site;  hd : d ∈ B;  s : hi B i = d i
  have u := le_hull hc (12 + 2 * i); have v := le_hull hd (13 + 2 * i)
  --> u : dot (12 + 2 * ↑i) c ≤ hull B (12 + 2 * ↑i);  v : dot (13 + 2 * ↑i) d ≤ hull B (13 + 2 * ↑i)
  simp only [dot_face, ← r, ← s] at p q u v
  --> p : hull B (12 + 2 * ↑i) = -a i;  q : hull B (13 + 2 * ↑i) = b i;  u : -lo B i ≤ hull B (12 + 2 * ↑i)
  --> v : hi B i ≤ hull B (13 + 2 * ↑i)
  exact ⟨(p.trans_le (Int.neg_le_neg (lo_le ha i))).antisymm u, (q.trans_le (le_hi hb i)).antisymm v⟩

#pace Flm.hull_face
theorem wid_face (n : B.Nonempty) (i : Fin 3) : wid (hull B) (12 + 2 * i) = span B i ∧ wid (hull B) (13 + 2 * i) = span B i := by
  simp only [wid_faces, hull_face n, cast_span n, neg_add_eq_sub, and_self]

#pace Flm.wid_face
theorem kd_lt (k f) : fl_kd k f < 16 := Nat.mod_lt _ (by decide)
#pace Flm.kd_lt
theorem kd_face (k) : ∀ i : Fin 3, fl_kd k (13 + 2 * i) = fl_kd k (12 + 2 * i) :=
  fun i => congrArg (k / · % 16) (by decide +kernel +revert)
#pace Flm.kd_face
theorem key_ext {l : ℕ} (hk : k < 2 ^ 60) (hl : l < 2 ^ 60) (e : ∀ f < 18, fl_kd k f = fl_kd l f) : k = l := by
  have u : ∀ d < 15, d + (d - 12) < 18 ∧ fl_unit (d + (d - 12)) = 16 ^ d := by decide +kernel
  rw [← Nat.mod_eq_of_lt hk, ← Nat.mod_eq_of_lt hl, show 2 ^ 60 = 16 ^ 15 from rfl]
  --> ⊢ k % 16 ^ 15 = l % 16 ^ 15
  exact digits_ext fun d m => (u d m).2 ▸ e _ (u d m).1

#pace Flm.key_ext
theorem cov_shift (t : Site) : cov (t +ᵥ B) ↔ cov B := by
  obtain rfl | n := B.eq_empty_or_nonempty
  --> ⊢ cov (t +ᵥ ∅) ↔ cov ∅
  · simp
  --> n : B.Nonempty
  have : hull (t +ᵥ B) = fun f => hull B f + dot f t := funext fun f => hull_image n fun x => dot_add.trans (add_comm _ _)
  exact exists_congr fun o => and_congr_right' (forall₂_congr fun f l => by rw [this, wid_add, wid_dot t f l, Int.add_zero])

#pace Flm.cov_shift
def Codes (g : ℕ) (σ : Equiv.Perm (Fin 3)) (ε : Fin 3 → ℤˣ) : Prop :=
  ∀ i : Fin 3, (g / 8 + (g / 24 + 1) * i) % 3 = σ i ∧ ε i = if g / 2 ^ i.1 % 2 = 0 then 1 else -1
theorem exists_sym : ∀ g < 48, ∃ σ ε, Codes g σ ε := fun g l => by
  --> ⊢ ∃ σ ε, Codes g σ ε
  have : ∀ q < 6, Function.Injective fun i : Fin 3 => Fin.ofNat 3 (q + (q / 3 + 1) * i) := by decide +kernel
  replace := this (g / 8) (Nat.div_lt_of_lt_mul l)
  --> this : Function.Injective fun i => Fin.ofNat 3 (g / 8 + (g / 8 / 3 + 1) * ↑i)
  rw [Nat.div_div_eq_div_mul] at this
  --> this : Function.Injective fun i => Fin.ofNat 3 (g / 8 + (g / (8 * 3) + 1) * ↑i)
  exact ⟨.ofBijective _ this.bijective_of_finite, _, fun i => ⟨(Fin.val_ofNat ..).symm, rfl⟩⟩
#pace Flm.exists_sym
theorem exists_code : ∀ σ ε, ∃ g < 48, Codes g σ ε := fun σ ε => by
  --> ⊢ ∃ g < 48, Codes g σ ε
  have a : ∀ a b c : Fin 3, a ≠ b ∧ a ≠ c ∧ b ≠ c → ∃ q < 6, ∀ i : Fin 3, (q + (q / 3 + 1) * i.1) % 3 = ![a, b, c] i := by decide +kernel
  obtain ⟨q, l, a⟩ := a (σ 0) (σ 1) (σ 2) (by simp only [σ.injective.ne_iff]; /-> ⊢ 0 ≠ 1 ∧ 0 ≠ 2 ∧ 1 ≠ 2 -/ decide)
  --> q : ℕ;  l : q < 6;  a : ∀ (i : Fin 3), (q + (q / 3 + 1) * ↑i) % 3 = ↑(![σ 0, σ 1, σ 2] i)
  have b (d) (_ : d < 3) : (if ε (Fin.ofNat 3 d) = 1 then 0 else 1) < 2 := by split_ifs <;> decide
  obtain ⟨r, m, b⟩ : ∃ r < 8, ∀ i : Fin 3, r / 2 ^ i.1 % 2 = if ε (Fin.ofNat 3 i) = 1 then 0 else 1 :=
    ⟨_, sum_digits_lt b, fun i => digit_sum b i.2⟩
  refine ⟨8 * q + r, by omega, fun i => ⟨?_, ?_⟩⟩
  --> i : Fin 3  ⊢ ((8 * q + r) / 8 + ((8 * q + r) / 24 + 1) * ↑i) % 3 = ↑(σ i)
  · rw [← Nat.div_div_eq_div_mul _ 8 3, Nat.mul_add_div (by decide), Nat.div_eq_of_lt m, Nat.add_zero, a]
    --> ⊢ ↑(![σ 0, σ 1, σ 2] i) = ↑(σ i)
    revert i; /-> ⊢ ∀ (i : Fin 3), ↑(![σ 0, σ 1, σ 2] i) = ↑(σ i) -/ exact forall_fin3.2 ⟨rfl, rfl, rfl⟩
  --> i : Fin 3  ⊢ ε i = if (8 * q + r) / 2 ^ ↑i % 2 = 0 then 1 else -1
  · have e : ∀ i : Fin 3, 8 = 2 ^ i.1 * (2 * 2 ^ (2 - i.1)) := by decide
    rw [e i, Nat.mul_assoc, Nat.mul_add_div (Nat.two_pow_pos _), Nat.mul_assoc, Nat.mul_add_mod, b, Fin.ofNat_val_eq_self]
    --> ⊢ ε i = if (if ε i = 1 then 0 else 1) = 0 then 1 else -1
    obtain e | e := Int.units_eq_one_or (ε i) <;> rw [e] <;> rfl

#pace Flm.exists_code
section
variable (F : Flm.Cov.facts)
include F

theorem fp_lt (hg : g < 48) (l : f < 18) : fp g f < 18 := (F.1 g hg f l).2.1
#pace Flm.fp_lt
theorem inv_lt (hg : g < 48) : fl_inv g < 48 := (F.1 g hg 0 (by decide)).1
#pace Flm.inv_lt
theorem fp_inv (hg : g < 48) (l : f < 18) : fp g (fp (fl_inv g) f) = f := (F.1 g hg f l).2.2.2.1
#pace Flm.fp_inv
theorem wid_fp (hg : g < 48) (l : f < 18) : wid (fun f => h (fp g f)) f = wid h (fp g f) := by
  obtain ⟨-, -, d, -, -, e, -⟩ := F.1 g hg f l
  --> d : fl_fp (18 * g + f) / 12 = f / 12
  --> e : fl_p (fl_fp (18 * g + f)) = fl_fp (18 * g + fl_p f) ∧ fl_q (fl_fp (18 * g + f)) = fl_fp (18 * g + fl_q f) ∨ fl_p (fl_fp (18 * g + f)) = fl_fp (18 * g + fl_q f) ∧ fl_q (fl_fp (18 * g + f)) = fl_fp (18 * g + fl_p f)
  have : fl_fp (18 * g + f) < 12 ↔ f < 12 := by simp only [← Nat.div_eq_zero_iff_lt (by decide : 0 < 12), d]
  obtain e | e := e <;> simp only [wid, fp, e, this]
  --> e : fl_p (fl_fp (18 * g + f)) = fl_fp (18 * g + fl_q f) ∧ fl_q (fl_fp (18 * g + f)) = fl_fp (18 * g + fl_p f)
  --> ⊢ (h (fl_fp (18 * g + fl_p f)) + h (fl_fp (18 * g + fl_q f)) - if f < 12 then h (fl_fp (18 * g + f)) else 0) = h (fl_fp (18 * g + fl_q f)) + h (fl_fp (18 * g + fl_p f)) - if f < 12 then h (fl_fp (18 * g + f)) else 0
  rw [add_comm]

#pace Flm.wid_fp
theorem dot_fp (hg : g < 48) (l : f < 18) {σ ε} (c : Codes g σ ε) (x) : dot (fp g f) (symIso σ ε x) = dot f x := by
  refine sum_equiv σ (by simp) fun i _ => ?_
  --> i : Fin 3;  x✝ : i ∈ univ
  --> ⊢ (↑(fl_d (fp g f) ↑i) - 1) * (symIso σ ε) x i = (↑(fl_d f ↑(σ i)) - 1) * x (σ i)
  have : fl_d f (σ i) ≤ 2 := by
    have this (n : ℕ) : n % 2 * 2 ≤ 2 := Nat.mul_le_mul_right 2 (Nat.le_of_lt_succ (Nat.mod_lt n Nat.two_pos))
    unfold fl_d; split_ifs; /-> h✝ : fl_p f / 2 = ↑(σ i) + 6  ⊢ fl_p f % 2 * 2 ≤ 2 -/ exacts [this _, this _, by decide]
  simp only [fp, (F.1 g hg f l).2.2.2.2.2.2 i i.2, fl_gd, c i, symIso_apply]
  --> ⊢ (↑(if g / 2 ^ ↑i % 2 = 0 then fl_d f ↑(σ i) else 2 - fl_d f ↑(σ i)) - 1) * (↑(if g / 2 ^ ↑i % 2 = 0 then 1 else -1) * x (σ i)) = (↑(fl_d f ↑(σ i)) - 1) * x (σ i)
  split_ifs <;> push_cast [this] <;> ring

#pace Flm.dot_fp
theorem Shape.mul (s : Shape o h) (ho : o < fl_N) (hg : g < 48) :
    48 * (o / 48) + fl_mul (48 * (o % 48) + g) < fl_N ∧ Shape (48 * (o / 48) + fl_mul (48 * (o % 48) + g)) fun f => h (fp g f) := by
  obtain ⟨m, e⟩ := F.2.1 _ (o.mod_lt (by decide)) g hg
  --> m : fl_mul (48 * (o % 48) + g) < 48
  --> e : ∀ f < 18, fl_fp (18 * fl_mul (48 * (o % 48) + g) + f) = fl_fp (18 * (o % 48) + fl_fp (18 * g + f))
  refine ⟨(Nat.add_lt_add_left m _).trans_le ((Nat.mul_succ ..).ge.trans (Nat.mul_le_mul_left 48 (Nat.div_lt_of_lt_mul ho))), fun f l => ?_⟩
  --> f : ℕ;  l : f < 18
  --> ⊢ wid (fun f => h (fp g f)) f = ↑(fl_ow (48 * (o / 48) + fl_mul (48 * (o % 48) + g)) f)
  rw [wid_fp F hg l, s _ (fp_lt F hg l), fl_ow, fl_ow, fp, ← e f l, Nat.mul_add_mod, Nat.mod_eq_of_lt m,
    Nat.mul_add_div (by decide), Nat.div_eq_of_lt m, add_zero]

#pace Flm.Shape.mul
theorem cov_sym (σ ε) : cov (B.image (symIso σ ε)) ↔ cov B := by
  obtain rfl | n := B.eq_empty_or_nonempty
  --> ⊢ cov (image ⇑(symIso σ ε) ∅) ↔ cov ∅
  · simp
  --> n : B.Nonempty
  obtain ⟨g, hg, c⟩ := exists_code σ ε
  --> g : ℕ;  hg : g < 48;  c : Codes g σ ε
  have e (f) (l : f < 18) : hull (B.image (symIso σ ε)) (fp g f) = hull B f :=
    (hull_image n fun x => (dot_fp F hg l c x).trans (add_zero _).symm).trans (add_zero _)
  constructor <;> rintro ⟨o, ho, s⟩
  --> o : ℕ;  ho : o < fl_N;  s : Shape o (hull (image (⇑(symIso σ ε)) B))  ⊢ cov B
  · obtain ⟨a, b⟩ := s.mul F ho hg
    --> a : 48 * (o / 48) + fl_mul (48 * (o % 48) + g) < fl_N
    --> b : Shape (48 * (o / 48) + fl_mul (48 * (o % 48) + g)) fun f => hull (image (⇑(symIso σ ε)) B) (fp g f)
    exact ⟨_, a, fun f l => wid_congr e l ▸ b f l⟩
  --> o : ℕ;  ho : o < fl_N;  s : Shape o (hull B)  ⊢ cov (image (⇑(symIso σ ε)) B)
  · obtain ⟨a, b⟩ := s.mul F ho (inv_lt F hg)
    --> a : 48 * (o / 48) + fl_mul (48 * (o % 48) + fl_inv g) < fl_N
    --> b : Shape (48 * (o / 48) + fl_mul (48 * (o % 48) + fl_inv g)) fun f => hull B (fp (fl_inv g) f)
    exact ⟨_, a, fun f l => (wid_congr (fun f l => by rw [← e _ (fp_lt F (inv_lt F hg) l), fp_inv F hg l]) l).trans (b f l)⟩

#pace Flm.cov_sym
theorem invar_cov : Bethe.Invar cov := ⟨fun t _ => propext (cov_shift t), fun σ _ => propext (cov_sym F σ 1)⟩

#pace Flm.invar_cov
theorem okey_spec (ho : o < fl_N) :
    fl_okey o < 2 ^ 60 ∧ fl_cov (fl_okey o) = 1 ∧ ∀ f < 18, fl_kd (fl_okey o) f = fl_ow o f := by
  have := F.2.2.1 (o / 48) (Nat.div_lt_of_lt_mul ho)
  --> this : fl_check (o / 48) = 1
  rw [eqn% fl_check] at this
  --> this : (have w := fun f => fl_kd (fl_key (o / 48)) f; have k := fun g => fl_okey (48 * (o / 48) + g); have same := fun g f => if k g / fl_unit f % 16 = w (fl_fp (18 * g + f)) then 1 else 0; if ∀ g < 48, k g < 1152921504606846976 ∧ fl_cov (k g) = 1 ∧ ∀ f < 18, same g f = 1 then 1 else 0) = 1
  simp only [ite_eq_left_iff, zero_ne_one, imp_false, not_not] at this
  --> this : ∀ g < 48, fl_okey (48 * (o / 48) + g) < 1152921504606846976 ∧ fl_cov (fl_okey (48 * (o / 48) + g)) = 1 ∧ ∀ f < 18, fl_okey (48 * (o / 48) + g) / fl_unit f % 16 = fl_kd (fl_key (o / 48)) (fl_fp (18 * g + f))
  have := this _ (o.mod_lt (by decide))
  --> this : fl_okey (48 * (o / 48) + o % 48) < 1152921504606846976 ∧ fl_cov (fl_okey (48 * (o / 48) + o % 48)) = 1 ∧ ∀ f < 18, fl_okey (48 * (o / 48) + o % 48) / fl_unit f % 16 = fl_kd (fl_key (o / 48)) (fl_fp (18 * (o % 48) + f))
  rwa [Nat.div_add_mod] at this

#pace Flm.okey_spec
theorem cov_iff (hk : k < 2 ^ 60) (e : ∀ f < 18, wid (hull B) f = fl_kd k f) : cov B ↔ fl_cov k = 1 := by
  refine ⟨fun ⟨o, ho, s⟩ => ?_, fun c => ?_⟩
  --> x✝ : cov B;  o : ℕ;  ho : o < fl_N;  s : Shape o (hull B)  ⊢ fl_cov k = 1
  · obtain ⟨a, b, c⟩ := okey_spec F ho
    --> a : fl_okey o < 2 ^ 60;  b : fl_cov (fl_okey o) = 1;  c : ∀ f < 18, fl_kd (fl_okey o) f = fl_ow o f
    rwa [key_ext hk a fun f l => by rw [c f l, ← Nat.cast_inj (R := ℤ), ← e f l, s f l]]
  --> c : fl_cov k = 1  ⊢ cov B
  · simp only [fl_cov, ite_eq_left_iff, zero_ne_one, imp_false, not_not] at c
    --> c : fl_find k < fl_N ∧ fl_okey (fl_find k) = k
    exact ⟨_, c.1, fun f l => by rw [e f l, ← (okey_spec F c.1).2.2 f l, c.2]⟩
#pace Flm.cov_iff
end

theorem fl_cov_le (k) : fl_cov k ≤ 1 := by simp only [fl_cov]; /-> ⊢ (if fl_find k < fl_N ∧ fl_okey (fl_find k) = k then 1 else 0) ≤ 1 -/ split_ifs <;> decide

/-! Sets in a known box. -/

#pace Flm.fl_cov_le
theorem faceDist_face (n x) : ∀ i : Fin 3, faceDist n (12 + 2 * i) x = (x i).toNat ∧ faceDist n (13 + 2 * i) x = n i - 1 - (x i).toNat := by
  rw [forall_fin3]; /-> ⊢ (faceDist n (12 + 2 * ↑0) x = (x 0).toNat ∧ faceDist n (13 + 2 * ↑0) x = n 0 - 1 - (x 0).toNat) ∧ (faceDist n (12 + 2 * ↑1) x = (x 1).toNat ∧ faceDist n (13 + 2 * ↑1) x = n 1 - 1 - (x 1).toNat) ∧ faceDist n (12 + 2 * ↑2) x = (x 2).toNat ∧ faceDist n (13 + 2 * ↑2) x = n 2 - 1 - (x 2).toNat -/ simp only [faceDist, Fin.val_zero, Fin.val_one, Fin.val_two, seval, and_self]
#pace Flm.faceDist_face
theorem keyDigit_face (n c) : ∀ i : Fin 3, keyDigit n c ((12 + 2 * i) / 2 + 6) = n i - 1 ∧ keyDigit n c ((13 + 2 * i) / 2 + 6) = n i - 1 := by
  rw [forall_fin3]; /-> ⊢ (keyDigit n c ((12 + 2 * ↑0) / 2 + 6) = n 0 - 1 ∧ keyDigit n c ((13 + 2 * ↑0) / 2 + 6) = n 0 - 1) ∧ (keyDigit n c ((12 + 2 * ↑1) / 2 + 6) = n 1 - 1 ∧ keyDigit n c ((13 + 2 * ↑1) / 2 + 6) = n 1 - 1) ∧ keyDigit n c ((12 + 2 * ↑2) / 2 + 6) = n 2 - 1 ∧ keyDigit n c ((13 + 2 * ↑2) / 2 + 6) = n 2 - 1 -/ simp only [keyDigit, Fin.val_zero, Fin.val_one, Fin.val_two, seval, and_self]
#pace Flm.keyDigit_face
theorem le_cutOf : k ≤ cutOf n B f ↔ k ≤ 15 ∧ ∀ x ∈ B, k ≤ cutAt n f x := le_fold_min _
#pace Flm.le_cutOf
theorem cutOf_le : cutOf n B f ≤ k ↔ 15 ≤ k ∨ ∃ x ∈ B, cutAt n f x ≤ k := fold_min_le _
#pace Flm.cutOf_le
theorem cutOf_lt (n B) : ∀ f < 12, cutOf n B f < 16 := fun _ _ => Nat.lt_succ_of_le (cutOf_le.2 (.inl le_rfl))

#pace Flm.cutOf_lt
section
variable {c : ℕ → ℕ} (hn : ∀ i, n i ≤ 16) (hc : ∀ f < 12, c f < 16)
include hn hc
theorem keyDigit_lt : ∀ d < 15, keyDigit n c d < 16 := fun d _ => by
  --> ⊢ keyDigit n c d < 16
  exact iteInduction (motive := (· < 16)) (hc d) fun _ => Nat.lt_succ_of_le (Nat.pred_le_pred (hn _))
#pace Flm.keyDigit_lt
theorem mkKey_lt : mkKey n c < 2 ^ 60 := sum_digits_lt (keyDigit_lt hn hc)
#pace Flm.mkKey_lt
theorem kd_mkKey (l : f < 18) : fl_kd (mkKey n c) f = keyDigit n c (if f < 12 then f else f / 2 + 6) :=
  digit_sum (keyDigit_lt hn hc) (by revert f; /-> ⊢ ∀ {f : ℕ}, f < 18 → (if f < 12 then f else f / 2 + 6) < 15 -/ decide +kernel)
#pace Flm.kd_mkKey
end

theorem keyIn_empty (hn : ∀ i, 0 < n i) : keyIn n ∅ = fl_start (n 0) (n 1) (n 2) := by
  obtain ⟨m, rfl⟩ : ∃ m : Fin 3 → ℕ, n = (m · + 1) := ⟨_, funext fun i => (Nat.sub_add_cancel (hn i)).symm⟩
  --> ⊢ keyIn (fun x => m x + 1) ∅ = fl_start ((fun x => m x + 1) 0) ((fun x => m x + 1) 1) ((fun x => m x + 1) 2)
  simp only [keyIn, mkKey, sum_range_succ, sum_range_zero]
  simp only [keyDigit, cutOf, fold_empty, seval, Nat.add_sub_cancel]
  --> ⊢ 281474976710655 + m 0 * 281474976710656 + m 1 * 4503599627370496 + m 2 * 72057594037927936 = fl_start (m 0 + 1) (m 1 + 1) (m 2 + 1)
  rw [fl_start, Nat.sub_eq_of_eq_add (b := 272) (c := m 0 + 16 * m 1 + 256 * m 2 + 1) (by ring)]
  --> ⊢ … = (m 0 + 16 * m 1 + 256 * m 2 + 1) * 281474976710656 - 1
  exact Nat.eq_sub_of_add_eq (by ring)

#pace Flm.keyIn_empty
theorem keyIn_insert (hn : ∀ i, n i ≤ 16) :
    keyIn n (insert x B) = fl_put (keyIn n B) (x 0).toNat (x 1).toNat (x 2).toNat := by
  have e : ∀ d < 18, d < 15 → keyIn n B / 16 ^ d % 16 = _ := fun d _ => digit_sum (keyDigit_lt hn (cutOf_lt n B))
  --> e : ∀ d < 18, d < 15 → keyIn n B / 16 ^ d % 16 = keyDigit n (cutOf n B) d
  have l : keyIn n B < _ := mkKey_lt hn (cutOf_lt n B)
  --> l : keyIn n B < 2 ^ 60
  generalize keyIn n B = k at *
  --> k : ℕ;  e : ∀ d < 18, d < 15 → k / 16 ^ d % 16 = keyDigit n (cutOf n B) d;  l : k < 2 ^ 60
  --> ⊢ keyIn n (insert x B) = fl_put k (x 0).toNat (x 1).toNat (x 2).toNat
  rw [forall_lt18] at e
  simp only [keyDigit, seval, true_imp_iff, false_imp_iff, Nat.div_one, and_true] at e
  have s : k / 281474976710656 = k / 281474976710656 % 16 + 16 * (k / 4503599627370496 % 16)
    + 256 * (k / 72057594037927936 % 16) := by
    have := (Nat.mod_eq_of_lt (Nat.div_lt_of_lt_mul (n := 281474976710656) (k := 16 * 16 * 16) (l.trans_eq (by decide)))).symm
    --> this : k / 281474976710656 = k / 281474976710656 % (16 * 16 * 16)
    rwa [Nat.mod_mul, Nat.mod_mul, Nat.div_div_eq_div_mul, Nat.div_div_eq_div_mul] at this
  simp only [fl_put, fl_put4, Nat.div_div_eq_div_mul, Nat.reduceMul, e] at s ⊢
  --> s : k / 281474976710656 = n 0 - 1 + 16 * (n 1 - 1) + 256 * (n 2 - 1)  ⊢ (long)
  simp only [s, keyIn, mkKey, sum_range_succ, sum_range_zero]
  simp only [keyDigit, cutOf, fold_insert_idem, cutAt, faceDist, fl_p, fl_q, reduceIte, Nat.reduceLT, Nat.reduceDiv,
    Nat.reduceMod, Nat.reduceMul, Nat.reduceAdd, Nat.reduceEqDiff]
  ring

#pace Flm.keyIn_insert
theorem faceDist_eq (ne : B.Nonempty) (hB : B ⊆ brick n) (s : ∀ i, span B i + 1 = n i) (m : x ∈ B) :
    ∀ a < 18, 12 ≤ a → faceDist n a x = hull B a - dot a x := by
  have k (i) : lo B i = 0 ∧ hi B i = span B i := by
    obtain ⟨c, hc, _⟩ := exists_lo ne i; obtain ⟨d, hd, _⟩ := exists_hi ne i
    --> c : Site;  hc : c ∈ B;  right✝¹ : lo B i = c i;  d : Site;  hd : d ∈ B;  right✝ : hi B i = d i
    have := cast_span ne i; have := s i; have := (mem_brick.1 (hB hc) i).1; have := (mem_brick.1 (hB hd) i).2; /-> this✝² : ↑(span B i) = hi B i - lo B i;  this✝¹ : span B i + 1 = n i;  this✝ : 0 ≤ c i;  this : d i < ↑(n i) -/ omega
  intro a l u
  --> a : ℕ;  l : a < 18;  u : 12 ≤ a
  obtain ⟨i, rfl | rfl⟩ := face_cases a l u <;> simp only [faceDist_face, hull_face ne, dot_face, k, ← s, Nat.add_sub_cancel,
    Int.ofNat_sub (Int.toNat_le.2 ((k i).2 ▸ le_hi m i)), Int.toNat_of_nonneg (mem_brick.1 (hB m) i).1, neg_sub_neg, Int.sub_zero]

#pace Flm.faceDist_eq
theorem wid_hull (ne : B.Nonempty) (hB : B ⊆ brick n) (s : ∀ i, span B i + 1 = n i) (hn : ∀ i, n i ≤ 16) :
    ∀ f < 18, wid (hull B) f = fl_kd (keyIn n B) f := fun f l => by
  --> ⊢ wid (hull B) f = ↑(fl_kd (keyIn n B) f)
  rw [keyIn, kd_mkKey hn (cutOf_lt n B) l]
  --> ⊢ wid (hull B) f = ↑(keyDigit n (cutOf n B) (if f < 12 then f else f / 2 + 6))
  split_ifs with c
  --> c : f < 12  ⊢ wid (hull B) f = ↑(keyDigit n (cutOf n B) f)
  · obtain ⟨p, p', q, q'⟩ := pq_mem f l
    --> p : 12 ≤ fl_p f;  p' : fl_p f < 18;  q : 12 ≤ fl_q f;  q' : fl_q f < 18
    have e (x) (m : x ∈ B) : cutAt n f x = hull B (fl_p f) + hull B (fl_q f) - dot f x := by
      rw [cutAt, Int.natCast_add, faceDist_eq ne hB s m _ p' p, faceDist_eq ne hB s m _ q' q, sub_add_sub_comm,
        Int.eq_of_sub_eq_zero (wid_dot x f l), if_pos c]
    obtain ⟨x, m, u⟩ := exists_hull ne f
    --> x : Site;  m : x ∈ B;  u : hull B f = dot f x
    obtain ⟨y, r, v⟩ := exists_hull ne (fl_p f)
    --> y : Site;  r : y ∈ B;  v : hull B (fl_p f) = dot (fl_p f) y
    have a (z) (r : z ∈ B) : cutAt n f x ≤ cutAt n f z := by
      rw [← Int.ofNat_le, e x m, e z r, ← u]; /-> ⊢ hull B (fl_p f) + hull B (fl_q f) - hull B f ≤ hull B (fl_p f) + hull B (fl_q f) - dot f z -/ exact Int.sub_le_sub_left (le_hull r f) _
    have b : cutAt n f y ≤ 15 := by
      rw [cutAt, Int.natCast_eq_zero.1 ((faceDist_eq ne hB s r _ p' p).trans (Int.sub_eq_zero_of_eq v)), Nat.zero_add]
      --> ⊢ faceDist n (fl_q f) y ≤ 15
      obtain ⟨i, e | e⟩ := face_cases _ q' q <;> simp only [e, faceDist_face]
      --> i : Fin 3;  e : fl_q f = 12 + 2 * ↑i  ⊢ (y i).toNat ≤ 15
      · have := mem_brick.1 (hB r) i; /-> this : 0 ≤ y i ∧ y i < ↑(n i) -/ exact Nat.le_of_lt_succ (((Int.toNat_lt this.1).2 this.2).trans_le (hn i))
      --> i : Fin 3;  e : fl_q f = 13 + 2 * ↑i  ⊢ n i - 1 - (y i).toNat ≤ 15
      · exact (Nat.sub_le ..).trans (Nat.pred_le_pred (hn i))
    rw [keyDigit, if_pos c, le_antisymm (cutOf_le.2 (.inr ⟨x, m, le_rfl⟩)) (le_cutOf.2 ⟨(a y r).trans b, a⟩), e x m, wid, if_pos c, u]
  --> c : ¬f < 12  ⊢ wid (hull B) f = ↑(keyDigit n (cutOf n B) (f / 2 + 6))
  · obtain ⟨i, rfl | rfl⟩ := face_cases f l (Nat.le_of_not_lt c) <;> simp only [wid_face ne, keyDigit_face, ← s, Nat.add_sub_cancel]

#pace Flm.wid_hull
theorem cov_iff_keyIn (F : Flm.Cov.facts) (ne : B.Nonempty) (hB : B ⊆ brick n) (s : ∀ i, span B i + 1 = n i)
    (hn : ∀ i, n i ≤ 16) : cov B ↔ fl_cov (keyIn n B) = 1 :=
  cov_iff F (mkKey_lt hn (cutOf_lt n B)) (wid_hull ne hB s hn)

#pace Flm.cov_iff_keyIn
theorem cov_verts (F : Flm.Cov.facts) {G} (m : G ∈ Bethe.polys n) (hn : ∀ i, n i ≤ 16) :
    cov (Bethe.verts G) ↔ fl_cov (keyIn n (Bethe.verts G)) = 1 :=
  let ⟨a, b, c⟩ := Bethe.mem_polys.1 m
  cov_iff_keyIn F (b.nonempty.image _).inl (Bethe.subset_bonds.1 a) c hn

#pace Flm.cov_verts
end
end Flm

end

section -- Flm.Reduce



/-! `fl_red` shrinks a polytope without losing any of its leafless subsets. -/
namespace Flm
open Finset Base Problem Numerics
noncomputable section

variable {a b c e f k m t : ℕ} {h H : ℕ → ℤ} {x : Site} {B : Finset Site} {C D : Finset Site → Prop}

def poly (a b f : ℕ) : ℤ := fl_h a b f - 64
def base (k : ℕ) : ℕ → ℤ := poly (fl_pack k 0) (fl_pack k 9)
def site (c : ℕ) : Site := ![(c % 32 : ℕ), (c / 32 % 32 : ℕ), (c / 1024 % 32 : ℕ)]
def cell (x : Site) : ℕ := (x 0).toNat + 32 * (x 1).toNat + 1024 * (x 2).toNat
def Win (h : ℕ → ℤ) : Prop := h 12 < 0 ∧ h 13 < 31 ∧ h 14 < 0 ∧ h 15 < 31 ∧ h 16 < 0 ∧ h 17 < 31

theorem In.dot_le (i : In h B) (m : x ∈ B) (f) (l : f < 18) : dot f x ≤ h f := (le_hull m f).trans (i f l)
#pace Flm.In.dot_le
theorem Win.mono (w : Win H) (l : ∀ f < 18, h f ≤ H f) : Win h := by
  unfold Win at *; /-> w : H 12 < 0 ∧ H 13 < 31 ∧ H 14 < 0 ∧ H 15 < 31 ∧ H 16 < 0 ∧ H 17 < 31  ⊢ h 12 < 0 ∧ h 13 < 31 ∧ h 14 < 0 ∧ h 15 < 31 ∧ h 16 < 0 ∧ h 17 < 31 -/ and_intros <;> exact (l _ (by decide)).trans_lt (by simp only [w])
#pace Flm.Win.mono
theorem Win.inside (w : Win (dot · x)) : ∀ i, 0 < x i ∧ x i < 31 := by
  simpa only [forall_fin3, and_assoc, Win, dot_eq, Int.neg_lt_zero_iff] using w

#pace Flm.Win.inside
theorem mem_pos : 0 < fl_mem a b c ↔ ∀ f < 18, dot f (site c) ≤ poly a b f := by
  obtain ⟨R, r⟩ : ∃ R : ℤ → ℕ → Prop, ∀ (z : ℤ) (u : ℕ), z ≤ u - 64 ↔ R z u := ⟨_, fun _ _ => .rfl⟩
  have s (u) : 0 < u / 64 ↔ R 0 u := by
    rw [← r, Int.sub_nonneg, Nat.div_pos_iff, and_iff_right (by decide)]; /-> ⊢ 64 ≤ u ↔ 64 ≤ ↑u -/ exact Int.ofNat_le.symm
  have k (z u v) (l : -64 < z) : R z (u - v) ↔ R (z + v) u := by rw [← r, ← r]; /-> ⊢ z ≤ ↑(u - v) - 64 ↔ z + ↑v ≤ ↑u - 64 -/ omega
  have j (z u v) : R z (u + v) ↔ R (z - v) u := by rw [← r, ← r, Int.natCast_add, add_sub_right_comm, sub_le_iff_le_add]
  have m (z u v) : R z (min u v) ↔ R z u ∧ R z v := by simp only [← r, Nat.cast_min, ← Int.sub_min_sub_right, Int.le_min]
  have p (c : ℕ) : -64 < (c : ℤ) ∧ -64 < -((c % 32 : ℕ) : ℤ) :=
    ⟨lt_of_lt_of_le (by decide) (Int.natCast_nonneg c), Int.neg_lt_neg ((Int.ofNat_lt.2 (c.mod_lt (by decide))).trans (by decide))⟩
  rw [forall_lt18]
  simp only [dot_eq, site, Matrix.cons_val, fl_mem, poly, fl_h, fl_p7, seval, Nat.div_one, r, s, k, j, m, p, Int.zero_sub,
    Int.zero_add, neg_add_eq_sub]
  constructor <;> intro h <;> simp only [h, and_self]

#pace Flm.mem_pos
theorem Win.site_cell (w : Win (dot · x)) : site (cell x) = x ∧ ∀ d, x + dir d
    = site (![cell x + 1, cell x - 1, cell x + 32, cell x - 32, cell x + 1024, cell x - 1024] d) := by
  have b := w.inside
  --> b : ∀ (i : Fin 3), 0 < x i ∧ x i < 31
  have c : (cell x : ℤ) = x 0 + 32 * x 1 + 1024 * x 2 := by
    simp only [cell, Int.natCast_add, Int.natCast_mul, Int.toNat_of_nonneg (b _).1.le, Nat.cast_ofNat]
  have k (c : ℕ) (y : Site) (e : c = y 0 + 32 * y 1 + 1024 * y 2) (b : ∀ i, 0 ≤ y i ∧ y i < 32) : y = site c := by
    have k {a q r} := (@Int.ediv_emod_unique a 32 r q (by decide)).2
    --> k : ∀ {a q r : ℤ}, r + 32 * q = a ∧ 0 ≤ r ∧ r < 32 → a / 32 = q ∧ a % 32 = r
    obtain ⟨p, q⟩ := @k c (y 1 + 32 * y 2) _ ⟨by rw [e]; ring, b 0⟩
    --> p : ↑c / 32 = y 1 + 32 * y 2;  q : ↑c % 32 = y 0
    obtain ⟨r, s⟩ := k ⟨p.symm, b 1⟩
    --> r : ↑c / 32 / 32 = y 2;  s : ↑c / 32 % 32 = y 1
    rw [site, ← Nat.div_div_eq_div_mul c 32 32]
    --> ⊢ y = ![↑(c % 32), ↑(c / 32 % 32), ↑(c / 32 / 32 % 32)]
    simp only [site_eq, Matrix.cons_val, Int.natCast_emod, Int.natCast_ediv, Nat.cast_ofNat, q, r, s,
      Int.emod_eq_of_lt (b 2).1 (b 2).2, and_self]
  have u : ∀ d i, -1 ≤ dir d i ∧ dir d i ≤ 1 := by decide +kernel
  have v : ∀ d, dir d 0 + 32 * dir d 1 + 1024 * dir d 2 = ![1, -1, 32, -32, 1024, -1024] d := by decide +kernel
  have l (n) (l : n ≤ 1024) : ((cell x - n : ℕ) : ℤ) = cell x + -n :=
    Int.ofNat_sub (l.trans (Nat.le_add_left_of_le (Nat.le_mul_of_pos_right _ (Int.pos_iff_toNat_pos.1 (b 2).1))))
  refine ⟨(k _ _ c fun i => ⟨(b i).1.le, (b i).2.trans (by decide)⟩).symm, fun d => k _ _ ?_ fun i =>
    ⟨Int.add_le_add (b i).1 (u d i).1, Int.add_lt_add_of_lt_of_le (b i).2 (u d i).2⟩⟩
  --> d : Fin 6  ⊢ ↑… = (x + dir d) 0 + 32 * (x + dir d) 1 + 1024 * (x + dir d) 2
  trans cell x + ![1, -1, 32, -32, 1024, -1024] d
  --> ⊢ … = ↑(cell x) + ![1, -1, 32, -32, 1024, -1024] d
  · revert d
    --> ⊢ ∀ (d : Fin 6), …
    simp only [Fin.forall_fin_succ, Matrix.cons_val_zero, Matrix.cons_val_succ, l, seval, Int.natCast_add, Nat.cast_ofNat,
      Int.natCast_one, true_and]
    --> ⊢ ∀ (i : Fin 0), ↑(![] i) = ↑(cell x) + ![] i
    exact finZeroElim
  --> ⊢ ↑(cell x) + ![1, -1, 32, -32, 1024, -1024] d = (x + dir d) 0 + 32 * (x + dir d) 1 + 1024 * (x + dir d) 2
  · simp only [← v, c, Pi.add_apply]; /-> ⊢ x 0 + 32 * x 1 + 1024 * x 2 + (dir d 0 + 32 * dir d 1 + 1024 * dir d 2) = x 0 + dir d 0 + 32 * (x 1 + dir d 1) + 1024 * (x 2 + dir d 2) -/ ring

#pace Flm.Win.site_cell
theorem live_pos (w : Win (poly a b)) (c : Core B) (i : In (poly a b) B) (m : x ∈ B) : 0 < fl_live a b (cell x) := by
  obtain ⟨s, n⟩ := (w.mono (i.dot_le m)).site_cell
  --> s : site (cell x) = x
  --> n : ∀ (d : Fin 6), x + dir d = site (![cell x + 1, cell x - 1, cell x + 32, cell x - 32, cell x + 1024, cell x - 1024] d)
  have k (c) (m : site c ∈ B) := mem_pos.2 (i.dot_le m)
  --> k : ∀ (c : ℕ), site c ∈ B → 0 < fl_mem a b c
  have := c.2 x m
  --> this : 2 ≤ #(lat.neighborFinset x ∩ B)
  rw [lat_neighborFinset, ← filter_mem_eq_inter, filter_image] at this
  --> this : 2 ≤ #(image (fun x_1 => x + dir x_1) {a | x + dir a ∈ B})
  replace := (this.trans card_image_le).trans ((card_nsmul_le_sum _ _ 1 fun d m =>
    k _ (n d ▸ (mem_filter.1 m).2)).trans (sum_le_sum_of_subset (subset_univ _)) |>.trans_eq' (mul_one _))
  --> this : 2 ≤ ∑ x_1, fl_mem a b (![cell x + 1, cell x - 1, cell x + 32, cell x - 32, cell x + 1024, cell x - 1024] x_1)
  simp only [Fin.sum_univ_six, Matrix.cons_val] at this
  --> this : 2 ≤ fl_mem a b (cell x + 1) + fl_mem a b (cell x - 1) + fl_mem a b (cell x + 32) + fl_mem a b (cell x - 32) + fl_mem a b (cell x + 1024) + fl_mem a b (cell x - 1024)
  simp only [fl_live, fl_deg, if_neg (k _ (s.symm ▸ m)).ne']
  --> ⊢ 0 < (if 2 ≤ fl_mem a b (cell x + 1) + fl_mem a b (cell x - 1) + fl_mem a b (cell x + 32) + fl_mem a b (cell x - 32) then fl_mem a b (cell x + 1) + fl_mem a b (cell x - 1) + fl_mem a b (cell x + 32) + fl_mem a b (cell x - 32) else fl_mem a b (cell x + 1) + fl_mem a b (cell x - 1) + fl_mem a b (cell x + 32) + fl_mem a b (cell x - 32) + fl_mem a b (cell x + 1024) + fl_mem a b (cell x - 1024)) - 1
  exact Nat.sub_pos_of_lt (iteInduction (motive := (2 ≤ ·)) id fun _ => this)

#pace Flm.live_pos
theorem line_eq {n j : ℕ} (p : 0 < fl_live a b (c + fl_at e)) (l : e ≤ j) (u : j ≤ e + n) : fl_line n j c a b = 1 := by
  replace u := Nat.sub_le_iff_le_add'.2 u
  --> u : j - e ≤ n
  induction n, u using Nat.le_induction <;> rw [eqn% fl_line] <;> dsimp only
  --> ⊢ (if 0 < fl_live a b (c + fl_at (j - (j - e))) then 1 else if j - e = 0 then 0 else fl_line (j - e - 1) j c a b) = 1
  · rw [Nat.sub_sub_self l, if_pos p]
  --> hmn✝ : j - e ≤ n✝;  a✝ : fl_line n✝ j c a b = 1
  --> ⊢ (if 0 < fl_live a b (c + fl_at (j - (n✝ + 1))) then 1 else if n✝ + 1 = 0 then 0 else fl_line (n✝ + 1 - 1) j c a b) = 1
  · simp only [Nat.add_one_ne_zero, if_false, Nat.add_sub_cancel, *, ite_self]

#pace Flm.line_eq
theorem plane_eq {s l v n j : ℕ} (p : fl_line n j (fl_base f v e) a b = 1) (o : l < e) (u : e ≤ s) :
    fl_plane s l f v n j a b = 1 := by
  induction s, u using Nat.le_induction with
  --> ⊢ fl_plane e l f v n j a b = 1
  | base => rw [eqn% fl_plane, if_neg o.not_ge, if_pos p]
  --> ih : fl_plane s l f v n j a b = 1  ⊢ fl_plane (s + 1) l f v n j a b = 1
  | succ s u ih => rw [eqn% fl_plane, if_neg (o.trans_le (Nat.le_add_right_of_le u)).not_ge, Nat.add_sub_cancel, ih, ite_self]

#pace Flm.plane_eq
theorem face_facts : ∀ i : Fin 3, (12 + 2 * i.1 < 18 ∧ 12 ≤ 12 + 2 * i.1 ∧ (12 + 2 * i.1) % 2 = 0 ∧ Fin.ofNat 3 ((12 + 2 * i) / 2) = i)
    ∧ 13 + 2 * i.1 < 18 ∧ 12 ≤ 13 + 2 * i.1 ∧ (13 + 2 * i.1) % 2 = 1 ∧ Fin.ofNat 3 ((13 + 2 * i) / 2) = i := by decide +kernel

#pace Flm.face_facts
def cellPart (x : Site) (i : Fin 3) : ℕ := 32 ^ i.1 * (x i).toNat

theorem at_eq (w : Win (dot · x)) (l : 12 ≤ f) (u : f < 18) :
    -32 < dot f x ∧ ∀ e : ℕ, e = dot f x + 64 → fl_at (128 * f + e) = cellPart x (.ofNat 3 (f / 2)) := by
  have d : dot f x = if f % 2 = 0 then -x (.ofNat 3 (f / 2)) else x (.ofNat 3 (f / 2)) := by
    obtain ⟨i, rfl | rfl⟩ := face_cases f u l <;> simp only [face_facts, dot_face, seval]
  obtain ⟨p, q⟩ := w.inside (.ofNat 3 (f / 2))
  --> p : 0 < x (Fin.ofNat 3 (f / 2));  q : x (Fin.ofNat 3 (f / 2)) < 31
  obtain ⟨y, r⟩ := Int.eq_ofNat_of_zero_le p.le
  --> y : ℕ;  r : x (Fin.ofNat 3 (f / 2)) = ↑y
  rw [d, cellPart, r, Int.toNat_natCast, Fin.val_ofNat]
  --> ⊢ (-32 < if f % 2 = 0 then -↑y else ↑y) ∧ ∀ (e : ℕ), ↑e = (if f % 2 = 0 then -↑y else ↑y) + 64 → fl_at (128 * f + e) = 32 ^ (f / 2 % 3) * y
  replace q : y < 31 := Int.ofNat_lt.1 (r ▸ q)
  clear d p r l u
  have k (e) (m : e < 128) (c : (if f % 2 = 0 then 64 - e else e - 64) = y) : fl_at (128 * f + e) = 32 ^ (f / 2 % 3) * y := by
    rw [fl_at, ← Nat.div_div_eq_div_mul _ 128 2, Nat.mul_add_div (by decide), Nat.mul_add_mod, Nat.div_eq_of_lt m,
      Nat.mod_eq_of_lt m, Nat.add_zero, Nat.mul_comm, c, Nat.min_eq_left q.le]
  split_ifs at k ⊢ with c <;> clear c <;> exact ⟨by omega, fun e _ => k e (by omega) (Nat.sub_eq_of_eq_add (by omega))⟩

#pace Flm.at_eq
theorem level_eq (w : Win (poly a b)) (c : Core B) (i : In (poly a b) B) (l : f < 18) (e : hull B f = poly a b f) :
    fl_level (fl_h a b f) f a b = 1 := by
  obtain ⟨x, m, r⟩ := exists_hull c.1 f
  --> x : Site;  m : x ∈ B;  r : hull B f = dot f x
  have p := live_pos w c i m
  --> p : 0 < fl_live a b (cell x)
  replace w := w.mono (i.dot_le m)
  --> w : Win fun f => dot f x
  have z (f l) : dot (fl_p f) x + dot (fl_q f) x = if f < 12 then dot f x else 0 := Int.eq_of_sub_eq_zero (wid_dot x f l)
  have n (f) (l : f < 18) : 0 < dot f x + 64 := by
    obtain ⟨p, p', q, q'⟩ := pq_mem f l
    --> p : 12 ≤ fl_p f;  p' : fl_p f < 18;  q : 12 ≤ fl_q f;  q' : fl_q f < 18
    refine Int.add_lt_add_right (a := -32 + -32) ?_ 64
    --> ⊢ -32 + -32 < dot f x
    obtain c | c := f.lt_or_ge 12
    --> c : f < 12
    · exact (Int.add_lt_add (at_eq w p p').1 (at_eq w q q').1).trans_eq ((z f l).trans (if_pos c))
    --> c : f ≥ 12
    · exact lt_trans (by decide) (at_eq w c l).1
  obtain ⟨D, d⟩ : ∃ D : ℕ → ℕ, ∀ f < 18, D f = dot f x + 64 := ⟨_, fun f l => Int.toNat_of_nonneg (n f l).le⟩
  have u (f l) : D f ≤ fl_h a b f := Int.ofNat_le.1 ((d f l).trans_le (Int.add_le_of_le_sub_right (i.dot_le m f l)))
  replace z (f) (l : f < 18) : D (fl_p f) + D (fl_q f) = (if f < 12 then D f else 64) + 64 := by
    obtain ⟨-, p, -, q⟩ := pq_mem f l
    --> p : fl_p f < 18;  q : fl_q f < 18
    rw [← Int.ofNat_inj, Int.natCast_add, d _ p, d _ q, add_add_add_comm, z f l]
    --> ⊢ (if f < 12 then dot f x else 0) + (64 + 64) = ↑((if f < 12 then D f else 64) + 64)
    split_ifs
    --> h✝ : f < 12  ⊢ dot f x + (64 + 64) = ↑(D f + 64)
    · rw [Int.natCast_add, d f l, Int.add_assoc, Nat.cast_ofNat]
    --> h✝ : ¬f < 12  ⊢ 0 + (64 + 64) = ↑(64 + 64)
    · rfl
  have k (f) (l : 12 ≤ f ∧ f < 18) :
      0 < D f ∧ 128 ≤ D f + fl_h a b (fl_q f) ∧ fl_at (128 * f + D f) = cellPart x (.ofNat 3 (f / 2)) := by
    have := z f l.2
    --> this : D (fl_p f) + D (fl_q f) = (if f < 12 then D f else 64) + 64
    simp only [fl_p, if_neg l.1.not_gt] at this
    --> this : D f + D (fl_q f) = 64 + 64
    exact ⟨Int.natCast_pos.1 ((n f l.2).trans_eq (d f l.2).symm), this.ge.trans (Nat.add_le_add_left (u _ (pq_mem f l.2).2.2.2) _),
      (at_eq w l.1 l.2).2 _ (d f l.2)⟩
  have g : ∀ f < 18, (12 ≤ fl_S f ∧ fl_S f < 18) ∧ (12 ≤ fl_T f ∧ fl_T f < 18) ∧ (12 ≤ fl_p f ∧ fl_p f < 18) ∧
      Fin.ofNat 3 (fl_S f / 2) = .ofNat 3 (fl_p f / 2) + 1 ∧ Fin.ofNat 3 (fl_T f / 2) = .ofNat 3 (fl_p f / 2) + 2 := by decide +kernel
  obtain ⟨S, T, P, g⟩ := g f l
  --> S : 12 ≤ fl_S f ∧ fl_S f < 18;  T : 12 ≤ fl_T f ∧ fl_T f < 18;  P : 12 ≤ fl_p f ∧ fl_p f < 18
  --> g : Fin.ofNat 3 (fl_S f / 2) = Fin.ofNat 3 (fl_p f / 2) + 1 ∧ Fin.ofNat 3 (fl_T f / 2) = Fin.ofNat 3 (fl_p f / 2) + 2
  obtain ⟨s1, s2, s⟩ := k _ S; obtain ⟨-, t2, t⟩ := k _ T
  --> s1 : 0 < D (fl_S f);  s2 : 128 ≤ D (fl_S f) + fl_h a b (fl_q (fl_S f))
  --> s : fl_at (128 * fl_S f + D (fl_S f)) = cellPart x (Fin.ofNat 3 (fl_S f / 2))
  --> t2 : 128 ≤ D (fl_T f) + fl_h a b (fl_q (fl_T f))
  --> t : fl_at (128 * fl_T f + D (fl_T f)) = cellPart x (Fin.ofNat 3 (fl_T f / 2))
  have v : fl_h a b f = D f := Int.ofNat_inj.1 (by rw [d f l, ← r, e, poly, Int.sub_add_cancel])
  have o (c : f < 12) : D f + 64 = D (fl_p f) + D (fl_S f) := by rw [fl_S, if_pos c, z f l, if_pos c]
  have lt {a b} (l : a < D (fl_S f) + b) : a - b < D (fl_S f) := by clear * - l s1; omega
  rw [eqn% fl_level, v]; dsimp only [fl_P, fl_Q]
  --> ⊢ fl_plane (fl_h a b (fl_S f)) (max (127 - fl_h a b (fl_q (fl_S f))) (if f < 12 then D f + 63 - fl_h a b (fl_p f) else 0)) f (D f) (fl_h a b (fl_T f) + fl_h a b (fl_q (fl_T f)) - 128) (128 * fl_T f + fl_h a b (fl_T f)) a b = 1
  refine plane_eq (line_eq ?_ (Nat.add_le_add_left (u _ T.2) _) ?_) (max_lt (lt s2) ?_) (u _ S.2)
  --> ⊢ 0 < fl_live a b (fl_base f (D f) (D (fl_S f)) + fl_at (128 * fl_T f + D (fl_T f)))
  · rw [eqn% fl_base, iteInduction (motive := (· = D (fl_p f))) (t := D f + 64 - D (fl_S f)) (e := D f)
      (fun c => Nat.sub_eq_of_eq_add (o c)) fun c => congrArg D (if_neg c).symm, fl_P, s, t, (k _ P).2.2, g.1, g.2]
    --> ⊢ 0 < fl_live a b (cellPart x (Fin.ofNat 3 (fl_p f / 2)) + cellPart x (Fin.ofNat 3 (fl_p f / 2) + 1) + cellPart x (Fin.ofNat 3 (fl_p f / 2) + 2))
    refine p.trans_eq (congrArg _ ?_)
    --> ⊢ cell x = … + …
    generalize Fin.ofNat 3 (fl_p f / 2) = i; revert i; rw [forall_fin3]
    --> ⊢ cell x = cellPart x 0 + cellPart x (0 + 1) + cellPart x (0 + 2) ∧ cell x = cellPart x 1 + cellPart x (1 + 1) + cellPart x (1 + 2) ∧ cell x = cellPart x 2 + cellPart x (2 + 1) + cellPart x (2 + 2)
    simp only [Fin.reduceAdd, cellPart, cell, Fin.val_zero, Fin.val_one, Fin.val_two, Nat.reducePow, Nat.one_mul, true_and]
    --> ⊢ (x 0).toNat + 32 * (x 1).toNat + 1024 * (x 2).toNat = 32 * (x 1).toNat + 1024 * (x 2).toNat + (x 0).toNat ∧ (x 0).toNat + 32 * (x 1).toNat + 1024 * (x 2).toNat = 1024 * (x 2).toNat + (x 0).toNat + 32 * (x 1).toNat
    exact ⟨add_rotate .., (add_rotate ..).symm⟩
  --> ⊢ 128 * fl_T f + fl_h a b (fl_T f) ≤ 128 * fl_T f + D (fl_T f) + …
  · rw [Nat.add_assoc]
    --> ⊢ 128 * fl_T f + fl_h a b (fl_T f) ≤ 128 * fl_T f + (D (fl_T f) + …)
    refine Nat.add_le_add_left (Nat.sub_le_iff_le_add'.1 ?_) _
    --> ⊢ fl_h a b (fl_T f) - D (fl_T f) ≤ fl_h a b (fl_T f) + fl_h a b (fl_q (fl_T f)) - 128
    rw [← Nat.add_sub_add_right _ (fl_h a b (fl_q (fl_T f)))]; /-> ⊢ … - (D (fl_T f) + fl_h a b (fl_q (fl_T f))) ≤ fl_h a b (fl_T f) + fl_h a b (fl_q (fl_T f)) - 128 -/ exact Nat.sub_le_sub_left t2 _
  --> ⊢ (if f < 12 then D f + 63 - fl_h a b (fl_p f) else 0) < D (fl_S f)
  · split_ifs with c
    --> c : f < 12  ⊢ D f + 63 - fl_h a b (fl_p f) < D (fl_S f)
    exacts [lt ((o c).trans_le ((Nat.add_le_add_right (u _ P.2) _).trans_eq (Nat.add_comm ..))), s1]

#pace Flm.level_eq
theorem shape_spec (F : Flm.Cov.facts) (l : fl_shape a b < fl_N) : Shape (fl_shape a b) (poly a b) := by
  revert l; rw [eqn% fl_shape]; extract_lets x X y Y z Z o k; clear_value o
  --> x X y Y z Z o k : ℕ  ⊢ (long)
  refine iteInduction (motive := fun o => o < fl_N → Shape o _) (fun c ho f l => ?_) fun _ l => l.false.elim
  --> ho : o < fl_N;  f : ℕ;  l : f < 18  ⊢ wid (poly a b) f = ↑(fl_ow o f)
  have : ∀ f < 18, fl_h a b (fl_p f) + fl_h a b (fl_q f) = 64 + (if f < 12 then fl_h a b f else 64) + fl_kd k f := by
    have d : fl_h a b 12 = x ∧ fl_h a b 13 = X ∧ fl_h a b 14 = y ∧ fl_h a b 15 = Y ∧ fl_h a b 16 = z ∧ fl_h a b 17 = Z := by
      simp only [x, X, y, Y, z, Z, fl_h, fl_p7, seval, and_self]
    clear_value x X y Y z Z k
    rw [forall_lt18]
    simp only [fl_p, fl_q, seval, d, Nat.add_comm X x, Nat.add_comm Y y, Nat.add_comm Z z, c]
    simp only [fl_h, fl_p7, fl_kd, fl_unit, seval, Nat.div_one, and_self]
  replace := this f l
  --> this : fl_h a b (fl_p f) + fl_h a b (fl_q f) = (64 + if f < 12 then fl_h a b f else 64) + fl_kd k f
  rw [(okey_spec F ho).2.2 f l] at this
  --> this : fl_h a b (fl_p f) + fl_h a b (fl_q f) = (64 + if f < 12 then fl_h a b f else 64) + fl_ow o f
  clear * - this; unfold wid poly; /-> ⊢ (↑(fl_h a b (fl_p f)) - 64 + (↑(fl_h a b (fl_q f)) - 64) - if f < 12 then ↑(fl_h a b f) - 64 else 0) = ↑(fl_ow o f) -/ split_ifs at this ⊢ <;> omega

#pace Flm.shape_spec
theorem face_mem (k f) : 56 ≤ fl_face k f ∧ fl_face k f ≤ 87 := ⟨Nat.le_add_right .., Nat.add_le_add_left
  (Nat.mul_le_mul (Nat.le_of_lt_succ (f.mod_lt Nat.two_pos)) (Nat.add_le_add_left (Nat.le_of_lt_succ (kd_lt k f)) 16)) 56⟩
#pace Flm.face_mem
theorem kd_lt_faces (k f p q) : 64 + fl_kd k f < fl_face k p + fl_face k q :=
  (Nat.add_lt_add_left (kd_lt k f) 64).trans_le (le_trans (by decide) (Nat.add_le_add (face_mem k p).1 (face_mem k q).1))

#pace Flm.kd_lt_faces
theorem h_pack (l : f < 18) : 0 < fl_H k f ∧ fl_h (fl_pack k 0) (fl_pack k 9) f = fl_H k f := by
  have b (f) : 0 < fl_H k f ∧ fl_H k f < 128 := by
    have m := face_mem k
    --> m : ∀ (f : ℕ), 56 ≤ fl_face k f ∧ fl_face k f ≤ 87
    rw [eqn% fl_H]; split_ifs
    --> h✝ : f < 12
    --> ⊢ 0 < fl_face k (fl_P f) + fl_face k (fl_Q f) - 64 - fl_kd k f ∧ fl_face k (fl_P f) + fl_face k (fl_Q f) - 64 - fl_kd k f < 128
    · exact ⟨Nat.sub_sub .. ▸ Nat.sub_pos_of_lt (kd_lt_faces ..),
        (Nat.sub_le ..).trans_lt ((Nat.sub_le_sub_right (Nat.add_le_add (m _).2 (m _).2) 64).trans_lt (by decide))⟩
    --> h✝ : ¬f < 12  ⊢ 0 < fl_face k f ∧ fl_face k f < 128
    · exact ⟨lt_of_lt_of_le (by decide) (m f).1, (m f).2.trans_lt (by decide)⟩
  refine ⟨(b f).1, ?_⟩
  --> ⊢ fl_h (fl_pack k 0) (fl_pack k 9) f = fl_H k f
  unfold fl_h fl_pack fl_p7
  --> ⊢ ((if f < 9 then ∑ t ∈ range 9, fl_H k (t + 0) * 128 ^ t else ∑ t ∈ range 9, fl_H k (t + 9) * 128 ^ t) / 128 ^ if f < 9 then f else f - 9) % 128 = fl_H k f
  split_ifs with c
  --> c : f < 9  ⊢ (∑ t ∈ range 9, fl_H k (t + 0) * 128 ^ t) / 128 ^ f % 128 = fl_H k f
  · exact digit_sum (fun _ _ => (b _).2) c
  --> c : ¬f < 9  ⊢ (∑ t ∈ range 9, fl_H k (t + 9) * 128 ^ t) / 128 ^ (f - 9) % 128 = fl_H k f
  · replace c := Nat.le_of_not_lt c
    --> c : 9 ≤ f
    exact (digit_sum (fun _ _ => (b _).2) (Nat.sub_lt_right_of_lt_add c l)).trans (congrArg _ (Nat.sub_add_cancel c))

#pace Flm.h_pack
theorem base_face (l : f < 18) (u : 12 ≤ f) : base k f = fl_face k f - 64 := by
  rw [base, poly, (h_pack l).2, eqn% fl_H, if_neg u.not_gt]

#pace Flm.base_face
theorem win_base : Win (base k) := by
  have a (f) (l : f < 18 ∧ 12 ≤ f ∧ f % 2 = 0) : base k f < 0 := by rw [base_face l.1 l.2.1, fl_face, l.2.2, Nat.zero_mul]; /-> ⊢ ↑(56 + 0) - 64 < 0 -/ decide
  have b (f) (l : f < 18 ∧ 12 ≤ f) : base k f < 31 :=
    base_face l.1 l.2 ▸ (Int.sub_le_sub_right (Int.ofNat_le.2 (face_mem k f).2) 64).trans_lt (by decide)
  refine ⟨a _ ?_, b _ ?_, a _ ?_, b _ ?_, a _ ?_, b _ ?_⟩ <;> decide

#pace Flm.win_base
theorem wid_base (k) : ∀ f < 18, wid (base k) f = fl_kd k f := fun f l => by
  --> ⊢ wid (base k) f = ↑(fl_kd k f)
  obtain c | c := f.lt_or_ge 12
  --> c : f < 12
  · simp only [wid, base_face, pq_mem f l, if_pos c]
    --> ⊢ ↑(fl_face k (fl_p f)) - 64 + (↑(fl_face k (fl_q f)) - 64) - base k f = ↑(fl_kd k f)
    rw [base, poly, (h_pack l).2, eqn% fl_H, if_pos c, fl_P, fl_Q, Nat.sub_sub, Int.ofNat_sub (kd_lt_faces ..).le]
    --> ⊢ … - (↑(fl_face k (fl_p f) + fl_face k (fl_q f)) - ↑(64 + fl_kd k f) - 64) = ↑(fl_kd k f)
    simp only [Int.natCast_add]; /-> ⊢ … - (↑(fl_face k (fl_p f)) + ↑(fl_face k (fl_q f)) - (↑64 + ↑(fl_kd k f)) - 64) = ↑(fl_kd k f) -/ ring
  --> c : f ≥ 12
  · have this (i : Fin 3) : wid (base k) (12 + 2 * i) = fl_kd k (12 + 2 * i) := by
      simp only [wid_faces, base_face, face_facts, fl_face, kd_face, Int.natCast_add, Int.natCast_mul]; /-> ⊢ ↑56 + ↑0 * (↑16 + ↑(fl_kd k (12 + 2 * ↑i))) - 64 + (↑56 + ↑1 * (↑16 + ↑(fl_kd k (12 + 2 * ↑i))) - 64) = ↑(fl_kd k (12 + 2 * ↑i)) -/ ring
    obtain ⟨i, rfl | rfl⟩ := face_cases f l c
    --> i : Fin 3;  l : 12 + 2 * ↑i < 18;  c : 12 + 2 * ↑i ≥ 12
    --> ⊢ wid (base k) (12 + 2 * ↑i) = ↑(fl_kd k (12 + 2 * ↑i))
    · exact this i
    --> i : Fin 3;  l : 13 + 2 * ↑i < 18;  c : 13 + 2 * ↑i ≥ 12
    --> ⊢ wid (base k) (13 + 2 * ↑i) = ↑(fl_kd k (13 + 2 * ↑i))
    · rw [(wid_faces _ i).2, this, kd_face]

#pace Flm.wid_base
theorem digit_sub {d : ℕ} (p : 0 < b) (l : d ≤ a / b ^ t % b) :
    (a - d * b ^ t) / b ^ f % b = a / b ^ f % b - if f = t then d else 0 := by
  induction t generalizing a f with
  | zero =>
    --> l : d ≤ a / b ^ 0 % b  ⊢ (a - d * b ^ 0) / b ^ f % b = a / b ^ f % b - if f = 0 then d else 0
    simp only [Nat.pow_zero, Nat.div_one, Nat.mul_one] at l ⊢
    --> l : d ≤ a % b  ⊢ (a - d) / b ^ f % b = a / b ^ f % b - if f = 0 then d else 0
    have m := (Nat.sub_le _ d).trans_lt (a.mod_lt p)
    --> m : a % b - d < b
    rw [show a - d = a % b - d + b * (a / b) by rw [← Nat.sub_add_comm l, a.mod_add_div]]
    --> ⊢ (a % b - d + b * (a / b)) / b ^ f % b = a / b ^ f % b - if f = 0 then d else 0
    cases f
    --> ⊢ (a % b - d + b * (a / b)) / b ^ 0 % b = a / b ^ 0 % b - if 0 = 0 then d else 0
    · simp only [Nat.pow_zero, Nat.div_one, Nat.add_mul_mod_self_left, Nat.mod_eq_of_lt m, if_true]
    --> ⊢ (a % b - d + b * (a / b)) / b ^ (n✝ + 1) % b = a / b ^ (n✝ + 1) % b - if n✝ + 1 = 0 then d else 0
    · simp only [Nat.pow_succ', ← Nat.div_div_eq_div_mul, Nat.add_mul_div_left _ _ p, Nat.div_eq_of_lt m, Nat.zero_add,
        Nat.add_one_ne_zero, if_false, Nat.sub_zero]
  | succ t ih =>
    --> ih : ∀ {a f : ℕ}, d ≤ a / b ^ t % b → (a - d * b ^ t) / b ^ f % b = a / b ^ f % b - if f = t then d else 0
    --> l : d ≤ a / b ^ (t + 1) % b
    --> ⊢ (a - d * b ^ (t + 1)) / b ^ f % b = a / b ^ f % b - if f = t + 1 then d else 0
    have m := Nat.mul_le_of_le_div _ _ _ (l.trans (Nat.mod_le _ _))
    --> m : d * b ^ (t + 1) ≤ a
    simp only [Nat.pow_succ', Nat.mul_left_comm d, ← Nat.div_div_eq_div_mul] at l m ⊢
    --> l : d ≤ a / b / b ^ t % b;  m : b * (d * b ^ t) ≤ a
    --> ⊢ (a - b * (d * b ^ t)) / b ^ f % b = a / b ^ f % b - if f = t + 1 then d else 0
    cases f
    --> ⊢ (a - b * (d * b ^ t)) / b ^ 0 % b = a / b ^ 0 % b - if 0 = t + 1 then d else 0
    · simp only [Nat.pow_zero, Nat.div_one, Nat.sub_mul_mod m, Nat.zero_ne_add_one, if_false, Nat.sub_zero]
    --> ⊢ (a - b * (d * b ^ t)) / b ^ (n✝ + 1) % b = a / b ^ (n✝ + 1) % b - if n✝ + 1 = t + 1 then d else 0
    · simp only [Nat.pow_succ', ← Nat.div_div_eq_div_mul, Nat.sub_mul_div, ih l, Nat.add_one_inj]

#pace Flm.digit_sub
theorem poly_sub (p : fl_h a b t ≠ 0) : poly (a - fl_ea t) (b - fl_eb t) f = poly a b f - if f = t then 1 else 0 := by
  replace p := Nat.one_le_iff_ne_zero.2 p
  --> p : 1 ≤ fl_h a b t
  suffices fl_h (a - fl_ea t) (b - fl_eb t) f = fl_h a b f - if f = t then 1 else 0 by
    --> this : fl_h (a - fl_ea t) (b - fl_eb t) f = fl_h a b f - if f = t then 1 else 0
    simp only [poly, this]; split_ifs with c
    --> c : f = t  ⊢ ↑(fl_h a b f - 1) - 64 = ↑(fl_h a b f) - 64 - 1
    · rw [c, Int.ofNat_sub p, sub_right_comm, Int.natCast_one]
    --> c : ¬f = t  ⊢ ↑(fl_h a b f - 0) - 64 = ↑(fl_h a b f) - 64 - 0
    · rw [Nat.sub_zero, Int.sub_zero]
  have := fun f => digit_sub (f := f) (by decide) p
  --> this : ∀ (f : ℕ), ((if t < 9 then a else b) - 1 * 128 ^ if t < 9 then t else t - 9) / 128 ^ f % 128 = (if t < 9 then a else b) / 128 ^ f % 128 - if f = if t < 9 then t else t - 9 then 1 else 0
  by_cases u : t < 9 <;> by_cases v : f < 9 <;>
    simp only [fl_h, fl_p7, fl_ea, fl_eb, u, v, reduceIte, Nat.one_mul, Nat.sub_zero] at this ⊢
  --> u : t < 9;  v : f < 9
  --> this : ∀ (f : ℕ), (a - 128 ^ t) / 128 ^ f % 128 = a / 128 ^ f % 128 - if f = t then 1 else 0
  --> ⊢ (a - 128 ^ t) / 128 ^ f % 128 = a / 128 ^ f % 128 - if f = t then 1 else 0
  · exact this _
  --> u : t < 9;  v : ¬f < 9
  --> this : ∀ (f : ℕ), (a - 128 ^ t) / 128 ^ f % 128 = a / 128 ^ f % 128 - if f = t then 1 else 0
  --> ⊢ b / 128 ^ (f - 9) % 128 = b / 128 ^ (f - 9) % 128 - if f = t then 1 else 0
  iterate 2 rw [if_neg (by rintro rfl; contradiction), Nat.sub_zero]
  --> u : ¬t < 9;  v : ¬f < 9
  --> this : ∀ (f : ℕ), (b - 128 ^ (t - 9)) / 128 ^ f % 128 = b / 128 ^ f % 128 - if f = t - 9 then 1 else 0
  --> ⊢ (b - 128 ^ (t - 9)) / 128 ^ (f - 9) % 128 = b / 128 ^ (f - 9) % 128 - if f = t then 1 else 0
  simp only [this, tsub_left_inj (Nat.le_of_not_lt v) (Nat.le_of_not_lt u)]

#pace Flm.poly_sub
def Kid (C : Finset Site → Prop) (H : ℕ → ℤ) (e : ℕ) : Prop :=
  (e / 262144 = fl_N ∧ ∀ B, Core B → ¬C B) ∨ e / 262144 < fl_N ∧ ∃ h, Shape (e / 262144) h ∧ Cuts C H h (e % 262144)

theorem cuts_self : Cuts (In H) H H 262143 :=
  ⟨by decide, fun _ _ => .rfl, fun _ _ => le_rfl, by simp only [iff_true]; /-> ⊢ ∀ f < 18, fl_bit 262143 f = 1 -/ decide +kernel⟩

#pace Flm.cuts_self
theorem Cuts.sub (g : Cuts C H (poly a b) m) (l : t < 18) (p : fl_h a b t ≠ 0)
    (d : ∀ B, Core B → (C B ∧ hull B t ≠ poly a b t ↔ D B)) : Cuts D H (poly (a - fl_ea t) (b - fl_eb t)) (fl_clear m t) := by
  have s (f) := poly_sub (f := f) p
  --> s : ∀ (f : ℕ), poly (a - fl_ea t) (b - fl_eb t) f = poly a b f - if f = t then 1 else 0
  generalize poly (a - _) _ = h', poly a b = h at *
  --> h' h : ℕ → ℤ;  g : Cuts C H h m;  d : ∀ (B : Finset Site), Core B → (C B ∧ hull B t ≠ h t ↔ D B)
  --> s : ∀ (f : ℕ), h' f = h f - if f = t then 1 else 0  ⊢ Cuts D H h' (fl_clear m t)
  have u : h' t = h t - 1 := by rw [s, if_pos rfl]
  have v {f} (n : f ≠ t) : h' f = h f := by rw [s, if_neg n, Int.sub_zero]
  have lt : h' t < h t := Int.lt_of_le_sub_one u.le
  have le (f) : h' f ≤ h f := (eq_or_ne f t).elim (· ▸ lt.le) fun n => (v n).le
  refine ⟨(Nat.sub_le _ _).trans_lt g.lt, fun B c => ?_, fun f l => (le f).trans (g.le f l), fun f k => ?_⟩
  --> B : Finset Site;  c : Core B  ⊢ In h' B ↔ D B
  · rw [← d B c, ← g.iff B c]
    --> ⊢ In h' B ↔ In h B ∧ hull B t ≠ h t
    refine ⟨fun i => ⟨fun f l => (i f l).trans (le f), ((i t l).trans_lt lt).ne⟩, fun ⟨i, e⟩ f l => ?_⟩
    --> x✝ : In h B ∧ hull B t ≠ h t;  f : ℕ;  l : f < 18;  i : In h B;  e : hull B t ≠ h t
    --> ⊢ hull B f ≤ h' f
    obtain rfl | n := eq_or_ne f t
    --> p : fl_h a b f ≠ 0;  d : ∀ (B : Finset Site), Core B → (C B ∧ hull B f ≠ h f ↔ D B)
    --> s : ∀ (f_1 : ℕ), h' f_1 = h f_1 - if f_1 = f then 1 else 0;  u : h' f = h f - 1
    --> v : ∀ {f_1 : ℕ}, f_1 ≠ f → h' f_1 = h f_1;  lt : h' f < h f;  x✝ : In h B ∧ hull B f ≠ h f
    --> e : hull B f ≠ h f
    exacts [u ▸ Int.le_sub_one_of_lt ((i f l).lt_of_ne e), v n ▸ i f l]
  --> f : ℕ;  k : f < 18  ⊢ fl_bit (fl_clear m t) f = 1 ↔ h' f = H f
  · have := g.bit f k
    --> this : fl_bit m f = 1 ↔ h f = H f
    unfold fl_clear fl_bit fl_p2 at *
    --> this : m / 2 ^ f % 2 = 1 ↔ h f = H f  ⊢ (m - m / 2 ^ t % 2 * 2 ^ t) / 2 ^ f % 2 = 1 ↔ h' f = H f
    rw [digit_sub Nat.two_pos le_rfl]; split_ifs with c
    --> c : f = t  ⊢ m / 2 ^ f % 2 - m / 2 ^ t % 2 = 1 ↔ h' f = H f
    · rw [c, Nat.sub_self]; /-> ⊢ 0 = 1 ↔ h' t = H t -/ exact iff_of_false (by decide) (lt.trans_le (g.le t l)).ne
    --> c : ¬f = t  ⊢ m / 2 ^ f % 2 - 0 = 1 ↔ h' f = H f
    · rwa [v c, Nat.sub_zero]

#pace Flm.Cuts.sub
theorem Cuts.red (F : Flm.Cov.facts) (w : Win H) {n p : ℕ} (g : Cuts C H (poly a b) m) :
    fl_red n p c a b m / 262144 ≤ fl_N → Kid C H (fl_red n p c a b m) := by
  induction n using Nat.strong_induction_on generalizing p c a b m with | _ n ih => ?_
  --> ih : ∀ m < n, ∀ {a b c m_1 p : ℕ}, Cuts C H (poly a b) m_1 → fl_red m p c a b m_1 / 262144 ≤ fl_N → Kid C H (fl_red m p c a b m_1)
  have k {c} [Decidable c] {t e} := @iteInduction ℕ c _ (fun e => e / 262144 ≤ fl_N → Kid C H e) t e
  --> k : ∀ {c : Prop} [inst : Decidable c] {t e : ℕ}, (c → t / 262144 ≤ fl_N → Kid C H t) → (¬c → e / 262144 ≤ fl_N → Kid C H e) → (if c then t else e) / 262144 ≤ fl_N → Kid C H (if c then t else e)
  have z : 0 < 262144 := by decide
  rw [eqn% fl_red]; extract_lets t v o
  --> t v o : ℕ  ⊢ (long)
  have s : o < fl_N → Shape o (poly a b) :=
    iteInduction (motive := fun o => o < fl_N → Shape o _) (fun _ => shape_spec F) fun _ l => l.false.elim
  have l : t < 18 := Nat.lt_succ_of_le (min_le_right _ _)
  clear_value o t
  refine k (fun c1 _ => ?_) fun _ => k (fun c2 _ => ?_) fun _ => k (fun _ => ?_) fun c3 => ?_
  --> c1 : o < fl_N;  x✝ : (262144 * o + m) / 262144 ≤ fl_N  ⊢ Kid C H (262144 * o + m)
  · rw [Kid, Nat.mul_add_div z, Nat.mul_add_mod, Nat.div_eq_of_lt g.lt, Nat.mod_eq_of_lt g.lt]
    --> ⊢ (o + 0 = fl_N ∧ ∀ (B : Finset Site), Core B → ¬C B) ∨ o + 0 < fl_N ∧ ∃ h, Shape (o + 0) h ∧ Cuts C H h m
    exact .inr ⟨c1, _, s c1, g⟩
  --> x✝¹ : ¬o < fl_N;  c2 : b / 2097152 % 128 + b / 268435456 % 128 < 128
  --> x✝ : 262144 * fl_N / 262144 ≤ fl_N  ⊢ Kid C H (262144 * fl_N)
  · refine .inl ⟨Nat.mul_div_cancel_left _ z, fun B c i => c.1.elim fun x m => ?_⟩
    --> g : Cuts C H (poly a b) m✝;  B : Finset Site;  c : Core B;  i : C B;  x : Site;  m : x ∈ B  ⊢ False
    have := ((g.iff B c).2 i).dot_le m
    --> this : ∀ f < 18, dot f x ≤ poly a b f
    have := Int.add_le_add (this 12 (by decide)) (this 13 (by decide))
    --> this : dot 12 x + dot 13 x ≤ poly a b 12 + poly a b 13
    replace c2 : fl_h a b 12 + fl_h a b 13 < 128 := c2
    simp only [dot_eq, poly] at this; clear * - this c2; /-> this : -x 0 + x 0 ≤ ↑(fl_h a b 12) - 64 + (↑(fl_h a b 13) - 64) -/ omega
  --> x✝² : ¬o < fl_N;  x✝¹ : ¬b / 2097152 % 128 + b / 268435456 % 128 < 128;  x✝ : n = 0 ∨ p + c = 0
  --> ⊢ 262144 * (fl_N + 1) / 262144 ≤ fl_N → Kid C H (262144 * (fl_N + 1))
  · rw [Nat.mul_div_cancel_left _ z]; /-> ⊢ fl_N + 1 ≤ fl_N → Kid C H (262144 * (fl_N + 1)) -/ exact (Nat.not_add_one_le_self _).elim
  --> x✝¹ : ¬o < fl_N;  x✝ : ¬b / 2097152 % 128 + b / 268435456 % 128 < 128;  c3 : ¬(n = 0 ∨ p + c = 0)
  --> ⊢ (long)
  have u := Nat.sub_one_lt (not_or.1 c3).1
  --> u : n - 1 < n  ⊢ (long)
  exact k (fun _ => ih _ u g) fun _ => k (fun _ => ih _ u g) fun c5 => ih _ u (g.sub l (not_or.1 c5).1 fun B c =>
    and_iff_left_of_imp fun i e => c5 (.inr (level_eq (w.mono g.le) c ((g.iff B c).2 i) l e)))

#pace Flm.Cuts.red
end
end Flm

end

section -- Flm.Down



/-! Every leafless subset of a polytope of the family is covered. -/
namespace Flm
open Finset Base Problem Numerics
open scoped Pointwise
noncomputable section

variable {f i k o : ℕ} {h : ℕ → ℤ} {B : Finset Site} {n : Fin 3 → ℕ}

theorem Core.iso (c : Core B) (m : lat ≃g lat) : Core (B.image m) :=
  ⟨c.1.image _, forall_mem_image.2 fun x hx => (c.2 x hx).trans
    (card_le_card_of_injOn m (fun y => by
      --> ⊢ y ∈ ↑(lat.neighborFinset x ∩ B) → m y ∈ ↑(lat.neighborFinset (m x) ∩ image (⇑m) B)
      simp only [mem_coe, mem_inter, SimpleGraph.mem_neighborFinset, m.map_adj_iff]; exact .imp_right (mem_image_of_mem _)) m.injective.injOn)⟩

#pace Flm.Core.iso
theorem hull_shift (n : B.Nonempty) (t : Site) (f) : hull (t +ᵥ B) f = hull B f + dot f t :=
  hull_image n fun _ => dot_add.trans (add_comm _ _)

#pace Flm.hull_shift
def AllCov (k : ℕ) : Prop := ∀ h B, (∀ f < 18, wid h f = fl_kd k f) → Core B → In h B → cov B

theorem AllCov.of_kd (a : AllCov k) (c : Core B) (hB : B ⊆ brick n) (s : ∀ i, span B i + 1 = n i)
    (hn : n 0 = fl_kd k 12 + 1 ∧ n 1 = fl_kd k 14 + 1 ∧ n 2 = fl_kd k 16 + 1) (hc : ∀ f < 12, fl_kd k f ≤ cutOf n B f) : cov B := by
  have b : ∀ i, n i ≤ 16 := by simp only [forall_fin3, hn, Nat.add_one_le_iff, kd_lt, and_self]
  refine a (fun f => hull B f + if f < 12 then (cutOf n B f : ℤ) - fl_kd k f else 0) B (fun f l => ?_) c
    fun f _ => Int.le_add_of_nonneg_right (iteInduction (fun l => Int.sub_nonneg_of_le (Int.ofNat_le.2 (hc f l))) fun _ => le_rfl)
  --> f : ℕ;  l : f < 18
  --> ⊢ wid (fun f => hull B f + if f < 12 then ↑(cutOf n B f) - ↑(fl_kd k f) else 0) f = ↑(fl_kd k f)
  obtain ⟨p, -, q, -⟩ := pq_mem f l
  --> p : 12 ≤ fl_p f;  q : 12 ≤ fl_q f
  rw [wid_add, wid_hull c.1 hB s b f l, keyIn, kd_mkKey b (cutOf_lt n B) l, wid, if_neg p.not_gt, if_neg q.not_gt]
  --> ⊢ ↑(keyDigit n (cutOf n B) (if f < 12 then f else f / 2 + 6)) + (0 + 0 - if f < 12 then … else 0) = ↑(fl_kd k f)
  split_ifs with u
  --> u : f < 12  ⊢ ↑(keyDigit n (cutOf n B) f) + (0 + 0 - (↑(cutOf n B f) - ↑(fl_kd k f))) = ↑(fl_kd k f)
  · rw [keyDigit, if_pos u]; /-> ⊢ ↑(cutOf n B f) + (0 + 0 - (↑(cutOf n B f) - ↑(fl_kd k f))) = ↑(fl_kd k f) -/ ring
  --> u : ¬f < 12  ⊢ ↑(keyDigit n (cutOf n B) (f / 2 + 6)) + (0 + 0 - 0) = ↑(fl_kd k f)
  · replace hn : ∀ i : Fin 3, n i = fl_kd k (12 + 2 * i) + 1 := forall_fin3.2 hn
    obtain ⟨i, rfl | rfl⟩ := face_cases f l (Nat.le_of_not_lt u) <;>
      simp only [keyDigit_face, hn, kd_face, Nat.add_sub_cancel, Int.add_zero, Int.sub_zero]

#pace Flm.AllCov.of_kd
theorem AllCov.of_mkKey {c : ℕ → ℕ} (a : AllCov (mkKey n c)) (co : Core B) (hB : B ⊆ brick n) (s : ∀ i, span B i + 1 = n i)
    (hn : ∀ i, n i ≤ 16) (hc : ∀ f < 12, c f ≤ cutOf n B f) : cov B := by
  have e (f) := kd_mkKey (f := f) hn fun f l => (hc f l).trans_lt (cutOf_lt n B f l)
  --> e : ∀ f < 18, fl_kd (mkKey n c) f = keyDigit n c (if f < 12 then f else f / 2 + 6)
  exact a.of_kd co hB s (by simp only [e, keyDigit, seval, ← s, Nat.add_sub_cancel, and_self]) fun f l => by
    --> f : ℕ;  l : f < 12  ⊢ fl_kd (mkKey n c) f ≤ cutOf n B f
    rw [e f (l.trans (by decide)), if_pos l, keyDigit, if_pos l]; /-> ⊢ c f ≤ cutOf n B f -/ exact hc f l

#pace Flm.AllCov.of_mkKey
theorem row_lt (a : i < k) (b : f < o) : o * i + f < o * k := (Nat.add_lt_add_left b _).trans_le (Nat.mul_le_mul_left o a)

#pace Flm.row_lt
variable (F : Flm.Cov.facts) (K : Flm.Kids.facts)
include F

/-- Polytopes of one class are congruent. -/
theorem Shape.iso (s : Shape o h) : ∃ m : lat ≃g lat, ∀ B : Finset Site, B.Nonempty → (cov (B.image m) ↔ cov B) ∧
    ∀ f < 18, hull (B.image m) (fp (o % 48) f) = hull B f + (base (fl_key (o / 48)) (fp (o % 48) f) - h f) := by
  have hg : o % 48 < 48 := o.mod_lt (by decide)
  obtain ⟨σ, ε, c⟩ := exists_sym _ hg
  --> σ : Equiv.Perm (Fin 3);  ε : Fin 3 → ℤˣ;  c : Codes (o % 48) σ ε
  obtain ⟨t, u⟩ := exists_shift fun f l => (s f l).trans ((wid_fp F hg l).trans (wid_base _ _ (fp_lt F hg l))).symm
  --> t : Site;  u : ∀ f < 18, base (fl_key (o / 48)) (fp (o % 48) f) = h f + dot f t
  refine ⟨(shiftIso t).trans (symIso σ ε), fun B n => ⟨?_, fun f l => hull_image n fun x => (dot_fp F hg l c (t + x)).trans ?_⟩⟩
  --> B : Finset Site;  n : B.Nonempty  ⊢ cov (image (⇑(RelIso.trans (shiftIso t) (symIso σ ε))) B) ↔ cov B
  · rw [← cov_shift (B := B) t, ← cov_sym (B := t +ᵥ B) F σ ε, vadd_finset_def, image_image]; /-> ⊢ cov (image (⇑(RelIso.trans (shiftIso t) (symIso σ ε))) B) ↔ cov (image (⇑(symIso σ ε) ∘ fun x => t +ᵥ x) B) -/ rfl
  --> B : Finset Site;  n : B.Nonempty;  f : ℕ;  l : f < 18;  x : Site
  --> ⊢ dot f (t + x) = dot f x + (base (fl_key (o / 48)) (fp (o % 48) f) - h f)
  · rw [u f l, dot_add]; /-> ⊢ dot f t + dot f x = dot f x + (h f + dot f t - h f) -/ ring

#pace Flm.Shape.iso
theorem forall_fp (o : ℕ) {P : ℕ → Prop} : (∀ f < 18, P f) ↔ ∀ f < 18, P (fp (o % 48) f) :=
  have hg : o % 48 < 48 := o.mod_lt (by decide)
  ⟨fun p _ l => p _ (fp_lt F hg l), fun p _ l => fp_inv F hg l ▸ p _ (fp_lt F (inv_lt F hg) l)⟩

#pace Flm.forall_fp
include K

theorem kid_spec (hi : i < fl_n) (l : f < 18) :
    Kid (fun B => In (base (fl_key i)) B ∧ hull B f ≠ base (fl_key i) f) (base (fl_key i)) (fl_kids (18 * i + f)) := by
  have := (K.1 _ (row_lt hi l)).elim Eq.le (·.1.le)
  --> this : fl_kids (18 * i + f) / 262144 ≤ fl_N
  rw [fl_kids, eqn% fl_kid] at this ⊢
  --> this : fl_red 9999 (fl_moved ((18 * i + f) / 18) ((18 * i + f) % 18)) 1 (fl_ab (2 * ((18 * i + f) / 18)) - fl_ea ((18 * i + f) % 18)) (fl_ab (2 * ((18 * i + f) / 18) + 1) - fl_eb ((18 * i + f) % 18)) (fl_clear 262143 ((18 * i + f) % 18)) / 262144 ≤ fl_N
  --> ⊢ Kid … (base (fl_key i)) (fl_red 9999 (fl_moved ((18 * i + f) / 18) ((18 * i + f) % 18)) 1 (fl_ab (2 * ((18 * i + f) / 18)) - fl_ea ((18 * i + f) % 18)) (fl_ab (2 * ((18 * i + f) / 18) + 1) - fl_eb ((18 * i + f) % 18)) (fl_clear 262143 ((18 * i + f) % 18)))
  refine Cuts.red F win_base ?_ this
  --> ⊢ Cuts … (base (fl_key i)) (poly … …) …
  simp only [fl_ab, Nat.mul_add_mod, Nat.mod_eq_of_lt l, Nat.mul_add_div, Nat.div_eq_of_lt l, Nat.ofNat_pos, add_zero,
    Nat.mul_div_cancel_left, Nat.mul_mod_right, Nat.reduceDiv, Nat.reduceMod, Nat.reduceMul]
  --> ⊢ Cuts … (base (fl_key i)) (poly (fl_pack (fl_key i) 0 - fl_ea f) (fl_pack (fl_key i) 9 - fl_eb f)) (fl_clear 262143 f)
  exact cuts_self.sub l ((h_pack l).2.trans_ne (h_pack l).1.ne') fun _ _ => .rfl

#pace Flm.kid_spec
theorem Shape.down (s : Shape o h) (ho : o < fl_N) (c : Core B) (i : In h B) : cov B := by
  induction r : fl_rank (o / 48) using Nat.strong_induction_on generalizing o h B with | _ _ ih => ?_
  --> ih : ∀ m < n✝, ∀ {o : ℕ} {h : ℕ → ℤ} {B : Finset Site}, Shape o h → o < fl_N → Core B → In h B → fl_rank (o / 48) = m → cov B
  --> r : fl_rank (o / 48) = n✝
  by_cases! e : ∀ f < 18, hull B f = h f
  --> e : ∀ f < 18, hull B f = h f
  · exact ⟨o, ho, fun f l => wid_congr e l ▸ s f l⟩
  --> e : ∃ f < 18, hull B f ≠ h f
  obtain ⟨f, l, n⟩ := e
  --> f : ℕ;  l : f < 18;  n : hull B f ≠ h f
  obtain ⟨m, e⟩ := s.iso F
  --> m : lat ≃g lat
  --> e : ∀ (B : Finset Site), B.Nonempty → (cov (image (⇑m) B) ↔ cov B) ∧ ∀ f < 18, hull (image (⇑m) B) (fp (o % 48) f) = hull B f + (base (fl_key (o / 48)) (fp (o % 48) f) - h f)
  obtain ⟨v, e⟩ := e B c.1
  --> v : cov (image (⇑m) B) ↔ cov B
  --> e : ∀ f < 18, hull (image (⇑m) B) (fp (o % 48) f) = hull B f + (base (fl_key (o / 48)) (fp (o % 48) f) - h f)
  have j : In (base (fl_key (o / 48))) (B.image m) := (forall_fp F o).2 fun f l =>
    (e f l).trans_le ((Int.add_le_add_right (i f l) _).trans_eq (add_sub_cancel ..))
  replace e := (e f l).trans_ne (((add_ne_add_left _).2 n).trans_eq (add_sub_cancel ..))
  --> e : hull (image (⇑m) B) (fp (o % 48) f) ≠ base (fl_key (o / 48)) (fp (o % 48) f)
  replace l := fp_lt F (o.mod_lt (by decide)) l
  --> l : fp (o % 48) f < 18
  have hi : o / 48 < fl_n := Nat.div_lt_of_lt_mul ho
  obtain z | ⟨u, h, s, g⟩ := kid_spec F K hi l
  --> z : fl_kids (18 * (o / 48) + fp (o % 48) f) / 262144 = fl_N ∧ ∀ (B : Finset Site), Core B → ¬(fun B => In (base (fl_key (o / 48))) B ∧ hull B (fp (o % 48) f) ≠ base (fl_key (o / 48)) (fp (o % 48) f)) B
  · exact (z.2 _ (c.iso m) ⟨j, e⟩).elim
  --> s✝ : Shape o h✝;  i : In h✝ B;  n : hull B f ≠ h✝ f
  --> e✝ : ∀ (B : Finset Site), B.Nonempty → (cov (image (⇑m) B) ↔ cov B) ∧ ∀ f < 18, hull (image (⇑m) B) (fp (o % 48) f) = hull B f + (base (fl_key (o / 48)) (fp (o % 48) f) - h✝ f)
  --> u : fl_kids (18 * (o / 48) + fp (o % 48) f) / 262144 < fl_N
  --> s : Shape (fl_kids (18 * (o / 48) + fp (o % 48) f) / 262144) h
  --> g : Cuts (fun B => In (base (fl_key (o / 48))) B ∧ hull B (fp (o % 48) f) ≠ base (fl_key (o / 48)) (fp (o % 48) f)) (base (fl_key (o / 48))) h (fl_kids (18 * (o / 48) + fp (o % 48) f) % 262144)
  refine v.1 (ih _ ?_ s u (c.iso m) ((g.iff _ (c.iso m)).2 ⟨j, e⟩) rfl)
  --> ⊢ fl_rank (fl_kids (18 * (o / 48) + fp (o % 48) f) / 262144 / 48) < n✝
  have := ((K.1 _ (row_lt hi l)).resolve_left u.ne).2
  --> this : fl_rank (fl_kids (18 * (o / 48) + fp (o % 48) f) / 262144 / 48) < fl_rank ((18 * (o / 48) + fp (o % 48) f) / 18)
  rwa [Nat.mul_add_div (by decide), Nat.div_eq_of_lt l, add_zero, r] at this

#pace Flm.Shape.down
theorem allCov_of_cov (c : fl_cov k = 1) : AllCov k := fun h B e => by
  --> ⊢ Core B → In h B → cov B
  simp only [fl_cov, ite_eq_left_iff, zero_ne_one, imp_false, not_not] at c
  --> c : fl_find k < fl_N ∧ fl_okey (fl_find k) = k
  exact Shape.down F K (fun f l => by rw [e f l, ← (okey_spec F c.1).2.2 f l, c.2]) c.1

#pace Flm.allCov_of_cov
theorem allCov_of_all (a : fl_all k = 1) : AllCov k := fun h B e c i => by
  --> ⊢ cov B
  simp only [fl_all, ite_eq_left_iff, zero_ne_one, imp_false, not_not] at a
  --> a : fl_red 9999 0 1 (fl_pack k 0) (fl_pack k 9) 262143 / 262144 ≤ fl_N
  obtain ⟨t, u⟩ := exists_shift fun f l => (e f l).trans (wid_base k f l).symm
  --> t : Site;  u : ∀ f < 18, base k f = h f + dot f t
  have j : In (base k) (t +ᵥ B) := fun f l => by rw [hull_shift c.1, u f l, add_le_add_iff_right]; /-> f : ℕ;  l : f < 18  ⊢ hull B f ≤ h f -/ exact i f l
  replace c : Core (t +ᵥ B) := c.iso (shiftIso t)
  obtain z | ⟨u, h, s, g⟩ := Cuts.red F (win_base (k := k)) cuts_self a
  --> z : fl_red 9999 0 1 (fl_pack k 0) (fl_pack k 9) 262143 / 262144 = fl_N ∧ ∀ (B : Finset Site), Core B → ¬In (base k) B
  · exact (z.2 _ c j).elim
  --> e : ∀ f < 18, wid h✝ f = ↑(fl_kd k f);  i : In h✝ B;  u✝ : ∀ f < 18, base k f = h✝ f + dot f t
  --> u : fl_red 9999 0 1 (fl_pack k 0) (fl_pack k 9) 262143 / 262144 < fl_N
  --> s : Shape (fl_red 9999 0 1 (fl_pack k 0) (fl_pack k 9) 262143 / 262144) h
  --> g : Cuts (In (base k)) (base k) h (fl_red 9999 0 1 (fl_pack k 0) (fl_pack k 9) 262143 % 262144)
  · exact (cov_shift t).1 (s.down F K u c ((g.iff _ c).2 j))

#pace Flm.allCov_of_all
end
end Flm

end

section -- Bethe.Gas


/-! The gas of disjoint pieces, and the weight of its heaps. -/
namespace Bethe
open Finset Base
noncomputable section
variable {V : Type*} [DecidableEq V] {Z p q f g F H : Finset V → ℝ} {A B S T U Λ : Finset V} {v : V} {ξ t : ℝ}

def packs (A : Finset V) : Finset (Finset (Finset V)) :=
  {X ∈ A.powerset.powerset | ∀ S ∈ X, ∀ T ∈ X, Disjoint S T ↔ S ≠ T}

def gas (p : Finset V → ℝ) (A : Finset V) : ℝ := ∑ X ∈ packs A, ∏ S ∈ X, -p S

theorem mem_packs {X : Finset (Finset V)} :
    X ∈ packs A ↔ (∀ S ∈ X, S ⊆ A) ∧ ∀ S ∈ X, ∀ T ∈ X, Disjoint S T ↔ S ≠ T := by
  rw [packs, mem_filter, mem_powerset, subset_iff]; /-> ⊢ ((∀ ⦃x : Finset V⦄, x ∈ X → x ∈ A.powerset) ∧ …) ↔ (∀ S ∈ X, S ⊆ A) ∧ ∀ S ∈ X, ∀ T ∈ X, Disjoint S T ↔ S ≠ T -/ simp only [mem_powerset]

#pace Bethe.mem_packs
theorem gas_congr (h : ∀ S ⊆ A, p S = q S) : gas p A = gas q A :=
  sum_congr rfl fun _ hX => prod_congr rfl fun S hS => by rw [h S ((mem_packs.1 hX).1 S hS)]

#pace Bethe.gas_congr
theorem gas_eq_one (h : ∀ S ⊆ A, S ≠ ∅ → p S = 0) : gas p A = 1 := by
  refine sum_eq_single_of_mem ∅ (by simp [mem_packs]) fun X hX n => ?_
  --> X : Finset (Finset V);  hX : X ∈ packs A;  n : X ≠ ∅  ⊢ ∏ S ∈ X, -p S = 0
  obtain ⟨S, hS⟩ := nonempty_of_ne_empty n
  --> S : Finset V;  hS : S ∈ X
  rw [mem_packs] at hX
  --> hX : (∀ S ∈ X, S ⊆ A) ∧ ∀ S ∈ X, ∀ T ∈ X, Disjoint S T ↔ S ≠ T
  exact prod_eq_zero hS (neg_eq_zero.2 (h S (hX.1 S hS) (by simpa using hX.2 S hS S hS)))

#pace Bethe.gas_eq_one
theorem sum_packs (hq : q ∅ = 0) :
    ∑ X ∈ packs A, ∑ S ∈ X, (∏ T ∈ X.erase S, -p T) * q S = ∑ S ∈ A.powerset, q S * gas p (A \ S) := by
  rw [sum_comm' (t' := A.powerset) (s' := fun S => {X ∈ packs A | S ∈ X}) (by simp +contextual [mem_packs])]
  --> ⊢ ∑ y ∈ A.powerset, ∑ x ∈ packs A with y ∈ x, (∏ T ∈ x.erase y, -p T) * q y = …
  refine sum_congr rfl fun S hS => ?_
  --> S : Finset V;  hS : S ∈ A.powerset
  --> ⊢ ∑ x ∈ packs A with S ∈ x, (∏ T ∈ x.erase S, -p T) * q S = q S * gas p (A \ S)
  obtain rfl | n := eq_or_ne S ∅
  --> hS : ∅ ∈ A.powerset  ⊢ ∑ x ∈ packs A with ∅ ∈ x, (∏ T ∈ x.erase ∅, -p T) * q ∅ = q ∅ * gas p (A \ ∅)
  · simp [hq]
  --> n : S ≠ ∅
  have d : ¬Disjoint S S := by simpa
  have c (T : Finset V) : Disjoint S T ↔ Disjoint T S := disjoint_comm
  rw [mem_powerset] at hS
  --> hS : S ⊆ A
  rw [gas, mul_sum]
  --> ⊢ ∑ x ∈ packs A with S ∈ x, (∏ T ∈ x.erase S, -p T) * q S = ∑ i ∈ packs (A \ S), q S * ∏ S ∈ i, -p S
  refine sum_nbij' (erase · S) (insert S) ?_ ?_ ?_ ?_ fun _ _ => mul_comm _ _ <;>
    simp only [mem_filter, mem_packs, subset_sdiff] <;> grind

#pace Bethe.sum_packs
theorem gas_erase (p : Finset V → ℝ) (A : Finset V) (v : V) :
    gas p (A.erase v) = gas p A + ∑ S ∈ A.powerset with v ∈ S, p S * gas p (A \ S) := by
  simp only [sum_filter, ← ite_zero_mul]
  --> ⊢ gas p (A.erase v) = gas p A + ∑ x ∈ A.powerset, (if v ∈ x then p x else 0) * gas p (A \ x)
  rw [← sum_packs (by simp), gas, gas, ← sum_add_distrib, show packs (A.erase v) = {X ∈ packs A | ∀ S ∈ X, v ∉ S} by
    ext; simp only [mem_filter, mem_packs, subset_erase]; grind, sum_filter]
  --> ⊢ (∑ a ∈ packs A, if ∀ S ∈ a, v ∉ S then ∏ S ∈ a, -p S else 0) = ∑ x ∈ packs A, (∏ S ∈ x, -p S + ∑ S ∈ x, (∏ T ∈ x.erase S, -p T) * if v ∈ S then p S else 0)
  refine sum_congr rfl fun X hX => ?_
  --> X : Finset (Finset V);  hX : X ∈ packs A
  --> ⊢ (if ∀ S ∈ X, v ∉ S then ∏ S ∈ X, -p S else 0) = ∏ S ∈ X, -p S + ∑ S ∈ X, (∏ T ∈ X.erase S, -p T) * if v ∈ S then p S else 0
  split_ifs with h
  --> h : ∀ S ∈ X, v ∉ S
  --> ⊢ ∏ S ∈ X, -p S = ∏ S ∈ X, -p S + ∑ S ∈ X, (∏ T ∈ X.erase S, -p T) * if v ∈ S then p S else 0
  · simp +contextual [h]
  --> h : ¬∀ S ∈ X, v ∉ S
  --> ⊢ 0 = ∏ S ∈ X, -p S + ∑ S ∈ X, (∏ T ∈ X.erase S, -p T) * if v ∈ S then p S else 0
  obtain ⟨S, hS, hv⟩ : ∃ S ∈ X, v ∈ S := by simpa using h
  rw [sum_eq_single_of_mem S hS fun T hT n => by simp [disjoint_right.1 (((mem_packs.1 hX).2 T hT S hS).2 n) hv],
    ← prod_erase_mul _ _ hS]
  --> ⊢ 0 = (∏ x ∈ X.erase S, -p x) * -p S + (∏ T ∈ X.erase S, -p T) * if v ∈ S then p S else 0
  simp [hv]

#pace Bethe.gas_erase
theorem Dob.anti (d : Dob ξ p) (h0 : ∀ S, 0 ≤ q S) (h : ∀ S, q S ≤ p S) : Dob ξ q :=
  ⟨d.one, h0, fun A v => le_trans (by have := d.one; gcongr; apply h) (d.sum A v)⟩

#pace Bethe.Dob.anti
theorem Dob.bound (d : Dob ξ p) (A : Finset V) : 0 < gas p A ∧ ∀ T, gas p (A \ T) ≤ ξ ^ #T * gas p A := by
  have x := one_pos.trans_le d.one
  --> x : 0 < ξ
  induction A using Finset.strongInduction with
  | H A ih =>
    --> ih : ∀ t ⊂ A, 0 < gas p t ∧ ∀ (T : Finset V), gas p (t \ T) ≤ ξ ^ #T * gas p t
    have a {v T} (hv : v ∈ A) (hT : v ∈ T) : gas p (A \ T) ≤ ξ ^ #T * (gas p (A.erase v) / ξ) := by
      grw [show A \ T = A.erase v \ T.erase v by clear * - hT; grind, (ih _ (erase_ssubset hv)).2,
        ← card_erase_add_one hT, pow_succ, mul_assoc, mul_div_cancel₀ _ x.ne']
    have b {v} (hv : v ∈ A) : 0 < gas p (A.erase v) / ξ := div_pos (ih _ (erase_ssubset hv)).1 x
    have c {v} (hv : v ∈ A) : gas p (A.erase v) / ξ ≤ gas p A := by
      have k := (gas_erase p A v).le
      --> k : gas p (A.erase v) ≤ gas p A + ∑ S ∈ A.powerset with v ∈ S, p S * gas p (A \ S)
      have := b hv
      --> this : 0 < gas p (A.erase v) / ξ
      grw [sum_le_sum fun S hS => mul_le_mul_of_nonneg_left (a hv (mem_filter.1 hS).2) (d.nonneg S)] at k
      --> k : gas p (A.erase v) ≤ gas p A + ∑ i ∈ A.powerset with v ∈ i, p i * (ξ ^ #i * (gas p (A.erase v) / ξ))
      simp only [← mul_assoc, ← sum_mul] at k
      --> k : gas p (A.erase v) ≤ gas p A + (∑ i ∈ A.powerset with v ∈ i, p i * ξ ^ #i) * (gas p (A.erase v) / ξ)
      nlinarith [d.sum A v, mul_div_cancel₀ (gas p (A.erase v)) x.ne']
    have z : 0 < gas p A := A.eq_empty_or_nonempty.elim (by simp +contextual [gas_eq_one])
      fun ⟨v, hv⟩ => (b hv).trans_le (c hv)
    refine ⟨z, fun T => ?_⟩
    --> T : Finset V
    by_cases h : Disjoint A T
    --> h : Disjoint A T
    · grw [h.sdiff_eq_left, ← d.one, one_pow, one_mul]
    --> h : ¬Disjoint A T
    · obtain ⟨v, hv, hT⟩ := not_disjoint_iff.1 h
      --> v : V;  hv : v ∈ A;  hT : v ∈ T
      grw [a hv hT, c hv]

#pace Bethe.Dob.bound
theorem Dob.shearer (d : Dob ξ p) : Shearer (gas p) p :=
  ⟨gas_eq_one (by simp), fun A => (d.bound A).1, d.nonneg, gas_erase p⟩

#pace Bethe.Dob.shearer
section
variable (h : Shearer Z p)
include h

theorem eq_gas (A : Finset V) : Z A = gas p A := by
  induction A using Finset.strongInduction with
  | H A ih =>
    --> ih : ∀ t ⊂ A, Z t = gas p t
    obtain rfl | ⟨v, hv⟩ := A.eq_empty_or_nonempty
    --> ih : ∀ t ⊂ ∅, Z t = gas p t  ⊢ Z ∅ = gas p ∅
    · rw [h.empty, gas_eq_one (by simp)]
    --> v : V;  hv : v ∈ A
    have := h.step A v
    --> this : Z (A.erase v) = Z A + ∑ S ∈ A.powerset with v ∈ S, p S * Z (A \ S)
    rw [sum_congr rfl fun S hS => by rw [ih (A \ S) (by clear * - hS; grind)], ih _ (erase_ssubset hv), gas_erase] at this
    --> this : gas p A + ∑ S ∈ A.powerset with v ∈ S, p S * gas p (A \ S) = Z A + ∑ S ∈ A.powerset with v ∈ S, p S * gas p (A \ S)
    linarith

#pace Bethe.eq_gas
theorem le_mob_log (hv : v ∈ B) : p B ≤ mob (fun A => -Real.log (Z A)) B := by
  have x := h.mpos_pop B v
  --> x : MPos B fun A => 1 - Z A / Z (A.erase v)
  have a := MPos.hasSum (fun n : ℕ => (x.pow (n + 1 + 1)).smul (c := ((n + 1 : ℕ) + 1)⁻¹) (by positivity))
    (g := fun A => -Real.log (Z A) + Real.log (Z (A.erase v)) - (1 - Z A / Z (A.erase v))) (fun A hA => by
      --> A : Finset V;  hA : A ⊆ B
      --> ⊢ HasSum (fun x => (↑(x + 1) + 1)⁻¹ * (1 - Z A / Z (A.erase v)) ^ (x + 1 + 1)) (-Real.log (Z A) + Real.log (Z (A.erase v)) - (1 - Z A / Z (A.erase v)))
      convert! (hasSum_nat_add_iff' 1).2 (log_hasSum (x.nonneg hA) (sub_lt_self _ (div_pos (h.pos _) (h.pos _)))) using 1
      --> ⊢ … = fun n => (1 - Z A / Z (A.erase v)) ^ (n + 1 + 1) / (↑(n + 1) + 1)
      · simp only [inv_mul_eq_div]
      --> ⊢ … - (1 - Z A / Z (A.erase v)) = -Real.log (1 - (1 - Z A / Z (A.erase v))) - ∑ i ∈ range 1, (1 - Z A / Z (A.erase v)) ^ (i + 1) / (↑i + 1)
      · simp [Real.log_div (h.pos _).ne' (h.pos _).ne', neg_add_eq_sub]) B Subset.rfl
  --> a : 0 ≤ mob (fun A => -Real.log (Z A) + Real.log (Z (A.erase v)) - (1 - Z A / Z (A.erase v))) B
  rw [mob_sub, mob_add, mob_eq_zero (f := fun A => Real.log (Z (A.erase v))) hv (by simp), add_zero, sub_nonneg,
    mob_congr (g := fun A => ∑ S ∈ B.powerset with v ∈ S, ind (S ⊆ A) * (p S * (Z (A.erase v \ S) / Z (A.erase v)))),
    mob_sum] at a
  --> a : ∑ i ∈ B.powerset with v ∈ i, mob (fun A => ind (i ⊆ A) * (p i * (Z (A.erase v \ i) / Z (A.erase v)))) B ≤ mob (fun A => -Real.log (Z A)) B
  · grw [← a, ← single_le_sum (a := B) (fun S _ =>
      (MPos.subset S).mul ((h.mpos_ratio _ S).erase.smul (h.nonneg S)) B Subset.rfl) (by simpa),
      mob, sum_eq_single_of_mem B (by simp) fun C hC n => by simp [mt (mem_powerset.1 hC).antisymm n]]
    --> ⊢ p B ≤ (-1) ^ (#B + #B) * (ind (B ⊆ B) * (p B * (Z (B.erase v \ B) / Z (B.erase v))))
    simpa [sdiff_eq_empty_iff_subset.2 (erase_subset v B), h.empty] using!
      le_div_self (h.nonneg B) (h.pos _) (h.le_one (B.erase v))
  --> a : mob (fun A => 1 - Z A / Z (A.erase v)) B ≤ mob (fun A => -Real.log (Z A)) B
  --> ⊢ ∀ C ⊆ B, 1 - Z C / Z (C.erase v) = ∑ S ∈ B.powerset with v ∈ S, ind (S ⊆ C) * (p S * (Z (C.erase v \ S) / Z (C.erase v)))
  intro A hA
  --> A : Finset V;  hA : A ⊆ B
  --> ⊢ 1 - Z A / Z (A.erase v) = ∑ S ∈ B.powerset with v ∈ S, ind (S ⊆ A) * (p S * (Z (A.erase v \ S) / Z (A.erase v)))
  rw [h.one_sub_ratio]
  --> ⊢ ∑ S ∈ A.powerset with v ∈ S, p S * (Z (A \ S) / Z (A.erase v)) = …
  clear * - hA
  refine sum_subset_zero_on_sdiff (by gcongr; simpa) (fun S hS => ?_) fun S hS => ?_
  --> S : Finset V;  hS : S ∈ {S ∈ B.powerset | v ∈ S} \ {S ∈ A.powerset | v ∈ S}
  --> ⊢ ind (S ⊆ A) * (p S * (Z (A.erase v \ S) / Z (A.erase v))) = 0
  · rw [ind_neg (by grind), zero_mul]
  --> S : Finset V;  hS : S ∈ {S ∈ A.powerset | v ∈ S}
  --> ⊢ p S * (Z (A \ S) / Z (A.erase v)) = ind (S ⊆ A) * (p S * (Z (A.erase v \ S) / Z (A.erase v)))
  · rw [ind_pos (by grind), one_mul, show A.erase v \ S = A \ S by grind]

#pace Bethe.le_mob_log
theorem mob_log_cover (n : mob (fun A => -Real.log (Z A)) B ≠ 0) (hv : v ∈ B) : ∃ S ⊆ B, v ∈ S ∧ p S ≠ 0 := by
  contrapose! n
  --> n : ∀ S ⊆ B, v ∈ S → p S = 0  ⊢ mob (fun A => -Real.log (Z A)) B = 0
  refine mob_eq_zero hv fun A hA => ?_
  --> A : Finset V;  hA : A ⊆ B.erase v  ⊢ -Real.log (Z (insert v A)) = -Real.log (Z A)
  have := h.step (insert v A) v
  --> this : Z ((insert v A).erase v) = Z (insert v A) + ∑ S ∈ (insert v A).powerset with v ∈ S, p S * Z (insert v A \ S)
  rw [erase_insert (by grind), sum_eq_zero fun S hS => by rw [n S (by grind) (by grind), zero_mul]] at this
  --> this : Z A = Z (insert v A) + 0
  simp [this]

#pace Bethe.mob_log_cover
theorem mob_log_conn (n : mob (fun A => -Real.log (Z A)) B ≠ 0)
    (c : ∀ S ⊆ B, p S ≠ 0 → ∀ v ∈ S, v ∈ T → S ⊆ T) (hv : v ∈ B) (hT : v ∈ T) : B ⊆ T := by
  have k (A : Finset V) (hA : A ⊆ B) : Z A = Z (A ∩ T) * Z (A \ T) := by
    clear n hv hT
    induction A using Finset.strongInduction with
    | H A ih =>
      --> ih : ∀ t ⊂ A, t ⊆ B → Z t = Z (t ∩ T) * Z (t \ T)
      by_cases d : Disjoint A T
      --> d : Disjoint A T
      · rw [d.sdiff_eq_left, disjoint_iff_inter_eq_empty.1 d, h.empty, one_mul]
      --> d : ¬Disjoint A T
      obtain ⟨v, hv, hT⟩ := not_disjoint_iff.1 d
      --> hv : v ∈ A
      have a := h.step A v
      --> a : Z (A.erase v) = Z A + ∑ S ∈ A.powerset with v ∈ S, p S * Z (A \ S)
      rw [ih _ (erase_ssubset hv) ((erase_subset _ _).trans hA), erase_inter, h.step,
        show A.erase v \ T = A \ T by clear * - hT; grind, add_mul, sum_mul] at a
      --> a : Z (A ∩ T) * Z (A \ T) + ∑ i ∈ (A ∩ T).powerset with v ∈ i, p i * Z ((A ∩ T) \ i) * Z (A \ T) = …
      refine add_right_cancel (a.symm.trans (congrArg _
        (sum_subset_zero_on_sdiff (filter_subset_filter _ (powerset_mono.2 inter_subset_left)) ?_ ?_))) <;>
        simp only [mem_sdiff, mem_filter, mem_powerset, subset_inter_iff] <;> intro S hS
      --> S : Finset V;  hS : (S ⊆ A ∧ v ∈ S) ∧ ¬((S ⊆ A ∧ S ⊆ T) ∧ v ∈ S)  ⊢ p S * Z (A \ S) = 0
      · exact mul_eq_zero_of_left (by have := (c S (hS.1.1.trans hA) · v); clear * - this hS hT; grind only) _
      --> S : Finset V;  hS : (S ⊆ A ∧ S ⊆ T) ∧ v ∈ S  ⊢ p S * Z ((A ∩ T) \ S) * Z (A \ T) = p S * Z (A \ S)
      · rw [ih (A \ S) (sdiff_ssubset hS.1.1 ⟨v, hS.2⟩) (sdiff_subset.trans hA), mul_assoc]
        --> ⊢ p S * (Z ((A ∩ T) \ S) * Z (A \ T)) = p S * (Z (A \ S ∩ T) * Z ((A \ S) \ T))
        clear * - hS; congr 3 <;> grind
  refine fun u hu => by_contra fun m => n ?_
  --> u : V;  hu : u ∈ B;  m : u ∉ T  ⊢ mob (fun A => -Real.log (Z A)) B = 0
  rw [mob_congr fun A hA => by rw [k A hA, Real.log_mul (h.pos _).ne' (h.pos _).ne', neg_add], mob_add,
    mob_eq_zero hu (by simp [m]), mob_eq_zero hv (by simp [insert_sdiff_of_mem _ hT]), add_zero]
#pace Bethe.mob_log_conn
end

/-- The weight of the heaps counted by `f`, tested against a function `F` of their support. -/
def test (Λ : Finset V) (f F : Finset V → ℝ) : ℝ := ∑ B ∈ Λ.powerset, mob f B * F B

theorem test_ind (h : S ⊆ Λ) : test Λ (fun A => ind (S ⊆ A)) F = F S := by
  simp only [test, mob_ind]; /-> ⊢ ∑ x ∈ Λ.powerset, ind (x = S) * F x = F S -/ simp [ind_eq_ite, h]

#pace Bethe.test_ind
omit [DecidableEq V] in
theorem test_sum {g : Finset V → Finset V → ℝ} (h : ∀ A ⊆ Λ, f A = ∑ S ∈ Λ.powerset, p S * g S A) :
    test Λ f F = ∑ S ∈ Λ.powerset, p S * test Λ (g S) F := by
  rw [test, sum_congr rfl fun B hB => by rw [mob_congr fun A hA => h A (hA.trans (mem_powerset.1 hB))]]
  --> ⊢ ∑ B ∈ Λ.powerset, mob (fun A => ∑ S ∈ Λ.powerset, p S * g S A) B * F B = …
  simp only [test, mob_sum, mob_mul_left, sum_mul, mul_sum, mul_assoc]
  --> ⊢ ∑ x ∈ Λ.powerset, ∑ x_1 ∈ Λ.powerset, p x_1 * (mob (g x_1) x * F x) = ∑ S ∈ Λ.powerset, ∑ i ∈ Λ.powerset, p S * (mob (g S) i * F i)
  exact sum_comm

#pace Bethe.test_sum
theorem test_powerset (g : Finset V → Finset V → ℝ) : test Λ (fun A => ∑ S ∈ A.powerset, p S * g S A) F
    = ∑ S ∈ Λ.powerset, p S * test Λ (g S) fun B => F (S ∪ B) := by
  rw [test_sum (p := p) (g := fun S A => ind (S ⊆ A) * g S A) fun A hA =>
    sum_subset_zero_on_sdiff (by simpa) (by simp +contextual) (by simp +contextual)]
  --> ⊢ ∑ S ∈ Λ.powerset, p S * test Λ (fun A => ind (S ⊆ A) * g S A) F = …
  refine sum_congr rfl fun S hS => congrArg _ ?_
  --> S : Finset V;  hS : S ∈ Λ.powerset
  --> ⊢ test Λ (fun A => ind (S ⊆ A) * g S A) F = test Λ (g S) fun B => F (S ∪ B)
  rw [test_sum (p := mob (g S)) (g := fun B A => ind (S ∪ B ⊆ A)) fun A hA => by
    --> A : Finset V;  hA : A ⊆ Λ
    --> ⊢ ind (S ⊆ A) * g S A = ∑ S_1 ∈ Λ.powerset, mob (g S) S_1 * ind (S ∪ S_1 ⊆ A)
    simp only [eq_sum_mob_ind (g S) hA, mul_sum, union_subset_iff, ind_and, mul_left_comm]]
  --> ⊢ ∑ S_1 ∈ Λ.powerset, mob (g S) S_1 * test Λ (fun A => ind (S ∪ S_1 ⊆ A)) F = test Λ (g S) fun B => F (S ∪ B)
  exact sum_congr rfl fun B hB => by rw [test_ind (by grind)]

#pace Bethe.test_powerset
/-- The heaps under `T`, tested after adding `U` to their support. -/
def under (Λ : Finset V) (p F : Finset V → ℝ) (T U : Finset V) : ℝ :=
  test Λ (fun A => gas p (A \ T) / gas p A) fun B => F (U ∪ B)

def Env (p F H : Finset V → ℝ) : Prop :=
  ∀ q : Finset V → ℝ, (∀ S, 0 ≤ q S) → (∀ S, q S ≤ p S) → ∀ Λ U, ∀ T ⊆ U, under Λ q F T U ≤ H U

theorem Dob.env (d : Dob ξ p) (hF : ∀ B, F B ≤ 1) : Env p F (ξ ^ #·) := fun q h0 h Λ U T hT => by
  --> ⊢ under Λ q F T U ≤ (fun x => ξ ^ #x) U
  have d := d.anti h0 h
  --> d : Dob ξ q
  grw [under, test, sum_le_sum fun B _ => mul_le_of_le_one_right (d.shearer.mpos_ratio B T B Subset.rfl) (hF _),
    sum_mob, (div_le_iff₀ (d.bound Λ).1).2 ((d.bound Λ).2 T)]
  --> ⊢ ξ ^ #T ≤ (fun x => ξ ^ #x) U
  exact pow_le_pow_right₀ d.one (card_le_card hT)

#pace Bethe.Dob.env
/-- `g U` bounds the sum of `H` over the ways to glue one piece to `U`. -/
def Glues (p H g : Finset V → ℝ) : Prop :=
  (∀ U, 0 ≤ H U) ∧ ∀ Λ U : Finset V, ∑ S ∈ Λ.powerset, ind (¬Disjoint S U) * p S * H (U ∪ S) ≤ g U

theorem Env.step (e : Env p F H) (d : Dob ξ p) (hg : Glues p H g) (ht : t ∈ Set.Icc 0 1) (h0 : ∀ S, 0 ≤ q S)
    (h : ∀ S, q S ≤ t * p S) (hT : T ⊆ U) : under Λ q F T U ≤ F U + t * g U := by
  have le (S : Finset V) := (h S).trans (mul_le_of_le_one_left (d.nonneg S) ht.2)
  --> le : ∀ (S : Finset V), q S ≤ p S
  have s := (d.anti h0 le).shearer
  --> s : Shearer (gas q) q
  suffices under Λ q F T U ≤ F U + ∑ S ∈ Λ.powerset, ind (¬Disjoint S T) * q S * H (U ∪ S) by
    --> this : under Λ q F T U ≤ F U + ∑ S ∈ Λ.powerset, (ind ¬Disjoint S T) * q S * H (U ∪ S)
    grw [this, ← hg.2 Λ U, mul_sum]
    --> ⊢ F U + ∑ S ∈ Λ.powerset, (ind ¬Disjoint S T) * q S * H (U ∪ S) ≤ F U + ∑ i ∈ Λ.powerset, t * ((ind ¬Disjoint i U) * p i * H (U ∪ i))
    · gcongr 2 with S
      --> S : Finset V;  a✝ : S ∈ Λ.powerset
      --> ⊢ (ind ¬Disjoint S T) * q S * H (U ∪ S) ≤ t * ((ind ¬Disjoint S U) * p S * H (U ∪ S))
      have := hg.1 (U ∪ S); have := h0 S; have := ind_nonneg (¬Disjoint S U)
      --> this✝¹ : 0 ≤ H (U ∪ S);  this✝ : 0 ≤ q S;  this : 0 ≤ ind ¬Disjoint S U
      grw [ind_mono (mt (Disjoint.mono_right hT)), h S]; /-> ⊢ (ind ¬Disjoint S U) * (t * p S) * H (U ∪ S) ≤ t * ((ind ¬Disjoint S U) * p S * H (U ∪ S)) -/ linarith
    --> ⊢ 0 ≤ t
    · exact ht.1
  induction T using Finset.induction with
  --> hT : ∅ ⊆ U  ⊢ under Λ q F ∅ U ≤ F U + ∑ S ∈ Λ.powerset, (ind ¬Disjoint S ∅) * q S * H (U ∪ S)
  | empty => simpa [under, (s.pos _).ne'] using (test_ind (F := fun B => F (U ∪ B)) (empty_subset Λ)).le
  | insert v T hv ih =>
    --> v : V;  hv : v ∉ T
    --> ih : T ⊆ U → under Λ q F T U ≤ F U + ∑ S ∈ Λ.powerset, (ind ¬Disjoint S T) * q S * H (U ∪ S)
    --> hT : insert v T ⊆ U
    --> ⊢ under Λ q F (insert v T) U ≤ F U + ∑ S ∈ Λ.powerset, (ind ¬Disjoint S (insert v T)) * q S * H (U ∪ S)
    have k (A : Finset V) : gas q (A \ insert v T) / gas q A = gas q (A \ T) / gas q A
        + ∑ S ∈ A.powerset, ind (v ∈ S ∧ Disjoint S T) * q S * (gas q (A \ (T ∪ S)) / gas q A) := by
      rw [sdiff_insert, gas_erase, add_div, sum_div]
      --> ⊢ gas q (A \ T) / gas q A + ∑ i ∈ (A \ T).powerset with v ∈ i, q i * gas q ((A \ T) \ i) / gas q A = …
      simp only [ind_eq_ite, ite_mul, zero_mul, one_mul, ← sum_filter, mul_div_assoc, sdiff_sdiff_left]
      --> ⊢ gas q (A \ T) / gas q A + ∑ x ∈ (A \ T).powerset with v ∈ x, q x * (gas q (A \ (T ⊔ x)) / gas q A) = gas q (A \ T) / gas q A + ∑ a ∈ A.powerset with v ∈ a ∧ Disjoint a T, q a * (gas q (A \ (T ∪ a)) / gas q A)
      congr 2; ext; simp [subset_sdiff]; clear * -; /-> ⊢ (a✝ ⊆ A ∧ Disjoint a✝ T) ∧ v ∈ a✝ ↔ a✝ ⊆ A ∧ v ∈ a✝ ∧ Disjoint a✝ T -/ grind only
    have hU := (subset_insert v T).trans hT
    --> hU : T ⊆ U
    simp only [under, k]
    --> ⊢ (test Λ (fun A => gas q (A \ T) / gas q A + ∑ S ∈ A.powerset, ind (v ∈ S ∧ Disjoint S T) * q S * (gas q (A \ (T ∪ S)) / gas q A)) fun B => F (U ∪ B)) ≤ …
    simp only [test, mob_add, add_mul, sum_add_distrib]
    --> ⊢ ∑ x ∈ Λ.powerset, mob (fun A => gas q (A \ T) / gas q A) x * F (U ∪ x) + ∑ x ∈ Λ.powerset, mob (fun A => …) x * F (U ∪ x) ≤ …
    refine (add_le_add (ih hU) (test_powerset _).le).trans ?_
    --> ⊢ (F U + ∑ S ∈ Λ.powerset, (ind ¬Disjoint S T) * q S * H (U ∪ S) + ∑ S ∈ Λ.powerset, ind (v ∈ S ∧ Disjoint S T) * q S * test Λ (fun A => gas q (A \ (T ∪ S)) / gas q A) fun B => F (U ∪ (S ∪ B))) ≤ …
    rw [add_assoc, ← sum_add_distrib]
    --> ⊢ F U + ∑ x ∈ Λ.powerset, ((ind ¬Disjoint x T) * q x * H (U ∪ x) + ind (v ∈ x ∧ Disjoint x T) * q x * test Λ (fun A => gas q (A \ (T ∪ x)) / gas q A) fun B => F (U ∪ (x ∪ B))) ≤ …
    gcongr 2 with S
    --> S : Finset V;  a✝ : S ∈ Λ.powerset
    --> ⊢ ((ind ¬Disjoint S T) * q S * H (U ∪ S) + ind (v ∈ S ∧ Disjoint S T) * q S * test Λ (fun A => gas q (A \ (T ∪ S)) / gas q A) fun B => F (U ∪ (S ∪ B))) ≤ …
    simp only [← union_assoc]
    --> ⊢ (… + ind (v ∈ S ∧ Disjoint S T) * q S * test Λ … fun B => F (U ∪ S ∪ B)) ≤ …
    have := mul_nonneg (ind_nonneg (v ∈ S ∧ Disjoint S T)) (h0 S)
    --> this : 0 ≤ ind (v ∈ S ∧ Disjoint S T) * q S
    grw [← under, e q h0 le Λ _ _ (union_subset_union_left hU)]
    --> ⊢ … + ind (v ∈ S ∧ Disjoint S T) * q S * H (U ∪ S) ≤ …
    by_cases a : v ∈ S <;> by_cases b : Disjoint S T <;> simp [a, b]

#pace Bethe.Env.step
theorem Dob.interpolate (d : Dob ξ (p + q)) (hp : ∀ S, 0 ≤ p S) (hq : ∀ S, 0 ≤ q S) (he : q ∅ = 0)
    (h : ∀ t ∈ Set.Icc (0 : ℝ) 1, (∀ S, 0 ≤ p S + t * q S) → (∀ S, p S + t * q S ≤ p S + q S) →
      ∀ S, under Λ (p + t • q) F S S ≤ f S + t * g S) :
    test Λ (fun A => -Real.log (gas (p + q) A)) F
      ≤ test Λ (fun A => -Real.log (gas p A)) F + ∑ S ∈ Λ.powerset, q S * (f S + g S / 2) := by
  have a {t} (ht : t ∈ Set.Icc 0 1) (S) : 0 ≤ p S + t * q S := add_nonneg (hp S) (mul_nonneg ht.1 (hq S))
  have b {t} (ht : t ∈ Set.Icc 0 1) (S) : p S + t * q S ≤ p S + q S := by nlinarith [ht.2, hq S]
  have k (t : ℝ) (ht : t ∈ Set.Icc 0 1) : Slope (fun t : ℝ => test Λ (fun A => -Real.log (gas (p + t • q) A)) F
      - t ^ 2 * ∑ S ∈ Λ.powerset, q S * (g S / 2))
      (∑ S ∈ Λ.powerset, q S * under Λ (p + t • q) F S S - 2 * t * ∑ S ∈ Λ.powerset, q S * (g S / 2)) t := by
    refine .sub ?_ (.mul_const (by simpa [one_add_one_eq_two] using Slope.pow (x := t) 1) _)
    --> ⊢ Slope (fun t => …) (∑ S ∈ Λ.powerset, q S * under Λ (p + t • q) F S S) t
    simp only [under, ← test_powerset]
    --> ⊢ Slope … (test Λ (fun A => ∑ S ∈ A.powerset, q S * (gas (p + t • q) (A \ S) / gas (p + t • q) A)) F) t
    refine .sum fun B => .mul_const (.sum fun A => .const_mul _ ?_) _
    --> B A : Finset V  ⊢ Slope (fun t => … A) (∑ S ∈ A.powerset, …) t
    have : Slope (fun t : ℝ => gas (p + t • q) A) _ t :=
      .sum fun X => .prod fun S => ((Slope.const (p S)).add (Slope.id.mul_const (q S))).neg
    --> this : Slope (fun t => gas (p + t • q) A) (∑ i ∈ packs A, ∑ i_1 ∈ i, (∏ j ∈ i.erase i_1, -(p + t • q) j) * -(0 + 1 * q i_1)) t
    refine (this.log ((d.anti (a ht) (b ht)).bound A).1).neg.congr ?_
    --> ⊢ -((gas (p + t • q) A)⁻¹ * ∑ i ∈ packs A, ∑ i_1 ∈ i, (∏ j ∈ i.erase i_1, -(p + t • q) j) * -(0 + 1 * q i_1)) = ∑ S ∈ A.powerset, …
    simp only [zero_add, one_mul, mul_neg, sum_neg_distrib, sum_packs he, inv_mul_eq_div, neg_neg, sum_div, mul_div_assoc]
  obtain ⟨t, ht, e⟩ := Slope.mean_value one_pos k
  --> t : ℝ;  ht : t ∈ Set.Ioo 0 1
  --> e : ∑ S ∈ Λ.powerset, q S * under Λ (p + t • q) F S S - 2 * t * ∑ S ∈ Λ.powerset, q S * (g S / 2) = (test Λ (fun A => -Real.log (gas (p + 1 • q) A)) F - 1 ^ 2 * ∑ S ∈ Λ.powerset, q S * (g S / 2) - (test Λ (fun A => -Real.log (gas (p + 0 • q) A)) F - 0 ^ 2 * ∑ S ∈ Λ.powerset, q S * (g S / 2))) / 1
  apply Set.mem_Icc_of_Ioo at ht
  --> ht : t ∈ Set.Icc 0 1
  have := sum_le_sum (s := Λ.powerset) fun S _ => (mul_le_mul_of_nonneg_left (h t ht (a ht) (b ht) S) (hq S)).trans_eq
    (show _ = q S * f S + 2 * t * (q S * (g S / 2)) by ring)
  --> this : ∑ i ∈ Λ.powerset, q i * under Λ (p + t • q) F i i ≤ ∑ i ∈ Λ.powerset, (q i * f i + 2 * t * (q i * (g i / 2)))
  simp only [mul_add, sum_add_distrib, ← mul_sum] at this ⊢
  --> this : … ≤ ∑ x ∈ Λ.powerset, q x * f x + 2 * t * ∑ i ∈ Λ.powerset, q i * (g i / 2)
  --> ⊢ … ≤ … + (∑ x ∈ Λ.powerset, q x * f x + ∑ x ∈ Λ.powerset, q x * (g x / 2))
  simp at e; /-> e : … = test Λ (fun A => -Real.log (gas (p + q) A)) F - ∑ S ∈ Λ.powerset, q S * (g S / 2) - test Λ (fun A => -Real.log (gas p A)) F -/ linarith

#pace Bethe.Dob.interpolate
/-- Heaps of small pieces `p` are counted with care, and those with a large piece `q` crudely. -/
theorem Env.test_le (e : Env p F H) (d : Dob ξ (p + q)) (hg : Glues p H g) (hF : ∀ B, F B ≤ 1)
    (hp : ∀ S, 0 ≤ p S) (hq : ∀ S, 0 ≤ q S) (p0 : p ∅ = 0) (q0 : q ∅ = 0) (Λ : Finset V) :
    test Λ (fun A => -Real.log (gas (p + q) A)) F ≤ ∑ S ∈ Λ.powerset, (p S * (F S + g S / 2) + q S * ξ ^ #S) := by
  have dp := d.anti hp (by simpa)
  --> dp : Dob ξ p
  grw [d.interpolate (f := (ξ ^ #·)) (g := 0) hp hq q0 fun t _ a b S => by simpa using! d.env hF _ a b Λ S S Subset.rfl]
  --> ⊢ test Λ (fun A => -Real.log (gas p A)) F + ∑ S ∈ Λ.powerset, q S * (ξ ^ #S + 0 S / 2) ≤ …
  have := Dob.interpolate (p := 0) (by simpa using dp) (by simp) hp p0 fun t ht a _ S =>
    e.step (Λ := Λ) dp hg ht a (by simp) Subset.rfl
  --> this : test Λ (fun A => -Real.log (gas (0 + p) A)) F ≤ test Λ (fun A => -Real.log (gas 0 A)) F + ∑ S ∈ Λ.powerset, p S * (F S + g S / 2)
  simpa [sum_add_distrib, gas_eq_one (p := 0), test] using this

#pace Bethe.Env.test_le
end
end Bethe

end

section -- Bethe.Limit



/-! Symmetry, the support of `phiB`, and its sum over translation classes. -/
namespace Bethe
open Finset Base Problem Filter Topology
open scoped Pointwise
noncomputable section
variable {G : Finset Bond} {B I R : Finset Site} {α F : Finset Site → ℝ} {P : ℝ}

theorem cint_image {V : Type*} [DecidableEq V] (e : V ≃ V) (A : Finset V) (f : (V → ℕ) → ℝ) (σ : V → ℕ) :
    cint (A.image e) (fun τ => f (τ ∘ e)) σ = cint A f (σ ∘ e) :=
  congrArg ct (funext fun n => sum_bijective (· ∘ e) e.bijective.comp_right
    (fun τ => by rw [mem_cols, mem_cols, e.surjective.forall]; simp) fun _ _ => rfl)

#pace Bethe.cint_image
section
variable (m : lat ≃g lat) (e : Bond) (G : Finset Bond) (R : Finset Site)

def mapBond : Bond := (exists_bond (m.map_adj_iff.2 (adj_tip e))).choose
theorem mapBond_spec : (mapBond m e).1 = m e.1 ∧ tip (mapBond m e) = m (tip e)
    ∨ (mapBond m e).1 = m (tip e) ∧ tip (mapBond m e) = m e.1 :=
  (exists_bond (m.map_adj_iff.2 (adj_tip e))).choose_spec

#pace Bethe.mapBond_spec
theorem mapBond_symm : Function.LeftInverse (mapBond m.symm) (mapBond m) := fun e => bond_ext <| by
  --> ⊢ (mapBond m.symm (mapBond m e)).1 = e.1 ∧ tip (mapBond m.symm (mapBond m e)) = tip e ∨ (mapBond m.symm (mapBond m e)).1 = tip e ∧ tip (mapBond m.symm (mapBond m e)) = e.1
  obtain a | a := mapBond_spec m e <;> obtain b | b := mapBond_spec m.symm (mapBond m e) <;> simp [a, b]

#pace Bethe.mapBond_symm
theorem deg_iso (x : Site) : deg (G.image (mapBond m)) (m x) = deg G x := by
  rw [deg, filter_image, card_image_of_injective _ (mapBond_symm m).injective]
  --> ⊢ #({a ∈ G | (mapBond m a).1 = m x ∨ tip (mapBond m a) = m x}) = deg G x
  exact congrArg card (filter_congr fun e _ => by obtain a | a := mapBond_spec m e <;> simp [a, or_comm])

#pace Bethe.deg_iso
theorem verts_iso : verts (G.image (mapBond m)) = (verts G).image m :=
  ext (m.surjective.forall.2 fun x => by simp [← deg_pos, deg_iso])

#pace Bethe.verts_iso
theorem bonds_iso : bonds (R.image m) = (bonds R).image (mapBond m) := by
  refine ext ((mapBond_symm m.symm).surjective.forall.2 fun e => ?_)
  --> e : Bond
  --> ⊢ mapBond m.symm.symm e ∈ bonds (image (⇑m) R) ↔ mapBond m.symm.symm e ∈ image (mapBond m) (bonds R)
  rw [show m.symm.symm = m from rfl, (mapBond_symm m).injective.mem_finset_image]
  --> ⊢ mapBond m e ∈ bonds (image (⇑m) R) ↔ e ∈ bonds R
  obtain a | a := mapBond_spec m e <;> simp [a, mem_bonds, and_comm]

#pace Bethe.bonds_iso
variable {G} in
theorem IsPoly.iso (h : IsPoly G) : IsPoly (G.image (mapBond m)) := by
  refine ⟨h.nonempty.image _, m.surjective.forall.2 fun x => deg_iso m G x ▸ h.leafless x, fun P c => ?_⟩
  --> P : Site → Prop;  c : ∀ e ∈ image (mapBond m) G, P e.1 ↔ P (tip e)
  --> ⊢ ∀ x ∈ verts (image (mapBond m) G), ∀ y ∈ verts (image (mapBond m) G), P x → P y
  simp only [verts_iso, forall_mem_image] at c ⊢
  --> c : ∀ ⦃x : Bond⦄, x ∈ G → (P (mapBond m x).1 ↔ P (tip (mapBond m x)))
  --> ⊢ ∀ ⦃x : Site⦄, x ∈ verts G → ∀ ⦃x_1 : Site⦄, x_1 ∈ verts G → P (m x) → P (m x_1)
  exact h.conn (P ∘ m) fun e he => by have := c he; have := mapBond_spec m e; clear c; /-> e : Bond;  he : e ∈ G;  this✝ : P (mapBond m e).1 ↔ P (tip (mapBond m e));  this : (mapBond m e).1 = m e.1 ∧ tip (mapBond m e) = m (tip e) ∨ (mapBond m e).1 = m (tip e) ∧ tip (mapBond m e) = m e.1  ⊢ (P ∘ ⇑m) e.1 ↔ (P ∘ ⇑m) (tip e) -/ grind

#pace Bethe.IsPoly.iso
theorem WB_iso : WB (G.image (mapBond m)) = WB G := by
  rw [WB, verts_iso]
  --> ⊢ (cint (image (⇑m) (verts G)) (fun σ => (∏ x ∈ image (⇑m) (verts G), muB (σ x)) * ∏ e ∈ image (mapBond m) G, UB (σ e.1) (σ (tip e))) fun x => 0) = WB G
  refine (cint_congr fun τ _ => ?_).trans (cint_image m.toEquiv _ _ fun _ => 0)
  --> τ : Site → ℕ;  x✝ : ∀ x ∉ image (⇑m) (verts G), τ x = 0
  --> ⊢ (∏ x ∈ image (⇑m) (verts G), muB (τ x)) * ∏ e ∈ image (mapBond m) G, UB (τ e.1) (τ (tip e)) = (∏ x ∈ verts G, muB ((τ ∘ ⇑m.toEquiv) x)) * ∏ e ∈ G, UB ((τ ∘ ⇑m.toEquiv) e.1) ((τ ∘ ⇑m.toEquiv) (tip e))
  rw [prod_image m.injective.injOn, prod_image (mapBond_symm m).injective.injOn]
  --> ⊢ (∏ x ∈ verts G, muB (τ (m x))) * ∏ x ∈ G, UB (τ (mapBond m x).1) (τ (tip (mapBond m x))) = …
  refine congrArg _ (prod_congr rfl fun e _ => ?_)
  --> e : Bond;  x✝ : e ∈ G
  --> ⊢ UB (τ (mapBond m e).1) (τ (tip (mapBond m e))) = UB ((τ ∘ ⇑m.toEquiv) e.1) ((τ ∘ ⇑m.toEquiv) (tip e))
  obtain a | a := mapBond_spec m e <;> simp only [a, Function.comp, RelIso.coe_fn_toEquiv]
  --> a : (mapBond m e).1 = m (tip e) ∧ tip (mapBond m e) = m e.1
  --> ⊢ UB (τ (m (tip e))) (τ (m e.1)) = UB (τ (m e.1)) (τ (m (tip e)))
  unfold UB; /-> ⊢ (if τ (m (tip e)) = 0 then if τ (m e.1) = 0 then -sB ^ 2 else -sB else if τ (m e.1) = 0 then -sB else if τ (m (tip e)) = τ (m e.1) then bB else (bB - 1) / 2) = if τ (m e.1) = 0 then if τ (m (tip e)) = 0 then -sB ^ 2 else -sB else if τ (m (tip e)) = 0 then -sB else if τ (m e.1) = τ (m (tip e)) then bB else (bB - 1) / 2 -/ split_ifs <;> first | rfl | omega

#pace Bethe.WB_iso
theorem wB_iso : wB (G.image (mapBond m)) = wB G := by
  rw [wB, wB, WB_iso, Iff.intro (IsPoly.iso m (G := G)) fun h => by
    --> h : IsPoly (image (mapBond m) G)  ⊢ IsPoly G
    simpa only [image_image, (mapBond_symm m).id, image_id] using h.iso m.symm]

#pace Bethe.wB_iso
theorem pB_iso : pB (R.image m) = pB R := by
  simp only [pB, sum_filter, bonds_iso, powerset_image, sum_image (image_injective (mapBond_symm m).injective).injOn,
    verts_iso, wB_iso, image_inj m.injective]

#pace Bethe.pB_iso
theorem ZB_iso : ZB (R.image m) = ZB R := by
  simp only [ZB_eq_sum, bonds_iso, powerset_image, sum_image (image_injective (mapBond_symm m).injective).injOn, WB_iso]

#pace Bethe.ZB_iso
theorem nlZB_iso : nlZB (R.image m) = nlZB R := by simp only [nlZB, ZB_iso]
#pace Bethe.nlZB_iso
theorem phiB_iso : phiB (R.image m) = phiB R := by simp only [phiB, mob_image m.injective, nlZB_iso]
#pace Bethe.phiB_iso
end

@[simp] theorem phiB_shift (t : Site) (B : Finset Site) : phiB (t +ᵥ B) = phiB B := phiB_iso (shiftIso t) B
#pace Bethe.phiB_shift
@[simp] theorem pB_shift (t : Site) (B : Finset Site) : pB (t +ᵥ B) = pB B := pB_iso (shiftIso t) B

#pace Bethe.pB_shift
theorem phiB_nonneg (B : Finset Site) : 0 ≤ phiB B := shearerB.mpos_log B B Subset.rfl
#pace Bethe.phiB_nonneg
@[simp] theorem phiB_empty : phiB ∅ = 0 := by simp [phiB, nlZB, shearerB.empty]
#pace Bethe.phiB_empty
theorem sum_phiB (R : Finset Site) : ∑ B ∈ R.powerset, phiB B = nlZB R := sum_mob _ _
#pace Bethe.sum_phiB
theorem pB_le_phiB (B : Finset Site) : pB B ≤ phiB B :=
  B.eq_empty_or_nonempty.elim (by simp +contextual) fun ⟨_, h⟩ => le_mob_log shearerB h

#pace Bethe.pB_le_phiB
theorem phiB_support (h : phiB B ≠ 0) : B.Nonempty ∧ IsConn lat B ∧ ∀ v ∈ B, 2 ≤ #(lat.neighborFinset v ∩ B) := by
  classical
  refine ⟨nonempty_of_ne_empty fun e => h (e ▸ phiB_empty), fun P c x hx y hy p => ?_, fun v hv => ?_⟩
  --> P : Site → Prop;  c : ∀ a ∈ B, ∀ b ∈ B, lat.Adj a b → P a → P b;  x : Site;  hx : x ∈ B;  y : Site
  --> hy : y ∈ B;  p : P x  ⊢ P y
  · refine (mem_filter.1 (mob_log_conn shearerB h (fun S hS n v hv q u hu => ?_) hx (mem_filter.2 ⟨hx, p⟩) hy)).2
    --> S : Finset Site;  hS : S ⊆ B;  n : pB S ≠ 0;  v : Site;  hv : v ∈ S;  q : v ∈ filter P B;  u : Site
    --> hu : u ∈ S  ⊢ u ∈ filter P B
    obtain ⟨G, g, rfl⟩ := pB_support n
    --> G : Finset Bond;  g : IsPoly G;  hS : verts G ⊆ B;  n : pB (verts G) ≠ 0;  hv : v ∈ verts G
    --> hu : u ∈ verts G
    refine mem_filter.2 ⟨hS hu, g.conn P (fun e he => ?_) v hv u hu (mem_filter.1 q).2⟩
    --> e : Bond;  he : e ∈ G  ⊢ P e.1 ↔ P (tip e)
    obtain ⟨a, b⟩ := mem_bonds.1 (subset_bonds.2 hS he)
    --> a : e.1 ∈ B;  b : tip e ∈ B
    exact ⟨c _ a _ b (adj_tip e), c _ b _ a (adj_tip e).symm⟩
  --> v : Site;  hv : v ∈ B
  · obtain ⟨S, hS, hv, n⟩ := mob_log_cover shearerB h hv
    --> S : Finset Site;  hS : S ⊆ B;  hv : v ∈ S;  n : pB S ≠ 0
    obtain ⟨G, g, rfl⟩ := pB_support n
    --> G : Finset Bond;  g : IsPoly G;  hS : verts G ⊆ B;  hv : v ∈ verts G;  n : pB (verts G) ≠ 0
    exact (g.deg_mem hv).1.trans (deg_le_card hS)

#pace Bethe.phiB_support
theorem hasSum_nlZB (hα : IsAnchor α) (R : Finset Site) : HasSum (fun B => α B * (#(fits B R) * phiB B)) (nlZB R) :=
  sum_phiB R ▸ hα.hasSum_fits phiB_nonneg phiB_empty phiB_shift R

#pace Bethe.hasSum_nlZB
/-- For any invariant weight, the sum over classes is the density in large cubes. -/
theorem hasSum_iff_tendsto (hα : IsAnchor α) (h0 : ∀ B, 0 ≤ F B) (he : F ∅ = 0) (hF : ∀ (t : Site) B, F (t +ᵥ B) = F B) :
    HasSum (fun B => α B * F B) P ↔ Tendsto (fun L : ℕ => (∑ B ∈ (cube L).powerset, F B) / L ^ 3) atTop (𝓝 P) := by
  let u (L : ℕ) (B : Finset Site) := α B * F B * ∏ i, ((L - span B i : ℕ) : ℝ) / L
  have a0 (B) : 0 ≤ α B * F B := mul_nonneg (hα.nonneg B) (h0 B)
  have u0 (L B) : 0 ≤ u L B := mul_nonneg (a0 B) (by positivity)
  have hs (L : ℕ) : HasSum (u L) ((∑ B ∈ (cube L).powerset, F B) / L ^ 3) := by
    refine ((hα.hasSum_fits h0 he hF (cube L)).div_const _).congr_fun fun B => ?_
    --> B : Finset Site  ⊢ u L B = α B * (↑(#(fits B (cube L))) * F B) / ↑L ^ 3
    obtain rfl | n := B.eq_empty_or_nonempty
    --> ⊢ u L ∅ = α ∅ * (↑(#(fits ∅ (cube L))) * F ∅) / ↑L ^ 3
    · simp [u, he]
    --> n : B.Nonempty
    · simp [u, cube_eq_brick, card_fits_brick n]; /-> ⊢ α B * F B * ((∏ x, ↑(L - span B x)) / ↑L ^ 3) = α B * ((∏ i, ↑(L - span B i)) * F B) / ↑L ^ 3 -/ ring
  have lim (B) : Tendsto (u · B) atTop (𝓝 (α B * F B)) := by
    simpa only [prod_const_one, mul_one] using
      (tendsto_finsetProd univ fun i _ => tendsto_sub_div (span B i)).const_mul (α B * F B)
  have k (s : Summable fun B => α B * F B) := (tendsto_tsum_of_dominated_convergence s lim (.of_forall fun L B =>
    (Real.norm_of_nonneg (u0 L B)).trans_le (mul_le_of_le_one_right (a0 B) (prod_le_one (fun _ _ => by positivity)
      fun _ _ => div_le_one_of_le₀ (by simp) (by simp))))).congr fun L => (hs L).tsum_eq
  --> k : (Summable fun B => α B * F B) → Tendsto (fun L => (∑ B ∈ (cube L).powerset, F B) / ↑L ^ 3) atTop (𝓝 (∑' (k : Finset Site), α k * F k))
  refine ⟨fun h => h.tsum_eq ▸ k h.summable, fun h => ?_⟩
  --> h : Tendsto (fun L => (∑ B ∈ (cube L).powerset, F B) / ↑L ^ 3) atTop (𝓝 P)
  --> ⊢ HasSum (fun B => α B * F B) P
  have s := summable_of_sum_le a0 fun s => le_of_tendsto_of_tendsto' (tendsto_finsetSum s fun B _ => lim B) h
    fun L => sum_le_hasSum s (fun B _ => u0 L B) (hs L)
  --> s : Summable fun i => α i * F i
  exact tendsto_nhds_unique (k s) h ▸ s.hasSum

#pace Bethe.hasSum_iff_tendsto
theorem nlZB_bounds (h : ∀ x, x ∈ I ↔ x ∈ R ∧ ghosts R x = 0) :
    nlZ lat I + 3 * Real.log (1 - sB ^ 2) * (#R - #I) - f0 * #R ≤ nlZB R
      ∧ nlZB R ≤ nlZ lat I + -Real.log (1 - tB) * (#R - #I) - f0 * #R := by
  have t : 0 < 1 - tB := by linarith [tB_mem.2]
  have := Z_pos (G := lat) I; have := Zg_pos R; have := one_sub_sB_pos; have s := one_sub_sB_sq_pos
  --> this✝¹ : 0 < Z lat I;  this✝ : 0 < Zg tB R;  this : 0 < 1 - sB;  s : 0 < 1 - sB ^ 2
  have a := Real.log_le_log (by positivity) (Zg_bounds h).1
  --> a : Real.log (Z lat I * (1 - tB) ^ #(R \ I)) ≤ Real.log (Zg tB R)
  have b := Real.log_le_log (by positivity) (Zg_bounds h).2
  --> b : Real.log (Zg tB R) ≤ Real.log (Z lat I)
  have l := Real.log_nonpos s.le (sub_le_self _ (sq_nonneg _))
  --> l : Real.log (1 - sB ^ 2) ≤ 0
  have i : I ⊆ R := fun x m => ((h x).1 m).1
  have g : (3 * #I : ℝ) ≤ #(bonds R) ∧ (#(bonds R) : ℝ) ≤ 3 * #R := by
    have e := sum_ghosts R
    --> e : ∑ x ∈ R, ghosts R x + 2 * #(bonds R) = #R * 6
    rw [← sum_sdiff i, sum_eq_zero fun x m => ((h x).1 m).2] at e
    --> e : ∑ x ∈ R \ I, ghosts R x + 0 + 2 * #(bonds R) = #R * 6
    have : _ ≤ _ * 6 := sum_le_card_nsmul (R \ I) (fun x => ghosts R x) 6 fun x m =>
      Nat.le.intro (ghosts_add_deg (sdiff_subset m))
    --> this : ∑ x ∈ R \ I, ghosts R x ≤ #(R \ I) * 6
    have := card_sdiff_add_card_eq_card i
    --> this : #(R \ I) + #I = #R
    norm_cast; /-> ⊢ 3 * #I ≤ #(bonds R) ∧ #(bonds R) ≤ 3 * #R -/ omega
  simp (disch := positivity) only [nlZB, ZB, f0, nlZ, Real.log_mul, Real.log_div, Real.log_pow, cast_card_sdiff i] at a ⊢
  --> a : Real.log (Z lat I) + (↑(#R) - ↑(#I)) * Real.log (1 - tB) ≤ Real.log (Zg tB R)
  --> ⊢ -Real.log (Z lat I) + … - (3 * Real.log (1 - sB ^ 2) - Real.log (1 - sB)) * ↑(#R) ≤ -(↑(#(bonds R)) * Real.log (1 - sB ^ 2) - ↑(#R) * Real.log (1 - sB) + Real.log (Zg tB R)) ∧ -(↑(#(bonds R)) * Real.log (1 - sB ^ 2) - ↑(#R) * Real.log (1 - sB) + Real.log (Zg tB R)) ≤ -Real.log (Z lat I) + … - (3 * Real.log (1 - sB ^ 2) - Real.log (1 - sB)) * ↑(#R)
  constructor <;> linarith only [a, b, mul_le_mul_of_nonpos_left g.1 l, mul_le_mul_of_nonpos_left g.2 l]

#pace Bethe.nlZB_bounds
theorem hasSum_phiB (hα : IsAnchor α) : HasSum (fun B => α B * phiB B) (free - f0) := by
  rw [hasSum_iff_tendsto hα phiB_nonneg phiB_empty phiB_shift, ← tendsto_add_atTop_iff_nat 2]
  --> ⊢ Tendsto (fun n => (∑ B ∈ (cube (n + 2)).powerset, phiB B) / ↑(n + 2) ^ 3) atTop (𝓝 (free - f0))
  have b (L : ℕ) := @nlZB_bounds ((1 : Site) +ᵥ cube L) (cube (L + 2)) fun x => by
    --> L : ℕ;  x : Site  ⊢ x ∈ 1 +ᵥ cube L ↔ x ∈ cube (L + 2) ∧ ghosts (cube (L + 2)) x = 0
    simp only [ghosts_eq_zero, lat_adj_dir, forall_exists_index, forall_apply_eq_imp_iff, mem_shift, mem_cube,
      forall_fin3, Pi.add_apply]
    --> ⊢ (0 ≤ (x - 1) 0 ∧ (x - 1) 0 < ↑L) ∧ (0 ≤ (x - 1) 1 ∧ (x - 1) 1 < ↑L) ∧ 0 ≤ (x - 1) 2 ∧ (x - 1) 2 < ↑L ↔ ((0 ≤ x 0 ∧ x 0 < ↑(L + 2)) ∧ (0 ≤ x 1 ∧ x 1 < ↑(L + 2)) ∧ 0 ≤ x 2 ∧ x 2 < ↑(L + 2)) ∧ ∀ (a : Fin 6), (0 ≤ x 0 + dir a 0 ∧ x 0 + dir a 0 < ↑(L + 2)) ∧ (0 ≤ x 1 + dir a 1 ∧ x 1 + dir a 1 < ↑(L + 2)) ∧ 0 ≤ x 2 + dir a 2 ∧ x 2 + dir a 2 < ↑(L + 2)
    simp only [Fin.forall_fin_succ, dir, Matrix.cons_val_succ, Matrix.cons_val, Pi.sub_apply, Pi.one_apply, IsEmpty.forall_iff, and_true]; omega
  --> b : ∀ (L : ℕ), nlZ lat (1 +ᵥ cube L) + 3 * Real.log (1 - sB ^ 2) * (↑(#(cube (L + 2))) - ↑(#(1 +ᵥ cube L))) - f0 * ↑(#(cube (L + 2))) ≤ nlZB (cube (L + 2)) ∧ nlZB (cube (L + 2)) ≤ nlZ lat (1 +ᵥ cube L) + -Real.log (1 - tB) * (↑(#(cube (L + 2))) - ↑(#(1 +ᵥ cube L))) - f0 * ↑(#(cube (L + 2)))
  simp only [nlZ_shift, card_vadd_finset, card_cube, Nat.cast_pow, sum_phiB] at b ⊢
  --> b : ∀ (L : ℕ), nlZ lat (cube L) + 3 * Real.log (1 - sB ^ 2) * (↑(L + 2) ^ 3 - ↑L ^ 3) - f0 * ↑(L + 2) ^ 3 ≤ nlZB (cube (L + 2)) ∧ nlZB (cube (L + 2)) ≤ nlZ lat (cube L) + -Real.log (1 - tB) * (↑(L + 2) ^ 3 - ↑L ^ 3) - f0 * ↑(L + 2) ^ 3
  --> ⊢ Tendsto (fun n => nlZB (cube (n + 2)) / ↑(n + 2) ^ 3) atTop (𝓝 (free - f0))
  have r := (tendsto_natCast_div_add_atTop (2 : ℝ)).pow 3
  --> r : Tendsto (fun x => (↑x / (↑x + 2)) ^ 3) atTop (𝓝 (1 ^ 3))
  have k (c : ℝ) : Tendsto (fun L : ℕ => (nlZ lat (cube L) + c * ((L + 2 : ℕ) ^ 3 - L ^ 3) - f0 * (L + 2 : ℕ) ^ 3)
      / (L + 2 : ℕ) ^ 3) atTop (𝓝 (free - f0)) := by
    have := ((tendsto_free.mul r).add ((r.const_sub 1).const_mul c)).sub_const f0
    --> this : Tendsto (fun x => nlZ lat (cube x) / ↑x ^ 3 * (↑x / (↑x + 2)) ^ 3 + c * (1 - (↑x / (↑x + 2)) ^ 3) - f0) atTop (𝓝 (free * 1 ^ 3 + c * (1 - 1 ^ 3) - f0))
    simp only [one_pow, mul_one, sub_self, mul_zero, add_zero] at this
    --> this : Tendsto … atTop (𝓝 (free - f0))
    exact this.congr' ((eventually_gt_atTop 0).mono fun L hL => by push_cast; /-> L : ℕ;  hL : 0 < L  ⊢ nlZ lat (cube L) / ↑L ^ 3 * (↑L / (↑L + 2)) ^ 3 + c * (1 - (↑L / (↑L + 2)) ^ 3) - f0 = (nlZ lat (cube L) + c * ((↑L + 2) ^ 3 - ↑L ^ 3) - f0 * (↑L + 2) ^ 3) / (↑L + 2) ^ 3 -/ field_simp)
  exact (k _).squeeze (k _) (fun L => div_le_div_of_nonneg_right (b L).1 (by positivity))
    fun L => div_le_div_of_nonneg_right (b L).2 (by positivity)

#pace Bethe.hasSum_phiB
end
end Bethe

end

section -- Flm.Mass



/-! The weight of the covered sets, by inclusion-exclusion on one facet at a time. -/
namespace Flm
open Finset Base Problem Numerics Bethe
open scoped Pointwise
noncomputable section

variable {i o s t : ℕ} {h : ℕ → ℤ} {B R : Finset Site} {C D : Finset Site → Prop} {α : Finset Site → ℝ}

def mass (C : Finset Site → Prop) : ℝ := ∑' B, phiB B * ind (C B)
def Touch (h : ℕ → ℤ) (s : ℕ) (B : Finset Site) : Prop := In h B ∧ ∀ f < 18, fl_bit (fl_mask s) f = 1 → hull B f = h f
def entry (j : ℕ) : ℝ := mass (Touch (base (fl_key (j % fl_n))) (j / fl_n))

theorem entry_eq (hi : i < fl_n) : entry (s * fl_n + i) = mass (Touch (base (fl_key i)) s) := by
  rw [entry, mul_comm, Nat.mul_add_mod, Nat.mod_eq_of_lt hi, Nat.mul_add_div (Nat.zero_lt_of_lt hi), Nat.div_eq_of_lt hi, add_zero]

#pace Flm.entry_eq
theorem mass_congr (e : ∀ B, Core B → (C B ↔ D B)) : mass C = mass D := tsum_congr fun B => by
  --> ⊢ phiB B * ind (C B) = phiB B * ind (D B)
  by_cases z : phiB B = 0
  --> z : phiB B = 0
  · simp [z]
  --> z : ¬phiB B = 0
  · rw [e B ((phiB_support z).imp_right (·.2))]

#pace Flm.mass_congr
theorem hasSum_mass (e : ∀ B, C B → In h B) : HasSum (fun B => phiB B * ind (C B)) (mass C) := by
  refine (summable_of_ne_finset_zero (s := (Fintype.piFinset fun i : Fin 3 => Icc (-h (12 + 2 * i)) (h (13 + 2 * i))).powerset) fun B n => ?_).hasSum
  --> B : Finset (Fin 3 → ℤ)
  --> n : B ∉ (Fintype.piFinset fun i => Icc (-h (12 + 2 * ↑i)) (h (13 + 2 * ↑i))).powerset
  --> ⊢ phiB B * ind (C B) = 0
  refine mul_eq_zero_of_right _ (ind_neg fun c => n (mem_powerset.2 fun x m => Fintype.mem_piFinset.2 fun i => ?_))
  --> c : C B;  x : Fin 3 → ℤ;  m : x ∈ B;  i : Fin 3  ⊢ x i ∈ Icc (-h (12 + 2 * ↑i)) (h (13 + 2 * ↑i))
  have := (e B c).dot_le m
  --> this : ∀ f < 18, dot f x ≤ h f
  exact mem_Icc.2 ⟨Int.neg_le_of_neg_le ((dot_face x i).1 ▸ this _ (face_facts i).1.1), (dot_face x i).2 ▸ this _ (face_facts i).2.1⟩

#pace Flm.hasSum_mass
theorem mass_subset : mass (· ⊆ R) = nlZB R := by
  rw [mass, tsum_eq_sum (s := R.powerset) fun B n => by rw [ind_neg (mt mem_powerset.2 n), mul_zero], ← sum_phiB]
  --> ⊢ ∑ b ∈ R.powerset, phiB b * ind (b ⊆ R) = ∑ B ∈ R.powerset, phiB B
  exact sum_congr rfl fun B m => by rw [ind_pos (mem_powerset.1 m), mul_one]

#pace Flm.mass_subset
variable (F : Flm.Cov.facts) (K : Flm.Kids.facts)
include F

theorem Shape.mass_eq (sh : Shape o h) (b : ∀ f < 18, fl_bit (fl_mask t) (fp (o % 48) f) = fl_bit (fl_mask s) f) :
    mass (Touch (base (fl_key (o / 48))) t) = mass (Touch h s) := by
  obtain ⟨m, e⟩ := sh.iso F
  --> m : lat ≃g lat
  --> e : ∀ (B : Finset Site), B.Nonempty → (cov (image (⇑m) B) ↔ cov B) ∧ ∀ f < 18, hull (image (⇑m) B) (fp (o % 48) f) = hull B f + (base (fl_key (o / 48)) (fp (o % 48) f) - h f)
  have this (B) : m.toEquiv.finsetCongr B = B.image m := map_eq_image _ _
  rw [mass, ← m.toEquiv.finsetCongr.tsum_eq]
  --> ⊢ ∑' (c : Finset Site), phiB (m.finsetCongr c) * ind (Touch (base (fl_key (o / 48))) t (m.finsetCongr c)) = mass (Touch h s)
  simp only [this, phiB_iso]
  --> ⊢ ∑' (c : Finset Site), phiB c * ind (Touch (base (fl_key (o / 48))) t (image (⇑m) c)) = mass (Touch h s)
  refine mass_congr fun B c => and_congr ?_ ?_ <;> refine (forall_fp F o).trans (forall₂_congr fun f l => ?_) <;>
    simp only [(e B c.1).2 f l, b f l, Int.add_comm (hull B f), sub_add, sub_le_self_iff, sub_eq_self, Int.sub_nonneg, Int.sub_eq_zero,
      eq_comm (a := h f)]

#pace Flm.Shape.mass_eq
theorem ind_cov : ind (cov B) = ∑ o ∈ range fl_N, ind (fl_find (fl_okey o) = o) * ind (Shape o (hull B)) := by
  simp only [← ind_and]
  --> ⊢ ind (cov B) = ∑ x ∈ range fl_N, ind (fl_find (fl_okey x) = x ∧ Shape x (hull B))
  by_cases c : cov B
  swap; /-> c : ¬cov B -/ rw [ind_neg c, sum_eq_zero fun o m => ind_neg fun s => c ⟨o, mem_range.1 m, s.2⟩]
  --> c : cov B
  obtain ⟨o, ho, s⟩ := id c
  --> o : ℕ;  ho : o < fl_N;  s : Shape o (hull B)
  obtain ⟨l, e, w⟩ := okey_spec F ho
  --> l : fl_okey o < 2 ^ 60;  e : fl_cov (fl_okey o) = 1;  w : ∀ f < 18, fl_kd (fl_okey o) f = fl_ow o f
  simp only [fl_cov, ite_eq_left_iff, zero_ne_one, imp_false, not_not] at e
  --> e : fl_find (fl_okey o) < fl_N ∧ fl_okey (fl_find (fl_okey o)) = fl_okey o
  rw [ind_pos c, sum_eq_single_of_mem _ (mem_range.2 e.1),
    ind_pos ⟨by rw [e.2], fun f l => by rw [s f l, ← w f l, ← (okey_spec F e.1).2.2 f l, e.2]⟩]
  --> ⊢ ∀ b ∈ range fl_N, b ≠ fl_find (fl_okey o) → ind (fl_find (fl_okey b) = b ∧ Shape b (hull B)) = 0
  refine fun p m n => ind_neg fun ⟨a, b⟩ => n ?_
  --> p : ℕ;  m : p ∈ range fl_N;  n : p ≠ fl_find (fl_okey o)
  --> x✝ : fl_find (fl_okey p) = p ∧ Shape p (hull B);  a : fl_find (fl_okey p) = p;  b : Shape p (hull B)
  --> ⊢ p = fl_find (fl_okey o)
  obtain ⟨u, -, v⟩ := okey_spec F (mem_range.1 m)
  --> u : fl_okey p < 2 ^ 60;  v : ∀ f < 18, fl_kd (fl_okey p) f = fl_ow p f
  rw [key_ext l u fun f l => by rw [v f l, w f l, ← Nat.cast_inj (R := ℤ), ← s f l, b f l], a]

#pace Flm.ind_cov
include K

theorem entry_rec (hi : i < fl_n) (hs : s < 171) (n : s ≠ 0) : fl_left s i < s * fl_n + i ∧
    entry (s * fl_n + i) = entry (fl_left s i) - if fl_right s i < s * fl_n + i then entry (fl_right s i) else 0 := by
  obtain ⟨p, l, b, img⟩ := (K.2.2.1 s hs).resolve_left n
  --> p : fl_prev s < s;  l : fl_top s < 18
  --> b : ∀ t < 18, fl_bit (fl_mask s) t = if t = fl_top s then 1 else fl_bit (fl_mask (fl_prev s)) t
  --> img : ∀ g < 48, fl_img (48 * s + g) < s ∧ ∀ t < 18, fl_bit (fl_mask (fl_img (48 * s + g))) (fl_fp (18 * g + t)) = fl_bit (fl_mask (fl_prev s)) t
  have k := kid_spec F K hi l
  --> k : Kid (fun B => In (base (fl_key i)) B ∧ hull B (fl_top s) ≠ base (fl_key i) (fl_top s)) (base (fl_key i)) (fl_kids (18 * i + fl_top s))
  have lt {t j} (a : t < s) (b : j < fl_n) : t * fl_n + j < s * fl_n + i := by
    rw [t.mul_comm, s.mul_comm]; /-> ⊢ fl_n * t + j < fl_n * s + i -/ exact Nat.lt_add_right _ (row_lt a b)
  rw [eqn% fl_left, entry_eq hi, entry_eq hi, eqn% fl_right]; dsimp only
  use lt p hi
  generalize fl_kids _ = e, base _ = H at k ⊢
  --> e : ℕ;  H : ℕ → ℤ;  k : Kid (fun B => In H B ∧ hull B (fl_top s) ≠ H (fl_top s)) H e  ⊢ (long)
  let C B := Touch H (fl_prev s) B ∧ hull B (fl_top s) ≠ H (fl_top s)
  rw [(hasSum_mass (C := Touch H s) fun _ => (·.1)).unique (((hasSum_mass (C := Touch H (fl_prev s)) fun _ => (·.1)).sub
    (hasSum_mass (C := C) fun _ => (·.1.1))).congr_fun fun B => ?_), sub_right_inj]
  swap
  --> B : Finset Site
  --> ⊢ phiB B * ind (Touch H s B) = phiB B * ind (Touch H (fl_prev s) B) - phiB B * ind (C B)
  · rw [show Touch H s B ↔ Touch H (fl_prev s) B ∧ hull B (fl_top s) = H (fl_top s) by unfold Touch; clear * - l b; /-> ⊢ (In H B ∧ ∀ f < 18, fl_bit (fl_mask s) f = 1 → hull B f = H f) ↔ (In H B ∧ ∀ f < 18, fl_bit (fl_mask (fl_prev s)) f = 1 → hull B f = H f) ∧ hull B (fl_top s) = H (fl_top s) -/ grind,
      ind_and, ind_and _ (¬_), ind_not]; /-> ⊢ phiB B * (ind (Touch H (fl_prev s) B) * ind (hull B (fl_top s) = H (fl_top s))) = … - phiB B * (ind (Touch H (fl_prev s) B) * (1 - ind (hull B (fl_top s) = H (fl_top s)))) -/ ring
  have z (n : ∀ B, Core B → ¬C B) : mass C = 0 := (mass_congr fun B c => iff_false_intro (n B c)).trans (by simp [mass])
  obtain ⟨o, k⟩ | ⟨o, h, sh, g⟩ := k
  --> o : e / 262144 = fl_N
  --> k : ∀ (B : Finset Site), Core B → ¬(fun B => In H B ∧ hull B (fl_top s) ≠ H (fl_top s)) B  ⊢ (long)
  · simpa only [o, Nat.lt_irrefl, false_and, if_false] using z fun B c t => k B c ⟨t.1.1, t.2⟩
  --> o : e / 262144 < fl_N;  h : ℕ → ℤ;  sh : Shape (e / 262144) h
  --> g : Cuts (fun B => In H B ∧ hull B (fl_top s) ≠ H (fl_top s)) H h (e % 262144)  ⊢ (long)
  have sub (m e) : fl_out (m % 512 * 512 + e % 512) + fl_out (m / 512 * 512 + e / 512 % 512) = 0 ↔
      ∀ f < 18, fl_bit m f = 1 → fl_bit (e % 262144) f = 1 := by
    clear * -
    have a (m f) : fl_bit m f = (m.testBit f).toNat := (Nat.toNat_testBit _ _).symm
    have b (m e : ℕ) : fl_out (m * 512 + e % 512) = 0 ↔ ∀ f < 9, m.testBit f → e.testBit f := by
      have : ∀ a b : Bool, a.toNat - b.toNat = 0 ↔ a → b := by decide
      rw [fl_out, m.mul_comm, Nat.mul_add_div (by decide), Nat.mod_div_self, Nat.mul_add_mod, Nat.mod_mod, sum_eq_zero_iff]
      --> ⊢ (∀ i ∈ range 9, fl_bit (m + 0) i - fl_bit (e % 512) i = 0) ↔ ∀ f < 9, m.testBit f = true → e.testBit f = true
      simp +contextual only [mem_range, Nat.add_zero, a, this, Nat.testBit_mod_two_pow _ 9, decide_true, Bool.true_and]
    simp +contextual only [a, b, Nat.testBit_mod_two_pow _ 9, Nat.testBit_mod_two_pow _ 18, @Nat.testBit_div_two_pow 9,
      decide_true, Bool.true_and, Bool.toNat_eq_one, Nat.add_eq_zero_iff]
    --> ⊢ ((∀ f < 9, m.testBit f = true → e.testBit f = true) ∧ ∀ f < 9, m.testBit (f + 9) = true → e.testBit (f + 9) = true) ↔ ∀ f < 18, m.testBit f = true → e.testBit f = true
    exact ⟨fun ⟨a, b⟩ f l => (f.lt_or_ge 9).elim (a f) fun u => Nat.sub_add_cancel u ▸ b _ (Nat.sub_lt_right_of_lt_add u l),
      fun a => ⟨fun f l => a _ (l.trans (by decide)), fun f l => a _ (Nat.add_lt_add_right l 9)⟩⟩
  simp only [sub, o, true_and]
  --> ⊢ mass C = if (if ∀ f < 18, fl_bit (fl_mask (fl_prev s)) f = 1 → fl_bit (e % 262144) f = 1 then fl_img (48 * s + e / 262144 % 48) * fl_n + e / 262144 / 48 else s * fl_n + i) < s * fl_n + i then entry (if ∀ f < 18, fl_bit (fl_mask (fl_prev s)) f = 1 → fl_bit (e % 262144) f = 1 then fl_img (48 * s + e / 262144 % 48) * fl_n + e / 262144 / 48 else s * fl_n + i) else 0
  have sq (B) (c : Core B) (t : C B) (f) (l : f < 18) (m) : h f = H f :=
    (g.le f l).antisymm (t.1.2 f l m ▸ (g.iff B c).2 ⟨t.1.1, t.2⟩ f l)
  by_cases m : ∀ f < 18, fl_bit (fl_mask (fl_prev s)) f = 1 → fl_bit (e % 262144) f = 1
  swap; /-> m : ¬∀ f < 18, fl_bit (fl_mask (fl_prev s)) f = 1 → fl_bit (e % 262144) f = 1 -/ rw [if_neg m, if_neg (lt_irrefl _), z fun B c t => m fun f l m => (g.bit f l).2 (sq B c t f l m)]
  --> m : ∀ f < 18, fl_bit (fl_mask (fl_prev s)) f = 1 → fl_bit (e % 262144) f = 1
  obtain ⟨q, img⟩ := img (e / 262144 % 48) (Nat.mod_lt _ (by decide))
  --> q : fl_img (48 * s + e / 262144 % 48) < s
  --> img : ∀ t < 18, fl_bit (fl_mask (fl_img (48 * s + e / 262144 % 48))) (fl_fp (18 * (e / 262144 % 48) + t)) = fl_bit (fl_mask (fl_prev s)) t
  replace o : _ / 48 < fl_n := Nat.div_lt_of_lt_mul o
  --> o : e / 262144 / 48 < fl_n
  rw [if_pos m, if_pos (lt q o), entry_eq o, sh.mass_eq F img]
  --> ⊢ mass C = mass (Touch h (fl_prev s))
  refine mass_congr fun B c => and_right_comm.trans (and_congr (g.iff B c).symm (forall₃_congr fun f l t => ?_))
  --> B : Finset Site;  c : Core B;  f : ℕ;  l : f < 18;  t : fl_bit (fl_mask (fl_prev s)) f = 1
  --> ⊢ hull B f = H f ↔ hull B f = h f
  rw [(g.bit f l).1 (m f l t)]

#pace Flm.entry_rec
theorem hasSum_shape (hα : IsAnchor α) (o) :
    HasSum (fun B => α B * (phiB B * ind (Shape o (hull B)))) (mass (Touch (base (fl_key (o / 48))) 170)) := by
  have hg : o % 48 < 48 := o.mod_lt (by decide)
  obtain ⟨h, s⟩ : ∃ h, Shape o h := ⟨_, fun f l => (wid_fp F hg l).trans (wid_base _ _ (fp_lt F hg l))⟩
  have b (f l) := (K.2.1 f l).2
  --> b : ∀ f < 18, fl_bit (fl_mask 170) f = 1
  rw [s.mass_eq F (s := 170) fun f l => by rw [b f l, b _ (fp_lt F hg l)]]
  --> ⊢ HasSum (fun B => α B * (phiB B * ind (Shape o (hull B)))) (mass (Touch h 170))
  refine (hα.transport (fun B => mul_nonneg (phiB_nonneg B) (ind_nonneg _)) (mul_eq_zero_of_left phiB_empty _) (fun B => ?_) _).2
    (hasSum_mass fun _ => (·.1))
  --> B : Finset Site
  --> ⊢ HasSum (fun t => phiB (t +ᵥ B) * ind (Touch h 170 (t +ᵥ B))) (phiB B * ind (Shape o (hull B)))
  obtain rfl | n := B.eq_empty_or_nonempty
  --> ⊢ HasSum (fun t => phiB (t +ᵥ ∅) * ind (Touch h 170 (t +ᵥ ∅))) (phiB ∅ * ind (Shape o (hull ∅)))
  · simp only [vadd_finset_empty, phiB_empty, zero_mul, hasSum_zero]
  --> n : B.Nonempty
  have (t : Site) : Touch h 170 (t +ᵥ B) ↔ ∀ f < 18, h f = hull B f + dot f t := by
    simp only [← hull_shift n]
    --> ⊢ Touch h 170 (t +ᵥ B) ↔ ∀ f < 18, h f = hull (t +ᵥ B) f
    exact ⟨fun e f l => (e.2 f l (b f l)).symm, fun e => ⟨fun f l => (e f l).ge, fun f l _ => (e f l).symm⟩⟩
  simp only [this, phiB_shift]
  --> ⊢ HasSum (fun t => phiB B * ind (∀ f < 18, h f = hull B f + dot f t)) (phiB B * ind (Shape o (hull B)))
  refine .mul_left _ ?_
  --> ⊢ HasSum (fun t => ind (∀ f < 18, h f = hull B f + dot f t)) (ind (Shape o (hull B)))
  by_cases c : Shape o (hull B)
  --> c : Shape o (hull B)
  · obtain ⟨t, u⟩ := exists_shift fun f l => (c f l).trans (s f l).symm
    --> t : Site;  u : ∀ f < 18, h f = hull B f + dot f t
    rw [ind_pos c, ← ind_pos u]
    --> ⊢ HasSum (fun t => ind (∀ f < 18, h f = hull B f + dot f t)) (ind (∀ f < 18, h f = hull B f + dot f t))
    refine hasSum_single t fun x n => ind_neg fun v => n ?_
    --> x : Site;  n : x ≠ t;  v : ∀ f < 18, h f = hull B f + dot f x  ⊢ x = t
    have this (f l) := Int.add_left_cancel ((v f l).symm.trans (u f l))
    --> this : ∀ f < 18, dot f x = dot f t
    exact funext fun i => by simpa only [dot_face] using this _ (face_facts i).2.1
  --> c : ¬Shape o (hull B)
  · rw [ind_neg c]
    --> ⊢ HasSum (fun t => ind (∀ f < 18, h f = hull B f + dot f t)) 0
    exact hasSum_zero.congr_fun fun t => ind_neg fun u => c fun f l => by rw [← s f l, wid_congr u l, wid_add, wid_dot t f l, add_zero]

#pace Flm.hasSum_shape
theorem hasSum_entry (hα : IsAnchor α) :
    HasSum (fun B => α B * phiB B * ind (cov B)) (∑ i ∈ range fl_n, fl_orbit i * entry (170 * fl_n + i)) := by
  have (u : ℕ → ℝ) (n) : ∑ o ∈ range (48 * n), u o = ∑ i ∈ range n, ∑ g ∈ range 48, u (48 * i + g) := by
    induction n with
    --> ⊢ ∑ o ∈ range (48 * 0), u o = ∑ i ∈ range 0, ∑ g ∈ range 48, u (48 * i + g)
    | zero => rw [Nat.mul_zero, sum_range_zero, sum_range_zero]
    --> ih : ∑ o ∈ range (48 * n), u o = ∑ i ∈ range n, ∑ g ∈ range 48, u (48 * i + g)
    --> ⊢ ∑ o ∈ range (48 * (n + 1)), u o = ∑ i ∈ range (n + 1), ∑ g ∈ range 48, u (48 * i + g)
    | succ n ih => rw [sum_range_succ _ n, Nat.mul_succ, sum_range_add, ih]
  convert! hasSum_sum (s := range fl_N) fun o _ => (hasSum_shape F K hα o).mul_left (ind (fl_find (fl_okey o) = o)) using 1
  --> ⊢ … = fun b => ∑ i ∈ range fl_N, ind (fl_find (fl_okey i) = i) * (α b * (phiB b * ind (Shape i (hull b))))
  · simp only [ind_cov F, mul_sum, mul_assoc, mul_left_comm]
  --> ⊢ ∑ i ∈ range fl_n, … = ∑ i ∈ range fl_N, ind (fl_find (fl_okey i) = i) * mass (Touch (base (fl_key (i / 48))) 170)
  simp only [fl_N, this, fl_orbit, Nat.cast_sum, sum_mul]
  --> ⊢ ∑ x ∈ range fl_n, ∑ i ∈ range 48, ↑(if fl_find (fl_okey (48 * x + i)) = 48 * x + i then 1 else 0) * entry (170 * fl_n + x) = ∑ i ∈ range fl_n, ∑ g ∈ range 48, ind (fl_find (fl_okey (48 * i + g)) = 48 * i + g) * mass (Touch (base (fl_key ((48 * i + g) / 48))) 170)
  refine sum_congr rfl fun i m => sum_congr rfl fun g l => ?_
  --> i : ℕ;  m : i ∈ range fl_n;  g : ℕ;  l : g ∈ range 48
  --> ⊢ ↑(if fl_find (fl_okey (48 * i + g)) = 48 * i + g then 1 else 0) * entry (170 * fl_n + i) = …
  rw [mem_range] at m l
  --> m : i < fl_n;  l : g < 48
  rw [entry_eq m, Nat.mul_add_div (by decide), Nat.div_eq_of_lt l, ind_eq_ite, Nat.cast_ite, Nat.cast_one, Nat.cast_zero, Nat.add_zero]

#pace Flm.hasSum_entry
end
end Flm

end

section -- Flm.Main




/-! The jobs and their coefficients give the weight of the covered sets. -/
namespace Flm
open Finset Base Problem Numerics Bethe Chance
noncomputable section

variable {Pass : Draw → Prop} {α : Finset Site → ℝ} {j : ℕ}

def region (j : ℕ) : Finset Site := (range (tm_len j)).image fun i => site (tm_site j i)

theorem entry_cls (F : Flm.Cov.facts) (K : Flm.Kids.facts) (l : fl_cls j < fl_n) : entry (fl_cls j) = nlZB (region j) := by
  rw [entry, Nat.mod_eq_of_lt l, Nat.div_eq_of_lt l, fl_cls]
  --> ⊢ mass (Touch (base (fl_key (fl_job j / 48))) 0) = nlZB (region j)
  replace l : fl_job j < fl_N := (Nat.lt_mul_of_div_lt l (by decide)).trans_eq (Nat.mul_comm ..)
  revert l; rw [eqn% fl_job]; dsimp only
  generalize fl_far _ j 0 = a, fl_far _ j 1 = b
  --> a b : ℕ  ⊢ (long)
  refine iteInduction (motive := fun o => o < fl_N → mass (Touch (base (fl_key (o / 48))) 0) = _) (fun c l => ?_) fun _ l => l.false.elim
  --> l : fl_shape a b < fl_N  ⊢ mass (Touch (base (fl_key (fl_shape a b / 48))) 0) = nlZB (region j)
  obtain ⟨c1, c2, c3, c4, c5, c6, u, v⟩ := c
  --> c1 : 0 < 64 - fl_h a b 12;  c2 : fl_h a b 13 - 63 < 32;  c3 : 0 < 64 - fl_h a b 14
  --> c4 : fl_h a b 15 - 63 < 32;  c5 : 0 < 64 - fl_h a b 16;  c6 : fl_h a b 17 - 63 < 32
  --> u : ∀ i < tm_len j, 0 < fl_mem a b (tm_site j i)
  --> v : ∀ p < fl_h a b 13 - 63 - (64 - fl_h a b 12), ∀ q < fl_h a b 15 - 63 - (64 - fl_h a b 14), ∀ r < fl_h a b 17 - 63 - (64 - fl_h a b 16), 0 < if fl_live a b (64 - fl_h a b 12 + p + 32 * (64 - fl_h a b 14 + q) + 1024 * (64 - fl_h a b 16 + r)) = 0 then 1 else ∑ i ∈ range (tm_len j), if tm_site j i = 64 - fl_h a b 12 + p + 32 * (64 - fl_h a b 14 + q) + 1024 * (64 - fl_h a b 16 + r) then 1 else 0
  have w : Win (poly a b) :=
    have p {f} (l : 0 < 64 - fl_h a b f) : poly a b f < 0 := Int.sub_neg_of_lt (Int.ofNat_lt.2 (Nat.lt_of_sub_pos l))
    have q {f} (l : fl_h a b f - 63 < 32) : poly a b f < 31 := by clear * - l; unfold poly; /-> ⊢ ↑(fl_h a b f) - 64 < 31 -/ omega
    ⟨p c1, q c2, p c3, q c4, p c5, q c6⟩
  rw [(shape_spec F l).mass_eq F (s := 0) fun f l => by rw [(K.2.1 f l).1, (K.2.1 _ (fp_lt F (Nat.mod_lt _ (by decide)) l)).1], ← mass_subset]
  --> ⊢ mass (Touch (poly a b) 0) = mass fun x => x ⊆ region j
  refine mass_congr fun B c => ⟨fun t x m => ?_, fun s => ⟨fun f l => ?_, fun f l e => absurd ((K.2.1 f l).1.symm.trans e) (by decide)⟩⟩
  --> B : Finset Site;  c : Core B;  t : Touch (poly a b) 0 B;  x : Site;  m : x ∈ B  ⊢ x ∈ region j
  · have p := (live_pos w c t.1 m).ne'
    --> p : fl_live a b (cell x) ≠ 0
    have d := forall_lt18.1 (t.1.dot_le m)
    simp only [dot_eq, Win] at d w
    --> w : poly a b 12 < 0 ∧ poly a b 13 < 31 ∧ poly a b 14 < 0 ∧ poly a b 15 < 31 ∧ poly a b 16 < 0 ∧ poly a b 17 < 31
    have k (f g) (y : ℤ) (h : poly a b f < 0 ∧ -y ≤ poly a b f ∧ y ≤ poly a b g) :
        ∃ p < fl_h a b g - 63 - (64 - fl_h a b f), 64 - fl_h a b f + p = y.toNat := by
      clear * - h; unfold poly at h
      --> h : ↑(fl_h a b f) - 64 < 0 ∧ -y ≤ ↑(fl_h a b f) - 64 ∧ y ≤ ↑(fl_h a b g) - 64
      obtain ⟨y, rfl⟩ := y.eq_ofNat_of_zero_le (Int.nonneg_of_neg_nonpos (h.2.1.trans h.1.le))
      --> y : ℕ;  h : ↑(fl_h a b f) - 64 < 0 ∧ -↑y ≤ ↑(fl_h a b f) - 64 ∧ ↑y ≤ ↑(fl_h a b g) - 64
      --> ⊢ ∃ p < fl_h a b g - 63 - (64 - fl_h a b f), 64 - fl_h a b f + p = (↑y).toNat
      have l : 64 - fl_h a b f ≤ y := Nat.sub_le_of_le_add (by omega)
      exact ⟨_, Nat.sub_lt_sub_right l (Nat.lt_sub_of_add_lt (by clear l; omega)), Nat.add_sub_of_le l⟩
    obtain ⟨_, p1, p2⟩ := k 12 13 (x 0) (by simp only [d, w, and_self])
    --> p1 : w✝ < fl_h a b 13 - 63 - (64 - fl_h a b 12);  p2 : 64 - fl_h a b 12 + w✝ = (x 0).toNat
    obtain ⟨_, q1, q2⟩ := k 14 15 (x 1) (by simp only [d, w, and_self])
    --> p1 : w✝¹ < fl_h a b 13 - 63 - (64 - fl_h a b 12);  p2 : 64 - fl_h a b 12 + w✝¹ = (x 0).toNat
    --> q1 : w✝ < fl_h a b 15 - 63 - (64 - fl_h a b 14);  q2 : 64 - fl_h a b 14 + w✝ = (x 1).toNat
    obtain ⟨_, r1, r2⟩ := k 16 17 (x 2) (by simp only [d, w, and_self])
    --> p1 : w✝² < fl_h a b 13 - 63 - (64 - fl_h a b 12);  p2 : 64 - fl_h a b 12 + w✝² = (x 0).toNat
    --> q1 : w✝¹ < fl_h a b 15 - 63 - (64 - fl_h a b 14);  q2 : 64 - fl_h a b 14 + w✝¹ = (x 1).toNat
    --> r1 : w✝ < fl_h a b 17 - 63 - (64 - fl_h a b 16);  r2 : 64 - fl_h a b 16 + w✝ = (x 2).toNat
    have := v _ p1 _ q1 _ r1
    --> this : 0 < if fl_live a b (64 - fl_h a b 12 + w✝² + 32 * (64 - fl_h a b 14 + w✝¹) + 1024 * (64 - fl_h a b 16 + w✝)) = 0 then 1 else ∑ i ∈ range (tm_len j), if tm_site j i = 64 - fl_h a b 12 + w✝² + 32 * (64 - fl_h a b 14 + w✝¹) + 1024 * (64 - fl_h a b 16 + w✝) then 1 else 0
    rw [p2, q2, r2, ← cell, if_neg p] at this
    --> this : 0 < ∑ i ∈ range (tm_len j), if tm_site j i = cell x then 1 else 0
    obtain ⟨i, r, e⟩ := exists_ne_zero_of_sum_ne_zero this.ne'
    --> i : ℕ;  r : i ∈ range (tm_len j);  e : (if tm_site j i = cell x then 1 else 0) ≠ 0
    exact mem_image.2 ⟨i, r, (ite_ne_right_iff.1 e).1 ▸ (Win.mono w (t.1.dot_le m)).site_cell.1⟩
  --> B : Finset Site;  c : Core B;  s : B ⊆ region j;  f : ℕ;  l : f < 18  ⊢ hull B f ≤ poly a b f
  · obtain ⟨x, m, e⟩ := exists_hull c.1 f
    --> x : Site;  m : x ∈ B;  e : hull B f = dot f x
    obtain ⟨i, r, rfl⟩ := mem_image.1 (s m)
    --> i : ℕ;  r : i ∈ range (tm_len j);  m : site (tm_site j i) ∈ B
    --> e : hull B f = dot f (site (tm_site j i))
    exact e ▸ mem_pos.1 (u i (mem_range.1 r)) f l

#pace Flm.entry_cls
/-- A linear relation between the digits holds with probability at most 2⁻³⁰. -/
theorem indep_digits (hp : (1 : ℝ) / 10 ^ 9 < law.real {d | Pass d}) :
    LinearIndependent ℝ fun j (d : Subtype Pass) => (randint d j 1073741824 : ℝ) := by
  obtain ⟨n, e, p, l⟩ : ∃ n : ℕ, 1073741824 = n ∧ 0 < n ∧ (1 / n : ℝ) ≤ 1 / 10 ^ 9 := ⟨_, rfl, by norm_num⟩
  rw [e, linearIndependent_iff']; clear e
  --> ⊢ ∀ (s : Finset ℕ) (g : ℕ → ℝ), (∑ i ∈ s, g i • fun d => ↑(randint (↑d) i n)) = 0 → ∀ i ∈ s, g i = 0
  refine fun s a e i m => by_contra fun z => (l.trans_lt hp).not_ge ?_
  --> s : Finset ℕ;  a : ℕ → ℝ;  e : (∑ i ∈ s, a i • fun d => ↑(randint (↑d) i n)) = 0;  i : ℕ;  m : i ∈ s
  --> z : ¬a i = 0  ⊢ law.real {d | Pass d} ≤ 1 / ↑n
  let Y d := ∑ j ∈ s.erase i, a j * randint d j n
  have u : Uses {.inl i}ᶜ Y := .sum fun j m => (Uses.randint p (by simpa using ne_of_mem_erase m)).map (a j * ·)
  have v (k : ℕ) := u.map fun y => ind (a i * k + y = 0)
  --> v : ∀ (k : ℕ), Uses {Sum.inl i}ᶜ fun d => ind (a i * ↑k + Y d = 0)
  calc _ ≤ law.real {d | a i * randint d i n + Y d = 0} := MeasureTheory.measureReal_mono fun d h =>
        (add_sum_erase s _ m).trans (by simpa using congrFun e ⟨d, h⟩ : ∑ j ∈ s, a j * randint d j n = 0)
    _ ≤ _ := ?_
  --> ⊢ law.real {d | a i * ↑(randint d i n) + Y d = 0} ≤ 1 / ↑n
  rw [← mean_ind ((Uses.randint p (Set.mem_univ _)).map₂ (u.mono (Set.subset_univ _)) (a i * · + ·)) (· = 0),
    mean_bind_randint p _ v (by simp), ← mean_sum fun k _ => v k, ← mean_const 1]
  --> ⊢ (mean fun d => ∑ i_1 ∈ range n, ind (a i * ↑i_1 + Y d = 0)) / ↑n ≤ (mean fun x => 1) / ↑n
  refine div_le_div_of_nonneg_right (mean_mono (T := ∅) (.sum fun k _ => v k) (.const _) fun d => ?_) n.cast_nonneg
  --> d : Draw  ⊢ ∑ i_1 ∈ range n, ind (a i * ↑i_1 + Y d = 0) ≤ 1
  simp only [ind_eq_ite, sum_boole, Nat.cast_le_one, card_le_one, mem_filter]
  --> ⊢ ∀ (a_1 : ℕ), a_1 ∈ range n ∧ a i * ↑a_1 + Y d = 0 → ∀ (b : ℕ), b ∈ range n ∧ a i * ↑b + Y d = 0 → a_1 = b
  exact fun k e l f => by simpa [z] using e.2.trans f.2.symm

#pace Flm.indep_digits
theorem hasSum_cov (F : Flm.Cov.facts) (K : Flm.Kids.facts) (S : Flm.Sum.facts) (hp : (1 : ℝ) / 10 ^ 9 < law.real {d | Pass d})
    (h : ∀ d, Pass d → Flm.Sum.passes d) (hα : IsAnchor α) :
    HasSum (fun B => α B * phiB B * ind (cov B)) (∑ j ∈ range tm_n, tm_c j * nlZB (region j)) := by
  obtain ⟨L, hL⟩ : ∃ L : (Subtype Pass → ℝ) →ₗ[ℝ] ℝ, ∀ j, L (randint · j 1073741824) = entry j := by
    obtain ⟨g, e⟩ := LinearMap.exists_leftInverse_of_injective _ (LinearMap.ker_eq_bot.2 (indep_digits hp))
    --> g : (Subtype Pass → ℝ) →ₗ[ℝ] ℕ →₀ ℝ
    --> e : (g ∘ₗ Finsupp.linearCombination ℝ fun j d => ↑(randint (↑d) j 1073741824)) = LinearMap.id
    refine ⟨Finsupp.linearCombination ℝ entry ∘ₗ g, fun j => ?_⟩
    --> j : ℕ  ⊢ ((Finsupp.linearCombination ℝ entry ∘ₗ g) fun x => ↑(randint (↑x) j 1073741824)) = entry j
    simpa using congr(Finsupp.linearCombination ℝ entry ($e (.single j 1)))
  replace h (d : Subtype Pass) := (h d d.2).1
  --> h : ∀ (d : Subtype Pass), fl_test ↑d = 1
  simp only [fl_test, ite_eq_left_iff, zero_ne_one, imp_false, not_not] at h
  --> h : ∀ (d : Subtype Pass), (∀ j < 171 * fl_n, 0 < fl_test.x (↑d) j) ∧ ∑ i ∈ range fl_n, ↑(fl_orbit i) * (↑(fl_test.x (↑d) (170 * fl_n + i)) - 1125899906842624) = ∑ j ∈ range tm_n, tm_c j * ↑(randint (↑d) (fl_cls j) 1073741824)
  let X j (d : Subtype Pass) : ℝ := fl_test.x d j - 1125899906842624
  have k (j) (l : j < 171 * fl_n) : L (X j) = entry j := by
    induction j using Nat.strong_induction_on with | _ j ih => ?_
    --> ih : ∀ m < j, m < 171 * fl_n → L (X m) = entry m
    by_cases c : j < fl_n
    --> c : j < fl_n
    · refine (congrArg L (funext fun d => ?_)).trans (hL j)
      --> d : Subtype Pass  ⊢ X j d = ↑(randint (↑d) j 1073741824)
      unfold X; rw [eqn% fl_test.x]; simp only [if_pos c, Nat.cast_add, Nat.cast_ofNat, add_sub_cancel_right]
    --> c : ¬j < fl_n
    have z := Nat.pos_of_lt_mul_left l
    --> z : 0 < fl_n
    obtain ⟨p, e⟩ := entry_rec F K (j.mod_lt z) (Nat.div_lt_of_lt_mul (mul_comm 171 _ ▸ l)) (Nat.div_pos (not_lt.1 c) z).ne'
    --> p : fl_left (j / fl_n) (j % fl_n) < j / fl_n * fl_n + j % fl_n
    --> e : entry (j / fl_n * fl_n + j % fl_n) = entry (fl_left (j / fl_n) (j % fl_n)) - if fl_right (j / fl_n) (j % fl_n) < j / fl_n * fl_n + j % fl_n then entry (fl_right (j / fl_n) (j % fl_n)) else 0
    rw [Nat.div_add_mod'] at p e
    --> p : fl_left (j / fl_n) (j % fl_n) < j
    --> e : entry j = … - if fl_right (j / fl_n) (j % fl_n) < j then … else 0
    have r (q) : (if q < j then entry q else 0) = L (if q < j then X q else 0) := by
      split_ifs with c; /-> c : q < j  ⊢ entry q = L (X q) -/ exacts [(ih q c (c.trans l)).symm, L.map_zero.symm]
    rw [e, ← ih _ p (p.trans l), r, ← map_sub]
    --> ⊢ L (X j) = L (X (fl_left (j / fl_n) (j % fl_n)) - if fl_right (j / fl_n) (j % fl_n) < j then X (fl_right (j / fl_n) (j % fl_n)) else 0)
    refine congrArg L (funext fun d => ?_)
    --> d : Subtype Pass
    --> ⊢ X j d = (X (fl_left (j / fl_n) (j % fl_n)) - if fl_right (j / fl_n) (j % fl_n) < j then X (fl_right (j / fl_n) (j % fl_n)) else 0) d
    have := (h d).1 j l
    --> this : 0 < fl_test.x (↑d) j
    conv_lhs => unfold X
    --> ⊢ ↑(fl_test.x (↑d) j) - 1125899906842624 = …
    rw [eqn% fl_test.x] at this ⊢
    --> this : 0 < have get := fun p => if p < j then fl_test.x (↑d) p else 1125899906842624; if j < fl_n then randint (↑d) j 1073741824 + 1125899906842624 else (if fl_left (j / fl_n) (j % fl_n) < j then fl_test.x (↑d) (fl_left (j / fl_n) (j % fl_n)) else 1125899906842624) + 1125899906842624 - if fl_right (j / fl_n) (j % fl_n) < j then fl_test.x (↑d) (fl_right (j / fl_n) (j % fl_n)) else 1125899906842624
    --> ⊢ ↑(have get := fun p => if p < j then fl_test.x (↑d) p else 1125899906842624; if j < fl_n then randint (↑d) j 1073741824 + 1125899906842624 else (if fl_left (j / fl_n) (j % fl_n) < j then fl_test.x (↑d) (fl_left (j / fl_n) (j % fl_n)) else 1125899906842624) + 1125899906842624 - if fl_right (j / fl_n) (j % fl_n) < j then fl_test.x (↑d) (fl_right (j / fl_n) (j % fl_n)) else 1125899906842624) - 1125899906842624 = …
    simp only [if_neg c, if_pos p] at this ⊢
    --> this : 0 < … + 1125899906842624 - …  ⊢ ↑(… + 1125899906842624 - …) - 1125899906842624 = …
    rw [Nat.cast_sub (Nat.lt_of_sub_pos this).le]
    --> ⊢ ↑(… + 1125899906842624) - ↑(if fl_right (j / fl_n) (j % fl_n) < j then … else 1125899906842624) - 1125899906842624 = …
    split_ifs <;> simp only [X, Pi.sub_apply, Pi.zero_apply, Nat.cast_add, Nat.cast_ofNat] <;> ring
  suffices e : ∑ j ∈ range tm_n, tm_c j * nlZB (region j) = ∑ i ∈ range fl_n, fl_orbit i * entry (170 * fl_n + i) by
    --> e : ∑ j ∈ range tm_n, tm_c j * nlZB (region j) = ∑ i ∈ range fl_n, ↑(fl_orbit i) * entry (170 * fl_n + i)
    rw [e]; /-> ⊢ HasSum (fun B => α B * phiB B * ind (cov B)) (∑ i ∈ range fl_n, ↑(fl_orbit i) * entry (170 * fl_n + i)) -/ exact hasSum_entry F K hα
  have e : ∑ j ∈ range tm_n, tm_c j • (fun d : Subtype Pass => (randint d (fl_cls j) 1073741824 : ℝ))
      = ∑ i ∈ range fl_n, (fl_orbit i : ℝ) • X (170 * fl_n + i) := funext fun d => by
    --> d : Subtype Pass
    --> ⊢ (∑ j ∈ range tm_n, tm_c j • fun d => ↑(randint (↑d) (fl_cls j) 1073741824)) d = (∑ i ∈ range fl_n, ↑(fl_orbit i) • X (170 * fl_n + i)) d
    simp only [Finset.sum_apply, Pi.smul_apply, smul_eq_mul, X]; /-> ⊢ ∑ x ∈ range tm_n, tm_c x * ↑(randint (↑d) (fl_cls x) 1073741824) = ∑ x ∈ range fl_n, ↑(fl_orbit x) * (↑(fl_test.x (↑d) (170 * fl_n + x)) - 1125899906842624) -/ exact (h d).2.symm
  replace e := congrArg L e
  --> e : L … = L (∑ i ∈ range fl_n, ↑(fl_orbit i) • X (170 * fl_n + i))
  simp only [map_sum, map_smul, hL, smul_eq_mul] at e
  --> e : ∑ x ∈ range tm_n, tm_c x * entry (fl_cls x) = ∑ x ∈ range fl_n, ↑(fl_orbit x) * L (X (170 * fl_n + x))
  refine (sum_congr rfl fun j m => ?_).trans (e.trans (sum_congr rfl fun i m => ?_)) <;> rw [mem_range] at m
  --> j : ℕ;  m : j < tm_n  ⊢ tm_c j * nlZB (region j) = tm_c j * entry (fl_cls j)
  · rw [entry_cls F K (S.1 j m)]
  --> i : ℕ;  m : i < fl_n
  --> ⊢ ↑(fl_orbit i) * L (X (170 * fl_n + i)) = ↑(fl_orbit i) * entry (170 * fl_n + i)
  · rw [k _ (by omega)]

#pace Flm.hasSum_cov
end
end Flm

end

section -- Cut.Game


/-! A strategy for wetting one layer, row by row. `U E S` is the mean of `0.75 ^ (new wet sites)` when `S` is wet and the arcs `E`
are still to be tossed. A loop at `t ∈ A` stands for the arc from the previous layer. -/
namespace Cut
open Finset

variable {A S : Finset Pt} {M y : ℤ} {U : (Pt → Pt → Prop) → Finset Pt → ℝ} {E : Pt → Pt → Prop}
  {Q : Finset Pt → Prop} {K f : ℕ} {G : ℕ → ℕ → ℝ}

theorem down_induction {P : ℤ → Prop} (M : ℤ) (h : ∀ z, (z ≤ M → P (z + 1)) → P z) (z : ℤ) : P z := by
  induction hn : (M + 1 - z).toNat generalizing z with
  --> hn : (M + 1 - z).toNat = 0
  | zero => exact h z fun _ => by omega
  --> n : ℕ;  ih : ∀ (z : ℤ), (M + 1 - z).toNat = n → P z;  hn : (M + 1 - z).toNat = n + 1
  | succ n ih => exact h z fun _ => ih _ (by omega)

#pace Cut.down_induction
theorem card_split {p r s : Pt → Prop} [DecidablePred p] [DecidablePred r] [DecidablePred s]
    (h : ∀ q ∈ S, (p q ↔ r q ∨ s q) ∧ (r q → ¬s q)) : #(S.filter p) = #(S.filter r) + #(S.filter s) := by
  rw [← card_union_of_disjoint (disjoint_filter.2 fun q hq => (h q hq).2), ← filter_or, filter_congr fun q hq => (h q hq).1]

#pace Cut.card_split
theorem card_row {z : ℤ} (h : (y, z) ∉ S) : #{q ∈ insert (y, z) S | q.1 = y} = #{q ∈ S | q.1 = y} + 1 := by
  simp [filter_insert, h]

#pace Cut.card_row
namespace Game
variable (h : Game A M U)
include h

theorem div {c : ℝ} (hc : 0 ≤ c) : Game A M fun E S => U E S / c :=
  ⟨h.ins, fun a => div_le_div_of_nonneg_right (h.mono a) hc,
    fun E' I a b d => (div_le_div_of_nonneg_right (h.step E' I a b d) hc).trans_eq (by ring),
    fun a b => div_nonpos_of_nonpos_of_nonneg (h.out a b) hc⟩

#pace Cut.Game.div
theorem neg : Game ∅ M fun E S => U (fun s t => E (-s) (-t) ∧ Near s t) (S.image (-·)) := by
  refine ⟨by simp, fun a => h.mono fun _ _ => And.imp_left (a _ _), fun {E S t} E' I a b c => ?_,
    fun a b => h.out (mem_image_of_mem _ a) (by simp only [Ins, Prod.fst_neg, Prod.snd_neg] at *; /-> E✝ : Pt → Pt → Prop;  q✝ : Pt;  a : q✝ ∈ S✝;  b : ¬(-M < q✝.1 ∧ q✝.1 < M ∧ -M < q✝.2 ∧ q✝.2 < M)  ⊢ ¬(-M < -q✝.1 ∧ -q✝.1 < M ∧ -M < -q✝.2 ∧ -q✝.2 < M) -/ omega)⟩
  --> E : Pt → Pt → Prop;  S : Finset Pt;  t : Pt;  E' : Pt → Pt → Prop;  I : Finset Pt;  a : t ∉ S
  --> b : ∀ (s t : Pt), E' s t → E s t;  c : ∀ s ∈ I, E s t ∧ ¬E' s t ∧ (s = t ∧ t ∈ ∅ ∨ s ∈ S ∧ Near s t)
  --> ⊢ … ≤ 0.5 ^ #I * U (fun s t => E' (-s) (-t) ∧ Near s t) (image (fun x => -x) S) + (1 - 0.5 ^ #I) * (0.75 * U (fun s t => E' (-s) (-t) ∧ Near s t) (image (fun x => -x) (insert t S)))
  rw [image_insert, ← card_image_of_injective I neg_injective]
  --> ⊢ … ≤ 0.5 ^ #(image Neg.neg I) * … + (1 - 0.5 ^ #(image Neg.neg I)) * (0.75 * U … (insert (-t) (image (fun x => -x) S)))
  refine h.step _ _ (by rwa [neg_injective.mem_finset_image]) (fun _ _ => And.imp_left (b _ _)) (forall_mem_image.2 fun s hs => ?_)
  --> s : Pt;  hs : s ∈ I
  --> ⊢ (E (- -s) (- -t) ∧ Near (-s) (-t)) ∧ ¬(E' (- -s) (- -t) ∧ Near (-s) (-t)) ∧ (-s = -t ∧ -t ∈ A ∨ -s ∈ image (fun x => -x) S ∧ Near (-s) (-t))
  obtain ⟨c1, c2, c | ⟨c3, c4⟩⟩ := c s hs
  --> c1 : E s t;  c2 : ¬E' s t;  c : s = t ∧ t ∈ ∅
  · simp at c
  --> c1 : E s t;  c2 : ¬E' s t;  c3 : s ∈ S;  c4 : Near s t
  have : Near (-s) (-t) := by simp only [Near, Prod.fst_neg, Prod.snd_neg] at *; /-> c : ∀ s ∈ I, E s t ∧ ¬E' s t ∧ (s = t ∧ t ∈ ∅ ∨ s ∈ S ∧ (s.1 - t.1).natAbs + (s.2 - t.2).natAbs = 1);  c4 : (s.1 - t.1).natAbs + (s.2 - t.2).natAbs = 1  ⊢ (-s.1 - -t.1).natAbs + (-s.2 - -t.2).natAbs = 1 -/ omega
  exact ⟨by simp [c1, this], by simp [c2], .inr ⟨mem_image_of_mem _ c3, this⟩⟩

#pace Cut.Game.neg
/-- Spreading backwards from `(y, z)` over up to `d` dry sites. -/
theorem spread {T W n b} (c : ∀ m d, RowCert f G T W n b m d) (cont : ∀ S, Q S → U E S ≤ T n b #{q ∈ S | q.1 = y} 0)
    (d : ℕ) (z : ℤ) (hQ : ∀ S, Q S → ∀ x < z, Q (insert (y, x) S)) (hS : Q S) (hz : (y, z) ∈ S)
    (dry : ∀ x < z, z - d ≤ x → (y, x) ∉ S) {E' : Pt → Pt → Prop} (h1 : ∀ s t, E s t → E' s t)
    (h2 : ∀ x ≤ z, z - d < x → E' (y, x) (y, x - 1) ∧ ¬E (y, x) (y, x - 1)) : U E' S ≤ W n b #{q ∈ S | q.1 = y} d := by
  induction d generalizing z S E' with
  --> dry : ∀ x < z, z - ↑0 ≤ x → (y, x) ∉ S
  --> h2 : ∀ x ≤ z, z - ↑0 < x → E' (y, x) (y, x - 1) ∧ ¬E (y, x) (y, x - 1)
  --> ⊢ U E' S ≤ W n b (#({q ∈ S | q.1 = y})) 0
  | zero => exact (h.mono h1).trans ((cont S hS).trans (c _ 0).zero)
  | succ d ih =>
    --> ih : ∀ {S : Finset Pt} (z : ℤ), (∀ (S : Finset Pt), Q S → ∀ x < z, Q (insert (y, x) S)) → Q S → (y, z) ∈ S → (∀ x < z, z - ↑d ≤ x → (y, x) ∉ S) → ∀ {E' : Pt → Pt → Prop}, (∀ (s t : Pt), E s t → E' s t) → (∀ x ≤ z, z - ↑d < x → E' (y, x) (y, x - 1) ∧ ¬E (y, x) (y, x - 1)) → U E' S ≤ W n b (#({q ∈ S | q.1 = y})) d
    --> dry : ∀ x < z, z - ↑(d + 1) ≤ x → (y, x) ∉ S
    --> h2 : ∀ x ≤ z, z - ↑(d + 1) < x → E' (y, x) (y, x - 1) ∧ ¬E (y, x) (y, x - 1)
    --> ⊢ U E' S ≤ W n b (#({q ∈ S | q.1 = y})) (d + 1)
    have new := dry (z - 1) (by omega) (by omega)
    --> new : (y, z - 1) ∉ S
    have e := h2 z le_rfl (by omega)
    --> e : E' (y, z) (y, z - 1) ∧ ¬E (y, z) (y, z - 1)
    have sub (s t) (a : E s t) : E' s t ∧ ¬(s = (y, z) ∧ t = (y, z - 1)) := ⟨h1 s t a, fun n => e.2 (n.1 ▸ n.2 ▸ a)⟩
    have a1 := h.step (E := E') (fun s t => E' s t ∧ ¬(s = (y, z) ∧ t = (y, z - 1))) {(y, z)} new (fun _ _ a => a.1)
      (by simp [e.1, hz, Near])
    --> a1 : U E' S ≤ 0.5 ^ #{(y, z)} * U (fun s t => E' s t ∧ ¬(s = (y, z) ∧ t = (y, z - 1))) S + (1 - 0.5 ^ #{(y, z)}) * (0.75 * U (fun s t => E' s t ∧ ¬(s = (y, z) ∧ t = (y, z - 1))) (insert (y, z - 1) S))
    have a2 := (h.mono sub).trans (cont S hS)
    --> a2 : U (fun s t => E' s t ∧ ¬(s = (y, z) ∧ t = (y, z - 1))) S ≤ T n b (#({q ∈ S | q.1 = y})) 0
    have a3 := ih (z - 1) (fun S q x _ => hQ S q x (by omega)) (hQ S hS (z - 1) (by omega)) (mem_insert_self _ _)
      (by clear * - dry; grind) sub (by clear * - h2; /-> ⊢ ∀ x ≤ z - 1, z - 1 - ↑d < x → (E' (y, x) (y, x - 1) ∧ ¬((y, x) = (y, z) ∧ (y, x - 1) = (y, z - 1))) ∧ ¬E (y, x) (y, x - 1) -/ grind)
    --> a3 : U (fun s t => E' s t ∧ ¬(s = (y, z) ∧ t = (y, z - 1))) (insert (y, z - 1) S) ≤ W n b (#({q ∈ insert (y, z - 1) S | q.1 = y})) d
    rw [card_row new] at a3
    --> a3 : … ≤ W n b (#({q ∈ S | q.1 = y}) + 1) d
    rw [card_singleton] at a1
    --> a1 : U E' S ≤ 0.5 ^ 1 * … + (1 - 0.5 ^ 1) * …
    linear_combination a1 + a2 / 2 + 0.375 * a3 + (c #{q ∈ S | q.1 = y} d).succ

#pace Cut.Game.spread
def Fresh (y z : ℤ) (d : ℕ) (s t : Pt) : Prop := y < max s.1 t.1 ∨ y = max s.1 t.1 ∧ (z ≤ t.2 ∨ t.2 < s.2 ∧ z - d ≤ t.2)

/-- The rest of row `y`, from `z` on. If `f = 1` we also use the arcs from and to row `y - 1`. -/
theorem row {T W} (f1 : f < 2) (c : ∀ n < K, ∀ b m d, RowCert f G T W n b m d) (hA : #A < K)
    (hQ : ∀ S, Q S → ∀ q : Pt, q.1 = y ∨ 0 < f ∧ q.1 = y - 1 → Q (insert q S))
    (hE : ∀ s t, E s t → max s.1 t.1 < y ∨ f = 0 ∧ s.1 ≠ t.1)
    (cont : ∀ S, Q S → U (fun s t => E s t ∨ y + 1 ≤ max s.1 t.1) S ≤ G #{q ∈ A | y + 1 ≤ q.1} #{q ∈ S | q.1 = y}) :
    ∀ (z : ℤ) (d : ℕ) S, Q S → (∀ x, z - d ≤ x → (y, x) ∉ S) → (d = 0 → (y, z - 1) ∈ S) →
      U (fun s t => E s t ∨ Fresh y z d s t) S ≤
        T #{q ∈ A | y < q.1 ∨ q.1 = y ∧ z ≤ q.2} #{q ∈ S | 0 < f ∧ q.1 = y - 1 ∧ z ≤ q.2} #{q ∈ S | q.1 = y} d := by
  replace c (z : ℤ) := c #{q ∈ A | y < q.1 ∨ q.1 = y ∧ z ≤ q.2} ((card_filter_le _ _).trans_lt hA)
  --> c : ∀ (z : ℤ) (b m d : ℕ), RowCert f G T W (#({q ∈ A | y < q.1 ∨ q.1 = y ∧ z ≤ q.2})) b m d
  refine down_induction M fun z ih d S hS dry wet => ?_
  --> z : ℤ
  --> ih : z ≤ M → ∀ (d : ℕ) (S : Finset Pt), Q S → (∀ (x : ℤ), z + 1 - ↑d ≤ x → (y, x) ∉ S) → (d = 0 → (y, z + 1 - 1) ∈ S) → U (fun s t => E s t ∨ Fresh y (z + 1) d s t) S ≤ T (#({q ∈ A | y < q.1 ∨ q.1 = y ∧ z + 1 ≤ q.2})) (#({q ∈ S | 0 < f ∧ q.1 = y - 1 ∧ z + 1 ≤ q.2})) (#({q ∈ S | q.1 = y})) d
  --> d : ℕ;  S : Finset Pt;  hS : Q S;  dry : ∀ (x : ℤ), z - ↑d ≤ x → (y, x) ∉ S
  --> wet : d = 0 → (y, z - 1) ∈ S
  by_cases! ins : ∃ q ∈ S, ¬Ins M q
  --> ins : ∃ q ∈ S, ¬Ins M q
  · exact ins.elim fun q a => (h.out a.1 a.2).trans (c _ _ _ _).nonneg
  --> ins : ∀ q ∈ S, Ins M q
  obtain hz | hz := lt_or_ge M z
  --> hz : M < z
  · obtain _ | d := d
    --> dry : ∀ (x : ℤ), z - ↑0 ≤ x → (y, x) ∉ S;  wet : 0 = 0 → (y, z - 1) ∈ S
    --> ⊢ U (fun s t => E s t ∨ Fresh y z 0 s t) S ≤ T … … (#({q ∈ S | q.1 = y})) 0
    · have := ins _ (wet rfl); unfold Ins at this; /-> this : -M < (y, z - 1).1 ∧ (y, z - 1).1 < M ∧ -M < (y, z - 1).2 ∧ (y, z - 1).2 < M -/ omega
    --> dry : ∀ (x : ℤ), z - ↑(d + 1) ≤ x → (y, x) ∉ S;  wet : d + 1 = 0 → (y, z - 1) ∈ S
    --> ⊢ U (fun s t => E s t ∨ Fresh y z (d + 1) s t) S ≤ T … … (#({q ∈ S | q.1 = y})) (d + 1)
    rw [filter_false_of_mem (s := S) fun q a => by have := ins q a; unfold Ins at this; /-> q : Pt;  a : q ∈ S;  this : -M < q.1 ∧ q.1 < M ∧ -M < q.2 ∧ q.2 < M  ⊢ ¬(0 < f ∧ q.1 = y - 1 ∧ z ≤ q.2) -/ omega]
    --> ⊢ … ≤ T … (#∅) (#({q ∈ S | q.1 = y})) (d + 1)
    refine (h.mono fun s t => Or.imp_right .inl).trans ((cont S hS).trans (le_trans (le_of_eq ?_) (c z 0 _ d).stop))
    --> ⊢ G (#({q ∈ A | y + 1 ≤ q.1})) #({q ∈ S | q.1 = y}) = G … #({q ∈ S | q.1 = y})
    congr 2
    --> ⊢ {q ∈ A | y + 1 ≤ q.1} = {q ∈ A | y < q.1 ∨ q.1 = y ∧ z ≤ q.2}
    exact filter_congr fun q a => by have := h.ins q a; unfold Ins at this; /-> q : Pt;  a : q ∈ A;  this : -M < q.1 ∧ q.1 < M ∧ -M < q.2 ∧ q.2 < M  ⊢ y + 1 ≤ q.1 ↔ y < q.1 ∨ q.1 = y ∧ z ≤ q.2 -/ omega
  --> hz : z ≤ M
  replace ih := ih hz
  --> ih : ∀ (d : ℕ) (S : Finset Pt), Q S → (∀ (x : ℤ), z + 1 - ↑d ≤ x → (y, x) ∉ S) → (d = 0 → (y, z + 1 - 1) ∈ S) → U (fun s t => E s t ∨ Fresh y (z + 1) d s t) S ≤ T (#({q ∈ A | y < q.1 ∨ q.1 = y ∧ z + 1 ≤ q.2})) (#({q ∈ S | 0 < f ∧ q.1 = y - 1 ∧ z + 1 ≤ q.2})) (#({q ∈ S | q.1 = y})) d
  replace c := c (z + 1)
  --> c : ∀ (b m d : ℕ), RowCert f G T W (#({q ∈ A | y < q.1 ∨ q.1 = y ∧ z + 1 ≤ q.2})) b m d
  clear cont ins
  let I := {q ∈ A | q.1 = y ∧ q.2 = z}
  let J := {q ∈ S | 0 < f ∧ q.1 = y - 1 ∧ q.2 = z}
  let B (S : Finset Pt) := {q ∈ S | 0 < f ∧ q.1 = y - 1 ∧ z + 1 ≤ q.2}
  have hB (S) (q : Pt) (a : q.2 ≤ z) : B (insert q S) = B S := (filter_insert _ _ _).trans (if_neg (by omega))
  generalize hn : #{q ∈ A | y < q.1 ∨ q.1 = y ∧ z + 1 ≤ q.2} = n at ih c
  --> n : ℕ;  hn : #({q ∈ A | y < q.1 ∨ q.1 = y ∧ z + 1 ≤ q.2}) = n
  --> ih : ∀ (d : ℕ) (S : Finset Pt), Q S → … → (d = 0 → (y, z + 1 - 1) ∈ S) → … ≤ T n … (#({q ∈ S | q.1 = y})) d
  --> c : ∀ (b m d : ℕ), RowCert f G T W n b m d
  rw [show #{q ∈ A | y < q.1 ∨ q.1 = y ∧ z ≤ q.2} = n + #I from hn ▸ card_split (by omega),
    show #{q ∈ S | 0 < f ∧ q.1 = y - 1 ∧ z ≤ q.2} = #(B S) + #J from card_split (by omega)]
  --> ⊢ U (fun s t => E s t ∨ Fresh y z d s t) S ≤ T (n + #I) (#(B S) + #J) (#({q ∈ S | q.1 = y})) d
  clear hn
  have hI : #I ≤ 1 := card_le_one.2 (by simp only [I, mem_filter, Prod.ext_iff]; /-> ⊢ ∀ (a : Pt), a ∈ A ∧ a.1 = y ∧ a.2 = z → ∀ (b : Pt), b ∈ A ∧ b.1 = y ∧ b.2 = z → a.1 = b.1 ∧ a.2 = b.2 -/ omega)
  have hJ : #J ≤ f := by
    obtain rfl | hf := f.eq_zero_or_pos
    --> f1 : 0 < 2;  hQ : ∀ (S : Finset Pt), Q S → ∀ (q : Pt), q.1 = y ∨ 0 < 0 ∧ q.1 = y - 1 → Q (insert q S)
    --> hE : ∀ (s t : Pt), E s t → max s.1 t.1 < y ∨ 0 = 0 ∧ s.1 ≠ t.1
    --> ih : ∀ (d : ℕ) (S : Finset Pt), Q S → … → (d = 0 → (y, z + 1 - 1) ∈ S) → … ≤ T n (#({q ∈ S | 0 < 0 ∧ q.1 = y - 1 ∧ z + 1 ≤ q.2})) (#({q ∈ S | q.1 = y})) d
    --> c : ∀ (b m d : ℕ), RowCert 0 G T W n b m d  ⊢ #J ≤ 0
    · simp [J]
    --> hf : f > 0
    · exact le_trans (card_le_one.2 (by simp only [J, mem_filter, Prod.ext_iff]; omega)) hf
  have new := dry z (by omega)
  --> new : (y, z) ∉ S
  have card : #(I ∪ J ∪ filter (fun _ => d = 0) {(y, z - 1)}) = #I + #J + (1 - d) := by
    rw [card_union_of_disjoint, card_union_of_disjoint]
    --> ⊢ #I + #J + #({x ∈ {(y, z - 1)} | d = 0}) = #I + #J + (1 - d)
    · cases d <;> simp
    --> ⊢ Disjoint I J
    all_goals simp only [disjoint_left, I, J, mem_union, mem_filter, mem_singleton, Prod.ext_iff]; clear * -; grind
  --> card : #(I ∪ J ∪ {x ∈ {(y, z - 1)} | d = 0}) = #I + #J + (1 - d)
  refine (h.step (fun s t => (E s t ∨ Fresh y (z + 1) (d + 1) s t) ∨ s.1 = y ∧ t.1 = y - 1 ∧ t.2 = z)
    (I ∪ J ∪ filter (fun _ => d = 0) {(y, z - 1)}) new (fun s t a => (or_assoc.1 a).imp_right (by unfold Fresh; /-> s t : Pt;  a : (E s t ∨ Fresh y (z + 1) (d + 1) s t) ∨ s.1 = y ∧ t.1 = y - 1 ∧ t.2 = z  ⊢ (y < max s.1 t.1 ∨ y = max s.1 t.1 ∧ (z + 1 ≤ t.2 ∨ t.2 < s.2 ∧ z + 1 - ↑(d + 1) ≤ t.2)) ∨ s.1 = y ∧ t.1 = y - 1 ∧ t.2 = z → y < max s.1 t.1 ∨ y = max s.1 t.1 ∧ (z ≤ t.2 ∨ t.2 < s.2 ∧ z - ↑d ≤ t.2) -/ omega))
    fun s => ?_).trans (le_trans ?_ ((c _ _ d).step _ hI _ hJ))
  --> s : Pt
  --> ⊢ s ∈ I ∪ J ∪ {x ∈ {(y, z - 1)} | d = 0} → (E s (y, z) ∨ Fresh y z d s (y, z)) ∧ ¬((E s (y, z) ∨ Fresh y (z + 1) (d + 1) s (y, z)) ∨ s.1 = y ∧ (y, z).1 = y - 1 ∧ (y, z).2 = z) ∧ (s = (y, z) ∧ (y, z) ∈ A ∨ s ∈ S ∧ Near s (y, z))
  · have := hE s (y, z)
    --> this : E s (y, z) → max s.1 (y, z).1 < y ∨ f = 0 ∧ s.1 ≠ (y, z).1
    simp only [I, J, mem_union, mem_filter, mem_singleton, Fresh, Near]; clear * - this wet; /-> ⊢ (s ∈ A ∧ s.1 = y ∧ s.2 = z ∨ s ∈ S ∧ 0 < f ∧ s.1 = y - 1 ∧ s.2 = z) ∨ s = (y, z - 1) ∧ d = 0 → (E s (y, z) ∨ y < max s.1 y ∨ y = max s.1 y ∧ (z ≤ z ∨ z < s.2 ∧ z - ↑d ≤ z)) ∧ ¬((E s (y, z) ∨ y < max s.1 y ∨ y = max s.1 y ∧ (z + 1 ≤ z ∨ z < s.2 ∧ z + 1 - ↑(d + 1) ≤ z)) ∨ s.1 = y ∧ y = y - 1 ∧ True) ∧ (s = (y, z) ∧ (y, z) ∈ A ∨ s ∈ S ∧ (s.1 - y).natAbs + (s.2 - z).natAbs = 1) -/ grind
  --> ⊢ 0.5 ^ #(I ∪ J ∪ {x ∈ {(y, z - 1)} | d = 0}) * U (fun s t => (E s t ∨ Fresh y (z + 1) (d + 1) s t) ∨ s.1 = y ∧ t.1 = y - 1 ∧ t.2 = z) S + (1 - 0.5 ^ #(I ∪ J ∪ {x ∈ {(y, z - 1)} | d = 0})) * (0.75 * U (fun s t => (E s t ∨ Fresh y (z + 1) (d + 1) s t) ∨ s.1 = y ∧ t.1 = y - 1 ∧ t.2 = z) (insert (y, z) S)) ≤ mix f (#I) (#J) d (T n (#(B S)) (#({q ∈ S | q.1 = y})) (d + 1)) (W n (#(B S)) (#({q ∈ S | q.1 = y}) + 1) d)
  have back (S') (a1 : Q S') (a2 : B S' = B S) (a3 : ∀ x, (y, x) ∈ S' ↔ x = z ∨ (y, x) ∈ S) :
      U (fun s t => E s t ∨ Fresh y (z + 1) (d + 1) s t) S' ≤ W n #(B S) (#{q ∈ S | q.1 = y} + 1) d := by
    rw [← card_row new, show {q ∈ insert (y, z) S | q.1 = y} = {q ∈ S' | q.1 = y} by clear * - a3; grind]
    --> ⊢ U (fun s t => E s t ∨ Fresh y (z + 1) (d + 1) s t) S' ≤ W n (#(B S)) (#({q ∈ S' | q.1 = y})) d
    refine h.spread (E := fun s t => E s t ∨ Fresh y (z + 1) 0 s t)
      (Q := fun S' => Q S' ∧ B S' = B S ∧ (y, z) ∈ S' ∧ ∀ x > z, (y, x) ∉ S') (c _)
      (fun S' a => by rw [← a.2.1]; exact ih 0 S' a.1 (fun x _ => a.2.2.2 x (by omega)) (by simp [a.2.2.1])) d z
      (fun S' a x hx => ⟨hQ _ a.1 _ (.inl rfl), (hB _ _ hx.le).trans a.2.1, ?_⟩) ⟨a1, a2, ?_⟩ ((a3 z).2 (.inl rfl)) ?_
      (fun s t => Or.imp_right (by unfold Fresh; omega)) fun x a b => ⟨.inr (by dsimp only [Fresh]; clear * - a b; /-> x : ℤ;  a : x ≤ z;  b : z - ↑d < x  ⊢ y < max y y ∨ y = max y y ∧ (z + 1 ≤ x - 1 ∨ x - 1 < x ∧ z + 1 - ↑(d + 1) ≤ x - 1) -/ omega),
        not_or.2 ⟨fun e => by simpa using hE _ _ e, by dsimp only [Fresh]; clear * - a b; /-> x : ℤ;  a : x ≤ z;  b : z - ↑d < x  ⊢ ¬(y < max y y ∨ y = max y y ∧ (z + 1 ≤ x - 1 ∨ x - 1 < x ∧ z + 1 - ↑0 ≤ x - 1)) -/ omega⟩⟩
    --> a1 : Q S'✝;  a2 : B S'✝ = B S;  a3 : ∀ (x : ℤ), (y, x) ∈ S'✝ ↔ x = z ∨ (y, x) ∈ S
    --> a : Q S' ∧ B S' = B S ∧ (y, z) ∈ S' ∧ ∀ x > z, (y, x) ∉ S';  x : ℤ;  hx : x < z
    --> ⊢ (y, z) ∈ insert (y, x) S' ∧ ∀ x_1 > z, (y, x_1) ∉ insert (y, x) S'
    · replace a := a.2.2; clear * - a hx; /-> a : (y, z) ∈ S' ∧ ∀ x > z, (y, x) ∉ S' -/ grind
    --> ⊢ (y, z) ∈ S' ∧ ∀ x > z, (y, x) ∉ S'
    all_goals clear * - a3 dry; grind
  rw [card]
  --> ⊢ 0.5 ^ (#I + #J + (1 - d)) * … + (1 - 0.5 ^ (#I + #J + (1 - d))) * … ≤ …
  refine add_le_add (mul_le_mul_of_nonneg_left ((h.mono fun _ _ => .inl).trans
    (ih _ S hS (fun x _ => dry x (by omega)) (by simp))) (pow_nonneg (by norm_num) _)) (mul_le_mul_of_nonneg_left
    (mul_le_mul_of_nonneg_left ?_ (by norm_num)) (sub_nonneg.2 (pow_le_one₀ (by norm_num) (by norm_num))))
  --> ⊢ … ≤ if #J < f then 0.875 * W n (#(B S)) (#({q ∈ S | q.1 = y}) + 1) d else W n (#(B S)) (#({q ∈ S | q.1 = y}) + 1) d
  have q1 := hQ S hS (y, z) (.inl rfl)
  --> q1 : Q (insert (y, z) S)
  have a1 := back _ q1 (hB _ _ le_rfl) (by simp)
  --> a1 : U (fun s t => E s t ∨ Fresh y (z + 1) (d + 1) s t) (insert (y, z) S) ≤ W n (#(B S)) (#({q ∈ S | q.1 = y}) + 1) d
  split_ifs with hj
  swap; /-> hj : ¬#J < f  ⊢ U (fun s t => (E s t ∨ Fresh y (z + 1) (d + 1) s t) ∨ s.1 = y ∧ t.1 = y - 1 ∧ t.2 = z) (insert (y, z) S) ≤ W n (#(B S)) (#({q ∈ S | q.1 = y}) + 1) d -/ exact (h.mono fun _ _ => .inl).trans a1
  --> hj : #J < f
  --> ⊢ U (fun s t => (E s t ∨ Fresh y (z + 1) (d + 1) s t) ∨ s.1 = y ∧ t.1 = y - 1 ∧ t.2 = z) (insert (y, z) S) ≤ 0.875 * W n (#(B S)) (#({q ∈ S | q.1 = y}) + 1) d
  have a2 := back _ (hQ _ q1 (y - 1, z) (.inr ⟨by omega, rfl⟩)) (by simp [hB]) (by clear * -; /-> ⊢ ∀ (x : ℤ), (y, x) ∈ insert (y - 1, z) (insert (y, z) S) ↔ x = z ∨ (y, x) ∈ S -/ grind)
  --> a2 : U (fun s t => E s t ∨ Fresh y (z + 1) (d + 1) s t) (insert (y - 1, z) (insert (y, z) S)) ≤ W n (#(B S)) (#({q ∈ S | q.1 = y}) + 1) d
  have : (y - 1, z) ∉ S := fun a => by
    --> a : (y - 1, z) ∈ S  ⊢ False
    have : 0 < #J := card_pos.2 ⟨_, mem_filter.2 ⟨a, by omega, rfl, rfl⟩⟩
    omega
  refine (h.step (t := (y - 1, z)) (fun s t => E s t ∨ Fresh y (z + 1) (d + 1) s t) {(y, z)} (by simpa)
    (fun _ _ => .inl) ?_).trans (by rw [card_singleton]; /-> ⊢ 0.5 ^ 1 * U (fun s t => E s t ∨ Fresh y (z + 1) (d + 1) s t) (insert (y, z) S) + (1 - 0.5 ^ 1) * (0.75 * U (fun s t => E s t ∨ Fresh y (z + 1) (d + 1) s t) (insert (y - 1, z) (insert (y, z) S))) ≤ … -/ linear_combination a1 / 2 + 0.375 * a2)
  --> ⊢ ∀ s ∈ {(y, z)}, ((E s (y - 1, z) ∨ Fresh y (z + 1) (d + 1) s (y - 1, z)) ∨ s.1 = y ∧ (y - 1, z).1 = y - 1 ∧ (y - 1, z).2 = z) ∧ ¬(E s (y - 1, z) ∨ Fresh y (z + 1) (d + 1) s (y - 1, z)) ∧ (s = (y - 1, z) ∧ (y - 1, z) ∈ A ∨ s ∈ insert (y, z) S ∧ Near s (y - 1, z))
  simp only [mem_singleton, forall_eq, not_or]
  --> ⊢ ((E (y, z) (y - 1, z) ∨ Fresh y (z + 1) (d + 1) (y, z) (y - 1, z)) ∨ True ∧ True ∧ True) ∧ (¬E (y, z) (y - 1, z) ∧ ¬Fresh y (z + 1) (d + 1) (y, z) (y - 1, z)) ∧ ((y, z) = (y - 1, z) ∧ (y - 1, z) ∈ A ∨ (y, z) ∈ insert (y, z) S ∧ Near (y, z) (y - 1, z))
  exact ⟨by simp, ⟨fun e => by have := hE _ _ e; clear * - this hj; omega, by dsimp only [Fresh]; clear * -; omega⟩, .inr ⟨mem_insert_self .., by simp [Near]⟩⟩

#pace Cut.Game.row
theorem sweep {T W} (c : Cert K G T W) (hA : #A < K) (y0 : ℤ) (hQ : ∀ S, Q S → ∀ q : Pt, y0 ≤ q.1 → Q (insert q S))
    (hE : ∀ s t, E s t → max s.1 t.1 ≤ y0) (cont : ∀ S, Q S → U E S ≤ 1) :
    ∀ y, y0 < y → ∀ S, Q S → (∀ q ∈ S, q.1 < y) →
      U (fun s t => E s t ∨ y ≤ max s.1 t.1) S ≤ G #{q ∈ A | y ≤ q.1} #{q ∈ S | q.1 = y - 1} := by
  refine down_induction M fun y ih hy S hS lt => ?_
  --> y : ℤ
  --> ih : y ≤ M → y0 < y + 1 → ∀ (S : Finset Pt), Q S → (∀ q ∈ S, q.1 < y + 1) → U (fun s t => E s t ∨ y + 1 ≤ max s.1 t.1) S ≤ G (#({q ∈ A | y + 1 ≤ q.1})) #({q ∈ S | q.1 = y + 1 - 1})
  --> hy : y0 < y;  S : Finset Pt;  hS : Q S;  lt : ∀ q ∈ S, q.1 < y
  have next := c.next #{q ∈ A | y ≤ q.1} ((card_filter_le _ _).trans_lt hA) #{q ∈ S | q.1 = y - 1}
  --> next : 0 < G (#({q ∈ A | y ≤ q.1})) #({q ∈ S | q.1 = y - 1}) ∧ G 0 (#({q ∈ S | q.1 = y - 1}) + 1) ≤ G 0 #({q ∈ S | q.1 = y - 1}) ∧ T 1 (#({q ∈ A | y ≤ q.1})) (#({q ∈ S | q.1 = y - 1})) 0 3 ≤ G (#({q ∈ A | y ≤ q.1})) #({q ∈ S | q.1 = y - 1})
  by_cases! ins : ∃ q ∈ S, ¬Ins M q
  --> ins : ∃ q ∈ S, ¬Ins M q
  · exact ins.elim fun q a => (h.out a.1 a.2).trans next.1.le
  --> ins : ∀ q ∈ S, Ins M q
  have inA := h.ins
  --> inA : ∀ q ∈ A, Ins M q
  unfold Ins at ins inA
  --> ins : ∀ q ∈ S, -M < q.1 ∧ q.1 < M ∧ -M < q.2 ∧ q.2 < M
  --> inA : ∀ q ∈ A, -M < q.1 ∧ q.1 < M ∧ -M < q.2 ∧ q.2 < M
  obtain hM | hM := lt_or_ge M y
  --> hM : M < y
  · rw [filter_false_of_mem fun q a => by have := inA q a; omega, filter_false_of_mem fun q a => by have := ins q a; /-> q : Pt;  a : q ∈ S;  this : -M < q.1 ∧ q.1 < M ∧ -M < q.2 ∧ q.2 < M  ⊢ ¬q.1 = y - 1 -/ omega]
    --> ⊢ U (fun s t => E s t ∨ y ≤ max s.1 t.1) S ≤ G (#∅) #∅
    exact (h.mono fun _ _ => .inl).trans ((cont S hS).trans c.one)
  --> hM : y ≤ M
  have := h.row (y := y) (E := E) (Q := fun S => Q S ∧ ∀ q ∈ S, q.1 < y + 1) (by omega) (c.row 1 (by omega)) hA
    (fun S a q _ => ⟨hQ S a.1 q (by omega), (forall_mem_insert _ _ _).2 ⟨by omega, a.2⟩⟩)
    (fun s t e => .inl ((hE s t e).trans_lt hy)) (fun S a => by simpa using ih hM (by omega) S a.1 a.2) (-M) 3 S
    ⟨hS, fun q a => (lt q a).trans (lt_add_one y)⟩ (fun x _ a => lt_irrefl y (lt _ a)) (by simp)
  --> this : U (fun s t => E s t ∨ Fresh y (-M) 3 s t) S ≤ T 1 (#({q ∈ A | y < q.1 ∨ q.1 = y ∧ -M ≤ q.2})) (#({q ∈ S | 0 < 1 ∧ q.1 = y - 1 ∧ -M ≤ q.2})) (#({q ∈ S | q.1 = y})) 3
  refine (h.mono fun s t => Or.imp_right (by unfold Fresh; omega)).trans (this.trans (le_trans (le_of_eq ?_) next.2.2))
  --> ⊢ T 1 (#({q ∈ A | y < q.1 ∨ q.1 = y ∧ -M ≤ q.2})) (#({q ∈ S | 0 < 1 ∧ q.1 = y - 1 ∧ -M ≤ q.2})) (#({q ∈ S | q.1 = y})) 3 = T 1 (#({q ∈ A | y ≤ q.1})) (#({q ∈ S | q.1 = y - 1})) 0 3
  congr 1
  --> ⊢ #({q ∈ A | y < q.1 ∨ q.1 = y ∧ -M ≤ q.2}) = #({q ∈ A | y ≤ q.1})
  · exact congrArg _ (filter_congr fun q a => by have := inA q a; /-> q : Pt;  a : q ∈ A;  this : -M < q.1 ∧ q.1 < M ∧ -M < q.2 ∧ q.2 < M  ⊢ y < q.1 ∨ q.1 = y ∧ -M ≤ q.2 ↔ y ≤ q.1 -/ omega)
  --> ⊢ #({q ∈ S | 0 < 1 ∧ q.1 = y - 1 ∧ -M ≤ q.2}) = #({q ∈ S | q.1 = y - 1})
  · exact congrArg _ (filter_congr fun q a => by have := ins q a; /-> q : Pt;  a : q ∈ S;  this : -M < q.1 ∧ q.1 < M ∧ -M < q.2 ∧ q.2 < M  ⊢ 0 < 1 ∧ q.1 = y - 1 ∧ -M ≤ q.2 ↔ q.1 = y - 1 -/ omega)
  --> ⊢ #({q ∈ S | q.1 = y}) = 0
  · exact card_filter_eq_zero_iff.2 fun q a => (lt q a).ne

#pace Cut.Game.sweep
/-- The first row, then the rows above, then the rows below. -/
theorem first {T W} (c : Cert K G T W) (hA : #A < K) (stop : ∀ E S, U E S ≤ 1) {z : ℤ}
    (lex : ∀ q ∈ A, y < q.1 ∨ q.1 = y ∧ z + 1 ≤ q.2) : U (fun _ _ => True) {(y, z)} ≤ W 0 #A 0 1 3 := by
  let E (s t : Pt) := min s.1 t.1 < y ∧ max s.1 t.1 ≤ y
  have next := c.next 0 (by omega)
  --> next : ∀ (m : ℕ), 0 < G 0 m ∧ G 0 (m + 1) ≤ G 0 m ∧ T 1 0 m 0 3 ≤ G 0 m
  have below (S) (a : ∀ q ∈ S, y ≤ q.1) : U E S ≤ G 0 #{q ∈ S | q.1 = y} := by
    have := h.neg.sweep (E := fun _ _ => False) (Q := fun _ => True) c (pos_of_gt hA) (-y) (by simp) (by simp)
      (fun _ _ => stop _ _) (-y + 1) (by omega) (S.image (-·)) trivial
      (forall_mem_image.2 fun q m => by have := a q m; simp; /-> q : Pt;  m : q ∈ S;  this : y ≤ q.1  ⊢ y ≤ q.1 -/ omega)
    --> this : U (fun s t => (fun s t => False ∨ -y + 1 ≤ max s.1 t.1) (-s) (-t) ∧ Near s t) (image (fun x => -x) (image (fun x => -x) S)) ≤ G (#({q ∈ ∅ | -y + 1 ≤ q.1})) #({q ∈ image (fun x => -x) S | q.1 = -y + 1 - 1})
    rw [filter_image, card_image_of_injective _ neg_injective, image_image, neg_comp_neg, image_id] at this
    --> this : U … S ≤ G (#({q ∈ ∅ | -y + 1 ≤ q.1})) #({a ∈ S | (-a).1 = -y + 1 - 1})
    exact (h.mono (by simp only [E, Near, Prod.fst_neg, false_or]; omega)).trans (this.trans (by simp))
  have above (S) (a : ∀ q ∈ S, q.1 = y) : U (fun s t => E s t ∨ y + 1 ≤ max s.1 t.1) S
      ≤ G #{q ∈ A | y + 1 ≤ q.1} #{q ∈ S | q.1 = y} * G 0 #{q ∈ S | q.1 = y} := by
    have pos := (next #{q ∈ S | q.1 = y}).1
    --> pos : 0 < G 0 #({q ∈ S | q.1 = y})
    have := (h.div pos.le).sweep (E := E) (Q := fun S' => S ⊆ S' ∧ ∀ q ∈ S', y ≤ q.1) c hA y (by clear * -; /-> ⊢ ∀ (S_1 : Finset Pt), (S ⊆ S_1 ∧ ∀ q ∈ S_1, y ≤ q.1) → ∀ (q : Pt), y ≤ q.1 → S ⊆ insert q S_1 ∧ ∀ q_1 ∈ insert q S_1, y ≤ q_1.1 -/ grind)
      (fun _ _ e => e.2) (fun S' b => (div_le_one pos).2 ((below S' b.2).trans
        (antitone_nat_of_succ_le (fun m => (next m).2.1) (card_le_card (filter_subset_filter _ b.1)))))
      (y + 1) (by omega) S ⟨Subset.rfl, fun q m => (a q m).ge⟩ fun q m => by simp [a q m]
    --> this : U (fun s t => E s t ∨ y + 1 ≤ max s.1 t.1) S / G 0 #({q ∈ S | q.1 = y}) ≤ G (#({q ∈ A | y + 1 ≤ q.1})) #({q ∈ S | q.1 = y + 1 - 1})
    rwa [div_le_iff₀ pos, add_sub_cancel_right] at this
  have := h.row (by omega) (c.row 0 (by omega)) hA (by clear * -; grind) (by simp only [E, true_and]; omega) above (z + 1) 0
  --> this : ∀ (S : Finset Pt), (∀ q ∈ S, q.1 = y) → (∀ (x : ℤ), z + 1 - ↑0 ≤ x → (y, x) ∉ S) → (0 = 0 → (y, z + 1 - 1) ∈ S) → U (fun s t => E s t ∨ Fresh y (z + 1) 0 s t) S ≤ T 0 (#({q ∈ A | y < q.1 ∨ q.1 = y ∧ z + 1 ≤ q.2})) (#({q ∈ S | 0 < 0 ∧ q.1 = y - 1 ∧ z + 1 ≤ q.2})) (#({q ∈ S | q.1 = y})) 0
  rw [filter_true_of_mem lex] at this
  --> this : ∀ (S : Finset Pt), (∀ q ∈ S, q.1 = y) → … → (0 = 0 → (y, z + 1 - 1) ∈ S) → … ≤ T 0 (#A) … (#({q ∈ S | q.1 = y})) 0
  refine (h.spread (y := y) (E := fun s t => E s t ∨ Fresh y (z + 1) 0 s t) (Q := fun S => (y, z) ∈ S ∧ ∀ q ∈ S, q.1 = y ∧ q.2 ≤ z)
    (c.row 0 (by omega) _ hA 0) (fun S a => ?_) 3 z (by clear * -; grind) (by simp) (by simp) (by clear * -; /-> ⊢ ∀ x < z, z - ↑3 ≤ x → (y, x) ∉ {(y, z)} -/ grind)
    (fun _ _ _ => trivial) (by simp [E, Fresh]; omega)).trans (by simp [filter_singleton])
  --> S : Finset Pt;  a : (y, z) ∈ S ∧ ∀ q ∈ S, q.1 = y ∧ q.2 ≤ z
  --> ⊢ U (fun s t => E s t ∨ Fresh y (z + 1) 0 s t) S ≤ T 0 (#A) 0 (#({q ∈ S | q.1 = y})) 0
  exact (this S (fun q m => (a.2 q m).1) (fun x _ m => by have := a.2 _ m; omega) (by simp [a.1])).trans (by simp)

#pace Cut.Game.first
end Game
end Cut

end

section -- Cut.Closure


/-! The sites that can be reached from `S` along the arcs `ω`. -/
namespace Cut
open Finset Base
variable {V : Type*} [DecidableEq V] {ω ω' : Finset (V × V)} {S T : Finset V}

theorem subset_cl : S ⊆ cl ω S := fun x h => by simp only [cl, mem_filter]; /-> ⊢ x ∈ S ∪ image Prod.snd ω ∧ ∀ (T : Finset V), S ⊆ T → Closed ω T → x ∈ T -/ grind
#pace Cut.subset_cl
theorem closed_cl : Closed ω (cl ω S) := fun e h => by simp only [cl, Closed]; /-> ⊢ e.1 ∈ {x ∈ S ∪ image Prod.snd ω | ∀ (T : Finset V), S ⊆ T → (∀ e ∈ ω, e.1 ∈ T → e.2 ∈ T) → x ∈ T} → e.2 ∈ {x ∈ S ∪ image Prod.snd ω | ∀ (T : Finset V), S ⊆ T → (∀ e ∈ ω, e.1 ∈ T → e.2 ∈ T) → x ∈ T} -/ grind
#pace Cut.closed_cl
theorem cl_subset (h : S ⊆ T) (c : Closed ω T) : cl ω S ⊆ T := fun x => by simp only [cl, mem_filter]; /-> ⊢ (x ∈ S ∪ image Prod.snd ω ∧ ∀ (T : Finset V), S ⊆ T → Closed ω T → x ∈ T) → x ∈ T -/ grind
#pace Cut.cl_subset
theorem of_mem_cl {x : V} : x ∈ cl ω S → x ∈ S ∨ ∃ e ∈ ω, e.2 = x := by simp only [cl, mem_filter]; /-> ⊢ (x ∈ S ∪ image Prod.snd ω ∧ ∀ (T : Finset V), S ⊆ T → Closed ω T → x ∈ T) → x ∈ S ∨ ∃ e ∈ ω, e.2 = x -/ grind
#pace Cut.of_mem_cl
theorem cl_mono (h : ω ⊆ ω') (hS : S ⊆ T) : cl ω S ⊆ cl ω' T := cl_subset (hS.trans subset_cl) (closed_cl.anti h)
#pace Cut.cl_mono
@[simp] theorem cl_empty : cl ω ∅ = ∅ := subset_empty.1 (cl_subset Subset.rfl (by simp [Closed]))

#pace Cut.cl_empty
end Cut

end

section -- Cut.Kernel



/-! The potential `pot Λ X` of the seeds `X` in a layer `Λ` shrinks by `0.1352` from each layer to the next, until the seeds die out. -/
namespace Cut
open Finset Base
noncomputable section

theorem avg_try {ι : Type*} [DecidableEq ι] {E E' I : Finset ι} {f g : Finset ι → ℝ} (hf : Antitone f) (hE : E' ⊆ E)
    (h : ∀ e ∈ I, e ∈ E ∧ e ∉ E' ∧ ∀ ω, f (insert e ω) ≤ g ω) :
    avg E f ≤ 0.5 ^ #I * avg E' f + (1 - 0.5 ^ #I) * avg E' g := by
  induction I using Finset.induction generalizing E with
  --> h : ∀ e ∈ ∅, e ∈ E ∧ e ∉ E' ∧ ∀ (ω : Finset ι), f (insert e ω) ≤ g ω
  --> ⊢ avg E f ≤ 0.5 ^ #∅ * avg E' f + (1 - 0.5 ^ #∅) * avg E' g
  | empty => simpa using (avg_mono fun _ _ => hf inter_subset_left).trans_eq (avg_inter hE f)
  | insert e I he ih =>
    --> e : ι;  he : e ∉ I
    --> ih : ∀ {E : Finset ι}, E' ⊆ E → (∀ e ∈ I, e ∈ E ∧ e ∉ E' ∧ ∀ (ω : Finset ι), f (insert e ω) ≤ g ω) → avg E f ≤ 0.5 ^ #I * avg E' f + (1 - 0.5 ^ #I) * avg E' g
    --> h : ∀ e_1 ∈ insert e I, e_1 ∈ E ∧ e_1 ∉ E' ∧ ∀ (ω : Finset ι), f (insert e_1 ω) ≤ g ω
    --> ⊢ avg E f ≤ 0.5 ^ #(insert e I) * avg E' f + (1 - 0.5 ^ #(insert e I)) * avg E' g
    rw [forall_mem_insert] at h
    --> h : (e ∈ E ∧ e ∉ E' ∧ ∀ (ω : Finset ι), f (insert e ω) ≤ g ω) ∧ ∀ x ∈ I, x ∈ E ∧ x ∉ E' ∧ ∀ (ω : Finset ι), f (insert x ω) ≤ g ω
    have := ih (subset_erase.2 ⟨hE, h.1.2.1⟩) fun x m => ⟨mem_erase.2 ⟨ne_of_mem_of_not_mem m he, (h.2 x m).1⟩, (h.2 x m).2⟩
    --> this : avg (E.erase e) f ≤ 0.5 ^ #I * avg E' f + (1 - 0.5 ^ #I) * avg E' g
    have b := (avg_mono fun ω _ => (hf (insert_subset_insert e inter_subset_left)).trans (h.1.2.2 _)).trans_eq
      (avg_inter (subset_erase.2 ⟨hE, h.1.2.1⟩) g)
    --> b : (avg (E.erase e) fun ω => f (insert e ω)) ≤ avg E' g
    rw [avg_erase h.1.1, card_insert_of_notMem he, pow_succ]
    --> ⊢ (avg (E.erase e) f + avg (E.erase e) fun ω => f (insert e ω)) / 2 ≤ 0.5 ^ #I * 0.5 * avg E' f + (1 - 0.5 ^ #I * 0.5) * avg E' g
    linear_combination (this + b) / 2

#pace Cut.avg_try
variable {Λ Λ' A S X : Finset Pt}

theorem mem_flat {e : Pt × Pt} : e ∈ flat Λ ↔ e.1 ∈ Λ ∧ Near e.1 e.2 := by
  simp only [flat, mem_biUnion, mem_product, mem_singleton, mem_insert, existsAndEq, true_and]
  --> ⊢ e.1 ∈ Λ ∧ (e.2 = (e.1.1 + 1, e.1.2) ∨ e.2 = (e.1.1 - 1, e.1.2) ∨ e.2 = (e.1.1, e.1.2 + 1) ∨ e.2 = (e.1.1, e.1.2 - 1)) ↔ e.1 ∈ Λ ∧ Near e.1 e.2
  have k (a b : ℤ) : ((a - b).natAbs = 0 ↔ b = a) ∧ ((a - b).natAbs = 1 ↔ b = a + 1 ∨ b = a - 1) := by omega
  simp only [Prod.ext_iff, Near, Nat.add_eq_one_iff.trans or_comm, k]
  --> ⊢ e.1 ∈ Λ ∧ (e.2.1 = e.1.1 + 1 ∧ e.2.2 = e.1.2 ∨ e.2.1 = e.1.1 - 1 ∧ e.2.2 = e.1.2 ∨ e.2.1 = e.1.1 ∧ e.2.2 = e.1.2 + 1 ∨ e.2.1 = e.1.1 ∧ e.2.2 = e.1.2 - 1) ↔ e.1 ∈ Λ ∧ ((e.2.1 = e.1.1 + 1 ∨ e.2.1 = e.1.1 - 1) ∧ e.2.2 = e.1.2 ∨ e.2.1 = e.1.1 ∧ (e.2.2 = e.1.2 + 1 ∨ e.2.2 = e.1.2 - 1))
  rw [or_and_right, and_or_left (a := _ = _), or_assoc]

#pace Cut.mem_flat
/-- The mean of `g` over the wet set of a layer with seeds `X`. Leaving `Λ` counts as zero. -/
def nxt (Λ : Finset Pt) (g : Finset Pt → ℝ) (X : Finset Pt) : ℝ := avg (flat Λ) fun η => ind (cl η X ⊆ Λ) * g (cl η X)

theorem score_nonneg : 0 ≤ score Λ S := mul_nonneg (ind_nonneg _) (by positivity)
#pace Cut.score_nonneg
theorem score_anti (Λ : Finset Pt) : Antitone (score Λ) := fun _ _ h =>
  mul_le_mul (ind_mono (Subset.trans h)) (pow_le_pow_of_le_one (by norm_num) (by norm_num) (card_le_card h))
    (by positivity) (ind_nonneg _)
#pace Cut.score_anti
theorem val_anti (Λ : Finset Pt) : Antitone (val Λ) := fun _ _ h => avg_mono fun _ _ => score_anti Λ (cl_mono Subset.rfl h)
#pace Cut.val_anti
theorem pot_anti (Λ : Finset Pt) : Antitone (pot Λ) := fun _ _ h => min_le_min_left _ (val_anti Λ h)
#pace Cut.pot_anti
theorem pot_nonneg (Λ X : Finset Pt) : 0 ≤ pot Λ X := le_min (by norm_num) (avg_nonneg fun _ _ => score_nonneg)
#pace Cut.pot_nonneg
@[simp] theorem pot_empty : pot Λ ∅ = 0.09 := by norm_num [pot, val, score]

#pace Cut.pot_empty
def outcome (Λ A S : Finset Pt) (η : Finset (Pt × Pt)) : ℝ := score Λ (cl η (S ∪ {t ∈ A | (t, t) ∈ η}))
theorem outcome_anti : Antitone (outcome Λ A S) := fun _ _ h =>
  score_anti Λ (cl_mono h (union_subset_union_right (monotone_filter_right _ fun _ _ m => h m)))
#pace Cut.outcome_anti
open Classical in
def play (Λ A : Finset Pt) (E : Pt → Pt → Prop) (S : Finset Pt) : ℝ :=
  avg {e ∈ A.image (fun t => (t, t)) ∪ flat Λ | E e.1 e.2} (outcome Λ A S) / 0.75 ^ #S

theorem play_le (E S) : play Λ A E S ≤ ind (S ⊆ Λ) := (div_le_iff₀ (by positivity)).2
  ((avg_mono fun _ _ => score_anti Λ (subset_union_left.trans subset_cl)).trans_eq (avg_const _ _))

#pace Cut.play_le
theorem game_play (Λ A : Finset Pt) : ∃ M, Game A M (play Λ A) := by
  obtain ⟨M, hM⟩ := ((Λ ∪ A).image fun q => q.1.natAbs + q.2.natAbs).exists_le
  --> M : ℕ;  hM : ∀ i ∈ image (fun q => q.1.natAbs + q.2.natAbs) (Λ ∪ A), i ≤ M
  have ins (q) (m : q ∈ Λ ∪ A) : Ins (M + 1) q := by have := hM _ (mem_image_of_mem _ m); unfold Ins; /-> this : q.1.natAbs + q.2.natAbs ≤ M  ⊢ -(↑M + 1) < q.1 ∧ q.1 < ↑M + 1 ∧ -(↑M + 1) < q.2 ∧ q.2 < ↑M + 1 -/ omega
  have step {E S t} (E' : Pt → Pt → Prop) (I : Finset Pt) (new : t ∉ S) (sub : ∀ s t, E' s t → E s t)
      (h : ∀ s ∈ I, E s t ∧ ¬E' s t ∧ (s = t ∧ t ∈ A ∨ s ∈ S ∧ Near s t)) :
      play Λ A E S ≤ 0.5 ^ #I * play Λ A E' S + (1 - 0.5 ^ #I) * (0.75 * play Λ A E' (insert t S)) := by
    clear ins hM
    by_cases hS : S ⊆ Λ
    swap
    --> hS : ¬S ⊆ Λ
    · have (E S) (n : ¬S ⊆ Λ) : play Λ A E S = 0 := ((play_le E S).trans_eq (ind_neg n)).antisymm
        (div_nonneg (avg_nonneg fun _ _ => score_nonneg) (by positivity))
      simp [this, hS, insert_subset_iff]
    --> hS : S ⊆ Λ
    unfold play
    --> ⊢ avg ({e ∈ image (fun t => (t, t)) A ∪ flat Λ | E e.1 e.2}) (outcome Λ A S) / 0.75 ^ #S ≤ 0.5 ^ #I * (avg ({e ∈ image (fun t => (t, t)) A ∪ flat Λ | E' e.1 e.2}) (outcome Λ A S) / 0.75 ^ #S) + (1 - 0.5 ^ #I) * (0.75 * (avg ({e ∈ image (fun t => (t, t)) A ∪ flat Λ | E' e.1 e.2}) (outcome Λ A (insert t S)) / 0.75 ^ #(insert t S)))
    classical
    grw [avg_try (I := I.image (·, t)) (E' := {e ∈ A.image (fun t => (t, t)) ∪ flat Λ | E' e.1 e.2})
      (g := outcome Λ A (insert t S)) outcome_anti (monotone_filter_right _ fun _ _ => sub _ _)]
    --> ⊢ (0.5 ^ #(image (fun x => (x, t)) I) * … + (1 - 0.5 ^ #(image (fun x => (x, t)) I)) * …) / 0.75 ^ #S ≤ 0.5 ^ #I * (avg ({e ∈ image (fun t => (t, t)) A ∪ flat Λ | E' e.1 e.2}) (outcome Λ A S) / 0.75 ^ #S) + (1 - 0.5 ^ #I) * (0.75 * (avg ({e ∈ image (fun t => (t, t)) A ∪ flat Λ | E' e.1 e.2}) (outcome Λ A (insert t S)) / 0.75 ^ #(insert t S)))
    · rw [card_image_of_injective _ (Prod.mk_left_injective t), card_insert_of_notMem new, pow_succ]
      --> ⊢ (0.5 ^ #I * … + (1 - 0.5 ^ #I) * …) / 0.75 ^ #S ≤ … + (1 - 0.5 ^ #I) * (0.75 * (… / (0.75 ^ #S * 0.75)))
      apply le_of_eq; field_simp
    --> ⊢ ∀ e ∈ image (fun x => (x, t)) I, e ∈ {x ∈ image (fun t => (t, t)) A ∪ flat Λ | E x.1 x.2} ∧ e ∉ {e ∈ image (fun t => (t, t)) A ∪ flat Λ | E' e.1 e.2} ∧ ∀ (ω : Finset (Pt × Pt)), outcome Λ A S (insert e ω) ≤ outcome Λ A (insert t S) ω
    refine forall_mem_image.2 fun s m => ?_
    --> s : Pt;  m : s ∈ I
    --> ⊢ (s, t) ∈ … ∧ (s, t) ∉ … ∧ ∀ (ω : Finset (Pt × Pt)), outcome Λ A S (insert (s, t) ω) ≤ outcome Λ A (insert t S) ω
    obtain ⟨h1, h2, h3⟩ := h s m
    --> h1 : E s t;  h2 : ¬E' s t;  h3 : s = t ∧ t ∈ A ∨ s ∈ S ∧ Near s t
    clear h sub
    refine ⟨mem_filter.2 ⟨by grind [mem_flat], h1⟩, by simp [h2], fun η =>
      score_anti Λ (cl_subset ?_ (closed_cl.anti (subset_insert _ _)))⟩
    --> η : Finset (Pt × Pt)
    --> ⊢ insert t S ∪ {t ∈ A | (t, t) ∈ η} ⊆ cl (insert (s, t) η) (S ∪ {t_1 ∈ A | (t_1, t_1) ∈ insert (s, t) η})
    rw [insert_union]
    --> ⊢ insert t (S ∪ {t ∈ A | (t, t) ∈ η}) ⊆ cl (insert (s, t) η) (S ∪ {t_1 ∈ A | (t_1, t_1) ∈ insert (s, t) η})
    refine insert_subset ?_ (Subset.trans (by grind) subset_cl)
    --> ⊢ t ∈ cl (insert (s, t) η) (S ∪ {t_1 ∈ A | (t_1, t_1) ∈ insert (s, t) η})
    obtain ⟨rfl, a⟩ | ⟨a, -⟩ := h3
    --> new : s ∉ S;  h1 : E s s;  h2 : ¬E' s s;  a : s ∈ A
    --> ⊢ s ∈ cl (insert (s, s) η) (S ∪ {t ∈ A | (t, t) ∈ insert (s, s) η})
    · exact subset_cl (by simp [a])
    --> a : s ∈ S
    · exact closed_cl (s, t) (mem_insert_self _ _) (subset_cl (mem_union_left _ a))
  exact ⟨M + 1, fun q m => ins q (mem_union_right _ m), fun {E E' S} sub =>
    S.exists_notMem.elim fun t new => by simpa using step E' ∅ new sub, step,
    fun m n => (play_le _ _).trans_eq (ind_neg fun s => n (ins _ (mem_union_left _ (s m))))⟩

#pace Cut.game_play
theorem Cert.avg_val {K G T W} (c : Cert K G T W) (hA : #A < K) {w : Pt} (lex : ∀ q ∈ A, w.1 < q.1 ∨ q.1 = w.1 ∧ w.2 + 1 ≤ q.2) :
    avg A (fun σ => val Λ (insert w σ)) ≤ 0.75 * W 0 #A 0 1 3 := by
  obtain ⟨M, h⟩ := game_play Λ A
  --> M : ℤ;  h : Game A M (play Λ A)
  have := h.first c hA (fun E S => (play_le E S).trans (ind_le_one _)) lex
  --> this : play Λ A (fun x x_1 => True) {(w.1, w.2)} ≤ W 0 (#A) 0 1 3
  simp only [play, filter_true, card_singleton, pow_one] at this
  --> this : avg (image (fun t => (t, t)) A ∪ flat Λ) (outcome Λ A {(w.1, w.2)}) / 0.75 ≤ W 0 (#A) 0 1 3
  rw [div_le_iff₀' (by norm_num), avg_union (disjoint_left.2 (forall_mem_image.2 (by simp [mem_flat, Near]))),
    avg_image fun _ _ _ _ e => congrArg Prod.fst e] at this
  --> this : (avg A fun ω => avg (flat Λ) fun b => outcome Λ A {(w.1, w.2)} (image (fun t => (t, t)) ω ∪ b)) ≤ 0.75 * W 0 (#A) 0 1 3
  refine le_trans (avg_mono fun σ hσ => avg_mono fun η hη => score_anti Λ (cl_subset (Subset.trans ?_ subset_cl) ?_)) this
  --> σ : Finset Pt;  hσ : σ ⊆ A;  η : Finset (Pt × Pt);  hη : η ⊆ flat Λ
  --> ⊢ {(w.1, w.2)} ∪ {t ∈ A | (t, t) ∈ image (fun t => (t, t)) σ ∪ η} ⊆ insert w σ
  · have (t : Pt) : (t, t) ∉ η := fun m => by simpa [mem_flat, Near] using hη m
    clear * - this; grind
  --> σ : Finset Pt;  hσ : σ ⊆ A;  η : Finset (Pt × Pt);  hη : η ⊆ flat Λ
  --> ⊢ Closed (image (fun t => (t, t)) σ ∪ η) (cl η (insert w σ))
  · exact forall_mem_union.2 ⟨forall_mem_image.2 fun _ _ => id, closed_cl⟩

#pace Cut.Cert.avg_val
theorem Cert.contracts {K G T W} (c : Cert K G T W) {H : ℕ → ℝ} (pos : 0 < K) (w0 : W 0 0 0 1 3 ≤ 0.12) (h0 : H 0 = 0.09)
    (hs : ∀ n, H (n + 1) = 0.5 * H n + 0.375 * W 0 n 0 1 3) (hK : H K ≤ 2e-23) (hn : ∀ n < K + 1, H n ≤ 0.1352 * 0.75 ^ n) :
    Contracts := by
  refine ⟨fun Λ w => ?_, fun Λ A => ?_⟩
  --> Λ : Finset Pt;  w : Pt  ⊢ val Λ {w} ≤ 9e-2
  · have := c.avg_val (Λ := Λ) (A := ∅) (w := w) pos (by simp)
    --> this : (avg ∅ fun σ => val Λ (insert w σ)) ≤ 0.75 * W 0 (#∅) 0 1 3
    simp at this; /-> this : val Λ {w} ≤ 0.75 * W 0 0 0 1 3 -/ linear_combination this + 0.75 * w0
  --> Λ A : Finset Pt  ⊢ avg A (pot Λ) ≤ 0.1352 * 0.75 ^ #A + 2e-23
  have (A : Finset Pt) (hA : #A ≤ K) : avg A (pot Λ) ≤ H #A := by
    induction A using induction_on_min_value (toLex : Pt → _) with
    --> hA : #∅ ≤ K  ⊢ avg ∅ (pot Λ) ≤ H #∅
    | empty => simp [h0]
    | insert w A new min ih =>
      --> w : Pt;  new : w ∉ A;  min : ∀ x ∈ A, toLex w ≤ toLex x;  ih : #A ≤ K → avg A (pot Λ) ≤ H #A
      --> hA : #(insert w A) ≤ K  ⊢ avg (insert w A) (pot Λ) ≤ H #(insert w A)
      rw [card_insert_of_notMem new] at hA ⊢
      --> hA : #A + 1 ≤ K  ⊢ avg (insert w A) (pot Λ) ≤ H (#A + 1)
      have := (avg_mono (f := fun σ => pot Λ (insert w σ)) fun _ _ => min_le_right _ _).trans (c.avg_val hA fun q m => by
        --> q : Pt;  m : q ∈ A  ⊢ w.1 < q.1 ∨ q.1 = w.1 ∧ w.2 + 1 ≤ q.2
        have := Prod.Lex.toLex_le_toLex.1 (min q m)
        --> this : w.1 < q.1 ∨ w.1 = q.1 ∧ w.2 ≤ q.2
        have := Prod.ext_iff.not.1 (ne_of_mem_of_not_mem m new)
        --> this : ¬(q.1 = w.1 ∧ q.2 = w.2)
        omega)
      --> this : (avg A fun σ => pot Λ (insert w σ)) ≤ 0.75 * W 0 (#A) 0 1 3
      rw [avg_insert new, hs]
      --> ⊢ (avg A (pot Λ) + avg A fun ω => pot Λ (insert w ω)) / 2 ≤ 0.5 * H #A + 0.375 * W 0 (#A) 0 1 3
      linear_combination (ih (Nat.le_of_lt hA) + this) / 2
  obtain le | ge := le_total #A K
  --> le : #A ≤ K
  · exact (this A le).trans ((hn #A (Nat.lt_succ_of_le le)).trans (le_add_of_nonneg_right (by norm_num)))
  --> ge : K ≤ #A
  obtain ⟨B, sub, rfl⟩ := exists_subset_card_eq ge
  --> B : Finset Pt;  sub : B ⊆ A;  c : Cert (#B) G T W;  pos : 0 < #B;  hK : H #B ≤ 2e-23
  --> hn : ∀ n < #B + 1, H n ≤ 0.1352 * 0.75 ^ n;  this : ∀ (A : Finset Pt), #A ≤ #B → avg A (pot Λ) ≤ H #A
  --> ge : #B ≤ #A
  grw [avg_mono fun _ _ => pot_anti Λ (inter_subset_left (s₂ := B)), avg_inter sub, this B le_rfl, hK]
  --> ⊢ 2e-23 ≤ 0.1352 * 0.75 ^ #A + 2e-23
  exact le_add_of_nonneg_left (by positivity)

#pace Cut.Cert.contracts
namespace Contracts
variable (c : Contracts)
include c

theorem nxt_le {g : Finset Pt → ℝ} {μ f : ℝ} (hf : 0 ≤ f) (h : ∀ A : Finset Pt, A.Nonempty → g A ≤ μ * 0.75 ^ #A + f) (Λ X) :
    nxt Λ g X ≤ μ * pot Λ X + (g ∅ - μ * 0.09) * ind (X = ∅) + f := by
  obtain rfl | n := X.eq_empty_or_nonempty
  --> ⊢ nxt Λ g ∅ ≤ μ * pot Λ ∅ + (g ∅ - μ * 9e-2) * ind (∅ = ∅) + f
  · simpa [nxt]
  --> n : X.Nonempty
  rw [ind_neg n.ne_empty, mul_zero, add_zero, pot, min_eq_right
    (n.elim fun w m => (val_anti Λ (singleton_subset_iff.2 m)).trans (c.single Λ w)), val, ← avg_mul_left,
    ← avg_const (flat Λ) f, ← avg_add]
  --> ⊢ nxt Λ g X ≤ avg (flat Λ) fun ω => μ * score Λ (cl ω X) + f
  refine avg_mono fun η _ => ?_
  --> η : Finset (Pt × Pt);  x✝ : η ⊆ flat Λ  ⊢ ind (cl η X ⊆ Λ) * g (cl η X) ≤ μ * score Λ (cl η X) + f
  by_cases s : cl η X ⊆ Λ <;> simp [score, s, hf, h _ (n.mono subset_cl)]

#pace Cut.Contracts.nxt_le
end Contracts
end
end Cut

end

section -- Cut.Biased


/-! Biased coins: coin `e` shows tails with probability `q e`. -/
namespace Cut
open Finset Base
variable {ι κ : Type*} [DecidableEq ι]

def wavg (q : ι → ℝ) (E : Finset ι) (f : Finset ι → ℝ) : ℝ :=
  ∑ ω ∈ E.powerset, f ω * (∏ e ∈ ω, (1 - q e)) * ∏ e ∈ E \ ω, q e

variable {q q' : ι → ℝ} {E F : Finset ι} {f g : Finset ι → ℝ} {e : ι}

@[simp] theorem wavg_empty : wavg q ∅ f = f ∅ := by simp [wavg]
#pace Cut.wavg_empty
theorem wavg_insert (h : e ∉ E) (f : Finset ι → ℝ) :
    wavg q (insert e E) f = q e * wavg q E f + (1 - q e) * wavg q E fun ω => f (insert e ω) := by
  simp only [wavg, sum_powerset_insert h, mul_sum, ← sum_add_distrib]
  --> ⊢ ∑ x ∈ E.powerset, ((f x * ∏ e ∈ x, (1 - q e)) * ∏ e ∈ insert e E \ x, q e + (f (insert e x) * ∏ e ∈ insert e x, (1 - q e)) * ∏ e ∈ insert e E \ insert e x, q e) = ∑ x ∈ E.powerset, (q e * ((f x * ∏ e ∈ x, (1 - q e)) * ∏ e ∈ E \ x, q e) + (1 - q e) * ((f (insert e x) * ∏ e ∈ x, (1 - q e)) * ∏ e ∈ E \ x, q e))
  refine sum_congr rfl fun ω hω => ?_
  --> ω : Finset ι;  hω : ω ∈ E.powerset
  --> ⊢ (f ω * ∏ e ∈ ω, (1 - q e)) * ∏ e ∈ insert e E \ ω, q e + (f (insert e ω) * ∏ e ∈ insert e ω, (1 - q e)) * ∏ e ∈ insert e E \ insert e ω, q e = q e * ((f ω * ∏ e ∈ ω, (1 - q e)) * ∏ e ∈ E \ ω, q e) + (1 - q e) * ((f (insert e ω) * ∏ e ∈ ω, (1 - q e)) * ∏ e ∈ E \ ω, q e)
  have n : e ∉ ω := fun m => h (mem_powerset.1 hω m)
  rw [insert_sdiff_of_notMem _ n, prod_insert (by simp [h]), prod_insert n, insert_sdiff_insert, sdiff_insert_of_notMem h]
  --> ⊢ (f ω * ∏ e ∈ ω, (1 - q e)) * (q e * ∏ x ∈ E \ ω, q x) + f (insert e ω) * ((1 - q e) * ∏ x ∈ ω, (1 - q x)) * ∏ e ∈ E \ ω, q e = …
  ring
#pace Cut.wavg_insert
@[simp] theorem wavg_const (c : ℝ) : wavg q E (fun _ => c) = c := by simp [wavg, mul_assoc, ← mul_sum, ← prod_add]
#pace Cut.wavg_const
theorem wavg_congr (h : ∀ ω ⊆ E, f ω = g ω) : wavg q E f = wavg q E g :=
  sum_congr rfl fun ω hω => by rw [h ω (mem_powerset.1 hω)]
#pace Cut.wavg_congr
theorem wavg_congr_left (h : ∀ e ∈ E, q e = q' e) : wavg q E = wavg q' E := by
  induction E using Finset.induction with
  --> h : ∀ e ∈ ∅, q e = q' e  ⊢ wavg q ∅ = wavg q' ∅
  | empty => ext; /-> x✝ : Finset ι → ℝ  ⊢ wavg q ∅ x✝ = wavg q' ∅ x✝ -/ simp
  --> e : ι;  he : e ∉ E;  ih : (∀ e ∈ E, q e = q' e) → wavg q E = wavg q' E
  --> h : ∀ e_1 ∈ insert e E, q e_1 = q' e_1  ⊢ wavg q (insert e E) = wavg q' (insert e E)
  | insert e E he ih => rw [forall_mem_insert] at h; ext; /-> h : q e = q' e ∧ ∀ x ∈ E, q x = q' x;  x✝ : Finset ι → ℝ  ⊢ wavg q (insert e E) x✝ = wavg q' (insert e E) x✝ -/ simp only [wavg_insert he, h.1, ih h.2]
#pace Cut.wavg_congr_left
theorem wavg_fair (h : ∀ e ∈ E, q e = 0.5) : wavg q E = avg E := by
  induction E using Finset.induction with
  --> h : ∀ e ∈ ∅, q e = 0.5  ⊢ wavg q ∅ = avg ∅
  | empty => ext; /-> x✝ : Finset ι → ℝ  ⊢ wavg q ∅ x✝ = avg ∅ x✝ -/ simp
  --> e : ι;  he : e ∉ E;  ih : (∀ e ∈ E, q e = 0.5) → wavg q E = avg E
  --> h : ∀ e_1 ∈ insert e E, q e_1 = 0.5  ⊢ wavg q (insert e E) = avg (insert e E)
  | insert e E he ih => rw [forall_mem_insert] at h; ext; rw [wavg_insert he, avg_insert he, h.1, ih h.2]; /-> h : q e = 0.5 ∧ ∀ x ∈ E, q x = 0.5;  x✝ : Finset ι → ℝ  ⊢ (0.5 * avg E x✝ + (1 - 0.5) * avg E fun ω => x✝ (insert e ω)) = (avg E x✝ + avg E fun ω => x✝ (insert e ω)) / 2 -/ ring
#pace Cut.wavg_fair
theorem wavg_add : wavg q E (fun ω => f ω + g ω) = wavg q E f + wavg q E g := by
  simp only [wavg, add_mul, sum_add_distrib]
#pace Cut.wavg_add
theorem wavg_mul_left (c : ℝ) : wavg q E (fun ω => c * f ω) = c * wavg q E f := by
  simp only [wavg, mul_sum, mul_assoc]
#pace Cut.wavg_mul_left
theorem wavg_sum (s : Finset κ) (f : κ → Finset ι → ℝ) : wavg q E (fun ω => ∑ i ∈ s, f i ω) = ∑ i ∈ s, wavg q E (f i) := by
  simp only [wavg, sum_mul]; /-> ⊢ ∑ x ∈ E.powerset, ∑ i ∈ s, (f i x * ∏ e ∈ x, (1 - q e)) * ∏ e ∈ E \ x, q e = ∑ i ∈ s, ∑ ω ∈ E.powerset, (f i ω * ∏ e ∈ ω, (1 - q e)) * ∏ e ∈ E \ ω, q e -/ exact sum_comm

#pace Cut.wavg_sum
theorem wavg_union (h : Disjoint E F) (f : Finset ι → ℝ) : wavg q (E ∪ F) f = wavg q E fun a => wavg q F fun b => f (a ∪ b) := by
  induction E using Finset.induction generalizing f with
  --> h : Disjoint ∅ F  ⊢ wavg q (∅ ∪ F) f = wavg q ∅ fun a => wavg q F fun b => f (a ∪ b)
  | empty => simp
  | insert e E he ih =>
    --> e : ι;  he : e ∉ E
    --> ih : Disjoint E F → ∀ (f : Finset ι → ℝ), wavg q (E ∪ F) f = wavg q E fun a => wavg q F fun b => f (a ∪ b)
    --> h : Disjoint (insert e E) F
    --> ⊢ wavg q (insert e E ∪ F) f = wavg q (insert e E) fun a => wavg q F fun b => f (a ∪ b)
    rw [disjoint_insert_left] at h
    --> h : e ∉ F ∧ Disjoint E F
    rw [insert_union, wavg_insert (by simp [he, h.1]), wavg_insert he, ih h.2, ih h.2]
    --> ⊢ ((q e * wavg q E …) + (1 - q e) * wavg q E fun a => wavg q F fun b => f (insert e (a ∪ b))) = (q e * wavg q E fun a => wavg q F fun b => f (a ∪ b)) + (1 - q e) * wavg q E fun ω => wavg q F fun b => f (insert e ω ∪ b)
    simp only [insert_union]

#pace Cut.wavg_union
def Ignores (f : Finset ι → ℝ) (e : ι) : Prop := ∀ ω, f (insert e ω) = f ω

theorem wavg_mul (h : ∀ e, Ignores f e ∨ Ignores g e) : wavg q E (fun ω => f ω * g ω) = wavg q E f * wavg q E g := by
  induction E using Finset.induction generalizing f g with
  --> ⊢ (wavg q ∅ fun ω => f ω * g ω) = wavg q ∅ f * wavg q ∅ g
  | empty => simp
  | insert e E he ih =>
    --> e : ι;  he : e ∉ E
    --> ih : ∀ {f g : Finset ι → ℝ}, (∀ (e : ι), Ignores f e ∨ Ignores g e) → (wavg q E fun ω => f ω * g ω) = wavg q E f * wavg q E g
    --> ⊢ (wavg q (insert e E) fun ω => f ω * g ω) = wavg q (insert e E) f * wavg q (insert e E) g
    have {f} {x : ι} (a : Ignores f x) : Ignores (fun ω => f (insert e ω)) x := fun ω => by simp only [insert_comm e, a _]
    simp only [wavg_insert he]
    --> ⊢ ((q e * wavg q E fun ω => f ω * g ω) + (1 - q e) * wavg q E fun ω => f (insert e ω) * g (insert e ω)) = (q e * wavg q E f + (1 - q e) * wavg q E fun ω => f (insert e ω)) * (q e * wavg q E g + (1 - q e) * wavg q E fun ω => g (insert e ω))
    rw [ih h, ih fun x => (h x).imp this this]
    --> ⊢ q e * (wavg q E f * wavg q E g) + (1 - q e) * ((wavg q E fun ω => f (insert e ω)) * wavg q E fun ω => g (insert e ω)) = …
    obtain a | a := h e <;> simp only [a _] <;> ring

#pace Cut.wavg_mul
/-- The coins of each fibre of `m` act as a single coin. -/
theorem wavg_merge [DecidableEq κ] {m : ι → κ} {R : Finset κ} (h : ∀ e ∈ E, m e ∈ R) (f : Finset κ → ℝ) :
    wavg q E (fun ω => f (ω.image m)) = wavg (fun v => ∏ e ∈ E with m e = v, q e) R f := by
  induction E using Finset.induction generalizing f with
  | empty =>
    --> h : ∀ e ∈ ∅, m e ∈ R
    --> ⊢ (wavg q ∅ fun ω => f (image m ω)) = wavg (fun v => ∏ e ∈ ∅ with m e = v, q e) R f
    clear h
    induction R using Finset.induction with
    --> ⊢ (wavg q ∅ fun ω => f (image m ω)) = wavg (fun v => ∏ e ∈ ∅ with m e = v, q e) ∅ f
    | empty => simp
    --> v : κ;  hv : v ∉ R
    --> ih : (wavg q ∅ fun ω => f (image m ω)) = wavg (fun v => ∏ e ∈ ∅ with m e = v, q e) R f
    --> ⊢ (wavg q ∅ fun ω => f (image m ω)) = wavg (fun v => ∏ e ∈ ∅ with m e = v, q e) (insert v R) f
    | insert v R hv ih => simpa [wavg_insert hv] using ih
  | insert e E he ih =>
    --> e : ι;  he : e ∉ E
    --> ih : (∀ e ∈ E, m e ∈ R) → ∀ (f : Finset κ → ℝ), (wavg q E fun ω => f (image m ω)) = wavg (fun v => ∏ e ∈ E with m e = v, q e) R f
    --> h : ∀ e_1 ∈ insert e E, m e_1 ∈ R
    --> ⊢ (wavg q (insert e E) fun ω => f (image m ω)) = wavg (fun v => ∏ e ∈ insert e E with m e = v, q e) R f
    rw [forall_mem_insert] at h
    --> h : m e ∈ R ∧ ∀ x ∈ E, m x ∈ R
    simp only [wavg_insert he, image_insert, ih h.2 f, ih h.2 fun K => f (insert (m e) K), prod_filter, prod_insert he]
    --> ⊢ (q e * wavg (fun v => ∏ a ∈ E, if m a = v then q a else 1) R f + (1 - q e) * wavg (fun v => ∏ a ∈ E, if m a = v then q a else 1) R fun K => f (insert (m e) K)) = wavg (fun v => (if m e = v then q e else 1) * ∏ a ∈ E, if m a = v then q a else 1) R f
    rw [← insert_erase h.1]
    --> ⊢ (q e * wavg … (insert (m e) (R.erase (m e))) f + (1 - q e) * wavg … (insert (m e) (R.erase (m e))) fun K => f (insert (m e) K)) = wavg … (insert (m e) (R.erase (m e))) f
    simp only [wavg_insert (notMem_erase _ _), insert_idem]
    rw [wavg_congr_left (q := fun _ => _ * _) fun v hv => by rw [if_neg (ne_of_mem_erase hv).symm, one_mul], if_true]
    ring

#pace Cut.wavg_merge
theorem wavg_image [DecidableEq κ] {m : κ → ι} (hm : Function.Injective m) (T : Finset κ) (f : Finset ι → ℝ) :
    wavg q (T.image m) f = wavg (q ∘ m) T fun ω => f (ω.image m) := by
  induction T using Finset.induction generalizing f with
  --> ⊢ wavg q (image m ∅) f = wavg (q ∘ m) ∅ fun ω => f (image m ω)
  | empty => simp
  --> e : κ;  E : Finset κ;  he : e ∉ E
  --> ih : ∀ (f : Finset ι → ℝ), wavg q (image m E) f = wavg (q ∘ m) E fun ω => f (image m ω)
  --> ⊢ wavg q (image m (insert e E)) f = wavg (q ∘ m) (insert e E) fun ω => f (image m ω)
  | insert e E he ih => simp [wavg_insert (hm.mem_finset_image.not.2 he), wavg_insert he, ih]

#pace Cut.wavg_image
variable [b : Bias q]

omit [DecidableEq ι] in
theorem Bias.nonneg (e : ι) : 0 ≤ q e ∧ 0 ≤ 1 - q e := by constructor <;> linarith [b.ge e, b.le e]

#pace Cut.Bias.nonneg
theorem wavg_mono (h : ∀ ω ⊆ E, f ω ≤ g ω) : wavg q E f ≤ wavg q E g := sum_le_sum fun ω hω =>
  mul_le_mul_of_nonneg_right (mul_le_mul_of_nonneg_right (h ω (mem_powerset.1 hω))
    (prod_nonneg fun e _ => (b.nonneg e).2)) (prod_nonneg fun e _ => (b.nonneg e).1)
#pace Cut.wavg_mono
theorem wavg_nonneg (h : ∀ ω, 0 ≤ f ω) : 0 ≤ wavg q E f := (wavg_const 0).ge.trans (wavg_mono fun ω _ => h ω)

#pace Cut.wavg_nonneg
theorem wavg_none (h : E.Nonempty) : wavg q E (fun ω => ind (ω = ∅)) ≤ 0.68 * 0.75 ^ #E := by
  induction h using Nonempty.cons_induction with
  --> e : ι  ⊢ (wavg q {e} fun ω => ind (ω = ∅)) ≤ 0.68 * 0.75 ^ #{e}
  | singleton e => rw [← insert_empty, wavg_insert (notMem_empty e)]; simp; /-> ⊢ q e ≤ 0.68 * 0.75 -/ exact (b.le e).trans (by norm_num)
  | cons e E he _ ih =>
    --> e : ι;  he : e ∉ E;  ih : (wavg q E fun ω => ind (ω = ∅)) ≤ 0.68 * 0.75 ^ #E
    --> ⊢ (wavg q (cons e E he) fun ω => ind (ω = ∅)) ≤ 0.68 * 0.75 ^ #(cons e E he)
    simp [wavg_insert he, he, pow_succ]
    --> ⊢ (q e * wavg q E fun ω => ind (ω = ∅)) ≤ 0.68 * (0.75 ^ #E * 0.75)
    have w := wavg_nonneg (q := q) (E := E) fun ω => ind_nonneg (ω = ∅)
    --> w : 0 ≤ wavg q E fun ω => ind (ω = ∅)
    linear_combination 0.75 * ih + mul_le_mul_of_nonneg_right ((b.le e).trans (by norm_num : _ ≤ (0.75 : ℝ))) w

#pace Cut.wavg_none
theorem wavg_subset_le (hF : F ⊆ E) (h : ∀ e ∈ E \ F, ∀ ω, f (insert e ω) ≤ f ω) : wavg q E f ≤ wavg q F f := by
  rw [← sdiff_union_of_subset hF, wavg_union sdiff_disjoint]
  --> ⊢ (wavg q (E \ F) fun a => wavg q F fun b => f (a ∪ b)) ≤ wavg q F f
  refine (wavg_mono fun a ha => wavg_mono fun ω _ => (?_ : f (a ∪ ω) ≤ f ω)).trans_eq (wavg_const (wavg q F f))
  --> a : Finset ι;  ha : a ⊆ E \ F;  ω : Finset ι;  x✝ : ω ⊆ F  ⊢ f (a ∪ ω) ≤ f ω
  induction a using Finset.induction with
  --> ha : ∅ ⊆ E \ F  ⊢ f (∅ ∪ ω) ≤ f ω
  | empty => simp
  --> e : ι;  a✝ : e ∉ a;  ih : a ⊆ E \ F → f (a ∪ ω) ≤ f ω;  ha : insert e a ⊆ E \ F
  --> ⊢ f (insert e a ∪ ω) ≤ f ω
  | insert e a _ ih => rw [insert_subset_iff] at ha; /-> ha : e ∈ E \ F ∧ a ⊆ E \ F -/ grw [insert_union, h e ha.1, ih ha.2]

#pace Cut.wavg_subset_le
theorem wavg_subset (hF : F ⊆ E) (h : ∀ e ∈ E \ F, Ignores f e) : wavg q E f = wavg q F f := by
  have := wavg_subset_le (q := q) (f := fun ω => -1 * f ω) hF fun e m ω => by rw [h e m ω]
  --> this : (wavg q E fun ω => -1 * f ω) ≤ wavg q F fun ω => -1 * f ω
  simp only [wavg_mul_left] at this
  --> this : -1 * wavg q E f ≤ -1 * wavg q F f
  exact (wavg_subset_le hF fun e m ω => (h e m ω).le).antisymm (by linarith)

#pace Cut.wavg_subset
theorem wavg_compare [b' : Bias q'] (h : ∀ ω, 0 ≤ f ω) : wavg q E f ≤ 2 ^ #{e ∈ E | q e ≠ q' e} * wavg q' E f := by
  induction E using Finset.induction generalizing f with
  --> ⊢ wavg q ∅ f ≤ 2 ^ #({e ∈ ∅ | q e ≠ q' e}) * wavg q' ∅ f
  | empty => simp
  | insert e E he ih =>
    --> e : ι;  he : e ∉ E
    --> ih : ∀ {f : Finset ι → ℝ}, (∀ (ω : Finset ι), 0 ≤ f ω) → wavg q E f ≤ 2 ^ #({e ∈ E | q e ≠ q' e}) * wavg q' E f
    --> ⊢ wavg q (insert e E) f ≤ 2 ^ #({e ∈ insert e E | q e ≠ q' e}) * wavg q' (insert e E) f
    obtain ⟨p1, p2⟩ := b.nonneg e
    --> p1 : 0 ≤ q e;  p2 : 0 ≤ 1 - q e
    rw [wavg_insert he, wavg_insert he, filter_insert]
    --> ⊢ (q e * wavg q E f + (1 - q e) * wavg q E fun ω => f (insert e ω)) ≤ 2 ^ #(if q e ≠ q' e then insert e ({e ∈ E | q e ≠ q' e}) else {e ∈ E | q e ≠ q' e}) * (q' e * wavg q' E f + (1 - q' e) * wavg q' E fun ω => f (insert e ω))
    refine (add_le_add (mul_le_mul_of_nonneg_left (ih h) p1) (mul_le_mul_of_nonneg_left (ih fun _ => h (insert e _)) p2)).trans ?_
    --> ⊢ q e * (2 ^ #({e ∈ E | q e ≠ q' e}) * wavg q' E f) + (1 - q e) * (2 ^ #({e ∈ E | q e ≠ q' e}) * wavg q' E fun x => f (insert e x)) ≤ …
    split_ifs with n
    --> n : q e ≠ q' e
    --> ⊢ … ≤ 2 ^ #(insert e ({e ∈ E | q e ≠ q' e})) * (q' e * wavg q' E f + (1 - q' e) * wavg q' E fun x => f (insert e x))
    · rw [card_insert_of_notMem (by simp [he]), pow_succ, mul_left_comm, mul_left_comm (1 - _), ← mul_add, mul_assoc]
      --> ⊢ 2 ^ #({e ∈ E | q e ≠ q' e}) * (q e * wavg q' E f + (1 - q e) * wavg q' E fun x => f (insert e x)) ≤ 2 ^ #({e ∈ E | q e ≠ q' e}) * (2 * …)
      refine mul_le_mul_of_nonneg_left ?_ (pow_nonneg zero_le_two _)
      --> ⊢ (q e * wavg q' E f + (1 - q e) * wavg q' E fun x => f (insert e x)) ≤ 2 * (q' e * wavg q' E f + (1 - q' e) * wavg q' E fun x => f (insert e x))
      rw [mul_add, ← mul_assoc, ← mul_assoc]
      --> ⊢ … ≤ 2 * q' e * wavg q' E f + 2 * (1 - q' e) * wavg q' E fun x => f (insert e x)
      exact add_le_add (mul_le_mul_of_nonneg_right (by linear_combination b.le e + 2 * b'.ge e) (wavg_nonneg h))
        (mul_le_mul_of_nonneg_right (by linear_combination b.ge e + 2 * b'.le e) (wavg_nonneg fun _ => h _))
    --> n : ¬q e ≠ q' e
    --> ⊢ … ≤ 2 ^ #({e ∈ E | q e ≠ q' e}) * (q' e * wavg q' E f + (1 - q' e) * wavg q' E fun x => f (insert e x))
    · rw [not_not.1 n, mul_left_comm, mul_left_comm (1 - _), ← mul_add]

#pace Cut.wavg_compare
/-- Toss some fair coins first, and forget all others except `F`. -/
theorem wavg_le_avg [DecidableEq κ] (hf : Antitone f) {m : κ → ι} (hm : Function.Injective m) (T : Finset κ) (hF : F ⊆ E)
    (h : ∀ t ∈ T, m t ∈ E ∧ m t ∉ F ∧ q (m t) = 0.5) : wavg q E f ≤ avg T fun η => wavg q F fun σ => f (η.image m ∪ σ) := by
  refine (wavg_subset_le (union_subset (image_subset_iff.2 fun t a => (h t a).1) hF)
    fun _ _ _ => hf (subset_insert _ _)).trans_eq ?_
  --> ⊢ wavg q (image m T ∪ F) f = avg T fun η => wavg q F fun σ => f (image m η ∪ σ)
  rw [wavg_union (disjoint_left.2 (forall_mem_image.2 fun t a => (h t a).2.1)), wavg_image hm,
    wavg_fair (q := q ∘ m) fun t a => (h t a).2.2]

#pace Cut.wavg_le_avg
end Cut

end

section -- Cut.Pop



/-! The directed model with biased coins. Conditioning more sites to escape only enlarges the set reached from `v`. -/
namespace Cut
open Finset Base
noncomputable section
variable {V : Type*} [DecidableEq V] {ω : Finset (V × V)} {A B S : Finset V} {e : V × V} {v : V}

theorem closed_insert (h : e.1 ∉ A) (S) (hS : S ⊆ A) : Closed (insert e ω) S ↔ Closed ω S :=
  (forall_mem_insert _ _ _).trans (and_iff_right fun m => (h (hS m)).elim)
#pace Cut.closed_insert
theorem good_insert (h : e.1 ∉ A) : Good (insert e ω) A ↔ Good ω A := forall₂_congr fun S hS => by rw [closed_insert h S hS]
#pace Cut.good_insert
theorem sink_insert (h : e.1 ∉ S) : Sink (insert e ω) S ↔ Sink ω S := by
  have := closed_insert (ω := ω) h
  --> this : ∀ S_1 ⊆ S, Closed (insert e ω) S_1 ↔ Closed ω S_1
  simp only [Sink, Minimal]; /-> ⊢ ((S.Nonempty ∧ Closed (insert e ω) S) ∧ ∀ ⦃y : Finset V⦄, y.Nonempty ∧ Closed (insert e ω) y → y ⊆ S → S ⊆ y) ↔ (S.Nonempty ∧ Closed ω S) ∧ ∀ ⦃y : Finset V⦄, y.Nonempty ∧ Closed ω y → y ⊆ S → S ⊆ y -/ grind

#pace Cut.sink_insert
theorem ind_good_erase (ω : Finset (V × V)) (A : Finset V) (v : V) :
    ind (Good ω (A.erase v)) = ind (Good ω A) + ∑ S ∈ A.powerset with v ∈ S, ind (Sink ω S) * ind (Good ω (A \ S)) := by
  simp only [← ind_and]
  --> ⊢ ind (Good ω (A.erase v)) = ind (Good ω A) + ∑ x ∈ A.powerset with v ∈ x, ind (Sink ω x ∧ Good ω (A \ x))
  rw [← ind_exists_unique fun S hS T hT s t => s.1.eq t.1 (mem_filter.1 hS).2 (mem_filter.1 hT).2]
  --> ⊢ ind (Good ω (A.erase v)) = ind (Good ω A) + ind (∃ i ∈ {S ∈ A.powerset | v ∈ S}, Sink ω i ∧ Good ω (A \ i))
  simp only [mem_filter, mem_powerset]
  --> ⊢ ind (Good ω (A.erase v)) = ind (Good ω A) + ind (∃ i, (i ⊆ A ∧ v ∈ i) ∧ Sink ω i ∧ Good ω (A \ i))
  by_cases g : Good ω A
  --> g : Good ω A
  · rw [ind_pos g, ind_pos (g.anti (erase_subset _ _)), ind_neg fun ⟨S, hS, s⟩ => good_iff_sink.1 g S hS.1 s.1, add_zero]
  --> g : ¬Good ω A
  rw [ind_neg g, zero_add]
  --> ⊢ ind (Good ω (A.erase v)) = ind (∃ i, (i ⊆ A ∧ v ∈ i) ∧ Sink ω i ∧ Good ω (A \ i))
  simp only [good_iff_sink, not_forall, not_not] at g
  --> g : ∃ x, ∃ (_ : x ⊆ A), Sink ω x
  obtain ⟨S, hS, s⟩ := g
  --> S : Finset V;  hS : S ⊆ A;  s : Sink ω S
  refine congrArg _ (propext ⟨fun g => ?_, fun ⟨S, hS, s, g⟩ => (s.good_erase hS.2).2 g⟩)
  --> g : Good ω (A.erase v)  ⊢ ∃ i, (i ⊆ A ∧ v ∈ i) ∧ Sink ω i ∧ Good ω (A \ i)
  have hv : v ∈ S := by_contra fun n => good_iff_sink.1 g S (subset_erase.2 ⟨hS, n⟩) s
  exact ⟨S, ⟨hS, hv⟩, s, (s.good_erase hv).1 g⟩

#pace Cut.ind_good_erase
theorem good_iff_cl (v : V) : Good ω A ↔ Good ω (A.erase v) ∧ ¬cl ω {v} ⊆ A :=
  ⟨fun g => ⟨g.anti (erase_subset _ _), fun s => ne_empty_of_mem (subset_cl (mem_singleton_self v)) (g _ s closed_cl)⟩,
    fun h S hS c => h.1 S (subset_erase.2 ⟨hS, fun m => h.2 ((cl_subset (by simpa) c).trans hS)⟩) c⟩

#pace Cut.good_iff_cl
variable (G : SimpleGraph V) [G.LocallyFinite] (q : V × V → ℝ)

def Zq (A : Finset V) : ℝ := wavg q (arcs G A) fun ω => ind (Good ω A)
def pieceq (S : Finset V) : ℝ := wavg q (arcs G S) fun ω => ind (Sink ω S)
def nlq (A : Finset V) : ℝ := -Real.log (Zq G q A)
def given (B A : Finset V) (F : Finset (V × V) → ℝ) : ℝ := wavg q (arcs G B) (fun ω => ind (Good ω A) * F ω) / Zq G q A
/-- The mean of `g` at the set of sites outside `A` that `v` reaches, given that all other sites reach `v` or the outside. -/
def front (v : V) (A : Finset V) (g : Finset V → ℝ) : ℝ := given G q A (A.erase v) fun ω => g (cl ω {v} \ A)

variable {G q} {q' : V × V → ℝ}

theorem Zq_fair (h : ∀ e ∈ arcs G A, q e = 0.5) : Zq G q A = Z G A := congrFun (wavg_fair h) _

#pace Cut.Zq_fair
theorem nlq_iso (m : G ≃g G) (h : ∀ e ∈ arcs G A, q' (m e.1, m e.2) = q e) : nlq G q' (A.image m) = nlq G q A := by
  rw [nlq, Zq, arcs_iso m, wavg_image (m.injective.prodMap m.injective), wavg_congr_left (q := q' ∘ Prod.map m m) h]
  --> ⊢ -Real.log (wavg q (arcs G A) fun ω => ind (Good (image (Prod.map ⇑m ⇑m) ω) (image (⇑m) A))) = nlq G q A
  simp only [nlq, Zq, Good, subset_image_iff, forall_exists_index, and_imp, forall_apply_eq_imp_iff₂, closed_iso,
    image_eq_empty]

#pace Cut.nlq_iso
variable [Bias q]

theorem wavg_good (h : A ⊆ B) : wavg q (arcs G B) (fun ω => ind (Good ω A)) = Zq G q A :=
  wavg_subset (arcs_mono h) fun e m ω => congrArg ind (good_insert (by grind [mem_arcs])).eq

#pace Cut.wavg_good
theorem wavg_sink (h : S ⊆ B) {F} (hF : ∀ e : V × V, e.1 ∈ S → Ignores F e) :
    wavg q (arcs G B) (fun ω => ind (Sink ω S) * (ind (Good ω (A \ S)) * F ω))
      = pieceq G q S * wavg q (arcs G B) fun ω => ind (Good ω (A \ S)) * F ω := by
  rw [wavg_mul, wavg_subset (arcs_mono h) fun e m ω => congrArg ind (sink_insert (by grind [mem_arcs])).eq, pieceq]
  --> ⊢ ∀ (e : V × V), Ignores (fun ω => ind (Sink ω S)) e ∨ Ignores (fun ω => ind (Good ω (A \ S)) * F ω) e
  exact fun e => (em (e.1 ∈ S)).symm.imp (fun n ω => congrArg ind (sink_insert n).eq) fun m ω => by
    --> e : V × V;  m : e.1 ∈ S;  ω : Finset (V × V)
    --> ⊢ (fun ω => ind (Good ω (A \ S)) * F ω) (insert e ω) = (fun ω => ind (Good ω (A \ S)) * F ω) ω
    simp only [hF e m ω, good_insert (notMem_sdiff_of_mem_right m)]

#pace Cut.wavg_sink
theorem Zq_step (A : Finset V) (v : V) :
    Zq G q (A.erase v) = Zq G q A + ∑ S ∈ A.powerset with v ∈ S, pieceq G q S * Zq G q (A \ S) := by
  simp only [← wavg_good (erase_subset v A), ind_good_erase, wavg_add, wavg_sum]
  --> ⊢ ((wavg q (arcs G A) fun ω => ind (Good ω A)) + ∑ i ∈ A.powerset with v ∈ i, wavg q (arcs G A) fun ω => ind (Sink ω i) * ind (Good ω (A \ i))) = …
  exact congrArg _ (sum_congr rfl fun S hS => by
    --> S : Finset V;  hS : S ∈ {S ∈ A.powerset | v ∈ S}
    --> ⊢ (wavg q (arcs G A) fun ω => ind (Sink ω S) * ind (Good ω (A \ S))) = pieceq G q S * Zq G q (A \ S)
    simpa only [mul_one, wavg_good sdiff_subset] using
      wavg_sink (G := G) (q := q) (A := A) (F := fun _ => 1) (mem_powerset.1 (mem_filter.1 hS).1) fun _ _ _ => rfl)

#pace Cut.Zq_step
variable [NoTrap G]

theorem Zq_pos (A : Finset V) : 0 < Zq G q A := by
  have : Bias fun _ : V × V => 0.5 := by constructor <;> norm_num
  --> this : Bias fun x => 0.5
  exact pos_of_mul_pos_right ((Z_pos A).trans_le ((Zq_fair fun _ _ => rfl).ge.trans
    (wavg_compare fun _ => ind_nonneg _))) (by positivity)

#pace Cut.Zq_pos
variable (G q) in
theorem shearerq : Shearer (Zq G q) (pieceq G q) :=
  ⟨by simp [Zq, Good], Zq_pos, fun _ => wavg_nonneg fun _ => ind_nonneg _, Zq_step⟩

#pace Cut.shearerq
theorem nlq_super (A B : Finset V) : nlq G q A + nlq G q B ≤ nlq G q (A ∩ B) + nlq G q (A ∪ B) := by
  have := Real.log_le_log (mul_pos (Zq_pos _) (Zq_pos _)) ((shearerq G q).submodular A B)
  --> this : Real.log (Zq G q (A ∩ B) * Zq G q (A ∪ B)) ≤ Real.log (Zq G q A * Zq G q B)
  simp only [nlq, Real.log_mul (Zq_pos _).ne' (Zq_pos _).ne'] at *
  --> this : Real.log (Zq G q (A ∩ B)) + Real.log (Zq G q (A ∪ B)) ≤ Real.log (Zq G q A) + Real.log (Zq G q B)
  --> ⊢ -Real.log (Zq G q A) + -Real.log (Zq G q B) ≤ -Real.log (Zq G q (A ∩ B)) + -Real.log (Zq G q (A ∪ B))
  linarith

#pace Cut.nlq_super
theorem nlq_compare [Bias q'] (h : ∀ e ∈ arcs G S, q' e = q e) : nlq G q A ≤ nlq G q' A + #(arcs G (A \ S)) := by
  have : Zq G q' A ≤ Real.exp 1 ^ #(arcs G (A \ S)) * Zq G q A := by
    refine (wavg_compare fun _ => ind_nonneg _).trans (mul_le_mul_of_nonneg_right ?_ (Zq_pos _).le)
    --> ⊢ 2 ^ #({e ∈ arcs G A | q' e ≠ q e}) ≤ Real.exp 1 ^ #(arcs G (A \ S))
    grw [← Real.add_one_le_exp, one_add_one_eq_two]
    --> ⊢ 2 ^ #({e ∈ arcs G A | q' e ≠ q e}) ≤ 2 ^ #(arcs G (A \ S))
    exact pow_le_pow_right₀ one_le_two (card_le_card fun e => by grind [mem_arcs])
  have := Real.log_le_log (Zq_pos _) this
  --> this : Real.log (Zq G q' A) ≤ Real.log (Real.exp 1 ^ #(arcs G (A \ S)) * Zq G q A)
  rw [Real.log_mul (by positivity) (Zq_pos _).ne', Real.log_pow, Real.log_exp] at this
  --> this : Real.log (Zq G q' A) ≤ ↑(#(arcs G (A \ S))) * 1 + Real.log (Zq G q A)
  unfold nlq; /-> ⊢ -Real.log (Zq G q A) ≤ -Real.log (Zq G q' A) + ↑(#(arcs G (A \ S))) -/ linarith

#pace Cut.nlq_compare
theorem given_anti {F : Finset (V × V) → ℝ} (hF : Antitone F) (pop : ∀ S ⊆ B, ∀ ω, Closed ω S → F {e ∈ ω | e.1 ∉ S} ≤ F ω)
    (hA : A ⊆ B) (hS : S ⊆ A) : given G q B A F ≤ given G q B S F := by
  induction A using Finset.strongInduction generalizing S with | H A ih
  --> ih : ∀ t ⊂ A, ∀ {S : Finset V}, t ⊆ B → S ⊆ t → given G q B t F ≤ given G q B S F
  obtain rfl | lt := hS.eq_or_ssubset
  --> ih : ∀ t ⊂ S, ∀ {S : Finset V}, t ⊆ B → S ⊆ t → given G q B t F ≤ given G q B S F;  hA : S ⊆ B
  --> hS : S ⊆ S  ⊢ given G q B S F ≤ given G q B S F
  · rfl
  --> lt : S ⊂ A
  obtain ⟨u, hu, sub⟩ := ssubset_iff_exists_subset_erase.1 lt
  --> u : V;  hu : u ∈ A;  sub : S ⊆ A.erase u
  replace ih {S} := @ih _ (erase_ssubset hu) S ((erase_subset _ _).trans hA)
  --> ih : ∀ {S : Finset V}, S ⊆ A.erase u → given G q B (A.erase u) F ≤ given G q B S F
  refine le_trans ((div_le_iff₀ (Zq_pos _)).2 ?_) (ih sub)
  --> ⊢ (wavg q (arcs G B) fun ω => ind (Good ω A) * F ω) ≤ given G q B (A.erase u) F * Zq G q A
  have e : given G q B (A.erase u) F * _ = _ := div_mul_cancel₀ _ (Zq_pos _).ne'
  --> e : given G q B (A.erase u) F * Zq G q (A.erase u) = wavg q (arcs G B) fun ω => ind (Good ω (A.erase u)) * F ω
  simp only [Zq_step, ind_good_erase, add_mul, sum_mul, wavg_add, wavg_sum, mul_add, mul_sum, mul_assoc] at e
  --> e : given G q B (A.erase u) F * Zq G q A + ∑ i ∈ A.powerset with u ∈ i, given G q B (A.erase u) F * (pieceq G q i * Zq G q (A \ i)) = (wavg q (arcs G B) fun ω => ind (Good ω A) * F ω) + ∑ i ∈ A.powerset with u ∈ i, wavg q (arcs G B) fun ω => ind (Sink ω i) * (ind (Good ω (A \ i)) * F ω)
  refine le_of_add_le_add_right (e.ge.trans (add_le_add le_rfl (sum_le_sum fun T hT => ?_)))
  --> T : Finset V;  hT : T ∈ {S ∈ A.powerset | u ∈ S}
  --> ⊢ given G q B (A.erase u) F * (pieceq G q T * Zq G q (A \ T)) ≤ wavg q (arcs G B) fun ω => ind (Sink ω T) * (ind (Good ω (A \ T)) * F ω)
  rw [mem_filter, mem_powerset] at hT
  --> hT : T ⊆ A ∧ u ∈ T
  have one := ((le_div_iff₀ (Zq_pos _)).1 (@ih (A \ T) (by clear * - hT; grind))).trans
    (wavg_mono fun ω _ => mul_le_mul_of_nonneg_left (hF (filter_subset (·.1 ∉ T) ω)) (ind_nonneg _))
  --> one : given G q B (A.erase u) F * Zq G q (A \ T) ≤ wavg q (arcs G B) fun ω => ind (Good ω (A \ T)) * F ({x ∈ ω | x.1 ∉ T})
  rw [mul_left_comm]
  --> ⊢ pieceq G q T * (given G q B (A.erase u) F * Zq G q (A \ T)) ≤ …
  refine (mul_le_mul_of_nonneg_left one ((shearerq G q).nonneg T)).trans ?_
  --> ⊢ (pieceq G q T * wavg q (arcs G B) fun ω => ind (Good ω (A \ T)) * F ({x ∈ ω | x.1 ∉ T})) ≤ …
  rw [← wavg_sink (hT.1.trans hA) fun e m ω => by simp [filter_insert, m]]
  --> ⊢ (wavg q (arcs G B) fun ω => ind (Sink ω T) * (ind (Good ω (A \ T)) * F ({x ∈ ω | x.1 ∉ T}))) ≤ …
  refine wavg_mono fun ω _ => ?_
  --> ω : Finset (V × V);  x✝ : ω ⊆ arcs G B
  --> ⊢ ind (Sink ω T) * (ind (Good ω (A \ T)) * F ({x ∈ ω | x.1 ∉ T})) ≤ ind (Sink ω T) * (ind (Good ω (A \ T)) * F ω)
  by_cases s : Sink ω T
  --> s : Sink ω T
  · simpa [s] using mul_le_mul_of_nonneg_left (pop T (hT.1.trans hA) ω s.1.2) (ind_nonneg _)
  --> s : ¬Sink ω T
  · simp [s]

#pace Cut.given_anti
variable {g g' : Finset V → ℝ}

theorem front_step (hg : Antitone g) (h : A ⊆ B) :
    front G q v B g ≤ front G q v A fun X => wavg q (arcs G (B \ A)) fun η => g (cl η X \ B) := by
  refine (given_anti (fun _ _ s => hg (sdiff_subset_sdiff (cl_mono s Subset.rfl) Subset.rfl)) (fun S hS ω c => hg ?_)
    (erase_subset v B) (erase_subset_erase v h)).trans (div_le_div_of_nonneg_right ?_ (Zq_pos _).le)
  --> S : Finset V;  hS : S ⊆ B;  ω : Finset (V × V);  c : Closed ω S
  --> ⊢ cl ω {v} \ B ⊆ cl ({e ∈ ω | e.1 ∉ S}) {v} \ B
  · have : cl ω {v} ⊆ cl {e ∈ ω | e.1 ∉ S} {v} ∪ S := cl_subset (subset_cl.trans subset_union_left) fun e m => by
      --> e : V × V;  m : e ∈ ω  ⊢ e.1 ∈ cl ({e ∈ ω | e.1 ∉ S}) {v} ∪ S → e.2 ∈ cl ({e ∈ ω | e.1 ∉ S}) {v} ∪ S
      have a := c e m
      --> a : e.1 ∈ S → e.2 ∈ S
      have b := closed_cl (ω := {e ∈ ω | e.1 ∉ S}) (S := {v}) e
      --> b : e ∈ {e ∈ ω | e.1 ∉ S} → e.1 ∈ cl ({e ∈ ω | e.1 ∉ S}) {v} → e.2 ∈ cl ({e ∈ ω | e.1 ∉ S}) {v}
      clear * - a b m; grind
    exact fun x => by clear * - this hS; /-> x : V  ⊢ x ∈ cl ω {v} \ B → x ∈ cl ({e ∈ ω | e.1 ∉ S}) {v} \ B -/ grind
  --> ⊢ (wavg q (arcs G B) fun ω => ind (Good ω (A.erase v)) * (fun x => g (cl x {v} \ B)) ω) ≤ wavg q (arcs G A) fun ω => ind (Good ω (A.erase v)) * (fun ω => (fun X => …) (cl ω {v} \ A)) ω
  rw [show arcs G B = arcs G A ∪ arcs G (B \ A) by simp only [arcs, ← union_biUnion, union_sdiff_of_subset h],
    wavg_union (arcs_disjoint disjoint_sdiff)]
  --> ⊢ (wavg q (arcs G A) fun a => wavg q (arcs G (B \ A)) fun b => ind (Good (a ∪ b) (A.erase v)) * (fun x => g (cl x {v} \ B)) (a ∪ b)) ≤ …
  refine wavg_mono fun ω _ => (wavg_mono fun η hη => ?_).trans_eq (wavg_mul_left _)
  --> ω : Finset (V × V);  x✝ : ω ⊆ arcs G A;  η : Finset (V × V);  hη : η ⊆ arcs G (B \ A)
  --> ⊢ ind (Good (ω ∪ η) (A.erase v)) * (fun x => g (cl x {v} \ B)) (ω ∪ η) ≤ ind (Good ω (A.erase v)) * g (cl η (cl ω {v} \ A) \ B)
  rw [show Good (ω ∪ η) (A.erase v) ↔ Good ω (A.erase v) from ⟨fun g S hS c => g S hS (forall_mem_union.2 ⟨c, fun e m s =>
    ((mem_sdiff.1 (mem_arcs.1 (hη m)).1).2 (mem_of_mem_erase (hS s))).elim⟩), good_mono _ subset_union_left⟩]
  --> ⊢ ind (Good ω (A.erase v)) * (fun x => g (cl x {v} \ B)) (ω ∪ η) ≤ …
  exact mul_le_mul_of_nonneg_left (hg (sdiff_subset_sdiff (cl_subset (sdiff_subset.trans
    (cl_mono subset_union_left Subset.rfl)) (closed_cl.anti subset_union_right)) Subset.rfl)) (ind_nonneg _)

#pace Cut.front_step
theorem front_le {a b c : ℝ} (h : ∀ X : Finset V, (∀ x ∈ X, x ∉ A ∧ (x = v ∨ ∃ y ∈ A, G.Adj y x)) →
    g X ≤ a * g' X + b * ind (X = ∅) + c) :
    front G q v A g ≤ a * front G q v A g' + b * (1 - Zq G q A / Zq G q (A.erase v)) + c := by
  have pos := Zq_pos (G := G) (q := q) (A.erase v)
  --> pos : 0 < Zq G q (A.erase v)
  refine (div_le_iff₀ pos).2 ((wavg_mono (g := fun ω => a * (ind (Good ω (A.erase v)) * g' (cl ω {v} \ A))
    + -b * ind (Good ω A) + (b + c) * ind (Good ω (A.erase v))) fun ω hω => ?_).trans_eq ?_)
  --> ω : Finset (V × V);  hω : ω ⊆ arcs G A
  --> ⊢ ind (Good ω (A.erase v)) * (fun ω => g (cl ω {v} \ A)) ω ≤ a * (ind (Good ω (A.erase v)) * g' (cl ω {v} \ A)) + -b * ind (Good ω A) + (b + c) * ind (Good ω (A.erase v))
  · refine (mul_le_mul_of_nonneg_left (h (cl ω {v} \ A) fun x m => ⟨(mem_sdiff.1 m).2, (of_mem_cl (mem_sdiff.1 m).1).imp mem_singleton.1
      fun ⟨e, m, r⟩ => by exact ⟨e.1, r ▸ mem_arcs.1 (hω m)⟩⟩) (ind_nonneg _)).trans_eq ?_
    --> ⊢ ind (Good ω (A.erase v)) * (a * g' (cl ω {v} \ A) + b * ind (cl ω {v} \ A = ∅) + c) = …
    rw [good_iff_cl (A := A) v, ind_and, ind_not, sdiff_eq_empty_iff_subset]; /-> ⊢ ind (Good ω (A.erase v)) * (a * g' (cl ω {v} \ A) + b * ind (cl ω {v} ⊆ A) + c) = … + -b * (ind (Good ω (A.erase v)) * (1 - ind (cl ω {v} ⊆ A))) + (b + c) * ind (Good ω (A.erase v)) -/ ring
  --> ⊢ (wavg q (arcs G A) fun ω => a * (ind (Good ω (A.erase v)) * g' (cl ω {v} \ A)) + -b * ind (Good ω A) + (b + c) * ind (Good ω (A.erase v))) = (… + c) * Zq G q (A.erase v)
  · simp only [wavg_add, wavg_mul_left, wavg_good (erase_subset v A), wavg_good (subset_refl A), front, given]
    --> ⊢ (a * wavg q (arcs G A) fun ω => ind (Good ω (A.erase v)) * g' (cl ω {v} \ A)) + -b * Zq G q A + (b + c) * Zq G q (A.erase v) = (a * ((wavg q (arcs G A) fun ω => ind (Good ω (A.erase v)) * g' (cl ω {v} \ A)) / Zq G q (A.erase v)) + … + c) * Zq G q (A.erase v)
    field_simp; /-> ⊢ … + -(b * Zq G q A) + (b + c) * Zq G q (A.erase v) = (a * wavg q (arcs G A) …) + b * (Zq G q (A.erase v) - Zq G q A) + c * Zq G q (A.erase v) -/ ring

#pace Cut.front_le
end
end Cut

end

section -- Cut.Layer




/-! The clusters that meet both layer `0` and the last layer `n` weigh at most `eps n` per site. -/
namespace Cut
open Finset Base Problem
noncomputable section

def site (j : ℤ) (s : Pt) : Site := ![j, s.1, s.2]
def sec (j : ℤ) (X : Finset Site) : Finset Pt := {x ∈ X | x 0 = j}.image fun x => (x 1, x 2)
def upto (Λ : Finset Site) (j : ℤ) : Finset Site := {x ∈ Λ | x 0 < j}
def raise (Λ : Finset Site) (j : ℤ) (g : Finset Pt → ℝ) (X : Finset Site) : ℝ := ind (X ⊆ Λ) * g (sec j X)
def eps (n : ℕ) : ℝ := 0.066 * 0.1352 ^ n + 1.7e-23

variable {j : ℤ} {s : Pt} {Λ S X : Finset Site} {g : Finset Pt → ℝ} {q : Site × Site → ℝ} [Bias q] {v : Site} {n : ℕ}

@[simp] theorem site_zero : site j s 0 = j := rfl
#pace Cut.site_zero
theorem site_inj (j : ℤ) : Function.Injective (site j) := fun _ _ h => Prod.ext (congrFun h 1) (congrFun h 2)
#pace Cut.site_inj
theorem site_self (x : Site) : site (x 0) (x 1, x 2) = x := site_eq.2 ⟨rfl, rfl, rfl⟩
#pace Cut.site_self
theorem mem_sec : s ∈ sec j X ↔ site j s ∈ X := by
  simp only [sec, mem_image, mem_filter]
  --> ⊢ (∃ a, (a ∈ X ∧ a 0 = j) ∧ (a 1, a 2) = s) ↔ site j s ∈ X
  exact ⟨by rintro ⟨x, ⟨m, rfl⟩, rfl⟩; rwa [site_self], fun m => ⟨_, ⟨m, rfl⟩, rfl⟩⟩
#pace Cut.mem_sec
theorem sec_mono (h : S ⊆ X) : sec j S ⊆ sec j X := fun _ m => mem_sec.2 (h (mem_sec.1 m))
#pace Cut.sec_mono
theorem raise_anti (hg : Antitone g) (g0 : ∀ X, 0 ≤ g X) : Antitone (raise Λ j g) := fun _ _ h =>
  mul_le_mul (ind_mono (Subset.trans h)) (hg (sec_mono h)) (g0 _) (ind_nonneg _)
#pace Cut.raise_anti
theorem raise_le (g0 : ∀ X, 0 ≤ g X) : raise Λ j g X ≤ g (sec j X) := mul_le_of_le_one_left (g0 _) (ind_le_one _)

#pace Cut.raise_le
theorem layer_le (hg : Antitone g) (g0 : ∀ X, 0 ≤ g X) (hq : ∀ e : Site × Site, e.2 0 = j → q e = 0.5) (X : Finset Site) :
    wavg q (arcs lat (upto Λ (j + 1) \ upto Λ j)) (fun η => raise Λ (j + 1) g (cl η X \ upto Λ (j + 1)))
      ≤ raise Λ j (nxt (sec j Λ) fun C => wavg (fun s => q (site j s, site (j + 1) s)) C g) X := by
  set f := fun η => raise Λ (j + 1) g (cl η X \ upto Λ (j + 1))
  --> ⊢ wavg q … f ≤ …
  have anti : Antitone f := fun _ _ h => raise_anti hg g0 (sdiff_subset_sdiff (cl_mono h Subset.rfl) Subset.rfl)
  have zero {η} (n : ¬cl η X ⊆ Λ) : f η = 0 := mul_eq_zero_of_left (ind_neg fun s => n
    ((sdiff_le_iff.1 s).trans (union_subset (filter_subset _ _) Subset.rfl))) _
  rw [raise]
  --> ⊢ … ≤ ind (X ⊆ Λ) * nxt (sec j Λ) (fun C => …) (sec j X)
  by_cases hX : X ⊆ Λ
  swap; /-> hX : ¬X ⊆ Λ -/ simp [hX, show f = fun _ => 0 from funext fun _ => zero fun s => hX (subset_cl.trans s)]
  --> hX : X ⊆ Λ
  rw [ind_pos hX, one_mul]
  --> ⊢ wavg q (arcs lat (upto Λ (j + 1) \ upto Λ j)) f ≤ nxt (sec j Λ) (fun C => wavg (fun s => q (site j s, site (j + 1) s)) C g) (sec j X)
  refine (wavg_le_avg anti ((site_inj j).prodMap (site_inj j)) (flat (sec j Λ)) (filter_subset (·.2 0 = j + 1) _)
    fun e m => ?_).trans (avg_mono fun η _ => ?_)
  --> e : Pt × Pt;  m : e ∈ flat (sec j Λ)
  --> ⊢ Prod.map (site j) (site j) e ∈ arcs lat (upto Λ (j + 1) \ upto Λ j) ∧ Prod.map (site j) (site j) e ∉ {x ∈ arcs lat (upto Λ (j + 1) \ upto Λ j) | x.2 0 = j + 1} ∧ q (Prod.map (site j) (site j) e) = 0.5
  · rw [mem_flat, mem_sec, Near] at m
    --> m : site j e.1 ∈ Λ ∧ (e.1.1 - e.2.1).natAbs + (e.1.2 - e.2.2).natAbs = 1
    exact ⟨mem_arcs.2 ⟨by simp [upto, m.1], by simp [lat_adj, site, m.2]⟩, by simp, hq _ rfl⟩
  --> η : Finset (Pt × Pt);  x✝ : η ⊆ flat (sec j Λ)
  --> ⊢ (wavg q ({x ∈ arcs lat (upto Λ (j + 1) \ upto Λ j) | x.2 0 = j + 1}) fun σ => f (image (Prod.map (site j) (site j)) η ∪ σ)) ≤ ind (cl η (sec j X) ⊆ sec j Λ) * … (cl η (sec j X))
  have sub (σ) : cl η (sec j X) ⊆ sec j (cl (η.image (Prod.map (site j) (site j)) ∪ σ) X) :=
    cl_subset (sec_mono subset_cl) fun e m a => mem_sec.2
      (closed_cl _ (mem_union_left _ (mem_image_of_mem (Prod.map (site j) (site j)) m)) (mem_sec.1 a))
  generalize cl η (sec j X) = C at sub
  --> C : Finset Pt
  --> sub : ∀ (σ : Finset (Site × Site)), C ⊆ sec j (cl (image (Prod.map (site j) (site j)) η ∪ σ) X)
  --> ⊢ … ≤ ind (C ⊆ sec j Λ) * … C
  by_cases hC : C ⊆ sec j Λ
  swap; /-> hC : ¬C ⊆ sec j Λ -/ simp [hC, fun σ => zero fun s => hC ((sub σ).trans (sec_mono s))]
  --> hC : C ⊆ sec j Λ
  rw [ind_pos hC, one_mul]
  --> ⊢ (wavg q ({x ∈ arcs lat (upto Λ (j + 1) \ upto Λ j) | x.2 0 = j + 1}) fun σ => f (image (Prod.map (site j) (site j)) η ∪ σ)) ≤ (fun C => wavg (fun s => q (site j s, site (j + 1) s)) C g) C
  refine le_trans (wavg_subset_le (F := C.image fun s => (site j s, site (j + 1) s)) (image_subset_iff.2 fun s m =>
    mem_filter.2 ⟨mem_arcs.2 ⟨by simp [upto, mem_sec.1 (hC m)], by simp [lat_adj, site]⟩, rfl⟩)
    fun _ _ _ => anti (union_subset_union_right (subset_insert _ _))) ?_
  --> ⊢ (wavg q (image (fun s => (site j s, site (j + 1) s)) C) …) ≤ …
  rw [wavg_image fun _ _ e => site_inj j (congrArg Prod.fst e)]
  --> ⊢ (wavg (q ∘ fun s => (site j s, site (j + 1) s)) C fun ω => f (… ∪ image (fun s => (site j s, site (j + 1) s)) ω)) ≤ …
  exact wavg_mono (b := ⟨fun _ => Bias.ge (q := q) _, fun _ => Bias.le (q := q) _⟩) fun σ hσ =>
    (raise_le g0).trans (hg fun s m => mem_sec.2 (mem_sdiff.2 ⟨closed_cl (site j s, _)
    (mem_union_right _ (mem_image_of_mem _ m)) (mem_sec.1 (sub _ (hσ m))), by simp [upto]⟩))

#pace Cut.layer_le
namespace Contracts
variable (c : Contracts)
include c

theorem front_next (hv : v 0 = 0) (hj : 0 ≤ j) (hq : ∀ e : Site × Site, e.2 0 = j → q e = 0.5) (hg : Antitone g)
    (g0 : ∀ X, 0 ≤ g X) {μ f : ℝ} (hf : 0 ≤ f)
    (h : ∀ A : Finset Pt, A.Nonempty → wavg (fun s => q (site j s, site (j + 1) s)) A g ≤ μ * 0.75 ^ #A + f) :
    front lat q v (upto Λ (j + 1)) (raise Λ (j + 1) g) ≤ μ * front lat q v (upto Λ j) (raise Λ j (pot (sec j Λ)))
      + (g ∅ - μ * 0.09) * (1 - Zq lat q (upto Λ j) / Zq lat q ((upto Λ j).erase v)) + f := by
  refine (front_step (A := upto Λ j) (raise_anti hg g0) (monotone_filter_right _ (by omega))).trans
    (front_le fun X hX => (layer_le hg g0 hq X).trans ?_)
  --> X : Finset Site;  hX : ∀ x ∈ X, x ∉ upto Λ j ∧ (x = v ∨ ∃ y ∈ upto Λ j, lat.Adj y x)
  --> ⊢ raise Λ j (nxt (sec j Λ) fun C => wavg (fun s => q (site j s, site (j + 1) s)) C g) X ≤ μ * raise Λ j (pot (sec j Λ)) X + (g ∅ - μ * 9e-2) * ind (X = ∅) + f
  by_cases s : X ⊆ Λ
  swap; /-> s : ¬X ⊆ Λ -/ simpa [raise, s, show X ≠ ∅ by rintro rfl; /-> hX : ∀ x ∈ ∅, x ∉ upto Λ j ∧ (x = v ∨ ∃ y ∈ upto Λ j, lat.Adj y x);  s : ¬∅ ⊆ Λ  ⊢ False -/ simp at s]
  --> s : X ⊆ Λ
  have : sec j X = ∅ ↔ X = ∅ := by
    rw [sec, image_eq_empty, filter_true_of_mem fun x m => ?_]
    --> x : Site;  m : x ∈ X  ⊢ x 0 = j
    have := hX x m
    --> this : x ∉ upto Λ j ∧ (x = v ∨ ∃ y ∈ upto Λ j, lat.Adj y x)
    simp only [upto, mem_filter, s m, true_and, lat_adj] at this
    --> this : ¬x 0 < j ∧ (x = v ∨ ∃ y, (y ∈ Λ ∧ y 0 < j) ∧ (y 0 - x 0).natAbs + (y 1 - x 1).natAbs + (y 2 - x 2).natAbs = 1)
    obtain ⟨_, rfl | ⟨y, ⟨-, _⟩, _⟩⟩ := this <;> omega
  simpa [raise, s, this] using c.nxt_le hf h (sec j Λ) (sec j X)

#pace Cut.Contracts.front_next
theorem erase_le (hn : n ≤ 1000) (hq : ∀ e : Site × Site, 0 ≤ e.2 0 ∧ e.2 0 < n + 1 → q e = 0.5) (hv : v 0 = 0) (Λ) :
    nlq lat q (upto Λ (n + 1)) - nlq lat q ((upto Λ (n + 1)).erase v)
      ≤ nlq lat q (upto Λ n) - nlq lat q ((upto Λ n).erase v) + eps n := by
  let b (j : ℕ) := front lat q v (upto Λ j) (raise Λ j (pot (sec j Λ)))
  let r (j : ℕ) := Zq lat q (upto Λ j) / Zq lat q ((upto Λ j).erase v)
  have pos (j) : 0 < r j := div_pos (Zq_pos _) (Zq_pos _)
  have hb (j) (hj : j < n) : b (j + 1) ≤ 0.1352 * b j + (0.09 - 0.1352 * 0.09) * (1 - r j) + 2e-23 := by
    refine (c.front_next (j := j) hv (by omega) (fun e _ => hq e (by omega)) (pot_anti _) (pot_nonneg _) ?_
      fun A _ => (congrFun (wavg_fair fun _ _ => hq _ (by simp; omega)) _).trans_le (c.mean _ A)).trans (by rw [pot_empty])
    --> ⊢ 0 ≤ 2e-23
    norm_num
  have hd (j) (hj : j ≤ n) : r j - r (j + 1) ≤ 0.68 * (b j - 0.09 * (1 - r j)) := by
    have h1 : _ ≤ _ * b j + _ * (1 - r j) + _ := c.front_next (g := fun X => ind (X = ∅)) hv (by omega)
      (fun e _ => hq e (by omega)) (fun _ _ h => ind_mono fun e => subset_empty.1 (e ▸ h)) (fun _ => ind_nonneg _) le_rfl
      fun A n => (wavg_none (b := ⟨fun _ => Bias.ge _, fun _ => Bias.le _⟩) n).trans (add_zero _).ge
    --> h1 : front lat q v (upto Λ (↑j + 1)) (raise Λ (↑j + 1) fun X => ind (X = ∅)) ≤ 0.68 * b j + (ind (∅ = ∅) - 0.68 * 9e-2) * (1 - r j) + 0
    have h2 : front lat q v _ (fun _ => 0) ≤ 1 * _ + -1 * (1 - r (j + 1)) + 0 :=
      front_le (A := upto Λ (j + 1)) (g' := raise Λ (j + 1) fun X => ind (X = ∅)) fun X _ => by
        --> X : Finset Site;  x✝ : ∀ x ∈ X, x ∉ upto Λ (↑j + 1) ∧ (x = v ∨ ∃ y ∈ upto Λ (↑j + 1), lat.Adj y x)
        --> ⊢ 0 ≤ 1 * raise Λ (↑j + 1) (fun X => ind (X = ∅)) X + -1 * ind (X = ∅) + 0
        by_cases e : X = ∅ <;> simp [e, raise, sec, mul_nonneg, ind_nonneg]
    --> h2 : (front lat q v (upto Λ (↑j + 1)) fun x => 0) ≤ 1 * front lat q v (upto Λ (↑j + 1)) (raise Λ (↑j + 1) fun X => ind (X = ∅)) + -1 * (1 - r (j + 1)) + 0
    rw [front, given] at h2
    --> h2 : (wavg q (arcs lat (upto Λ (↑j + 1))) fun ω => ind (Good ω ((upto Λ (↑j + 1)).erase v)) * 0) / Zq lat q ((upto Λ (↑j + 1)).erase v) ≤ …
    simp only [mul_zero, wavg_const, zero_div, ind_true] at h1 h2
    --> h1 : … ≤ 0.68 * b j + (1 - 0.68 * 9e-2) * (1 - r j) + 0
    --> h2 : 0 ≤ 1 * front lat q v (upto Λ (↑j + 1)) (raise Λ (↑j + 1) fun X => ind (X = ∅)) + -1 * (1 - r (j + 1)) + 0
    linear_combination h1 + h2
  have anti (j) : r (j + 1) ≤ r j := (inv_le_inv₀ (pos _) (pos _)).1 (by
    --> j : ℕ  ⊢ (r j)⁻¹ ≤ (r (j + 1))⁻¹
    simp only [r, inv_div]; /-> ⊢ Zq lat q ((upto Λ ↑j).erase v) / Zq lat q (upto Λ ↑j) ≤ Zq lat q ((upto Λ ↑(j + 1)).erase v) / Zq lat q (upto Λ ↑(j + 1)) -/ exact (shearerq lat q).ratio_erase_mono (monotone_filter_right _ (by omega)) v)
  have b0 : b 0 ≤ 0 * b 0 + 0 * (1 - r 0) + 0.09 := front_le fun X _ => (raise_le (pot_nonneg _)).trans (by simp [pot])
  have r0 : r 0 = 1 := by simp only [r]; /-> ⊢ Zq lat q (upto Λ ↑0) / Zq lat q ((upto Λ ↑0).erase v) = 1 -/ rw [erase_eq_of_notMem (by simp [upto, hv]), div_self (Zq_pos _).ne']
  have log (j : ℕ) : nlq lat q (upto Λ j) - nlq lat q ((upto Λ j).erase v) = -Real.log (r j) := by
    rw [Real.log_div (Zq_pos _).ne' (Zq_pos _).ne', neg_sub']; /-> ⊢ … = -Real.log (Zq lat q (upto Λ ↑j)) - -Real.log (Zq lat q ((upto Λ ↑j).erase v)) -/ rfl
  rw [← Nat.cast_add_one, log, log]
  --> ⊢ -Real.log (r (n + 1)) ≤ -Real.log (r n) + eps n
  clear_value b r
  clear log hq
  have p (j : ℕ) : (0 : ℝ) ≤ 0.1352 ^ j := pow_nonneg (by norm_num) j
  have inv (j) (hj : j ≤ n) : b j - 0.09 * (1 - r j) ≤ 0.09 * 0.1352 ^ j + 2.32e-23 ∧
      1 - r j ≤ 0.071 * (1 - 0.1352 ^ j) + 1e-9 * j := by
    induction j with
    --> hj : 0 ≤ n
    --> ⊢ b 0 - 9e-2 * (1 - r 0) ≤ 9e-2 * 0.1352 ^ 0 + 232e-25 ∧ 1 - r 0 ≤ 71e-3 * (1 - 0.1352 ^ 0) + 1e-9 * ↑0
    | zero => rw [r0]; /-> ⊢ b 0 - 9e-2 * (1 - 1) ≤ 9e-2 * 0.1352 ^ 0 + 232e-25 ∧ 1 - 1 ≤ 71e-3 * (1 - 0.1352 ^ 0) + 1e-9 * ↑0 -/ exact ⟨by linear_combination b0, by norm_num⟩
    | succ j ih =>
      --> ih : j ≤ n → b j - 9e-2 * (1 - r j) ≤ 9e-2 * 0.1352 ^ j + 232e-25 ∧ 1 - r j ≤ 71e-3 * (1 - 0.1352 ^ j) + 1e-9 * ↑j
      --> hj : j + 1 ≤ n
      --> ⊢ b (j + 1) - 9e-2 * (1 - r (j + 1)) ≤ 9e-2 * 0.1352 ^ (j + 1) + 232e-25 ∧ 1 - r (j + 1) ≤ 71e-3 * (1 - 0.1352 ^ (j + 1)) + 1e-9 * ↑(j + 1)
      obtain ⟨u, v⟩ := ih (Nat.le_of_lt hj)
      --> hv : v✝ 0 = 0;  u : b j - 9e-2 * (1 - r j) ≤ 9e-2 * 0.1352 ^ j + 232e-25
      --> v : 1 - r j ≤ 71e-3 * (1 - 0.1352 ^ j) + 1e-9 * ↑j
      rw [Nat.cast_succ]
      --> ⊢ … ∧ 1 - r (j + 1) ≤ 71e-3 * (1 - 0.1352 ^ (j + 1)) + 1e-9 * (↑j + 1)
      exact ⟨by linear_combination hb j hj + 0.09 * anti j + 0.1352 * u, by linear_combination v + hd j (Nat.le_of_lt hj) + 0.68 * u + 0.0002008 * p j⟩
  obtain ⟨u, v⟩ := inv n le_rfl
  --> hv : v✝ 0 = 0;  u : b n - 9e-2 * (1 - r n) ≤ 9e-2 * 0.1352 ^ n + 232e-25
  --> v : 1 - r n ≤ 71e-3 * (1 - 0.1352 ^ n) + 1e-9 * ↑n
  have big : 0.9289 ≤ r (n + 1) := by linear_combination v + hd n le_rfl + 0.68 * u + 0.0098 * p n + 1e-9 * (Nat.cast_le (α := ℝ)).2 hn
  have : r n / r (n + 1) ≤ 1 + eps n := by
    rw [div_le_iff₀ (pos _), eps]
    --> ⊢ r n ≤ (1 + (66e-3 * 0.1352 ^ n + 17e-24)) * r (n + 1)
    linear_combination hd n le_rfl + 0.68 * u + 0.066 * mul_le_mul_of_nonneg_left big (p n) + 1.7e-23 * big + 0.0001074 * p n
  linear_combination this + Real.log_le_sub_one_of_pos (div_pos (pos n) (pos (n + 1))) - Real.log_div (pos n).ne' (pos (n + 1)).ne'

#pace Cut.Contracts.erase_le
theorem sdiff_le (hn : n ≤ 1000) (hq : ∀ e : Site × Site, 0 ≤ e.2 0 ∧ e.2 0 < n + 1 → q e = 0.5) (hS : ∀ v ∈ S, v 0 = 0)
    (hΛ : ∀ x ∈ Λ, x 0 < n + 1) :
    nlq lat q Λ - nlq lat q (Λ \ S) ≤ nlq lat q (upto Λ n) - nlq lat q (upto Λ n \ S) + #S * eps n := by
  induction S using Finset.induction with
  --> hS : ∀ v ∈ ∅, v 0 = 0
  --> ⊢ nlq lat q Λ - nlq lat q (Λ \ ∅) ≤ nlq lat q (upto Λ ↑n) - nlq lat q (upto Λ ↑n \ ∅) + ↑(#∅) * eps n
  | empty => simp
  | insert v S new ih =>
    --> v : Site;  new : v ∉ S
    --> ih : (∀ v ∈ S, v 0 = 0) → nlq lat q Λ - nlq lat q (Λ \ S) ≤ nlq lat q (upto Λ ↑n) - nlq lat q (upto Λ ↑n \ S) + ↑(#S) * eps n
    --> hS : ∀ v_1 ∈ insert v S, v_1 0 = 0
    --> ⊢ nlq lat q Λ - nlq lat q (Λ \ insert v S) ≤ nlq lat q (upto Λ ↑n) - nlq lat q (upto Λ ↑n \ insert v S) + ↑(#(insert v S)) * eps n
    rw [forall_mem_insert] at hS
    --> hS : v 0 = 0 ∧ ∀ x ∈ S, x 0 = 0
    have := c.erase_le hn hq hS.1 (Λ \ S)
    --> this : nlq lat q (upto (Λ \ S) (↑n + 1)) - nlq lat q ((upto (Λ \ S) (↑n + 1)).erase v) ≤ nlq lat q (upto (Λ \ S) ↑n) - nlq lat q ((upto (Λ \ S) ↑n).erase v) + eps n
    rw [show upto (Λ \ S) (n + 1) = Λ \ S from filter_true_of_mem fun x m => hΛ x (sdiff_subset m),
      show upto (Λ \ S) n = upto Λ n \ S by ext; simp only [upto, mem_filter, mem_sdiff, and_right_comm]] at this
    --> this : nlq lat q (Λ \ S) - nlq lat q ((Λ \ S).erase v) ≤ nlq lat q (upto Λ ↑n \ S) - nlq lat q ((upto Λ ↑n \ S).erase v) + eps n
    push_cast [sdiff_insert, card_insert_of_notMem new]
    --> ⊢ nlq lat q Λ - nlq lat q ((Λ \ S).erase v) ≤ nlq lat q (upto Λ ↑n) - nlq lat q ((upto Λ ↑n \ S).erase v) + (↑(#S) + 1) * eps n
    linear_combination this + ih hS.2

#pace Cut.Contracts.sdiff_le
end Contracts
end
end Cut

end

section -- Cut.Slab



/-! The `(n + 2)`-th layer of a wide slab with ghost edges already adds almost `free - f0` per site. -/
namespace Cut
open Finset Base Problem Bethe
open scoped Pointwise
noncomputable section

open Classical in
def gh (P : Site → Prop) (e : Site × Site) : ℝ := if P e.2 then 0.5 else tB

instance ghBias (P) : Bias (gh P) := by
  constructor <;> intro e <;> unfold gh <;> split_ifs
  --> e : Site × Site;  h✝ : P e.2  ⊢ 0.4 ≤ 0.5
  exacts [by norm_num, tB_mem.1.trans' (by norm_num), by norm_num, tB_mem.2.trans (by norm_num)]

theorem Zg_eq_Zq (R : Finset Site) : Zg tB R = Zq lat (gh (· ∈ R)) R := by
  trans wavg (gh (· ∈ R)) {e ∈ arcs lat R | e.2 ∉ R} fun σ => conn lat (σ.image Prod.fst) R
  --> ⊢ Zg tB R = wavg (gh fun x => x ∈ R) ({e ∈ arcs lat R | e.2 ∉ R}) fun σ => conn lat (image Prod.fst σ) R
  · rw [wavg_merge (R := R) (by simp +contextual) (conn lat · R)]
    --> ⊢ Zg tB R = wavg (fun v => ∏ e ∈ {e ∈ arcs lat R | e.2 ∉ R} with e.1 = v, gh (fun x => x ∈ R) e) R fun x => conn lat x R
    refine congrFun (wavg_congr_left fun v hv => ?_) (conn lat · R)
    --> v : Site;  hv : v ∈ R
    --> ⊢ tB ^ ghosts R v = ∏ e ∈ {e ∈ arcs lat R | e.2 ∉ R} with e.1 = v, gh (fun x => x ∈ R) e
    rw [show {e ∈ {e ∈ arcs lat R | e.2 ∉ R} | e.1 = v} = {v} ×ˢ (lat.neighborFinset v \ R) by
      ext; simp only [mem_filter, mem_arcs, mem_product, mem_sdiff, lat.mem_neighborFinset]; /-> a✝ : Site × Site  ⊢ ((a✝.1 ∈ R ∧ lat.Adj a✝.1 a✝.2) ∧ a✝.2 ∉ R) ∧ a✝.1 = v ↔ a✝.1 ∈ {v} ∧ lat.Adj v a✝.2 ∧ a✝.2 ∉ R -/ grind,
      prod_product, prod_singleton]
    --> ⊢ tB ^ ghosts R v = ∏ y ∈ lat.neighborFinset v \ R, gh (fun x => x ∈ R) (v, y)
    exact (prod_eq_pow_card fun x m => if_neg (mem_sdiff.1 m).2).symm
  --> ⊢ (wavg (gh fun x => x ∈ R) ({e ∈ arcs lat R | e.2 ∉ R}) fun σ => conn lat (image Prod.fst σ) R) = Zq lat (gh fun x => x ∈ R) R
  conv_rhs => rw [Zq, ← filter_union_filter_not_eq (·.2 ∉ R) (arcs lat R), wavg_union (disjoint_filter_filter_not _ _ _)]
  --> ⊢ … = wavg (gh fun x => x ∈ R) ({x ∈ arcs lat R | x.2 ∉ R}) fun a => wavg (gh fun x => x ∈ R) ({a ∈ arcs lat R | ¬a.2 ∉ R}) fun b => ind (Good (a ∪ b) R)
  refine wavg_congr fun σ hσ => ?_
  --> σ : Finset (Site × Site);  hσ : σ ⊆ {e ∈ arcs lat R | e.2 ∉ R}
  --> ⊢ conn lat (image Prod.fst σ) R = wavg (gh fun x => x ∈ R) ({a ∈ arcs lat R | ¬a.2 ∉ R}) fun b => ind (Good (σ ∪ b) R)
  simp only [subset_iff, mem_filter, mem_arcs] at hσ
  --> hσ : ∀ ⦃x : Site × Site⦄, x ∈ σ → (x.1 ∈ R ∧ lat.Adj x.1 x.2) ∧ x.2 ∉ R
  rw [wavg_fair (by simp +contextual [gh])]
  --> ⊢ conn lat (image Prod.fst σ) R = avg ({a ∈ arcs lat R | ¬a.2 ∉ R}) fun b => ind (Good (σ ∪ b) R)
  refine (Model.Covers.pr_conn (M := .directed) ?_ (image_subset_iff.2 fun _ m => (hσ m).1.1)).symm.trans
    (pr_congr fun η hη => ⟨fun c S hS h => ?_, fun g T h1 h2 h3 => ?_⟩)
  --> ⊢ Model.directed.Covers lat ({a ∈ arcs lat R | ¬a.2 ∉ R}) (image Prod.fst σ) R
  · simp +contextual [Model.Covers]
  --> η : Finset (Site × Site);  hη : η ⊆ {a ∈ arcs lat R | ¬a.2 ∉ R}
  --> c : Conn (Model.directed.arc lat η) (image Prod.fst σ) R;  S : Finset Site;  hS : S ⊆ R
  --> h : Closed (σ ∪ η) S  ⊢ S = ∅
  · have := c (R \ S) (image_subset_iff.2 fun e m => mem_sdiff.2 ⟨(hσ m).1.1,
      fun s => (hσ m).2 (hS (h e (mem_union_left _ m) s))⟩) sdiff_subset fun x hx y hy a =>
      mem_sdiff.2 ⟨hx, fun n => (mem_sdiff.1 hy).2 (h (x, y) (mem_union_right _ (a.2.2 trivial)) n)⟩
    --> this : R ⊆ R \ S
    exact eq_empty_of_forall_notMem fun x hx => (mem_sdiff.1 (this (hS hx))).2 hx
  --> η : Finset (Site × Site);  hη : η ⊆ {a ∈ arcs lat R | ¬a.2 ∉ R};  g : Good (σ ∪ η) R;  T : Finset Site
  --> h1 : image Prod.fst σ ⊆ T;  h2 : T ⊆ R;  h3 : Sealed (Model.directed.arc lat η) R T  ⊢ R ⊆ T
  refine sdiff_eq_empty_iff_subset.1 (g _ sdiff_subset (forall_mem_union.2
    ⟨fun e m s => ((mem_sdiff.1 s).2 (h1 (mem_image_of_mem _ m))).elim, fun e m s => ?_⟩))
  --> e : Site × Site;  m : e ∈ η;  s : e.1 ∈ R \ T  ⊢ e.2 ∈ R \ T
  have a := hη m
  --> a : e ∈ {a ∈ arcs lat R | ¬a.2 ∉ R}
  simp only [mem_filter, mem_arcs, mem_sdiff, not_not] at a s ⊢
  --> a : (e.1 ∈ R ∧ lat.Adj e.1 e.2) ∧ e.2 ∈ R;  s : e.1 ∈ R ∧ e.1 ∉ T  ⊢ e.2 ∈ R ∧ e.2 ∉ T
  exact ⟨a.2, fun n => s.2 (h3 _ s.1 _ n ⟨a.1.2, iff_true_intro m⟩)⟩

#pace Cut.Zg_eq_Zq
theorem card_bonds_brick (n : Fin 3 → ℕ) : #(bonds (brick n)) = ∑ i, ∏ j, (n j - if j = i then 1 else 0) := by
  rw [bonds, card_filter, sum_product_right]
  --> ⊢ (∑ y, ∑ x ∈ brick n, if tip (x, y) ∈ brick n then 1 else 0) = ∑ i, ∏ j, (n j - if j = i then 1 else 0)
  refine sum_congr rfl fun i _ => ?_
  --> i : Fin 3;  x✝ : i ∈ univ
  --> ⊢ (∑ x ∈ brick n, if tip (x, i) ∈ brick n then 1 else 0) = ∏ j, (n j - if j = i then 1 else 0)
  rw [← card_filter, ← card_brick]
  --> ⊢ #({i_1 ∈ brick n | tip (i_1, i) ∈ brick n}) = #(brick fun j => n j - if j = i then 1 else 0)
  congr 1; ext x
  --> x : Site
  --> ⊢ x ∈ {i_1 ∈ brick n | tip (i_1, i) ∈ brick n} ↔ x ∈ brick fun j => n j - if j = i then 1 else 0
  simp only [mem_filter, mem_brick, tip, ← forall_and, Pi.add_apply, Pi.single_apply]
  --> ⊢ (∀ (x_1 : Fin 3), (0 ≤ x x_1 ∧ x x_1 < ↑(n x_1)) ∧ (0 ≤ x x_1 + if x_1 = i then 1 else 0) ∧ (x x_1 + if x_1 = i then 1 else 0) < ↑(n x_1)) ↔ ∀ (i_1 : Fin 3), 0 ≤ x i_1 ∧ x i_1 < ↑(n i_1 - if i_1 = i then 1 else 0)
  exact forall_congr' fun j => by split_ifs <;> omega

#pace Cut.card_bonds_brick
def slab (W : ℕ) (a b : ℤ) : Finset Site := Fintype.piFinset ![Ico a b, Ico 0 W, Ico 0 W]
/-- The arcs into the layers outside `P` are ghosts. -/
def nlS (W : ℕ) (P : ℤ → Prop) (a b : ℤ) : ℝ := nlq lat (gh fun x => P (x 0)) (slab W a b)

variable {W n : ℕ} {a b c d : ℤ} {P P' : ℤ → Prop}

theorem mem_slab {x : Site} : x ∈ slab W a b ↔ (a ≤ x 0 ∧ x 0 < b) ∧ (0 ≤ x 1 ∧ x 1 < W) ∧ 0 ≤ x 2 ∧ x 2 < W := by
  simp [slab, forall_fin3]
#pace Cut.mem_slab
theorem card_slab : #(slab W a b) = (b - a).toNat * W ^ 2 := by simp [slab, Fin.prod_univ_succ, sq]
#pace Cut.card_slab
theorem brick_eq_slab : brick ![n, W, W] = slab W 0 n := by ext; rw [mem_brick, mem_slab, forall_fin3]; /-> a✝ : Site  ⊢ (0 ≤ a✝ 0 ∧ a✝ 0 < ↑(![n, W, W] 0)) ∧ (0 ≤ a✝ 1 ∧ a✝ 1 < ↑(![n, W, W] 1)) ∧ 0 ≤ a✝ 2 ∧ a✝ 2 < ↑(![n, W, W] 2) ↔ (0 ≤ a✝ 0 ∧ a✝ 0 < ↑n) ∧ (0 ≤ a✝ 1 ∧ a✝ 1 < ↑W) ∧ 0 ≤ a✝ 2 ∧ a✝ 2 < ↑W -/ rfl
#pace Cut.brick_eq_slab
theorem nlq_true (A) : nlq lat (gh fun _ => True) A = nlZ lat A := by rw [nlq, Zq_fair (by simp [gh]), nlZ]

#pace Cut.nlq_true
theorem nlS_shift (h : d - c = b - a ∧ ∀ x, a - 1 ≤ x → x ≤ b → (P' (c - a + x) ↔ P x)) : nlS W P a b = nlS W P' c d := by
  refine (nlq_iso (shiftIso ![c - a, 0, 0]) fun e m => ?_).symm.trans (congrArg _ (ext fun x => (mem_shift (t := ![c - a, 0, 0])).trans ?_))
  --> e : Site × Site;  m : e ∈ arcs lat (slab W a b)
  --> ⊢ gh (fun x => P' (x 0)) ((shiftIso ![c - a, 0, 0]) e.1, (shiftIso ![c - a, 0, 0]) e.2) = gh (fun x => P (x 0)) e
  · rw [mem_arcs, mem_slab, lat_adj] at m
    --> m : ((a ≤ e.1 0 ∧ e.1 0 < b) ∧ (0 ≤ e.1 1 ∧ e.1 1 < ↑W) ∧ 0 ≤ e.1 2 ∧ e.1 2 < ↑W) ∧ (e.1 0 - e.2 0).natAbs + (e.1 1 - e.2 1).natAbs + (e.1 2 - e.2 2).natAbs = 1
    classical exact if_congr (h.2 (e.2 0) (by omega) (by omega)) rfl rfl
  --> x : Site  ⊢ x - ![c - a, 0, 0] ∈ slab W a b ↔ x ∈ slab W c d
  · simp only [mem_slab, Pi.sub_apply, Matrix.cons_val]; /-> ⊢ (a ≤ x 0 - (c - a) ∧ x 0 - (c - a) < b) ∧ (0 ≤ x 1 - 0 ∧ x 1 - 0 < ↑W) ∧ 0 ≤ x 2 - 0 ∧ x 2 - 0 < ↑W ↔ (c ≤ x 0 ∧ x 0 < d) ∧ (0 ≤ x 1 ∧ x 1 < ↑W) ∧ 0 ≤ x 2 ∧ x 2 < ↑W -/ omega

#pace Cut.nlS_shift
theorem nlS_super (W P a b c d) (h : a ≤ b ∧ b ≤ c ∧ c ≤ d) : nlS W P a c + nlS W P b d ≤ nlS W P b c + nlS W P a d := by
  refine (nlq_super _ _).trans_eq (congrArg₂ _ (congrArg _ ?_) (congrArg _ ?_)) <;> ext <;>
    simp only [mem_inter, mem_union, mem_slab] <;> omega

#pace Cut.nlS_super
theorem nlZB_slab (hn : 1 ≤ n) (hW : 2 ≤ W) : |nlZB (brick ![n, W, W]) + n * W ^ 2 * f0
    - (W ^ 2 + 2 * n * W) * Real.log (1 - sB ^ 2) - nlS W (fun x => 0 ≤ x ∧ x < n) 0 n| ≤ (24 : ℝ) * n * W := by
  have p := one_sub_sB_pos
  --> p : 0 < 1 - sB
  have p2 : 0 < 1 - sB ^ 2 := sub_pos.2 (pow_lt_one₀ sB_pos.le (sub_pos.1 p) two_ne_zero)
  let S : Finset Site := (![0, 1, 1] : Site) +ᵥ slab (W - 2) 0 n
  have mem {x} (m : x ∈ S) : (0 ≤ x 0 ∧ x 0 < n) ∧ 0 < x 1 ∧ x 1 + 1 < W ∧ 0 < x 2 ∧ x 2 + 1 < W := by
    simp only [S, mem_shift, mem_slab, Pi.sub_apply, Matrix.cons_val] at m; /-> m : (0 ≤ x 0 - 0 ∧ x 0 - 0 < ↑n) ∧ (0 ≤ x 1 - 1 ∧ x 1 - 1 < ↑(W - 2)) ∧ 0 ≤ x 2 - 1 ∧ x 2 - 1 < ↑(W - 2) -/ omega
  have same (e) (m : e ∈ arcs lat S) : gh (fun x => 0 ≤ x 0 ∧ x 0 < n) e = gh (· ∈ slab W 0 n) e := by
    rw [mem_arcs, lat_adj] at m
    --> m : e.1 ∈ S ∧ (e.1 0 - e.2 0).natAbs + (e.1 1 - e.2 1).natAbs + (e.1 2 - e.2 2).natAbs = 1
    have := mem m.1
    --> this : (0 ≤ e.1 0 ∧ e.1 0 < ↑n) ∧ 0 < e.1 1 ∧ e.1 1 + 1 < ↑W ∧ 0 < e.1 2 ∧ e.1 2 + 1 < ↑W
    exact @if_congr _ _ _ (_) (_) _ _ _ _ (by simp only [mem_slab]; omega) rfl rfl
  refine le_trans (le_of_eq (congrArg _ ?_)) ((abs_sub_le_iff.2 ⟨sub_le_iff_le_add'.2 (nlq_compare (A := slab W 0 n) same),
    sub_le_iff_le_add'.2 (nlq_compare fun e m => (same e m).symm)⟩).trans ?_)
  --> ⊢ … = nlq lat (gh fun x => x ∈ slab W 0 ↑n) (slab W 0 ↑n) - nlq lat (gh fun x => 0 ≤ x 0 ∧ x 0 < ↑n) (slab W 0 ↑n)
  · rw [nlZB, ZB, Zg_eq_Zq, card_bonds_brick, brick_eq_slab, card_slab, Real.log_mul (by positivity) (Zq_pos _).ne',
      Real.log_div (by positivity) (by positivity), f0, nlS]
    --> ⊢ -(Real.log ((1 - sB ^ 2) ^ ∑ i, ∏ j, (![n, W, W] j - if j = i then 1 else 0)) - Real.log ((1 - sB) ^ ((↑n - 0).toNat * W ^ 2)) + Real.log (Zq lat (gh fun x => x ∈ slab W 0 ↑n) (slab W 0 ↑n))) + ↑n * ↑W ^ 2 * (3 * Real.log (1 - sB ^ 2) - Real.log (1 - sB)) - … - … = nlq lat (gh fun x => x ∈ slab W 0 ↑n) (slab W 0 ↑n) - nlq lat (gh fun x => 0 ≤ x 0 ∧ x 0 < ↑n) (slab W 0 ↑n)
    simp [nlq, Fin.sum_univ_three, Fin.prod_univ_three, hn, one_le_two.trans hW]; /-> ⊢ -… + (↑n * ↑W ^ 2 * Real.log (1 - sB) - ((↑n - 1) * ↑W * ↑W + ↑n * (↑W - 1) * ↑W + ↑n * ↑W * (↑W - 1)) * Real.log (1 - sB ^ 2)) + … - … = -Real.log (Zq lat (gh fun x => x ∈ slab W 0 ↑n) (slab W 0 ↑n)) -/ ring
  --> ⊢ ↑(#(arcs lat (slab W 0 ↑n \ S))) ≤ 24 * ↑n * ↑W
  · simp only [card_arcs, lat_degree, sum_const, smul_eq_mul, Nat.cast_mul]
    --> ⊢ ↑(#(slab W 0 ↑n \ S)) * ↑6 ≤ 24 * ↑n * ↑W
    rw [cast_card_sdiff fun x m => mem_slab.2 (by have := mem m; /-> x : Site;  m : x ∈ S;  this : (0 ≤ x 0 ∧ x 0 < ↑n) ∧ 0 < x 1 ∧ x 1 + 1 < ↑W ∧ 0 < x 2 ∧ x 2 + 1 < ↑W  ⊢ (0 ≤ x 0 ∧ x 0 < ↑n) ∧ (0 ≤ x 1 ∧ x 1 < ↑W) ∧ 0 ≤ x 2 ∧ x 2 < ↑W -/ omega)]
    --> ⊢ (↑(#(slab W 0 ↑n)) - ↑(#S)) * ↑6 ≤ 24 * ↑n * ↑W
    simp [S, card_slab, hW]; /-> ⊢ (↑n * ↑W ^ 2 - ↑n * (↑W - 2) ^ 2) * 6 ≤ 24 * ↑n * ↑W -/ linarith [n.cast_nonneg (α := ℝ)]

#pace Cut.nlZB_slab
namespace Contracts
variable (C : Contracts) (n1 : 1 ≤ n) (hn : n ≤ 1000)
include C hn

theorem slab_le (W) (P : ℤ → Prop) (hP : ∀ x : ℤ, 0 ≤ x ∧ x < n + 1 → P x) (a) :
    nlS W P a (n + 1) - nlq lat (gh fun x => P (x 0)) (slab W a (n + 1) \ slab W 0 1)
      ≤ nlS W P a n - nlq lat (gh fun x => P (x 0)) (slab W a n \ slab W 0 1) + W ^ 2 * eps n := by
  have := C.sdiff_le (q := gh fun x => P (x 0)) (S := slab W 0 1) (Λ := slab W a (n + 1)) hn (fun e h => if_pos (hP _ h))
    (fun _ => by rw [mem_slab]; omega) fun _ m => (mem_slab.1 m).1.2
  --> this : nlq lat (gh fun x => P (x 0)) (slab W a (↑n + 1)) - nlq lat (gh fun x => P (x 0)) (slab W a (↑n + 1) \ slab W 0 1) ≤ nlq lat (gh fun x => P (x 0)) (upto (slab W a (↑n + 1)) ↑n) - nlq lat (gh fun x => P (x 0)) (upto (slab W a (↑n + 1)) ↑n \ slab W 0 1) + ↑(#(slab W 0 1)) * eps n
  rw [show upto (slab W a (n + 1)) n = slab W a n by ext; simp only [upto, mem_filter, mem_slab]; omega] at this
  --> this : … ≤ nlq lat (gh fun x => P (x 0)) (slab W a ↑n) - nlq lat (gh fun x => P (x 0)) (slab W a ↑n \ slab W 0 1) + ↑(#(slab W 0 1)) * eps n
  exact this.trans (by simp [card_slab, nlS])

#pace Cut.Contracts.slab_le
include n1

theorem step_le (W) {k : ℤ} (hk : n ≤ k) : nlZ lat (slab W 0 (k + 1)) - nlZ lat (slab W 0 k)
    ≤ nlS W (fun x => 0 ≤ x ∧ x < n + 2) 0 (n + 2) - nlS W (fun x => 0 ≤ x ∧ x < n + 1) 0 (n + 1) + 2 * W ^ 2 * eps n := by
  have split (b) (hb : 1 ≤ b) : nlq lat (gh fun _ => True) (slab W (n - k) b \ slab W 0 1)
      = nlS W (fun _ => True) (n - k) 0 + nlS W (fun _ => True) 1 b := by
    simp only [nlS, nlq_true, nlZ]
    --> ⊢ -Real.log (Z lat (slab W (↑n - k) b \ slab W 0 1)) = -Real.log (Z lat (slab W (↑n - k) 0)) + -Real.log (Z lat (slab W 1 b))
    rw [show slab W (n - k) b \ slab W 0 1 = slab W (n - k) 0 ∪ slab W 1 b from ext ?_, Z_union,
      Real.log_mul (Z_pos _).ne' (Z_pos _).ne', neg_add]
    --> ⊢ Disjoint (slab W (↑n - k) 0) (slab W 1 b)
    all_goals simp only [disjoint_left, mem_sdiff, mem_union, mem_slab, lat_adj]; omega
  --> split : ∀ (b : ℤ), 1 ≤ b → nlq lat (gh fun x => True) (slab W (↑n - k) b \ slab W 0 1) = nlS W (fun x => True) (↑n - k) 0 + nlS W (fun x => True) 1 b
  have cut (b) : slab W 0 b \ slab W 0 1 = slab W 1 b := by ext; simp only [mem_sdiff, mem_slab]; /-> a✝ : Site  ⊢ ((0 ≤ a✝ 0 ∧ a✝ 0 < b) ∧ (0 ≤ a✝ 1 ∧ a✝ 1 < ↑W) ∧ 0 ≤ a✝ 2 ∧ a✝ 2 < ↑W) ∧ ¬((0 ≤ a✝ 0 ∧ a✝ 0 < 1) ∧ (0 ≤ a✝ 1 ∧ a✝ 1 < ↑W) ∧ 0 ≤ a✝ 2 ∧ a✝ 2 < ↑W) ↔ (1 ≤ a✝ 0 ∧ a✝ 0 < b) ∧ (0 ≤ a✝ 1 ∧ a✝ 1 < ↑W) ∧ 0 ≤ a✝ 2 ∧ a✝ 2 < ↑W -/ omega
  have h1 := C.slab_le hn W (fun _ => True) (by simp) (n - k)
  --> h1 : nlS W (fun x => True) (↑n - k) (↑n + 1) - nlq lat (gh fun x => True) (slab W (↑n - k) (↑n + 1) \ slab W 0 1) ≤ nlS W (fun x => True) (↑n - k) ↑n - nlq lat (gh fun x => True) (slab W (↑n - k) ↑n \ slab W 0 1) + ↑W ^ 2 * eps n
  have h2 := C.slab_le hn W _ (fun _ => id) 0
  --> h2 : nlS W (fun x => 0 ≤ x ∧ x < ↑n + 1) 0 (↑n + 1) - nlq lat (gh fun x => 0 ≤ x 0 ∧ x 0 < ↑n + 1) (slab W 0 (↑n + 1) \ slab W 0 1) ≤ nlS W (fun x => 0 ≤ x ∧ x < ↑n + 1) 0 ↑n - nlq lat (gh fun x => 0 ≤ x 0 ∧ x 0 < ↑n + 1) (slab W 0 ↑n \ slab W 0 1) + ↑W ^ 2 * eps n
  rw [split _ (by omega), split _ (by omega)] at h1
  --> h1 : … - (nlS W (fun x => True) (↑n - k) 0 + nlS W (fun x => True) 1 (↑n + 1)) ≤ nlS W (fun x => True) (↑n - k) ↑n - (nlS W (fun x => True) (↑n - k) 0 + nlS W (fun x => True) 1 ↑n) + ↑W ^ 2 * eps n
  rw [cut, cut] at h2
  --> h2 : … - nlq lat … (slab W 1 (↑n + 1)) ≤ … - nlq lat … (slab W 1 ↑n) + ↑W ^ 2 * eps n
  have h3 := nlS_super W (fun x => 0 ≤ x ∧ x < n + 2) 0 1 n (n + 2) (by omega)
  --> h3 : nlS W (fun x => 0 ≤ x ∧ x < ↑n + 2) 0 ↑n + nlS W (fun x => 0 ≤ x ∧ x < ↑n + 2) 1 (↑n + 2) ≤ nlS W (fun x => 0 ≤ x ∧ x < ↑n + 2) 1 ↑n + nlS W (fun x => 0 ≤ x ∧ x < ↑n + 2) 0 (↑n + 2)
  have h4 := nlS_super W (fun x => 0 ≤ x ∧ x < n + 2) 1 2 (n + 1) (n + 2) (by omega)
  --> h4 : nlS W (fun x => 0 ≤ x ∧ x < ↑n + 2) 1 (↑n + 1) + nlS W (fun x => 0 ≤ x ∧ x < ↑n + 2) 2 (↑n + 2) ≤ nlS W (fun x => 0 ≤ x ∧ x < ↑n + 2) 2 (↑n + 1) + nlS W (fun x => 0 ≤ x ∧ x < ↑n + 2) 1 (↑n + 2)
  let N := nlS W fun _ => True
  let F (i : ℤ) := nlS W fun x => 0 ≤ x ∧ x < n + i
  obtain ⟨_, _, _, _, _, _, _⟩ : N 0 (k + 1) = N (n - k) (n + 1) ∧ N 0 k = N (n - k) n ∧ F 1 0 n = F 2 0 n ∧
      F 1 1 n = F 2 1 n ∧ F 1 1 (n + 1) = F 2 2 (n + 2) ∧ F 2 1 (n + 1) = N 1 (n + 1) ∧ F 2 2 (n + 1) = N 1 n := by
    and_intros <;> exact nlS_shift ⟨by omega, by first | omega | simp <;> omega⟩
  simp only [N, F, nlS, nlq_true] at *
  --> h2 : nlq lat … (slab W 0 (↑n + 1)) - nlq lat … (slab W 1 (↑n + 1)) ≤ nlq lat (gh fun x => 0 ≤ x 0 ∧ x 0 < ↑n + 1) (slab W 0 ↑n) - nlq lat (gh fun x => 0 ≤ x 0 ∧ x 0 < ↑n + 1) (slab W 1 ↑n) + ↑W ^ 2 * eps n
  --> h3 : nlq lat (gh fun x => 0 ≤ x 0 ∧ x 0 < ↑n + 2) (slab W 0 ↑n) + nlq lat (gh fun x => 0 ≤ x 0 ∧ x 0 < ↑n + 2) (slab W 1 (↑n + 2)) ≤ nlq lat (gh fun x => 0 ≤ x 0 ∧ x 0 < ↑n + 2) (slab W 1 ↑n) + nlq lat (gh fun x => 0 ≤ x 0 ∧ x 0 < ↑n + 2) (slab W 0 (↑n + 2))
  --> h4 : nlq lat (gh fun x => 0 ≤ x 0 ∧ x 0 < ↑n + 2) (slab W 1 (↑n + 1)) + nlq lat (gh fun x => 0 ≤ x 0 ∧ x 0 < ↑n + 2) (slab W 2 (↑n + 2)) ≤ nlq lat (gh fun x => 0 ≤ x 0 ∧ x 0 < ↑n + 2) (slab W 2 (↑n + 1)) + nlq lat (gh fun x => 0 ≤ x 0 ∧ x 0 < ↑n + 2) (slab W 1 (↑n + 2))
  --> split : ∀ (b : ℤ), 1 ≤ b → nlZ lat (slab W (↑n - k) b \ slab W 0 1) = nlZ lat (slab W (↑n - k) 0) + nlZ lat (slab W 1 b)
  --> h1 : nlZ lat (slab W (↑n - k) (↑n + 1)) - (nlZ lat (slab W (↑n - k) 0) + nlZ lat (slab W 1 (↑n + 1))) ≤ nlZ lat (slab W (↑n - k) ↑n) - (nlZ lat (slab W (↑n - k) 0) + nlZ lat (slab W 1 ↑n)) + ↑W ^ 2 * eps n
  --> left✝⁵ : nlZ lat (slab W 0 (k + 1)) = nlZ lat (slab W (↑n - k) (↑n + 1))
  --> left✝⁴ : nlZ lat (slab W 0 k) = nlZ lat (slab W (↑n - k) ↑n)
  --> left✝³ : nlq lat (gh fun x => 0 ≤ x 0 ∧ x 0 < ↑n + 1) (slab W 0 ↑n) = nlq lat (gh fun x => 0 ≤ x 0 ∧ x 0 < ↑n + 2) (slab W 0 ↑n)
  --> left✝² : nlq lat (gh fun x => 0 ≤ x 0 ∧ x 0 < ↑n + 1) (slab W 1 ↑n) = nlq lat (gh fun x => 0 ≤ x 0 ∧ x 0 < ↑n + 2) (slab W 1 ↑n)
  --> left✝¹ : nlq lat (gh fun x => 0 ≤ x 0 ∧ x 0 < ↑n + 1) (slab W 1 (↑n + 1)) = nlq lat (gh fun x => 0 ≤ x 0 ∧ x 0 < ↑n + 2) (slab W 2 (↑n + 2))
  --> left✝ : nlq lat (gh fun x => 0 ≤ x 0 ∧ x 0 < ↑n + 2) (slab W 1 (↑n + 1)) = nlZ lat (slab W 1 (↑n + 1))
  --> right✝ : nlq lat (gh fun x => 0 ≤ x 0 ∧ x 0 < ↑n + 2) (slab W 2 (↑n + 1)) = nlZ lat (slab W 1 ↑n)
  --> ⊢ … ≤ nlq lat (gh fun x => 0 ≤ x 0 ∧ x 0 < ↑n + 2) (slab W 0 (↑n + 2)) - nlq lat (gh fun x => 0 ≤ x 0 ∧ x 0 < ↑n + 1) (slab W 0 (↑n + 1)) + 2 * ↑W ^ 2 * eps n
  linarith

#pace Cut.Contracts.step_le
theorem free_le {x : ℝ} (h : ∀ W, nlZB (brick ![n + 2, W, W]) - nlZB (brick ![n + 1, W, W]) ≤ W ^ 2 * x) :
    free ≤ f0 + x + 2 * eps n := by
  let g (u : ℝ) := f0 + x + 2 * eps n + (48 * n + 72 - 2 * Real.log (1 - sB ^ 2)) * u
  refine le_of_tendsto_of_tendsto tendsto_free ((Continuous.tendsto' (f := fun u => 6 * Real.log 2 * n * u + (1 - n * u) * g u)
    (by fun_prop) 0 _ (by simp [g])).comp tendsto_inv_atTop_nhds_zero_nat) ?_
  --> ⊢ (fun L => nlZ lat (cube L) / ↑L ^ 3) ≤ᶠ[Filter.atTop] (fun u => 6 * Real.log 2 * ↑n * u + (1 - ↑n * u) * g u) ∘ fun n => (↑n)⁻¹
  filter_upwards [Filter.eventually_ge_atTop 2, Filter.eventually_ge_atTop n] with W hW nW
  --> W : ℕ;  hW : 2 ≤ W;  nW : n ≤ W
  --> ⊢ nlZ lat (cube W) / ↑W ^ 3 ≤ ((fun u => 6 * Real.log 2 * ↑n * u + (1 - ↑n * u) * g u) ∘ fun n => (↑n)⁻¹) W
  have e : W ^ 2 * g (W : ℝ)⁻¹ = W ^ 2 * (f0 + x + 2 * eps n) + (48 * n + 72 - 2 * Real.log (1 - sB ^ 2)) * W := by
    simp only [g]; /-> ⊢ ↑W ^ 2 * (f0 + x + 2 * eps n + … * (↑W)⁻¹) = ↑W ^ 2 * (f0 + x + 2 * eps n) + (48 * ↑n + 72 - 2 * Real.log (1 - sB ^ 2)) * ↑W -/ field_simp
  have (k) (hk : n ≤ k) : nlZ lat (slab W 0 k) ≤ 6 * Real.log 2 * (n * W ^ 2) + (k - n) * (W ^ 2 * g (W : ℝ)⁻¹) := by
    induction k, hk using Nat.le_induction with
    --> ⊢ nlZ lat (slab W 0 ↑n) ≤ 6 * Real.log 2 * (↑n * ↑W ^ 2) + (↑n - ↑n) * (↑W ^ 2 * g (↑W)⁻¹)
    | base => simpa [card_slab] using nlZ_le_card (slab W 0 n)
    | succ k hk ih =>
      --> ih : nlZ lat (slab W 0 ↑k) ≤ 6 * Real.log 2 * (↑n * ↑W ^ 2) + (↑k - ↑n) * (↑W ^ 2 * g (↑W)⁻¹)
      --> ⊢ nlZ lat (slab W 0 ↑(k + 1)) ≤ 6 * Real.log 2 * (↑n * ↑W ^ 2) + (↑(k + 1) - ↑n) * (↑W ^ 2 * g (↑W)⁻¹)
      have h1 := le_of_abs_le (nlZB_slab (n := n + 1) (by omega) hW)
      --> h1 : nlZB (brick ![n + 1, W, W]) + ↑(n + 1) * ↑W ^ 2 * f0 - (↑W ^ 2 + 2 * ↑(n + 1) * ↑W) * Real.log (1 - sB ^ 2) - nlS W (fun x => 0 ≤ x ∧ x < ↑(n + 1)) 0 ↑(n + 1) ≤ 24 * ↑(n + 1) * ↑W
      have h2 := neg_le_of_abs_le (nlZB_slab (n := n + 2) (by omega) hW)
      --> h2 : -(24 * ↑(n + 2) * ↑W) ≤ nlZB (brick ![n + 2, W, W]) + ↑(n + 2) * ↑W ^ 2 * f0 - (↑W ^ 2 + 2 * ↑(n + 2) * ↑W) * Real.log (1 - sB ^ 2) - nlS W (fun x => 0 ≤ x ∧ x < ↑(n + 2)) 0 ↑(n + 2)
      push_cast at h1 h2 ⊢
      --> h1 : nlZB (brick ![n + 1, W, W]) + (↑n + 1) * ↑W ^ 2 * f0 - (↑W ^ 2 + 2 * (↑n + 1) * ↑W) * Real.log (1 - sB ^ 2) - nlS W (fun x => 0 ≤ x ∧ x < ↑n + 1) 0 (↑n + 1) ≤ 24 * (↑n + 1) * ↑W
      --> h2 : -(24 * (↑n + 2) * ↑W) ≤ nlZB (brick ![n + 2, W, W]) + (↑n + 2) * ↑W ^ 2 * f0 - (↑W ^ 2 + 2 * (↑n + 2) * ↑W) * Real.log (1 - sB ^ 2) - nlS W (fun x => 0 ≤ x ∧ x < ↑n + 2) 0 (↑n + 2)
      --> ⊢ nlZ lat (slab W 0 (↑k + 1)) ≤ 6 * Real.log 2 * (↑n * ↑W ^ 2) + (↑k + 1 - ↑n) * (↑W ^ 2 * g (↑W)⁻¹)
      linear_combination ih + h1 + h2 + h W + C.step_le n1 hn W (Nat.cast_le.2 hk) - e
  rw [show cube W = slab W 0 W by ext; rw [mem_cube, mem_slab, forall_fin3], Function.comp]
  --> ⊢ nlZ lat (slab W 0 ↑W) / ↑W ^ 3 ≤ 6 * Real.log 2 * ↑n * (↑W)⁻¹ + (1 - ↑n * (↑W)⁻¹) * g (↑W)⁻¹
  grw [this W nW]
  --> ⊢ (6 * Real.log 2 * (↑n * ↑W ^ 2) + (↑W - ↑n) * (↑W ^ 2 * g (↑W)⁻¹)) / ↑W ^ 3 ≤ …
  apply le_of_eq; /-> ⊢ (6 * Real.log 2 * (↑n * ↑W ^ 2) + (↑W - ↑n) * (↑W ^ 2 * g (↑W)⁻¹)) / ↑W ^ 3 = 6 * Real.log 2 * ↑n * (↑W)⁻¹ + (1 - ↑n * (↑W)⁻¹) * g (↑W)⁻¹ -/ field_simp

#pace Cut.Contracts.free_le
end Contracts
end
end Cut

end

section -- Cut.Glue



/-! The tables saturate, so the finite check covers all counts. -/
namespace Cut
open Numerics

theorem contracts (F : Cut.Num.facts) : Contracts := by
  obtain ⟨h1, h2, ⟨pos, one, w0, hK⟩, hn, -⟩ := F
  --> h1 : ∀ n < cut_K, ∀ f < 2, ∀ b < f * cut_R + 1, ∀ m < cut_R + 1, ∀ d < 4, 0 ≤ cut_T f n b m d ∧ cut_end f n m ≤ cut_T f n 0 m (d + 1) ∧ cut_T f n b m 0 ≤ cut_W f n b m 0 ∧ 0.5 * cut_T f n b m 0 + 0.375 * cut_W f n b (m + 1) d ≤ cut_W f n b m (d + 1) ∧ ∀ i < 2, ∀ j < f + 1, i + j = 0 ∧ d = 3 ∨ cut_mix f i j d (cut_T f n b m (d + 1)) (cut_W f n b (m + 1) d) ≤ cut_T f (n + i) (b + j) m d
  --> h2 : ∀ n < cut_K, ∀ m < cut_R + 1, 0 < cut_G n m ∧ cut_G 0 (m + 1) ≤ cut_G 0 m ∧ cut_T 1 n m 0 3 ≤ cut_G n m
  --> pos : 0 < cut_K;  one : 1 ≤ cut_G 0 0;  w0 : cut_W 0 0 0 1 3 ≤ 0.12;  hK : cut_H cut_K ≤ 2e-23
  --> hn : ∀ n < cut_K + 1, cut_H n ≤ 0.1352 * 0.75 ^ n
  have cap (a b : ℕ) : min a b < b + 1 := by omega
  have add (a b j : ℕ) : min (min a b + j) b = min (a + j) b := by omega
  refine Cert.contracts (G := cut_G) (T := cut_T) (W := cut_W) ⟨fun f hf n hn b m d => ?_, fun n hn m => ?_, one⟩
    pos w0 (by rw [cut_H]; simp) (fun n => by rw [cut_H]; simp) hK hn
  --> f : ℕ;  hf : f < 2;  n : ℕ;  hn : n < cut_K;  b m d : ℕ
  --> ⊢ RowCert f (fun n m => if f = 0 then cut_G n m * cut_G 0 m else cut_G n m) (cut_T f) (cut_W f) n b m d
  · have h := h1 n hn f hf _ (cap b _) _ (cap m _) _ (cap d 3)
    clear * - h hf add
    have e1 (j) : f * (min (min b (f * cut_R) + j) cut_R + 1) = f * (min (b + j) cut_R + 1) := by
      clear h; interval_cases f <;> omega
    have e2 := e1 0
    --> e2 : f * (min (min b (f * cut_R) + 0) cut_R + 1) = f * (min (b + 0) cut_R + 1)
    simp only [add_zero, min_assoc] at e2
    --> e2 : f * (min b (min (f * cut_R) cut_R) + 1) = f * (min b cut_R + 1)
    simp only [cut_T, cut_W, cut_at, cut_end, cut_G, cut_mix, add, min_assoc, min_self, e1, e2,
      show 1 - min d 3 = 1 - d by omega] at h
    obtain ⟨a1, a2, a3, a4, a5⟩ := h
    --> a1 : 0 ≤ cut_tab (((n * (cut_R + 2) + f * (min b cut_R + 1)) * (cut_R + 1) + cut_R - min m cut_R) * 8 + 3 - min d 3)
    --> a2 : (if f = 0 then cut_data n (min m cut_R) * cut_data 0 (min m cut_R) else cut_data n (min m cut_R)) ≤ cut_tab (((n * (cut_R + 2) + f * (min 0 cut_R + 1)) * (cut_R + 1) + cut_R - min m cut_R) * 8 + 3 - min (d + 1) 3)
    --> a3 : cut_tab (((n * (cut_R + 2) + f * (min b cut_R + 1)) * (cut_R + 1) + cut_R - min m cut_R) * 8 + 3 - min 0 3) ≤ cut_tab (((n * (cut_R + 2) + f * (min b cut_R + 1)) * (cut_R + 1) + cut_R - min m cut_R) * 8 + 4 + min 0 3)
    --> a4 : 0.5 * cut_tab (((n * (cut_R + 2) + f * (min b cut_R + 1)) * (cut_R + 1) + cut_R - min m cut_R) * 8 + 3 - min 0 3) + 0.375 * cut_tab (((n * (cut_R + 2) + f * (min b cut_R + 1)) * (cut_R + 1) + cut_R - min (m + 1) cut_R) * 8 + 4 + min d 3) ≤ cut_tab (((n * (cut_R + 2) + f * (min b cut_R + 1)) * (cut_R + 1) + cut_R - min m cut_R) * 8 + 4 + min (d + 1) 3)
    refine ⟨a1, a2, a3, a4, fun i hi j hj => (a5 i (by omega) j (by omega)).elim (fun h => ?_) id⟩
    --> i : ℕ;  hi : i ≤ 1;  j : ℕ;  hj : j ≤ f;  h : i + j = 0 ∧ min d 3 = 3
    --> ⊢ mix f i j d (cut_T f n b m (d + 1)) (cut_W f n b (m + 1) d) ≤ cut_T f (n + i) (b + j) m d
    obtain ⟨rfl, rfl, e, h⟩ : i = 0 ∧ j = 0 ∧ 1 - d = 0 ∧ min (d + 1) 3 = min d 3 := by omega
    --> ⊢ mix f 0 0 d (cut_T f n b m (d + 1)) (cut_W f n b (m + 1) d) ≤ cut_T f (n + 0) (b + 0) m d
    simp [mix, cut_T, e, h]
  --> n : ℕ;  hn : n < cut_K;  m : ℕ
  --> ⊢ 0 < cut_G n m ∧ cut_G 0 (m + 1) ≤ cut_G 0 m ∧ cut_T 1 n m 0 3 ≤ cut_G n m
  · simpa only [cut_G, cut_T, cut_at, add, min_assoc, min_self] using h2 n hn _ (cap m _)

#pace Cut.contracts
end Cut

end

section -- Bethe.Boxes


/-! Sums over sorted boxes, and the two bounds on `free`. -/
namespace Bethe
open Finset Base Problem
open scoped Pointwise
noncomputable section
variable {G : Finset Bond} {S : Finset Site} {α F : Finset Site → ℝ} {N : Finset (Fin 3 → ℕ)} {L : ℕ}
  {cov : Finset Site → Prop} {P : ℝ} {n : Fin 3 → ℕ} {σ : Equiv.Perm (Fin 3)}

def sortBox (n : Fin 3 → ℕ) : Fin 3 → ℕ := n ∘ Tuple.sort (α := ℕᵒᵈ) n

theorem sortBox_anti : Antitone (sortBox n) := Tuple.monotone_sort (α := ℕᵒᵈ) n
#pace Bethe.sortBox_anti
theorem sortBox_perm : sortBox (n ∘ σ) = sortBox n := Tuple.comp_perm_comp_sort_eq_comp_sort (α := ℕᵒᵈ)

#pace Bethe.sortBox_perm
theorem sum_perm6 (h : n ∈ boxes L) (m : Fin 3 → ℕ) :
    ∑ j ∈ range (mult n), ind (m = n ∘ perm6 j) = ind (sortBox m = n) := by
  rw [mem_boxes] at h
  --> h : 1 ≤ n 2 ∧ n 2 ≤ n 1 ∧ n 1 ≤ n 0 ∧ n 0 ≤ L
  have s : sortBox n = n := Tuple.unique_antitone (τ := 1) sortBox_anti (by simp [Fin.antitone_iff_succ_le, h])
  obtain e | e := ne_or_eq (sortBox m) n
  --> e : sortBox m ≠ n
  · rw [ind_neg e, sum_eq_zero fun j _ => ind_neg fun k => e (by rw [k, sortBox_perm, s])]
  --> e : sortBox m = n
  obtain ⟨σ, rfl⟩ : ∃ σ : Equiv.Perm _, m = n ∘ σ := ⟨_, (Equiv.eq_comp_symm _ _ _).2 e⟩
  --> σ : Equiv.Perm (Fin 3);  e : sortBox (n ∘ ⇑σ) = n
  --> ⊢ ∑ j ∈ range (mult n), ind (n ∘ ⇑σ = n ∘ ⇑(perm6 j)) = ind (sortBox (n ∘ ⇑σ) = n)
  have k : ∀ (a b : Bool) (σ : Equiv.Perm _), #{j ∈ range (if a ∧ b then 1 else if a ∨ b then 3 else 6) |
      ∀ i, ![![true, a, a && b], ![a, true, b], ![a && b, b, true]] (σ i) (perm6 j i)} = 1 := by decide +kernel
  --> k : ∀ (a b : Bool) (σ : Equiv.Perm (Fin (Nat.succ 0).succ.succ)), #({j ∈ range (if a = true ∧ b = true then 1 else if a = true ∨ b = true then 3 else 6) | ∀ (i : Fin (Nat.succ 0).succ.succ), ![![true, a, a && b], ![a, true, b], ![a && b, b, true]] (σ i) ((perm6 j) i) = true}) = 1
  have t : n 0 = n 1 ∧ n 1 = n 2 ↔ n 0 = n 2 := by omega
  simp only [e, ind_eq_ite, sum_boole, if_true, Nat.cast_eq_one, funext_iff (f := n ∘ σ), Function.comp_apply]
  --> ⊢ #({x ∈ range (mult n) | ∀ (x_1 : Fin 3), n (σ x_1) = n ((perm6 x) x_1)}) = 1
  rw [← k (n 0 = n 1) (n 1 = n 2) σ]
  --> ⊢ … = #({j ∈ range (if decide (n 0 = n 1) = true ∧ decide (n 1 = n 2) = true then 1 else if decide (n 0 = n 1) = true ∨ decide (n 1 = n 2) = true then 3 else 6) | ∀ (i : Fin (Nat.succ 0).succ.succ), ![![true, decide (n 0 = n 1), decide (n 0 = n 1) && decide (n 1 = n 2)], ![decide (n 0 = n 1), true, decide (n 1 = n 2)], ![decide (n 0 = n 1) && decide (n 1 = n 2), decide (n 1 = n 2), true]] (σ i) ((perm6 j) i) = true})
  simp only [decide_eq_true_eq, t, ← Bool.decide_and]
  --> ⊢ … = #({x ∈ range (if n 0 = n 2 then 1 else if n 0 = n 1 ∨ n 1 = n 2 then 3 else 6) | ∀ (i : Fin (Nat.succ 0).succ.succ), ![![true, decide (n 0 = n 1), decide (n 0 = n 2)], …, ![decide (n 0 = n 2), decide (n 1 = n 2), true]] (σ i) ((perm6 x) i) = true})
  refine congrArg card (filter_congr fun j _ => forall_congr' fun i => ?_)
  --> j : ℕ;  x✝ : j ∈ range (mult n);  i : Fin 3
  --> ⊢ n (σ i) = n ((perm6 j) i) ↔ … (σ i) ((perm6 j) i) = true
  generalize σ i = x, perm6 j i = y
  --> x y : Fin 3  ⊢ n x = n y ↔ … x y = true
  fin_cases x <;> fin_cases y <;> simp <;> exact eq_comm

#pace Bethe.sum_perm6
theorem lo_turn : lo (turn σ S) = lo S ∘ σ := by ext; /-> x✝ : Fin 3  ⊢ lo (turn σ S) x✝ = (lo S ∘ ⇑σ) x✝ -/ simp [lo, turn, Function.comp_def]
#pace Bethe.lo_turn
theorem hi_turn : hi (turn σ S) = hi S ∘ σ := by ext; /-> x✝ : Fin 3  ⊢ hi (turn σ S) x✝ = (hi S ∘ ⇑σ) x✝ -/ simp [hi, turn, Function.comp_def]
#pace Bethe.hi_turn
theorem dims_turn : dims (turn σ S) = dims S ∘ σ := by ext; /-> x✝ : Fin 3  ⊢ dims (turn σ S) x✝ = (dims S ∘ ⇑σ) x✝ -/ simp [dims, span, lo_turn, hi_turn]
#pace Bethe.dims_turn
@[simp] theorem dims_shift (t : Site) : dims (t +ᵥ S) = dims S := by ext; /-> x✝ : Fin 3  ⊢ dims (t +ᵥ S) x✝ = dims S x✝ -/ simp [dims]
#pace Bethe.dims_shift
@[simp] theorem card_turn : #(turn σ S) = #S := card_image_of_injective _ (RelIso.injective _)

#pace Bethe.card_turn
theorem subset_brick_dims (h : S.Nonempty) : S ⊆ brick (dims S) ↔ lo S = 0 := by
  have := shift_subset_brick h (t := 0) (n := dims S)
  --> this : 0 +ᵥ S ⊆ brick (dims S) ↔ ∀ (i : Fin 3), -lo S i ≤ 0 i ∧ 0 i < ↑(dims S i) - hi S i
  rw [zero_vadd] at this
  --> this : S ⊆ brick (dims S) ↔ ∀ (i : Fin 3), -lo S i ≤ 0 i ∧ 0 i < ↑(dims S i) - hi S i
  rw [this, funext_iff]
  --> ⊢ (∀ (i : Fin 3), -lo S i ≤ 0 i ∧ 0 i < ↑(dims S i) - hi S i) ↔ ∀ (x : Fin 3), lo S x = 0 x
  exact forall_congr' fun i => by simp [dims, cast_span h]; /-> i : Fin 3  ⊢ 0 ≤ lo S i ∧ lo S i ≤ 0 ↔ lo S i = 0 -/ omega

#pace Bethe.subset_brick_dims
theorem mem_polys' : G ∈ polys n ↔ IsPoly G ∧ dims (verts G) = n ∧ lo (verts G) = 0 := by
  rw [mem_polys, subset_bonds, ← and_rotate.symm, ← funext_iff]
  --> ⊢ IsPoly G ∧ (fun i => span (verts G) i + 1) = n ∧ verts G ⊆ brick n ↔ …
  exact and_congr_right fun p => and_congr_right fun e => e ▸ subset_brick_dims p.verts_nonempty

#pace Bethe.mem_polys'
theorem hasSum_iso (m : lat ≃g lat) : HasSum (fun S => F (image m S)) P ↔ HasSum F P :=
  (image_injective m.injective).hasSum_iff fun S h => (h ⟨S.image m.symm, by ext; simp⟩).elim

#pace Bethe.hasSum_iso
theorem hasSum_polys (n : Fin 3 → ℕ) (σ : Equiv.Perm (Fin 3)) (F : Finset Site → ℝ) :
    HasSum (fun S => ind (dims S = n ∘ σ) * (ind (lo S = 0) * (pB S * F S)))
      (∑ G ∈ polys n, wB G * F (turn σ (verts G))) := by
  rw [← hasSum_iso (symIso σ 1)]
  --> ⊢ HasSum (fun S => ind (dims (image (⇑(symIso σ 1)) S) = n ∘ ⇑σ) * (ind (lo (image (⇑(symIso σ 1)) S) = 0) * (pB (image (⇑(symIso σ 1)) S) * F (image (⇑(symIso σ 1)) S)))) …
  refine (hasSum_sum fun G _ => hasSum_ite_eq (verts G) _).congr_fun fun S => ?_
  --> S : Finset Site  ⊢ … = ∑ i ∈ polys n, if S = verts i then wB i * F (turn σ (verts i)) else 0
  rw [pB_iso, ← turn, dims_turn, lo_turn, σ.surjective.right_cancellable, ← Pi.zero_comp σ,
    σ.surjective.right_cancellable, ← sum_filter, pB, sum_mul, mul_sum, mul_sum]
  --> ⊢ ∑ i ∈ (bonds S).powerset with verts i = S, ind (dims S = n) * (ind (lo S = 0) * (wB i * F (turn σ S))) = ∑ a ∈ polys n with S = verts a, wB a * F (turn σ (verts a))
  refine (sum_subset_zero_on_sdiff (fun G => ?_) (fun G => ?_) fun G => ?_).symm
  --> G : Finset Bond  ⊢ G ∈ {a ∈ polys n | S = verts a} → G ∈ {G ∈ (bonds S).powerset | verts G = S}
  · simp +contextual [subset_bonds]
  --> G : Finset Bond
  --> ⊢ G ∈ {G ∈ (bonds S).powerset | verts G = S} \ {a ∈ polys n | S = verts a} → ind (dims S = n) * (ind (lo S = 0) * (wB G * F (turn σ S))) = 0
  · have := @wB_eq_zero G
    --> this : ¬IsPoly G → wB G = 0
    simp only [mem_sdiff, mem_filter, mem_polys', ind_eq_ite]; /-> ⊢ (G ∈ (bonds S).powerset ∧ verts G = S) ∧ ¬((IsPoly G ∧ dims (verts G) = n ∧ lo (verts G) = 0) ∧ S = verts G) → (if dims S = n then 1 else 0) * ((if lo S = 0 then 1 else 0) * (wB G * F (turn σ S))) = 0 -/ grind
  --> G : Finset Bond
  --> ⊢ G ∈ {a ∈ polys n | S = verts a} → wB G * F (turn σ (verts G)) = ind (dims S = n) * (ind (lo S = 0) * (wB G * F (turn σ S)))
  · simp +contextual [mem_polys']

#pace Bethe.hasSum_polys
/-- The pieces whose sorted box is in `N`. -/
def pN (N : Finset (Fin 3 → ℕ)) (S : Finset Site) : ℝ := ind (sortBox (dims S) ∈ N) * pB S
theorem pN_nonneg (S : Finset Site) : 0 ≤ pN N S := mul_nonneg (ind_nonneg _) (pB_nonneg _)
#pace Bethe.pN_nonneg
@[simp] theorem pN_empty : pN N ∅ = 0 := by simp [pN]
#pace Bethe.pN_empty
theorem invar_pN : Invar (pN N) := ⟨by simp [pN], fun σ S => by rw [pN, pB_iso, ← turn, dims_turn, sortBox_perm, pN]⟩
#pace Bethe.invar_pN
theorem invar_card : Invar card := ⟨by simp, fun _ _ => card_turn⟩
#pace Bethe.invar_card
theorem Invar.map₂ {β γ δ : Sort*} {f : _ → β} {g : _ → γ} (a : Invar f) (b : Invar g) (h : β → γ → δ) :
    Invar fun S => h (f S) (g S) := ⟨by simp [a.shift, b.shift], by simp [a.perm, b.perm]⟩
#pace Bethe.Invar.map₂
theorem Invar.map {β γ : Sort*} {f : _ → β} (a : Invar f) (h : β → γ) : Invar fun S => h (f S) := a.map₂ a fun _ => h

#pace Bethe.Invar.map
theorem hasSum_sumAt (hN : N ⊆ boxes L) (F : Finset Site → ℝ) :
    HasSum (fun S => ind (lo S = 0) * (pN N S * F S)) (sumAt N F) := by
  refine (hasSum_sum fun n _ => hasSum_sum fun j _ => hasSum_polys n _ F).congr_fun fun S => ?_
  --> S : Finset Site
  --> ⊢ ind (lo S = 0) * (pN N S * F S) = ∑ i ∈ N, ∑ i_1 ∈ range (mult i), ind (dims S = i ∘ ⇑(perm6 i_1)) * (ind (lo S = 0) * (pB S * F S))
  simp only [← sum_mul]
  --> ⊢ ind (lo S = 0) * (pN N S * F S) = (∑ i ∈ N, ∑ i_1 ∈ range (mult i), ind (dims S = i ∘ ⇑(perm6 i_1))) * (ind (lo S = 0) * (pB S * F S))
  rw [sum_congr rfl fun n hn => sum_perm6 (hN hn) _, pN, mul_assoc, mul_left_comm]
  --> ⊢ ind (sortBox (dims S) ∈ N) * (ind (lo S = 0) * (pB S * F S)) = (∑ n ∈ N, ind (sortBox (dims S) = n)) * (ind (lo S = 0) * (pB S * F S))
  simp only [ind_eq_ite, sum_ite_eq]

#pace Bethe.hasSum_sumAt
theorem Invar.sumAt (h : Invar F) : sumAt N F = total N F := by simp [Bethe.sumAt, total, turn, h.perm]

#pace Bethe.Invar.sumAt
theorem hasSum_total (hα : IsAnchor α) (hN : N ⊆ boxes L) (h : Invar F) (h0 : ∀ S, 0 ≤ F S) :
    HasSum (fun S => α S * (pN N S * F S)) (total N F) :=
  (hα.change isAnchor_lo (fun S => mul_nonneg (pN_nonneg S) (h0 S)) (by simp) (invar_pN.map₂ h _).shift _).2
    (h.sumAt ▸ hasSum_sumAt hN F)

#pace Bethe.hasSum_total
theorem glue_nonneg (h0 : ∀ S, 0 ≤ F S) (U : Finset Site) : 0 ≤ glue N F U :=
  sum_nonneg fun _ _ => sum_nonneg fun _ _ => sum_nonneg fun _ _ =>
    mul_nonneg (wB_nonneg _) (sum_nonneg fun _ _ => h0 _)

#pace Bethe.glue_nonneg
theorem meets_iff {U : Finset Site} {t : Site} : ¬Disjoint (t +ᵥ S) U ↔ t ∈ U - S := by
  simp only [not_disjoint_iff, mem_vadd_finset, mem_sub, vadd_eq_add, sub_eq_iff_eq_add]; /-> ⊢ (∃ a, (∃ y ∈ S, t + y = a) ∧ a ∈ U) ↔ ∃ b ∈ U, ∃ c ∈ S, b = t + c -/ grind

#pace Bethe.meets_iff
theorem hasSum_glue (hN : N ⊆ boxes L) (h0 : ∀ S, 0 ≤ F S) (U : Finset Site) :
    HasSum (fun S => ind (¬Disjoint S U) * pN N S * F (U ∪ S)) (glue N F U) := by
  refine (isAnchor_lo.transport (fun S => mul_nonneg (mul_nonneg (ind_nonneg _) (pN_nonneg S))
    (h0 _)) (by simp) (fun S => ?_) _).1 (hasSum_sumAt hN _)
  --> S : Finset Site
  --> ⊢ HasSum (fun t => (ind ¬Disjoint (t +ᵥ S) U) * pN N (t +ᵥ S) * F (U ∪ (t +ᵥ S))) (pN N S * ∑ t ∈ U - S, F (U ∪ (t +ᵥ S)))
  simp only [meets_iff, invar_pN.shift, mul_sum]
  --> ⊢ HasSum (fun t => ind (t ∈ U - S) * pN N S * F (U ∪ (t +ᵥ S))) (∑ i ∈ U - S, pN N S * F (U ∪ (i +ᵥ S)))
  exact (hasSum_sum fun t _ => hasSum_ite_eq t _).congr_fun (by simp [ind_eq_ite])

#pace Bethe.hasSum_glue
theorem Invar.glue (h : Invar F) (hN : N ⊆ boxes L) (h0 : ∀ S, 0 ≤ F S) : Invar (glue N F) := by
  have k (m : lat ≃g lat) (a : ∀ S, pN N (S.image m) = pN N S) (b : ∀ S, F (S.image m) = F S) (U : Finset Site) :=
    ((hasSum_iso m).2 (hasSum_glue hN h0 (U.image m))).unique ((hasSum_glue hN h0 U).congr_fun fun S => by
      --> m : lat ≃g lat;  a : ∀ (S : Finset Site), pN N (image (⇑m) S) = pN N S
      --> b : ∀ (S : Finset Site), F (image (⇑m) S) = F S;  U S : Finset Site
      --> ⊢ (ind ¬Disjoint (image (⇑m) S) (image (⇑m) U)) * pN N (image (⇑m) S) * F (image (⇑m) U ∪ image (⇑m) S) = (ind ¬Disjoint S U) * pN N S * F (U ∪ S)
      rw [← image_union, a, b, disjoint_image m.injective])
  --> k : ∀ (m : lat ≃g lat), (∀ (S : Finset Site), pN N (image (⇑m) S) = pN N S) → (∀ (S : Finset Site), F (image (⇑m) S) = F S) → ∀ (U : Finset Site), Bethe.glue N F (image (⇑m) U) = Bethe.glue N F U
  exact ⟨fun t => k (shiftIso t) (invar_pN.shift t) (h.shift t), fun σ => k _ (invar_pN.perm σ) (h.perm σ)⟩

#pace Bethe.Invar.glue
theorem pile_nonneg : ∀ k U, 0 ≤ pile N cov k U
  | 0, _ => pow_nonneg (by norm_num) _
  | k + 1, U => add_nonneg (ind_nonneg _) (glue_nonneg (pile_nonneg k) U)

#pace Bethe.pile_nonneg
theorem Invar.pile (hc : Invar cov) (hN : N ⊆ boxes L) : ∀ k, Invar (pile N cov k)
  | 0 => invar_card.map _
  | k + 1 => hc.map₂ ((hc.pile hN k).glue hN (pile_nonneg k)) fun a b => ind (¬a) + b

#pace Bethe.Invar.pile
def heapsAt (N : Finset (Fin 3 → ℕ)) (cov : Finset Site → Prop) (k : ℕ) : ℝ := total N (glue N (pile N cov k)) / 2

/-- Gluings of at least two pieces with boxes in `N` whose union is not covered. -/
def heaps (N : Finset (Fin 3 → ℕ)) (cov : Finset Site → Prop) : ℝ := ⨅ k, heapsAt N cov k

theorem total_nonneg (h0 : ∀ S, 0 ≤ F S) : 0 ≤ total N F :=
  sum_nonneg fun _ _ => mul_nonneg (by simp) (sum_nonneg fun _ _ => mul_nonneg (wB_nonneg _) (h0 _))
#pace Bethe.total_nonneg
theorem heapsAt_nonneg (k : ℕ) : 0 ≤ heapsAt N cov k :=
  div_nonneg (total_nonneg (glue_nonneg (pile_nonneg k))) zero_le_two
#pace Bethe.heapsAt_nonneg
theorem heaps_le (k : ℕ) : heaps N cov ≤ heapsAt N cov k := ciInf_le ⟨0, Set.forall_mem_range.2 heapsAt_nonneg⟩ k

#pace Bethe.heaps_le
theorem dob_pN (hD : ∑ n ∈ boxes L, (∏ i, n i : ℝ) * total {n} (fun S => 1.001 ^ #S) ≤ 0.001) :
    Dob 1.001 (pN (boxes L)) := by
  refine ⟨by norm_num, pN_nonneg, fun A v => ?_⟩
  --> A : Finset Site;  v : Site  ⊢ ∑ S ∈ A.powerset with v ∈ S, pN (boxes L) S * 1.001 ^ #S ≤ 1.001 - 1
  refine le_trans (sum_le_sum (by simp +contextual)) ((sum_le_hasSum _ (fun S _ => mul_nonneg
    (mul_nonneg (ind_nonneg _) (pN_nonneg S)) (by positivity)) (hasSum_glue (F := (1.001 ^ #·)) (L := L) Subset.rfl
      (fun _ => by positivity) {v})).trans
    (le_trans (sum_le_sum fun n _ => ?_) (hD.trans (by norm_num))))
  --> n : Fin 3 → ℕ;  x✝ : n ∈ boxes L
  --> ⊢ ∑ j ∈ range (mult n), ∑ G ∈ polys n, wB G * (fun S => ∑ t ∈ {v} - S, (fun x => 1.001 ^ #x) ({v} ∪ (t +ᵥ S))) (turn (perm6 j) (verts G)) ≤ (∏ i, ↑(n i)) * total {n} fun S => 1.001 ^ #S
  have (S : Finset Site) : ∑ t ∈ {v} - S, (1.001 : ℝ) ^ #({v} ∪ (t +ᵥ S)) = 1.001 ^ #S * #S := by
    rw [singleton_sub, sum_image sub_right_injective.injOn]; /-> ⊢ ∑ x ∈ S, 1.001 ^ #({v} ∪ ((v - x) +ᵥ S)) = 1.001 ^ #S * ↑(#S) -/ simp +contextual [mem_shift, mul_comm]
  simp only [this, sum_const, card_turn, total, sum_singleton, card_range, nsmul_eq_mul, mul_sum]
  --> ⊢ ∑ i ∈ polys n, ↑(mult n) * (wB i * (1.001 ^ #(verts i) * ↑(#(verts i)))) ≤ ∑ i ∈ polys n, (∏ i, ↑(n i)) * (↑(mult n) * (wB i * 1.001 ^ #(verts i)))
  refine sum_le_sum fun G hG => ?_
  --> G : Finset Bond;  hG : G ∈ polys n
  --> ⊢ ↑(mult n) * (wB G * (1.001 ^ #(verts G) * ↑(#(verts G)))) ≤ (∏ i, ↑(n i)) * (↑(mult n) * (wB G * 1.001 ^ #(verts G)))
  have := wB_nonneg G
  --> this : 0 ≤ wB G
  nth_grw 2 [card_le_card (subset_bonds.1 (mem_polys.1 hG).1)]
  --> ⊢ ↑(mult n) * (wB G * (1.001 ^ #(verts G) * ↑(#(brick n)))) ≤ …
  rw [card_brick]; push_cast; /-> ⊢ ↑(mult n) * (wB G * (1.001 ^ #(verts G) * ∏ i, ↑(n i))) ≤ … -/ linarith

#pace Bethe.dob_pN
theorem glues_glue (hN : N ⊆ boxes L) (h0 : ∀ S, 0 ≤ F S) : Glues (pN N) F (glue N F) :=
  ⟨h0, fun _ U => sum_le_hasSum _ (fun S _ => mul_nonneg (mul_nonneg (ind_nonneg _) (pN_nonneg S)) (h0 _))
    (hasSum_glue hN h0 U)⟩

#pace Bethe.glues_glue
theorem env_pile (hN : N ⊆ boxes L) (d : Dob 1.001 (pN N)) :
    ∀ k, Env (pN N) (fun B => ind ¬cov B) (pile N cov k)
  | 0 => d.env fun _ => ind_le_one _
  | k + 1 => fun q h0 h Λ U T hT => by
    --> ⊢ under Λ q (fun B => ind ¬cov B) T U ≤ pile N cov (k + 1) U
    grw [(env_pile hN d k).step d (glues_glue hN (pile_nonneg k)) (t := 1) (by simp) h0 (by simpa) hT, one_mul, pile]

#pace Bethe.env_pile
theorem sortBox_mem : sortBox (dims S) ∈ boxes L ↔ ∀ i, span S i < L := by
  rw [boxes, mem_filter, and_iff_left ⟨sortBox_anti (by decide), sortBox_anti (by decide)⟩, Fintype.mem_piFinset]
  --> ⊢ (∀ (a : Fin 3), sortBox (dims S) a ∈ Icc 1 L) ↔ ∀ (i : Fin 3), span S i < L
  exact (Equiv.forall_congr_right (q := (dims S · ∈ Icc 1 L)) _).trans (by simp [dims])

#pace Bethe.sortBox_mem
theorem span_mono {B : Finset Site} (h : S ⊆ B) (i : Fin 3) : span S i ≤ span B i := by
  obtain rfl | n := S.eq_empty_or_nonempty
  --> h : ∅ ⊆ B  ⊢ span ∅ i ≤ span B i
  · simp [span, lo, hi]
  --> n : S.Nonempty
  · exact Int.toNat_le_toNat (sub_le_sub ((hi_le n).2 fun _ m => le_hi (h m) i) ((le_lo n).2 fun _ m => lo_le (h m) i))

#pace Bethe.span_mono
/-- The lower side. -/
theorem free_le (hα : IsAnchor α) (hc : Invar cov) (hP : HasSum (fun B => α B * phiB B * ind (cov B)) P)
    (hN : N ⊆ boxes L) (hD : ∑ n ∈ boxes L, (∏ i, n i : ℝ) * total {n} (fun S => 1.001 ^ #S) ≤ 0.001) :
    free ≤ f0 + P + total N (fun S => ind ¬cov S) + heaps N cov + total (boxes L \ N) (fun S => 1.001 ^ #S)
      + ∑' B, α B * phiB B * ind (∃ i, L ≤ span B i) := by
  have a0 (B) := mul_nonneg (hα.nonneg B) (phiB_nonneg B)
  --> a0 : ∀ (B : Finset Site), 0 ≤ α B * phiB B
  have s (Q : Finset Site → Prop) := ((hasSum_phiB hα).summable.of_nonneg_of_le
    (fun B => mul_nonneg (a0 B) (ind_nonneg (Q B))) fun B => mul_le_of_le_one_right (a0 B) (ind_le_one _)).hasSum
  --> s : ∀ (Q : Finset Site → Prop), HasSum (fun B => α B * phiB B * ind (Q B)) (∑' (b : Finset Site), α b * phiB b * ind (Q b))
  have near := s fun B => ¬cov B ∧ ¬∃ i, L ≤ span B i
  --> near : HasSum (fun B => α B * phiB B * ind (¬cov B ∧ ¬∃ i, L ≤ span B i)) (∑' (b : Finset Site), α b * phiB b * ind (¬cov b ∧ ¬∃ i, L ≤ span b i))
  generalize ∑' B, α B * phiB B * ind (_ ∧ _) = X at near
  --> X : ℝ;  near : HasSum (fun B => α B * phiB B * ind (¬cov B ∧ ¬∃ i, L ≤ span B i)) X
  have := hasSum_le (fun B => by
    --> B : Finset Site
    --> ⊢ α B * phiB B ≤ α B * phiB B * ind (cov B) + α B * phiB B * ind (¬cov B ∧ ¬∃ i, L ≤ span B i) + …
    generalize (∃ i, L ≤ span B i) = Q
    --> Q : Prop
    --> ⊢ α B * phiB B ≤ α B * phiB B * ind (cov B) + α B * phiB B * ind (¬cov B ∧ ¬Q) + α B * phiB B * ind Q
    by_cases a : cov B <;> by_cases b : Q <;> simp [a, b, a0]) (hasSum_phiB hα)
    ((hP.add near).add (s fun B => ∃ i, L ≤ span B i))
  --> this : free - f0 ≤ P + X + ∑' (b : Finset Site), α b * phiB b * ind (∃ i, L ≤ span b i)
  suffices X - total N (fun S => ind ¬cov S) - total (boxes L \ N) (fun S => 1.001 ^ #S) ≤ heaps N cov by linarith
  refine le_ciInf fun k => ?_
  --> k : ℕ
  --> ⊢ ((X - total N fun S => ind ¬cov S) - total (boxes L \ N) fun S => 1.001 ^ #S) ≤ heapsAt N cov k
  have t {N F} (hN : N ⊆ boxes L) (h : Invar F) (h0 : ∀ S, 0 ≤ F S) :=
    (hasSum_iff_tendsto hα (fun S => mul_nonneg (pN_nonneg S) (h0 S)) (by simp) (invar_pN.map₂ h _).shift).1
      (hasSum_total hα hN h h0)
  --> t : ∀ {N : Finset (Fin 3 → ℕ)} {F : Finset Site → ℝ}, N ⊆ boxes L → Invar F → (∀ (S : Finset Site), 0 ≤ F S) → Filter.Tendsto (fun L => (∑ B ∈ (cube L).powerset, pN N B * F B) / ↑L ^ 3) Filter.atTop (nhds (total N F))
  simp only [mul_assoc] at near
  --> near : HasSum (fun B => α B * (phiB B * ind (¬cov B ∧ ¬∃ i, L ≤ span B i))) X
  rw [hasSum_iff_tendsto hα (fun B => mul_nonneg (phiB_nonneg B) (ind_nonneg _)) (by simp) (by simp [hc.shift])] at near
  --> near : Filter.Tendsto (fun L_1 => (∑ B ∈ (cube L_1).powerset, phiB B * ind (¬cov B ∧ ¬∃ i, L ≤ span B i)) / ↑L_1 ^ 3) Filter.atTop (nhds X)
  refine le_of_tendsto_of_tendsto' ((near.sub (t hN (hc.map (ind ¬·)) fun _ => ind_nonneg _)).sub
    (t sdiff_subset (invar_card.map _) fun _ => by positivity)) ((t hN
      ((hc.pile hN k).glue hN (pile_nonneg k)) (glue_nonneg (pile_nonneg k))).div_const 2) fun l => ?_
  --> l : ℕ
  --> ⊢ (∑ B ∈ (cube l).powerset, phiB B * ind (¬cov B ∧ ¬∃ i, L ≤ span B i)) / ↑l ^ 3 - (∑ B ∈ (cube l).powerset, pN N B * ind ¬cov B) / ↑l ^ 3 - (∑ B ∈ (cube l).powerset, pN (boxes L \ N) B * 1.001 ^ #B) / ↑l ^ 3 ≤ (∑ B ∈ (cube l).powerset, pN N B * glue N (pile N cov k) B) / ↑l ^ 3 / 2
  rw [← sub_div, ← sub_div, div_right_comm]
  --> ⊢ ((∑ B ∈ (cube l).powerset, … - ∑ B ∈ (cube l).powerset, pN N B * ind ¬cov B) - ∑ B ∈ (cube l).powerset, pN (boxes L \ N) B * 1.001 ^ #B) / ↑l ^ 3 ≤ … / 2 / ↑l ^ 3
  gcongr ?_ / _
  --> ⊢ (∑ B ∈ (cube l).powerset, phiB B * ind (¬cov B ∧ ¬∃ i, L ≤ span B i) - ∑ B ∈ (cube l).powerset, pN N B * ind ¬cov B) - ∑ B ∈ (cube l).powerset, pN (boxes L \ N) B * 1.001 ^ #B ≤ (∑ B ∈ (cube l).powerset, pN N B * glue N (pile N cov k) B) / 2
  have e : pN N + pN (boxes L \ N) = pN (boxes L) := by
    ext S; simp only [Pi.add_apply, pN, ind_eq_ite]; clear * - hN; /-> S : Finset Site  ⊢ (if sortBox (dims S) ∈ N then 1 else 0) * pB S + (if sortBox (dims S) ∈ boxes L \ N then 1 else 0) * pB S = (if sortBox (dims S) ∈ boxes L then 1 else 0) * pB S -/ grind
  have d := e ▸ dob_pN hD
  --> d : Dob 1.001 (pN N + pN (boxes L \ N))
  rw [sub_sub, sub_le_iff_le_add]
  --> ⊢ … ≤ … + ((∑ B ∈ (cube l).powerset, pN N B * ind ¬cov B) + ∑ B ∈ (cube l).powerset, pN (boxes L \ N) B * 1.001 ^ #B)
  refine le_trans (sum_le_sum fun B _ => ?_) (((env_pile (cov := cov) hN (d.anti pN_nonneg (by simp [pN_nonneg])) k).test_le d
    (glues_glue hN (pile_nonneg k)) (fun _ => ind_le_one _) pN_nonneg pN_nonneg pN_empty pN_empty (cube l)).trans_eq ?_)
  --> B : Finset Site;  x✝ : B ∈ (cube l).powerset
  --> ⊢ … ≤ mob (fun A => -Real.log (gas (pN N + pN (boxes L \ N)) A)) B * (fun B => ind ¬cov B) B
  · by_cases b : ∃ i, L ≤ span B i
    --> b : ∃ i, L ≤ span B i
    · simpa [b] using mul_nonneg (d.shearer.mpos_log B B Subset.rfl) (ind_nonneg _)
    --> b : ¬∃ i, L ≤ span B i
    rw [and_iff_left b, phiB, mob_congr fun A hA => ?_]
    --> A : Finset Site;  hA : A ⊆ B  ⊢ nlZB A = -Real.log (gas (pN N + pN (boxes L \ N)) A)
    rw [e, nlZB, eq_gas shearerB, gas_congr fun S hS => ?_]
    --> S : Finset Site;  hS : S ⊆ A  ⊢ pB S = pN (boxes L) S
    rw [pN, ind_pos (sortBox_mem.2 fun i => (span_mono (hS.trans hA) i).trans_lt (not_le.1 fun h => b ⟨i, h⟩)), one_mul]
  --> ⊢ ∑ S ∈ (cube l).powerset, (pN N S * ((ind ¬cov S) + glue N (pile N cov k) S / 2) + pN (boxes L \ N) S * 1.001 ^ #S) = …
  · simp only [mul_add, sum_add_distrib, sum_div, mul_div_assoc]; /-> ⊢ (∑ x ∈ (cube l).powerset, pN N x * ind ¬cov x) + ∑ x ∈ (cube l).powerset, pN N x * (glue N (pile N cov k) x / 2) + ∑ x ∈ (cube l).powerset, pN (boxes L \ N) x * 1.001 ^ #x = ∑ x ∈ (cube l).powerset, pN N x * (glue N (pile N cov k) x / 2) + … -/ ring

#pace Bethe.free_le
end
end Bethe

end

section -- Bethe.Main


/-! The whole package. See README.md. -/

end

section -- Cut.Main




/-! The weight of the clusters with a side longer than `L`. -/
namespace Cut
open Finset Base Problem Bethe

variable {α : Finset Site → ℝ} {n L : ℕ}

theorem summable_ind (hα : IsAnchor α) (P : Finset Site → Prop) : Summable fun B => α B * phiB B * ind (P B) :=
  ((hasSum_phiB hα).summable.indicator {B | P B}).congr fun B => by by_cases h : P B <;> simp [h]

#pace Cut.summable_ind
theorem axis_le (C : Contracts) (hα : IsAnchor α) (n1 : 1 ≤ n) (hn : n ≤ 1000) (σ : Equiv.Perm (Fin 3)) :
    ∑' B, α B * phiB B * ind (n + 2 ≤ span B (σ 0)) ≤ 2 * eps n := by
  have s := (hasSum_phiB hα).sub (summable_ind hα fun B => n + 2 ≤ span B (σ 0)).hasSum
  --> s : HasSum (fun b => α b * phiB b - α b * phiB b * ind (n + 2 ≤ span b (σ 0))) (free - f0 - ∑' (b : Finset Site), α b * phiB b * ind (n + 2 ≤ span b (σ 0)))
  generalize ∑' B, α B * phiB B * ind (n + 2 ≤ span B (σ 0)) = t at s
  --> t : ℝ;  s : HasSum (fun b => α b * phiB b - α b * phiB b * ind (n + 2 ≤ span b (σ 0))) (free - f0 - t)
  --> ⊢ t ≤ 2 * eps n
  have vol (m : Fin 3 → ℕ) : HasSum (fun B => α B * phiB B * (∏ i, (m i - span B (σ i)) : ℕ)) (nlZB (brick m)) := by
    rw [show brick m = (brick (m ∘ σ.symm)).image (symIso σ 1) from ext ((symIso σ 1).surjective.forall.2 fun x => by
      --> x : Site
      --> ⊢ (symIso σ 1) x ∈ brick m ↔ (symIso σ 1) x ∈ image (⇑(symIso σ 1)) (brick (m ∘ ⇑(Equiv.symm σ)))
      rw [(symIso σ 1).injective.mem_finset_image, mem_brick, mem_brick, σ.forall_congr_left]; simp), nlZB_iso]
    --> ⊢ HasSum (fun B => α B * phiB B * ↑(∏ i, (m i - span B (σ i)))) (nlZB (brick (m ∘ ⇑(Equiv.symm σ))))
    refine (hasSum_nlZB hα _).congr_fun fun B => ?_
    --> B : Finset Site
    --> ⊢ α B * phiB B * ↑(∏ i, (m i - span B (σ i))) = α B * (↑(#(fits B (brick (m ∘ ⇑(Equiv.symm σ))))) * phiB B)
    obtain rfl | n := B.eq_empty_or_nonempty
    --> ⊢ α ∅ * phiB ∅ * ↑(∏ i, (m i - span ∅ (σ i))) = α ∅ * (↑(#(fits ∅ (brick (m ∘ ⇑(Equiv.symm σ))))) * phiB ∅)
    · simp
    --> n1 : 1 ≤ n✝;  hn : n✝ ≤ 1000
    --> s : HasSum (fun b => α b * phiB b - α b * phiB b * ind (n✝ + 2 ≤ span b (σ 0))) (free - f0 - t)
    --> n : B.Nonempty
    rw [card_fits_brick n, mul_assoc, mul_comm (phiB B), ← σ.symm.prod_comp]; /-> ⊢ α B * (↑(∏ i, (m ((Equiv.symm σ) i) - span B (σ ((Equiv.symm σ) i)))) * phiB B) = α B * (↑(∏ i, ((m ∘ ⇑(Equiv.symm σ)) i - span B i)) * phiB B) -/ simp
  suffices free ≤ f0 + (free - f0 - t) + 2 * eps n by linarith
  refine C.free_le n1 hn fun W => hasSum_le (fun B => ?_) ((vol _).sub (vol _)) (s.mul_left _)
  --> W : ℕ;  B : Finset Site
  --> ⊢ α B * phiB B * ↑(∏ i, (![n + 2, W, W] i - span B (σ i))) - α B * phiB B * ↑(∏ i, (![n + 1, W, W] i - span B (σ i))) ≤ ↑W ^ 2 * (α B * phiB B - α B * phiB B * ind (n + 2 ≤ span B (σ 0)))
  rw [← mul_sub, ← mul_one_sub, mul_left_comm]
  --> ⊢ α B * phiB B * (… - …) ≤ α B * phiB B * (↑W ^ 2 * (1 - ind (n + 2 ≤ span B (σ 0))))
  refine mul_le_mul_of_nonneg_left ?_ (mul_nonneg (hα.nonneg B) (phiB_nonneg B))
  --> ⊢ … - … ≤ ↑W ^ 2 * (1 - ind (n + 2 ≤ span B (σ 0)))
  rw [ind_eq_ite]
  --> ⊢ … ≤ ↑W ^ 2 * (1 - if n + 2 ≤ span B (σ 0) then 1 else 0)
  split_ifs with h
  --> h : n + 2 ≤ span B (σ 0)
  --> ⊢ ↑(∏ i, (![n + 2, W, W] i - span B (σ i))) - ↑(∏ i, (![n + 1, W, W] i - span B (σ i))) ≤ ↑W ^ 2 * (1 - 1)
  · simp [Fin.prod_univ_three, h, Nat.le_of_succ_le h]
  --> h : ¬n + 2 ≤ span B (σ 0)
  --> ⊢ ↑(∏ i, (![n + 2, W, W] i - span B (σ i))) - ↑(∏ i, (![n + 1, W, W] i - span B (σ i))) ≤ ↑W ^ 2 * (1 - 0)
  simp only [Fin.prod_univ_three, Matrix.cons_val, show n + 2 - span B (σ 0) = n + 1 - span B (σ 0) + 1 by omega]
  --> ⊢ ↑((n + 1 - span B (σ 0) + 1) * (W - span B (σ 1)) * (W - span B (σ 2))) - ↑((n + 1 - span B (σ 0)) * (W - span B (σ 1)) * (W - span B (σ 2))) ≤ ↑W ^ 2 * (1 - 0)
  simp [add_mul, sq]
  --> ⊢ ↑(W - span B (σ 1)) * ↑(W - span B (σ 2)) ≤ ↑W * ↑W
  gcongr <;> omega

#pace Cut.axis_le
theorem tail_le_eps (F : Cut.Num.facts) (hα : IsAnchor α) (n1 : 1 ≤ n) (hn : n ≤ 1000) (hL : n + 2 ≤ L) :
    ∑' B, α B * phiB B * ind (∃ i, L ≤ span B i) ≤ 6 * eps n := by
  refine (hasSum_le (fun B => ?_) (summable_ind hα _).hasSum (hasSum_sum (s := univ) fun i _ =>
    (summable_ind hα fun B => n + 2 ≤ span B (Equiv.swap 0 i 0)).hasSum)).trans
    ((sum_le_sum fun i _ => axis_le (contracts F) hα n1 hn _).trans (by simp; /-> ⊢ 3 * (2 * eps n) ≤ 6 * eps n -/ linarith))
  --> B : Finset Site
  --> ⊢ α B * phiB B * ind (∃ i, L ≤ span B i) ≤ ∑ i, α B * phiB B * ind (n + 2 ≤ span B ((Equiv.swap 0 i) 0))
  rw [← mul_sum]
  --> ⊢ α B * phiB B * ind (∃ i, L ≤ span B i) ≤ α B * phiB B * ∑ i, ind (n + 2 ≤ span B ((Equiv.swap 0 i) 0))
  exact mul_le_mul_of_nonneg_left ((ind_mono fun ⟨i, h⟩ => ⟨i, by simpa using hL.trans h⟩).trans (ind_exists_le _ _))
    (mul_nonneg (hα.nonneg B) (phiB_nonneg B))

#pace Cut.tail_le_eps
theorem tail_le (F : Cut.Num.facts) (hα : IsAnchor α) (hL : 26 ≤ L) :
    ∑' B, α B * phiB B * ind (∃ i, L ≤ span B i) ≤ 6.6e-22 :=
  (tail_le_eps (n := 24) F hα (by omega) (by omega) hL).trans (by norm_num [eps])

#pace Cut.tail_le
end Cut

end

section -- Large.Pick



/-! Weighted choices, binary digits, and the windows `lg_ab`. -/
namespace Large
open Finset Base Chance Numerics
noncomputable section
variable {S T : Set (ℕ ⊕ ℕ)} {P Q : Draw → Prop} {x m n k j : ℕ} {f : ℕ → ℕ}

def prob (P : Draw → Prop) : ℝ := mean fun d => ind (P d)

theorem prob_nonneg (P : Draw → Prop) : 0 ≤ prob P := mean_nonneg fun _ => ind_nonneg _
#pace Large.prob_nonneg
theorem prob_and (p : Uses S P) (q : Uses T Q) (h : Disjoint S T) : prob (fun d => P d ∧ Q d) = prob P * prob Q := by
  simp only [prob, ind_and]; /-> ⊢ (mean fun d => ind (P d) * ind (Q d)) = (mean fun d => ind (P d)) * mean fun d => ind (Q d) -/ exact mean_mul (p.map ind) (q.map ind) h

#pace Large.prob_and
theorem _root_.Base.Uses.determines {α β : Type*} {f : Draw → α} {g : Draw → β} (u : Uses S f) (h : g.FactorsThrough f) :
    Uses S g := by
  simpa only [h.extend_apply] using u.map (f.extend g fun _ => g 0)

#pace Base.Uses.determines
theorem uses_rand (h : .inl j ∈ S) : ∀ n, Uses S (randint · j n)
  | 0 => by simpa [randint] using Uses.const 0
  | n + 1 => .randint n.succ_pos h

#pace Large.uses_rand
theorem pick_prob (pick : ℕ → ℕ → ℕ) {N : ℕ} (hN : ∑ k ∈ range n, f k < N) (hk : k < n) (u : Uses S P)
    (e : ∀ k r, pick (k + 1) r = if r < f k then k + 1 else pick k (r - f k))
    (h : ∀ d, pick n (randint d j N) = k + 1 → P d) : f k ≤ prob P * N := by
  obtain ⟨a, l, s⟩ : ∃ a, a + f k ≤ ∑ k ∈ range n, f k ∧ ∀ r ∈ Ico a (a + f k), pick n r = k + 1 := by
    clear * - e hk
    simp only [mem_Ico]
    --> ⊢ ∃ a, a + f k ≤ ∑ k ∈ range n, f k ∧ ∀ (r : ℕ), a ≤ r ∧ r < a + f k → pick n r = k + 1
    induction n, hk using Nat.le_induction with
    --> ⊢ ∃ a, a + f k ≤ ∑ k ∈ range k.succ, f k ∧ ∀ (r : ℕ), a ≤ r ∧ r < a + f k → pick k.succ r = k + 1
    | base => exact ⟨0, by simp [sum_range_succ], by simp +contextual [e]⟩
    | succ n _ ih =>
      --> hmn✝ : k.succ ≤ n
      --> ih : ∃ a, a + f k ≤ ∑ k ∈ range n, f k ∧ ∀ (r : ℕ), a ≤ r ∧ r < a + f k → pick n r = k + 1
      --> ⊢ ∃ a, a + f k ≤ ∑ k ∈ range (n + 1), f k ∧ ∀ (r : ℕ), a ≤ r ∧ r < a + f k → pick (n + 1) r = k + 1
      obtain ⟨a, l, s⟩ := ih
      --> a : ℕ;  l : a + f k ≤ ∑ k ∈ range n, f k;  s : ∀ (r : ℕ), a ≤ r ∧ r < a + f k → pick n r = k + 1
      exact ⟨a + f n, by rw [sum_range_succ]; omega, fun r hr => by rw [e, if_neg, s] <;> omega⟩
  have p : 0 < N := by omega
  grw [prob, ← mean_mono ((uses_rand (Set.mem_univ _) N).map fun r => ind (r ∈ Ico a (a + f k))) (u.map ind)
    fun d => ind_mono fun m => h d (s _ m), mean_randint p j fun r => ind (r ∈ Ico a (a + f k))]
  --> ⊢ ↑(f k) ≤ (∑ k_1 ∈ range N, ind (k_1 ∈ Ico a (a + f k))) / ↑N * ↑N
  simp only [ind_eq_ite, sum_ite_mem, range_eq_Ico, inter_eq_right.2 (Ico_subset_Ico a.zero_le (l.trans hN.le))]
  --> ⊢ ↑(f k) ≤ (∑ x ∈ Ico a (a + f k), 1) / ↑N * ↑N
  simp [p.ne']

#pace Large.pick_prob
theorem telescope {a p : ℕ → ℝ} (U : ℕ → ℝ) (ha : ∀ k, 0 ≤ a k) (hp : ∀ k, 0 ≤ p k)
    (h : ∀ k < n, a k * U (k + 1) ≤ p k * U k) : (∏ k ∈ range n, a k) * U n ≤ (∏ k ∈ range n, p k) * U 0 := by
  induction n with
  --> h : ∀ k < 0, a k * U (k + 1) ≤ p k * U k  ⊢ (∏ k ∈ range 0, a k) * U 0 ≤ (∏ k ∈ range 0, p k) * U 0
  | zero => rfl
  | succ n ih =>
    --> ih : (∀ k < n, a k * U (k + 1) ≤ p k * U k) → (∏ k ∈ range n, a k) * U n ≤ (∏ k ∈ range n, p k) * U 0
    --> h : ∀ k < n + 1, a k * U (k + 1) ≤ p k * U k
    --> ⊢ (∏ k ∈ range (n + 1), a k) * U (n + 1) ≤ (∏ k ∈ range (n + 1), p k) * U 0
    have := prod_nonneg (s := range n) fun k _ => ha k
    --> this : 0 ≤ ∏ i ∈ range n, a i
    have := hp n
    --> this : 0 ≤ p n
    simp only [prod_range_succ, Nat.forall_lt_succ_right] at h ⊢
    --> h : (∀ m < n, a m * U (m + 1) ≤ p m * U m) ∧ a n * U (n + 1) ≤ p n * U n
    --> ⊢ (∏ k ∈ range n, a k) * a n * U (n + 1) ≤ (∏ k ∈ range n, p k) * p n * U 0
    linear_combination p n * ih h.1 + (∏ k ∈ range n, a k) * h.2

#pace Large.telescope
def digit (x k : ℕ) : ℕ := x / 2 ^ k % 2
def binary (f : ℕ → ℕ) (n : ℕ) : ℕ := ∑ k ∈ range n, f k * 2 ^ k

theorem field (h : x < m) (n : ℕ) : (x + m * n) % m = x ∧ (x + m * n) / m = n :=
  ((Nat.div_mod_unique h.pos).2 ⟨rfl, h⟩).symm
#pace Large.field
theorem digit_zero : digit x 0 = x % 2 := by simp [digit]
#pace Large.digit_zero
theorem digit_succ : digit x (k + 1) = digit (x / 2) k := by simp [digit, Nat.div_div_eq_div_mul, pow_succ']
#pace Large.digit_succ
@[simp] theorem binary_zero : binary f 0 = 0 := rfl
#pace Large.binary_zero
theorem binary_succ : binary f (n + 1) = 2 * binary (fun k => f (k + 1)) n + f 0 := by
  simp [binary, sum_range_succ', mul_sum, pow_succ', mul_left_comm]
#pace Large.binary_succ
theorem binary_eq_zero : binary f n = 0 ↔ ∀ k < n, f k = 0 := by simp [binary]

#pace Large.binary_eq_zero
theorem binary_lt (h : ∀ k, f k < 2) (n : ℕ) : binary f n < 2 ^ n := by
  induction n generalizing f with
  --> ⊢ binary f 0 < 2 ^ 0
  | zero => simp
  --> ih : ∀ {f : ℕ → ℕ}, (∀ (k : ℕ), f k < 2) → binary f n < 2 ^ n  ⊢ binary f (n + 1) < 2 ^ (n + 1)
  | succ n ih => have := ih fun k => h (k + 1); have := h 0; rw [binary_succ]; /-> this✝ : binary (fun k => f (k + 1)) n < 2 ^ n;  this : f 0 < 2  ⊢ 2 * binary (fun k => f (k + 1)) n + f 0 < 2 ^ (n + 1) -/ omega

#pace Large.binary_lt
theorem digit_binary (h : ∀ k, f k < 2) (z : ∀ k ≥ n, f k = 0) (k : ℕ) : digit (binary f n) k = f k := by
  induction n generalizing f k with
  --> z : ∀ k ≥ 0, f k = 0  ⊢ digit (binary f 0) k = f k
  | zero => simp [digit, z]
  | succ n ih =>
    --> ih : ∀ {f : ℕ → ℕ}, (∀ (k : ℕ), f k < 2) → (∀ k ≥ n, f k = 0) → ∀ (k : ℕ), digit (binary f n) k = f k
    --> z : ∀ k ≥ n + 1, f k = 0  ⊢ digit (binary f (n + 1)) k = f k
    obtain _ | k := k
    --> ⊢ digit (binary f (n + 1)) 0 = f 0
    · rw [digit_zero, binary_succ, Nat.mul_add_mod, Nat.mod_eq_of_lt (h 0)]
    --> ⊢ digit (binary f (n + 1)) (k + 1) = f (k + 1)
    · rw [digit_succ, binary_succ, Nat.mul_add_div two_pos, Nat.div_eq_of_lt (h 0)]
      --> ⊢ digit (binary (fun k => f (k + 1)) n + 0) k = f (k + 1)
      exact ih (fun _ => h _) (fun _ l => z _ (Nat.succ_le_succ l)) k

#pace Large.digit_binary
theorem ab_eq : lg_ab x m = if x < m then x else m + x % m := by
  unfold lg_ab; /-> ⊢ (if x < 2 * m then x else m + x % m) = if x < m then x else m + x % m -/ split_ifs <;> first | omega | rw [Nat.mod_eq_sub_mod, Nat.mod_eq_of_lt] <;> omega
#pace Large.ab_eq
theorem ab_le (x m : ℕ) : lg_ab x m ≤ x := by
  rw [ab_eq]; split_ifs; rfl; /-> h✝ : ¬x < m  ⊢ m + x % m ≤ x -/ grw [Nat.mod_eq_sub_mod, Nat.mod_le] <;> omega
#pace Large.ab_le
theorem ab_lt (x m : ℕ) (h : 0 < m := by decide) : lg_ab x m < 2 * m := by
  have := x.mod_lt h; unfold lg_ab; /-> this : x % m < m  ⊢ (if x < 2 * m then x else m + x % m) < 2 * m -/ split_ifs <;> omega
#pace Large.ab_lt
@[simp] theorem ab_zero : lg_ab 0 m = 0 := Nat.le_zero.1 (ab_le 0 m)
#pace Large.ab_zero
@[simp] theorem ab_one : lg_ab x 1 = 0 ↔ x = 0 := by cases x <;> simp [ab_eq]
#pace Large.ab_one
theorem ab_lt_min (h : 0 < m) (l : x < n) : lg_ab x m < min (2 * m) n := lt_min (ab_lt x m h) ((ab_le x m).trans_lt l)
#pace Large.ab_lt_min
theorem ab_half (m x : ℕ) : lg_ab x (2 * m) / 2 = lg_ab (x / 2) m := by
  simp [ab_eq, Nat.div_lt_iff_lt_mul, mul_comm m, apply_ite (· / 2), Nat.mul_add_div, Nat.mod_mul_right_div_self]
#pace Large.ab_half
theorem ab_mod (m x : ℕ) : lg_ab x (2 * m) % 2 = x % 2 := by simp [ab_eq, apply_ite (· % 2)]
#pace Large.ab_mod
theorem ab_add : lg_ab (lg_ab x m + n) m = lg_ab (x + n) m := by
  rw [@ab_eq x]; split_ifs; /-> h✝ : x < m  ⊢ lg_ab (x + n) m = lg_ab (x + n) m -/ rfl
  --> h✝ : ¬x < m  ⊢ lg_ab (m + x % m + n) m = lg_ab (x + n) m
  rw [ab_eq, ab_eq, if_neg (by omega), if_neg (by omega)]; /-> ⊢ m + (m + x % m + n) % m = m + (x + n) % m -/ simp [add_assoc]
#pace Large.ab_add
theorem ab_ab (m x : ℕ) : lg_ab (lg_ab x (2 * m)) m = lg_ab x m := by
  rw [@ab_eq x]; /-> ⊢ lg_ab (if x < 2 * m then x else 2 * m + x % (2 * m)) m = lg_ab x m -/ split_ifs with h <;> simp [lg_ab, h]

#pace Large.ab_ab
end
end Large

end

section -- Large.Col



/-! Level 1: the chance that a column gets the bonds `E`, `N`, `Z`, given those that enter it, `W` and `S`. -/
namespace Large
open Finset Base Bethe Chance Numerics
noncomputable section
variable {p j b W S E N Z Z' T w s e n : ℕ} {d : Draw}

def colW (j W S E N Z : ℕ) : ℝ :=
  ∏ k ∈ range j, gbar (digit W k + digit S k + digit E k + digit N k + digit Z k + digit Z (k + 1))
def pattern (W S E N : ℕ) : ℕ := lg_pat (lg_ab W 1) (lg_ab S 1) (lg_ab E 1) (lg_ab N 1)

theorem colOpt_eq (E N Z : ℕ) : colOpt E N Z ≠ 128 ∧ colOpt E N Z / 16 = lg_ab E 4 ∧ colOpt E N Z / 2 % 8 = lg_ab N 4
    ∧ colOpt E N Z % 2 = Z / 2 % 2 := by
  have := ab_lt E 4; have := ab_lt N 4; unfold colOpt; /-> this✝ : lg_ab E 4 < 2 * 4;  this : lg_ab N 4 < 2 * 4  ⊢ 16 * lg_ab E 4 + 2 * lg_ab N 4 + Z / 2 % 2 ≠ 128 ∧ (16 * lg_ab E 4 + 2 * lg_ab N 4 + Z / 2 % 2) / 16 = lg_ab E 4 ∧ (16 * lg_ab E 4 + 2 * lg_ab N 4 + Z / 2 % 2) / 2 % 8 = lg_ab N 4 ∧ (16 * lg_ab E 4 + 2 * lg_ab N 4 + Z / 2 % 2) % 2 = Z / 2 % 2 -/ and_intros <;> omega

#pace Large.colOpt_eq
theorem Fills.col (h : Fills j p W S E N Z T d) (hj : j ≤ 27) (hE : E < 2 ^ j) (hN : N < 2 ^ j) :
    lg_col j d p W S (lg_ab E 2 * 4 + lg_ab N 2) (Z % 2) T = E + 1073741824 * N := by
  induction j generalizing W S E N Z T with
  --> h : Fills 0 p W S E N Z T d;  hj : 0 ≤ 27;  hE : E < 2 ^ 0;  hN : N < 2 ^ 0
  --> ⊢ lg_col 0 d p W S (lg_ab E 2 * 4 + lg_ab N 2) (Z % 2) T = E + 1073741824 * N
  | zero => rw [lg_col]; simp_all
  | succ j ih =>
    --> ih : ∀ {W S E N Z T : ℕ}, Fills j p W S E N Z T d → j ≤ 27 → E < 2 ^ j → N < 2 ^ j → lg_col j d p W S (lg_ab E 2 * 4 + lg_ab N 2) (Z % 2) T = E + 1073741824 * N
    --> h : Fills (j + 1) p W S E N Z T d;  hj : j + 1 ≤ 27;  hE : E < 2 ^ (j + 1);  hN : N < 2 ^ (j + 1)
    --> ⊢ lg_col (j + 1) d p W S (lg_ab E 2 * 4 + lg_ab N 2) (Z % 2) T = E + 1073741824 * N
    have := Nat.pow_le_pow_right two_pos hj
    --> this : 2 ^ (j + 1) ≤ 2 ^ 27
    rw [lg_col]
    simp only [j.succ_ne_zero, if_false, j.add_sub_cancel, h.1, colOpt_eq, ab_half 2, ab_mod 2]
    --> ⊢ min 1152921504606846976 (E % 2 + 1073741824 * (N % 2) + 2 * lg_col j d p (W / 2) (S / 2) (lg_ab (E / 2) 2 * 4 + lg_ab (N / 2) 2) (Z / 2 % 2) (lg_V j p (lg_ab (W / 2) 16) (lg_ab (S / 2) 16) (lg_ab (E / 2) 2) (lg_ab (N / 2) 2) (Z / 2 % 2))) = E + 1073741824 * N
    rw [← colV, ih h.2, min_eq_right] <;> omega

#pace Large.Fills.col
theorem Fills.unique (h : Fills j p W S E N Z T d) (k : Fills j p W S E N Z' T d) (l : Z < 2 ^ j) (l' : Z' < 2 ^ j)
    (e : Z % 2 = Z' % 2) : Z = Z' := by
  induction j generalizing W S E N Z Z' T with
  --> h : Fills 0 p W S E N Z T d;  k : Fills 0 p W S E N Z' T d;  l : Z < 2 ^ 0;  l' : Z' < 2 ^ 0
  | zero => omega
  | succ j ih =>
    --> ih : ∀ {W S E N Z Z' T : ℕ}, Fills j p W S E N Z T d → Fills j p W S E N Z' T d → Z < 2 ^ j → Z' < 2 ^ j → Z % 2 = Z' % 2 → Z = Z'
    --> h : Fills (j + 1) p W S E N Z T d;  k : Fills (j + 1) p W S E N Z' T d;  l : Z < 2 ^ (j + 1)
    --> l' : Z' < 2 ^ (j + 1)
    have a := congrArg (· % 2) ((e ▸ h.1).symm.trans k.1)
    --> a : colOpt E N Z % 2 = colOpt E N Z' % 2
    simp only [colOpt_eq] at a
    --> a : Z / 2 % 2 = Z' / 2 % 2
    rw [← Z.div_add_mod 2, e, ih (Z' := Z' / 2) h.2 (by rw [colV, a]; exact k.2) (by omega) (by omega) a, Z'.div_add_mod]

#pace Large.Fills.unique
theorem step_uses (j p W S c Z T : ℕ) : Uses {.inl j} (lg_step j · p W S c Z T) :=
  (uses_rand (Set.mem_singleton _) _).map fun r =>
    let k := lg_pick (lg_cnt c) r j p (lg_ab W 32) (lg_ab S 32) Z c; if k = 0 then 128 else lg_opt (c * 18 + (k - 1))

#pace Large.step_uses
theorem fills_uses : Uses (.inl '' Set.Iio j) (Fills j p W S E N Z T) := by
  induction j generalizing W S E N Z T with
  --> ⊢ Uses (Sum.inl '' Set.Iio 0) (Fills 0 p W S E N Z T)
  | zero => exact .const True
  --> ih : ∀ {W S E N Z T : ℕ}, Uses (Sum.inl '' Set.Iio j) (Fills j p W S E N Z T)
  --> ⊢ Uses (Sum.inl '' Set.Iio (j + 1)) (Fills (j + 1) p W S E N Z T)
  | succ j ih => exact (((step_uses ..).map (· = _)).mono (by simp)).map₂ (ih.mono (by gcongr; omega)) And

#pace Large.fills_uses
theorem colW_nonneg (j W S E N Z : ℕ) : 0 ≤ colW j W S E N Z := prod_nonneg fun _ _ => gbar_nonneg _
#pace Large.colW_nonneg
theorem pattern_lt (W S E N : ℕ) : pattern W S E N < 16 ∧ lg_rot (pattern W S E N) = pattern E N W S := by
  have := ab_lt W 1; have := ab_lt S 1; have := ab_lt E 1; have := ab_lt N 1; unfold pattern lg_pat lg_rot; /-> this✝² : lg_ab W 1 < 2 * 1;  this✝¹ : lg_ab S 1 < 2 * 1;  this✝ : lg_ab E 1 < 2 * 1;  this : lg_ab N 1 < 2 * 1  ⊢ lg_ab W 1 + 2 * lg_ab S 1 + 4 * lg_ab E 1 + 8 * lg_ab N 1 < 16 ∧ (lg_ab W 1 + 2 * lg_ab S 1 + 4 * lg_ab E 1 + 8 * lg_ab N 1) / 4 + (lg_ab W 1 + 2 * lg_ab S 1 + 4 * lg_ab E 1 + 8 * lg_ab N 1) % 4 * 4 = lg_ab E 1 + 2 * lg_ab N 1 + 4 * lg_ab W 1 + 8 * lg_ab S 1 -/ omega

#pace Large.pattern_lt
variable (F : Num.facts)
include F

theorem Phi_pos (h : p < 16) (j W S : ℕ) : 0 < lg_Phi j p W S := by
  fun_induction lg_Phi with
  --> ⊢ 0 < 1
  | case1 => exact one_pos
  | case2 j W S _ ih =>
    --> h✝ : ¬j = 0;  ih : 0 < lg_Phi (j - 1) p (W / 2) (S / 2)
    --> ⊢ 0 < ↑(lg_phi p W S) * lg_Phi (j - 1) p (W / 2) (S / 2)
    exact mul_pos (Nat.cast_pos.2 (F.2.1.1 _ (by have := ab_lt W 4; have := ab_lt S 4; omega))) ih

#pace Large.Phi_pos
theorem fills_prob (hj : j ≤ 27) (hp : p = lg_pat w s e n) (hw : w < 2) (hs : s < 2) (he : e < 2) (hn : n < 2)
    (hW : W < 2 ^ j ∧ (w = 0 → W = 0)) (hS : S < 2 ^ j ∧ (s = 0 → S = 0)) (hE : E < 2 ^ j ∧ (e = 0 → E = 0))
    (hN : N < 2 ^ j ∧ (n = 0 → N = 0)) (hZ : Z < 2 ^ j) (hT : colV j p W S E N Z ≤ T) :
    67108864 * colW j W S E N Z * lg_Phi j (lg_rot p) E N ≤ prob (Fills j p W S E N Z T) * T * lg_Phi j p W S := by
  have l : p < 16 := by clear * - hp hw hs he hn; rw [hp, lg_pat]; /-> ⊢ w + 2 * s + 4 * e + 8 * n < 16 -/ omega
  induction j generalizing W S E N Z T with
  | zero =>
    --> hj : 0 ≤ 27;  hW : W < 2 ^ 0 ∧ (w = 0 → W = 0);  hS : S < 2 ^ 0 ∧ (s = 0 → S = 0)
    --> hE : E < 2 ^ 0 ∧ (e = 0 → E = 0);  hN : N < 2 ^ 0 ∧ (n = 0 → N = 0);  hZ : Z < 2 ^ 0
    --> hT : colV 0 p W S E N Z ≤ T
    --> ⊢ 67108864 * colW 0 W S E N Z * lg_Phi 0 (lg_rot p) E N ≤ prob (Fills 0 p W S E N Z T) * ↑T * lg_Phi 0 p W S
    simp only [pow_zero, Nat.lt_one_iff] at hW hS hE hN hZ
    --> hW : W = 0 ∧ (w = 0 → W = 0);  hS : S = 0 ∧ (s = 0 → S = 0);  hE : E = 0 ∧ (e = 0 → E = 0)
    --> hN : N = 0 ∧ (n = 0 → N = 0);  hZ : Z = 0
    simpa [lg_Phi, colW, colV, prob, Fills, hW, hS, hE, hN, hZ, F.2.1.2 p l] using hT
  | succ j ih =>
    --> ih : ∀ {W S E N Z T : ℕ}, j ≤ 27 → W < 2 ^ j ∧ (w = 0 → W = 0) → S < 2 ^ j ∧ (s = 0 → S = 0) → E < 2 ^ j ∧ (e = 0 → E = 0) → N < 2 ^ j ∧ (n = 0 → N = 0) → Z < 2 ^ j → colV j p W S E N Z ≤ T → 67108864 * colW j W S E N Z * lg_Phi j (lg_rot p) E N ≤ prob (Fills j p W S E N Z T) * ↑T * lg_Phi j p W S
    --> hj : j + 1 ≤ 27;  hW : W < 2 ^ (j + 1) ∧ (w = 0 → W = 0);  hS : S < 2 ^ (j + 1) ∧ (s = 0 → S = 0)
    --> hE : E < 2 ^ (j + 1) ∧ (e = 0 → E = 0);  hN : N < 2 ^ (j + 1) ∧ (n = 0 → N = 0);  hZ : Z < 2 ^ (j + 1)
    --> hT : colV (j + 1) p W S E N Z ≤ T
    --> ⊢ 67108864 * colW (j + 1) W S E N Z * lg_Phi (j + 1) (lg_rot p) E N ≤ prob (Fills (j + 1) p W S E N Z T) * ↑T * lg_Phi (j + 1) p W S
    have half {x w : ℕ} (h : x < 2 ^ (j + 1) ∧ (w = 0 → x = 0)) : x / 2 < 2 ^ j ∧ (w = 0 → x / 2 = 0) := by
      clear * - h; omega
    have win {x w : ℕ} (m) (h : w = 0 → x = 0) (l : w < 2) : lg_ab x (m + 1) < (2 * m + 1) * w + 1 := by
      clear * - h l; have := ab_lt x _ m.add_one_pos; have := ab_le x (m + 1); /-> this✝ : lg_ab x (m + 1) < 2 * (m + 1);  this : lg_ab x (m + 1) ≤ x -/ interval_cases w <;> omega
    have ok := F.2.2.2.1 j hj w hw s hs e he n hn (lg_ab W 32) (win 31 hW.2 hw) (lg_ab S 32) (win 31 hS.2 hs)
      (lg_ab E 2) (win 1 hE.2 he) (lg_ab N 2) (win 1 hN.2 hn) _ (Z.mod_lt two_pos)
    --> ok : 0 < lg_ok j (lg_pat w s e n) (lg_ab W 32) (lg_ab S 32) (lg_ab E 2) (lg_ab N 2) (Z % 2)
    specialize ih (Nat.le_of_lt hj) (half hW) (half hS) (half hE) (half hN) ((Nat.div_lt_iff_lt_mul two_pos).2 hZ) le_rfl
    --> ih : 67108864 * colW j (W / 2) (S / 2) (E / 2) (N / 2) (Z / 2) * lg_Phi j (lg_rot p) (E / 2) (N / 2) ≤ prob (Fills j p (W / 2) (S / 2) (E / 2) (N / 2) (Z / 2) (colV j p (W / 2) (S / 2) (E / 2) (N / 2) (Z / 2))) * ↑(colV j p (W / 2) (S / 2) (E / 2) (N / 2) (Z / 2)) * lg_Phi j p (W / 2) (S / 2)
    have a (x) : lg_ab (lg_ab x 32) 4 = lg_ab x 4 := by rw [← ab_ab 4, ← ab_ab 8, ab_ab 16, ab_ab 8, ab_ab 4]
    rw [← hp, lg_ok, tsub_pos_iff_lt, ab_ab 16, ab_ab 16,
      show lg_phi p (lg_ab W 32) (lg_ab S 32) = lg_phi p W S by simp only [lg_phi, a]] at ok
    --> ok : ∑ k ∈ range (lg_cnt (lg_ab E 2 * 4 + lg_ab N 2)), lg_wt j p (lg_ab W 32) (lg_ab S 32) (Z % 2) (lg_ab E 2 * 4 + lg_ab N 2) k < lg_V (j + 1) p (lg_ab W 16) (lg_ab S 16) (lg_ab E 2) (lg_ab N 2) (Z % 2) * (lg_phi p W S * 100000)
    have i := F.2.2.1 _ (ab_lt E 4) _ (ab_lt N 4) _ ((Z / 2).mod_lt two_pos)
    --> i : lg_inv (16 * lg_ab E 4 + 2 * lg_ab N 4 + Z / 2 % 2) < lg_cnt (lg_ab (lg_ab E 4) 2 * 4 + lg_ab (lg_ab N 4) 2) ∧ lg_opt ((lg_ab (lg_ab E 4) 2 * 4 + lg_ab (lg_ab N 4) 2) * 18 + lg_inv (16 * lg_ab E 4 + 2 * lg_ab N 4 + Z / 2 % 2)) = 16 * lg_ab E 4 + 2 * lg_ab N 4 + Z / 2 % 2
    rw [ab_ab 2, ab_ab 2, ← colOpt] at i
    --> i : lg_inv (colOpt E N Z) < lg_cnt (lg_ab E 2 * 4 + lg_ab N 2) ∧ lg_opt ((lg_ab E 2 * 4 + lg_ab N 2) * 18 + lg_inv (colOpt E N Z)) = colOpt E N Z
    have u := (step_uses j p W S (lg_ab E 2 * 4 + lg_ab N 2) (Z % 2) T).map (· = colOpt E N Z)
    --> u : Uses {Sum.inl j} fun d => lg_step j d p W S (lg_ab E 2 * 4 + lg_ab N 2) (Z % 2) T = colOpt E N Z
    have k := pick_prob (j := j) (lg_pick · · j p (lg_ab W 32) (lg_ab S 32) (Z % 2) (lg_ab E 2 * 4 + lg_ab N 2))
      (ok.trans_le (Nat.mul_le_mul_right _ hT)) i.1 u (fun _ _ => by rw [lg_pick, if_neg (Nat.add_one_ne_zero _), Nat.add_sub_cancel]) fun d h => by simp [lg_step, h, i.2]
    --> k : ↑(lg_wt j p (lg_ab W 32) (lg_ab S 32) (Z % 2) (lg_ab E 2 * 4 + lg_ab N 2) (lg_inv (colOpt E N Z))) ≤ (prob fun d => lg_step j d p W S (lg_ab E 2 * 4 + lg_ab N 2) (Z % 2) T = colOpt E N Z) * ↑(T * (lg_phi p W S * 100000))
    simp only [lg_wt, i.2, colOpt_eq, ab_half 2, ab_mod 2, ab_half 16, ab_mod 16] at k
    --> k : ↑(lg_g (W % 2 + S % 2 + E % 2 + N % 2 + Z % 2 + Z / 2 % 2) * lg_f (lg_rot p * 64 + lg_ab E 4 * 8 + lg_ab N 4) * lg_V j p (lg_ab (W / 2) 16) (lg_ab (S / 2) 16) (lg_ab (E / 2) 2) (lg_ab (N / 2) 2) (Z / 2 % 2)) ≤ …
    change ((_ * lg_phi _ E N * colV .. : ℕ) : ℝ) ≤ _ at k
    --> k : ↑(… * lg_phi (lg_rot p) E N * colV j p (W / 2) (S / 2) (E / 2) (N / 2) (Z / 2)) ≤ …
    rw [show prob (Fills (j + 1) p W S E N Z T) = _ from prob_and u fills_uses (by simp), colW, prod_range_succ',
      eqn% lg_Phi, (eqn% lg_Phi) (j + 1)]
    simp only [colW, digit_succ, digit_zero, j.succ_ne_zero, if_false, j.add_sub_cancel, Nat.cast_mul] at ih k ⊢
    --> ih : (67108864 * ∏ x ∈ range j, gbar (digit (W / 2) x + digit (S / 2) x + digit (E / 2) x + digit (N / 2) x + digit (Z / 2) x + digit (Z / 2 / 2) x)) * lg_Phi j (lg_rot p) (E / 2) (N / 2) ≤ …
    --> k : ↑(lg_g …) * ↑(lg_phi (lg_rot p) E N) * ↑(colV j p (W / 2) (S / 2) (E / 2) (N / 2) (Z / 2)) ≤ … * (↑T * (↑(lg_phi p W S) * ↑100000))
    --> ⊢ (long)
    generalize W % 2 + S % 2 + E % 2 + N % 2 + Z % 2 + Z / 2 % 2 = g at k
    --> g : ℕ;  k : ↑(lg_g g) * ↑(lg_phi (lg_rot p) E N) * … ≤ …  ⊢ (long)
    generalize colV j p _ _ _ _ _ = V at ih k
    --> V : ℕ
    --> ih : … ≤ prob (Fills j p (W / 2) (S / 2) (E / 2) (N / 2) (Z / 2) V) * ↑V * lg_Phi j p (W / 2) (S / 2)
    --> k : ↑(lg_g g) * ↑(lg_phi (lg_rot p) E N) * ↑V ≤ (prob fun d => lg_step j d p W S (lg_ab E 2 * 4 + lg_ab N 2) (Z % 2) T = colOpt E N Z) * (↑T * (↑(lg_phi p W S) * ↑100000))
    --> ⊢ (long)
    have c : gbar g * 100000 ≤ lg_g g := by unfold gbar; /-> ⊢ (match g with | 0 => 1 | 2 => 4052e-5 | 3 => 7964e-5 | 4 => 0.14146 | 5 => 0.24309 | 6 => 0.41342 | x => 0) * 100000 ≤ ↑(lg_g g) -/ split <;> norm_num [F.1]
    have := gbar_nonneg g
    --> this : 0 ≤ gbar g  ⊢ (long)
    have q := mul_nonneg (prob_nonneg (Fills j p (W / 2) (S / 2) (E / 2) (N / 2) (Z / 2) V)) (Phi_pos F l j (W / 2) (S / 2)).le
    --> q : 0 ≤ prob (Fills j p (W / 2) (S / 2) (E / 2) (N / 2) (Z / 2) V) * lg_Phi j p (W / 2) (S / 2)
    --> ⊢ (long)
    replace k := (mul_le_mul_of_nonneg_right (mul_le_mul_of_nonneg_right c (Nat.cast_nonneg _)) V.cast_nonneg).trans k
    --> k : gbar g * 100000 * ↑(lg_phi (lg_rot p) E N) * ↑V ≤ …  ⊢ (long)
    linear_combination gbar g * lg_phi (lg_rot p) E N * ih + mul_le_mul_of_nonneg_left k q / 100000

#pace Large.fills_prob
def Column (b W S E N Z : ℕ) : Draw → Prop := Fills (b + 1) (pattern W S E N) W S E N Z (lg_L (b * 16 + pattern W S E N))

omit F in
theorem Mask.ab (h : Mask b E) : lg_ab E 2 = 2 * lg_ab E 1 ∧ ∃ x < 14 * lg_ab E 1 + 1, lg_ab E 16 = 2 * (x + lg_ab E 1) := by
  obtain rfl | p := eq_or_ne E 0
  --> h : Mask b 0
  --> ⊢ lg_ab 0 2 = 2 * lg_ab 0 1 ∧ ∃ x < 14 * lg_ab 0 1 + 1, lg_ab 0 16 = 2 * (x + lg_ab 0 1)
  · simp
  --> p : E ≠ 0
  have := h.2
  --> this : E % 2 = 0
  rw [show lg_ab E 1 = 1 by simp [ab_eq, p, Nat.mod_one]]
  --> ⊢ lg_ab E 2 = 2 * 1 ∧ ∃ x < 14 * 1 + 1, lg_ab E 16 = 2 * (x + 1)
  refine ⟨?_, lg_ab E 16 / 2 - 1, ?_⟩ <;> rw [ab_eq] <;> split_ifs <;> omega

#pace Large.Mask.ab
theorem tau_nonneg (i W S E N : ℕ) : 0 ≤ lg_tau i W S E N :=
  div_nonneg (mul_nonneg (by unfold lg_rho; /-> ⊢ 0 ≤ ↑(lg_lam (i * 16 + lg_pat (lg_ab W 1) (lg_ab S 1) (lg_ab E 1) (lg_ab N 1))) * 1024 / ↑(lg_L (lg_b i * 16 + lg_pat (lg_ab W 1) (lg_ab S 1) (lg_ab E 1) (lg_ab N 1))) -/ positivity)
    (Phi_pos F ((pattern_lt ..).2.trans_lt (pattern_lt ..).1) ..).le) (Phi_pos F (pattern_lt ..).1 ..).le

#pace Large.tau_nonneg
theorem one_le_tau {i : ℕ} (h : i < 54) (W S E N : ℕ) :
    1 ≤ lg_tau i W S E N * lg_tau i E N W S * (lg_tau i E S W N * lg_tau i W N E S) := by
  have k (W S E N) : lg_tau i W S E N * lg_tau i E N W S = lg_rho i (pattern W S E N) * lg_rho i (pattern E N W S) := by
    have := Phi_pos F (pattern_lt W S E N).1 (lg_b i + 1) W S
    --> this : 0 < lg_Phi (lg_b i + 1) (pattern W S E N) W S
    have := Phi_pos F (pattern_lt E N W S).1 (lg_b i + 1) E N
    --> this : 0 < lg_Phi (lg_b i + 1) (pattern E N W S) E N
    simp only [lg_tau, ← pattern.eq_1, pattern_lt]; /-> ⊢ lg_rho i (pattern W S E N) * lg_Phi (lg_b i + 1) (pattern E N W S) E N / lg_Phi (lg_b i + 1) (pattern W S E N) W S * (lg_rho i (pattern E N W S) * lg_Phi (lg_b i + 1) (pattern W S E N) W S / lg_Phi (lg_b i + 1) (pattern E N W S) E N) = … -/ field_simp
  rw [k, k]
  --> ⊢ 1 ≤ lg_rho i (pattern W S E N) * lg_rho i (pattern E N W S) * (lg_rho i (pattern E S W N) * lg_rho i (pattern W N E S))
  exact F.2.2.2.2.2.2.2.2.2.2.1 i h _ (ab_lt W 1) _ (ab_lt S 1) _ (ab_lt E 1) _ (ab_lt N 1)

#pace Large.one_le_tau
theorem column_prob {i : ℕ} (hi : lg_b i = b) (hb : b < 27) (hW : Mask b W) (hS : Mask b S) (hE : Mask b E) (hN : Mask b N)
    (hZ : Mask b Z) : colW (b + 1) W S E N Z * lg_tau i W S E N
      ≤ prob (Column b W S E N Z) * (lg_lam (i * 16 + pattern W S E N) / 65536) := by
  obtain ⟨x, hx, ex⟩ := hW.ab.2
  --> x : ℕ;  hx : x < 14 * lg_ab W 1 + 1;  ex : lg_ab W 16 = 2 * (x + lg_ab W 1)
  obtain ⟨y, hy, ey⟩ := hS.ab.2
  --> y : ℕ;  hy : y < 14 * lg_ab S 1 + 1;  ey : lg_ab S 16 = 2 * (y + lg_ab S 1)
  have l := F.2.2.2.2.1 b hb _ (ab_lt W 1) _ (ab_lt S 1) _ (ab_lt E 1) _ (ab_lt N 1) x hx y hy
  --> l : lg_V (b + 1) (lg_pat (lg_ab W 1) (lg_ab S 1) (lg_ab E 1) (lg_ab N 1)) (2 * (x + lg_ab W 1)) (2 * (y + lg_ab S 1)) (2 * lg_ab E 1) (2 * lg_ab N 1) 0 < lg_L (b * 16 + lg_pat (lg_ab W 1) (lg_ab S 1) (lg_ab E 1) (lg_ab N 1))
  rw [← ex, ← ey, ← hE.ab.1, ← hN.ab.1, ← hZ.2] at l
  --> l : lg_V (b + 1) … (lg_ab W 16) (lg_ab S 16) (lg_ab E 2) (lg_ab N 2) (Z % 2) < …
  have k := fills_prob F (j := b + 1) (p := pattern W S E N) hb rfl (ab_lt W 1) (ab_lt S 1) (ab_lt E 1) (ab_lt N 1) ⟨hW.1, ab_one.1⟩
    ⟨hS.1, ab_one.1⟩ ⟨hE.1, ab_one.1⟩ ⟨hN.1, ab_one.1⟩ hZ.1 l.le
  --> k : 67108864 * colW (b + 1) W S E N Z * lg_Phi (b + 1) (lg_rot (pattern W S E N)) E N ≤ prob (Fills (b + 1) (pattern W S E N) W S E N Z (lg_L (b * 16 + lg_pat (lg_ab W 1) (lg_ab S 1) (lg_ab E 1) (lg_ab N 1)))) * ↑(lg_L (b * 16 + lg_pat (lg_ab W 1) (lg_ab S 1) (lg_ab E 1) (lg_ab N 1))) * lg_Phi (b + 1) (pattern W S E N) W S
  have := Phi_pos F (pattern_lt W S E N).1 (b + 1) W S
  --> this : 0 < lg_Phi (b + 1) (pattern W S E N) W S
  rw [mul_assoc (prob _), ← pattern] at k
  --> k : … ≤ prob (Fills (b + 1) (pattern W S E N) W S E N Z (lg_L (b * 16 + pattern W S E N))) * (↑(lg_L (b * 16 + pattern W S E N)) * …)
  grw [Column, ← div_le_of_le_mul₀ (by positivity) (prob_nonneg _) k]
  --> ⊢ … ≤ 67108864 * colW (b + 1) W S E N Z * lg_Phi (b + 1) (lg_rot (pattern W S E N)) E N / (↑(lg_L (b * 16 + pattern W S E N)) * lg_Phi (b + 1) (pattern W S E N) W S) * …
  simp only [lg_tau, lg_rho, hi, pattern]; apply le_of_eq; ring

#pace Large.column_prob
end
end Large

end

section -- Large.Plane


/-! Level 2: the projection, and the chance that a dart is a given set of bonds. -/
namespace Large
open Finset Base Bethe Chance Numerics
noncomputable section
variable (i b c : ℕ) (X Y Z : ℕ → ℕ → ℕ) (x y : ℕ) (d : Draw)

def rowBits : ℕ → ℕ := binary fun y => lg_ab (X x y) 1
def state : ℕ := lg_pack (if y = 0 then 0 else lg_ab (X (x + 1) (y - 1)) 1) (lg_ab (Y x y) 1) (rowBits X x b / 2 ^ y)
  (rowBits X (x + 1) y) (flags i b Y x y)
def pot : ℕ := lg_U i (c - 1 - x) y (lg_ab (rowBits X x b / 2 ^ y) (lg_m i)) (lg_ab (rowBits X (x + 1) y) (lg_m i))
  (lg_ab (Y x y) 1) (flags i b Y x y)
def around {α : Sort*} (f : ℕ → ℕ → ℕ → ℕ → α) : α := f (X x y) (Y x y) (X (x + 1) y) (Y x (y + 1))
def Moves : Prop := lg_next d (32 * x + y) i (c - 1 - x) y (state i b X Y x y) = state i b X Y x (y + 1)
def Cell : Prop := Moves i b c X Y x y d ∧ around X Y x y (Column b) (Z x y) (part d (32 * x + y))
def Hits : Prop := ∀ u ∈ range c ×ˢ range b, Cell i b c X Y Z u.1 u.2 d
def tilt (f : ℕ → ℕ → ℕ → ℕ → ℝ) : ℝ := ∏ x ∈ range c, ∏ y ∈ range b, around X Y x y f
def rootMass : ℝ := lg_U i (c - 1) 0 0 0 0 0 / lg_end i * (lg_sc i / 65536) ^ (b * c)

theorem next_uses (t r q : ℕ) : Uses {.inl t} (lg_next · t i r y q) := by
  unfold lg_next; split_ifs; swap; /-> h✝ : ¬q < 1152921504606846976  ⊢ Uses {Sum.inl t} fun x => q -/ exact .const _
  --> h✝ : q < 1152921504606846976
  --> ⊢ Uses {Sum.inl t} fun x => lg_step2 x t i r y (q / 2 / 2 % 67108864) (q / 2 / 2 / 67108864 % 67108864) (q / 2 % 2) (q / 2 / 2 / 67108864 / 67108864)
  simp only [lg_step2]
  generalize lg_U .. * lg_sc i = N
  --> N : ℕ  ⊢ (long)
  have u := uses_rand (Set.mem_singleton (Sum.inl t)) N
  --> u : Uses {Sum.inl t} fun x => randint x t N  ⊢ (long)
  generalize randint = R at u
  --> R : Draw → ℕ → ℕ → ℕ;  u : Uses {Sum.inl t} fun x => R x t N  ⊢ (long)
  exact u.determines fun _ _ e => by simp only [e]

#pace Large.next_uses
theorem moves_uses : Uses {.inl (32 * x + y)} (Moves i b c X Y x y) := by
  unfold Moves; /-> ⊢ Uses {Sum.inl (32 * x + y)} fun d => lg_next d (32 * x + y) i (c - 1 - x) y (state i b X Y x y) = state i b X Y x (y + 1) -/ exact ((next_uses i y (32 * x + y) (c - 1 - x) (state i b X Y x y)).map (· = state i b X Y x (y + 1)) :)

#pace Large.moves_uses
theorem cell_uses : Uses {.inl (32 * x + y), .inr (32 * x + y)} (Cell i b c X Y Z x y) :=
  ((moves_uses ..).mono (by simp)).map₂ (fills_uses.part (by simp)) And

#pace Large.cell_uses
theorem hits_uses : Uses Set.univ (Hits i b c X Y Z) := by
  classical
  simpa only [filter_eq_self] using! (Uses.filter (s := range c ×ˢ range b)
    (fun u _ => (cell_uses i b c X Y Z u.1 u.2).mono (Set.subset_univ _)) fun _ p => p).map (· = range c ×ˢ range b)

#pace Large.hits_uses
theorem rowBits_lt : rowBits X x y < 2 ^ y := binary_lt (fun _ => ab_lt _ 1) y

#pace Large.rowBits_lt
namespace Conf
variable {i b c X Y Z x y d} (h : Conf i b c X Y Z)
include h

theorem par : 0 < lg_m i ∧ 0 < lg_end i ∧ 0 < lg_nf i ∧ lg_nf i ≤ 64 ∧ lg_rows i ≤ 26 := h.F.2.2.2.2.2.2.2.2.2.1 i h.ins.1

#pace Large.Conf.par
theorem flag (x : ℕ) (hy : y ≤ b) : flags i b Y x y < lg_nf i
    ∧ ∀ u, ∀ v < b, u < x ∨ u = x ∧ v < y → Y u (v + 1) ≠ 0 → lg_nx i v (flags i b Y x y) = flags i b Y x y := by
  fun_induction flags with
  --> hy : 0 ≤ b
  --> ⊢ 0 < lg_nf i ∧ ∀ (u v : ℕ), v < b → u < 0 ∨ u = 0 ∧ v < 0 → Y u (v + 1) ≠ 0 → lg_nx i v 0 = 0
  | case1 => simp [h.par]
  --> ih : b ≤ b → flags i b Y x b < lg_nf i ∧ ∀ (u v : ℕ), v < b → u < x ∨ u = x ∧ v < b → Y u (v + 1) ≠ 0 → lg_nx i v (flags i b Y x b) = flags i b Y x b
  --> hy : 0 ≤ b
  --> ⊢ flags i b Y x b < lg_nf i ∧ ∀ (u v : ℕ), v < b → u < x.succ ∨ u = x.succ ∧ v < 0 → Y u (v + 1) ≠ 0 → lg_nx i v (flags i b Y x b) = flags i b Y x b
  | case2 x ih => exact (ih le_rfl).imp_right fun k u v l _ => k u v l (by omega)
  --> e : lg_ab (Y x (y + 1)) 1 = 0
  --> ih : y ≤ b → flags i b Y x y < lg_nf i ∧ ∀ (u v : ℕ), v < b → u < x ∨ u = x ∧ v < y → Y u (v + 1) ≠ 0 → lg_nx i v (flags i b Y x y) = flags i b Y x y
  --> hy : y.succ ≤ b  ⊢ flags i b Y x y < lg_nf i ∧ ∀ (u v : ℕ), v < b → u < x ∨ u = x ∧ v < y.succ → …
  | case3 x y e ih => exact (ih (by omega)).imp_right fun k u v l _ n => k u v l (by rw [ab_one] at e; grind only) n
  | case4 x y _ ih =>
    --> h✝ : ¬lg_ab (Y x (y + 1)) 1 = 0
    --> ih : y ≤ b → flags i b Y x y < lg_nf i ∧ ∀ (u v : ℕ), v < b → u < x ∨ u = x ∧ v < y → Y u (v + 1) ≠ 0 → lg_nx i v (flags i b Y x y) = flags i b Y x y
    --> hy : y.succ ≤ b
    --> ⊢ lg_nx i y (flags i b Y x y) < lg_nf i ∧ ∀ (u v : ℕ), v < b → u < x ∨ u = x ∧ v < y.succ → Y u (v + 1) ≠ 0 → lg_nx i v (lg_nx i y (flags i b Y x y)) = lg_nx i y (flags i b Y x y)
    obtain ⟨a, k⟩ := ih (by omega)
    --> a : flags i b Y x y < lg_nf i
    --> k : ∀ (u v : ℕ), v < b → u < x ∨ u = x ∧ v < y → Y u (v + 1) ≠ 0 → lg_nx i v (flags i b Y x y) = flags i b Y x y
    have f := h.F.2.2.2.2.2.2.2.2.1 i h.ins.1 _ a y (hy.trans h.le)
    --> f : ∀ z < 26, lg_nx i y (flags i b Y x y) < lg_nf i ∧ (z ≠ y ∧ lg_nx i z (flags i b Y x y) ≠ flags i b Y x y ∨ lg_nx i z (lg_nx i y (flags i b Y x y)) = lg_nx i y (flags i b Y x y))
    exact ⟨(f 0 (by decide)).1, fun u v l _ n => (f v (l.trans_le h.le)).2.resolve_left fun ⟨_, q⟩ => q (k u v l (by omega) n)⟩

#pace Large.Conf.flag
theorem unpack (x : ℕ) (hy : y ≤ b) : letI q := state i b X Y x y
    q < 1152921504606846976 ∧ q % 2 = (if y = 0 then 0 else lg_ab (X (x + 1) (y - 1)) 1) ∧ q / 2 % 2 = lg_ab (Y x y) 1
    ∧ q / 2 / 2 % 67108864 = rowBits X x b / 2 ^ y ∧ q / 2 / 2 / 67108864 % 67108864 = rowBits X (x + 1) y
    ∧ q / 2 / 2 / 67108864 / 67108864 = flags i b Y x y := by
  have r (x) {y} (hy : y ≤ b) : rowBits X x y < 67108864 := (rowBits_lt ..).trans_le (Nat.pow_le_pow_right two_pos (hy.trans h.le))
  have e : (if y = 0 then 0 else lg_ab (X (x + 1) (y - 1)) 1) < 2 := by split_ifs; decide; /-> h✝ : ¬y = 0  ⊢ lg_ab (X (x + 1) (y - 1)) 1 < 2 -/ exact ab_lt _ 1
  have n : _ < 2 := ab_lt (Y x y) 1
  --> n : lg_ab (Y x y) 1 < 2
  have A := (Nat.div_le_self _ (2 ^ y)).trans_lt (r x le_rfl)
  --> A : rowBits X x b / 2 ^ y < 67108864
  have B := r (x + 1) hy
  --> B : rowBits X (x + 1) y < 67108864
  have f := (h.flag x hy).1.trans_le h.par.2.2.2.1
  --> f : flags i b Y x y < 64
  simp only [state, lg_pack, field e, field n, field A, field B, and_true]; /-> ⊢ (if y = 0 then 0 else lg_ab (X (x + 1) (y - 1)) 1) + 2 * (lg_ab (Y x y) 1 + 2 * (rowBits X x b / 2 ^ y + 67108864 * (rowBits X (x + 1) y + 67108864 * flags i b Y x y))) < 1152921504606846976 -/ omega

#pace Large.Conf.unpack
theorem move (hx : x < c) (hy : y < b) : (lg_lam (i * 16 + around X Y x y pattern) * pot i b c X Y x (y + 1) : ℕ)
    ≤ prob (Moves i b c X Y x y) * (pot i b c X Y x y * lg_sc i : ℕ) := by
  have r : c - 1 - x < lg_rows i := lt_of_lt_of_le (by omega) h.ins.2.2
  have ok := (h.F.2.2.2.2.2.1 _ (r.trans_le h.par.2.2.2.2) i h.ins.1).resolve_left r.not_ge
  --> ok : ∀ y < lg_b i, ∀ f < lg_nf i, ∀ S < 2, ∀ B < min (2 * lg_m i) (lg_p2 y), ∀ x_1 < min (2 * (2 * lg_m i)) (lg_p2 (lg_b i - y)), 0 < lg_ok2 i (c - 1 - x) y x_1 B S f
  rw [h.ins.2.1] at ok
  --> ok : ∀ y < b, ∀ f < lg_nf i, ∀ S < 2, ∀ B < min (2 * lg_m i) (lg_p2 y), ∀ x_1 < min (2 * (2 * lg_m i)) (lg_p2 (b - y)), …
  specialize ok y hy _ (h.flag x hy.le).1 _ (ab_lt (Y x y) 1) _ (ab_lt_min h.par.1 (rowBits_lt X (x + 1) y))
    (lg_ab (rowBits X x b / 2 ^ y) _) (ab_lt_min (by simp [h.par]) (Nat.div_lt_of_lt_mul (by
      --> ⊢ rowBits X x b < 2 ^ y * lg_p2 (b - y)
      rw [lg_p2, pow_mul_pow_sub _ hy.le]; /-> ⊢ rowBits X x b < 2 ^ b -/ apply rowBits_lt)))
  --> ok : 0 < lg_ok2 i (c - 1 - x) y (lg_ab (rowBits X x b / 2 ^ y) (2 * lg_m i)) (lg_ab (rowBits X (x + 1) y) (lg_m i)) (lg_ab (Y x y) 1) (flags i b Y x y)
  rw [eqn% lg_ok2, tsub_pos_iff_lt, ab_ab] at ok
  --> ok : ∑ k ∈ range 4, lg_wt2 i (c - 1 - x) y … … (lg_ab (Y x y) 1) (flags i b Y x y) k < lg_U i (c - 1 - x) y (lg_ab (rowBits X x b / 2 ^ y) (lg_m i)) (lg_ab (rowBits X (x + 1) y) (lg_m i)) (lg_ab (Y x y) 1) (flags i b Y x y) * lg_sc i
  obtain ⟨k, l, e⟩ := (by decide : ∀ e < 2, ∀ n < 2, ∃ k < 4, 4 - (k + 1) = 3 - k ∧ (3 - k) % 2 = e ∧ (3 - k) / 2 = n)
    _ (ab_lt (X (x + 1) y) 1) _ (ab_lt (Y x (y + 1)) 1)
  --> k : ℕ;  l : k < 4
  --> e : 4 - (k + 1) = 3 - k ∧ (3 - k) % 2 = lg_ab (X (x + 1) y) 1 ∧ (3 - k) / 2 = lg_ab (Y x (y + 1)) 1
  have A : rowBits X x b / 2 ^ y / 2 = _ / 2 ^ (y + 1) := Nat.div_div_eq_div_mul ..
  --> A : rowBits X x b / 2 ^ y / 2 = rowBits X x b / 2 ^ (y + 1)
  have B : rowBits X (x + 1) (y + 1) = rowBits X (x + 1) y + _ := sum_range_succ ..
  --> B : rowBits X (x + 1) (y + 1) = rowBits X (x + 1) y + (fun y => lg_ab (X (x + 1) y) 1) y * 2 ^ y
  have w : rowBits X x b / 2 ^ y % 2 = _ := digit_binary (fun _ => ab_lt _ 1) (fun _ _ => ab_one.2 (h.out _ _ (by omega)).1) y
  --> w : rowBits X x b / 2 ^ y % 2 = lg_ab (X x y) 1
  refine le_of_eq_of_le ?_ (pick_prob (j := 32 * x + y) (lg_pick2 · · i (c - 1 - x) y _ _ _ _) ok l
    (moves_uses ..) (fun _ _ => by rw [lg_pick2, if_neg (Nat.add_one_ne_zero _), Nat.add_sub_cancel]) fun d q => ?_)
  --> ⊢ … = ↑(lg_wt2 i (c - 1 - x) y (lg_ab (rowBits X x b / 2 ^ y) (2 * lg_m i)) (lg_ab (rowBits X (x + 1) y) (lg_m i)) (lg_ab (Y x y) 1) (flags i b Y x y) k)
  · simp only [lg_wt2, e, A, B, w, ab_half, ab_mod, ab_add, pot, around, pattern, flags, lg_p2]
  --> d : Draw
  --> q : lg_pick2 4 (randint d (32 * x + y) (pot i b c X Y x y * lg_sc i)) i (c - 1 - x) y (lg_ab (rowBits X x b / 2 ^ y) (2 * lg_m i)) (lg_ab (rowBits X (x + 1) y) (lg_m i)) (lg_ab (Y x y) 1) (flags i b Y x y) = k + 1
  --> ⊢ Moves i b c X Y x y d
  · simp only [Moves, lg_next, h.unpack x hy.le, if_true, lg_step2, ← pot.eq_1, q, k.add_one_ne_zero, if_false, e, A]
    --> ⊢ lg_pack (lg_ab (X (x + 1) y) 1) (lg_ab (Y x (y + 1)) 1) (rowBits X x b / 2 ^ (y + 1)) (rowBits X (x + 1) y + lg_ab (X (x + 1) y) 1 * lg_p2 y) (if lg_ab (Y x (y + 1)) 1 = 0 then flags i b Y x y else lg_nx i y (flags i b Y x y)) = state i b X Y x (y + 1)
    simp only [state, B, flags, lg_p2, y.add_one_ne_zero, if_false, y.add_sub_cancel]

#pace Large.Conf.move
theorem turn (hx : x < c) : (if x + 1 = c then lg_end i else pot i b c X Y (x + 1) 0) ≤ pot i b c X Y x b := by
  have f := h.flag x le_rfl
  --> f : flags i b Y x b < lg_nf i ∧ ∀ (u v : ℕ), v < b → u < x ∨ u = x ∧ v < b → Y u (v + 1) ≠ 0 → lg_nx i v (flags i b Y x b) = flags i b Y x b
  rw [pot, pot, Nat.div_eq_of_lt (rowBits_lt X x b), (h.out x b (by simp)).2.1, (h.zero _).2]
  --> ⊢ (if x + 1 = c then lg_end i else lg_U i (c - 1 - (x + 1)) 0 (lg_ab (rowBits X (x + 1) b / 2 ^ 0) (lg_m i)) (lg_ab (rowBits X (x + 1 + 1) 0) (lg_m i)) (lg_ab 0 1) (flags i b Y (x + 1) 0)) ≤ lg_U i (c - 1 - x) b (lg_ab 0 (lg_m i)) (lg_ab (rowBits X (x + 1) b) (lg_m i)) (lg_ab 0 1) (flags i b Y x b)
  split_ifs with e
  --> e : x + 1 = c  ⊢ lg_end i ≤ …
  · have k := h.F.2.2.2.2.2.2.2.1 i h.ins.1 _ f.1
    --> k : (0 < ∑ y ∈ range (lg_b i - 1), if lg_nx i y (flags i b Y x b) = flags i b Y x b then 0 else 1) ∨ lg_end i ≤ lg_U i 0 (lg_b i) 0 0 0 (flags i b Y x b)
    rw [h.ins.2.1, sum_eq_zero fun y hy => if_pos ?_] at k
    --> k : 0 < 0 ∨ lg_end i ≤ lg_U i 0 b 0 0 0 (flags i b Y x b)
    · rw [rowBits, binary_eq_zero.2 fun _ _ => ab_one.2 (h.out _ _ (by omega)).1]; /-> ⊢ lg_end i ≤ lg_U i (c - 1 - x) b (lg_ab 0 (lg_m i)) (lg_ab 0 (lg_m i)) (lg_ab 0 1) (flags i b Y x b) -/ simpa [← e] using k
    --> k : (0 < ∑ y ∈ range (b - 1), …) ∨ lg_end i ≤ lg_U i 0 b 0 0 0 (flags i b Y x b);  y : ℕ
    --> hy : y ∈ range (b - 1)  ⊢ lg_nx i y (flags i b Y x b) = flags i b Y x b
    rw [mem_range] at hy
    --> hy : y < b - 1
    obtain ⟨u, _, n⟩ := h.cY y hy
    --> u : ℕ;  left✝ : u < c;  n : Y u (y + 1) ≠ 0
    exact f.2 u y (by omega) (by omega) n
  --> e : ¬x + 1 = c
  --> ⊢ lg_U i (c - 1 - (x + 1)) 0 (lg_ab (rowBits X (x + 1) b / 2 ^ 0) (lg_m i)) (lg_ab (rowBits X (x + 1 + 1) 0) (lg_m i)) (lg_ab 0 1) (flags i b Y (x + 1) 0) ≤ lg_U i (c - 1 - x) b (lg_ab 0 (lg_m i)) (lg_ab (rowBits X (x + 1) b) (lg_m i)) (lg_ab 0 1) (flags i b Y x b)
  · have := h.ins.2.2
    --> this : c ≤ lg_rows i
    have k := h.F.2.2.2.2.2.2.1 i h.ins.1 (c - 1 - (x + 1)) (by omega) _ f.1
    --> k : ∀ A < min (2 * lg_m i) (lg_p2 (lg_b i)), A = 0 ∨ lg_U i (c - 1 - (x + 1)) 0 A 0 0 (flags i b Y x b) ≤ lg_U i (c - 1 - (x + 1) + 1) (lg_b i) 0 A 0 (flags i b Y x b)
    rw [h.ins.2.1, show c - 1 - (x + 1) + 1 = c - 1 - x by omega] at k
    --> k : ∀ A < min (2 * lg_m i) (lg_p2 b), A = 0 ∨ … ≤ lg_U i (c - 1 - x) b 0 A 0 (flags i b Y x b)
    simpa [flags, rowBits] using (k _ (ab_lt_min h.par.1 (rowBits_lt X (x + 1) b))).resolve_left (by
      --> ⊢ ¬lg_ab (rowBits X (x + 1) b) (lg_m i) = 0
      rw [ab_eq]; /-> ⊢ ¬(if rowBits X (x + 1) b < lg_m i then rowBits X (x + 1) b else lg_m i + rowBits X (x + 1) b % lg_m i) = 0 -/ split_ifs <;> simp [h.par.1.ne', rowBits, binary_eq_zero, h.cX x (by omega)])

#pace Large.Conf.turn
theorem hits_prob : (∏ x ∈ range c, ∏ y ∈ range b, around X Y x y (colW (b + 1)) (Z x y)) * tilt b c X Y (lg_tau i)
    ≤ prob (Hits i b c X Y Z) * rootMass i b c := by
  have a (x y) : 0 ≤ around X Y x y (colW (b + 1)) (Z x y) * around X Y x y (lg_tau i) :=
    mul_nonneg (colW_nonneg ..) (tau_nonneg h.F ..)
  have p (x y) : 0 ≤ prob (Cell i b c X Y Z x y) * (lg_sc i / 65536) := mul_nonneg (prob_nonneg _) (by positivity)
  have k := telescope (n := c) (fun x => (if x = c then lg_end i else pot i b c X Y x 0 : ℕ))
    (fun x => prod_nonneg (s := range b) fun y _ => a x y) (fun x => prod_nonneg (s := range b) fun y _ => p x y) fun x hx => by
      --> x : ℕ;  hx : x < c
      --> ⊢ (∏ i_1 ∈ range b, around X Y x i_1 (colW (b + 1)) (Z x i_1) * around X Y x i_1 (lg_tau i)) * ↑(if x + 1 = c then lg_end i else pot i b c X Y (x + 1) 0) ≤ (∏ i_1 ∈ range b, prob (Cell i b c X Y Z x i_1) * (↑(lg_sc i) / 65536)) * ↑(if x = c then lg_end i else pot i b c X Y x 0)
      refine (mul_le_mul_of_nonneg_left (Nat.cast_le.2 (h.turn hx)) (prod_nonneg fun y _ => a x y)).trans ?_
      --> ⊢ … * ↑(pot i b c X Y x b) ≤ …
      rw [if_neg hx.ne]
      --> ⊢ … ≤ … * ↑(pot i b c X Y x 0)
      refine telescope (pot i b c X Y x ·) (a x) (p x) fun y hy => ?_
      --> y : ℕ;  hy : y < b
      --> ⊢ around X Y x y (colW (b + 1)) (Z x y) * around X Y x y (lg_tau i) * ↑(pot i b c X Y x (y + 1)) ≤ prob (Cell i b c X Y Z x y) * (↑(lg_sc i) / 65536) * ↑(pot i b c X Y x y)
      have m := mul_le_mul_of_nonneg_left (h.move hx hy) (prob_nonneg (around X Y x y (Column b) (Z x y)))
      --> m : prob (around X Y x y (Column b) (Z x y)) * ↑(lg_lam (i * 16 + around X Y x y pattern) * pot i b c X Y x (y + 1)) ≤ prob (around X Y x y (Column b) (Z x y)) * (prob (Moves i b c X Y x y) * ↑(pot i b c X Y x y * lg_sc i))
      have k := column_prob h.F h.ins.2.1 (Nat.lt_succ_of_le h.le) (h.mX x y) (h.mY x y) (h.mX (x + 1) y) (h.mY x (y + 1)) (h.mZ x y)
      --> k : colW (b + 1) (X x y) (Y x y) (X (x + 1) y) (Y x (y + 1)) (Z x y) * lg_tau i (X x y) (Y x y) (X (x + 1) y) (Y x (y + 1)) ≤ prob (Column b (X x y) (Y x y) (X (x + 1) y) (Y x (y + 1)) (Z x y)) * (↑(lg_lam (i * 16 + pattern (X x y) (Y x y) (X (x + 1) y) (Y x (y + 1)))) / 65536)
      rw [show prob (Cell i b c X Y Z x y) = prob (Moves i b c X Y x y) * prob (around X Y x y (Column b) (Z x y)) from
        (prob_and (moves_uses ..) (fills_uses.part (Set.mem_singleton _)) (by simp)).trans
          (congrArg _ (mean_part (fills_uses.map ind) _))]
      --> ⊢ … ≤ prob (Moves i b c X Y x y) * prob (around X Y x y (Column b) (Z x y)) * (↑(lg_sc i) / 65536) * ↑(pot i b c X Y x y)
      push_cast [around] at m ⊢
      --> m : prob (Column b (X x y) (Y x y) (X (x + 1) y) (Y x (y + 1)) (Z x y)) * (↑(lg_lam (i * 16 + pattern (X x y) (Y x y) (X (x + 1) y) (Y x (y + 1)))) * ↑(pot i b c X Y x (y + 1))) ≤ prob (Column b (X x y) (Y x y) (X (x + 1) y) (Y x (y + 1)) (Z x y)) * (prob (Moves i b c X Y x y) * (↑(pot i b c X Y x y) * ↑(lg_sc i)))
      --> ⊢ colW (b + 1) (X x y) (Y x y) (X (x + 1) y) (Y x (y + 1)) (Z x y) * lg_tau i (X x y) (Y x y) (X (x + 1) y) (Y x (y + 1)) * ↑(pot i b c X Y x (y + 1)) ≤ prob (Moves i b c X Y x y) * prob (Column b (X x y) (Y x y) (X (x + 1) y) (Y x (y + 1)) (Z x y)) * (↑(lg_sc i) / 65536) * ↑(pot i b c X Y x y)
      linear_combination m / 65536 + (pot i b c X Y x (y + 1) : ℝ) * k
  --> k : (∏ k ∈ range c, ∏ i_1 ∈ range b, around X Y k i_1 (colW (b + 1)) (Z k i_1) * around X Y k i_1 (lg_tau i)) * ↑(if c = c then lg_end i else pot i b c X Y c 0) ≤ (∏ k ∈ range c, ∏ i_1 ∈ range b, prob (Cell i b c X Y Z k i_1) * (↑(lg_sc i) / 65536)) * ↑(if 0 = c then lg_end i else pot i b c X Y 0 0)
  have e := mean_prod (s := range c ×ˢ range b) (fun u _ => (cell_uses i b c X Y Z u.1 u.2).map ind) fun u hu v hv n => by
    --> u : ℕ × ℕ;  hu : u ∈ ↑(range c ×ˢ range b);  v : ℕ × ℕ;  hv : v ∈ ↑(range c ×ˢ range b);  n : u ≠ v
    --> ⊢ Function.onFun Disjoint (fun u => {Sum.inl (32 * u.1 + u.2), Sum.inr (32 * u.1 + u.2)}) u v
    have := h.le; simp [Function.onFun, Prod.ext_iff] at hu hv n ⊢; /-> this : b ≤ 26;  hu : u.1 < c ∧ u.2 < b;  hv : v.1 < c ∧ v.2 < b;  n : u.1 = v.1 → ¬u.2 = v.2  ⊢ ¬32 * v.1 + v.2 = 32 * u.1 + u.2 -/ omega
  --> e : (mean fun d => ∏ i_1 ∈ range c ×ˢ range b, ind (Cell i b c X Y Z i_1.1 i_1.2 d)) = ∏ i_1 ∈ range c ×ˢ range b, mean fun d => ind (Cell i b c X Y Z i_1.1 i_1.2 d)
  classical
  rw [mean_congr (Y := fun d => ind (Hits i b c X Y Z d)) (by simp only [ind_eq_ite, prod_boole, Hits, implies_true]),
    prod_product] at e
  --> e : (mean fun d => ind (Hits i b c X Y Z d)) = ∏ x ∈ range c, ∏ y ∈ range b, mean fun d => ind (Cell i b c X Y Z (x, y).1 (x, y).2 d)
  rw [if_pos rfl, if_neg h.pos.ne, ← le_div_iff₀ ((Nat.cast_pos (α := ℝ)).2 h.par.2.1)] at k
  --> k : ∏ k ∈ range c, … ≤ … * ↑(pot i b c X Y 0 0) / ↑(lg_end i)
  simp only [prod_mul_distrib, prod_const, card_range] at k
  --> k : (∏ x ∈ range c, ∏ x_1 ∈ range b, around X Y x x_1 (colW (b + 1)) (Z x x_1)) * ∏ x ∈ range c, ∏ x_1 ∈ range b, around X Y x x_1 (lg_tau i) ≤ (∏ x ∈ range c, ∏ x_1 ∈ range b, prob (Cell i b c X Y Z x x_1)) * ((↑(lg_sc i) / 65536) ^ b) ^ c * ↑(pot i b c X Y 0 0) / ↑(lg_end i)
  grw [tilt, k, prob, e]
  --> ⊢ (∏ x ∈ range c, ∏ x_1 ∈ range b, prob (Cell i b c X Y Z x x_1)) * ((↑(lg_sc i) / 65536) ^ b) ^ c * ↑(pot i b c X Y 0 0) / ↑(lg_end i) ≤ (∏ x ∈ range c, ∏ y ∈ range b, mean fun d => ind (Cell i b c X Y Z (x, y).1 (x, y).2 d)) * rootMass i b c
  simp only [pot, rowBits, binary, h.zero, ab_zero, zero_mul, sum_const_zero, range_zero, sum_empty, Nat.zero_div, Nat.sub_zero,
    rootMass, prob, pow_mul, flags]
  --> ⊢ (∏ x ∈ range c, ∏ x_1 ∈ range b, mean fun d => ind (Cell i b c X Y Z x x_1 d)) * ((↑(lg_sc i) / 65536) ^ b) ^ c * ↑(lg_U i (c - 1) 0 0 0 0 0) / ↑(lg_end i) ≤ (∏ x ∈ range c, ∏ x_1 ∈ range b, mean fun d => ind (Cell i b c X Y Z x x_1 d)) * (↑(lg_U i (c - 1) 0 0 0 0 0) / ↑(lg_end i) * ((↑(lg_sc i) / 65536) ^ b) ^ c)
  apply le_of_eq; /-> ⊢ (∏ x ∈ range c, ∏ x_1 ∈ range b, mean fun d => ind (Cell i b c X Y Z x x_1 d)) * ((↑(lg_sc i) / 65536) ^ b) ^ c * ↑(lg_U i (c - 1) 0 0 0 0 0) / ↑(lg_end i) = (∏ x ∈ range c, ∏ x_1 ∈ range b, mean fun d => ind (Cell i b c X Y Z x x_1 d)) * (↑(lg_U i (c - 1) 0 0 0 0 0) / ↑(lg_end i) * ((↑(lg_sc i) / 65536) ^ b) ^ c) -/ ring

#pace Large.Conf.hits_prob
end Conf
end
end Large

end

section -- Large.Dart


/-! What `lg_dart` returns. -/
namespace Large
open Finset Base Bethe Chance Numerics
noncomputable section
variable (d : Draw) (i b c : ℕ) (X Y Z : ℕ → ℕ → ℕ) (x y : ℕ)

def cutCount (j t : ℕ) : ℕ := ∑ x ∈ range c, ∑ y ∈ range b,
  if (if j = 0 then x else y) = t then ∑ z ∈ range (b + 1), digit (if j = 0 then X x y else Y x y) z else 0
def bridges : ℕ := ∑ j ∈ range 2, ∑ t ∈ range c, if cutCount b c X Y j t = 1 then 1 else 0
def score : ℝ := 4 / max 4 (tilt b c X Y (lg_tau i)) * 0.444 ^ bridges b c X Y
def floorCount : ℕ := ∑ x ∈ range c, ∑ y ∈ range b, (X x y / 2 % 2 + Y x y / 2 % 2)
def outX : ℕ := if x < c ∧ y < b then lg_dart.C d i b c x (y + 1) % 1073741824 else 0
def outY : ℕ := if x < c ∧ y < b then lg_dart.C d i b c (x + 1) y / 1073741824 else 0

theorem dart_eq : lg_dart d i b c = if lg_dart.Q d i b c (c - 1) b < 1152921504606846976
    ∧ lg_dart.C d i b c c b < 1152921504606846976 ∧ 0 < ∏ y ∈ range (b - 1), min (∑ x ∈ range c, outY d i b c x (y + 1)) 1
    ∧ 0 < floorCount b c (outX d i b c) (outY d i b c) then score i b c (outX d i b c) (outY d i b c) else 0 := rfl

#pace Large.dart_eq
theorem dart_nonneg : 0 ≤ lg_dart d i b c := by rw [dart_eq, score]; /-> ⊢ 0 ≤ if lg_dart.Q d i b c (c - 1) b < 1152921504606846976 ∧ lg_dart.C d i b c c b < 1152921504606846976 ∧ 0 < ∏ y ∈ range (b - 1), min (∑ x ∈ range c, outY d i b c x (y + 1)) 1 ∧ 0 < floorCount b c (outX d i b c) (outY d i b c) then 4 / max 4 (tilt b c (outX d i b c) (outY d i b c) (lg_tau i)) * 0.444 ^ bridges b c (outX d i b c) (outY d i b c) else 0 -/ positivity
#pace Large.dart_nonneg
theorem dart_le_one : lg_dart d i b c ≤ 1 := by
  rw [dart_eq]; split_ifs
  --> h✝ : lg_dart.Q d i b c (c - 1) b < 1152921504606846976 ∧ lg_dart.C d i b c c b < 1152921504606846976 ∧ 0 < ∏ y ∈ range (b - 1), min (∑ x ∈ range c, outY d i b c x (y + 1)) 1 ∧ 0 < floorCount b c (outX d i b c) (outY d i b c)
  --> ⊢ score i b c (outX d i b c) (outY d i b c) ≤ 1
  · grw [score, pow_le_one₀, ← le_max_left] <;> norm_num
  --> h✝ : ¬(lg_dart.Q d i b c (c - 1) b < 1152921504606846976 ∧ lg_dart.C d i b c c b < 1152921504606846976 ∧ 0 < ∏ y ∈ range (b - 1), min (∑ x ∈ range c, outY d i b c x (y + 1)) 1 ∧ 0 < floorCount b c (outX d i b c) (outY d i b c))
  --> ⊢ 0 ≤ 1
  · exact zero_le_one

#pace Large.dart_le_one
theorem Q_uses : ∀ x y, Uses Set.univ (lg_dart.Q · i b c x y)
  | 0, 0 => by unfold lg_dart.Q; /-> ⊢ Uses Set.univ fun x => if 0 = 0 then if 0 = 0 then 0 else lg_wrap (lg_dart.Q x i b c (0 - 1) b) else lg_next x (32 * 0 + (0 - 1)) i (c - 1 - 0) (0 - 1) (lg_dart.Q x i b c 0 (0 - 1)) -/ exact .const 0
  | x + 1, 0 => by unfold lg_dart.Q; /-> ⊢ Uses Set.univ fun x_1 => if 0 = 0 then if x + 1 = 0 then 0 else lg_wrap (lg_dart.Q x_1 i b c (x + 1 - 1) b) else lg_next x_1 (32 * (x + 1) + (0 - 1)) i (c - 1 - (x + 1)) (0 - 1) (lg_dart.Q x_1 i b c (x + 1) (0 - 1)) -/ simpa using (Q_uses x b).map lg_wrap
  | x, y + 1 => by
    --> ⊢ Uses Set.univ fun x_1 => lg_dart.Q x_1 i b c x (y + 1)
    unfold lg_dart.Q; /-> ⊢ Uses Set.univ fun x_1 => if y + 1 = 0 then if x = 0 then 0 else lg_wrap (lg_dart.Q x_1 i b c (x - 1) b) else lg_next x_1 (32 * x + (y + 1 - 1)) i (c - 1 - x) (y + 1 - 1) (lg_dart.Q x_1 i b c x (y + 1 - 1)) -/ simpa using (Q_uses x y).bind _ fun q => (next_uses i y (32 * x + y) (c - 1 - x) q).mono (by simp)

#pace Large.Q_uses
theorem col_uses (j p W S c Z T : ℕ) : Uses Set.univ (lg_col j · p W S c Z T) := by
  induction j generalizing W S c Z T with
  --> ⊢ Uses Set.univ fun x => lg_col 0 x p W S c Z T
  | zero => unfold lg_col; /-> ⊢ Uses Set.univ fun x => have o := if 0 = 0 then 128 else lg_step (0 - 1) x p W S c Z T; have u := o / 16; have v := o / 2 % 8; if 0 = 0 then 0 else if o = 128 then 1152921504606846976 else min 1152921504606846976 (u % 2 + 1073741824 * (v % 2) + 2 * lg_col (0 - 1) x p (W / 2) (S / 2) (u / 2 * 4 + v / 2) (o % 2) (lg_V (0 - 1) p (lg_ab (W / 2) 16) (lg_ab (S / 2) 16) (u / 2) (v / 2) (o % 2))) -/ exact .const 0
  | succ j ih =>
    --> ih : ∀ (W S c Z T : ℕ), Uses Set.univ fun x => lg_col j x p W S c Z T
    --> ⊢ Uses Set.univ fun x => lg_col (j + 1) x p W S c Z T
    refine (((step_uses j p W S c Z T).mono (by simp)).bind _ fun o => (ih (W / 2) (S / 2) (o / 16 / 2 * 4 + o / 2 % 8 / 2) (o % 2)
      (lg_V j p (lg_ab (W / 2) 16) (lg_ab (S / 2) 16) (o / 16 / 2) (o / 2 % 8 / 2) (o % 2))).map (o, ·)).determines fun d d' e => ?_
    --> d d' : Draw  ⊢ lg_col (j + 1) d p W S c Z T = lg_col (j + 1) d' p W S c Z T
    obtain ⟨a, b⟩ := Prod.mk.inj e
    --> a : lg_step j d p W S c Z T = lg_step j d' p W S c Z T
    unfold lg_col
    simp only [j.add_one_ne_zero, if_false, j.add_sub_cancel]; rw [b, a]

#pace Large.col_uses
theorem C_uses (x y : ℕ) : Uses Set.univ (lg_dart.C · i b c x y) := by
  unfold lg_dart.C; split_ifs
  --> h✝ : x = 0 ∨ y = 0  ⊢ Uses Set.univ fun x => 0
  · exact .const 0
  --> h✝ : ¬(x = 0 ∨ y = 0)
  --> ⊢ Uses Set.univ fun x_1 => if lg_dart.C x_1 i b c x (y - 1) < 1152921504606846976 ∧ lg_dart.C x_1 i b c (x - 1) b < 1152921504606846976 then lg_cell x_1 (32 * (x - 1) + (y - 1)) b (lg_dart.C x_1 i b c (x - 1) y % 1073741824) (lg_dart.C x_1 i b c x (y - 1) / 1073741824) (lg_dart.Q x_1 i b c (x - 1) y % 2) (lg_dart.Q x_1 i b c (x - 1) y / 2 % 2) else 1152921504606846976
  have k (P : Prop) [Decidable P] (t W S e n z) : Uses Set.univ fun d => if P then lg_cell d t b W S e n else z := by
    simp only [lg_cell]; split_ifs; /-> h✝¹ : P;  h✝ : lg_pat (lg_ab W 1) (lg_ab S 1) e n = 0  ⊢ Uses Set.univ fun d => 0 -/ exacts [.const _, (col_uses ..).part trivial, .const _]
  exact ((C_uses (x - 1) y).map₂ (C_uses x (y - 1)) Prod.mk |>.map₂ (C_uses (x - 1) b) Prod.mk
    |>.map₂ (Q_uses i b c (x - 1) y) Prod.mk).bind _ fun u => k (u.1.1.2 < _ ∧ u.1.2 < _) _ (u.1.1.1 % _) (u.1.1.2 / _) (u.2 % 2) (u.2 / 2 % 2) _
termination_by (x, y)
decreasing_by all_goals omega

#pace Large.C_uses
theorem dart_uses : Uses Set.univ (lg_dart · i b c) := by
  have k {f : ℕ → ℕ → Draw → ℕ} (h : ∀ x y, Uses Set.univ (f x y)) :
      Uses Set.univ fun d x y => if x < c ∧ y < b then f x y d else 0 := by
    convert Uses.sum (s := range c) fun u _ => .sum (s := range b) fun v _ =>
      (h u v).map fun a x y => if x = u ∧ y = v then a else 0
    --> x✝² : Draw
    --> ⊢ (if x✝¹ < c ∧ x✝ < b then f x✝¹ x✝ x✝² else 0) = (∑ i ∈ range c, ∑ i_1 ∈ range b, fun x y => if x = i ∧ y = i_1 then f i i_1 x✝² else 0) x✝¹ x✝
    simp [ite_and]
  have X : Uses _ (outX · i b c) := k fun _ _ => (C_uses ..).map (· % _)
  --> X : Uses Set.univ fun x => outX x i b c
  have Y : Uses _ (outY · i b c) := k fun _ _ => (C_uses ..).map (· / _)
  --> Y : Uses Set.univ fun x => outY x i b c
  refine (X.map₂ Y Prod.mk |>.map₂ (C_uses i b c c b) Prod.mk |>.map₂ (Q_uses i b c (c - 1) b) Prod.mk).determines fun _ _ e => ?_
  --> x✝¹ x✝ : Draw
  --> e : (fun d => (((outX d i b c, outY d i b c), lg_dart.C d i b c c b), lg_dart.Q d i b c (c - 1) b)) x✝¹ = (fun d => (((outX d i b c, outY d i b c), lg_dart.C d i b c c b), lg_dart.Q d i b c (c - 1) b)) x✝
  --> ⊢ lg_dart x✝¹ i b c = lg_dart x✝ i b c
  simp only [Prod.mk_inj] at e
  --> e : ((outX x✝¹ i b c = outX x✝ i b c ∧ outY x✝¹ i b c = outY x✝ i b c) ∧ lg_dart.C x✝¹ i b c c b = lg_dart.C x✝ i b c c b) ∧ lg_dart.Q x✝¹ i b c (c - 1) b = lg_dart.Q x✝ i b c (c - 1) b
  simp only [dart_eq, e]

#pace Large.dart_uses
namespace Conf
variable {d i b c X Y Z x y} (h : Conf i b c X Y Z) (H : Hits i b c X Y Z d)
include h H

theorem Q_eq (hx : x < c) (hy : y ≤ b) : lg_dart.Q d i b c x y = state i b X Y x y := by
  induction x using Nat.strong_induction_on generalizing y with | _ x ix => induction y with
  --> ix : ∀ m < x, ∀ {y : ℕ}, m < c → y ≤ b → lg_dart.Q d i b c m y = state i b X Y m y
  --> ih : y ≤ b → lg_dart.Q d i b c x y = state i b X Y x y;  hy : y + 1 ≤ b
  --> ⊢ lg_dart.Q d i b c x (y + 1) = state i b X Y x (y + 1)
  | succ y ih => rw [lg_dart.Q]; /-> ⊢ (if y + 1 = 0 then if x = 0 then 0 else lg_wrap (lg_dart.Q d i b c (x - 1) b) else lg_next d (32 * x + (y + 1 - 1)) i (c - 1 - x) (y + 1 - 1) (lg_dart.Q d i b c x (y + 1 - 1))) = state i b X Y x (y + 1) -/ simpa [ih (by omega)] using! (H (x, y) (by simpa [hx])).1
  | zero =>
    --> ix : ∀ m < x, ∀ {y : ℕ}, m < c → y ≤ b → lg_dart.Q d i b c m y = state i b X Y m y;  hy : 0 ≤ b
    --> ⊢ lg_dart.Q d i b c x 0 = state i b X Y x 0
    rw [lg_dart.Q, state]
    --> ⊢ (if 0 = 0 then if x = 0 then 0 else lg_wrap (lg_dart.Q d i b c (x - 1) b) else lg_next d (32 * x + (0 - 1)) i (c - 1 - x) (0 - 1) (lg_dart.Q d i b c x (0 - 1))) = lg_pack (if 0 = 0 then 0 else lg_ab (X (x + 1) (0 - 1)) 1) (lg_ab (Y x 0) 1) (rowBits X x b / 2 ^ 0) (rowBits X (x + 1) 0) (flags i b Y x 0)
    obtain _ | x := x
    --> ix : ∀ m < 0, ∀ {y : ℕ}, m < c → y ≤ b → lg_dart.Q d i b c m y = state i b X Y m y;  hx : 0 < c
    --> ⊢ (if 0 = 0 then if 0 = 0 then 0 else lg_wrap (lg_dart.Q d i b c (0 - 1) b) else lg_next d (32 * 0 + (0 - 1)) i (c - 1 - 0) (0 - 1) (lg_dart.Q d i b c 0 (0 - 1))) = lg_pack (if 0 = 0 then 0 else lg_ab (X (0 + 1) (0 - 1)) 1) (lg_ab (Y 0 0) 1) (rowBits X 0 b / 2 ^ 0) (rowBits X (0 + 1) 0) (flags i b Y 0 0)
    · simp [rowBits, binary, h.zero, flags, lg_pack]
    --> ix : ∀ m < x + 1, ∀ {y : ℕ}, m < c → y ≤ b → lg_dart.Q d i b c m y = state i b X Y m y
    --> hx : x + 1 < c
    --> ⊢ (if 0 = 0 then if x + 1 = 0 then 0 else lg_wrap (lg_dart.Q d i b c (x + 1 - 1) b) else lg_next d (32 * (x + 1) + (0 - 1)) i (c - 1 - (x + 1)) (0 - 1) (lg_dart.Q d i b c (x + 1) (0 - 1))) = lg_pack (if 0 = 0 then 0 else lg_ab (X (x + 1 + 1) (0 - 1)) 1) (lg_ab (Y (x + 1) 0) 1) (rowBits X (x + 1) b / 2 ^ 0) (rowBits X (x + 1 + 1) 0) (flags i b Y (x + 1) 0)
    · simp [ix x (by omega) (by omega), lg_wrap, h.unpack x le_rfl, h.zero, flags, rowBits]

#pace Large.Conf.Q_eq
theorem C_eq (hx : x ≤ c) (hy : y ≤ b) : letI q := lg_dart.C d i b c x y
    q < 1152921504606846976 ∧ (y ≠ 0 → q % 1073741824 = X x (y - 1)) ∧ (x ≠ 0 → q / 1073741824 = Y (x - 1) y) := by
  induction x generalizing y with
  --> hx : 0 ≤ c
  --> ⊢ lg_dart.C d i b c 0 y < 1152921504606846976 ∧ (y ≠ 0 → lg_dart.C d i b c 0 y % 1073741824 = X 0 (y - 1)) ∧ (0 ≠ 0 → lg_dart.C d i b c 0 y / 1073741824 = Y (0 - 1) y)
  | zero => rw [lg_dart.C]; simp [h.zero]
  --> ix : ∀ {y : ℕ}, x ≤ c → y ≤ b → lg_dart.C d i b c x y < 1152921504606846976 ∧ (y ≠ 0 → lg_dart.C d i b c x y % 1073741824 = X x (y - 1)) ∧ (x ≠ 0 → lg_dart.C d i b c x y / 1073741824 = Y (x - 1) y)
  --> hx : x + 1 ≤ c
  --> ⊢ lg_dart.C d i b c (x + 1) y < 1152921504606846976 ∧ (y ≠ 0 → lg_dart.C d i b c (x + 1) y % 1073741824 = X (x + 1) (y - 1)) ∧ (x + 1 ≠ 0 → lg_dart.C d i b c (x + 1) y / 1073741824 = Y (x + 1 - 1) y)
  | succ x ix => induction y with
  --> hy : 0 ≤ b
  --> ⊢ lg_dart.C d i b c (x + 1) 0 < 1152921504606846976 ∧ (0 ≠ 0 → lg_dart.C d i b c (x + 1) 0 % 1073741824 = X (x + 1) (0 - 1)) ∧ (x + 1 ≠ 0 → lg_dart.C d i b c (x + 1) 0 / 1073741824 = Y (x + 1 - 1) 0)
  | zero => rw [lg_dart.C]; simp [h.zero]
  | succ y iy =>
    --> iy : y ≤ b → lg_dart.C d i b c (x + 1) y < 1152921504606846976 ∧ (y ≠ 0 → lg_dart.C d i b c (x + 1) y % 1073741824 = X (x + 1) (y - 1)) ∧ (x + 1 ≠ 0 → lg_dart.C d i b c (x + 1) y / 1073741824 = Y (x + 1 - 1) y)
    --> hy : y + 1 ≤ b
    --> ⊢ lg_dart.C d i b c (x + 1) (y + 1) < 1152921504606846976 ∧ (y + 1 ≠ 0 → lg_dart.C d i b c (x + 1) (y + 1) % 1073741824 = X (x + 1) (y + 1 - 1)) ∧ (x + 1 ≠ 0 → lg_dart.C d i b c (x + 1) (y + 1) / 1073741824 = Y (x + 1 - 1) (y + 1))
    have l := Nat.succ_le_succ h.le
    --> l : b.succ ≤ Nat.succ 26
    have k := Fills.col (H (x, y) (by simp; omega)).2 l (h.mX ..).1 (h.mY ..).1
    simp only [(h.mX ..).ab.1, (h.mY ..).ab.1, (h.mZ ..).2, pattern] at k
    --> k : lg_col (b + 1) (part d (32 * x + y)) (lg_pat (lg_ab (X x y) 1) (lg_ab (Y x y) 1) (lg_ab (X (x + 1) y) 1) (lg_ab (Y x (y + 1)) 1)) (X x y) (Y x y) (2 * lg_ab (X (x + 1) y) 1 * 4 + 2 * lg_ab (Y x (y + 1)) 1) 0 (lg_L (b * 16 + lg_pat (lg_ab (X x y) 1) (lg_ab (Y x y) 1) (lg_ab (X (x + 1) y) 1) (lg_ab (Y x (y + 1)) 1))) = X (x + 1) y + 1073741824 * Y x (y + 1)
    have e : lg_dart.C d i b c (x + 1) (y + 1) = X (x + 1) y + 1073741824 * Y x (y + 1) := by
      rw [lg_dart.C]
      simp [ix (by omega) hy, (ix (by omega) le_rfl).1, iy (by omega), h.Q_eq H hx hy, h.unpack x hy, lg_cell, k]
      --> ⊢ lg_pat (lg_ab (X x y) 1) (lg_ab (Y x y) 1) (lg_ab (X (x + 1) y) 1) (lg_ab (Y x (y + 1)) 1) = 0 → 0 = …
      simp +contextual [lg_pat]
    have E := (h.mX (x + 1) y).1.trans_le (Nat.pow_le_pow_right two_pos l)
    --> E : X (x + 1) y < 2 ^ Nat.succ 26
    have N := (h.mY x (y + 1)).1.trans_le (Nat.pow_le_pow_right two_pos l)
    --> N : Y x (y + 1) < 2 ^ Nat.succ 26
    simp only [e, field (E.trans (by decide : _ < 1073741824))]
    --> ⊢ X (x + 1) y + 1073741824 * Y x (y + 1) < 1152921504606846976 ∧ (y + 1 ≠ 0 → X (x + 1) y = X (x + 1) (y + 1 - 1)) ∧ (x + 1 ≠ 0 → Y x (y + 1) = Y (x + 1 - 1) (y + 1))
    clear * - E N; simp at E N ⊢; /-> E : X (x + 1) y < 134217728;  N : Y x (y + 1) < 134217728  ⊢ X (x + 1) y + 1073741824 * Y x (y + 1) < 1152921504606846976 -/ omega

#pace Large.Conf.C_eq
theorem out_eq : outX d i b c = X ∧ outY d i b c = Y := by
  simp only [funext_iff, ← forall_and, outX, outY]
  --> ⊢ ∀ (x x_1 : ℕ), (if x < c ∧ x_1 < b then lg_dart.C d i b c x (x_1 + 1) % 1073741824 else 0) = X x x_1 ∧ (if x < c ∧ x_1 < b then lg_dart.C d i b c (x + 1) x_1 / 1073741824 else 0) = Y x x_1
  intro x y; split_ifs with l
  --> x y : ℕ;  l : x < c ∧ y < b
  --> ⊢ lg_dart.C d i b c x (y + 1) % 1073741824 = X x y ∧ lg_dart.C d i b c (x + 1) y / 1073741824 = Y x y
  · exact ⟨(h.C_eq H l.1.le l.2).2.1 y.succ_ne_zero, (h.C_eq H l.1 l.2.le).2.2 x.succ_ne_zero⟩
  --> x y : ℕ;  l : ¬(x < c ∧ y < b)  ⊢ 0 = X x y ∧ 0 = Y x y
  · simp [h.out x y l]

#pace Large.Conf.out_eq
theorem dart (z : 0 < floorCount b c X Y) : lg_dart d i b c = score i b c X Y := by
  simp only [dart_eq, h.out_eq H, h.Q_eq H (Nat.sub_one_lt h.pos.ne') le_rfl]
  --> ⊢ (if state i b X Y (c - 1) b < 1152921504606846976 ∧ lg_dart.C d i b c c b < 1152921504606846976 ∧ 0 < ∏ x ∈ range (b - 1), min (∑ x_1 ∈ range c, Y x_1 (x + 1)) 1 ∧ 0 < floorCount b c X Y then score i b c X Y else 0) = score i b c X Y
  exact if_pos ⟨(h.unpack _ le_rfl).1, (h.C_eq H le_rfl le_rfl).1, by simpa [Nat.pos_iff_ne_zero, prod_eq_zero_iff] using h.cY, z⟩

#pace Large.Conf.dart
theorem unique {X' Y' Z'} (h' : Conf i b c X' Y' Z') (H' : Hits i b c X' Y' Z' d) : X = X' ∧ Y = Y' ∧ Z = Z' := by
  have e := h'.out_eq H'
  --> e : outX d i b c = X' ∧ outY d i b c = Y'
  simp only [h.out_eq H] at e
  --> e : X = X' ∧ Y = Y'
  obtain ⟨rfl, rfl⟩ := e
  --> h' : Conf i b c X Y Z';  H' : Hits i b c X Y Z' d  ⊢ X = X ∧ Y = Y ∧ Z = Z'
  refine ⟨rfl, rfl, funext₂ fun x y => ?_⟩
  --> x y : ℕ  ⊢ Z x y = Z' x y
  by_cases l : x < c ∧ y < b
  --> l : x < c ∧ y < b
  · exact Fills.unique (H (x, y) (by simpa)).2 (H' (x, y) (by simpa)).2 (h.mZ ..).1 (h'.mZ ..).1 ((h.mZ ..).2.trans (h'.mZ ..).2.symm)
  --> l : ¬(x < c ∧ y < b)
  · simp only [h.out x y l, h'.out x y l]

#pace Large.Conf.unique
end Conf
end
end Large

end

section -- Large.Bridge


/-! Every bridge gives a factor `0.444` on top of `wbar`. -/
namespace Large
open Finset Base Problem Bethe

theorem le_bridges {G s : Finset Bond} (p : IsPoly G) (hs : s ⊆ G)
    (h : ∀ e ∈ s, ∃ P : Site → Prop, ∀ f ∈ G, (P f.1 ↔ P (tip f)) ↔ f ≠ e) :
    wB G * 1.001 ^ #(verts G) ≤ wbar G * 0.444 ^ #s := by
  classical
  obtain ⟨o, ho⟩ := p.verts_nonempty
  --> o : Site;  ho : o ∈ verts G
  replace h (e) (he : e ∈ s) : ∃ (P : Site → Prop) (u : Site), ¬P o ∧ P u ∧ (e.1 = u ∨ tip e = u)
      ∧ ∀ f ∈ G, f ≠ e → (P f.1 ↔ P (tip f)) := by
    obtain ⟨P, k⟩ := h e he
    --> P : Site → Prop;  k : ∀ f ∈ G, (P f.1 ↔ P (tip f)) ↔ f ≠ e
    have := k e (hs he)
    --> this : (P e.1 ↔ P (tip e)) ↔ e ≠ e
    exact ⟨fun v => ¬(P v ↔ P o), if P e.1 ↔ P o then tip e else e.1, by clear * - k this; /-> ⊢ ¬(fun v => ¬(P v ↔ P o)) o ∧ (fun v => ¬(P v ↔ P o)) (if P e.1 ↔ P o then tip e else e.1) ∧ ((e.1 = if P e.1 ↔ P o then tip e else e.1) ∨ tip e = if P e.1 ↔ P o then tip e else e.1) ∧ ∀ f ∈ G, f ≠ e → ((fun v => ¬(P v ↔ P o)) f.1 ↔ (fun v => ¬(P v ↔ P o)) (tip f)) -/ grind only⟩
  choose! P u no pu eu k using h
  --> P : Bond → Site → Prop;  u : Bond → Site;  no : ∀ e ∈ s, ¬P e o;  pu : ∀ e ∈ s, P e (u e)
  --> eu : ∀ e ∈ s, e.1 = u e ∨ tip e = u e;  k : ∀ e ∈ s, ∀ f ∈ G, f ≠ e → (P e f.1 ↔ P e (tip f))
  have both {e f} (he : e ∈ s) (hf : f ∈ s) (n : e ≠ f) : (P f e.1 ↔ P f (u e)) ∧ (P f (tip e) ↔ P f (u e)) := by
    obtain a | a := eu e he <;> simp [← a, k f hf e (hs he) n]
  have conn {e f} (he : e ∈ s) (hf : f ∈ s) (n : e ≠ f) (a : P f (u e)) := p.conn
    (fun v => P e v ∧ ¬P f v ∨ P e (u f) ∧ P f v) fun g hg => by
      --> e f : Bond;  he : e ∈ s;  hf : f ∈ s;  n : e ≠ f;  a : P f (u e);  g : Bond;  hg : g ∈ G
      --> ⊢ P e g.1 ∧ ¬P f g.1 ∨ P e (u f) ∧ P f g.1 ↔ P e (tip g) ∧ ¬P f (tip g) ∨ P e (u f) ∧ P f (tip g)
      obtain rfl | x := eq_or_ne g e
      --> he : g ∈ s;  n : g ≠ f;  a : P f (u g)
      --> ⊢ P g g.1 ∧ ¬P f g.1 ∨ P g (u f) ∧ P f g.1 ↔ P g (tip g) ∧ ¬P f (tip g) ∨ P g (u f) ∧ P f (tip g)
      · simp [both he hf n, a]
      --> x : g ≠ e
      obtain rfl | y := eq_or_ne g f
      --> hf : g ∈ s;  n : e ≠ g;  a : P g (u e)
      --> ⊢ P e g.1 ∧ ¬P g g.1 ∨ P e (u g) ∧ P g g.1 ↔ P e (tip g) ∧ ¬P g (tip g) ∨ P e (u g) ∧ P g (tip g)
      · simp [both hf he x, ← and_or_left, em']
      --> y : g ≠ f
      · simp only [k e he g hg x, k f hf g hg y]
  --> conn : ∀ {e f : Bond}, e ∈ s → f ∈ s → e ≠ f → P f (u e) → ∀ x ∈ verts G, ∀ y ∈ verts G, P e x ∧ ¬P f x ∨ P e (u f) ∧ P f x → P e y ∧ ¬P f y ∨ P e (u f) ∧ P f y
  have uv {e} (he : e ∈ s) := mem_verts.2 ⟨e, hs he, eu e he⟩
  --> uv : ∀ {e : Bond}, e ∈ s → u e ∈ verts G
  have anti {e f} (he : e ∈ s) (hf : f ∈ s) (a : P f (u e)) (b : P e (u f)) : e = f := by_contra fun n => by
    --> e f : Bond;  he : e ∈ s;  hf : f ∈ s;  a : P f (u e);  b : P e (u f);  n : ¬e = f  ⊢ False
    simpa [a, b, no e he, no f hf] using conn he hf n a _ (uv he) o ho
  have pi (n) (h : 1 ≤ n) : 0 ≤ 1 - 2 * piB ^ n := by
    linear_combination 2 * (pow_le_of_le_one (piB_mem.1.trans' (by norm_num)) (piB_mem.2.trans (by norm_num)) (Nat.ne_of_gt h)).trans piB_mem.2
  refine (wB_mul_le_cuts p (fun v => -(#{f ∈ s | P f v ∧ v ≠ u f} : ℤ)) (fun v => if v ∈ s.image u then 1 else deg G v) ho
    fun x hx => ?_).trans (mul_le_mul_of_nonneg_left ?_ (wbar_nonneg G))
  --> x : Site;  hx : x ∈ (verts G).erase o
  --> ⊢ ∃ X, x ∈ X ∧ o ∉ X ∧ (∀ y ∈ X, y = x ∨ -↑(#({f ∈ s | P f y ∧ y ≠ u f})) < -↑(#({f ∈ s | P f x ∧ x ≠ u f}))) ∧ cutSize G X ≤ if x ∈ image u s then 1 else deg G x
  · split_ifs with m
    swap; /-> m : x ∉ image u s  ⊢ ∃ X, x ∈ X ∧ o ∉ X ∧ … ∧ cutSize G X ≤ deg G x -/ exact ⟨{x}, by simp [cutSize_singleton, (ne_of_mem_erase hx).symm]⟩
    --> m : x ∈ image u s  ⊢ ∃ X, x ∈ X ∧ o ∉ X ∧ … ∧ cutSize G X ≤ 1
    obtain ⟨e, he, rfl⟩ := mem_image.1 m
    --> e : Bond;  he : e ∈ s;  hx : u e ∈ (verts G).erase o;  m : u e ∈ image u s
    --> ⊢ ∃ X, u e ∈ X ∧ o ∉ X ∧ (∀ y ∈ X, y = u e ∨ -↑(#({f ∈ s | P f y ∧ y ≠ u f})) < -↑(#({f ∈ s | P f (u e) ∧ u e ≠ u f}))) ∧ cutSize G X ≤ 1
    refine ⟨{v ∈ verts G | P e v}, by simp [uv he, pu e he], by simp [no e he], fun y hy => (em _).imp_right fun n => ?_,
      card_le_one_iff_subset_singleton.2 ⟨e, fun g => ?_⟩⟩
    --> y : Site;  hy : y ∈ {v ∈ verts G | P e v};  n : ¬y = u e
    --> ⊢ -↑(#({f ∈ s | P f y ∧ y ≠ u f})) < -↑(#({f ∈ s | P f (u e) ∧ u e ≠ u f}))
    · rw [mem_filter] at hy
      --> hy : y ∈ verts G ∧ P e y
      refine neg_lt_neg (Nat.cast_lt.2 (card_lt_card ⟨monotone_filter_right _ fun f hf ⟨a, b⟩ => ?_,
        fun m => by simpa [he, hy, n] using @m e⟩))
      --> f : Bond;  hf : f ∈ s;  x✝ : P f (u e) ∧ u e ≠ u f;  a : P f (u e);  b : u e ≠ u f  ⊢ P f y ∧ y ≠ u f
      have n := ne_of_apply_ne u b
      --> n : e ≠ f
      have := conn he hf n a y hy.1 o ho
      --> this : P e y ∧ ¬P f y ∨ P e (u f) ∧ P f y → P e o ∧ ¬P f o ∨ P e (u f) ∧ P f o
      exact ⟨by_contra fun q => by simp [no e he, no f hf, hy, q] at this, fun q => n (anti he hf a (q ▸ hy.2))⟩
    --> g : Bond
    --> ⊢ g ∈ {e_1 ∈ G | ¬(e_1.1 ∈ {v ∈ verts G | P e v} ↔ tip e_1 ∈ {v ∈ verts G | P e v})} → g ∈ {e}
    · simp only [mem_filter, mem_singleton]
      --> ⊢ g ∈ G ∧ ¬(g.1 ∈ verts G ∧ P e g.1 ↔ tip g ∈ verts G ∧ P e (tip g)) → g = e
      exact fun ⟨hg, n⟩ => by_contra fun q => n (by simp [mem_bonds.1 (subset_bonds.2 Subset.rfl hg), k e he g hg q])
  --> ⊢ ∏ x ∈ (verts G).erase o, (1 - 2 * piB ^ if x ∈ image u s then 1 else deg G x) / (1 - 2 * piB ^ deg G x) ≤ 0.444 ^ #s
  have d {x} (hx : x ∈ (verts G).erase o) := Nat.le_of_lt (p.deg_mem (mem_of_mem_erase hx)).1
  --> d : ∀ {x : Site}, x ∈ (verts G).erase o → 1 ≤ deg G x
  refine (prod_le_prod (g := fun v => if v ∈ s.image u then 0.444 else 1) (fun x hx => div_nonneg
    (pi _ (by split_ifs; rfl; exact d hx)) (pi _ (d hx))) fun x hx => ?_).trans_eq ?_
  --> x : Site;  hx : x ∈ (verts G).erase o  ⊢ … ≤ if x ∈ image u s then 0.444 else 1
  · split_ifs
    --> h✝ : x ∈ image u s  ⊢ (1 - 2 * piB ^ 1) / (1 - 2 * piB ^ deg G x) ≤ 0.444
    · exact div_le_of_le_mul₀ (pi _ (d hx)) (by norm_num) (by linear_combination 0.444 * p.fac_ge (mem_of_mem_erase hx) + 2 * piB_mem.1)
    --> h✝ : x ∉ image u s  ⊢ (1 - 2 * piB ^ deg G x) / (1 - 2 * piB ^ deg G x) ≤ 1
    · exact div_self_le_one _
  --> ⊢ (∏ i ∈ (verts G).erase o, if i ∈ image u s then 0.444 else 1) = 0.444 ^ #s
  rw [prod_ite_mem, inter_eq_right.2 (image_subset_iff.2 fun e he => mem_erase.2 ⟨fun q : u e = o => no e he (q ▸ pu e he), uv he⟩),
    prod_const, card_image_of_injOn (f := u) fun e he f hf q => anti he hf (q ▸ pu f hf) (q ▸ pu e he)]

#pace Large.le_bridges
end Large

end

section -- Large.Encode




/-! A polymer as masks, and its reflections. -/
namespace Large
open Finset Base Problem Bethe Chance Numerics
noncomputable section
variable {G G' : Finset Bond} {b c i x y k t : ℕ} {j : Fin 3} {u v : Site}

def into (G : Finset Bond) (j : Fin 3) (v : Site) : ℕ := if (v - Pi.single j 1, j) ∈ G then 1 else 0
def mask (b : ℕ) (G : Finset Bond) (j : Fin 3) (x y : ℕ) : ℕ := binary (fun k => into G j (pt x y k)) (b + 1)

theorem into_lt (G j v) : into G j v < 2 := by unfold into; /-> ⊢ (if (v - Pi.single j 1, j) ∈ G then 1 else 0) < 2 -/ split_ifs <;> decide
#pace Large.into_lt
theorem into_tip {e : Bond} : into G e.2 (tip e) ≠ 0 ↔ e ∈ G := by simp [into, tip]
#pace Large.into_tip
theorem into_verts (h : into G j v ≠ 0) : v - Pi.single j 1 ∈ verts G ∧ v ∈ verts G := by
  simpa [tip] using mem_bonds.1 (subset_bonds.2 Subset.rfl (ite_ne_right_iff.1 h).1)
#pace Large.into_verts
theorem into_eq : into G j v = ∑ e ∈ G, if e.2 = j ∧ tip e = v then 1 else 0 := by
  rw [into, ← sum_ite_eq' G _ fun _ => 1]
  --> ⊢ (∑ x ∈ G, if x = (v - Pi.single j 1, j) then 1 else 0) = ∑ e ∈ G, if e.2 = j ∧ tip e = v then 1 else 0
  refine sum_congr rfl fun e _ => if_congr ?_ rfl rfl
  --> e : Bond;  x✝ : e ∈ G  ⊢ e = (v - Pi.single j 1, j) ↔ e.2 = j ∧ tip e = v
  rw [Prod.ext_iff, and_comm]; /-> ⊢ e.2 = (v - Pi.single j 1, j).2 ∧ e.1 = (v - Pi.single j 1, j).1 ↔ e.2 = j ∧ tip e = v -/ simp +contextual [tip, eq_sub_iff_add_eq]

#pace Large.into_eq
theorem deg_pt : deg G (pt x y k) = into G 0 (pt x y k) + into G 1 (pt x y k) + into G 0 (pt (x + 1) y k)
    + into G 1 (pt x (y + 1) k) + into G 2 (pt x y k) + into G 2 (pt x y (k + 1)) := by
  have a (v) : deg G v = ∑ j, into G j (v + Pi.single j 1) + ∑ j, into G j v := by
    simp only [← net_ends, Net.ends, card_filter, into_eq, sum_comm (s := (univ : Finset (Fin 3))), ite_and, sum_ite_eq]
    --> ⊢ ((∑ i ∈ G, if net.a i = v then 1 else 0) + ∑ i ∈ G, if net.b i = v then 1 else 0) = (∑ x ∈ G, if x.2 ∈ univ then if tip x = v + Pi.single x.2 1 then 1 else 0 else 0) + ∑ x ∈ G, if x.2 ∈ univ then if tip x = v then 1 else 0 else 0
    simp [tip, net, -sum_boole]; /-> ⊢ ((∑ i ∈ G, if i.1 = v then 1 else 0) + ∑ i ∈ G, if i.1 + Pi.single i.2 1 = v then 1 else 0) = (∑ x ∈ G, if x.1 = v then 1 else 0) + ∑ x ∈ G, if x.1 + Pi.single x.2 1 = v then 1 else 0 -/ congr!
  have e : pt x y k + Pi.single 0 1 = pt (x + 1) y k ∧ pt x y k + Pi.single 1 1 = pt x (y + 1) k
      ∧ pt x y k + Pi.single 2 1 = pt x y (k + 1) := by simp only [site_eq, Pi.add_apply]; simp [pt]
  simp only [a, Fin.sum_univ_three, e]; /-> ⊢ into G 0 (pt (x + 1) y k) + into G 1 (pt x (y + 1) k) + into G 2 (pt x y (k + 1)) + (… + into G 2 (pt x y k)) = into G 0 (pt x y k) + into G 1 (pt x y k) + into G 0 (pt (x + 1) y k) + into G 1 (pt x (y + 1) k) + into G 2 (pt x y k) + into G 2 (pt x y (k + 1)) -/ ring

#pace Large.deg_pt
def mirror (j : Fin 3) (L : ℕ) : lat ≃g lat where
  toEquiv := Function.Involutive.toPerm (fun v i => if i = j then L - 1 - v i else v i) fun v => by
    --> ⊢ (fun v i => if i = j then ↑L - 1 - v i else v i) ((fun v i => if i = j then ↑L - 1 - v i else v i) v) = v
    ext i; /-> i : Fin 3  ⊢ (fun v i => if i = j then ↑L - 1 - v i else v i) ((fun v i => if i = j then ↑L - 1 - v i else v i) v) i = v i -/ by_cases i = j <;> simp [*]
  map_rel_iff' {u v} := by
    --> ⊢ lat.Adj ((Function.Involutive.toPerm (fun v i => if i = j then ↑L - 1 - v i else v i) ⋯) u) ((Function.Involutive.toPerm (fun v i => if i = j then ↑L - 1 - v i else v i) ⋯) v) ↔ lat.Adj u v
    rw [lat_adj_sum, lat_adj_sum, sum_congr rfl fun i _ => ?_]
    --> i : Fin 3;  x✝ : i ∈ univ  ⊢ (… u i - … v i).natAbs = (u i - v i).natAbs
    change (ite .. - ite .. : ℤ).natAbs = _; /-> ⊢ ((if i = j then ↑L - 1 - u i else u i) - if i = j then ↑L - 1 - v i else v i).natAbs = (u i - v i).natAbs -/ split_ifs <;> omega
theorem mirror_apply {i : Fin 3} : mirror j k v i = if i = j then k - 1 - v i else v i := rfl
#pace Large.mirror_apply
def reflect (b c : ℕ) (j : Fin 3) : Finset Bond → Finset Bond := image (mapBond (mirror j (![c, b, b] j)))

theorem into_reflect {i : Fin 3} (h : ∀ l, if l = j then u l + v l + (if j = i then 0 else 1) = ![c, b, b] j else u l = v l) :
    into (reflect b c j G) i v = into G i u := by
  refine if_congr (Iff.trans (.of_eq (congrArg _ (bond_ext ?_))) (mapBond_symm _).injective.mem_finset_image) rfl rfl
  --> ⊢ (v - Pi.single i 1, i).1 = (mapBond (mirror j (![c, b, b] j)) (u - Pi.single i 1, i)).1 ∧ tip (v - Pi.single i 1, i) = tip (mapBond (mirror j (![c, b, b] j)) (u - Pi.single i 1, i)) ∨ (v - Pi.single i 1, i).1 = tip (mapBond (mirror j (![c, b, b] j)) (u - Pi.single i 1, i)) ∧ tip (v - Pi.single i 1, i) = (mapBond (mirror j (![c, b, b] j)) (u - Pi.single i 1, i)).1
  have s := mapBond_spec (mirror j (![c, b, b] j)) (u - Pi.single i 1, i)
  generalize ![c, b, b] j = L at h s
  --> L : ℕ;  h : ∀ (l : Fin 3), if l = j then (u l + v l + if j = i then 0 else 1) = ↑L else u l = v l
  --> s : (mapBond (mirror j L) (u - Pi.single i 1, i)).1 = (mirror j L) (u - Pi.single i 1, i).1 ∧ tip (mapBond (mirror j L) (u - Pi.single i 1, i)) = (mirror j L) (tip (u - Pi.single i 1, i)) ∨ (mapBond (mirror j L) (u - Pi.single i 1, i)).1 = (mirror j L) (tip (u - Pi.single i 1, i)) ∧ tip (mapBond (mirror j L) (u - Pi.single i 1, i)) = (mirror j L) (u - Pi.single i 1, i).1
  --> ⊢ (v - Pi.single i 1, i).1 = (mapBond (mirror j L) (u - Pi.single i 1, i)).1 ∧ tip (v - Pi.single i 1, i) = tip (mapBond (mirror j L) (u - Pi.single i 1, i)) ∨ (v - Pi.single i 1, i).1 = tip (mapBond (mirror j L) (u - Pi.single i 1, i)) ∧ tip (v - Pi.single i 1, i) = (mapBond (mirror j L) (u - Pi.single i 1, i)).1
  have : mirror j L u = (if j = i then v - Pi.single i 1 else v)
      ∧ mirror j L (u - Pi.single i 1) = if j = i then v else v - Pi.single i 1 := by
    simp only [funext_iff, ← forall_and, mirror_apply, ite_apply, Pi.sub_apply, Pi.single_apply]
    --> ⊢ ∀ (x : Fin 3), ((if x = j then ↑L - 1 - u x else u x) = if j = i then v x - if x = i then 1 else 0 else v x) ∧ (if x = j then ↑L - 1 - (u x - if x = i then 1 else 0) else u x - if x = i then 1 else 0) = if j = i then v x else v x - if x = i then 1 else 0
    intro l; specialize h l; clear s; /-> l : Fin 3;  h : if l = j then (u l + v l + if j = i then 0 else 1) = ↑L else u l = v l  ⊢ ((if l = j then ↑L - 1 - u l else u l) = if j = i then v l - if l = i then 1 else 0 else v l) ∧ (if l = j then ↑L - 1 - (u l - if l = i then 1 else 0) else u l - if l = i then 1 else 0) = if j = i then v l else v l - if l = i then 1 else 0 -/ grind only
  have t (v : Site) : tip (v - Pi.single i 1, i) = v := sub_add_cancel ..
  obtain s | s := s <;> simp only [s, this, t] <;> split_ifs <;> simp

#pace Large.into_reflect
theorem spans_of_mem {n : Fin 3 → ℕ} (l : n 2 ≤ n 1) (h : G ∈ polys n) : Spans (n 1) (n 0) G := by
  obtain ⟨p, e, z⟩ := mem_polys'.1 h
  --> p : Bethe.IsPoly G;  e : dims (verts G) = n;  z : lo (verts G) = 0
  refine ⟨p, fun v hv => ?_, fun j => ?_, fun j q => ?_⟩
  --> v : Site;  hv : v ∈ verts G  ⊢ ∀ (j : Fin 3), 0 ≤ v j ∧ v j < ↑(![n 0, n 1, n 1] j)
  · have := mem_brick.1 (subset_bonds.1 (mem_polys.1 h).1 hv)
    --> this : ∀ (i : Fin 3), 0 ≤ v i ∧ v i < ↑(n i)
    simp [forall_fin3] at this ⊢; /-> this : (0 ≤ v 0 ∧ v 0 < ↑(n 0)) ∧ (0 ≤ v 1 ∧ v 1 < ↑(n 1)) ∧ 0 ≤ v 2 ∧ v 2 < ↑(n 2)  ⊢ (0 ≤ v 0 ∧ v 0 < ↑(n 0)) ∧ (0 ≤ v 1 ∧ v 1 < ↑(n 1)) ∧ 0 ≤ v 2 ∧ v 2 < ↑(n 1) -/ omega
  --> j : Fin 3  ⊢ ∃ v ∈ verts G, v j = 0
  · simpa [z, eq_comm] using exists_lo p.verts_nonempty j
  --> j : Fin 3;  q : j ≠ 2  ⊢ ∃ v ∈ verts G, v j = ↑(![n 0, n 1, n 1] j) - 1
  · rw [show ![n 0, n 1, n 1] j = n j by revert j; simp [forall_fin3], ← e]
    --> ⊢ ∃ v ∈ verts G, v j = ↑(dims (verts G) j) - 1
    simpa [dims, cast_span p.verts_nonempty, z, eq_comm] using exists_hi p.verts_nonempty j

#pace Large.spans_of_mem
namespace Spans
variable (h : Spans b c G)
include h

theorem flip (hj : j ≠ 2) : Spans b c (reflect b c j G) := by
  refine ⟨h.poly.iso _, ?_, fun i => ?_, fun i hi => ?_⟩ <;>
    simp only [reflect, verts_iso, forall_mem_image, exists_mem_image, mirror_apply]
  --> ⊢ ∀ ⦃x : Site⦄, x ∈ verts G → ∀ (j_1 : Fin 3), (0 ≤ if j_1 = j then ↑(![c, b, b] j) - 1 - x j_1 else x j_1) ∧ (if j_1 = j then ↑(![c, b, b] j) - 1 - x j_1 else x j_1) < ↑(![c, b, b] j_1)
  · intro v hv i; have := h.box v hv i; /-> v : Site;  hv : v ∈ verts G;  i : Fin 3;  this : 0 ≤ v i ∧ v i < ↑(![c, b, b] i)  ⊢ (0 ≤ if i = j then ↑(![c, b, b] j) - 1 - v i else v i) ∧ (if i = j then ↑(![c, b, b] j) - 1 - v i else v i) < ↑(![c, b, b] i) -/ split_ifs <;> subst_vars <;> omega
  --> i : Fin 3  ⊢ ∃ x ∈ verts G, (if i = j then ↑(![c, b, b] j) - 1 - x i else x i) = 0
  · split_ifs with e
    --> e : i = j  ⊢ ∃ x ∈ verts G, ↑(![c, b, b] j) - 1 - x i = 0
    exacts [(h.high j hj).imp (by simp +contextual [e]), h.low i]
  --> i : Fin 3;  hi : i ≠ 2
  --> ⊢ ∃ x ∈ verts G, (if i = j then ↑(![c, b, b] j) - 1 - x i else x i) = ↑(![c, b, b] i) - 1
  · split_ifs with e
    --> e : i = j  ⊢ ∃ x ∈ verts G, ↑(![c, b, b] j) - 1 - x i = ↑(![c, b, b] i) - 1
    exacts [(h.low j).imp (by simp +contextual [e]), h.high i hi]

#pace Large.Spans.flip
theorem vanish (n : ¬(x < c ∧ y < b ∧ 0 < k ∧ k ≤ b) ∨ pt x y k j = 0) : into G j (pt x y k) = 0 := by
  by_contra q
  --> q : ¬into G j (pt x y k) = 0  ⊢ False
  obtain n | n := n
  --> n : ¬(x < c ∧ y < b ∧ 0 < k ∧ k ≤ b)
  · have := h.box _ (into_verts q).2; simp [forall_fin3, pt] at this; /-> this : x < c ∧ y < b ∧ 1 ≤ k ∧ k ≤ b -/ omega
  --> n : pt x y k j = 0
  · simpa [n] using (h.box _ (into_verts q).1 j).1

#pace Large.Spans.vanish
theorem bit : digit (mask b G j x y) k = into G j (pt x y k) :=
  digit_binary (fun _ => into_lt ..) (fun _ _ => h.vanish (.inl (by omega))) k

#pace Large.Spans.bit
theorem cross (hj : j ≠ 2) (ht : t < ![c, b, b] j - 1) : ∃ x < c, ∃ y < b, mask b G j x y ≠ 0 ∧ ∃ k, pt x y k j = (t + 1 : ℕ) := by
  obtain ⟨u, hu, _⟩ := h.low j
  --> u : Site;  hu : u ∈ verts G;  right✝ : u j = 0
  obtain ⟨v, hv, _⟩ := h.high j hj
  --> v : Site;  hv : v ∈ verts G;  right✝ : v j = ↑(![c, b, b] j) - 1
  by_contra n
  --> n : ¬∃ x < c, ∃ y < b, mask b G j x y ≠ 0 ∧ ∃ k, pt x y k j = ↑(t + 1)  ⊢ False
  refine absurd (h.poly.conn (· j ≤ t) (fun e he => ?_) u hu v hv (by omega)) (by omega)
  --> e : Bond;  he : e ∈ G  ⊢ e.1 j ≤ ↑t ↔ tip e j ≤ ↑t
  rw [← into_tip] at he
  --> he : into G e.2 (tip e) ≠ 0
  obtain ⟨x, hx, y, hy, k, hk, q⟩ := h.cover (into_verts he).2
  --> x : ℕ;  hx : x < c;  y : ℕ;  hy : y < b;  k : ℕ;  hk : k < b + 1;  q : pt x y k = tip e
  have (a : j = e.2) (l : tip e j = (t + 1 : ℕ)) :=
    n ⟨x, hx, y, hy, fun z => he (a ▸ q ▸ binary_eq_zero.1 z k hk), k, q ▸ l⟩
  --> this : j = e.2 → tip e j = ↑(t + 1) → False
  clear * - this; simp only [tip, Pi.add_apply, Pi.single_apply] at this ⊢
  --> this : j = e.2 → (e.1 j + if j = e.2 then 1 else 0) = ↑(t + 1) → False
  --> ⊢ e.1 j ≤ ↑t ↔ (e.1 j + if j = e.2 then 1 else 0) ≤ ↑t
  split_ifs at this ⊢ with a
  --> a : j = e.2;  this : j = e.2 → e.1 j + 1 = ↑(t + 1) → False  ⊢ e.1 j ≤ ↑t ↔ e.1 j + 1 ≤ ↑t
  · have : ¬_ := this a; clear * - this; /-> this : ¬e.1 j + 1 = ↑(t + 1) -/ omega
  --> a : ¬j = e.2;  this : j = e.2 → e.1 j + 0 = ↑(t + 1) → False  ⊢ e.1 j ≤ ↑t ↔ e.1 j + 0 ≤ ↑t
  · rw [add_zero]

#pace Large.Spans.cross
theorem conf (F : Num.facts) (l : b ≤ c) (hc : c < 27) : Conf (lg_ins (b * 27 + c)) b c (mask b G 0) (mask b G 1) (mask b G 2) := by
  have m (j x y) : Mask b (mask b G j x y) := ⟨binary_lt (fun _ => into_lt ..) _, by rw [← digit_zero, h.bit, h.vanish (by simp)]⟩
  obtain ⟨_, p, -⟩ := h.cover h.poly.verts_nonempty.choose_spec
  --> p : w✝ < c
  refine ⟨F, F.2.2.2.2.2.2.2.2.2.2.2.1 b (by omega) c hc, p.pos, by omega, m 0, m 1, m 2, fun t => ?_, fun x y n => ?_,
    fun t ht => ?_, fun t ht => ?_⟩
  --> t : ℕ  ⊢ mask b G 0 0 t = 0 ∧ mask b G 1 t 0 = 0
  · and_intros <;> exact binary_eq_zero.2 fun _ _ => h.vanish (.inr rfl)
  --> x y : ℕ;  n : ¬(x < c ∧ y < b)  ⊢ mask b G 0 x y = 0 ∧ mask b G 1 x y = 0 ∧ mask b G 2 x y = 0
  · and_intros <;> exact binary_eq_zero.2 fun _ _ => h.vanish (.inl fun a => n ⟨a.1, a.2.1⟩)
  --> t : ℕ;  ht : t < c - 1  ⊢ ∃ y < b, mask b G 0 (t + 1) y ≠ 0
  · obtain ⟨x, -, y, l, n, k, e⟩ := h.cross (j := 0) (by decide) ht
    --> x y : ℕ;  l : y < b;  n : mask b G 0 x y ≠ 0;  k : ℕ;  e : pt x y k 0 = ↑(t + 1)
    exact ⟨y, l, Int.ofNat.inj e ▸ n⟩
  --> t : ℕ;  ht : t < b - 1  ⊢ ∃ x < c, mask b G 1 x (t + 1) ≠ 0
  · obtain ⟨x, l, y, -, n, k, e⟩ := h.cross (j := 1) (by decide) ht
    --> x : ℕ;  l : x < c;  y : ℕ;  n : mask b G 1 x y ≠ 0;  k : ℕ;  e : pt x y k 1 = ↑(t + 1)
    exact ⟨x, l, Int.ofNat.inj e ▸ n⟩

#pace Large.Spans.conf
theorem floor : 0 < floorCount b c (mask b G 0) (mask b G 1) := by
  obtain ⟨v, hv, z⟩ := h.low 2
  --> v : Site;  hv : v ∈ verts G;  z : v 2 = 0
  obtain ⟨x, -, y, -, k, -, rfl⟩ := h.cover hv
  --> x y k : ℕ;  hv : pt x y k ∈ verts G;  z : pt x y k 2 = 0
  obtain rfl : k = 1 := by simp [pt] at z; /-> z : ↑k - 1 = 0 -/ omega
  refine Nat.pos_of_ne_zero fun n => ?_
  --> n : floorCount b c (mask b G 0) (mask b G 1) = 0  ⊢ False
  simp only [floorCount, ← digit_zero, ← digit_succ, h.bit, sum_eq_zero_iff, mem_range, add_eq_zero] at n
  --> n : ∀ i < c, ∀ i_1 < b, into G 0 (pt i i_1 (0 + 1)) = 0 ∧ into G 1 (pt i i_1 (0 + 1)) = 0
  have k (x y) : into G 0 (pt x y 1) = 0 ∧ into G 1 (pt x y 1) = 0 :=
    if l : x < c ∧ y < b then n x l.1 y l.2 else by and_intros <;> exact h.vanish (.inl fun a => l ⟨a.1, a.2.1⟩)
  simpa [deg_pt, k, h.vanish (.inr z), (into_lt ..).not_ge] using (h.poly.deg_mem hv).1

#pace Large.Spans.floor
theorem subset (h' : Spans b c G') (q : ∀ j, mask b G j = mask b G' j) : G ⊆ G' := fun e he => by
  --> ⊢ e ∈ G'
  rw [← into_tip] at he ⊢
  --> he : into G e.2 (tip e) ≠ 0  ⊢ into G' e.2 (tip e) ≠ 0
  obtain ⟨x, -, y, -, k, -, a⟩ := h.cover (into_verts he).2
  --> x y k : ℕ;  a : pt x y k = tip e
  rwa [← a, ← h'.bit, ← q, h.bit, a]

#pace Large.Spans.subset
theorem wbar_eq : wbar G = 1.269 * ∏ x ∈ range c, ∏ y ∈ range b, around (mask b G 0) (mask b G 1) x y (colW (b + 1)) (mask b G 2 x y) := by
  rw [wbar, ← h.prod_pt _ fun v n => deg_pos.1 (Nat.pos_of_ne_zero (ne_of_apply_ne gbar n))]
  --> ⊢ 1.269 * ∏ x ∈ range c, ∏ y ∈ range b, ∏ k ∈ range (b + 1), gbar (deg G (pt x y k)) = …
  simp only [around, colW, h.bit, deg_pt]

#pace Large.Spans.wbar_eq
theorem cut_eq (hj : j.1 < 2) : cutCount b c (mask b G 0) (mask b G 1) j t = #{e ∈ G | e.2 = j ∧ tip e j = t} := by
  refine Eq.trans ?_ ((h.sum_pt (fun v => if v j = t then into G j v else 0)
    fun v n => (into_verts (ite_ne_right_iff.1 n).2).2).trans ?_)
  --> ⊢ … = ∑ x ∈ range c, ∑ y ∈ range b, ∑ k ∈ range (b + 1), if pt x y k j = ↑t then into G j (pt x y k) else 0
  · revert j
    --> ⊢ ∀ {j : Fin 3}, ↑j < 2 → …
    simp only [forall_fin3, cutCount, Fin.val_zero, Fin.val_one, Fin.val_two, seval, h.bit, pt, Matrix.cons_val, Int.natCast_inj,
      sum_ite_irrel, sum_const_zero, false_imp_iff, implies_true, and_self]
  --> ⊢ (∑ v ∈ verts G, if v j = ↑t then into G j v else 0) = #({e ∈ G | e.2 = j ∧ tip e j = ↑t})
  simp only [← sum_filter (fun v : Site => v j = t), into_eq]
  --> ⊢ (∑ a ∈ verts G with a j = ↑t, ∑ e ∈ G, if e.2 = j ∧ tip e = a then 1 else 0) = #({e ∈ G | e.2 = j ∧ tip e j = ↑t})
  rw [sum_comm, card_filter]
  --> ⊢ (∑ y ∈ G, ∑ x ∈ verts G with x j = ↑t, if y.2 = j ∧ tip y = x then 1 else 0) = ∑ i ∈ G, if i.2 = j ∧ tip i j = ↑t then 1 else 0
  exact sum_congr rfl fun e he => by simp [ite_and, (into_verts (into_tip.2 he)).2]

#pace Large.Spans.cut_eq
theorem weight_le : wB G * 1.001 ^ #(verts G) ≤ wbar G * 0.444 ^ bridges b c (mask b G 0) (mask b G 1) := by
  refine (le_bridges h.poly (filter_subset (fun e => ∀ f ∈ G, f.2 = e.2 ∧ tip f e.2 = tip e e.2 → f = e) G)
    fun e he => ⟨(· e.2 < tip e e.2), fun f hf => ?_⟩).trans
    (mul_le_mul_of_nonneg_left (pow_le_pow_of_le_one (by norm_num) (by norm_num) ?_) (wbar_nonneg G))
  --> e : Bond;  he : e ∈ {e ∈ G | ∀ f ∈ G, f.2 = e.2 ∧ tip f e.2 = tip e e.2 → f = e};  f : Bond
  --> hf : f ∈ G  ⊢ ((fun x => x e.2 < tip e e.2) f.1 ↔ (fun x => x e.2 < tip e e.2) (tip f)) ↔ f ≠ e
  · have := (mem_filter.1 he).2 f hf
    --> this : f.2 = e.2 ∧ tip f e.2 = tip e e.2 → f = e
    clear * - this; simp only [tip, Pi.add_apply, Pi.single_apply] at this ⊢; /-> this : (f.2 = e.2 ∧ (f.1 e.2 + if e.2 = f.2 then 1 else 0) = e.1 e.2 + if True then 1 else 0) → f = e  ⊢ ((f.1 e.2 < e.1 e.2 + if True then 1 else 0) ↔ (f.1 e.2 + if e.2 = f.2 then 1 else 0) < e.1 e.2 + if True then 1 else 0) ↔ f ≠ e -/ grind only
  --> ⊢ bridges b c (mask b G 0) (mask b G 1) ≤ #({e ∈ G | ∀ f ∈ G, f.2 = e.2 ∧ tip f e.2 = tip e e.2 → f = e})
  rw [bridges, ← sum_product', ← card_filter]
  --> ⊢ #({i ∈ range 2 ×ˢ range c | cutCount b c (mask b G 0) (mask b G 1) i.1 i.2 = 1}) ≤ …
  refine card_le_card_of_surjOn (fun e => (e.2.1, (tip e e.2).toNat)) fun ⟨j, t⟩ m => ?_
  --> x✝ : ℕ × ℕ;  j t : ℕ
  --> m : (j, t) ∈ ↑({i ∈ range 2 ×ˢ range c | cutCount b c (mask b G 0) (mask b G 1) i.1 i.2 = 1})
  --> ⊢ (j, t) ∈ (fun e => (↑e.2, (tip e e.2).toNat)) '' ↑…
  simp only [mem_coe, mem_filter, mem_product, mem_range] at m
  --> m : (j < 2 ∧ t < c) ∧ cutCount b c (mask b G 0) (mask b G 1) j t = 1
  obtain ⟨e, q⟩ := card_eq_one.1 ((h.cut_eq (j := ⟨j, by omega⟩) m.1.1).symm.trans m.2)
  --> e : Bond;  q : {e ∈ G | e.2 = ⟨j, ⋯⟩ ∧ tip e ⟨j, ⋯⟩ = ↑t} = {e}
  simp only [eq_singleton_iff_unique_mem, mem_filter] at q
  --> q : (e ∈ G ∧ e.2 = ⟨j, ⋯⟩ ∧ tip e ⟨j, ⋯⟩ = ↑t) ∧ ∀ (x : Bond), x ∈ G ∧ x.2 = ⟨j, ⋯⟩ ∧ tip x ⟨j, ⋯⟩ = ↑t → x = e
  exact ⟨e, mem_filter.2 ⟨q.1.1, fun f hf a => q.2 f ⟨hf, by simpa only [q.1] using a⟩⟩, by simp [q.1]⟩

#pace Large.Spans.weight_le
end Spans

theorem tilt_reflect (G : Finset Bond) (f : ℕ → ℕ → ℕ → ℕ → ℝ) : letI T (G) := tilt b c (mask b G 0) (mask b G 1)
    T (reflect b c 0 G) f = T G (fun W S E N => f E S W N) ∧ T (reflect b c 1 G) f = T G fun W S E N => f W N E S := by
  have r {n} {f g : ℕ → ℝ} (h : ∀ x ∈ range n, f x = g (n - 1 - x)) := (prod_congr rfl h).trans (prod_range_reflect g n)
  --> r : ∀ {n : ℕ} {f g : ℕ → ℝ}, (∀ x ∈ range n, f x = g (n - 1 - x)) → (range n).prod f = ∏ j ∈ range n, g j
  refine ⟨r fun x hx => prod_congr rfl fun y hy => ?_, prod_congr rfl fun x hx => r fun y hy => ?_⟩ <;>
  · rw [mem_range] at hx hy
    unfold around mask; beta_reduce
    congr 2 <;> exact funext fun _ => into_reflect (by simp only [forall_fin3, pt, Fin.reduceEq, ↓reduceIte, Matrix.cons_val, true_and, and_true]; omega)

#pace Large.tilt_reflect
end
end Large

end

section -- Large.Main


/-! The mass of the polymers with large boxes. -/
namespace Large
open Finset Base Problem Bethe Chance Numerics
variable {b c : ℕ} {N : Finset (Fin 3 → ℕ)}

theorem four_le_min {a b c d : ℝ} (ha : 0 ≤ a) (hb : 0 ≤ b) (hc : 0 ≤ c) (hd : 0 ≤ d) (h : 1 ≤ a * b * (c * d)) :
    4 ≤ min 4 a + min 4 b + (min 4 c + min 4 d) := by
  have m {a b : ℝ} (ha : 0 ≤ a) (hb : 0 ≤ b) : min 4 (a + b) ≤ min 4 a + min 4 b := by
    obtain x | x := min_choice 4 a <;> obtain y | y := min_choice 4 b <;> simp [x, y, ha, hb]
  grw [← m ha hb, ← m hc hd, ← m (add_nonneg ha hb) (add_nonneg hc hd)]
  --> ⊢ 4 ≤ min 4 (a + b + (c + d))
  refine le_min le_rfl (le_of_pow_le_pow_left₀ (n := 2 * 2) (by simp) (by positivity) ?_)
  --> ⊢ 4 ^ (2 * 2) ≤ (a + b + (c + d)) ^ (2 * 2)
  grw [pow_mul (_ + _), ← four_mul_le_sq_add, mul_pow, mul_pow, ← four_mul_le_sq_add, ← four_mul_le_sq_add]
  --> ⊢ 4 ^ (2 * 2) ≤ 4 ^ 2 * (4 * a * b) * (4 * c * d)
  linear_combination 256 * h

#pace Large.four_le_min
/-- The sorted boxes with sides at most 26 that are not left to Small. -/
def Big (n : Fin 3 → ℕ) : Prop := n ∈ boxes 26 ∧ ¬(n 1 ≤ 8 ∧ n 0 ≤ 14 ∧ n 1 + n 0 ≤ 18)

variable (F : Num.facts)
include F

theorem sum_spans_le (l : b ≤ c) (hc : c < 27) {s : Finset (Finset Bond)} (hs : ∀ {G}, G ∈ s ↔ Spans b c G) :
    ∑ G ∈ s, wB G * 1.001 ^ #(verts G)
      ≤ 1.269 * rootMass (lg_ins (b * 27 + c)) b c * mean (lg_dart · (lg_ins (b * 27 + c)) b c) := by
  have C {G} (h : G ∈ s) := (hs.1 h).conf F l hc
  --> C : ∀ {G : Finset Bond}, G ∈ s → Conf (lg_ins (b * 27 + c)) b c (mask b G 0) (mask b G 1) (mask b G 2)
  generalize lg_ins _ = i at C
  --> i : ℕ;  C : ∀ {G : Finset Bond}, G ∈ s → Conf i b c (mask b G 0) (mask b G 1) (mask b G 2)
  --> ⊢ ∑ G ∈ s, wB G * 1.001 ^ #(verts G) ≤ 1.269 * rootMass i b c * mean fun x => lg_dart x i b c
  let τ (G) := tilt b c (mask b G 0) (mask b G 1) (lg_tau i)
  let H (G) := Hits i b c (mask b G 0) (mask b G 1) (mask b G 2)
  have t (G) : 0 ≤ τ G := prod_nonneg fun _ _ => prod_nonneg fun _ _ => tau_nonneg F ..
  have sym (j) (n : j ≠ 2) (f : _ → ℝ) :
      ∑ G ∈ s, wB G * 1.001 ^ #(verts G) * f (reflect b c j G) = ∑ G ∈ s, wB G * 1.001 ^ #(verts G) * f G := by
    have i : (reflect b c j).Injective := image_injective (mapBond_symm _).injective
    nth_rw 2 [← map_eq_of_subset (s := s) (f := ⟨_, i⟩) (forall_mem_map.2 fun G h => hs.2 ((hs.1 h).flip n))]
    --> ⊢ … = ∑ G ∈ map { toFun := reflect b c j, inj' := i } s, wB G * 1.001 ^ #(verts G) * f G
    simp [reflect, wB_iso, verts_iso, card_image_of_injective _ (RelIso.injective _)]
  trans ∑ G ∈ s, wB G * 1.001 ^ #(verts G) * min 4 (τ G)
  --> ⊢ ∑ G ∈ s, wB G * 1.001 ^ #(verts G) ≤ ∑ G ∈ s, wB G * 1.001 ^ #(verts G) * min 4 (τ G)
  · have k := sum_le_sum (s := s) fun G h => mul_le_mul_of_nonneg_left (a := wB G * 1.001 ^ #(verts G)) (four_le_min (t G)
      (t (reflect b c 0 (reflect b c 1 G))) (t (reflect b c 0 G)) (t (reflect b c 1 G)) (by
        --> G : Finset Bond;  h : G ∈ s
        --> ⊢ 1 ≤ τ G * τ (reflect b c 0 (reflect b c 1 G)) * (τ (reflect b c 0 G) * τ (reflect b c 1 G))
        simp only [τ, tilt_reflect]; simp only [tilt, ← prod_mul_distrib]
        --> ⊢ 1 ≤ ∏ x ∈ range c, ∏ x_1 ∈ range b, (around (mask b G 0) (mask b G 1) x x_1 (lg_tau i) * around (mask b G 0) (mask b G 1) x x_1 fun W S E N => lg_tau i E N W S) * ((around (mask b G 0) (mask b G 1) x x_1 fun W S E N => lg_tau i E S W N) * around (mask b G 0) (mask b G 1) x x_1 fun W S E N => lg_tau i W N E S)
        exact one_le_prod fun _ _ => one_le_prod fun _ _ => one_le_tau F (C h).ins.1 ..))
      (mul_nonneg (wB_nonneg G) (by positivity))
    --> k : ∑ i ∈ s, wB i * 1.001 ^ #(verts i) * 4 ≤ ∑ i ∈ s, wB i * 1.001 ^ #(verts i) * (min 4 (τ i) + min 4 (τ (reflect b c 0 (reflect b c 1 i))) + (min 4 (τ (reflect b c 0 i)) + min 4 (τ (reflect b c 1 i))))
    simp only [← sum_mul, mul_add, sum_add_distrib, sym 0 (by decide) fun G => min 4 (τ G), sym 1 (by decide) fun G => min 4 (τ G),
      sym 1 (by decide) fun G => min 4 (τ (reflect b c 0 G))] at k
    --> k : (∑ i ∈ s, wB i * 1.001 ^ #(verts i)) * 4 ≤ ∑ x ∈ s, wB x * 1.001 ^ #(verts x) * min 4 (τ x) + ∑ x ∈ s, wB x * 1.001 ^ #(verts x) * min 4 (τ x) + (∑ x ∈ s, wB x * 1.001 ^ #(verts x) * min 4 (τ x) + ∑ x ∈ s, wB x * 1.001 ^ #(verts x) * min 4 (τ x))
    linear_combination k / 4
  --> ⊢ ∑ G ∈ s, wB G * 1.001 ^ #(verts G) * min 4 (τ G) ≤ 1.269 * rootMass i b c * mean fun x => lg_dart x i b c
  have u (G) (_ : G ∈ s) : Uses _ fun d => ind (H G d) * lg_dart d i b c := ((hits_uses ..).map ind).map₂ (dart_uses ..) _
  --> u : ∀ G ∈ s, Uses Set.univ fun d => ind (H G d) * lg_dart d i b c
  have r : 0 ≤ rootMass i b c := by unfold rootMass; /-> ⊢ 0 ≤ ↑(lg_U i (c - 1) 0 0 0 0 0) / ↑(lg_end i) * (↑(lg_sc i) / 65536) ^ (b * c) -/ positivity
  grw [← mean_mono (.sum u) (dart_uses i b c), mean_sum u, mul_sum]
  --> ⊢ … ≤ ∑ i_1 ∈ s, 1.269 * rootMass i b c * mean fun d => ind (H i_1 d) * lg_dart d i b c
  · refine sum_le_sum fun G h => ?_
    --> G : Finset Bond;  h : G ∈ s
    --> ⊢ wB G * 1.001 ^ #(verts G) * min 4 (τ G) ≤ 1.269 * rootMass i b c * mean fun d => ind (H G d) * lg_dart d i b c
    have := t G
    --> this : 0 ≤ τ G
    rw [mean_congr (Y := fun d => ind (H G d) * score i b c (mask b G 0) (mask b G 1)) fun d => by
      --> d : Draw  ⊢ ind (H G d) * lg_dart d i b c = ind (H G d) * score i b c (mask b G 0) (mask b G 1)
      by_cases q : H G d; rw [(C h).dart q (hs.1 h).floor]; simp [q], mean_mul_right, score, ← prob]
    --> ⊢ … ≤ 1.269 * rootMass i b c * (prob (H G) * (4 / max 4 (tilt b c (mask b G 0) (mask b G 1) (lg_tau i)) * 0.444 ^ bridges b c (mask b G 0) (mask b G 1)))
    grw [(hs.1 h).weight_le, eq_div_of_mul_eq (by positivity) (min_mul_max 4 (τ G)), (hs.1 h).wbar_eq]
    --> ⊢ (1.269 * ∏ x ∈ range c, ∏ y ∈ range b, around (mask b G 0) (mask b G 1) x y (colW (b + 1)) (mask b G 2 x y)) * … * (4 * τ G / max 4 (τ G)) ≤ 1.269 * rootMass i b c * (prob (H G) * (4 / max 4 (tilt b c (mask b G 0) (mask b G 1) (lg_tau i)) * 0.444 ^ bridges b c (mask b G 0) (mask b G 1)))
    linear_combination 1.269 * 4 / max 4 (τ G) * 0.444 ^ bridges b c (mask b G 0) (mask b G 1) * (C h).hits_prob
  --> ⊢ ∀ (d : Draw), ∑ i_1 ∈ s, ind (H i_1 d) * lg_dart d i b c ≤ lg_dart d i b c
  intro d
  --> d : Draw
  rw [← sum_mul, ← ind_exists_unique fun G h G' h' q q' => ?_]
  --> ⊢ ind (∃ i ∈ s, H i d) * lg_dart d i b c ≤ lg_dart d i b c
  · exact mul_le_of_le_one_left (dart_nonneg ..) (ind_le_one _)
  --> G : Finset Bond;  h : G ∈ s;  G' : Finset Bond;  h' : G' ∈ s;  q : H G d;  q' : H G' d  ⊢ G = G'
  have e : ∀ j, mask b G j = mask b G' j := forall_fin3.2 ((C h).unique q (C h') q')
  exact ((hs.1 h).subset (hs.1 h') e).antisymm ((hs.1 h').subset (hs.1 h) fun j => (e j).symm)

#pace Large.sum_spans_le
theorem stratum_le (h : ∀ n ∈ N, Big n ∧ n 1 = b ∧ n 0 = c) :
    total N (1.001 ^ #·) ≤ lg_mass b c * mean (lg_dart · (lg_ins (b * 27 + c)) b c) := by
  classical
  obtain rfl | ⟨n, hn⟩ := N.eq_empty_or_nonempty
  --> h : ∀ n ∈ ∅, Big n ∧ n 1 = b ∧ n 0 = c
  --> ⊢ (total ∅ fun x => 1.001 ^ #x) ≤ lg_mass b c * mean fun x => lg_dart x (lg_ins (b * 27 + c)) b c
  · exact mul_nonneg (by simp only [lg_mass]; positivity) (mean_nonneg fun _ => dart_nonneg ..)
  --> n : Fin 3 → ℕ;  hn : n ∈ N
  obtain ⟨⟨m, big⟩, e⟩ := h n hn
  --> e : n 1 = b ∧ n 0 = c;  m : n ∈ boxes 26;  big : ¬(n 1 ≤ 8 ∧ n 0 ≤ 14 ∧ n 1 + n 0 ≤ 18)
  simp only [mem_boxes, e] at m big
  --> m : 1 ≤ n 2 ∧ n 2 ≤ b ∧ b ≤ c ∧ c ≤ 26;  big : ¬(b ≤ 8 ∧ c ≤ 14 ∧ b + c ≤ 18)
  have hs {G} : G ∈ (bonds (brick ![c, b, b])).powerset.filter (Spans b c) ↔ Spans b c G :=
    mem_filter.trans (and_iff_right_of_imp fun h => mem_powerset.2 (subset_bonds.2 fun v hv => mem_brick.2 (h.box v hv)))
  refine le_trans ?_ ((mul_le_mul_of_nonneg_left (sum_spans_le F m.2.2.1 (by omega) hs)
    (Nat.cast_nonneg (if b = c then 3 else 6))).trans_eq ?_)
  swap; rw [lg_mass, if_neg (c := _ ∨ _) (by omega), rootMass]; /-> ⊢ ↑(if b = c then 3 else 6) * (1.269 * (↑(lg_U (lg_ins (b * 27 + c)) (c - 1) 0 0 0 0 0) / ↑(lg_end (lg_ins (b * 27 + c))) * (↑(lg_sc (lg_ins (b * 27 + c))) / 65536) ^ (b * c)) * …) = ↑(if b = c then 3 else 6) * 1.269 * ↑(lg_U (lg_ins (b * 27 + c)) (c - 1) 0 0 0 0 0) / ↑(lg_end (lg_ins (b * 27 + c))) * (↑(lg_sc (lg_ins (b * 27 + c))) / 65536) ^ (b * c) * mean fun x => lg_dart x (lg_ins (b * 27 + c)) b c -/ ring
  --> ⊢ (total N fun x => 1.001 ^ #x) ≤ ↑(if b = c then 3 else 6) * ∑ G ∈ (bonds (brick ![c, b, b])).powerset with (Spans b c) G, wB G * 1.001 ^ #(verts G)
  have w (G) : 0 ≤ wB G * 1.001 ^ #(verts G) := mul_nonneg (wB_nonneg G) (by positivity)
  refine le_trans ?_ (mul_le_mul_of_nonneg_left (sum_le_sum_of_subset_of_nonneg (s := N.biUnion polys)
    (biUnion_subset.2 fun n hn G hG => ?_) fun G _ _ => w G) (Nat.cast_nonneg _))
  --> ⊢ (total N fun x => 1.001 ^ #x) ≤ ↑(if b = c then 3 else 6) * ∑ i ∈ N.biUnion polys, wB i * 1.001 ^ #(verts i)
  · rw [sum_biUnion fun _ _ _ _ n => disjoint_left.2 fun _ p q => n ((mem_polys'.1 p).2.1.symm.trans (mem_polys'.1 q).2.1), mul_sum]
    --> ⊢ (total N fun x => 1.001 ^ #x) ≤ ∑ i ∈ N, ↑(if b = c then 3 else 6) * ∑ i ∈ polys i, wB i * 1.001 ^ #(verts i)
    refine sum_le_sum fun n hn => mul_le_mul_of_nonneg_right (Nat.cast_le.2 ?_) (sum_nonneg fun G _ => w G)
    --> hn✝ : n✝ ∈ N;  e : n✝ 1 = b ∧ n✝ 0 = c;  m : 1 ≤ n✝ 2 ∧ n✝ 2 ≤ b ∧ b ≤ c ∧ c ≤ 26
    --> ⊢ mult n ≤ if b = c then 3 else 6
    simp only [mult, h n hn]; clear * -; /-> ⊢ (if c = n 2 then 1 else if c = b ∨ b = n 2 then 3 else 6) ≤ if b = c then 3 else 6 -/ split_ifs <;> omega
  --> hn✝ : n✝ ∈ N;  e : n✝ 1 = b ∧ n✝ 0 = c;  m : 1 ≤ n✝ 2 ∧ n✝ 2 ≤ b ∧ b ≤ c ∧ c ≤ 26;  G : Finset Bond
  --> hG : G ∈ polys n  ⊢ G ∈ filter (Spans b c) (bonds (brick ![c, b, b])).powerset
  · obtain ⟨q, rfl, rfl⟩ := h n hn
    --> q : Big n;  h : ∀ n_1 ∈ N, Big n_1 ∧ n_1 1 = n 1 ∧ n_1 0 = n 0;  e : n✝ 1 = n 1 ∧ n✝ 0 = n 0
    --> m : 1 ≤ n✝ 2 ∧ n✝ 2 ≤ n 1 ∧ n 1 ≤ n 0 ∧ n 0 ≤ 26;  big : ¬(n 1 ≤ 8 ∧ n 0 ≤ 14 ∧ n 1 + n 0 ≤ 18)
    --> hs : ∀ {G : Finset Bond}, G ∈ filter (Spans (n 1) (n 0)) (bonds (brick ![n 0, n 1, n 1])).powerset ↔ Spans (n 1) (n 0) G
    --> ⊢ G ∈ filter (Spans (n 1) (n 0)) (bonds (brick ![n 0, n 1, n 1])).powerset
    exact hs.2 (spans_of_mem (mem_boxes.1 q.1).2.1 hG)

#pace Large.stratum_le
variable (h : ∀ n ∈ N, Big n)
include h

theorem total_le_mean :
    total N (1.001 ^ #·) ≤ ∑ b ∈ range 27, ∑ c ∈ range 27, lg_mass b c * mean (lg_dart · (lg_ins (b * 27 + c)) b c) := by
  rw [← sum_product', total, ← sum_fiberwise_of_maps_to (g := fun n => (n 1, n 0)) (t := range 27 ×ˢ range 27) fun n hn => by
    --> n : Fin 3 → ℕ;  hn : n ∈ N  ⊢ (n 1, n 0) ∈ range 27 ×ˢ range 27
    have := mem_boxes.1 (h n hn).1; simp; /-> this : 1 ≤ n 2 ∧ n 2 ≤ n 1 ∧ n 1 ≤ n 0 ∧ n 0 ≤ 26  ⊢ n 1 < 27 ∧ n 0 < 27 -/ omega]
  --> ⊢ ∑ j ∈ range 27 ×ˢ range 27, ∑ i ∈ N with (i 1, i 0) = j, ↑(mult i) * ∑ G ∈ polys i, wB G * 1.001 ^ #(verts G) ≤ ∑ x ∈ range 27 ×ˢ range 27, lg_mass x.1 x.2 * mean fun x_1 => lg_dart x_1 (lg_ins (x.1 * 27 + x.2)) x.1 x.2
  exact sum_le_sum fun u _ => stratum_le F (by simp +contextual [h, Prod.ext_iff])

#pace Large.total_le_mean
theorem total_le : total N (1.001 ^ #·) ≤ 1e-15 :=
  (total_le_mean F h).trans (le_trans (sum_le_sum fun b _ => sum_le_sum fun c _ => mul_le_of_le_one_right
    (by simp only [lg_mass]; positivity) ((mean_mono (T := ∅) (dart_uses ..) (.const 1) fun _ => dart_le_one ..).trans_eq
    (mean_const 1))) F.2.2.2.2.2.2.2.2.2.2.2.2.1)

#pace Large.total_le
/-- The share of the hypothesis `hD` of `Bethe.free_le`. -/
theorem vol_total_le : ∑ n ∈ N, (∏ i, n i : ℝ) * total {n} (1.001 ^ #·) ≤ 1e-10 := by
  refine (sum_le_sum fun n hn => mul_le_mul_of_nonneg_right (prod_le_prod (g := fun _ => 26) (by simp) fun i _ => ?_)
    (total_nonneg fun _ => by positivity)).trans ?_
  --> n : Fin 3 → ℕ;  hn : n ∈ N;  i : Fin 3;  x✝ : i ∈ univ  ⊢ ↑(n i) ≤ 26
  · exact_mod_cast (mem_Icc.1 (Fintype.mem_piFinset.1 (mem_filter.1 (h n hn).1).1 i)).2
  --> ⊢ (∑ i ∈ N, (∏ i, 26) * total {i} fun x => 1.001 ^ #x) ≤ 1e-10
  have := total_le F h
  --> this : (total N fun x => 1.001 ^ #x) ≤ 1e-15
  simp only [← mul_sum, total, sum_singleton, Fin.prod_univ_three] at this ⊢; /-> this : ∑ x ∈ N, ↑(mult x) * ∑ x ∈ polys x, wB x * 1.001 ^ #(verts x) ≤ 1e-15  ⊢ 26 * 26 * 26 * ∑ i ∈ N, ↑(mult i) * ∑ x ∈ polys i, wB x * 1.001 ^ #(verts x) ≤ 1e-10 -/ linear_combination 26 ^ 3 * this

#pace Large.vol_total_le
theorem over_total (t : 0 < fn_theta) : Over (fun d => lg_total d / fn_theta) (total N (1.001 ^ #·) / fn_theta) := by
  have k (b c) : Base.Over (lg_stratum · b c) (lg_mass b c * mean (lg_dart · (lg_ins (b * 27 + c)) b c) / fn_theta / 16) := by
    unfold lg_stratum; generalize lg_ins _ = i
    --> i : ℕ
    --> ⊢ Over (fun x => ∑ k ∈ range (lg_n b c), -Real.log (1 - lg_val b c * lg_dart (part x k) i b c) + lg_left b c) ((lg_mass b c * mean fun x => lg_dart x i b c) / fn_theta / 16)
    have u := dart_uses i b c
    --> u : Uses Set.univ fun x => lg_dart x i b c
    have v := u.map (lg_val b c * ·)
    --> v : Uses Set.univ fun d => lg_val b c * lg_dart d i b c
    have o := Base.Over.sum (s := range (lg_n b c)) fun _ _ => .of_log v (v.map fun y => -Real.log (1 - y)) (fun d => by
      --> x✝ : x✝¹ ∈ range (lg_n b c);  d : Draw
      --> ⊢ Real.exp (- -Real.log (1 - lg_val b c * lg_dart d i b c)) ≤ 1 - lg_val b c * lg_dart d i b c
      rw [neg_neg, Real.exp_log]
      --> ⊢ 0 < 1 - lg_val b c * lg_dart d i b c
      linarith [mul_le_mul (b := 0.9) (a := lg_val b c) (min_le_left ..) (dart_le_one d i b c) (dart_nonneg ..) (by norm_num)]) le_rfl
    --> o : Over (fun d => ∑ i_1 ∈ range (lg_n b c), -Real.log (1 - lg_val b c * lg_dart (part d i_1) i b c)) (∑ i_1 ∈ range (lg_n b c), mean fun d => lg_val b c * lg_dart d i b c)
    refine o.mono (o.uses.map (· + _)) fun d => ?_
    --> d : Draw
    --> ⊢ (∑ i_1 ∈ range (lg_n b c), -Real.log (1 - lg_val b c * lg_dart (part d i_1) i b c) - ∑ i_1 ∈ range (lg_n b c), mean fun d => lg_val b c * lg_dart d i b c) ≤ ∑ k ∈ range (lg_n b c), -Real.log (1 - lg_val b c * lg_dart (part d k) i b c) + lg_left b c - … / 16
    have : _ ≤ lg_left b c * _ := mul_le_mul (le_abs_self _) (mean_mono (T := ∅) u (.const 1) fun _ => dart_le_one ..)
      (mean_nonneg fun _ => dart_nonneg ..) (abs_nonneg _)
    --> this : ((lg_mass b c / fn_theta / 16 - ↑(lg_n b c) * lg_val b c) * mean fun x => lg_dart x i b c) ≤ lg_left b c * mean fun x => 1
    simp only [sum_const, card_range, nsmul_eq_mul, mean_mul_left, mean_const] at this ⊢; /-> this : ((lg_mass b c / fn_theta / 16 - ↑(lg_n b c) * lg_val b c) * mean fun x => lg_dart x i b c) ≤ lg_left b c * 1  ⊢ … - ↑(lg_n b c) * (lg_val b c * mean fun d => lg_dart d i b c) ≤ ∑ i_1 ∈ range (lg_n b c), -Real.log (1 - lg_val b c * lg_dart (part d i_1) i b c) + lg_left b c - (lg_mass b c * mean fun d => lg_dart d i b c) / fn_theta / 16 -/ linear_combination this
  have o := Base.Over.sum (s := range 16) fun _ _ => .sum (s := range 27) fun b _ => .sum (s := range 27) fun c _ => k b c
  --> o : Over (fun d => ∑ i ∈ range 16, ∑ i_1 ∈ range 27, ∑ i_2 ∈ range 27, lg_stratum (part (part (part d i) i_1) i_2) i_1 i_2) (∑ i ∈ range 16, ∑ i ∈ range 27, ∑ i_1 ∈ range 27, (lg_mass i i_1 * mean fun x => lg_dart x (lg_ins (i * 27 + i_1)) i i_1) / fn_theta / 16)
  simp only [lg_total, mul_div_cancel_left₀ _ t.ne']
  --> ⊢ Over (fun d => ∑ l ∈ range 16, ∑ b ∈ range 27, ∑ c ∈ range 27, lg_stratum (part (part (part d l) b) c) b c) …
  refine o.mono o.uses fun d => sub_le_sub_left ?_ _
  --> d : Draw
  --> ⊢ (total N fun x => 1.001 ^ #x) / fn_theta ≤ ∑ i ∈ range 16, ∑ i ∈ range 27, ∑ i_1 ∈ range 27, (lg_mass i i_1 * mean fun x => lg_dart x (lg_ins (i * 27 + i_1)) i i_1) / fn_theta / 16
  grw [total_le_mean F h]
  --> ⊢ (∑ b ∈ range 27, ∑ c ∈ range 27, lg_mass b c * mean fun x => lg_dart x (lg_ins (b * 27 + c)) b c) / fn_theta ≤ …
  simp [← sum_div, mul_div_cancel₀]

#pace Large.over_total
end Large

end

section -- Small.Column



/-! Bundles, and the z-bonds of one column. -/
namespace Small
open Finset Base Numerics Chance
noncomputable section
variable {x y k u c i o z : ℕ}

@[simp] theorem ite_one {P : Prop} [Decidable P] : (if P then 1 else 0) = 1 ↔ P := by simp

#pace Small.ite_one
def slots (A B : ℕ → Prop) : Set (ℕ ⊕ ℕ) := {s | s.elim A B}
theorem slots_mono {A B C D : ℕ → Prop} (h : ∀ j, (A j → C j) ∧ (B j → D j) := by clear * -; grind only) : slots A B ⊆ slots C D
  | .inl j => (h j).1
  | .inr j => (h j).2
#pace Small.slots_mono
theorem slots_disj {A B C D : ℕ → Prop} (h : ∀ j, (A j → ¬C j) ∧ (B j → ¬D j) := by clear * -; grind only) : Disjoint (slots A B) (slots C D) :=
  Set.disjoint_left.2 fun | .inl j => (h j).1 | .inr j => (h j).2
#pace Small.slots_disj
theorem uses_rand {S} {j : ℕ} (n : ℕ) (h : .inl j ∈ S) : Uses S fun d => randint d j n := by
  obtain rfl | p := n.eq_zero_or_pos
  --> ⊢ Uses S fun d => randint d j 0
  · simpa [randint] using .const 0
  --> p : n > 0
  · exact .randint p h
#pace Small.uses_rand
theorem uses_ite {α S} {P : Prop} [Decidable P] {f g : Draw → α} (a : P → Uses S f) (b : ¬P → Uses S g) :
    Uses S fun d => if P then f d else g d := by split_ifs with h; /-> h : P  ⊢ Uses S fun d => f d -/ exacts [a h, b h]

#pace Small.uses_ite
theorem le_ceil (b : ℕ) {x : ℝ} (h : x ≤ 2 ^ b) : x ≤ sm_ceil b x := by
  induction b using Nat.strong_induction_on generalizing x with | _ b ih =>
  --> ih : ∀ m < b, ∀ {x : ℝ}, x ≤ 2 ^ m → x ≤ ↑(sm_ceil m x)
  rw [eqn% sm_ceil]; extract_lets m
  --> m : ℕ  ⊢ x ≤ ↑(if x ≤ 0 then 0 else if x ≤ ↑(m - 1) then m - 1 else m)
  have : x ≤ m := by
    unfold m; split_ifs with c
    --> c : b = 0 ∨ x ≤ 2  ⊢ x ≤ ↑2
    · obtain rfl | c := c <;> push_cast at * <;> linarith
    --> c : ¬(b = 0 ∨ x ≤ 2)  ⊢ x ≤ ↑(2 * sm_ceil (b - 1) (x / 2))
    · obtain _ | b := b; /-> ih : ∀ m < 0, ∀ {x : ℝ}, x ≤ 2 ^ m → x ≤ ↑(sm_ceil m x);  h : x ≤ 2 ^ 0;  c : ¬(0 = 0 ∨ x ≤ 2)  ⊢ x ≤ ↑(2 * sm_ceil (0 - 1) (x / 2)) -/ · simp at c
      --> ih : ∀ m < b + 1, ∀ {x : ℝ}, x ≤ 2 ^ m → x ≤ ↑(sm_ceil m x);  h : x ≤ 2 ^ (b + 1)
      --> c : ¬(b + 1 = 0 ∨ x ≤ 2)  ⊢ x ≤ ↑(2 * sm_ceil (b + 1 - 1) (x / 2))
      have := @ih b (by omega) (x / 2) (by rw [pow_succ] at h; /-> h : x ≤ 2 ^ b * 2  ⊢ x / 2 ≤ 2 ^ b -/ linarith)
      --> this : x / 2 ≤ ↑(sm_ceil b (x / 2))
      push_cast; /-> ⊢ x ≤ 2 * ↑(sm_ceil b (x / 2)) -/ linarith
  split_ifs <;> assumption_mod_cast

#pace Small.le_ceil
@[simp] theorem tn_zero : sm_tn 0 = 0 := by simp [sm_tn]
#pace Small.tn_zero
@[simp] theorem sum3_zero : sm_sum3 0 = 0 := by simp [sm_sum3]
#pace Small.sum3_zero
@[simp] theorem pc_zero : sm_pc 0 = 0 := by simp [sm_pc]
#pace Small.pc_zero
theorem tn_eq (x) : sm_tn x = x % 2 + 3 * sm_tn (x / 2) := by rw [sm_tn]; /-> ⊢ (if x = 0 then 0 else x % 2 + 3 * sm_tn (x / 2)) = x % 2 + 3 * sm_tn (x / 2) -/ split_ifs <;> simp [*]
#pace Small.tn_eq
theorem sum3_eq (x) : sm_sum3 x = x % 3 + sm_sum3 (x / 3) := by rw [sm_sum3]; /-> ⊢ (if x = 0 then 0 else x % 3 + sm_sum3 (x / 3)) = x % 3 + sm_sum3 (x / 3) -/ split_ifs <;> simp [*]
#pace Small.sum3_eq
theorem tn_add (x y) : (sm_tn x + sm_tn y) % 3 = x % 2 + y % 2 ∧ (sm_tn x + sm_tn y) / 3 = sm_tn (x / 2) + sm_tn (y / 2) := by
  rw [and_comm, Nat.div_mod_unique three_pos, tn_eq x, tn_eq y]; /-> ⊢ x % 2 + y % 2 + 3 * (sm_tn (x / 2) + sm_tn (y / 2)) = x % 2 + 3 * sm_tn (x / 2) + (y % 2 + 3 * sm_tn (y / 2)) ∧ x % 2 + y % 2 < 3 -/ exact ⟨by ring, by omega⟩
#pace Small.tn_add
theorem pc_eq (x) : sm_pc x = x % 2 + sm_pc (x / 2) := by
  have := tn_add x 0; rw [sm_pc, sum3_eq]; /-> this : (sm_tn x + sm_tn 0) % 3 = x % 2 + 0 % 2 ∧ (sm_tn x + sm_tn 0) / 3 = sm_tn (x / 2) + sm_tn (0 / 2)  ⊢ sm_tn x % 3 + sm_sum3 (sm_tn x / 3) = x % 2 + sm_pc (x / 2) -/ simp_all [sm_pc]
#pace Small.pc_eq
theorem sum3_add (x y) : sm_sum3 (sm_tn x + sm_tn y) = sm_pc x + sm_pc y := by
  induction x using Nat.strong_induction_on generalizing y with | _ x ih =>
  --> ih : ∀ m < x, ∀ (y : ℕ), sm_sum3 (sm_tn m + sm_tn y) = sm_pc m + sm_pc y
  obtain rfl | p := x.eq_zero_or_pos
  --> ih : ∀ m < 0, ∀ (y : ℕ), sm_sum3 (sm_tn m + sm_tn y) = sm_pc m + sm_pc y
  --> ⊢ sm_sum3 (sm_tn 0 + sm_tn y) = sm_pc 0 + sm_pc y
  · simp [sm_pc]
  --> p : x > 0
  · rw [sum3_eq, (tn_add x y).1, (tn_add x y).2, ih _ (by omega), pc_eq x, pc_eq y]; /-> ⊢ x % 2 + y % 2 + (sm_pc (x / 2) + sm_pc (y / 2)) = x % 2 + sm_pc (x / 2) + (y % 2 + sm_pc (y / 2)) -/ ring
#pace Small.sum3_add
theorem tn_lt (h : x < 256) : sm_tn x ≤ 3280 := by
  have this (k) : ∀ x < 2 ^ k, 2 * sm_tn x < 3 ^ k := by
    induction k with
    --> ⊢ ∀ x < 2 ^ 0, 2 * sm_tn x < 3 ^ 0
    | zero => simp
    --> ih : ∀ x < 2 ^ k, 2 * sm_tn x < 3 ^ k  ⊢ ∀ x < 2 ^ (k + 1), 2 * sm_tn x < 3 ^ (k + 1)
    | succ k ih => intro x h; have := ih (x / 2); rw [tn_eq]; /-> h✝ : x✝ < 256;  h : x < 2 ^ (k + 1);  this : x / 2 < 2 ^ k → 2 * sm_tn (x / 2) < 3 ^ k  ⊢ 2 * (x % 2 + 3 * sm_tn (x / 2)) < 3 ^ (k + 1) -/ omega
  have := this 8 x h; /-> this : 2 * sm_tn x < 3 ^ 8 -/ omega
#pace Small.tn_lt
theorem eq_zero_of_pc (h : sm_pc x = 0) : x = 0 := by
  induction x using Nat.strong_induction_on with | _ x ih => have := ih (x / 2); rw [pc_eq] at h; /-> ih : ∀ m < x, sm_pc m = 0 → m = 0;  h : x % 2 + sm_pc (x / 2) = 0;  this : x / 2 < x → sm_pc (x / 2) = 0 → x / 2 = 0 -/ omega

#pace Small.eq_zero_of_pc
theorem le_mul_ceil (x : ℕ) (h : k + 1 = y) : x ≤ y * ((k + x) / y) := by
  have := Nat.lt_mul_div_succ (k + x) (b := y) (by omega); rw [Nat.mul_succ] at this; /-> this : k + x < y * ((k + x) / y) + y -/ omega
#pace Small.le_mul_ceil
theorem wz_eq : sm_wz x i o = x / 32 * sm_T7 (x % 32) (sm_gx i o) (sm_tx i o) := ite_eq_right_iff.2 fun h => by rw [Nat.div_eq_of_lt h, zero_mul]
#pace Small.wz_eq
theorem T_eq : sm_T c i o = (2147483647 + (sm_wz (sm_gz c i o 0) (i / 3) (o / 3) + sm_wz (sm_gz c i o 1) (i / 3) (o / 3))) / 2147483648 := by
  simp only [sm_T, eqn% sm_T8, wz_eq, sm_gz, Nat.add_zero]
#pace Small.T_eq
theorem T_le_col (hu : u ≤ 3) : sm_T (4 * u) i o ≤ sm_col u i o ∧ sm_col u i o ≤ sm_col 3 i o := by
  obtain ⟨f, e⟩ : ∃ f : ℕ → ℕ, ∀ c, sm_T c i o = f c := ⟨_, fun _ => rfl⟩
  simp only [sm_col, ← sm_T.eq_1, e]
  --> ⊢ (f (4 * u) ≤ if u < 3 then f (4 * u) else max (max (f 0) (f 4)) (max (f 8) (f 12))) ∧ (if u < 3 then f (4 * u) else max (max (f 0) (f 4)) (max (f 8) (f 12))) ≤ if 3 < 3 then f (4 * 3) else max (max (f 0) (f 4)) (max (f 8) (f 12))
  interval_cases u <;> simp only [Nat.reduceLT, Nat.reduceMul, ↓reduceIte, le_max_iff, le_rfl, true_or, or_true, and_self]

#pace Small.T_le_col
theorem uses_zs (k c i o) : Uses (slots (· ≤ k) fun _ => False) fun d => sm_zs k c i o d := by
  induction k generalizing c i o with
  --> ⊢ Uses (slots (fun x => x ≤ 0) fun x => False) fun d => sm_zs 0 c i o d
  | zero => unfold sm_zs; /-> ⊢ Uses … fun d => have w := sm_wz (sm_gz c i o 1) (i / 3) (o / 3); have z := if 0 < w ∧ randint d 0 (w + sm_wz (sm_gz c i o 0) (i / 3) (o / 3)) < w then 1 else 0; if 0 = 0 then 0 else z + 2 * sm_zs (0 - 1) (sm_gz c i o z % 32) (i / 3) (o / 3) d -/ exact .const 0
  | succ k ih =>
    --> ih : ∀ (c i o : ℕ), Uses (slots (fun x => x ≤ k) fun x => False) fun d => sm_zs k c i o d
    --> ⊢ Uses (slots (fun x => x ≤ k + 1) fun x => False) fun d => sm_zs (k + 1) c i o d
    unfold sm_zs; extract_lets w
    --> w : ℕ
    --> ⊢ Uses … fun d => have z := if 0 < w ∧ randint d (k + 1) (w + sm_wz (sm_gz c i o 0) (i / 3) (o / 3)) < w then 1 else 0; if k + 1 = 0 then 0 else z + 2 * sm_zs (k + 1 - 1) (sm_gz c i o z % 32) (i / 3) (o / 3) d
    exact ((uses_rand _ (le_refl (k + 1))).map fun r => if 0 < w ∧ r < w then 1 else 0).bind
      (fun z d => z + 2 * sm_zs k (sm_gz c i o z % 32) _ _ d) fun z => ((ih ..).mono slots_mono).map (z + 2 * ·)

#pace Small.uses_zs
theorem cw_succ : sm_cw (k + 1) c i o z
    = (sm_gz c i o (z % 2) / 32 : ℕ) / 2147483648 * sm_cw k (sm_gz c i o (z % 2) % 32) (i / 3) (o / 3) (z / 2) := by
  rw [sm_cw, if_neg k.succ_ne_zero]; /-> ⊢ (if sm_gz c i o (z % 2) / 32 = 2147483648 then 1 else …) * sm_cw (k + 1 - 1) (sm_gz c i o (z % 2) % 32) (i / 3) (o / 3) (z / 2) = ↑(sm_gz c i o (z % 2) / 32) / 2147483648 * … -/ exact congrArg (· * _) (ite_eq_right_iff.2 fun h => by rw [h]; /-> h : sm_gz c i o (z % 2) / 32 = 2147483648  ⊢ 1 = ↑2147483648 / 2147483648 -/ norm_num)
#pace Small.cw_succ
theorem cw_nonneg (k c i o Z) : 0 ≤ sm_cw k c i o Z := by
  induction k generalizing c i o Z with
  --> ⊢ 0 ≤ sm_cw 0 c i o Z
  | zero => simp [sm_cw]
  --> ih : ∀ (c i o Z : ℕ), 0 ≤ sm_cw k c i o Z  ⊢ 0 ≤ sm_cw (k + 1) c i o Z
  | succ k ih => rw [cw_succ]; /-> ⊢ 0 ≤ ↑(sm_gz c i o (Z % 2) / 32) / 2147483648 * sm_cw k (sm_gz c i o (Z % 2) % 32) (i / 3) (o / 3) (Z / 2) -/ exact mul_nonneg (by positivity) (ih ..)

#pace Small.cw_nonneg
theorem bit_cons_eq {P : Prop} [Decidable P] (f : ℕ → ℕ) :
    (if P then 1 else 0) + 2 * f (if P then 1 else 0) = z ↔ (P ↔ z % 2 = 1) ∧ f (z % 2) = z / 2 := by
  rw [← and_iff_left (a := _ = z) (show (if P then 1 else 0) < 2 by split <;> decide), ← Nat.div_mod_unique two_pos]
  --> ⊢ (z / 2 = f (if P then 1 else 0) ∧ z % 2 = if P then 1 else 0) ↔ (P ↔ z % 2 = 1) ∧ f (z % 2) = z / 2
  by_cases p : P <;> obtain e | e := z.mod_two_eq_zero_or_one <;> simp [p, e, @eq_comm _ (z / 2)]

#pace Small.bit_cons_eq
variable (F : Small.Col.facts)
include F

theorem gz_spec (i o) (hc : c < 17) (hz : z < 2) : sm_gz c i o z % 32 < 17 ∧ min 1 (sm_gz c i o z % 32 % 4) = z := by
  have := min_le_left 3 (sm_sum3 (i / 3))
  --> this : min 3 (sm_sum3 (i / 3)) ≤ 3
  rw [sm_gz, sm_gx, sm_gj]; generalize min 3 _ = m at *
  --> m : ℕ;  this : m ≤ 3
  --> ⊢ sm_g (72 * c + (18 * m + 6 * (i % 3) + 2 * (o % 3)) + z) % 32 < 17 ∧ min 1 (sm_g (72 * c + (18 * m + 6 * (i % 3) + 2 * (o % 3)) + z) % 32 % 4) = z
  exact (F.2.2.2.2.1 _ (by omega)).imp_right (·.trans (by omega))

#pace Small.gz_spec
theorem T_le (hc : c < 17) (hi : i < 2187) (ho : o < 2187) : sm_T c i o ≤ sm_T7 c (sm_gx i o) (sm_tx i o) := by
  rw [eqn% sm_T7]; simp only [sm_T, eqn% sm_T8]
  gcongr <;> refine F.2.2.1 _ (Nat.div_lt_of_lt_mul hi) _ ?_ _ (Nat.div_lt_of_lt_mul ho)
  --> ⊢ sm_g (72 * c + sm_gx i o) % 32 < 17
  exacts [(gz_spec F i o hc two_pos).1, (gz_spec F i o hc one_lt_two).1]

#pace Small.T_le
theorem le_zs {Z} (hk : k ≤ 8) (hc : c < 17) (hi : i < 3 ^ k) (ho : o < 3 ^ k) (hZ : 2 * Z + min 1 (c % 4) < 2 ^ k) :
    4294967296 * sm_cw k c i o Z ≤ sm_T c i o * mean fun d => ind (sm_zs k c i o d = Z) := by
  induction k generalizing c i o Z with
  | zero =>
    --> hk : 0 ≤ 8;  hi : i < 3 ^ 0;  ho : o < 3 ^ 0;  hZ : 2 * Z + min 1 (c % 4) < 2 ^ 0
    --> ⊢ 4294967296 * sm_cw 0 c i o Z ≤ ↑(sm_T c i o) * mean fun d => ind (sm_zs 0 c i o d = Z)
    obtain ⟨rfl, rfl, rfl, u, rfl⟩ : i = 0 ∧ o = 0 ∧ Z = 0 ∧ 4 ∣ c := by simp_all [Nat.dvd_iff_mod_eq_zero]
    --> ⊢ 4294967296 * sm_cw 0 (4 * u) 0 0 0 ≤ ↑(sm_T (4 * u) 0 0) * mean fun d => ind (sm_zs 0 (4 * u) 0 0 d = 0)
    have := F.2.2.2.1 u (by clear hZ; /-> ⊢ u < 5 -/ omega)
    --> this : 4294967296 ≤ sm_T (4 * u) 0 0
    generalize sm_T _ _ _ = T at this
    --> T : ℕ;  this : 4294967296 ≤ T
    --> ⊢ 4294967296 * sm_cw 0 (4 * u) 0 0 0 ≤ ↑T * mean fun d => ind (sm_zs 0 (4 * u) 0 0 d = 0)
    simpa [sm_cw, sm_zs]
  | succ k ih =>
    --> ih : ∀ {c i o Z : ℕ}, k ≤ 8 → c < 17 → i < 3 ^ k → o < 3 ^ k → 2 * Z + min 1 (c % 4) < 2 ^ k → 4294967296 * sm_cw k c i o Z ≤ ↑(sm_T c i o) * mean fun d => ind (sm_zs k c i o d = Z)
    --> hk : k + 1 ≤ 8;  hi : i < 3 ^ (k + 1);  ho : o < 3 ^ (k + 1)
    --> hZ : 2 * Z + min 1 (c % 4) < 2 ^ (k + 1)
    --> ⊢ 4294967296 * sm_cw (k + 1) c i o Z ≤ ↑(sm_T c i o) * mean fun d => ind (sm_zs (k + 1) c i o d = Z)
    have b {i} (h : i < 3 ^ (k + 1)) : i / 3 < 3 ^ k := Nat.div_lt_of_lt_mul (pow_succ' 3 k ▸ h)
    have l : 3 ^ k ≤ 3 ^ 7 := Nat.pow_le_pow_right three_pos (Nat.le_of_lt_succ hk)
    obtain ⟨s, e⟩ := gz_spec F i o hc (Z.mod_lt two_pos)
    --> s : sm_gz c i o (Z % 2) % 32 < 17;  e : min 1 (sm_gz c i o (Z % 2) % 32 % 4) = Z % 2
    have h := @ih _ _ _ (Z / 2) (Nat.le_of_succ_le hk) s (b hi) (b ho) (by replace hZ := le_self_add.trans_lt hZ; rw [e]; clear * - hZ; /-> hZ : 2 * Z < 2 ^ (k + 1)  ⊢ 2 * (Z / 2) + Z % 2 < 2 ^ k -/ omega)
    --> h : 4294967296 * sm_cw k (sm_gz c i o (Z % 2) % 32) (i / 3) (o / 3) (Z / 2) ≤ ↑(sm_T (sm_gz c i o (Z % 2) % 32) (i / 3) (o / 3)) * mean fun d => ind (sm_zs k (sm_gz c i o (Z % 2) % 32) (i / 3) (o / 3) d = Z / 2)
    set p := mean fun d => ind (sm_zs k (sm_gz c i o (Z % 2) % 32) (i / 3) (o / 3) d = Z / 2) with hp
    have p0 : 0 ≤ p := mean_nonneg fun _ => ind_nonneg _
    obtain ⟨w, hw⟩ : ∃ w : ℕ → ℕ, ∀ z, sm_wz (sm_gz c i o z) (i / 3) (o / 3) = w z := ⟨_, fun _ => rfl⟩
    trans w (Z % 2) * p / 2147483648
    --> ⊢ 4294967296 * sm_cw (k + 1) c i o Z ≤ ↑(w (Z % 2)) * p / 2147483648
    · rw [cw_succ, mul_left_comm, ← hw, wz_eq, Nat.cast_mul, mul_assoc _ _ p, mul_div_right_comm]
      --> ⊢ ↑(sm_gz c i o (Z % 2) / 32) / 2147483648 * (4294967296 * sm_cw k (sm_gz c i o (Z % 2) % 32) (i / 3) (o / 3) (Z / 2)) ≤ ↑(sm_gz c i o (Z % 2) / 32) / 2147483648 * (↑(sm_T7 (sm_gz c i o (Z % 2) % 32) (sm_gx (i / 3) (o / 3)) (sm_tx (i / 3) (o / 3))) * p)
      exact mul_le_mul_of_nonneg_left (h.trans (mul_le_mul_of_nonneg_right (Nat.cast_le.2 (T_le F s ((b hi).trans_le l) ((b ho).trans_le l))) p0))
        (div_nonneg (Nat.cast_nonneg _) (Nat.ofNat_nonneg _))
    --> ⊢ ↑(w (Z % 2)) * p / 2147483648 ≤ ↑(sm_T c i o) * mean fun d => ind (sm_zs (k + 1) c i o d = Z)
    have t : w 1 + w 0 ≤ 2147483648 * sm_T c i o := by
      rw [T_eq, hw, hw, add_comm]; /-> ⊢ w 0 + w 1 ≤ 2147483648 * ((2147483647 + (w 0 + w 1)) / 2147483648) -/ exact le_mul_ceil _ rfl
    replace e (d) : ind (sm_zs (k + 1) c i o d = Z) = ind (randint d (k + 1) (w 1 + w 0) < w 1 ↔ Z % 2 = 1)
        * ind (sm_zs k (sm_gz c i o (Z % 2) % 32) (i / 3) (o / 3) d = Z / 2) := by
      rw [← ind_and, sm_zs]; simp only [hw, and_iff_right_of_imp Nat.zero_lt_of_lt]
      --> ⊢ ind ((if k + 1 = 0 then 0 else (if randint d (k + 1) (w 1 + w 0) < w 1 then 1 else 0) + 2 * sm_zs (k + 1 - 1) (sm_gz c i o (if randint d (k + 1) (w 1 + w 0) < w 1 then 1 else 0) % 32) (i / 3) (o / 3) d) = Z) = ind (… ∧ … = Z / 2)
      exact congrArg ind (propext (bit_cons_eq fun z => sm_zs k (sm_gz c i o z % 32) _ _ d))
    clear ih b l s h hw hk hc hi ho hZ
    rw [mean_congr e, mean_mul ((uses_rand (S := slots (· = k + 1) fun _ => False) _ rfl).map fun r => ind (r < w 1 ↔ _))
      ((uses_zs ..).map fun r => ind (r = _)) slots_disj, ← hp]
    --> ⊢ ↑(w (Z % 2)) * p / 2147483648 ≤ ↑(sm_T c i o) * ((mean fun d => ind (randint d (k + 1) (w 1 + w 0) < w 1 ↔ Z % 2 = 1)) * p)
    obtain z | z := (w 1 + w 0).eq_zero_or_pos
    --> z : w 1 + w 0 = 0
    · rw [show w (Z % 2) = 0 by rw [Nat.add_eq_zero_iff] at z; /-> z : w 1 = 0 ∧ w 0 = 0 -/ obtain q | q := Z.mod_two_eq_zero_or_one <;> simp only [q, z],
        Nat.cast_zero, zero_mul, zero_div]
      --> ⊢ 0 ≤ ↑(sm_T c i o) * ((mean fun d => ind (randint d (k + 1) (w 1 + w 0) < w 1 ↔ Z % 2 = 1)) * p)
      exact mul_nonneg (Nat.cast_nonneg _) (mul_nonneg (mean_nonneg fun _ => ind_nonneg _) p0)
    --> z : w 1 + w 0 > 0
    rw [mean_randint z _ fun r => ind (r < w 1 ↔ _), show ∑ r ∈ range (w 1 + w 0), ind (r < w 1 ↔ Z % 2 = 1) = w (Z % 2) by
      rw [sum_range_add, sum_range]; /-> ⊢ ∑ i, ind (↑i < w 1 ↔ Z % 2 = 1) + ∑ x ∈ range (w 0), ind (w 1 + x < w 1 ↔ Z % 2 = 1) = ↑(w (Z % 2)) -/ obtain q | q := Z.mod_two_eq_zero_or_one <;> simp [q]]
    --> ⊢ ↑(w (Z % 2)) * p / 2147483648 ≤ ↑(sm_T c i o) * (↑(w (Z % 2)) / ↑(w 1 + w 0) * p)
    rw [div_mul_eq_mul_div, ← mul_div_assoc, div_le_div_iff₀ (show (0 : ℝ) < 2147483648 by norm_num) ((Nat.cast_pos (α := ℝ)).2 z), mul_rotate (sm_T c i o : ℝ),
      mul_right_comm (_ * p), mul_assoc (_ * p)]
    --> ⊢ ↑(w (Z % 2)) * p * ↑(w 1 + w 0) ≤ ↑(w (Z % 2)) * p * (↑(sm_T c i o) * 2147483648)
    exact mul_le_mul_of_nonneg_left ((Nat.cast_le.2 (t.trans_eq (mul_comm ..))).trans_eq (Nat.cast_mul ..)) (mul_nonneg (Nat.cast_nonneg _) p0)

#pace Small.le_zs
end
end Small

end

section -- Small.Polymer



/-! Facts about polymers that don't mention the sweep. -/
namespace Small
open Finset Base Bethe Numerics Problem
variable {n : Fin 3 → ℕ} {G : Finset Bond} {s : Site} {d l : ℕ}

theorem tip_apply (e : Bond) (i) : tip e i = e.1 i + if i = e.2 then 1 else 0 := by simp [tip, Pi.single_apply]
#pace Small.tip_apply
theorem ends_mem {e} (h : e ∈ G) : e.1 ∈ verts G ∧ tip e ∈ verts G := ⟨mem_verts.2 ⟨e, h, .inl rfl⟩, mem_verts.2 ⟨e, h, .inr rfl⟩⟩
#pace Small.ends_mem
theorem coord_mem (m : G ∈ polys n) (h : s ∈ verts G) (i) : 0 ≤ s i ∧ s i < n i := mem_brick.1 (subset_bonds.1 (mem_polys.1 m).1 h) i

#pace Small.coord_mem
theorem exists_coord (m : G ∈ polys n) {i} (l : d < n i) : ∃ s ∈ verts G, s i = d := by
  obtain ⟨-, p, e⟩ := mem_polys.1 m
  --> p : Bethe.IsPoly G;  e : ∀ (i : Fin 3), span (verts G) i + 1 = n i
  obtain ⟨a, ha, _⟩ := exists_lo p.verts_nonempty i; obtain ⟨b, hb, _⟩ := exists_hi p.verts_nonempty i
  --> a : Site;  ha : a ∈ verts G;  right✝¹ : lo (verts G) i = a i;  b : Site;  hb : b ∈ verts G
  --> right✝ : hi (verts G) i = b i
  by_contra! c
  --> c : ∀ s ∈ verts G, s i ≠ ↑d  ⊢ False
  have := p.conn (· i ≤ d) (fun e h => by have := c _ (ends_mem h).1; have t := tip_apply e i; clear * - this t; omega) a ha b hb
  --> this : a i ≤ ↑d → b i ≤ ↑d
  have := cast_span p.verts_nonempty i; have := e i; have := coord_mem m ha i; have := coord_mem m hb i; have := c b hb; /-> this✝³ : ↑(span (verts G) i) = hi (verts G) i - lo (verts G) i;  this✝² : span (verts G) i + 1 = n i;  this✝¹ : 0 ≤ a i ∧ a i < ↑(n i);  this✝ : 0 ≤ b i ∧ b i < ↑(n i);  this : b i ≠ ↑d -/ omega

#pace Small.exists_coord
theorem exists_lateral (p : Bethe.IsPoly G) (m : s ∈ verts G) {ε : ℤ} (h : ε = 1 ∨ ε = -1) :
    ∃ y : Site, (y 0 = s 0 ∧ y 1 = s 1) ∧ ε * y 2 ≤ ε * s 2 ∧ ∃ e ∈ G, e.2 ≠ 2 ∧ (e.1 = y ∨ tip e = y) := by
  obtain ⟨y, a, b⟩ := exists_min_image {y ∈ verts G | y 0 = s 0 ∧ y 1 = s 1} (ε * · 2) ⟨s, by simpa⟩
  --> y : Site;  a : y ∈ {y ∈ verts G | y 0 = s 0 ∧ y 1 = s 1}
  --> b : ∀ x' ∈ {y ∈ verts G | y 0 = s 0 ∧ y 1 = s 1}, ε * y 2 ≤ ε * x' 2
  simp only [mem_filter] at a b
  --> a : y ∈ verts G ∧ y 0 = s 0 ∧ y 1 = s 1
  --> b : ∀ (x' : Site), x' ∈ verts G ∧ x' 0 = s 0 ∧ x' 1 = s 1 → ε * y 2 ≤ ε * x' 2
  refine ⟨y, a.2, b s (by simpa), by_contra fun c => p.leafless y ?_⟩
  --> c : ¬∃ e ∈ G, e.2 ≠ 2 ∧ (e.1 = y ∨ tip e = y)  ⊢ deg G y = 1
  have k (e) (he : e ∈ G) (o : e.1 = y ∨ tip e = y) : e = (if ε = 1 then y else y - Pi.single 2 1, 2) := by
    obtain ⟨x, i⟩ := e
    --> x : Site;  i : Fin 3;  he : (x, i) ∈ G;  o : (x, i).1 = y ∨ tip (x, i) = y
    --> ⊢ (x, i) = (if ε = 1 then y else y - Pi.single 2 1, 2)
    obtain rfl : i = 2 := by_contra fun n => c ⟨_, he, n, o⟩
    --> ⊢ (x, 2) = (if ε = 1 then y else y - Pi.single 2 1, 2)
    have u := b x; have v := b (tip (x, 2))
    --> u : x ∈ verts G ∧ x 0 = s 0 ∧ x 1 = s 1 → ε * y 2 ≤ ε * x 2
    --> v : tip (x, 2) ∈ verts G ∧ tip (x, 2) 0 = s 0 ∧ tip (x, 2) 1 = s 1 → ε * y 2 ≤ ε * tip (x, 2) 2
    simp only [ends_mem he, ← a.2, true_and] at u v
    --> u : x 0 = y 0 ∧ x 1 = y 1 → ε * y 2 ≤ ε * x 2
    --> v : tip (x, 2) 0 = y 0 ∧ tip (x, 2) 1 = y 1 → ε * y 2 ≤ ε * tip (x, 2) 2
    clear a b c; obtain rfl | rfl := h <;> obtain rfl | rfl := o <;> simp [tip] at u v ⊢
  obtain ⟨e, he, o⟩ := mem_verts.1 a.1
  --> e : Bond;  he : e ∈ G;  o : e.1 = y ∨ tip e = y
  exact card_eq_one.2 ⟨e, eq_singleton_iff_unique_mem.2 ⟨mem_filter.2 ⟨he, o⟩, fun f m => ((mem_filter.1 m).elim (k f)).trans (k e he o).symm⟩⟩

#pace Small.exists_lateral
end Small

end

section -- Small.History



/-! The lateral bundles of a sweep, and the 20 words that record them. -/
namespace Small
open Finset Numerics
noncomputable section
variable {H : ℕ → ℕ} {j s t : ℕ}

set_option allowUnsafeReducibility true in attribute [semireducible] app20 -- as for `Eff.app30`
theorem sel_eq : ∀ j < 20, app20 (sm_sel j) H = H j := by
  repeat refine Nat.forall_lt_succ_right.2 ⟨?_, rfl⟩
  --> ⊢ ∀ m < 0, app20 (sm_sel m) H = H m
  nofun
#pace Small.sel_eq
theorem hget_eq : hget H j = sm_digit (j / 20) (H (j % 20)) := congrArg _ (sel_eq _ (by omega))
#pace Small.hget_eq
theorem hget_lt (l : j < 20) : hget H j = H j % 65536 := by
  rw [hget_eq, sm_digit, if_pos (by omega), Nat.mod_eq_of_lt l]
#pace Small.hget_lt
theorem hget_push (l : s < 65536) : hget (push H s) (j + 1) = hget H j := by
  rw [hget_eq, hget_eq]
  --> ⊢ sm_digit ((j + 1) / 20) (push H s ((j + 1) % 20)) = sm_digit (j / 20) (H (j % 20))
  obtain ⟨a, b, c⟩ | ⟨a, b⟩ : (j + 1) % 20 = 0 ∧ (j + 1) / 20 = j / 20 + 1 ∧ j % 20 = 19
    ∨ (j + 1) % 20 = j % 20 + 1 ∧ (j + 1) / 20 = j / 20 := by omega
  · rw [a, b, c, sm_digit, push, Nat.mul_add_div (by omega), Nat.div_eq_of_lt l]; /-> ⊢ (if j / 20 + 1 = 0 then (65536 * H 19 + s) % 65536 else sm_digit (j / 20 + 1 - 1) (H 19 + 0)) = sm_digit (j / 20) (H 19) -/ rfl
  · rw [a, b, push]

#pace Small.hget_push
def idx (W S u E N : ℕ) : ℕ := 6561 * (3 * (sm_tn W + sm_tn S) + u) + sm_tn E + sm_tn N
theorem idx_spec {u E N : ℕ} (W S) (hu : u ≤ 2) (hE : E < 256) (hN : N < 256) :
    idx W S u E N / 6561 % 3 = u ∧ idx W S u E N / 19683 = sm_tn W + sm_tn S ∧ idx W S u E N % 6561 = sm_tn E + sm_tn N := by
  have := tn_lt hE; have := tn_lt hN; unfold idx; /-> this✝ : sm_tn E ≤ 3280;  this : sm_tn N ≤ 3280  ⊢ (6561 * (3 * (sm_tn W + sm_tn S) + u) + sm_tn E + sm_tn N) / 6561 % 3 = u ∧ (6561 * (3 * (sm_tn W + sm_tn S) + u) + sm_tn E + sm_tn N) / 19683 = sm_tn W + sm_tn S ∧ (6561 * (3 * (sm_tn W + sm_tn S) + u) + sm_tn E + sm_tn N) % 6561 = sm_tn E + sm_tn N -/ omega

#pace Small.idx_spec
namespace Sweep
variable (σ : Sweep)

def col (t : ℕ) : ℕ := idx (σ.W t) (σ.S t) (min 2 (σ.others t)) (σ.W (t + σ.b)) (σ.S (t + 1))
theorem X_eq (t) : σ.X (2 * t) = σ.W (t + σ.b) ∧ σ.X (2 * t + 1) = σ.S (t + 1) := by simp [X, Nat.mul_add_div]

#pace Small.Sweep.X_eq
theorem pair_spec (s t) : 256 * σ.W s + σ.S t < 65536 ∧ (256 * σ.W s + σ.S t) / 256 = σ.W s ∧ (256 * σ.W s + σ.S t) % 256 = σ.S t := by
  have := σ.W_lt s; have := σ.S_lt t; /-> this✝ : σ.W s < 256;  this : σ.S t < 256 -/ omega

#pace Small.Sweep.pair_spec
theorem hget_hist : ∀ t j, hget (σ.hist t) j = 256 * σ.W (t + σ.b - 1 - j) + σ.S (t - j)
  | 0, j => by
    --> ⊢ hget (σ.hist 0) j = 256 * σ.W (0 + σ.b - 1 - j) + σ.S (0 - j)
    rw [σ.W_zero _ (by have := σ.pos; omega), σ.S_zero _ (by simp), hget_eq, hist]
    --> ⊢ sm_digit (j / 20) ((fun x => 0) (j % 20)) = 256 * 0 + 0
    induction j / 20 <;> rw [sm_digit] <;> simp_all
  | t + 1, 0 => by rw [hget_lt (by omega), hist, push, Nat.mul_add_mod, Nat.mod_eq_of_lt (σ.pair_spec ..).1]; /-> ⊢ 256 * σ.W (t + σ.b) + σ.S (t + 1) = 256 * σ.W (t + 1 + σ.b - 1 - 0) + σ.S (t + 1 - 0) -/ simp
  | t + 1, j + 1 => by rw [hist, hget_push (σ.pair_spec ..).1, hget_hist t j, Nat.add_sub_add_right]; congr 3; /-> ⊢ t + σ.b - 1 - j = t + 1 + σ.b - 1 - (j + 1) -/ omega

#pace Small.Sweep.hget_hist
theorem hget_X (l : s / 2 < σ.L) : hget (σ.hist σ.L) (σ.L - 1 - s / 2) / 256 ^ (1 - s % 2) % 256 = σ.X s := by
  rw [hget_hist, X]; generalize s / 2 = t at l
  --> t : ℕ;  l : t < σ.L
  --> ⊢ (256 * σ.W (σ.L + σ.b - 1 - (σ.L - 1 - t)) + σ.S (σ.L - (σ.L - 1 - t))) / 256 ^ (1 - s % 2) % 256 = if s % 2 = 0 then σ.W (t + σ.b) else σ.S (t + 1)
  rw [show σ.L + σ.b - 1 - (σ.L - 1 - t) = t + σ.b by omega, show σ.L - (σ.L - 1 - t) = t + 1 by omega]
  --> ⊢ (256 * σ.W (t + σ.b) + σ.S (t + 1)) / 256 ^ (1 - s % 2) % 256 = …
  obtain e | e := s.mod_two_eq_zero_or_one <;> simp [e, pair_spec, W_lt, S_lt]

#pace Small.Sweep.hget_X
theorem heads_eq (l : σ.b ≤ 20) : app20 (sm_sel (σ.b - 1)) (σ.hist t) % 65536 / 256 = σ.W t ∧ σ.hist t 0 % 256 = σ.S t := by
  rw [sel_eq _ (by omega), ← Nat.mod_mod_of_dvd _ (by decide : 256 ∣ 65536), ← hget_lt (by omega), ← hget_lt (by omega)]
  --> ⊢ hget (σ.hist t) (σ.b - 1) / 256 = σ.W t ∧ hget (σ.hist t) 0 % 256 = σ.S t
  simp only [hget_hist, pair_spec]
  --> ⊢ σ.W (t + σ.b - 1 - (σ.b - 1)) = σ.W t ∧ σ.S (t - 0) = σ.S t
  exact ⟨congrArg _ (by have := σ.pos; omega), rfl⟩

#pace Small.Sweep.heads_eq
theorem at_eq (l : t < σ.L) : app20 (sm_at σ.b σ.L t) (σ.hist σ.L) = σ.col t := by
  have a := σ.hget_hist σ.L; have := σ.pos
  --> a : ∀ (j : ℕ), hget (σ.hist σ.L) j = 256 * σ.W (σ.L + σ.b - 1 - j) + σ.S (σ.L - j);  this : 0 < σ.b
  simp only [hget, app20] at a
  --> a : ∀ (j : ℕ), sm_get j (σ.hist σ.L 0) (σ.hist σ.L 1) (σ.hist σ.L 2) (σ.hist σ.L 3) (σ.hist σ.L 4) (σ.hist σ.L 5) (σ.hist σ.L 6) (σ.hist σ.L 7) (σ.hist σ.L 8) (σ.hist σ.L 9) (σ.hist σ.L 10) (σ.hist σ.L 11) (σ.hist σ.L 12) (σ.hist σ.L 13) (σ.hist σ.L 14) (σ.hist σ.L 15) (σ.hist σ.L 16) (σ.hist σ.L 17) (σ.hist σ.L 18) (σ.hist σ.L 19) = …
  simp only [app20, sm_at, a, pair_spec, col, idx, others]
  rw [Nat.sub_sub_self (by omega), Nat.sub_sub_self l.le, sum_congr rfl fun j m => by rw [Nat.sub_sub_self (by have := mem_range.1 m; /-> j : ℕ;  m : j ∈ range (σ.b - 1);  this : j < σ.b - 1  ⊢ t + 1 + j ≤ σ.L + σ.b - 1 -/ omega)],
    show σ.L + σ.b - 1 - (σ.L - 1 - t) = t + σ.b by omega, show σ.L - (σ.L - 1 - t) = t + 1 by omega]

#pace Small.Sweep.at_eq
end Sweep
end
end Small

end

section -- Eff.Codes


/-! Sets of bonds as 30 words. -/
namespace Eff
open Bethe Problem

def Fits (n : Fin 3 → ℕ) : Prop := n 0 ≤ 16 ∧ n 1 ≤ 8 ∧ n 2 ≤ 8 ∧ n 0 * n 1 ≤ 80
set_option allowUnsafeReducibility true in
attribute [semireducible] app30 app

end Eff

end

section -- Small.Geo




/-! The sweep of a polymer. -/
namespace Small
open Finset Base Bethe Numerics Problem
open Eff (pt)
noncomputable section
variable {f : ℕ → ℕ} {a k t u v x y z : ℕ} {s : Site} {e : Bond} {i : Fin 3}

theorem bit_succ : sm_bit x (z + 1) = sm_bit (x / 2) z := by simp [sm_bit, pow_succ', Nat.div_div_eq_div_mul]
#pace Small.bit_succ
theorem trit_eq : (sm_tn x + sm_tn y) / 3 ^ z % 3 = sm_bit x z + sm_bit y z := by
  induction z generalizing x y with
  --> ⊢ (sm_tn x + sm_tn y) / 3 ^ 0 % 3 = sm_bit x 0 + sm_bit y 0
  | zero => simp [sm_bit, tn_add]
  --> ih : ∀ {x y : ℕ}, (sm_tn x + sm_tn y) / 3 ^ z % 3 = sm_bit x z + sm_bit y z
  --> ⊢ (sm_tn x + sm_tn y) / 3 ^ (z + 1) % 3 = sm_bit x (z + 1) + sm_bit y (z + 1)
  | succ z ih => simp [bit_succ, pow_succ', ← Nat.div_div_eq_div_mul, tn_add, ih]

#pace Small.trit_eq
section
variable (h : ∀ v, f v ≤ 1)
include h
theorem pack_succ : pack f (k + 1) v % 2 = f v ∧ pack f (k + 1) v / 2 = pack f k (v + 1) := by have := h v; rw [pack]; /-> this : f v ≤ 1  ⊢ (f v + 2 * pack f k (v + 1)) % 2 = f v ∧ (f v + 2 * pack f k (v + 1)) / 2 = pack f k (v + 1) -/ omega
#pace Small.pack_succ
theorem bit_pack : sm_bit (pack f k v) z = if z < k then f (v + z) else 0 := by
  induction k generalizing v z with
  --> ⊢ sm_bit (pack f 0 v) z = if z < 0 then f (v + z) else 0
  | zero => simp [pack, sm_bit]
  --> ih : ∀ {v z : ℕ}, sm_bit (pack f k v) z = if z < k then f (v + z) else 0
  --> ⊢ sm_bit (pack f (k + 1) v) z = if z < k + 1 then f (v + z) else 0
  | succ k ih => cases z; simp [sm_bit, pack_succ h]; /-> ⊢ sm_bit (pack f (k + 1) v) (n✝ + 1) = if n✝ + 1 < k + 1 then f (v + (n✝ + 1)) else 0 -/ simp [bit_succ, pack_succ h, ih, add_assoc, add_comm 1]
#pace Small.bit_pack
theorem pack_lt (o : ∀ z < k, f (v + z) ≠ 0 → z < a) : pack f k v < 2 ^ a := Nat.lt_pow_two_of_testBit _ fun z l => by
  --> ⊢ (pack f k v).testBit z = false
  rw [Nat.testBit_eq_decide_div_mod_eq, ← sm_bit, bit_pack h, ite_eq_right_iff.2 fun c => by_contra (l.not_gt ∘ o z c)]; /-> ⊢ decide (0 = 1) = false -/ rfl
#pace Small.pack_lt
theorem pack_eq_zero (o : ∀ z < k, f (v + z) ≠ 0 → False) : pack f k v = 0 :=
  Nat.lt_one_iff.1 (pack_lt (a := 0) h fun z a b => (o z a b).elim)
#pace Small.pack_eq_zero
theorem pc_pack : sm_pc (pack f k v) = ∑ z ∈ range k, f (v + z) := by
  induction k generalizing v with
  --> ⊢ sm_pc (pack f 0 v) = ∑ z ∈ range 0, f (v + z)
  | zero => simp [pack]
  --> ih : ∀ {v : ℕ}, sm_pc (pack f k v) = ∑ z ∈ range k, f (v + z)
  --> ⊢ sm_pc (pack f (k + 1) v) = ∑ z ∈ range (k + 1), f (v + z)
  | succ k ih => rw [pc_eq, sum_range_succ', add_comm]; /-> ⊢ sm_pc (pack f (k + 1) v / 2) + pack f (k + 1) v % 2 = ∑ k ∈ range k, f (v + (k + 1)) + f (v + 0) -/ simp [pack_succ h, ih, add_assoc, add_comm 1]
#pace Small.pc_pack
end
attribute [irreducible] pack

theorem div_mod_eq (h : y < a) : (x * a + y) / a = x ∧ (x * a + y) % a = y :=
  (Nat.div_mod_unique (by omega)).2 ⟨by ring, h⟩

#pace Small.div_mod_eq
variable (n : Fin 3 → ℕ) (G : Finset Bond)
def rank (s : Site) : ℕ := 8 * ((s 0).toNat * n 1 + (s 1).toNat) + (s 2).toNat
def stride (i : Fin 3) : ℕ := if i = 0 then 8 * n 1 else if i = 1 then 8 else 1
def inc (i : Fin 3) (v : ℕ) : ℕ := #{e ∈ G | e.2 = i ∧ rank n (tip e) = v}
def bundle (i : Fin 3) (t : ℕ) : ℕ := pack (inc n G i) 8 (8 * t)
def out (i : Fin 3) (t : ℕ) : ℕ := pack (inc n G i) 8 (8 * t + stride n i)
def degAt (v : ℕ) : ℕ := ∑ i, (inc n G i v + inc n G i (v + stride n i))
def legs (v : ℕ) : ℕ := ∑ i, ∑ j ∈ range (stride n i), inc n G i (v + j)

/-- `Q` holds at both ends of the lateral bonds that leave column `t`. -/
def OnLat (Q : ℕ → ℕ → ℕ → Prop) (t : ℕ) : Prop :=
  (∀ z, sm_bit (out n G 0 t) z = 1 → Q (t / n 1) (t % n 1) z ∧ Q (t / n 1 + 1) (t % n 1) z) ∧
  ∀ z, sm_bit (out n G 1 t) z = 1 → Q (t / n 1) (t % n 1) z ∧ Q (t / n 1) (t % n 1 + 1) z

variable {n G}

theorem bundle_add : bundle n G 0 (t + n 1) = out n G 0 t ∧ bundle n G 1 (t + 1) = out n G 1 t := by simp [bundle, out, stride, mul_add]
#pace Small.bundle_add
theorem tip_pt : tip (pt x y z, 0) = pt (x + 1) y z ∧ tip (pt x y z, 1) = pt x (y + 1) z := by simp [site_eq, tip_apply, pt]
#pace Small.tip_pt
theorem legs_succ : legs n G (v + 1) + ∑ i, inc n G i v = legs n G v + ∑ i, inc n G i (v + stride n i) := by
  simp only [legs, ← sum_add_distrib]
  --> ⊢ ∑ x, (∑ j ∈ range (stride n x), inc n G x (v + 1 + j) + inc n G x v) = ∑ x, (∑ j ∈ range (stride n x), inc n G x (v + j) + inc n G x (v + stride n x))
  exact sum_congr rfl fun i _ => by rw [← sum_range_succ, sum_range_succ']; /-> i : Fin 3;  x✝ : i ∈ univ  ⊢ ∑ j ∈ range (stride n i), inc n G i (v + 1 + j) + inc n G i v = ∑ k ∈ range (stride n i), inc n G i (v + (k + 1)) + inc n G i (v + 0) -/ simp [add_assoc, add_comm 1]

#pace Small.legs_succ
namespace Poly
variable (P : Poly n G)
include P

theorem isPoly : Bethe.IsPoly G := (mem_polys.1 P.mem).2.1
#pace Small.Poly.isPoly
theorem exists_pt (m : s ∈ verts G) : ∃ x y z, s = pt x y z :=
  ⟨(s 0).toNat, (s 1).toNat, (s 2).toNat, by simp [site_eq, pt, coord_mem P.mem m]⟩
#pace Small.Poly.exists_pt
theorem pt_lt (m : pt x y z ∈ verts G) : x < n 0 ∧ y < n 1 ∧ z < n 2 ∧ z < 8 ∧ x * n 1 + y < n 1 * n 0 := by
  obtain ⟨a, b, c⟩ : x < n 0 ∧ y < n 1 ∧ z < n 2 := by simpa [forall_fin3, pt] using coord_mem P.mem m
  exact ⟨a, b, c, c.trans_le P.fits.2.2, mul_comm (n 1) x ▸ (Nat.mul_add_lt_mul_of_lt_of_lt a b).trans_eq (mul_comm ..)⟩
#pace Small.Poly.pt_lt
theorem rank_eq (m : s ∈ verts G) (l : z < 8) : rank n s = 8 * t + z ↔ s = pt (t / n 1) (t % n 1) z := by
  refine ⟨fun e => ?_, fun e => e ▸ congrArg (8 * · + z) (t.div_add_mod' _)⟩
  --> e : rank n s = 8 * t + z  ⊢ s = pt (t / n 1) (t % n 1) z
  obtain ⟨x, y, w, rfl⟩ := P.exists_pt m
  --> x y w : ℕ;  m : pt x y w ∈ verts G;  e : rank n (pt x y w) = 8 * t + z
  --> ⊢ pt x y w = pt (t / n 1) (t % n 1) z
  have h := P.pt_lt m
  --> h : x < n 0 ∧ y < n 1 ∧ w < n 2 ∧ w < 8 ∧ x * n 1 + y < n 1 * n 0
  obtain ⟨rfl, rfl⟩ : t = x * n 1 + y ∧ z = w := by change 8 * (x * n 1 + y) + w = _ at e; /-> e : 8 * (x * n 1 + y) + w = 8 * t + z -/ omega
  --> ⊢ pt x y z = pt ((x * n 1 + y) / n 1) ((x * n 1 + y) % n 1) z
  simp only [div_mod_eq h.2.1]
#pace Small.Poly.rank_eq
theorem rank_inj : Set.InjOn (rank n) (verts G) := fun s a _ b e =>
  have k {y} (m) := (P.rank_eq (s := y) (t := rank n s / 8) m ((rank n s).mod_lt (by omega))).1
  (k a (by omega)).trans (k b (by omega)).symm
#pace Small.Poly.rank_inj
theorem rank_tip (m : e ∈ G) : rank n (tip e) = rank n e.1 + stride n e.2 ∧ 0 < stride n e.2 := by
  obtain ⟨s, i⟩ := e
  --> s : Site;  i : Fin 3;  m : (s, i) ∈ G
  --> ⊢ rank n (tip (s, i)) = rank n (s, i).1 + stride n (s, i).2 ∧ 0 < stride n (s, i).2
  obtain ⟨x, y, z, rfl⟩ := P.exists_pt (s := s) (ends_mem m).1
  --> x y z : ℕ;  m : (pt x y z, i) ∈ G
  --> ⊢ rank n (tip (pt x y z, i)) = rank n (pt x y z, i).1 + stride n (pt x y z, i).2 ∧ 0 < stride n (pt x y z, i).2
  fin_cases i <;> simp [rank, tip_apply, pt, stride, P.pos] <;> ring

#pace Small.Poly.rank_tip
theorem inc_le (i v) : inc n G i v ≤ 1 := card_le_one.2 fun a x b y => by
  --> ⊢ a = b
  obtain ⟨ha, rfl, rfl⟩ := mem_filter.1 x
  --> ha : a ∈ G;  x : a ∈ {e ∈ G | e.2 = a.2 ∧ rank n (tip e) = rank n (tip a)}
  --> y : b ∈ {e ∈ G | e.2 = a.2 ∧ rank n (tip e) = rank n (tip a)}
  obtain ⟨hb, c, d⟩ := mem_filter.1 y
  --> hb : b ∈ G;  c : b.2 = a.2;  d : rank n (tip b) = rank n (tip a)
  exact Prod.ext (by simpa [tip, c] using P.rank_inj (ends_mem ha).2 (ends_mem hb).2 d.symm) c.symm

#pace Small.Poly.inc_le
theorem inc_spec (l : z < 8) (h : inc n G i (8 * t + z) ≠ 0) :
    t < n 1 * n 0 ∧ z < n 2 ∧ 0 < pt (t / n 1) (t % n 1) z i := by
  obtain ⟨e, m, rfl, r⟩ := filter_nonempty_iff.1 (card_ne_zero.1 h)
  --> e : Bond;  m : e ∈ G;  r : rank n (tip e) = 8 * t + z;  h : inc n G e.2 (8 * t + z) ≠ 0
  --> ⊢ t < n 1 * n 0 ∧ z < n 2 ∧ 0 < pt (t / n 1) (t % n 1) z e.2
  obtain ⟨a, b⟩ := ends_mem m
  --> a : e.1 ∈ verts G;  b : tip e ∈ verts G
  rw [P.rank_eq b l] at r
  --> r : tip e = pt (t / n 1) (t % n 1) z
  have := P.pt_lt (r ▸ b)
  --> this : t / n 1 < n 0 ∧ t % n 1 < n 1 ∧ z < n 2 ∧ z < 8 ∧ t / n 1 * n 1 + t % n 1 < n 1 * n 0
  exact ⟨(t.div_add_mod' _).ge.trans_lt this.2.2.2.2, this.2.2.1, by simp [← r, tip, coord_mem P.mem a]⟩
#pace Small.Poly.inc_spec
theorem inc_floor : inc n G 2 (8 * t) = 0 := by_contra fun h => (P.inc_spec (z := 0) (by omega) h).2.2.false

#pace Small.Poly.inc_floor
theorem bit_out : sm_bit (out n G i t) z = 1 ↔ (pt (t / n 1) (t % n 1) z, i) ∈ G := by
  rw [out, bit_pack (P.inc_le i)]
  --> ⊢ (if z < 8 then inc n G i (8 * t + stride n i + z) else 0) = 1 ↔ (pt (t / n 1) (t % n 1) z, i) ∈ G
  split_ifs with l; swap; /-> l : ¬z < 8  ⊢ False ↔ (pt (t / n 1) (t % n 1) z, i) ∈ G -/ · exact ⟨nofun, fun m => l (P.pt_lt (ends_mem m).1).2.2.2.1⟩
  --> l : z < 8  ⊢ inc n G i (8 * t + stride n i + z) = 1 ↔ (pt (t / n 1) (t % n 1) z, i) ∈ G
  rw [← (P.inc_le ..).ge_iff_eq, inc, one_le_card, filter_nonempty_iff, add_right_comm]
  --> ⊢ (∃ a ∈ G, a.2 = i ∧ rank n (tip a) = 8 * t + z + stride n i) ↔ (pt (t / n 1) (t % n 1) z, i) ∈ G
  refine ⟨fun ⟨e, m, a, b⟩ => ?_, fun m => ⟨_, m, rfl, by rw [(P.rank_tip m).1, (P.rank_eq (ends_mem m).1 l).2 rfl]⟩⟩
  --> x✝ : ∃ a ∈ G, a.2 = i ∧ rank n (tip a) = 8 * t + z + stride n i;  e : Bond;  m : e ∈ G;  a : e.2 = i
  --> b : rank n (tip e) = 8 * t + z + stride n i  ⊢ (pt (t / n 1) (t % n 1) z, i) ∈ G
  rw [(P.rank_tip m).1, a, add_left_inj, P.rank_eq (ends_mem m).1 l] at b
  --> b : e.1 = pt (t / n 1) (t % n 1) z
  rwa [← a, ← b]

#pace Small.Poly.bit_out
theorem onLat {Q} (h : ∀ x y z, pt x y z ∈ verts G → Q x y z) (t) : OnLat n G Q t :=
  ⟨fun _ b => (tip_pt.1 ▸ ends_mem (P.bit_out.1 b)).imp (h _ _ _) (h _ _ _), fun _ b => (tip_pt.2 ▸ ends_mem (P.bit_out.1 b)).imp (h _ _ _) (h _ _ _)⟩

#pace Small.Poly.onLat
theorem lateral {Q} (h : ∀ t < n 1 * n 0, OnLat n G Q t) (m : pt x y z ∈ verts G) : (∃ w ≤ z, Q x y w) ∧ ∃ w < n 2, z ≤ w ∧ Q x y w := by
  have k {ε} (o : ε = 1 ∨ ε = (-1 : ℤ)) : ∃ w < n 2, ε * w ≤ ε * z ∧ Q x y w := by
    obtain ⟨v, e, l, ⟨s, i⟩, m, ne, o⟩ := exists_lateral P.isPoly m o
    --> v : Site;  e : v 0 = pt x y z 0 ∧ v 1 = pt x y z 1;  l : ε * v 2 ≤ ε * pt x y z 2;  s : Site
    --> i : Fin 3;  m : (s, i) ∈ G;  ne : (s, i).2 ≠ 2;  o : (s, i).1 = v ∨ tip (s, i) = v
    obtain ⟨a, b, w, rfl⟩ := P.exists_pt (s := s) (ends_mem m).1
    --> a b w : ℕ;  m : (pt a b w, i) ∈ G;  ne : (pt a b w, i).2 ≠ 2
    --> o : (pt a b w, i).1 = v ∨ tip (pt a b w, i) = v
    obtain ⟨-, hb, hw, -, ht⟩ := P.pt_lt (ends_mem m).1
    --> hb : b < n 1;  hw : w < n 2;  ht : a * n 1 + b < n 1 * n 0
    replace h := h _ ht
    --> h : OnLat n G Q (a * n 1 + b)
    simp only [OnLat, P.bit_out, div_mod_eq hb] at h
    --> h : (∀ (z : ℕ), (pt a b z, 0) ∈ G → Q a b z ∧ Q (a + 1) b z) ∧ ∀ (z : ℕ), (pt a b z, 1) ∈ G → Q a b z ∧ Q a (b + 1) z
    have h0 := h.1 w; have h1 := h.2 w
    --> h0 : (pt a b w, 0) ∈ G → Q a b w ∧ Q (a + 1) b w;  h1 : (pt a b w, 1) ∈ G → Q a b w ∧ Q a (b + 1) w
    refine ⟨w, hw, ?_⟩; clear * - h0 h1 m ne o e l
    --> ⊢ ε * ↑w ≤ ε * ↑z ∧ Q x y w
    obtain rfl | rfl := o <;> fin_cases i <;> simp [tip_apply, pt] at e l ne <;> norm_cast at e <;> simp_all
  obtain ⟨a, -, b, c⟩ := k (.inl rfl)
  --> a : ℕ;  b : 1 * ↑a ≤ 1 * ↑z;  c : Q x y a
  exact ⟨⟨a, by omega, c⟩, by simpa using k (.inr rfl)⟩

#pace Small.Poly.lateral
abbrev sweep : Sweep where
  b := n 1
  L := n 1 * n 0
  W := bundle n G 0
  S := bundle n G 1
  pos := P.pos 1
  W_lt _ := pack_lt (a := 8) (P.inc_le _) fun _ l _ => l
  S_lt _ := pack_lt (a := 8) (P.inc_le _) fun _ l _ => l
  W_zero _ c := pack_eq_zero (P.inc_le _) fun _ l h =>
    have ⟨a, _, b⟩ := P.inc_spec l h; c.elim (fun c => (Int.natCast_pos.1 b).ne' (Nat.div_eq_of_lt c)) a.not_ge
  S_zero _ c := pack_eq_zero (P.inc_le _) fun _ l h => have ⟨a, _, b⟩ := P.inc_spec l h; c.elim (Int.natCast_pos.1 b).ne' a.not_ge

theorem degAt_eq : degAt n G v = #{e ∈ G | rank n e.1 = v ∨ rank n (tip e) = v} := by
  simp only [degAt, inc, card_filter, ← sum_add_distrib]
  --> ⊢ ∑ x, ∑ x_1 ∈ G, ((if x_1.2 = x ∧ rank n (tip x_1) = v then 1 else 0) + if x_1.2 = x ∧ rank n (tip x_1) = v + stride n x then 1 else 0) = ∑ i ∈ G, if rank n i.1 = v ∨ rank n (tip i) = v then 1 else 0
  refine sum_comm.trans (sum_congr rfl fun e m => ?_)
  --> e : Bond;  m : e ∈ G
  --> ⊢ ∑ x, ((if e.2 = x ∧ rank n (tip e) = v then 1 else 0) + if e.2 = x ∧ rank n (tip e) = v + stride n x then 1 else 0) = if rank n e.1 = v ∨ rank n (tip e) = v then 1 else 0
  have := P.rank_tip m
  --> this : rank n (tip e) = rank n e.1 + stride n e.2 ∧ 0 < stride n e.2
  simp only [sum_add_distrib, ite_and, sum_ite_eq, mem_univ, if_true]; /-> ⊢ ((if rank n (tip e) = v then 1 else 0) + if rank n (tip e) = v + stride n e.2 then 1 else 0) = … -/ split_ifs <;> omega

#pace Small.Poly.degAt_eq
theorem degAt_rank (m : s ∈ verts G) : degAt n G (rank n s) = deg G s := P.degAt_eq.trans <| congrArg card <|
  filter_congr fun _ h => or_congr (P.rank_inj.eq_iff (ends_mem h).1 m) (P.rank_inj.eq_iff (ends_mem h).2 m)

#pace Small.Poly.degAt_rank
theorem legs_eq : legs n G v = #{e ∈ G | ¬(rank n e.1 < v ↔ rank n (tip e) < v)} := by
  have k (f : ℕ → ℕ) (k) : ∑ j ∈ range k, f (v + j) = ∑ j ∈ Ico v (v + k), f j := by simp [sum_Ico_eq_sum_range]
  simp only [legs, k]; simp only [inc, card_filter, sum_comm (t := G)]
  --> ⊢ (∑ y ∈ G, ∑ x, ∑ x_1 ∈ Ico v (v + stride n x), if y.2 = x ∧ rank n (tip y) = x_1 then 1 else 0) = ∑ i ∈ G, if ¬(rank n i.1 < v ↔ rank n (tip i) < v) then 1 else 0
  refine sum_congr rfl fun e m => ?_
  --> e : Bond;  m : e ∈ G
  --> ⊢ (∑ x, ∑ x_1 ∈ Ico v (v + stride n x), if e.2 = x ∧ rank n (tip e) = x_1 then 1 else 0) = if ¬(rank n e.1 < v ↔ rank n (tip e) < v) then 1 else 0
  have := P.rank_tip m
  --> this : rank n (tip e) = rank n e.1 + stride n e.2 ∧ 0 < stride n e.2
  simp only [ite_and, sum_ite_irrel, sum_const_zero, sum_ite_eq, mem_univ, if_true]
  --> ⊢ (if rank n (tip e) ∈ Ico v (v + stride n e.2) then 1 else 0) = …
  exact if_congr (by rw [mem_Ico]; omega) rfl rfl

#pace Small.Poly.legs_eq
theorem legs_col : legs n G (8 * t) = ∑ j ∈ range (n 1 - 1 + 1), sm_pc (bundle n G 0 (t + j)) + sm_pc (bundle n G 1 t) := by
  simp [legs, Fin.sum_univ_three, stride, P.inc_floor, bundle, pc_pack (P.inc_le _), Nat.sub_add_cancel (P.pos 1)]
  --> ⊢ ∑ x ∈ range (8 * n 1), inc n G 0 (8 * t + x) = ∑ j ∈ range (n 1), ∑ z ∈ range 8, inc n G 0 (8 * (t + j) + z)
  rw [mul_comm, sum_blocks]; /-> ⊢ ∑ j ∈ range (n 1), ∑ u ∈ range 8, inc n G 0 (8 * t + (j * 8 + u)) = … -/ simp only [mul_add, add_assoc, mul_comm _ 8]

#pace Small.Poly.legs_col
theorem go (l : t / n 1 + 1 < n 0) (o : P.sweep.others t = 0) (z : bundle n G 0 (t + n 1) = 0 ∧ bundle n G 1 (t + 1) = 0) : bundle n G i t = 0 := by
  have c : legs n G (8 * (t + 1)) = 0 := by
    rwa [P.legs_col, sum_range_succ, add_assoc t, Nat.add_sub_cancel' (P.pos 1), z.1, z.2, pc_zero]
  rw [P.legs_eq, card_filter_eq_zero_iff] at c
  --> c : ∀ x ∈ G, ¬¬(rank n x.1 < 8 * (t + 1) ↔ rank n (tip x) < 8 * (t + 1))
  refine pack_eq_zero (P.inc_le _) fun w hw h => ?_
  --> w : ℕ;  hw : w < 8;  h : inc n G i (8 * t + w) ≠ 0  ⊢ False
  obtain ⟨e, m, -, r⟩ := filter_nonempty_iff.1 (card_ne_zero.1 h)
  --> e : Bond;  m : e ∈ G;  r : rank n (tip e) = 8 * t + w
  obtain ⟨s, hs, x⟩ := exists_coord P.mem l
  --> s : Site;  hs : s ∈ verts G;  x : s 0 = ↑(t / n 1 + 1)
  have := P.isPoly.conn (rank n · < 8 * (t + 1)) (fun e m => not_not.1 (c e m)) _ (ends_mem m).2 s hs (by clear * - r hw; /-> ⊢ rank n (tip e) < 8 * (t + 1) -/ omega)
  --> this : rank n s < 8 * (t + 1)
  rw [rank, x, Int.toNat_natCast] at this
  --> this : 8 * ((t / n 1 + 1) * n 1 + (s 1).toNat) + (s 2).toNat < 8 * (t + 1)
  have l := Nat.lt_mul_div_succ t (P.pos 1)
  --> l : t < n 1 * (t / n 1 + 1)
  rw [mul_comm] at l; clear * - this l; /-> l : t < (t / n 1 + 1) * n 1 -/ omega

#pace Small.Poly.go
theorem deg_pos (m : pt x y z ∈ verts G) : 0 < sm_deg (P.sweep.col (x * n 1 + y)) (out n G 2 (x * n 1 + y)) z := by
  have a := P.isPoly.leafless (pt x y z); have b : 0 < deg G _ := card_pos.2 (filter_nonempty_iff.2 (mem_verts.1 m))
  --> a : deg G (pt x y z) ≠ 1;  b : 0 < deg G (pt x y z)
  have c := P.degAt_rank m
  --> c : degAt n G (rank n (pt x y z)) = deg G (pt x y z)
  rw [show rank n (pt x y z) = 8 * (x * n 1 + y) + z from rfl] at c
  --> c : degAt n G (8 * (x * n 1 + y) + z) = deg G (pt x y z)
  generalize x * n 1 + y = t at c
  --> t : ℕ;  c : degAt n G (8 * t + z) = deg G (pt x y z)  ⊢ 0 < sm_deg (P.sweep.col t) (out n G 2 t) z
  have := P.inc_le 2 (8 * t + z)
  --> this : inc n G 2 (8 * t + z) ≤ 1
  rw [sm_deg, ← sm_bit.eq_1 (out ..) z]
  --> ⊢ 0 < P.sweep.col t / 19683 / 3 ^ z % 3 + P.sweep.col t % 6561 / 3 ^ z % 3 + sm_bit (out n G 2 t) z
  simp only [Sweep.col, idx_spec _ _ (min_le_left ..) (P.sweep.W_lt _) (P.sweep.S_lt _)]
  --> ⊢ 0 < (sm_tn (bundle n G 0 t) + sm_tn (bundle n G 1 t)) / 3 ^ z % 3 + (sm_tn (bundle n G 0 (t + n 1)) + sm_tn (bundle n G 1 (t + 1))) / 3 ^ z % 3 + sm_bit (out n G 2 t) z
  simp only [trit_eq, bundle_add]
  --> ⊢ 0 < sm_bit (bundle n G 0 t) z + sm_bit (bundle n G 1 t) z + (sm_bit (out n G 0 t) z + sm_bit (out n G 1 t) z) + sm_bit (out n G 2 t) z
  simp only [degAt, Fin.sum_univ_three, bundle, out, bit_pack (P.inc_le _), P.pt_lt m, if_true, add_right_comm _ z] at c ⊢
  --> c : inc n G 0 (8 * t + z) + inc n G 0 (8 * t + stride n 0 + z) + (inc n G 1 (8 * t + z) + inc n G 1 (8 * t + stride n 1 + z)) + (inc n G 2 (8 * t + z) + inc n G 2 (8 * t + stride n 2 + z)) = deg G (pt x y z)
  --> ⊢ 0 < inc n G 0 (8 * t + z) + inc n G 1 (8 * t + z) + (inc n G 0 (8 * t + stride n 0 + z) + inc n G 1 (8 * t + stride n 1 + z)) + inc n G 2 (8 * t + stride n 2 + z)
  omega

#pace Small.Poly.deg_pos
end Poly
end
end Small

end

section -- Small.Cone


/-! With `-1` colours, a graph whose edges have weights in `[0, 1/2]` acts on any set of its sites as a mixture of identifications.
So an inequality between two gadgets holds in every such graph, if it holds under every identification of their terminals. -/
namespace Gadget
open Finset Base Bethe Function
noncomputable section
variable {V ι : Type*} {A B S Y : Finset V} {F G : (V → ℕ) → ℝ} {x y : V} {m r p q : ℕ} {a b a' b' : ℝ}

def kk (a b : ℝ) (c d : ℕ) : ℝ := if c = d then a else b
theorem kk_comm : kk a b p q = kk a b q p := if_congr eq_comm rfl rfl
#pace Gadget.kk_comm
@[simp] theorem kk_const : kk a a p q = a := ite_self a
#pace Gadget.kk_const
@[simp] theorem kk_self : kk a b p p = a := if_pos rfl

#pace Gadget.kk_self
def one (φ : ℕ → ℝ) : ℝ := ct fun n => ∑ c ∈ range n, φ c
theorem one_eq {φ : ℕ → ℝ} (p q) (r a b c : ℝ) (h : ∀ d, φ d = r + kk a 0 0 d + kk b 0 p d + kk c 0 q d) : one φ = a + b + c := by
  refine (ct_poly (.X * .C r + .C (a + b + c)) ?_).trans (by simp)
  --> ⊢ ∀ᶠ (n : ℕ) in Filter.atTop, ∑ c ∈ range n, φ c = Polynomial.eval (↑n) (Polynomial.X * Polynomial.C r + Polynomial.C (a + b + c))
  filter_upwards [Filter.eventually_gt_atTop p, Filter.eventually_gt_atTop q] with n hp hq
  --> n : ℕ;  hp : p < n;  hq : q < n
  simp [h, sum_add_distrib, kk, hp, hq, hp.pos, add_assoc, mul_comm r]
#pace Gadget.one_eq
theorem one_series {φ : ℕ → ℝ} (hp : p ≠ 0) (hq : q ≠ 0) (a b a' b' C : ℝ) (h : ∀ d, φ (d + 1) = kk a b p (d + 1) * kk a' b' q (d + 1) * C) :
    one φ = kk (a * a' - 2 * b * b') (a * b' + b * a' - 3 * b * b') p q * C + φ 0 := by
  refine (one_eq p q (b * b' * C) (φ 0 - b * b' * C) ((a - b) * kk a' b' q p * C) (b * (a' - b') * C) ?_).trans ?_
  --> ⊢ ∀ (d : ℕ), φ d = b * b' * C + kk (φ 0 - b * b' * C) 0 0 d + kk ((a - b) * kk a' b' q p * C) 0 p d + kk (b * (a' - b') * C) 0 q d
  · rintro (_ | d); /-> ⊢ φ 0 = b * b' * C + kk (φ 0 - b * b' * C) 0 0 0 + kk ((a - b) * kk a' b' q p * C) 0 p 0 + kk (b * (a' - b') * C) 0 q 0 -/ · simp [kk, hp, hq]
    --> d : ℕ
    --> ⊢ φ (d + 1) = b * b' * C + kk (φ 0 - b * b' * C) 0 0 (d + 1) + kk ((a - b) * kk a' b' q p * C) 0 p (d + 1) + kk (b * (a' - b') * C) 0 q (d + 1)
    by_cases c : p = d + 1 <;> simp only [h, kk, c, ↓reduceIte, reduceCtorEq] <;> split <;> ring
  --> ⊢ φ 0 - b * b' * C + (a - b) * kk a' b' q p * C + b * (a' - b') * C = …
  · rw [kk_comm, kk, kk]; /-> ⊢ φ 0 - b * b' * C + ((a - b) * if p = q then a' else b') * C + b * (a' - b') * C = (if p = q then a * a' - 2 * b * b' else a * b' + b * a' - 3 * b * b') * C + φ 0 -/ split <;> ring

#pace Gadget.one_series
variable [DecidableEq V]
def I (A : Finset V) (F : (V → ℕ) → ℝ) : ℝ := cint A (fun τ => (∏ x ∈ A, kk 0 1 0 (τ x)) * F τ) fun _ => 1

theorem Pat.const (a : ℝ) : Pat m fun _ : V → ℕ => a := ⟨∅ ∪ ∅, fun _ _ _ => rfl⟩
#pace Gadget.Pat.const
theorem Pat.mul : Pat m F → Pat m G → Pat m fun τ => F τ * G τ := fun ⟨C, f⟩ ⟨D, g⟩ =>
  ⟨C ∪ D, fun _ _ s => congrArg₂ HMul.hMul (f _ _ (s.mono subset_union_left)) (g _ _ (s.mono subset_union_right))⟩
#pace Gadget.Pat.mul
theorem Pat.prod {F : ι → (V → ℕ) → ℝ} (E : Finset ι) (h : ∀ e, Pat m (F e)) : Pat m fun τ => ∏ e ∈ E, F e τ :=
  prod_fn E F ▸ prod_induction F _ (fun _ _ => .mul) (.const 1) fun e _ => h e
#pace Gadget.Pat.prod
theorem pat_comp (h : Dep m S F) (f : V → V) : Pat m fun τ => F (τ ∘ f) :=
  ⟨S.image f, fun _ _ s => h _ _ (by simpa only [Same, forall_mem_image] using! s)⟩
#pace Gadget.pat_comp
theorem pat_kk (a b) (x y : V) : Pat m fun τ => kk a b (τ x) (τ y) := ⟨{x, y}, fun _ _ s => if_congr (s.2 x (by simp) y (by simp)) rfl rfl⟩
#pace Gadget.pat_kk
theorem kk_same {c} (l : c < m) (h : min p m = min q m) : kk a b c p = kk a b c q := if_congr (by grind) rfl rfl
#pace Gadget.kk_same
theorem pat_pin (a b) (l : p < m) (x : V) : Pat m fun τ => kk a b p (τ x) := ⟨{x, x}, fun _ _ s => kk_same l (s.1 x (by simp))⟩
#pace Gadget.pat_pin
theorem Pat.full (h : Pat (m + 1) F) (A : Finset V) : Pat (m + 1) fun τ => (∏ x ∈ A, kk 0 1 0 (τ x)) * F τ :=
  .mul (.prod A (pat_pin _ _ m.succ_pos)) h

#pace Gadget.Pat.full
theorem Pat.first (h : Pat m F) (hx : x ∉ A) (σ) : cint (insert x A) F σ = cint A (fun τ => one fun c => F (update τ x c)) σ := by
  obtain ⟨D, h⟩ := h
  --> D : Finset V;  h : Dep m D F
  suffices cint (insert x A) F σ = cint A (fun τ => cint (insert x ∅) F τ) σ by
    --> this : cint (insert x A) F σ = cint A (fun τ => cint (insert x ∅) F τ) σ
    simpa only [cint.eq_1 (insert x ∅), csum_insert (notMem_empty x), csum_empty] using! this
  induction A using Finset.induction generalizing σ with
  --> hx : x ∉ ∅  ⊢ cint (insert x ∅) F σ = cint ∅ (fun τ => cint (insert x ∅) F τ) σ
  | empty => rw [cint_empty]
  | insert y A hy ih =>
    --> y : V;  hy : y ∉ A
    --> ih : x ∉ A → ∀ (σ : V → ℕ), cint (insert x A) F σ = cint A (fun τ => cint (insert x ∅) F τ) σ
    --> hx : x ∉ insert y A
    --> ⊢ cint (insert x (insert y A)) F σ = cint (insert y A) (fun τ => cint (insert x ∅) F τ) σ
    rw [mem_insert, not_or] at hx
    --> hx : ¬x = y ∧ x ∉ A
    obtain ⟨k, a, b⟩ := ((Filter.eventually_ge_atTop m).and (eventually_lt D σ)).exists
    --> k : ℕ;  a : m ≤ k;  b : ∀ x ∈ D, σ x < k
    replace a (c) (l : c < m) := mem_range.2 (l.trans_le a)
    --> a : ∀ c < m, c ∈ range k
    rw [insert_comm, h.cint_insert (by simp [hy, Ne.symm hx.1]) a (fun y m _ => mem_range.2 (b y m)) notMem_range_self,
      (h.cint _).cint_insert hy a (fun y m _ => mem_range.2 (b y (sdiff_subset m))) notMem_range_self]
    --> ⊢ ∑ d ∈ range k, cint (insert x A) F (update σ y d) - ↑(#(range k)) * cint (insert x A) F (update σ y k) = ∑ d ∈ range k, cint A (cint (insert x ∅) F) (update σ y d) - ↑(#(range k)) * cint A (cint (insert x ∅) F) (update σ y k)
    simp only [ih hx.2]

#pace Gadget.Pat.first
theorem I_congr (h : ∀ τ : V → ℕ, (∀ x, τ x ≠ 0) → (∀ x ∉ A, τ x = 1) → F τ = G τ) : I A F = I A G :=
  cint_congr fun τ e => mul_eq_mul_left_iff.2 <| or_iff_not_imp_right.2 fun n =>
    h τ (fun x z => n (prod_eq_zero (i := x) (by_contra fun m => by simp [e x m] at z) (if_pos z.symm))) e
#pace Gadget.I_congr
theorem I_mul (a : ℝ) : I A (fun τ => a * F τ) = a * I A F := by simp only [I, mul_left_comm _ a, cint_mul_left]
#pace Gadget.I_mul
theorem I_lin (a b : ℝ) : I A (fun τ => a * F τ + b * G τ) = a * I A F + b * I A G := by
  rw [← I_mul, ← I_mul]; /-> ⊢ (I A fun τ => a * F τ + b * G τ) = (I A fun τ => a * F τ) + I A fun τ => b * G τ -/ simp only [I, mul_add, cint_add]

#pace Gadget.I_lin
theorem prod_upd (hx : x ∉ A) (φ : V → ℕ → ℝ) (τ : V → ℕ) (c) : ∏ y ∈ A, φ y (update τ x c y) = ∏ y ∈ A, φ y (τ y) :=
  prod_congr rfl fun y m => by rw [update_of_ne (ne_of_mem_of_not_mem m hx)]

#pace Gadget.prod_upd
theorem Pat.series (h : Pat 3 F) (hx : x ∉ A) (e : ∀ τ : V → ℕ, (∀ x, τ x ≠ 0) → ∃ p ≠ 0, ∃ q ≠ 0, ∃ a b a' b' C,
    (∀ d, F (update τ x d) = kk a b p d * kk a' b' q d * C) ∧ G τ = kk (a * a' - 2 * b * b') (a * b' + b * a' - 3 * b * b') p q * C) :
    I (insert x A) F = I A G := by
  refine ((h.full _).first hx _).trans (.trans (cint_congr fun τ _ => ?_)
    (I_congr (F := fun τ => one fun d => kk 0 1 0 d * F (update τ x d)) fun τ z _ => ?_))
  --> τ : V → ℕ;  x✝ : ∀ x ∉ A, τ x = 1
  --> ⊢ (one fun c => (∏ x_1 ∈ insert x A, kk 0 1 0 (update τ x c x_1)) * F (update τ x c)) = (∏ x ∈ A, kk 0 1 0 (τ x)) * (fun τ => one fun d => kk 0 1 0 d * F (update τ x d)) τ
  · simp only [prod_insert hx, prod_upd hx fun _ => kk 0 1 0, update_self, one, mul_comm _ (Finset.prod ..), mul_assoc, ← mul_sum]
    --> ⊢ (ct fun n => (∏ y ∈ A, kk 0 1 0 (τ y)) * ∑ i ∈ range n, kk 0 1 0 i * F (update τ x i)) = (∏ y ∈ A, kk 0 1 0 (τ y)) * ct fun n => ∑ x_1 ∈ range n, kk 0 1 0 x_1 * F (update τ x x_1)
    exact ct.map_smul _ _
  --> τ : V → ℕ;  z : ∀ (x : V), τ x ≠ 0;  x✝ : ∀ x ∉ A, τ x = 1
  --> ⊢ (one fun d => kk 0 1 0 d * F (update τ x d)) = G τ
  · obtain ⟨p, hp, q, hq, a, b, a', b', C, f, g⟩ := e τ z
    --> p : ℕ;  hp : p ≠ 0;  q : ℕ;  hq : q ≠ 0;  a b a' b' C : ℝ
    --> f : ∀ (d : ℕ), F (update τ x d) = kk a b p d * kk a' b' q d * C
    --> g : G τ = kk (a * a' - 2 * b * b') (a * b' + b * a' - 3 * b * b') p q * C
    exact (one_series hp hq _ _ _ _ _ fun _ => (one_mul _).trans (f _)).trans (g ▸ add_eq_left.2 (zero_mul _))

#pace Gadget.Pat.series
theorem Pat.last (h : Pat 2 F) (hx : x ∉ A) :
    I (insert x A) F = I A (fun τ => F (update τ x 1)) - 2 * I A fun τ => F (update τ x 2) := by
  obtain ⟨D, h⟩ := h.full (insert x A)
  --> D : Finset V;  h : Dep (1 + 1) D fun τ => (∏ x ∈ insert x A, kk 0 1 0 (τ x)) * F τ
  have k (c) (G : (V → ℕ) → ℝ) : cint A G (update (fun _ => 1) x c) = cint A (fun τ => G (update τ x c)) fun _ => 1 :=
    cint_congr₂ fun τ => by rw [A.update_piecewise_of_notMem _ _ hx]
  --> k : ∀ (c : ℕ) (G : (V → ℕ) → ℝ), cint A G (update (fun x => 1) x c) = cint A (fun τ => G (update τ x c)) fun x => 1
  rw [I, h.cint_insert hx (C := range 2) (by simp) (by simp) notMem_range_self]
  --> ⊢ ∑ d ∈ range 2, cint A (fun τ => (∏ x ∈ insert x A, kk 0 1 0 (τ x)) * F τ) (update (fun x => 1) x d) - ↑(#(range 2)) * cint A (fun τ => (∏ x ∈ insert x A, kk 0 1 0 (τ x)) * F τ) (update (fun x => 1) x 2) = …
  simp only [k, prod_insert hx, prod_upd hx fun _ => kk 0 1 0, update_self, mul_assoc, cint_mul_left, ← I.eq_1]
  --> ⊢ (∑ x_1 ∈ range 2, kk 0 1 0 x_1 * I A fun τ => F (update τ x x_1)) - ↑(#(range 2)) * (kk 0 1 0 2 * I A fun τ => F (update τ x 2)) = …
  simp [sum_range_succ, kk]

#pace Gadget.Pat.last
theorem Pat.leaf (h : Pat 3 F) (hx : x ∉ A) (n : y ≠ x ∨ a = b) (e : ∀ τ c, F (update τ x c) = F τ) :
    I (insert x A) (fun τ => kk a b (τ y) (τ x) * F τ) = (a - 2 * b) * I A F :=
  (((pat_kk ..).mul h).series hx fun τ z => ⟨_, z y, _, z y, a, b, 1, 1, F τ, by cases n <;> simp [*]⟩).trans (I_mul _)

#pace Gadget.Pat.leaf
theorem Pat.merge (h : Pat 3 F) (hx : x ∈ A) (n : y ≠ x) :
    I A (fun τ => kk a b (τ y) (τ x) * F τ) = b * I A F + (a - b) * I (A.erase x) fun τ => F (τ ∘ update id x y) := by
  rw [← ((pat_kk 1 0 y x).mul h).series (notMem_erase x A) fun τ z => ⟨_, z y, _, z y, 1, 0, 1, 1, F (update τ x (τ y)),
    by simp +contextual [n, kk, comp_update]⟩, insert_erase hx, ← I_lin]
  --> ⊢ (I A fun τ => kk a b (τ y) (τ x) * F τ) = I A fun τ => b * F τ + (a - b) * (kk 1 0 (τ y) (τ x) * F τ)
  congr 1; ext; unfold kk; /-> x✝ : V → ℕ  ⊢ (if x✝ y = x✝ x then a else b) * F x✝ = b * F x✝ + (a - b) * ((if x✝ y = x✝ x then 1 else 0) * F x✝) -/ split_ifs <;> ring

#pace Gadget.Pat.merge
def block (c : ℕ) (a b : ℝ) : ℝ := kk (1 - 2 * a * b) (b + a - 3 * a * b) 1 c
theorem I_blocks (α β : V → ℝ) (hq : q ≠ 0) (l : q < 3) (h : B ⊆ Y) :
    I B (fun τ => ∏ y ∈ Y, kk 1 (α y) 1 (τ y) * kk 1 (β y) q (τ y)) = ∏ y ∈ Y, block q (if y ∈ B then α y else 0) (β y) := by
  induction B using Finset.induction generalizing Y with
  --> h : ∅ ⊆ Y  ⊢ (I ∅ …) = ∏ y ∈ Y, block q (if y ∈ ∅ then α y else 0) (β y)
  | empty => simp [I, block, kk_comm (p := q)]
  | insert x B hx ih =>
    --> x : V;  hx : x ∉ B
    --> ih : ∀ {Y : Finset V}, B ⊆ Y → (I B fun τ => ∏ y ∈ Y, kk 1 (α y) 1 (τ y) * kk 1 (β y) q (τ y)) = ∏ y ∈ Y, block q (if y ∈ B then α y else 0) (β y)
    --> h : insert x B ⊆ Y  ⊢ (I (insert x B) …) = ∏ y ∈ Y, block q (if y ∈ insert x B then α y else 0) (β y)
    rw [insert_subset_iff] at h
    --> h : x ∈ Y ∧ B ⊆ Y
    simp only [← mul_prod_erase Y _ h.1]
    --> ⊢ (I (insert x B) fun τ => kk 1 (α x) 1 (τ x) * kk 1 (β x) q (τ x) * ∏ y ∈ Y.erase x, …) = block q (if x ∈ insert x B then α x else 0) (β x) * ∏ y ∈ Y.erase x, …
    rw [prod_congr rfl fun y m => by rw [if_congr (mem_insert.trans (or_iff_right (ne_of_mem_erase m))) rfl rfl],
      ← ih (subset_erase.2 ⟨h.2, hx⟩), ← I_mul]
    --> ⊢ … = I B fun τ => … * ∏ y ∈ Y.erase x, kk 1 (α y) 1 (τ y) * kk 1 (β y) q (τ y)
    have k (y) := (pat_pin 1 (α y) (by omega : 1 < 3) y).mul (pat_pin 1 (β y) l y)
    --> k : ∀ (y : V), Pat 3 fun τ => kk 1 (α y) 1 (τ y) * kk 1 (β y) q (τ y)
    exact ((k x).mul (.prod _ k)).series hx fun τ _ => ⟨1, one_ne_zero, q, hq, 1, α x, 1, β x, _,
      fun d => by rw [update_self, prod_upd (notMem_erase x Y) fun y c => kk 1 (α y) 1 c * kk 1 (β y) q c], by simp [block]⟩

#pace Gadget.I_blocks
/-- `F` is nonnegative under every identification `f` of the sites in `S`. The sites outside `A`, and the labels outside `B`,
are the root, which takes no part if `r = 0`. -/
def Good (A : Finset V) (r : ℕ) (S : Finset V) (F : (V → ℕ) → ℝ) : Prop := Dep 3 S F ∧
  ∀ (f : V → V) (B : Finset V), (∀ z ∈ B, ∃ y ∈ S, f y = z) → (∀ y ∈ S, (f y ∈ B → y ∈ A) ∧ (r = 0 → f y ∈ B)) → 0 ≤ I B fun τ => F (τ ∘ f)

theorem Good.edge (h : Good A r S F) (hy : y ∈ S) (w : 0 ≤ b ∧ 2 * b ≤ a) : Good A r (insert x S) fun τ => kk a b (τ y) (τ x) * F τ := by
  refine ⟨fun _ _ s => congrArg₂ HMul.hMul (if_congr (s.2 y (mem_insert_of_mem hy) x (mem_insert_self ..)) rfl rfl)
    (h.1 _ _ (s.mono (subset_insert ..))), fun f B s k => ?_⟩
  --> f : V → V;  B : Finset V;  s : ∀ z ∈ B, ∃ y ∈ insert x S, f y = z
  --> k : ∀ y ∈ insert x S, (f y ∈ B → y ∈ A) ∧ (r = 0 → f y ∈ B)
  --> ⊢ 0 ≤ I B fun τ => (fun τ => kk a b (τ y) (τ x) * F τ) (τ ∘ f)
  rw [forall_mem_insert] at k
  --> k : ((f x ∈ B → x ∈ A) ∧ (r = 0 → f x ∈ B)) ∧ ∀ x ∈ S, (f x ∈ B → x ∈ A) ∧ (r = 0 → f x ∈ B)
  have P := pat_comp h.1 f
  --> P : Pat 3 fun τ => F (τ ∘ f)
  by_cases! o : f x ∈ B ∧ ∀ y ∈ S, f y ≠ f x
  --> o : f x ∈ B ∧ ∀ y ∈ S, f y ≠ f x
  · rw [← insert_erase o.1]
    --> ⊢ 0 ≤ I (insert (f x) (B.erase (f x))) fun τ => (fun τ => kk a b (τ y) (τ x) * F τ) (τ ∘ f)
    exact (mul_nonneg (sub_nonneg.2 w.2) (h.2 f _ (by clear * - s; grind) (by clear * - k o; grind))).trans_eq
      (P.leaf (notMem_erase _ B) (.inl (o.2 y hy)) fun τ c => h.1.eq fun y m => update_of_ne (o.2 y m) ..).symm
  --> o : f x ∈ B → ∃ y ∈ S, f y = f x
  replace s : ∀ z ∈ B, ∃ y ∈ S, f y = z := by clear * - s o; grind
  have p := h.2 f B s k.2
  --> p : 0 ≤ I B fun τ => F (τ ∘ f)
  have m {u v} (hu : u ∈ B) (n : v ≠ u) (hv : r = 0 → v ∈ B) :
      0 ≤ I B fun τ => kk a b (τ v) (τ u) * F (τ ∘ f) := by
    rw [P.merge hu n]
    --> ⊢ 0 ≤ (b * I B fun τ => F (τ ∘ f)) + (a - b) * I (B.erase u) fun τ => F ((τ ∘ update id u v) ∘ f)
    exact add_nonneg (mul_nonneg w.1 p) (mul_nonneg (by linarith only [w.1, w.2])
      (h.2 (update id u v ∘ f) _ (by clear * - s; grind) (by clear * - k hu hv n; /-> ⊢ ∀ y ∈ S, ((update id u v ∘ f) y ∈ B.erase u → y ∈ A) ∧ (r = 0 → (update id u v ∘ f) y ∈ B.erase u) -/ grind)))
  by_cases! c : f y = f x ∨ f x ∉ B ∧ f y ∉ B
  --> c : f y = f x ∨ f x ∉ B ∧ f y ∉ B
  · refine (mul_nonneg (show 0 ≤ a by linarith only [w.1, w.2]) p).trans_eq ((I_mul a).symm.trans (I_congr fun τ _ e => ?_))
    --> τ : V → ℕ;  x✝ : ∀ (x : V), τ x ≠ 0;  e : ∀ x ∉ B, τ x = 1
    --> ⊢ a * F (τ ∘ f) = (fun τ => kk a b (τ y) (τ x) * F τ) (τ ∘ f)
    obtain c | c := c <;> simp [c, e]
  --> c : f y ≠ f x ∧ (f x ∉ B → f y ∈ B)
  by_cases d : f x ∈ B
  --> d : f x ∈ B
  · exact m d c.1 (k.2 y hy).2
  --> d : f x ∉ B
  · simpa only [comp, kk_comm] using m (c.2 d) c.1.symm k.1.2

#pace Gadget.Good.edge
variable [DecidableEq ι] {Γ : Net V ι} {R : Finset ι} {α β : ι → ℝ}

def edges (Γ : Net V ι) (α β : ι → ℝ) (R : Finset ι) (τ : V → ℕ) : ℝ := ∏ e ∈ R, kk (α e) (β e) (τ (Γ.a e)) (τ (Γ.b e))

theorem cone (w : ∀ e ∈ R, 0 ≤ β e ∧ 2 * β e ≤ α e) (hR : ∀ e ∈ R, (Γ.a e ∈ A ∨ Γ.a e ∈ S) ∧ (Γ.b e ∈ A ∨ Γ.b e ∈ S))
    (hr : r = 0 → ∀ x ∈ S, x ∈ A) :
    ∃ C, (Γ.Att R (A \ S) → C = 1) ∧ ∀ F, Good A r S F → ∃ p ≥ 0, I A (fun τ => F τ * edges Γ α β R τ) = p * C := by
  induction R using Finset.strongInduction generalizing S with | H R ih =>
  --> ih : ∀ t ⊂ R, ∀ {S : Finset V}, (∀ e ∈ t, 0 ≤ β e ∧ 2 * β e ≤ α e) → (∀ e ∈ t, (Γ.a e ∈ A ∨ Γ.a e ∈ S) ∧ (Γ.b e ∈ A ∨ Γ.b e ∈ S)) → (r = 0 → ∀ x ∈ S, x ∈ A) → ∃ C, (Γ.Att t (A \ S) → C = 1) ∧ ∀ (F : (V → ℕ) → ℝ), Good A r S F → ∃ p ≥ 0, (I A fun τ => F τ * edges Γ α β t τ) = p * C
  by_cases! o : ∃ e ∈ R, Γ.a e ∈ S ∨ Γ.b e ∈ S
  --> o : ∃ e ∈ R, Γ.a e ∈ S ∨ Γ.b e ∈ S
  · obtain ⟨e, he, o⟩ := o
    --> e : ι;  he : e ∈ R;  o : Γ.a e ∈ S ∨ Γ.b e ∈ S
    obtain ⟨x, y, hy, i⟩ : ∃ x, ∃ y ∈ S, Γ.a e = y ∧ Γ.b e = x ∨ Γ.a e = x ∧ Γ.b e = y :=
      o.elim (⟨_, _, ·, .inl ⟨rfl, rfl⟩⟩) (⟨_, _, ·, .inr ⟨rfl, rfl⟩⟩)
    obtain ⟨C, c, k⟩ := @ih _ (erase_ssubset he) (insert x S) (fun e m => w e (mem_of_mem_erase m))
      (by clear * - hR; grind) (by have := hR e he; clear * - this hr i; /-> this : (Γ.a e ∈ A ∨ Γ.a e ∈ S) ∧ (Γ.b e ∈ A ∨ Γ.b e ∈ S)  ⊢ r = 0 → ∀ x_1 ∈ insert x S, x_1 ∈ A -/ grind)
    --> C : ℝ;  c : Γ.Att (R.erase e) (A \ insert x S) → C = 1
    --> k : ∀ (F : (V → ℕ) → ℝ), Good A r (insert x S) F → ∃ p ≥ 0, (I A fun τ => F τ * edges Γ α β (R.erase e) τ) = p * C
    refine ⟨C, fun h => c fun T s c => h T (s.trans (sdiff_subset_sdiff subset_rfl (subset_insert ..))) fun f m => ?_, fun F g => ?_⟩
    --> h : Γ.Att R (A \ S);  T : Finset V;  s : T ⊆ A \ insert x S;  c : Γ.Cl (R.erase e) T;  f : ι
    --> m : f ∈ R  ⊢ Γ.a f ∈ T ↔ Γ.b f ∈ T
    · have := c f; have a := @s x; have b := @s y; clear * - this a b i hy m; /-> this : f ∈ R.erase e → (Γ.a f ∈ T ↔ Γ.b f ∈ T);  a : x ∈ T → x ∈ A \ insert x S;  b : y ∈ T → y ∈ A \ insert x S -/ grind
    --> F : (V → ℕ) → ℝ;  g : Good A r S F
    · convert k _ (g.edge hy (w e he)) using 6 with _ τ
      --> τ : V → ℕ  ⊢ F τ * edges Γ α β R τ = kk (α e) (β e) (τ y) (τ x) * F τ * edges Γ α β (R.erase e) τ
      rw [edges, ← mul_prod_erase _ _ he, ← mul_assoc, mul_comm (F τ), edges]
      --> ⊢ kk (α e) (β e) (τ (Γ.a e)) (τ (Γ.b e)) * F τ * ∏ x ∈ R.erase e, kk (α x) (β x) (τ (Γ.a x)) (τ (Γ.b x)) = kk (α e) (β e) (τ y) (τ x) * F τ * ∏ e ∈ R.erase e, kk (α e) (β e) (τ (Γ.a e)) (τ (Γ.b e))
      obtain i | i := i <;> rw [i.1, i.2]; /-> i : Γ.a e = x ∧ Γ.b e = y  ⊢ kk (α e) (β e) (τ x) (τ y) * F τ * … = … -/ rw [kk_comm]
  --> o : ∀ e ∈ R, Γ.a e ∉ S ∧ Γ.b e ∉ S
  clear ih
  refine ⟨I (A \ S) (edges Γ α β R), fun h => ?_, fun F g => ⟨_, g.2 id (A ∩ S) (by simp) (by simp +contextual [hr]), ?_⟩⟩ <;>
    replace o (e) (m : e ∈ R) : Γ.a e ∈ A \ S ∧ Γ.b e ∈ A \ S := by simpa [o e m] using hR e m
  --> h : Γ.Att R (A \ S);  o : ∀ e ∈ R, Γ.a e ∈ A \ S ∧ Γ.b e ∈ A \ S  ⊢ I (A \ S) (edges Γ α β R) = 1
  · have z := h _ subset_rfl fun e m => by simp only [o e m]
    --> z : A \ S = ∅
    obtain rfl := eq_empty_of_forall_notMem fun e m => notMem_empty _ (z ▸ (o e m).1)
    --> w : ∀ e ∈ ∅, 0 ≤ β e ∧ 2 * β e ≤ α e;  hR : ∀ e ∈ ∅, (Γ.a e ∈ A ∨ Γ.a e ∈ S) ∧ (Γ.b e ∈ A ∨ Γ.b e ∈ S)
    --> h : Γ.Att ∅ (A \ S);  o : ∀ e ∈ ∅, Γ.a e ∈ A \ S ∧ Γ.b e ∈ A \ S  ⊢ I (A \ S) (edges Γ α β ∅) = 1
    simp [z, I, edges]
  --> F : (V → ℕ) → ℝ;  g : Good A r S F;  o : ∀ e ∈ R, Γ.a e ∈ A \ S ∧ Γ.b e ∈ A \ S
  --> ⊢ (I A fun τ => F τ * edges Γ α β R τ) = (I (A ∩ S) fun τ => F (τ ∘ id)) * I (A \ S) (edges Γ α β R)
  have k {B S : Finset V} {F} (h : Dep 3 S F) (s : B ⊆ S) : Dep 3 S fun τ => (∏ x ∈ B, kk 0 1 0 (τ x)) * F τ := fun _ _ e =>
    congrArg₂ HMul.hMul (prod_congr rfl fun x m => kk_same three_pos (e.1 x (s m))) (h _ _ e)
  refine .trans ?_ ((k g.1 inter_subset_right).cint_union (k (F := edges Γ α β R) (fun _ _ s => prod_congr rfl fun e m =>
    if_congr (s.2 _ (o e m).1 _ (o e m).2) rfl rfl) subset_rfl) (disjoint_sdiff_inter ..).symm disjoint_sdiff (disjoint_sdiff_inter ..))
  --> ⊢ … = cint (A ∩ S ∪ A \ S) (fun τ => (∏ x ∈ A ∩ S, kk 0 1 0 (τ x)) * F τ * ((∏ x ∈ A \ S, kk 0 1 0 (τ x)) * edges Γ α β R τ)) fun x => 1
  rw [union_comm, sdiff_union_inter]
  --> ⊢ … = cint A … fun x => 1
  exact cint_congr fun τ _ => by rw [← prod_inter_mul_prod_sdiff A S, mul_mul_mul_comm]

#pace Gadget.cone
theorem good_edge (w : 0 ≤ a ∧ 2 * b ≤ a) : Good A 0 {y, x} fun τ => kk a b (τ y) (τ x) * -1 := by
  refine ⟨fun _ _ s => by simp only [kk, s.2 y (by simp) x (by simp)], fun f B s k => ?_⟩
  --> f : V → V;  B : Finset V;  s : ∀ z ∈ B, ∃ y_1 ∈ {y, x}, f y_1 = z
  --> k : ∀ y_1 ∈ {y, x}, (f y_1 ∈ B → y_1 ∈ A) ∧ (0 = 0 → f y_1 ∈ B)
  --> ⊢ 0 ≤ I B fun τ => (fun τ => kk a b (τ y) (τ x) * -1) (τ ∘ f)
  obtain rfl : B = insert (f x) {f y} := by clear w; grind
  --> ⊢ 0 ≤ I {f x, f y} fun τ => (fun τ => kk a b (τ y) (τ x) * -1) (τ ∘ f)
  have e (a : ℝ) : I {f y} (fun _ => -a) = a := by
    have := (Pat.const (-a)).leaf (notMem_empty (f y)) (y := y) (.inr (Eq.refl 1)) fun _ _ => rfl
    --> this : (I (insert (f y) ∅) fun τ => kk 1 1 (τ y) (τ (f y)) * -a) = (1 - 2 * 1) * I ∅ fun x => -a
    norm_num [I.eq_1 ∅] at this; /-> this : (I {f y} fun τ => -a) = a -/ exact this
  --> e : ∀ (a : ℝ), (I {f y} fun x => -a) = a
  by_cases c : f y = f x
  --> c : f y = f x
  · simpa [← c, e] using w.1
  --> c : ¬f y = f x
  · exact le_of_le_of_eq (by simpa [e] using w.2) ((Pat.const _).leaf (notMem_singleton.2 (Ne.symm c)) (.inl c) fun _ _ => rfl).symm

#pace Gadget.good_edge
theorem abs_edge (w : ∀ e ∈ R, 0 ≤ β e ∧ 2 * β e ≤ α e) (hR : ∀ e ∈ R, Γ.a e ∈ A ∧ Γ.b e ∈ A) (m : x ∈ A ∧ y ∈ A)
    (h : |a| ≤ a' ∧ |a - 2 * b| ≤ a' - 2 * b') :
    |I A fun τ => kk a b (τ x) (τ y) * edges Γ α β R τ| ≤ |I A fun τ => kk a' b' (τ x) (τ y) * edges Γ α β R τ| := by
  obtain ⟨C, -, k⟩ := cone (r := 0) (S := {x, y}) w (fun e m => (hR e m).imp .inl .inl) (by simpa)
  --> C : ℝ
  --> k : ∀ (F : (V → ℕ) → ℝ), Good A 0 {x, y} F → ∃ p ≥ 0, (I A fun τ => F τ * edges Γ α β R τ) = p * C
  rw [abs_le, abs_le] at h
  --> h : (-a' ≤ a ∧ a ≤ a') ∧ -(a' - 2 * b') ≤ a - 2 * b ∧ a - 2 * b ≤ a' - 2 * b'
  replace k (s : ℝ) (e : s = 1 ∨ s = -1) : ∃ p ≥ 0, -1 * I A (fun τ => kk a' b' (τ x) (τ y) * edges Γ α β R τ)
      + s * I A (fun τ => kk a b (τ x) (τ y) * edges Γ α β R τ) = p * C := by
    rw [← I_lin]
    --> ⊢ ∃ p ≥ 0, (I A fun τ => -1 * (kk a' b' (τ x) (τ y) * edges Γ α β R τ) + s * (kk a b (τ x) (τ y) * edges Γ α β R τ)) = p * C
    convert k _ (good_edge (a := a' - s * a) (b := b' - s * b) ?_) using 6
    --> x✝ : V → ℕ
    --> ⊢ -1 * (kk a' b' (x✝ x) (x✝ y) * edges Γ α β R x✝) + s * (kk a b (x✝ x) (x✝ y) * edges Γ α β R x✝) = kk (a' - s * a) (b' - s * b) (x✝ x) (x✝ y) * -1 * edges Γ α β R x✝
    · unfold kk; /-> ⊢ -1 * ((if x✝ x = x✝ y then a' else b') * edges Γ α β R x✝) + s * ((if x✝ x = x✝ y then a else b) * edges Γ α β R x✝) = (if x✝ x = x✝ y then a' - s * a else b' - s * b) * -1 * edges Γ α β R x✝ -/ split_ifs <;> ring
    --> ⊢ 0 ≤ a' - s * a ∧ 2 * (b' - s * b) ≤ a' - s * a
    · obtain rfl | rfl := e <;> constructor <;> linarith only [h.1.1, h.1.2, h.2.1, h.2.2]
  obtain ⟨p, hp, e⟩ := k _ (.inl rfl)
  --> p : ℝ;  hp : p ≥ 0
  --> e : ((-1 * I A fun τ => kk a' b' (τ x) (τ y) * edges Γ α β R τ) + 1 * I A fun τ => kk a b (τ x) (τ y) * edges Γ α β R τ) = p * C
  obtain ⟨q, hq, f⟩ := k _ (.inr rfl)
  --> q : ℝ;  hq : q ≥ 0
  --> f : ((-1 * I A fun τ => kk a' b' (τ x) (τ y) * edges Γ α β R τ) + -1 * I A fun τ => kk a b (τ x) (τ y) * edges Γ α β R τ) = q * C
  exact sq_le_sq.1 (by linarith only [congrArg₂ HMul.hMul e f, show 0 ≤ p * q * C ^ 2 by positivity])

#pace Gadget.abs_edge
theorem abs_edges {E : Finset ι} {α' β' : ι → ℝ} (s : R ⊆ E) (hE : ∀ e ∈ E, Γ.a e ∈ A ∧ Γ.b e ∈ A)
    (w : ∀ e, 0 ≤ β e ∧ 0 ≤ β' e ∧ α e ≤ α' e ∧ α e - 2 * β e = 1 ∧ 1 ≤ α' e - 2 * β' e) :
    |I A (edges Γ α β R)| ≤ |I A (edges Γ α' β' E)| := by
  suffices ∀ D ⊆ E, |I A (edges Γ α β R)| ≤ |I A (edges Γ (D.piecewise α' α) (D.piecewise β' β) (R ∪ D))| by
    --> this : ∀ D ⊆ E, |I A (edges Γ α β R)| ≤ |I A (edges Γ (D.piecewise α' α) (D.piecewise β' β) (R ∪ D))|
    refine (this E subset_rfl).trans_eq (congrArg _ (I_congr fun τ _ _ => prod_congr (union_eq_right.2 s) (by simp +contextual)))
  intro D d
  --> D : Finset ι;  d : D ⊆ E
  induction D using Finset.induction with
  --> d : ∅ ⊆ E  ⊢ |I A (edges Γ α β R)| ≤ |I A (edges Γ (∅.piecewise α' α) (∅.piecewise β' β) (R ∪ ∅))|
  | empty => simp
  | insert e D n ih =>
    --> e : ι;  n : e ∉ D
    --> ih : D ⊆ E → |I A (edges Γ α β R)| ≤ |I A (edges Γ (D.piecewise α' α) (D.piecewise β' β) (R ∪ D))|
    --> d : insert e D ⊆ E
    --> ⊢ |I A (edges Γ α β R)| ≤ |I A (edges Γ ((insert e D).piecewise α' α) ((insert e D).piecewise β' β) (R ∪ insert e D))|
    rw [insert_subset_iff] at d
    --> d : e ∈ E ∧ D ⊆ E
    refine (ih d.2).trans (.trans_eq (.trans_eq' (abs_edge (α := D.piecewise α' α) (β := D.piecewise β' β) (R := (R ∪ D).erase e)
      (a := if e ∈ R then α e else 1) (b := if e ∈ R then β e else 1) (a' := α' e) (b' := β' e) (fun f _ => ?_)
      (fun f m => hE f (union_subset s d.2 (mem_of_mem_erase m))) (hE e d.1) ?_) ?_) ?_)
    --> f : ι;  x✝ : f ∈ (R ∪ D).erase e
    --> ⊢ 0 ≤ D.piecewise β' β f ∧ 2 * D.piecewise β' β f ≤ D.piecewise α' α f
    · have := w f; clear * - this; /-> this : 0 ≤ β f ∧ 0 ≤ β' f ∧ α f ≤ α' f ∧ α f - 2 * β f = 1 ∧ 1 ≤ α' f - 2 * β' f -/ grind [Finset.piecewise]
    --> ⊢ |if e ∈ R then α e else 1| ≤ α' e ∧ |(if e ∈ R then α e else 1) - 2 * if e ∈ R then β e else 1| ≤ α' e - 2 * β' e
    · obtain ⟨a, b, c, d, f⟩ := w e
      --> a : 0 ≤ β e;  b : 0 ≤ β' e;  c : α e ≤ α' e;  d : α e - 2 * β e = 1;  f : 1 ≤ α' e - 2 * β' e
      rw [abs_le, abs_le]; /-> ⊢ ((-α' e ≤ if e ∈ R then α e else 1) ∧ (if e ∈ R then α e else 1) ≤ α' e) ∧ (-(α' e - 2 * β' e) ≤ …) ∧ ((if e ∈ R then α e else 1) - 2 * if e ∈ R then β e else 1) ≤ α' e - 2 * β' e -/ split_ifs <;> and_intros <;> linarith only [a, b, c, d, f]
    --> ⊢ |I A fun τ => kk (if e ∈ R then α e else 1) (if e ∈ R then β e else 1) (τ (Γ.a e)) (τ (Γ.b e)) * edges Γ (D.piecewise α' α) (D.piecewise β' β) ((R ∪ D).erase e) τ| = |I A (edges Γ (D.piecewise α' α) (D.piecewise β' β) (R ∪ D))|
    all_goals congr 2; ext τ; unfold edges
    --> τ : V → ℕ
    --> ⊢ … * ∏ e ∈ (R ∪ D).erase e, kk (D.piecewise α' α e) (D.piecewise β' β e) (τ (Γ.a e)) (τ (Γ.b e)) = ∏ e ∈ R ∪ D, kk (D.piecewise α' α e) (D.piecewise β' β e) (τ (Γ.a e)) (τ (Γ.b e))
    · split_ifs with m
      --> m : e ∈ R  ⊢ kk (α e) (β e) (τ (Γ.a e)) (τ (Γ.b e)) * … = …
      · rw [← mul_prod_erase _ _ (mem_union_left D m)]; /-> ⊢ … = … * ∏ x ∈ (R ∪ D).erase e, kk (D.piecewise α' α x) (D.piecewise β' β x) (τ (Γ.a x)) (τ (Γ.b x)) -/ simp [n]
      --> m : e ∉ R  ⊢ kk 1 1 (τ (Γ.a e)) (τ (Γ.b e)) * … = …
      · simp [m, n]
    --> τ : V → ℕ
    --> ⊢ kk (α' e) (β' e) (τ (Γ.a e)) (τ (Γ.b e)) * ∏ e ∈ (R ∪ D).erase e, kk (D.piecewise α' α e) (D.piecewise β' β e) (τ (Γ.a e)) (τ (Γ.b e)) = ∏ e_1 ∈ R ∪ insert e D, kk ((insert e D).piecewise α' α e_1) ((insert e D).piecewise β' β e_1) (τ (Γ.a e_1)) (τ (Γ.b e_1))
    · rw [union_insert, ← mul_prod_erase _ _ (mem_insert_self ..), erase_insert_eq_erase]
      --> ⊢ … = kk ((insert e D).piecewise α' α e) ((insert e D).piecewise β' β e) (τ (Γ.a e)) (τ (Γ.b e)) * ∏ x ∈ (R ∪ D).erase e, kk ((insert e D).piecewise α' α x) ((insert e D).piecewise β' β x) (τ (Γ.a x)) (τ (Γ.b x))
      exact congrArg₂ _ (by simp) (prod_congr rfl (by simp +contextual [Finset.piecewise]))

#pace Gadget.abs_edges
end
end Gadget

end

section -- Small.Star



/-! The sites behind the sweep are merged into one root, at the price of new weights on the bonds that cross it. -/
namespace Gadget
open Finset Bethe Function Numerics
noncomputable section
variable {V ι : Type*} [DecidableEq V] {A B S Y : Finset V} {Γ : Net V ι} {E J K M : Finset ι} {n r c : ℕ} {p q L l s g : ℝ}

theorem of_bad (a b k e : V → ℕ) (h : ∀ y ∈ Y, a y + b y + k y ≠ 0 ∧ e y ≤ r)
    (c : sm_bad n (∑ y ∈ Y, a y) (∑ y ∈ Y, b y) (∑ y ∈ Y, k y) r p L l s g = 0) :
    let T (c p q) := ∏ y ∈ Y, block c (if e y = 0 then 0.3254 ^ a y else 0) (p ^ b y * q ^ k y)
    l * T 1 p p - s * T 2 p p ≤ g * T 1 0.3254 L := by
  induction Y using Finset.induction generalizing n l s g with
  --> h : ∀ y ∈ ∅, a y + b y + k y ≠ 0 ∧ e y ≤ r
  --> c : sm_bad n (∑ y ∈ ∅, a y) (∑ y ∈ ∅, b y) (∑ y ∈ ∅, k y) r p L l s g = 0
  --> ⊢ let T := fun c p q => ∏ y ∈ ∅, …; …
  | empty => rw [sm_bad] at c; simpa using c
  | insert x Y hx ih =>
    --> x : V;  hx : x ∉ Y
    --> ih : ∀ {n : ℕ} {l s g : ℝ}, (∀ y ∈ Y, a y + b y + k y ≠ 0 ∧ e y ≤ r) → sm_bad n (∑ y ∈ Y, a y) (∑ y ∈ Y, b y) (∑ y ∈ Y, k y) r p L l s g = 0 → let T := fun c p q => ∏ y ∈ Y, block c (if e y = 0 then 0.3254 ^ a y else 0) (p ^ b y * q ^ k y); l * T 1 p p - s * T 2 p p ≤ g * T 1 0.3254 L
    --> h : ∀ y ∈ insert x Y, a y + b y + k y ≠ 0 ∧ e y ≤ r
    --> c : sm_bad n (∑ y ∈ insert x Y, a y) (∑ y ∈ insert x Y, b y) (∑ y ∈ insert x Y, k y) r p L l s g = 0
    --> ⊢ let T := fun c p q => ∏ y ∈ insert x Y, …; …
    rw [forall_mem_insert] at h
    --> h : (a x + b x + k x ≠ 0 ∧ e x ≤ r) ∧ ∀ x ∈ Y, a x + b x + k x ≠ 0 ∧ e x ≤ r
    simp only [sum_insert hx] at c
    --> c : sm_bad n (a x + ∑ y ∈ Y, a y) (b x + ∑ y ∈ Y, b y) (k x + ∑ y ∈ Y, k y) r p L l s g = 0
    rw [sm_bad, if_neg fun e => h.1.1 (by clear * - e; omega)] at c
    replace c := ((ite_eq_iff.1 c).resolve_left (one_ne_zero ·.2)).2
    simp only [sum_eq_zero_iff, mem_range_succ_iff] at c
    have := ih h.2 ((if_neg h.1.1).symm.trans (c (a x) le_self_add (b x) le_self_add (k x) le_self_add _ h.1.2) |> (by
      --> x✝ : sm_bad (n - 1) (a x + ∑ y ∈ Y, a y - a x) (b x + ∑ y ∈ Y, b y - b x) (k x + ∑ y ∈ Y, k y - k x) r p L (l * (1 - (2 * if e x = 0 then 0.3254 ^ a x else 0) * p ^ (b x + k x))) (s * ((if e x = 0 then 0.3254 ^ a x else 0) + p ^ (b x + k x) - (3 * if e x = 0 then 0.3254 ^ a x else 0) * p ^ (b x + k x))) (g * (1 - (2 * if e x = 0 then 0.3254 ^ a x else 0) * (0.3254 ^ b x * L ^ k x))) = 0
      --> ⊢ sm_bad ?m.233 (∑ y ∈ Y, a y) (∑ y ∈ Y, b y) (∑ y ∈ Y, k y) r p L ?m.234 ?m.235 ?m.236 = 0
      simpa only [Nat.add_sub_cancel_left] using ·))
    --> this : let T := fun c p q => ∏ y ∈ Y, block c (if e y = 0 then 0.3254 ^ a y else 0) (p ^ b y * q ^ k y); l * (1 - (2 * if e x = 0 then 0.3254 ^ a x else 0) * p ^ (b x + k x)) * T 1 p p - s * ((if e x = 0 then 0.3254 ^ a x else 0) + p ^ (b x + k x) - (3 * if e x = 0 then 0.3254 ^ a x else 0) * p ^ (b x + k x)) * T 2 p p ≤ g * (1 - (2 * if e x = 0 then 0.3254 ^ a x else 0) * (0.3254 ^ b x * L ^ k x)) * T 1 0.3254 L
    simp only [prod_insert hx, ← mul_assoc l, ← mul_assoc s, ← mul_assoc g]
    --> ⊢ l * block 1 (if e x = 0 then 0.3254 ^ a x else 0) (p ^ b x * p ^ k x) * ∏ y ∈ Y, block 1 … (p ^ b y * p ^ k y) - s * block 2 (if e x = 0 then 0.3254 ^ a x else 0) (p ^ b x * p ^ k x) * ∏ y ∈ Y, block 2 (if e y = 0 then 0.3254 ^ a y else 0) (p ^ b y * p ^ k y) ≤ g * block 1 (if e x = 0 then 0.3254 ^ a x else 0) (0.3254 ^ b x * L ^ k x) * ∏ y ∈ Y, block 1 (if e y = 0 then 0.3254 ^ a y else 0) (0.3254 ^ b y * L ^ k y)
    rwa [add_comm (ite ..), pow_add] at this

#pace Gadget.of_bad
def fan (f : ι → V) (J K M : Finset ι) (c : ℕ) (p q : ℝ) (τ : V → ℕ) : ℝ :=
  (∏ e ∈ J, kk 1 0.3254 1 (τ (f e))) * ((∏ e ∈ K, kk 1 p c (τ (f e))) * ∏ e ∈ M, kk 1 q c (τ (f e)))

theorem kk_mul {d} : kk 1 p c d * kk 1 q c d = kk 1 (p * q) c d := by unfold kk; /-> ⊢ ((if c = d then 1 else p) * if c = d then 1 else q) = if c = d then 1 else p * q -/ split <;> simp
#pace Gadget.kk_mul
theorem kk_prod {d} (w : ι → ℝ) : ∏ e ∈ E, kk 1 (w e) c d = kk 1 (∏ e ∈ E, w e) c d := by simp [kk]

#pace Gadget.kk_prod
variable [DecidableEq ι]

theorem good_fan {f : ι → V} (hS : (J ∪ K ∪ M).image f ⊆ S) (hA : S ∩ A ⊆ (J ∪ K ∪ M).image f) (h : sm_bad n #J #K #M r p L l s g = 0) :
    Good A r S fun τ => g * fan f J K M 1 0.3254 L τ + 1 * (-l * fan f J K M 1 p p τ + s * fan f J K M 2 p p τ) := by
  refine ⟨fun σ τ e => ?_, fun φ B a b => ?_⟩
  --> σ τ : V → ℕ;  e : Same 3 S σ τ
  --> ⊢ (fun τ => …) σ = (fun τ => g * fan f J K M 1 0.3254 L τ + 1 * (-l * fan f J K M 1 p p τ + s * fan f J K M 2 p p τ)) τ
  · simp only [image_subset_iff, forall_mem_union] at hS
    --> hS : ((∀ a ∈ J, f a ∈ S) ∧ ∀ a ∈ K, f a ∈ S) ∧ ∀ a ∈ M, f a ∈ S
    have (c p q) (l : c < 3) : fan f J K M c p q σ = fan f J K M c p q τ :=
      have k {J : Finset ι} {p c} (l : c < 3) (h : ∀ x ∈ J, f x ∈ S) := prod_congr rfl fun x m => kk_same (a := 1) (b := p) l (e.1 _ (h x m))
      congrArg₂ HMul.hMul (k (by decide) hS.1.1) (congrArg₂ HMul.hMul (k l hS.1.2) (k l hS.2))
    simp only [this, Nat.reduceLT]
  --> φ : V → V;  B : Finset V;  a : ∀ z ∈ B, ∃ y ∈ S, φ y = z
  --> b : ∀ y ∈ S, (φ y ∈ B → y ∈ A) ∧ (r = 0 → φ y ∈ B)  ⊢ 0 ≤ I B fun τ => (fun τ => …) (τ ∘ φ)
  let Y := (J ∪ K ∪ M).image (φ ∘ f)
  have m : ∀ e ∈ J ∪ K ∪ M, φ (f e) ∈ Y := fun _ => mem_image_of_mem _
  simp only [forall_mem_union] at m
  --> m : ((∀ a ∈ J, φ (f a) ∈ Y) ∧ ∀ a ∈ K, φ (f a) ∈ Y) ∧ ∀ a ∈ M, φ (f a) ∈ Y
  have sub : B ⊆ Y := fun z m => by
    --> z : V;  m : z ∈ B  ⊢ z ∈ Y
    obtain ⟨y, hy, rfl⟩ := a z m
    --> y : V;  hy : y ∈ S;  m : φ y ∈ B  ⊢ φ y ∈ Y
    obtain ⟨e, he, rfl⟩ := mem_image.1 (hA (mem_inter.2 ⟨hy, (b y hy).1 m⟩))
    --> e : ι;  he : e ∈ J ∪ K ∪ M;  hy : f e ∈ S;  m : φ (f e) ∈ B  ⊢ φ (f e) ∈ Y
    exact mem_image_of_mem _ he
  rw [card_eq_sum_card_fiberwise m.1.1, card_eq_sum_card_fiberwise m.1.2, card_eq_sum_card_fiberwise m.2] at h
  --> h : sm_bad n (∑ b ∈ Y, #({a ∈ J | φ (f a) = b})) (∑ b ∈ Y, #({a ∈ K | φ (f a) = b})) (∑ b ∈ Y, #({a ∈ M | φ (f a) = b})) r p L l s g = 0
  replace h := of_bad _ _ _ (if · ∈ B then 0 else 1) (forall_mem_image.2 fun e m => ⟨by
    --> e : ι;  m : e ∈ J ∪ K ∪ M
    --> ⊢ #({a ∈ J | φ (f a) = (φ ∘ f) e}) + #({a ∈ K | φ (f a) = (φ ∘ f) e}) + #({a ∈ M | φ (f a) = (φ ∘ f) e}) ≠ 0
    simp only [Ne, Nat.add_eq_zero_iff, card_filter_eq_zero_iff, ← forall_mem_union]; exact (· e m rfl), by
    --> e : ι;  m : e ∈ J ∪ K ∪ M  ⊢ (if (φ ∘ f) e ∈ B then 0 else 1) ≤ r
    split_ifs with n; exacts [r.zero_le, Nat.pos_of_ne_zero (n ∘ (b _ (hS (mem_image_of_mem _ m))).2)]⟩) h
  --> h : have T := fun c p q => ∏ y ∈ image (φ ∘ f) (J ∪ K ∪ M), block c (if (if y ∈ B then 0 else 1) = 0 then 0.3254 ^ #({a ∈ J | φ (f a) = y}) else 0) (p ^ #({a ∈ K | φ (f a) = y}) * q ^ #({a ∈ M | φ (f a) = y})); l * T 1 p p - s * T 2 p p ≤ g * T 1 0.3254 L
  have k {J : Finset ι} (h : ∀ e ∈ J, φ (f e) ∈ Y) (p c) (τ : V → ℕ) :
      ∏ e ∈ J, kk 1 p c ((τ ∘ φ) (f e)) = ∏ y ∈ Y, kk 1 (p ^ #{e ∈ J | φ (f e) = y}) c (τ y) :=
    (prod_fiberwise_of_maps_to' h fun y => kk 1 p c (τ y)).symm.trans (prod_congr rfl fun _ _ => by rw [kk_prod, prod_const])
  replace k (c p q) (z : c ≠ 0) (l : c < 3) : I B (fun τ => fan f J K M c p q (τ ∘ φ)) = _ := .trans (I_congr fun τ _ _ => by
    --> h : have T := …; l✝ * T 1 p✝ p✝ - s * T 2 p✝ p✝ ≤ g * T 1 0.3254 L;  c : ℕ;  q : ℝ;  z : c ≠ 0
    --> l : c < 3;  τ : V → ℕ;  x✝¹ : ∀ (x : V), τ x ≠ 0;  x✝ : ∀ x ∉ B, τ x = 1
    --> ⊢ fan f J K M c p q (τ ∘ φ) = ∏ y ∈ Y, kk 1 (?m.563 c p q z l y) 1 (τ y) * kk 1 (?m.564 c p q z l y) c (τ y)
    rw [fan, k m.1.1, k m.1.2, k m.2, ← prod_mul_distrib, ← prod_mul_distrib]
    --> ⊢ ∏ x ∈ Y, kk 1 (0.3254 ^ #({e ∈ J | φ (f e) = x})) 1 (τ x) * (kk 1 (p ^ #({e ∈ K | φ (f e) = x})) c (τ x) * kk 1 (q ^ #({e ∈ M | φ (f e) = x})) c (τ x)) = …
    exact prod_congr rfl fun _ _ => congrArg _ kk_mul) (I_blocks _ _ z l sub)
  --> k : ∀ (c : ℕ) (p q : ℝ), c ≠ 0 → c < 3 → (I B fun τ => fan f J K M c p q (τ ∘ φ)) = ∏ y ∈ Y, block c (if y ∈ B then 0.3254 ^ #({e ∈ J | φ (f e) = y}) else 0) (p ^ #({e ∈ K | φ (f e) = y}) * q ^ #({e ∈ M | φ (f e) = y}))
  rw [I_lin, I_lin, k, k, k]
  · simp only [ite_eq_left_iff, one_ne_zero, imp_false, not_not] at h; linarith only [h]
  --> ⊢ 2 ≠ 0
  all_goals decide

#pace Gadget.good_fan
theorem step {x : V} {w w' : ι → ℝ} (Z : ι → Prop) [DecidablePred Z] (hx : x ∉ A) (att : Γ.Att E A)
    (hw : ∀ e ∈ E, 0 ≤ w e ∧ 2 * w e ≤ 1) (h : ∀ e ∈ E, if Γ.a e = x then Γ.b e ∈ A ∧ w e = p ∧ w' e = if Z e then L else 0.3254
      else if Γ.a e ∈ A then Γ.b e ∈ A ∧ w' e = w e else Γ.b e ∈ A → w e = 0.3254 ∧ w' e = 0.3254)
    (c : sm_bad n #{e ∈ E | r = 0 ∧ Γ.a e ∉ insert x A ∧ Γ.b e ∈ A} #{e ∈ E | Γ.a e = x ∧ ¬Z e} #{e ∈ E | Γ.a e = x ∧ Z e}
      r p L l (2 * l * ∏ e ∈ E with Γ.b e = x, w e) g = 0) : l * I (insert x A) (edges Γ 1 w E) ≤ g * I A (edges Γ 1 w' E) := by
  generalize hJ : {e ∈ E | r = 0 ∧ Γ.a e ∉ insert x A ∧ Γ.b e ∈ A} = J, hK : {e ∈ E | Γ.a e = x ∧ ¬Z e} = K,
    hM : {e ∈ E | Γ.a e = x ∧ Z e} = M, hR : {e ∈ E | Γ.a e ∈ A ∨ r ≠ 0 ∧ Γ.a e ≠ x ∧ Γ.b e ∈ A} = R at c
  --> J K M R : Finset ι;  hJ : {e ∈ E | r = 0 ∧ Γ.a e ∉ insert x A ∧ Γ.b e ∈ A} = J
  --> hK : {e ∈ E | Γ.a e = x ∧ ¬Z e} = K;  hM : {e ∈ E | Γ.a e = x ∧ Z e} = M
  --> hR : {e ∈ E | Γ.a e ∈ A ∨ r ≠ 0 ∧ Γ.a e ≠ x ∧ Γ.b e ∈ A} = R
  --> c : sm_bad n (#J) (#K) (#M) r p L l (2 * l * ∏ e ∈ E with Γ.b e = x, w e) g = 0
  have fw (e) (m : e ∈ E) : Γ.a e = x ∨ Γ.a e ∈ A → Γ.b e ∈ A := by have := h e m; clear * - this; /-> this : if Γ.a e = x then Γ.b e ∈ A ∧ w e = p ∧ w' e = if Z e then L else 0.3254 else if Γ.a e ∈ A then Γ.b e ∈ A ∧ w' e = w e else Γ.b e ∈ A → w e = 0.3254 ∧ w' e = 0.3254 -/ split_ifs at this <;> tauto
  obtain ⟨C, one, k⟩ := cone (Γ := Γ) (α := 1) (β := w) (A := A) (r := r) (R := R) (S := (J ∪ K ∪ M).image Γ.b ∪ R.image Γ.a \ A)
    (fun e m => hw e (filter_subset _ E (hR ▸ m))) (by clear * - fw hR; grind) (by clear * - fw hR hJ hK hM; /-> ⊢ r = 0 → ∀ x ∈ image Γ.b (J ∪ K ∪ M) ∪ image Γ.a R \ A, x ∈ A -/ grind)
  --> C : ℝ;  one : Γ.Att R (A \ (image Γ.b (J ∪ K ∪ M) ∪ image Γ.a R \ A)) → C = 1
  --> k : ∀ (F : (V → ℕ) → ℝ), Good A r (image Γ.b (J ∪ K ∪ M) ∪ image Γ.a R \ A) F → ∃ p ≥ 0, (I A fun τ => F τ * edges Γ 1 w R τ) = p * C
  obtain rfl := one fun T s c => att T (s.trans sdiff_subset) fun e m => by
    --> T : Finset V;  s : T ⊆ A \ (image Γ.b (J ∪ K ∪ M) ∪ image Γ.a R \ A);  c : Γ.Cl R T;  e : ι
    --> m : e ∈ E  ⊢ Γ.a e ∈ T ↔ Γ.b e ∈ T
    have := c e; have a := @s (Γ.a e); have b := @s (Γ.b e)
    --> this : e ∈ R → (Γ.a e ∈ T ↔ Γ.b e ∈ T)
    --> a : Γ.a e ∈ T → Γ.a e ∈ A \ (image Γ.b (J ∪ K ∪ M) ∪ image Γ.a R \ A)
    --> b : Γ.b e ∈ T → Γ.b e ∈ A \ (image Γ.b (J ∪ K ∪ M) ∪ image Γ.a R \ A)
    have := @mem_image_of_mem _ _ _ (J ∪ K ∪ M) Γ.b e
    --> this : e ∈ J ∪ K ∪ M → Γ.b e ∈ image Γ.b (J ∪ K ∪ M)
    clear s c k one h hw att fw; /-> c : sm_bad n (#J) (#K) (#M) r p L l (2 * l * ∏ e ∈ E with Γ.b e = x, w e) g = 0 -/ grind
  --> one : Γ.Att R (A \ (image Γ.b (J ∪ K ∪ M) ∪ image Γ.a R \ A)) → 1 = 1
  --> k : ∀ (F : (V → ℕ) → ℝ), … → ∃ p ≥ 0, … = p * 1
  obtain ⟨y, pos, e⟩ := k _ (good_fan subset_union_left (by clear * -; grind) c)
  --> y : ℝ;  pos : y ≥ 0
  --> e : (I A fun τ => (g * fan Γ.b J K M 1 0.3254 L τ + 1 * (-l * fan Γ.b J K M 1 p p τ + (2 * l * ∏ e ∈ E with Γ.b e = x, w e) * fan Γ.b J K M 2 p p τ)) * edges Γ 1 w R τ) = y * 1
  replace k {v : ι → ℝ} {p' q} (o : v = w ∧ p' = p ∧ q = p ∨ v = w' ∧ p' = 0.3254 ∧ q = L) (c) : I A (fun τ => edges Γ 1 v E (update τ x c))
      = kk 1 (∏ e ∈ E with Γ.b e = x, v e) 1 c * I A fun τ => fan Γ.b J K M c p' q τ * edges Γ 1 w R τ := by
    refine (I_congr fun τ _ t => ?_).trans (I_mul _)
    --> τ : V → ℕ;  x✝ : ∀ (x : V), τ x ≠ 0;  t : ∀ x ∉ A, τ x = 1
    --> ⊢ edges Γ 1 v E (update τ x c) = … * (fan Γ.b J K M c p' q τ * edges Γ 1 w R τ)
    rw [← kk_prod]
    --> ⊢ edges Γ 1 v E (update τ x c) = (∏ e ∈ E with Γ.b e = x, kk 1 (v e) 1 c) * …
    simp only [fan, edges, ← hJ, ← hK, ← hM, ← hR, prod_filter, ← prod_mul_distrib]
    refine prod_congr rfl fun e m => ?_
    --> e : ι;  m : e ∈ E
    --> ⊢ kk (1 e) (v e) (update τ x c (Γ.a e)) (update τ x c (Γ.b e)) = (if Γ.b e = x then kk 1 (v e) 1 c else 1) * ((if r = 0 ∧ Γ.a e ∉ insert x A ∧ Γ.b e ∈ A then kk 1 0.3254 1 (τ (Γ.b e)) else 1) * ((if Γ.a e = x ∧ ¬Z e then kk 1 p' c (τ (Γ.b e)) else 1) * if Γ.a e = x ∧ Z e then kk 1 q c (τ (Γ.b e)) else 1) * if Γ.a e ∈ A ∨ r ≠ 0 ∧ Γ.a e ≠ x ∧ Γ.b e ∈ A then kk (1 e) (w e) (τ (Γ.a e)) (τ (Γ.b e)) else 1)
    replace h := h e m
    --> h : if Γ.a e = x then Γ.b e ∈ A ∧ w e = p ∧ w' e = if Z e then L else 0.3254 else if Γ.a e ∈ A then Γ.b e ∈ A ∧ w' e = w e else Γ.b e ∈ A → w e = 0.3254 ∧ w' e = 0.3254
    have n {y} (m : y ∈ A) := ne_of_mem_of_not_mem m hx
    --> c✝ : sm_bad n✝ (#J) (#K) (#M) r p L l (2 * l * ∏ e ∈ E with Γ.b e = x, w e) g = 0
    --> n : ∀ {y : V}, y ∈ A → y ≠ x
    clear * - h o t n hx
    by_cases b : Γ.b e ∈ A
    --> b : Γ.b e ∈ A
    · by_cases z : r = 0 <;> split_ifs at h with a c c <;> obtain ⟨rfl, rfl, rfl⟩ | ⟨rfl, rfl, rfl⟩ := o <;> simp [a, b, c, h, n b, z, hx, t]
    --> b : Γ.b e ∉ A
    · obtain ⟨a, c⟩ : Γ.a e ≠ x ∧ Γ.a e ∉ A := by simpa [b] using h
      --> ⊢ kk (1 e) (v e) (update τ x c✝ (Γ.a e)) (update τ x c✝ (Γ.b e)) = (if Γ.b e = x then kk 1 (v e) 1 c✝ else 1) * (… * ((if Γ.a e = x ∧ ¬Z e then kk 1 p' c✝ (τ (Γ.b e)) else 1) * if Γ.a e = x ∧ Z e then kk 1 q c✝ (τ (Γ.b e)) else 1) * …)
      by_cases z : Γ.b e = x <;> simp [a, b, c, z, hx, t]
  have k' := k (.inr ⟨rfl, rfl, rfl⟩) 1
  --> k' : (I A fun τ => edges Γ 1 w' E (update τ x 1)) = kk 1 (∏ e ∈ E with Γ.b e = x, w' e) 1 1 * I A fun τ => fan Γ.b J K M 1 0.3254 L τ * edges Γ 1 w R τ
  rw [I_congr (G := edges Γ 1 w' E) fun τ _ t => by rw [← t x hx, update_eq_self]] at k'
  --> k' : I A (edges Γ 1 w' E) = …
  simp only [add_mul, mul_assoc, I_lin, I_mul] at e
  --> e : (g * I A fun τ => fan Γ.b J K M 1 0.3254 L τ * edges Γ 1 w R τ) + 1 * ((-l * I A fun τ => fan Γ.b J K M 1 p p τ * edges Γ 1 w R τ) + 2 * (l * ((∏ e ∈ E with Γ.b e = x, w e) * I A fun τ => fan Γ.b J K M 2 p p τ * edges Γ 1 w R τ))) = y * 1
  rw [Pat.last (F := edges Γ 1 w E) (.prod _ fun _ => pat_kk ..) hx, k', k (.inl ⟨rfl, rfl, rfl⟩), k (.inl ⟨rfl, rfl, rfl⟩), kk_self, kk_self,
    kk, if_neg (by decide)]
  --> ⊢ l * ((1 * I A fun τ => fan Γ.b J K M 1 p p τ * edges Γ 1 w R τ) - 2 * ((∏ e ∈ E with Γ.b e = x, w e) * I A fun τ => fan Γ.b J K M 2 p p τ * edges Γ 1 w R τ)) ≤ g * (1 * I A fun τ => fan Γ.b J K M 1 0.3254 L τ * edges Γ 1 w R τ)
  linarith only [e, pos]

#pace Gadget.step
end
end Gadget

end

section -- Small.Split




/-! The root weights `ρ`. At a site of degree 2 they are a change of the bond weights; elsewhere they cost `1 + |ρ|`. -/
namespace Gadget
open Finset Base Bethe Function Numerics Problem
noncomputable section

def kw (w : ℝ) (c d : ℕ) : ℝ := if c = 0 ∨ d = 0 then -1 else kk (2 * w - 1) (w - 1) c d
theorem kw_comm {w c d} : kw w c d = kw w d c := if_congr or_comm rfl kk_comm
#pace Gadget.kw_comm
theorem one_split (p q : ℕ) (ρ a b C : ℝ) : one (fun d => kk ρ 1 0 d * (kw a p d * kw b q d) * C) = (kw (a * b) p q + ρ) * C := by
  let α (a : ℝ) (p : ℕ) := if p = 0 then 0 else a
  have k (a p d) : kw a p (d + 1) = kk (2 * α a p - 1) (α a p - 1) (p - 1 + 1) (d + 1) := by cases p <;> simp [kw, α]
  refine (one_series (p - 1).succ_ne_zero (q - 1).succ_ne_zero _ _ _ _ C fun d => by rw [k, k]; exact congrArg (· * C) (one_mul _)).trans ?_
  --> ⊢ kk ((2 * α a p - 1) * (2 * α b q - 1) - 2 * (α a p - 1) * (α b q - 1)) ((2 * α a p - 1) * (α b q - 1) + (α a p - 1) * (2 * α b q - 1) - 3 * (α a p - 1) * (α b q - 1)) (p - 1).succ (q - 1).succ * C + kk ρ 1 0 0 * (kw a p 0 * kw b q 0) * C = (kw (a * b) p q + ρ) * C
  cases p <;> cases q <;> simp only [kw, kk, α, Nat.add_one_ne_zero, Nat.add_sub_cancel, or_true, true_or, or_self, ↓reduceIte] <;> (try split) <;> ring

#pace Gadget.one_split
section
variable {V ι : Type*} [DecidableEq V] [DecidableEq ι] {A B D : Finset V} {Γ : Net V ι} {E : Finset ι} {x : V}

def wts (Γ : Net V ι) (A : Finset V) (E : Finset ι) (ρ : V → ℝ) (w : ι → ℝ) (τ : V → ℕ) : ℝ :=
  (∏ x ∈ A, kk (ρ x) 1 0 (τ x)) * ∏ e ∈ E, kw (w e) (τ (Γ.a e)) (τ (Γ.b e))
def Zw (Γ : Net V ι) (A : Finset V) (E : Finset ι) (ρ : V → ℝ) (w : ι → ℝ) : ℝ := cint A (wts Γ A E ρ w) fun _ => 0

theorem Zw_site (ne : ∀ e, Γ.a e ≠ Γ.b e) (hx : x ∈ A) (d : Γ.dg E x = 2) {m : ι → ℝ} (hm : ∀ e, ¬(Γ.a e = x ∨ Γ.b e = x) → m e = 1) (ρ w) :
    Zw Γ A E (update ρ x (1 - (∏ e ∈ E, m e) * (1 - ρ x))) (fun e => m e * w e) = (∏ e ∈ E, m e) * Zw Γ A E ρ w := by
  obtain ⟨e, f, n, d⟩ := card_eq_two.1 d
  --> e f : ι;  n : e ≠ f;  d : {e ∈ E | Γ.a e = x ∨ Γ.b e = x} = {e, f}
  let o (e) := if Γ.a e = x then Γ.b e else Γ.a e
  have k (ρ w) : Zw Γ A E ρ w = cint (A.erase x) (fun τ => (kw (w e * w f) (τ (o e)) (τ (o f)) + ρ x)
      * wts Γ (A.erase x) {e ∈ E | ¬(Γ.a e = x ∨ Γ.b e = x)} ρ w τ) fun _ => 0 := by
    have P : Pat 1 (wts Γ A E ρ w) := .mul (.prod _ fun _ => pat_pin _ _ one_pos _) (.prod _ fun e => ⟨{Γ.a e, Γ.b e}, fun σ τ s =>
      have k (y m) : σ y = 0 ↔ τ y = 0 := by simpa using congrArg (· = 0) (s.1 y m)
      if_congr (or_congr (k _ (by simp)) (k _ (by simp))) rfl (if_congr (s.2 _ (by simp) _ (by simp)) rfl rfl)⟩)
    refine .trans (by rw [insert_erase hx, Zw]) ((P.first (notMem_erase x A) _).trans (cint_congr fun τ _ => ?_))
    --> τ : V → ℕ;  x✝ : ∀ x_1 ∉ A.erase x, τ x_1 = 0  ⊢ (one fun c => wts Γ A E ρ w (update τ x c)) = …
    rw [← one_split]; congr 1; ext c
    --> c : ℕ
    --> ⊢ wts Γ A E ρ w (update τ x c) = kk (ρ x) 1 0 c * (kw (w e) (τ (o e)) c * kw (w f) (τ (o f)) c) * …
    rw [wts, ← mul_prod_erase _ _ hx, ← prod_filter_mul_prod_filter_not E fun e => Γ.a e = x ∨ Γ.b e = x, mul_mul_mul_comm, update_self,
      prod_upd (notMem_erase x A) fun x => kk (ρ x) 1 0, ← prod_pair (f := fun e => kw (w e) (τ (o e)) c) n, ← d, wts]
    refine congrArg₂ _ (congrArg _ (prod_congr rfl fun e m => ?_)) (congrArg _ (prod_congr rfl (by simp +contextual)))
    --> hm : ∀ (e : ι), ¬(Γ.a e = x ∨ Γ.b e = x) → m✝ e = 1;  n : e✝ ≠ f
    --> d : {e ∈ E | Γ.a e = x ∨ Γ.b e = x} = {e✝, f};  m : e ∈ {e ∈ E | Γ.a e = x ∨ Γ.b e = x}
    --> ⊢ kw (w e) (update τ x c (Γ.a e)) (update τ x c (Γ.b e)) = kw (w e) (τ (o e)) c
    obtain rfl | rfl := (mem_filter.1 m).2 <;> simp [o, ne, (ne e).symm, kw_comm]
  --> k : ∀ (ρ : V → ℝ) (w : ι → ℝ), Zw Γ A E ρ w = cint (A.erase x) (fun τ => (kw (w e * w f) (τ (o e)) (τ (o f)) + ρ x) * wts Γ (A.erase x) ({e ∈ E | ¬(Γ.a e = x ∨ Γ.b e = x)}) ρ w τ) fun x => 0
  rw [k, k, ← cint_mul_left, ← prod_filter_of_ne fun e _ => not_imp_comm.1 (hm e), d, prod_pair n]
  --> ⊢ (cint (A.erase x) (fun τ => (kw (m e * w e * (m f * w f)) (τ (o e)) (τ (o f)) + update ρ x (1 - m e * m f * (1 - ρ x)) x) * wts Γ (A.erase x) ({e ∈ E | ¬(Γ.a e = x ∨ Γ.b e = x)}) (update ρ x (1 - m e * m f * (1 - ρ x))) (fun e => m e * w e) τ) fun x => 0) = cint (A.erase x) (fun τ => m e * m f * ((kw (w e * w f) (τ (o e)) (τ (o f)) + ρ x) * wts Γ (A.erase x) ({e ∈ E | ¬(Γ.a e = x ∨ Γ.b e = x)}) ρ w τ)) fun x => 0
  refine cint_congr fun τ _ => .trans (congrArg₂ _ ?_ (congrArg₂ HMul.hMul (prod_congr rfl (by simp +contextual))
    (prod_congr rfl fun e h => by simp only [hm e (mem_filter.1 h).2, one_mul]))) (mul_assoc ..)
  --> τ : V → ℕ;  x✝ : ∀ x_1 ∉ A.erase x, τ x_1 = 0  ⊢ … + … = m e * m f * …
  simp only [update_self, kw, kk]; /-> ⊢ (if τ (o e) = 0 ∨ τ (o f) = 0 then -1 else if τ (o e) = τ (o f) then 2 * (m e * w e * (m f * w f)) - 1 else m e * w e * (m f * w f) - 1) + (1 - m e * m f * (1 - ρ x)) = m e * m f * ((if τ (o e) = 0 ∨ τ (o f) = 0 then -1 else if τ (o e) = τ (o f) then 2 * (w e * w f) - 1 else w e * w f - 1) + ρ x) -/ split_ifs <;> ring

#pace Gadget.Zw_site
theorem Zw_sites (ne : ∀ e, Γ.a e ≠ Γ.b e) (d : ∀ x ∈ D, x ∈ A ∧ Γ.dg E x = 2) {m : V → ι → ℝ}
    (hm : ∀ x e, ¬(Γ.a e = x ∨ Γ.b e = x) → m x e = 1) (ρ w) :
    Zw Γ A E (D.piecewise (fun x => 1 - (∏ e ∈ E, m x e) * (1 - ρ x)) ρ) (fun e => (∏ x ∈ D, m x e) * w e)
      = (∏ x ∈ D, ∏ e ∈ E, m x e) * Zw Γ A E ρ w := by
  induction D using Finset.induction with
  --> d : ∀ x ∈ ∅, x ∈ A ∧ Γ.dg E x = 2
  --> ⊢ (Zw Γ A E (∅.piecewise … ρ) fun e => (∏ x ∈ ∅, m x e) * w e) = (∏ x ∈ ∅, ∏ e ∈ E, m x e) * Zw Γ A E ρ w
  | empty => simp
  | insert x D n ih =>
    --> x : V;  n : x ∉ D
    --> ih : (∀ x ∈ D, x ∈ A ∧ Γ.dg E x = 2) → (Zw Γ A E (D.piecewise (fun x => 1 - (∏ e ∈ E, m x e) * (1 - ρ x)) ρ) fun e => (∏ x ∈ D, m x e) * w e) = (∏ x ∈ D, ∏ e ∈ E, m x e) * Zw Γ A E ρ w
    --> d : ∀ x_1 ∈ insert x D, x_1 ∈ A ∧ Γ.dg E x_1 = 2
    --> ⊢ (Zw Γ A E ((insert x D).piecewise … ρ) fun e => (∏ x ∈ insert x D, m x e) * w e) = (∏ x ∈ insert x D, ∏ e ∈ E, m x e) * Zw Γ A E ρ w
    rw [forall_mem_insert] at d
    --> d : (x ∈ A ∧ Γ.dg E x = 2) ∧ ∀ x ∈ D, x ∈ A ∧ Γ.dg E x = 2
    simp only [prod_insert n, mul_assoc]
    --> ⊢ (Zw Γ A E … fun e => m x e * ((∏ x ∈ D, m x e) * w e)) = (∏ e ∈ E, m x e) * ((∏ x ∈ D, ∏ e ∈ E, m x e) * Zw Γ A E ρ w)
    rw [← ih d.2, ← Zw_site ne d.1.1 d.1.2 (hm x), piecewise_insert, piecewise_eq_of_notMem _ _ _ n]

#pace Gadget.Zw_sites
omit [DecidableEq ι] in
theorem abs_Zw_zero (s : B ⊆ A) (w) : |Zw Γ B E 0 w| = |I A (edges Γ (2 * w · - 1) (w · - 1) (Γ.within E B))| := by
  rw [← union_eq_left.2 s]; clear s
  --> ⊢ |Zw Γ B E 0 w| = |I (A ∪ B) (edges Γ (fun x => 2 * w x - 1) (fun x => w x - 1) (Γ.within E B))|
  induction A using Finset.induction with
  | insert x A _ ih =>
    --> x : V;  a✝ : x ∉ A
    --> ih : |Zw Γ B E 0 w| = |I (A ∪ B) (edges Γ (fun x => 2 * w x - 1) (fun x => w x - 1) (Γ.within E B))|
    --> ⊢ |Zw Γ B E 0 w| = |I (insert x A ∪ B) (edges Γ (fun x => 2 * w x - 1) (fun x => w x - 1) (Γ.within E B))|
    by_cases m : x ∈ A ∪ B
    --> m : x ∈ A ∪ B
    · rw [insert_union, insert_eq_of_mem m, ih]
    --> m : x ∉ A ∪ B
    have := Pat.leaf (F := edges Γ (2 * w · - 1) (w · - 1) (Γ.within E B)) (.prod _ fun _ => pat_kk ..) m (y := x) (.inr (Eq.refl 1))
      fun τ c => prod_congr rfl fun e h => by
        --> τ : V → ℕ;  c : ℕ;  e : ι;  h : e ∈ Γ.within E B
        --> ⊢ kk ((fun x => 2 * w x - 1) e) ((fun x => w x - 1) e) (update τ x c (Γ.a e)) (update τ x c (Γ.b e)) = kk ((fun x => 2 * w x - 1) e) ((fun x => w x - 1) e) (τ (Γ.a e)) (τ (Γ.b e))
        obtain ⟨-, a, b⟩ := Net.mem_within.1 h
        --> a : Γ.a e ∈ B;  b : Γ.b e ∈ B
        rw [update_of_ne, update_of_ne] <;> exact ne_of_mem_of_not_mem (mem_union_right _ ‹_›) m
    --> this : (I (insert x (A ∪ B)) fun τ => kk 1 1 (τ x) (τ x) * edges Γ (fun x => 2 * w x - 1) (fun x => w x - 1) (Γ.within E B) τ) = (1 - 2 * 1) * I (A ∪ B) (edges Γ (fun x => 2 * w x - 1) (fun x => w x - 1) (Γ.within E B))
    norm_num at this
    --> this : (I (insert x (A ∪ B)) fun τ => …) = -…
    rw [insert_union, this, abs_neg, ih]
  | empty =>
    --> ⊢ |Zw Γ B E 0 w| = |I (∅ ∪ B) (edges Γ (fun x => 2 * w x - 1) (fun x => w x - 1) (Γ.within E B))|
    suffices Zw Γ B E 0 w = (∏ e ∈ E with ¬(Γ.a e ∈ B ∧ Γ.b e ∈ B), -1) * I B (edges Γ (2 * w · - 1) (w · - 1) (Γ.within E B)) by simp [this]
    rw [← I_mul]
    --> ⊢ Zw Γ B E 0 w = I B fun τ => … * edges Γ (fun x => 2 * w x - 1) (fun x => w x - 1) (Γ.within E B) τ
    refine cint_congr₂ fun τ => ?_
    --> τ : V → ℕ
    --> ⊢ wts Γ B E 0 w (B.piecewise τ fun x => 0) = (∏ x ∈ B, kk 0 1 0 (B.piecewise τ (fun x => 1) x)) * (fun τ => …) (B.piecewise τ fun x => 1)
    rw [wts, prod_congr rfl (g := fun x => kk 0 1 0 (B.piecewise τ (fun _ => 1) x)) (by simp +contextual)]
    --> ⊢ … * ∏ e ∈ E, kw (w e) (B.piecewise τ (fun x => 0) (Γ.a e)) (B.piecewise τ (fun x => 0) (Γ.b e)) = (∏ x ∈ B, kk 0 1 0 (B.piecewise τ (fun x => 1) x)) * …
    refine mul_eq_mul_left_iff.2 <| or_iff_not_imp_right.2 fun n => ?_
    --> n : ¬∏ x ∈ B, kk 0 1 0 (B.piecewise τ (fun x => 1) x) = 0
    --> ⊢ ∏ e ∈ E, kw (w e) (B.piecewise τ (fun x => 0) (Γ.a e)) (B.piecewise τ (fun x => 0) (Γ.b e)) = (fun τ => (∏ e ∈ E with ¬(Γ.a e ∈ B ∧ Γ.b e ∈ B), -1) * edges Γ (fun x => 2 * w x - 1) (fun x => w x - 1) (Γ.within E B) τ) (B.piecewise τ fun x => 1)
    replace n (x) (m : x ∈ B) : τ x ≠ 0 := fun z => n (prod_eq_zero m (by simp [m, z]))
    refine (prod_filter_not_mul_prod_filter ..).symm.trans (congrArg₂ _ (prod_congr rfl fun e m => if_pos ?_) (prod_congr rfl fun e m => ?_))
    --> e : ι;  m : e ∈ {e ∈ E | ¬(Γ.a e ∈ B ∧ Γ.b e ∈ B)}
    --> ⊢ B.piecewise τ (fun x => 0) (Γ.a e) = 0 ∨ B.piecewise τ (fun x => 0) (Γ.b e) = 0
    · exact (not_and_or.1 (mem_filter.1 m).2).imp (if_neg ·) (if_neg ·)
    --> e : ι;  m : e ∈ Γ.within E B
    --> ⊢ … = kk ((fun x => 2 * w x - 1) e) ((fun x => w x - 1) e) (B.piecewise τ (fun x => 1) (Γ.a e)) (B.piecewise τ (fun x => 1) (Γ.b e))
    · simp [kw, mem_filter.1 m, n]

#pace Gadget.abs_Zw_zero
theorem abs_Zw_le {w α β : ι → ℝ} (ρ) (hE : ∀ e ∈ E, Γ.a e ∈ A ∧ Γ.b e ∈ A)
    (h : ∀ e, 0 ≤ w e - 1 ∧ 0 ≤ β e ∧ 2 * w e - 1 ≤ α e ∧ 1 ≤ α e - 2 * β e) :
    |Zw Γ A E ρ w| ≤ (∏ x ∈ A, (1 + |ρ x|)) * |I A (edges Γ α β E)| := by
  have : Zw Γ A E ρ w = ∑ K ∈ A.powerset, (∏ x ∈ K, ρ x) * Zw Γ (A \ K) E 0 w := by
    have h (x c) : kk (ρ x) 1 0 c = ρ x * ind (c = 0) + kk 0 1 0 c := by cases c <;> simp [kk]
    unfold Zw wts
    --> ⊢ (cint A (fun τ => (∏ x ∈ A, kk (ρ x) 1 0 (τ x)) * ∏ e ∈ E, kw (w e) (τ (Γ.a e)) (τ (Γ.b e))) fun x => 0) = ∑ K ∈ A.powerset, (∏ x ∈ K, ρ x) * cint (A \ K) (fun τ => (∏ x ∈ A \ K, kk (0 x) 1 0 (τ x)) * ∏ e ∈ E, kw (w e) (τ (Γ.a e)) (τ (Γ.b e))) fun x => 0
    simp only [h, prod_add, sum_mul, cint_sum]
    --> ⊢ (∑ i ∈ A.powerset, cint A (fun τ => ((∏ i ∈ i, ρ i * ind (τ i = 0)) * ∏ i ∈ A \ i, kk 0 1 0 (τ i)) * …) fun x => 0) = …
    refine sum_congr rfl fun K hK => ?_
    --> K : Finset V;  hK : K ∈ A.powerset
    --> ⊢ (cint A (fun τ => ((∏ i ∈ K, ρ i * ind (τ i = 0)) * ∏ i ∈ A \ K, kk 0 1 0 (τ i)) * …) fun x => 0) = …
    rw [← cint_pin (mem_powerset.1 hK), ← cint_mul_left]
    --> ⊢ … = cint A (fun τ => (∏ x ∈ K, ρ x) * (ind (∀ x ∈ K, τ x = 0) * ((∏ x ∈ A \ K, kk (0 x) 1 0 (τ x)) * …))) fun x => 0
    simp only [prod_mul_distrib, ind_eq_ite, prod_boole, mul_assoc, Pi.zero_apply]
  grw [this, abs_sum_le_sum_abs, prod_one_add, sum_mul]
  --> ⊢ ∑ i ∈ A.powerset, |(∏ x ∈ i, ρ x) * Zw Γ (A \ i) E 0 w| ≤ ∑ i ∈ A.powerset, (∏ i ∈ i, |ρ i|) * |I A (edges Γ α β E)|
  refine sum_le_sum fun K _ => ?_
  --> K : Finset V;  x✝ : K ∈ A.powerset
  --> ⊢ |(∏ x ∈ K, ρ x) * Zw Γ (A \ K) E 0 w| ≤ (∏ i ∈ K, |ρ i|) * |I A (edges Γ α β E)|
  rw [abs_mul, abs_prod, abs_Zw_zero sdiff_subset]
  --> ⊢ (∏ x ∈ K, |ρ x|) * |I A (edges Γ (fun x => 2 * w x - 1) (fun x => w x - 1) (Γ.within E (A \ K)))| ≤ …
  exact mul_le_mul_of_nonneg_left (abs_edges (filter_subset ..) hE fun e => have ⟨a, b, c, d⟩ := h e; ⟨a, b, c, by ring, d⟩) (by positivity)
#pace Gadget.abs_Zw_le
end

variable (G : Finset Bond)
def io {α : Type} (f : ℕ → ℕ → α) (x : Site) : α := f #{e ∈ G | tip e = x} #{e ∈ G | e.1 = x}
def mi (i o : ℕ) : ℝ := if i = 2 ∧ o = 0 then 1.008775 else 1
variable {G}

theorem one_le_mo (i o) : 1 ≤ sm_mo i o := by unfold sm_mo; /-> ⊢ 1 ≤ if i = 1 ∧ o = 1 then 1.017626 else if i = 0 ∧ o = 2 then 1.008775 else 1 -/ split_ifs <;> norm_num
#pace Gadget.one_le_mo
theorem one_le_co (i o) : 1 ≤ sm_co i o := by unfold sm_co; /-> ⊢ 1 ≤ 3.863793 * sm_mo i o - 1 -/ linarith [one_le_mo i o]
#pace Gadget.one_le_co
theorem one_le_ci (i o) : 1 ≤ sm_ci i o := by unfold sm_ci; /-> ⊢ 1 ≤ if i = 2 ∧ o = 0 then 1.01184 else 1 -/ split_ifs <;> norm_num
#pace Gadget.one_le_ci
theorem po_mem (i o) : 0 ≤ sm_po i o ∧ 2 * sm_po i o ≤ 1 := by
  have := one_le_co i o; have a := inv_le_one_of_one_le₀ this; have b := inv_pos.2 (one_pos.trans_le this)
  --> this : 1 ≤ sm_co i o;  a : (sm_co i o)⁻¹ ≤ 1;  b : 0 < (sm_co i o)⁻¹
  rw [sm_po, one_div]; /-> ⊢ 0 ≤ (1 - (sm_co i o)⁻¹) / 2 ∧ 2 * ((1 - (sm_co i o)⁻¹) / 2) ≤ 1 -/ constructor <;> linarith
#pace Gadget.po_mem
theorem site_pos (i o) : 0 < sm_fac i o := by have := one_le_co i o; have := one_le_ci i o; unfold sm_fac sm_fac0; /-> this✝ : 1 ≤ sm_co i o;  this : 1 ≤ sm_ci i o  ⊢ 0 < (if i + o = 0 then 1 else 1764372e-8 * if i + o = 2 then 0.98269 else 1 + 173208e-7 ^ (i + o - 1)) * (sm_co i o / 1.6922746) ^ o * (1.6922746 * sm_ci i o) ^ i -/ positivity

#pace Gadget.site_pos
theorem ite_mem {P : Prop} [Decidable P] {x : ℝ} (h : 1 ≤ x) : (if P then x else 1) ∈ Set.Icc 1 x := by split; /-> h✝ : P  ⊢ x ∈ Set.Icc 1 x -/ exacts [⟨h, le_rfl⟩, ⟨le_rfl, h⟩]
#pace Gadget.ite_mem
theorem one_le_mi (i o) : 1 ≤ mi i o := (ite_mem (by norm_num)).1
#pace Gadget.one_le_mi
theorem bond_le {x y i o j q} (a : x ∈ Set.Icc 1 (sm_mo i o)) (b : y ∈ Set.Icc 1 (mi j q)) :
    0 ≤ x * y * (uB + 1) - 1 ∧ 2 * (x * y * (uB + 1)) - 1 ≤ sm_co i o * sm_ci j q := by
  obtain ⟨u, v⟩ : 1 ≤ uB + 1 ∧ uB + 1 ≤ 1.9318965 := ⟨le_add_of_nonneg_left (uB_ge.trans' (by norm_num)), by rw [uB]; /-> ⊢ (bB - 1) / 2 + 1 ≤ 1.9318965 -/ linear_combination bB_mem.2 / 2⟩
  refine ⟨sub_nonneg.2 (one_le_mul_of_one_le_of_one_le (one_le_mul_of_one_le_of_one_le a.1 b.1) u), ?_⟩
  --> ⊢ 2 * (x * y * (uB + 1)) - 1 ≤ sm_co i o * sm_ci j q
  have m := mul_le_mul_of_nonneg a.2 b.2 (zero_le_one.trans a.1) (zero_le_one.trans (one_le_mi ..))
  --> m : x * y ≤ sm_mo i o * mi j q
  replace m := mul_le_mul_of_nonneg m v (mul_nonneg (zero_le_one.trans a.1) (zero_le_one.trans b.1)) (by norm_num)
  --> m : x * y * (uB + 1) ≤ sm_mo i o * mi j q * 1.9318965
  rw [sm_co, sm_ci]; rw [mi] at m; split_ifs at m ⊢; /-> h✝ : j = 2 ∧ q = 0;  m : x * y * (uB + 1) ≤ sm_mo i o * 1.008775 * 1.9318965  ⊢ 2 * (x * y * (uB + 1)) - 1 ≤ (3.863793 * sm_mo i o - 1) * 1.01184 -/ exacts [by linarith only [m, one_le_mo i o], by linear_combination 2 * m]

#pace Gadget.bond_le
theorem size_le (i o) (h : i + o ≠ 0) : let m := sm_mo i o ^ o * mi i o ^ i
    zB * 1.001 * (1 + |if i + o = 2 then 1 - m * (1 - sB ^ (i + o - 1)) else sB ^ (i + o - 1)|) ≤ (if i + o = 2 then m else 1) * sm_fac0 (i + o) := by
  intro m
  --> m : ℝ
  --> ⊢ zB * 1.001 * (1 + |if i + o = 2 then 1 - m * (1 - sB ^ (i + o - 1)) else sB ^ (i + o - 1)|) ≤ (if i + o = 2 then m else 1) * sm_fac0 (i + o)
  obtain ⟨a, b⟩ := sB_mem
  --> a : 1732078328e-11 ≤ sB;  b : sB ≤ 173207833e-10
  have p := sB_pos
  --> p : 0 < sB
  rw [sm_fac0, if_neg h, mul_left_comm]
  --> ⊢ … ≤ 1764372e-8 * ((if i + o = 2 then m else 1) * if i + o = 2 then 0.98269 else 1 + 173208e-7 ^ (i + o - 1))
  refine mul_le_mul (by linear_combination 1.001 * zB_mem.2) ?_ (by positivity) (by norm_num)
  --> ⊢ 1 + … ≤ (if i + o = 2 then m else 1) * …
  split_ifs with c
  --> c : i + o = 2  ⊢ 1 + |1 - m * (1 - sB ^ (i + o - 1))| ≤ m * 0.98269
  · have : 1.017626 ≤ m ∧ m ≤ 1.017628 := by
      obtain ⟨rfl, rfl⟩ | ⟨rfl, rfl⟩ | ⟨rfl, rfl⟩ := Nat.add_eq_two_iff.1 c <;> norm_num [m, sm_mo, mi]
    grw [c, (abs_le (b := 0.000003)).2]
    --> ⊢ 1 + 3e-6 ≤ m * 0.98269
    · linear_combination 0.98269 * this.1
    --> ⊢ -3e-6 ≤ 1 - m * (1 - sB ^ (2 - 1)) ∧ 1 - m * (1 - sB ^ (2 - 1)) ≤ 3e-6
    have s := one_sub_sB_pos.le
    --> s : 0 ≤ 1 - sB
    exact ⟨by linear_combination 1.017628 * a + mul_le_mul_of_nonneg_right this.2 s, by linear_combination 1.017626 * b + mul_le_mul_of_nonneg_right this.1 s⟩
  --> c : ¬i + o = 2  ⊢ 1 + |sB ^ (i + o - 1)| ≤ 1 * (1 + 173208e-7 ^ (i + o - 1))
  · rw [one_mul, abs_of_pos (pow_pos p _)]; /-> ⊢ 1 + sB ^ (i + o - 1) ≤ 1 + 173208e-7 ^ (i + o - 1) -/ exact add_le_add_right (pow_le_pow_left₀ p.le (b.trans (by norm_num)) _) 1

#pace Gadget.size_le
theorem wB_le_I (p : Bethe.IsPoly G) :
    wB G * 1.001 ^ #(verts G) ≤ (∏ x ∈ verts G, io G sm_fac x) * |I (verts G) (edges net 1 (io G sm_po ·.1) G)| := by
  have d (x) : deg G x = io G (· + ·) x := (net_ends ..).symm.trans (add_comm ..)
  have ends {e} (m : e ∈ G) : e.1 ∈ verts G ∧ tip e ∈ verts G := net.ends_mem m
  let m (x) (e : Bond) := (if e.1 = x then io G sm_mo x else 1) * if tip e = x then io G mi x else 1
  have M (x) : ∏ e ∈ G, m x e = io G (fun i o => sm_mo i o ^ o * mi i o ^ i) x := by
    rw [prod_mul_distrib, ← prod_filter, ← prod_filter, prod_const, prod_const]; /-> ⊢ io G sm_mo x ^ #({a ∈ G | a.1 = x}) * io G mi x ^ #({a ∈ G | tip a = x}) = … -/ rfl
  let α (e : Bond) := io G sm_co e.1 * io G sm_ci (tip e)
  have k := (congrArg abs (Zw_sites (Γ := net) (E := G) (A := verts G) (D := {x ∈ verts G | deg G x = 2}) (m := m) (adj_tip · |>.ne)
    (fun _ => mem_filter.1) (by simp +contextual [m, net]) (fun x => sB ^ (deg G x - 1)) fun _ => uB + 1)).ge.trans
    (abs_Zw_le (α := α) (β := fun e => α e * io G sm_po e.1) _ (fun _ => ends) fun e => ?_)
  swap
  --> e : Bond
  --> ⊢ 0 ≤ (∏ x ∈ verts G with deg G x = 2, m x e) * (uB + 1) - 1 ∧ 0 ≤ α e * io G sm_po e.1 ∧ 2 * ((∏ x ∈ verts G with deg G x = 2, m x e) * (uB + 1)) - 1 ≤ α e ∧ 1 ≤ α e - 2 * (α e * io G sm_po e.1)
  · have a : 1 ≤ io G sm_co e.1 := one_le_co ..
    have b : 1 ≤ io G sm_ci (tip e) := one_le_ci ..
    rw [prod_mul_distrib, prod_ite_eq, prod_ite_eq, and_left_comm, ← @and_assoc (0 ≤ _ - _)]
    --> ⊢ 0 ≤ α e * io G sm_po e.1 ∧ (0 ≤ ((if e.1 ∈ {x ∈ verts G | deg G x = 2} then io G sm_mo e.1 else 1) * if tip e ∈ {x ∈ verts G | deg G x = 2} then io G mi (tip e) else 1) * (uB + 1) - 1 ∧ 2 * (((if e.1 ∈ {x ∈ verts G | deg G x = 2} then io G sm_mo e.1 else 1) * if tip e ∈ {x ∈ verts G | deg G x = 2} then io G mi (tip e) else 1) * (uB + 1)) - 1 ≤ α e) ∧ …
    refine ⟨mul_nonneg (zero_le_one.trans (one_le_mul_of_one_le_of_one_le a b)) (po_mem ..).1, bond_le (ite_mem (one_le_mo ..)) (ite_mem (one_le_mi ..)), b.trans_eq ?_⟩
    --> ⊢ io G sm_ci (tip e) = α e - 2 * (α e * io G sm_po e.1)
    rw [show io G sm_po e.1 = (1 - 1 / io G sm_co e.1) / 2 from rfl]; unfold α; field_simp; /-> ⊢ 1 = io G sm_co e.1 - (io G sm_co e.1 - 1) -/ ring
  --> k : |(∏ x ∈ verts G with deg G x = 2, ∏ e ∈ G, m x e) * Zw net (verts G) G (fun x => sB ^ (deg G x - 1)) fun x => uB + 1| ≤ (∏ x ∈ verts G, (1 + |{x ∈ verts G | deg G x = 2}.piecewise (fun x => 1 - (∏ e ∈ G, m x e) * (1 - sB ^ (deg G x - 1))) (fun x => sB ^ (deg G x - 1)) x|)) * |I (verts G) (edges net α (fun e => α e * io G sm_po e.1) G)|
  have e : I (verts G) (edges net α (fun e => α e * io G sm_po e.1) G) = (∏ e ∈ G, α e) * I (verts G) (edges net 1 (io G sm_po ·.1) G) :=
    (I_congr fun τ _ _ => by simp [edges, ← prod_mul_distrib, kk]).trans (I_mul _)
  have s : ∏ x ∈ verts G, io G sm_fac x = (∏ x ∈ verts G, sm_fac0 (deg G x)) * |∏ e ∈ G, α e| := by
    rw [abs_of_pos (prod_pos (f := α) fun _ _ => one_pos.trans_le (one_le_mul_of_one_le_of_one_le (one_le_co ..) (one_le_ci ..))),
      prod_congr (s₁ := G) (g := fun e => io G sm_co e.1 / 1.6922746 * (1.6922746 * io G sm_ci (tip e))) rfl fun _ _ => by unfold α; /-> x✝¹ : Bond;  x✝ : x✝¹ ∈ G  ⊢ io G sm_co x✝¹.1 * io G sm_ci (tip x✝¹) = io G sm_co x✝¹.1 / 1.6922746 * (1.6922746 * io G sm_ci (tip x✝¹)) -/ ring,
      prod_mul_distrib, ← prod_fiberwise_of_maps_to' (fun _ m => (ends m).1) (io G sm_co · / _),
      ← prod_fiberwise_of_maps_to' (fun _ m => (ends m).2) (_ * io G sm_ci ·)]
    --> ⊢ ∏ x ∈ verts G, io G sm_fac x = (∏ x ∈ verts G, sm_fac0 (deg G x)) * ((∏ j ∈ verts G, ∏ i ∈ G with i.1 = j, io G sm_co j / 1.6922746) * ∏ j ∈ verts G, ∏ i ∈ G with tip i = j, 1.6922746 * io G sm_ci j)
    simp only [prod_const, ← prod_mul_distrib, d, ← mul_assoc]; /-> ⊢ ∏ x ∈ verts G, io G sm_fac x = ∏ x ∈ verts G, sm_fac0 (io G (fun x1 x2 => x1 + x2) x) * (io G sm_co x / 1.6922746) ^ #({i ∈ G | i.1 = x}) * (1.6922746 * io G sm_ci x) ^ #({i ∈ G | tip i = x}) -/ rfl
  have z : 0 ≤ zB := zB_mem.1.trans' (by norm_num)
  have w : wB G ≤ zB ^ #(verts G) * |Zw net (verts G) G (fun x => sB ^ (deg G x - 1)) fun _ => uB + 1| := by
    rw [wB, ind_pos p, one_mul, WB_eq_pf, ← mul_neg]
    --> ⊢ (zB ^ #(verts G) * -net.pf (Net.nu 1 fun x => sB ^ (deg G x - 1)) (Net.ker 1 uB) (verts G) G fun x => 0) ≤ …
    refine mul_le_mul_of_nonneg_left ((neg_le_abs _).trans_eq (congrArg _ (cint_congr fun τ _ => congrArg₂ HMul.hMul
      (prod_congr rfl fun x _ => ?_) (prod_congr rfl fun _ _ => if_congr .rfl rfl (if_congr .rfl ?_ ?_))))) (pow_nonneg z _)
    --> τ : Site → ℕ;  x✝¹ : ∀ x ∉ verts G, τ x = 0;  x : Site;  x✝ : x ∈ verts G
    --> ⊢ Net.nu 1 (fun x => sB ^ (deg G x - 1)) x (τ x) = kk ((fun x => sB ^ (deg G x - 1)) x) 1 0 (τ x)
    · cases τ x <;> rfl
    --> τ : Site → ℕ;  x✝² : ∀ x ∉ verts G, τ x = 0;  x✝¹ : Bond;  x✝ : x✝¹ ∈ G
    --> ⊢ uB + (1 + ↑1 * uB) = 2 * (fun x => uB + 1) x✝¹ - 1
    all_goals ring
  --> w : wB G ≤ zB ^ #(verts G) * |Zw net (verts G) G (fun x => sB ^ (deg G x - 1)) fun x => uB + 1|
  have pos : 0 < ∏ x ∈ verts G with deg G x = 2, ∏ e ∈ G, m x e := prod_pos fun x _ => M x ▸
    mul_pos (pow_pos (one_pos.trans_le (one_le_mo ..)) _) (pow_pos (one_pos.trans_le (one_le_mi ..)) _)
  rw [e, abs_mul, abs_mul, abs_of_pos pos, ← le_div_iff₀' pos] at k
  --> k : |…| ≤ … * (|∏ e ∈ G, α e| * |I (verts G) (edges net 1 (fun x => io G sm_po x.1) G)|) / ∏ x ∈ verts G with deg G x = 2, ∏ e ∈ G, m x e
  grw [w, k, mul_right_comm, ← mul_pow, ← mul_div_assoc, div_le_iff₀' pos, s]
  --> ⊢ (zB * 1.001) ^ #(verts G) * ((∏ x ∈ verts G, (1 + |{x ∈ verts G | deg G x = 2}.piecewise (fun x => 1 - (∏ e ∈ G, m x e) * (1 - sB ^ (deg G x - 1))) (fun x => sB ^ (deg G x - 1)) x|)) * (|∏ e ∈ G, α e| * …)) ≤ (∏ x ∈ verts G with deg G x = 2, ∏ e ∈ G, m x e) * ((∏ x ∈ verts G, sm_fac0 (deg G x)) * |∏ e ∈ G, α e| * |I (verts G) (edges net 1 (fun x => io G sm_po x.1) G)|)
  simp only [← mul_assoc]
  --> ⊢ ((zB * 1.001) ^ #(verts G) * ∏ x ∈ verts G, …) * |∏ e ∈ G, α e| * … ≤ (… * ∏ x ∈ verts G, sm_fac0 (deg G x)) * |∏ e ∈ G, α e| * …
  iterate 2 refine mul_le_mul_of_nonneg_right ?_ (abs_nonneg _)
  --> ⊢ (zB * 1.001) ^ #(verts G) * … ≤ … * ∏ x ∈ verts G, sm_fac0 (deg G x)
  rw [pow_card_mul_prod, prod_filter, ← prod_mul_distrib]
  --> ⊢ ∏ a ∈ verts G, zB * 1.001 * (1 + |… … (fun x => sB ^ (deg G x - 1)) a|) ≤ ∏ x ∈ verts G, (if deg G x = 2 then ∏ e ∈ G, m x e else 1) * sm_fac0 (deg G x)
  refine prod_le_prod (fun _ _ => mul_nonneg (mul_nonneg z (by norm_num)) (add_nonneg zero_le_one (abs_nonneg _))) fun x hx => ?_
  --> x : Site;  hx : x ∈ verts G  ⊢ zB * 1.001 * (1 + |… … (fun x => sB ^ (deg G x - 1)) x|) ≤ …
  simp only [Finset.piecewise, mem_filter, hx, true_and, M, d]
  --> ⊢ zB * 1.001 * (1 + |if io G (fun x1 x2 => x1 + x2) x = 2 then 1 - io G (fun i o => sm_mo i o ^ o * mi i o ^ i) x * (1 - sB ^ (io G (fun x1 x2 => x1 + x2) x - 1)) else sB ^ (io G (fun x1 x2 => x1 + x2) x - 1)|) ≤ (if io G (fun x1 x2 => x1 + x2) x = 2 then io G (fun i o => sm_mo i o ^ o * mi i o ^ i) x else 1) * sm_fac0 (io G (fun x1 x2 => x1 + x2) x)
  exact size_le _ _ (d x ▸ deg_pos.2 hx).ne'

#pace Gadget.wB_le_I
end
end Gadget

end

section -- Small.Major




/-! The product of the column weights majorises the polymer weight. -/
namespace Small
open Finset Base Bethe Numerics Problem Gadget
noncomputable section
variable (n : Fin 3 → ℕ) (G : Finset Bond) (ε : ℕ) {k m s u v : ℕ} {x : Site}

def ahead (v : ℕ) : Finset Site := {x ∈ verts G | v ≤ rank n x}
def legw (v s : ℕ) (e : Bond) : ℝ :=
  if v ≤ rank n e.1 then io G sm_po e.1 else if rank n (tip e) < v then 0 else if e.2 = 2 then sm_lev (s % 4) else 0.3254
/-- The weight of the graph in which the sites before `v` are merged. -/
def merged (v s : ℕ) : ℝ := (∏ x ∈ ahead n G v, io G sm_fac x) *
  ((if ahead n G v = verts G then (-1) ^ ε / 1.269 else 1) * I (ahead n G v) (edges net 1 (legw n G v s) G))
def Ctx (v s u : ℕ) : Prop := min 1 (s % 4) = inc n G 2 v ∧ (s = 16 ∧ ahead n G v = ∅ ∨ s < 16 ∧ (s / 4 = u ∨ s / 4 = 3 ∧ u ≠ 0))
variable {n G ε}

theorem merged_zero (h : s % 4 = 0) : merged n G ε v s = merged n G ε v 0 := by unfold merged legw; rw [h]
#pace Small.merged_zero
theorem lev_mem (c) : 0 ≤ sm_lev c ∧ 2 * sm_lev c ≤ 1 := by unfold sm_lev; /-> ⊢ (0 ≤ if c < 2 then 0.3254 else if c = 2 then 0.3521 else 0.4241) ∧ (2 * if c < 2 then 0.3254 else if c = 2 then 0.3521 else 0.4241) ≤ 1 -/ split_ifs <;> norm_num
#pace Small.lev_mem
theorem card_dirs (Q : Bond → Prop) [DecidablePred Q] (f : Fin 3 → ℕ) (h : ∀ i, #{e ∈ G | e.2 = i ∧ Q e} = f i) :
    #{e ∈ G | Q e ∧ ¬e.2 = 2} = f 0 + f 1 ∧ #{e ∈ G | Q e ∧ e.2 = 2} = f 2 ∧ #{e ∈ G | Q e} = f 0 + f 1 + f 2 := by
  simp only [← h, card_filter, ← sum_add_distrib]
  --> ⊢ (∑ i ∈ G, if Q i ∧ ¬i.2 = 2 then 1 else 0) = ∑ x ∈ G, ((if x.2 = 0 ∧ Q x then 1 else 0) + if x.2 = 1 ∧ Q x then 1 else 0) ∧ ((∑ i ∈ G, if Q i ∧ i.2 = 2 then 1 else 0) = ∑ i ∈ G, if i.2 = 2 ∧ Q i then 1 else 0) ∧ (∑ i ∈ G, if Q i then 1 else 0) = ∑ x ∈ G, (((if x.2 = 0 ∧ Q x then 1 else 0) + if x.2 = 1 ∧ Q x then 1 else 0) + if x.2 = 2 ∧ Q x then 1 else 0)
  and_intros <;> refine sum_congr rfl fun e _ => ?_ <;> generalize e.2 = i <;> by_cases q : Q e <;> simp only [q] <;> revert i <;> decide

#pace Small.card_dirs
namespace Poly
variable (P : Poly n G)
include P

theorem rank_iff (m : x ∈ verts G) {e} (h : e ∈ G) : (e.1 = x ↔ rank n e.1 = rank n x) ∧ (tip e = x ↔ rank n (tip e) = rank n x) :=
  ⟨(P.rank_inj.eq_iff (ends_mem h).1 m).symm, (P.rank_inj.eq_iff (ends_mem h).2 m).symm⟩
#pace Small.Poly.rank_iff
theorem rank_lt {e} (h : e ∈ G) : rank n e.1 < rank n (tip e) ∧ (e.2 = 2 → rank n (tip e) = rank n e.1 + 1) :=
  (P.rank_tip h).1 ▸ ⟨Nat.lt_add_of_pos_right (P.rank_tip h).2, (· ▸ rfl)⟩

#pace Small.Poly.rank_lt
theorem ahead_eq (m : x ∈ verts G) : ahead n G (rank n x) = insert x (ahead n G (rank n x + 1)) := by
  have := P.rank_inj m; clear P; ext; simp only [ahead, mem_filter, mem_insert, mem_coe] at *; /-> this : ∀ ⦃x₂ : Site⦄, x₂ ∈ verts G → rank n x = rank n x₂ → x = x₂  ⊢ a✝ ∈ verts G ∧ rank n x ≤ rank n a✝ ↔ a✝ = x ∨ a✝ ∈ verts G ∧ rank n x + 1 ≤ rank n a✝ -/ grind

#pace Small.Poly.ahead_eq
theorem legs_eq_zero (m : x ∈ verts G) : legs n G (rank n x) = 0 ↔ ahead n G (rank n x) = verts G := by
  simp only [P.legs_eq, card_filter_eq_zero_iff, ahead, filter_eq_self, not_not, ← not_le, not_iff_not]
  --> ⊢ (∀ x_1 ∈ G, rank n x ≤ rank n x_1.1 ↔ rank n x ≤ rank n (tip x_1)) ↔ ∀ x_1 ∈ verts G, rank n x ≤ rank n x_1
  exact ⟨fun h y hy => P.isPoly.conn (rank n x ≤ rank n ·) h x m y hy le_rfl, fun h e m => by simp only [h, ends_mem m]⟩

#pace Small.Poly.legs_eq_zero
theorem merged_le {t r : ℕ} {g : ℝ} (m : x ∈ verts G) (e : rank n x = v) (l : legs n G v = t + ∑ i, inc n G i v) :
    let i := (inc n G · v); let o (j) := inc n G j (v + stride n j); let I := i 0 + i 1 + i 2; let O := o 0 + o 1 + o 2
    let y := sm_fac I O * if t + I = 0 then (-1) ^ ε / 1.269 else 1
    ¬I + O < 2 ∧ (sm_bad k (if r = 0 then t else 0) (o 0 + o 1) (o 2) r (sm_po I O) (sm_lev (u % 4)) y
      (2 * y * (0.3254 ^ (i 0 + i 1) * sm_lev (s % 4) ^ i 2)) g = 0 → merged n G ε v s ≤ g * merged n G ε (v + 1) u) := by
  subst e; intro i o I O y
  --> l : legs n G (rank n x) = t + ∑ i, inc n G i (rank n x);  i o : Fin 3 → ℕ;  I O : ℕ;  y : ℝ
  --> ⊢ ¬I + O < 2 ∧ (… → merged n G ε (rank n x) s ≤ g * merged n G ε (rank n x + 1) u)
  obtain ⟨i1, i2, i3⟩ := card_dirs (tip · = x) i fun j => congrArg card (filter_congr fun e h => by rw [(P.rank_iff m h).2])
  --> i1 : #({e ∈ G | tip e = x ∧ ¬e.2 = 2}) = i 0 + i 1;  i2 : #({e ∈ G | tip e = x ∧ e.2 = 2}) = i 2
  --> i3 : #({e ∈ G | tip e = x}) = i 0 + i 1 + i 2
  obtain ⟨o1, o2, o3⟩ := card_dirs (·.1 = x) o fun j => congrArg card (filter_congr fun e h => and_congr_right fun c => by
    --> j : Fin 3;  e : Bond;  h : e ∈ G;  c : e.2 = j  ⊢ e.1 = x ↔ rank n (tip e) = rank n x + stride n j
    rw [(P.rank_iff m h).1, (P.rank_tip h).1, c, add_left_inj])
  --> o1 : #({e ∈ G | e.1 = x ∧ ¬e.2 = 2}) = o 0 + o 1;  o2 : #({e ∈ G | e.1 = x ∧ e.2 = 2}) = o 2
  --> o3 : #({e ∈ G | e.1 = x}) = o 0 + o 1 + o 2
  refine ⟨((P.isPoly.deg_mem m).1.trans_eq ((net_ends ..).symm.trans ((add_comm ..).trans (congrArg₂ _ i3 o3)))).not_gt, fun c => ?_⟩
  --> c : sm_bad k (if r = 0 then t else 0) (o 0 + o 1) (o 2) r (sm_po I O) (sm_lev (u % 4)) y (2 * y * (0.3254 ^ (i 0 + i 1) * sm_lev (s % 4) ^ i 2)) g = 0
  --> ⊢ merged n G ε (rank n x) s ≤ g * merged n G ε (rank n x + 1) u
  have hx : x ∉ ahead n G (rank n x + 1) := by simp [ahead]
  have f (f : ℕ → ℕ → ℝ) : io G f x = f I O := congrArg₂ f i3 o3
  rw [Fin.sum_univ_three] at l
  --> l : legs n G (rank n x) = t + (inc n G 0 (rank n x) + inc n G 1 (rank n x) + inc n G 2 (rank n x))
  rw [merged, merged, if_neg (ne_of_mem_of_not_mem' m hx).symm, if_congr (P.legs_eq_zero m).symm rfl rfl, l, P.ahead_eq m, prod_insert hx,
    one_mul, mul_left_comm g, mul_assoc, mul_left_comm, ← mul_assoc (io ..), f]
  --> ⊢ (∏ x ∈ ahead n G (rank n x + 1), io G sm_fac x) * ((sm_fac I O * if t + (inc n G 0 (rank n x) + inc n G 1 (rank n x) + inc n G 2 (rank n x)) = 0 then (-1) ^ ε / 1.269 else 1) * Gadget.I (insert x (ahead n G (rank n x + 1))) (edges net 1 (legw n G (rank n x) s) G)) ≤ (∏ x ∈ ahead n G (rank n x + 1), io G sm_fac x) * (g * Gadget.I (ahead n G (rank n x + 1)) (edges net 1 (legw n G (rank n x + 1) u) G))
  refine mul_le_mul_of_nonneg_left (step (·.2 = 2) hx (((con_iff.2 P.isPoly.conn).att m).anti (subset_erase.2 ⟨filter_subset .., hx⟩))
    (n := k) (r := r) (p := io G sm_po x) (L := sm_lev (u % 4)) (fun e _ => ?_) (fun e h => ?_) (.trans ?_ c)) (prod_pos fun _ _ => site_pos ..).le
  --> e : Bond;  x✝ : e ∈ G  ⊢ 0 ≤ legw n G (rank n x) s e ∧ 2 * legw n G (rank n x) s e ≤ 1
  · unfold legw; split_ifs; /-> h✝ : rank n x ≤ rank n e.1  ⊢ 0 ≤ io G sm_po e.1 ∧ 2 * io G sm_po e.1 ≤ 1 -/ exacts [po_mem .., by norm_num, lev_mem _, by norm_num]
  --> e : Bond;  h : e ∈ G  ⊢ (long)
  · have a := (P.rank_iff m h).1; have b := P.rank_lt h
    --> a : e.1 = x ↔ rank n e.1 = rank n x
    --> b : rank n e.1 < rank n (tip e) ∧ (e.2 = 2 → rank n (tip e) = rank n e.1 + 1)  ⊢ (long)
    simp only [net, ahead, mem_filter, ends_mem h, true_and, legw]
    clear * - a b; grind
  rw [f, ← o1, ← o2]; refine congrArg₂ (fun t s => sm_bad _ t _ _ _ _ _ _ s _) ?_ ?_
  --> ⊢ #({e ∈ G | r = 0 ∧ net.a e ∉ insert x (ahead n G (rank n x + 1)) ∧ net.b e ∈ ahead n G (rank n x + 1)}) = if r = 0 then t else 0
  · split_ifs with z; swap; /-> z : ¬r = 0  ⊢ #({e ∈ G | r = 0 ∧ net.a e ∉ insert x (ahead n G (rank n x + 1)) ∧ net.b e ∈ ahead n G (rank n x + 1)}) = 0 -/ · simp [z]
    --> z : r = 0
    --> ⊢ #({e ∈ G | r = 0 ∧ net.a e ∉ insert x (ahead n G (rank n x + 1)) ∧ net.b e ∈ ahead n G (rank n x + 1)}) = t
    refine Nat.add_right_cancel (.trans ?_ l)
    --> ⊢ … + (inc n G 0 (rank n x) + inc n G 1 (rank n x) + inc n G 2 (rank n x)) = legs n G (rank n x)
    rw [← i3, P.legs_eq, card_filter, card_filter, card_filter, ← sum_add_distrib, ← P.ahead_eq m]
    --> ⊢ ∑ x_1 ∈ G, ((if r = 0 ∧ net.a x_1 ∉ ahead n G (rank n x) ∧ net.b x_1 ∈ ahead n G (rank n x + 1) then 1 else 0) + if tip x_1 = x then 1 else 0) = ∑ i ∈ G, if ¬(rank n i.1 < rank n x ↔ rank n (tip i) < rank n x) then 1 else 0
    refine sum_congr rfl fun e h => ?_
    --> e : Bond;  h : e ∈ G
    --> ⊢ ((if r = 0 ∧ net.a e ∉ ahead n G (rank n x) ∧ net.b e ∈ ahead n G (rank n x + 1) then 1 else 0) + if tip e = x then 1 else 0) = if ¬(rank n e.1 < rank n x ↔ rank n (tip e) < rank n x) then 1 else 0
    have b := (P.rank_lt h).1
    --> b : rank n e.1 < rank n (tip e)
    simp only [net, ahead, mem_filter, ends_mem h, true_and, z, P.rank_iff m h]
    --> ⊢ ((if ¬rank n x ≤ rank n e.1 ∧ rank n x + 1 ≤ rank n (tip e) then 1 else 0) + if rank n (tip e) = rank n x then 1 else 0) = …
    clear * - b; grind
  --> ⊢ 2 * … * ∏ e ∈ G with net.b e = x, legw n G (rank n x) s e = 2 * y * (0.3254 ^ (i 0 + i 1) * sm_lev (s % 4) ^ i 2)
  refine congrArg _ ?_
  --> ⊢ ∏ e ∈ G with net.b e = x, legw n G (rank n x) s e = 0.3254 ^ (i 0 + i 1) * sm_lev (s % 4) ^ i 2
  rw [← i1, ← i2, ← prod_filter_not_mul_prod_filter _ (·.2 = 2), filter_filter, filter_filter]
  --> ⊢ (∏ x_1 ∈ G with net.b x_1 = x ∧ ¬x_1.2 = 2, legw n G (rank n x) s x_1) * ∏ x_1 ∈ G with net.b x_1 = x ∧ x_1.2 = 2, legw n G (rank n x) s x_1 = 0.3254 ^ #({e ∈ G | tip e = x ∧ ¬e.2 = 2}) * sm_lev (s % 4) ^ #({e ∈ G | tip e = x ∧ e.2 = 2})
  refine congrArg₂ _ ?_ ?_ <;> refine prod_eq_pow_card fun e h => ?_ <;>
    obtain ⟨a, rfl, z⟩ := mem_filter.1 h <;> simp [legw, net, z, (P.rank_lt a).1.not_ge]

#pace Small.Poly.merged_le
variable (C : Small.Col.facts) (hε : ε < 2)
include C hε

theorem site_le (c : Ctx n G v s u) (l : legs n G v = u + m + ∑ i, inc n G i v) :
    let o := inc n G 0 (v + stride n 0) + inc n G 1 (v + stride n 1)
    let g := sm_g (sm_gi s (min 3 m) (inc n G 0 v + inc n G 1 v) o + inc n G 2 (v + 1))
    min 1 (g % 32 % 4) = inc n G 2 (v + 1) →
      merged n G ε v s ≤ (g / 32 : ℕ) / 2147483648 * merged n G ε (v + 1) (g % 32) ∧ Ctx n G (v + 1) (g % 32) (u + o) := by
  intro o g z
  --> o g : ℕ;  z : min 1 (g % 32 % 4) = inc n G 2 (v + 1)
  obtain ⟨d, c⟩ := c
  --> d : min 1 (s % 4) = inc n G 2 v
  --> c : s = 16 ∧ ahead n G v = ∅ ∨ s < 16 ∧ (s / 4 = u ∨ s / 4 = 3 ∧ u ≠ 0)
  have hm := Nat.lt_succ_of_le (min_le_left 3 m)
  --> hm : min 3 m < Nat.succ 3
  by_cases! h : ∃ x ∈ verts G, rank n x = v
  --> h : ∃ x ∈ verts G, rank n x = v
  · obtain ⟨x, hx, e⟩ := h
    --> x : Site;  hx : x ∈ verts G;  e : rank n x = v
    obtain ⟨s16, c⟩ := c.resolve_left fun c => filter_eq_empty_iff.1 c.2 hx e.ge
    --> s16 : s < 16;  c : s / 4 = u ∨ s / 4 = 3 ∧ u ≠ 0
    have b {i j v w} := Nat.lt_succ_of_le (add_le_add (P.inc_le i v) (P.inc_le j w))
    --> b : ∀ {i j : Fin 3} {v w : ℕ}, inc n G i v + inc n G j w < (1 + 1).succ
    obtain ⟨a, b⟩ := ite_one.1 (C.2.1 s s16 _ hm (inc n G 0 v + inc n G 1 v) b o b _ (Nat.lt_succ_of_le (P.inc_le 2 (v + 1))) ε hε)
    --> a : sm_g (sm_gi s (min 3 m) (inc n G 0 v + inc n G 1 v) o + inc n G 2 (v + 1)) % 32 = 16 ∧ s / 4 + min 3 m + o + inc n G 2 (v + 1) = 0 ∨ sm_g (sm_gi s (min 3 m) (inc n G 0 v + inc n G 1 v) o + inc n G 2 (v + 1)) % 32 / 4 = min 3 (s / 4 + o)
    obtain ⟨two, k⟩ := P.merged_le (ε := ε) (k := 5) (s := s) (u := g % 32) (r := if s / 4 + min 3 m < 3 then 0 else 1)
      (g := (g / 32 : ℕ) / 2147483648) hx e l
    --> two : ¬(fun x => inc n G x v) 0 + (fun x => inc n G x v) 1 + (fun x => inc n G x v) 2 + ((fun j => inc n G j (v + stride n j)) 0 + (fun j => inc n G j (v + stride n j)) 1 + (fun j => inc n G j (v + stride n j)) 2) < 2
    rw [d] at b
    generalize s / 4 = w at a b c k
    --> w : ℕ;  a : … ∧ w + min 3 m + o + inc n G 2 (v + 1) = 0 ∨ … = min 3 (w + o)
    --> c : w = u ∨ w = 3 ∧ u ≠ 0
    refine ⟨k (.trans ?_ (b.resolve_left two)), z, a.imp (.imp_right fun t => ?_) fun h : g % 32 / 4 = _ => ?_⟩ <;> clear a b k two
    · have (i : ℕ) : u + m + i = 0 ↔ w + min 3 m + i = 0 := by obtain rfl | ⟨rfl, c⟩ := c; simp; /-> c : u ≠ 0  ⊢ u + m + i = 0 ↔ 3 + min 3 m + i = 0 -/ simp [c]
      simp only [this]; congr 1; clear * - c; /-> ⊢ (if (if w + min 3 m < 3 then 0 else 1) = 0 then u + m else 0) = if w + min 3 m < 3 then w + min 3 m else 0 -/ grind
    --> t : w + min 3 m + o + inc n G 2 (v + 1) = 0  ⊢ ahead n G (v + 1) = ∅
    · replace t : legs n G (v + 1) = 0 := by
        refine Nat.add_right_cancel (legs_succ.trans ?_)
        --> ⊢ legs n G v + ∑ i, inc n G i (v + stride n i) = 0 + ∑ i, inc n G i v
        rw [Fin.sum_univ_three, l, add_right_comm, add_left_inj]
        --> ⊢ u + m + (inc n G 0 (v + stride n 0) + inc n G 1 (v + stride n 1) + inc n G 2 (v + stride n 2)) = 0
        change u + m + (o + inc n G 2 (v + 1)) = 0
        clear * - t c; grind
      rw [P.legs_eq, card_filter_eq_zero_iff] at t
      --> t : ∀ x ∈ G, ¬¬(rank n x.1 < v + 1 ↔ rank n (tip x) < v + 1)
      exact filter_false_of_mem fun y hy => (P.isPoly.conn (rank n · < v + 1) (not_not.1 <| t · ·) x hx y hy (Nat.lt_succ_of_le e.le)).not_ge
    --> h : g % 32 / 4 = min 3 (w + o)  ⊢ g % 32 < 16 ∧ (g % 32 / 4 = u + o ∨ g % 32 / 4 = 3 ∧ u + o ≠ 0)
    · clear * - h c; grind
  --> h : ∀ x ∈ verts G, rank n x ≠ v
  have a (i) : inc n G i v = 0 := card_filter_eq_zero_iff.2 fun e m c => h _ (ends_mem m).2 c.2
  have b (i) : inc n G i (v + stride n i) = 0 := card_filter_eq_zero_iff.2 fun e m c =>
    h _ (ends_mem m).1 (Nat.add_right_cancel ((P.rank_tip m).1.symm.trans (c.1 ▸ c.2)))
  obtain ⟨w, rfl⟩ : 4 ∣ s := by simpa [a, Nat.dvd_iff_mod_eq_zero] using d
  --> ⊢ merged n G ε v (4 * w) ≤ … ∧ Ctx n G (v + 1) (g % 32) (u + o)
  have w5 : w < 5 := by clear * - c; omega
  have e : g = 68719476736 + 4 * w := by simp only [g, o, a, b, show inc n G 2 (v + 1) = 0 from b 2]; /-> ⊢ sm_g (sm_gi (4 * w) (min 3 m) (0 + 0) (0 + 0) + 0) = 68719476736 + 4 * w -/ exact C.1 w w5 _ hm
  replace e : g / 32 = 2147483648 ∧ g % 32 = 4 * w := by clear * - e w5; omega
  have f : ahead n G (v + 1) = ahead n G v := filter_congr fun x m => (h x m).symm.le_iff_lt.symm
  refine ⟨le_of_eq ?_, z, by simpa only [e, f, o, b, add_zero] using c⟩
  --> ⊢ merged n G ε v (4 * w) = ↑(g / 32) / 2147483648 * merged n G ε (v + 1) (g % 32)
  rw [e.1, e.2, Nat.cast_ofNat, div_self (by norm_num), one_mul, merged, merged, f]
  --> ⊢ (∏ x ∈ ahead n G v, io G sm_fac x) * ((if ahead n G v = verts G then (-1) ^ ε / 1.269 else 1) * I (ahead n G v) (edges net 1 (legw n G v (4 * w)) G)) = (∏ x ∈ ahead n G v, io G sm_fac x) * ((if ahead n G v = verts G then (-1) ^ ε / 1.269 else 1) * I (ahead n G v) (edges net 1 (legw n G (v + 1) (4 * w)) G))
  refine congrArg _ (congrArg _ (I_congr fun τ _ _ => prod_congr rfl fun e m => ?_))
  --> l : legs n G v = u + m✝ + ∑ i, inc n G i v;  hm : min 3 m✝ < Nat.succ 3;  τ : Site → ℕ
  --> x✝¹ : ∀ (x : Site), τ x ≠ 0;  x✝ : ∀ x ∉ ahead n G v, τ x = 1;  e : Bond;  m : e ∈ G
  --> ⊢ kk (1 e) (legw n G v (4 * w) e) (τ (net.a e)) (τ (net.b e)) = kk (1 e) (legw n G (v + 1) (4 * w) e) (τ (net.a e)) (τ (net.b e))
  simp only [legw, Nat.add_one_le_iff, Nat.lt_add_one_iff, (h _ (ends_mem m).1).symm.le_iff_lt, (h _ (ends_mem m).2).le_iff_lt]

#pace Small.Poly.site_le
theorem le_cw (c : Ctx n G v s u) (l : legs n G v = u + inc n G 2 v + sm_pc (pack (inc n G 0) k v) + sm_pc (pack (inc n G 1) k v))
    (z : inc n G 2 (v + k) = 0) : merged n G ε v s ≤ sm_cw k s (sm_tn (pack (inc n G 0) k v) + sm_tn (pack (inc n G 1) k v))
      (sm_tn (pack (inc n G 0) k (v + stride n 0)) + sm_tn (pack (inc n G 1) k (v + stride n 1))) (pack (inc n G 2) k (v + 1))
      * merged n G ε (v + k) 0 := by
  induction k generalizing s u v with
  --> l : legs n G v = u + inc n G 2 v + sm_pc (pack (inc n G 0) 0 v) + sm_pc (pack (inc n G 1) 0 v)
  --> z : inc n G 2 (v + 0) = 0
  --> ⊢ merged n G ε v s ≤ sm_cw 0 s (sm_tn (pack (inc n G 0) 0 v) + sm_tn (pack (inc n G 1) 0 v)) (sm_tn (pack (inc n G 0) 0 (v + stride n 0)) + sm_tn (pack (inc n G 1) 0 (v + stride n 1))) (pack (inc n G 2) 0 (v + 1)) * merged n G ε (v + 0) 0
  | zero => rw [sm_cw, if_pos rfl, one_mul, merged_zero (by simpa using c.1.trans z), add_zero]
  | succ k ih =>
    --> ih : ∀ {s u v : ℕ}, Ctx n G v s u → legs n G v = u + inc n G 2 v + sm_pc (pack (inc n G 0) k v) + sm_pc (pack (inc n G 1) k v) → inc n G 2 (v + k) = 0 → merged n G ε v s ≤ sm_cw k s (sm_tn (pack (inc n G 0) k v) + sm_tn (pack (inc n G 1) k v)) (sm_tn (pack (inc n G 0) k (v + stride n 0)) + sm_tn (pack (inc n G 1) k (v + stride n 1))) (pack (inc n G 2) k (v + 1)) * merged n G ε (v + k) 0
    --> l : legs n G v = u + inc n G 2 v + sm_pc (pack (inc n G 0) (k + 1) v) + sm_pc (pack (inc n G 1) (k + 1) v)
    --> z : inc n G 2 (v + (k + 1)) = 0
    --> ⊢ merged n G ε v s ≤ sm_cw (k + 1) s (sm_tn (pack (inc n G 0) (k + 1) v) + sm_tn (pack (inc n G 1) (k + 1) v)) (sm_tn (pack (inc n G 0) (k + 1) (v + stride n 0)) + sm_tn (pack (inc n G 1) (k + 1) (v + stride n 1))) (pack (inc n G 2) (k + 1) (v + 1)) * merged n G ε (v + (k + 1)) 0
    rw [pc_eq, pc_eq (pack _ (k + 1) _)] at l
    --> l : legs n G v = u + inc n G 2 v + (pack (inc n G 0) (k + 1) v % 2 + sm_pc (pack (inc n G 0) (k + 1) v / 2)) + (pack (inc n G 1) (k + 1) v % 2 + sm_pc (pack (inc n G 1) (k + 1) v / 2))
    rw [show v + (k + 1) = v + 1 + k by ring] at z ⊢
    --> z : inc n G 2 (v + 1 + k) = 0  ⊢ merged n G ε v s ≤ … * merged n G ε (v + 1 + k) 0
    have g := (gz_spec C (sm_tn (pack (inc n G 0) (k + 1) v) + sm_tn (pack (inc n G 1) (k + 1) v))
      (sm_tn (pack (inc n G 0) (k + 1) (v + stride n 0)) + sm_tn (pack (inc n G 1) (k + 1) (v + stride n 1)))
      (Nat.lt_succ_of_le (c.2.elim (·.1.le) (·.1.le))) (Nat.lt_succ_of_le (P.inc_le 2 (v + 1)))).2
    --> g : min 1 (sm_gz s (sm_tn (pack (inc n G 0) (k + 1) v) + sm_tn (pack (inc n G 1) (k + 1) v)) (sm_tn (pack (inc n G 0) (k + 1) (v + stride n 0)) + sm_tn (pack (inc n G 1) (k + 1) (v + stride n 1))) (inc n G 2 (v + 1)) % 32 % 4) = inc n G 2 (v + 1)
    simp only [cw_succ, sm_gz, sm_gx, sm_gj, tn_add, pack_succ (P.inc_le _), sum3_add, add_right_comm v (stride ..)] at l g ⊢
    --> l : legs n G v = u + inc n G 2 v + (inc n G 0 v + sm_pc (pack (inc n G 0) k (v + 1))) + (inc n G 1 v + sm_pc (pack (inc n G 1) k (v + 1)))
    --> g : min 1 (sm_g (72 * s + (18 * min 3 (sm_pc (pack (inc n G 0) k (v + 1)) + sm_pc (pack (inc n G 1) k (v + 1))) + 6 * (inc n G 0 v + inc n G 1 v) + 2 * (inc n G 0 (v + stride n 0) + inc n G 1 (v + stride n 1))) + inc n G 2 (v + 1)) % 32 % 4) = inc n G 2 (v + 1)
    --> ⊢ (long)
    obtain ⟨a, b⟩ := P.site_le C hε c (by rw [l, Fin.sum_univ_three]; ring) g
    --> b : Ctx n G (v + 1) (sm_g (sm_gi s (min 3 (sm_pc (pack (inc n G 0) k (v + 1)) + sm_pc (pack (inc n G 1) k (v + 1)))) (inc n G 0 v + inc n G 1 v) (inc n G 0 (v + stride n 0) + inc n G 1 (v + stride n 1)) + inc n G 2 (v + 1)) % 32) (u + (inc n G 0 (v + stride n 0) + inc n G 1 (v + stride n 1)))
    --> ⊢ (long)
    rw [mul_assoc]
    refine a.trans (mul_le_mul_of_nonneg_left (ih b ?_ z) (by positivity))
    --> ⊢ legs n G (v + 1) = u + (inc n G 0 (v + stride n 0) + inc n G 1 (v + stride n 1)) + inc n G 2 (v + 1) + sm_pc (pack (inc n G 0) k (v + 1)) + sm_pc (pack (inc n G 1) k (v + 1))
    have r := @legs_succ v n G
    --> r : legs n G (v + 1) + ∑ i, inc n G i v = legs n G v + ∑ i, inc n G i (v + stride n i)
    simp only [Fin.sum_univ_three, show stride n 2 = 1 from rfl] at r
    --> r : legs n G (v + 1) + (inc n G 0 v + inc n G 1 v + inc n G 2 v) = legs n G v + (inc n G 0 (v + stride n 0) + inc n G 1 (v + stride n 1) + inc n G 2 (v + 1))
    clear * - l r; omega

#pace Small.Poly.le_cw
theorem le_prod_liftw (T) :
    merged n G ε 0 0 ≤ (∏ t ∈ range T, sm_liftw (P.sweep.col t) (out n G 2 t)) * merged n G ε (8 * T) 0 := by
  induction T with
  --> ⊢ merged n G ε 0 0 ≤ (∏ t ∈ range 0, sm_liftw (P.sweep.col t) (out n G 2 t)) * merged n G ε (8 * 0) 0
  | zero => simp
  | succ t ih =>
    --> t : ℕ
    --> ih : merged n G ε 0 0 ≤ (∏ t ∈ range t, sm_liftw (P.sweep.col t) (out n G 2 t)) * merged n G ε (8 * t) 0
    --> ⊢ merged n G ε 0 0 ≤ (∏ t ∈ range (t + 1), …) * merged n G ε (8 * (t + 1)) 0
    rw [prod_range_succ, mul_assoc]
    --> ⊢ merged n G ε 0 0 ≤ (∏ x ∈ range t, sm_liftw (P.sweep.col x) (out n G 2 x)) * (… * merged n G ε (8 * (t + 1)) 0)
    refine ih.trans (mul_le_mul_of_nonneg_left ?_ (prod_nonneg fun _ _ => cw_nonneg ..))
    --> ⊢ merged n G ε (8 * t) 0 ≤ sm_liftw (P.sweep.col t) (out n G 2 t) * merged n G ε (8 * (t + 1)) 0
    simp only [sm_liftw, Sweep.col, idx_spec _ _ (min_le_left ..) (P.sweep.W_lt _) (P.sweep.S_lt _)]
    --> ⊢ merged n G ε (8 * t) 0 ≤ sm_cw 8 (4 * (min 2 (P.sweep.others t) * 3 / 2)) (sm_tn (bundle n G 0 t) + sm_tn (bundle n G 1 t)) (sm_tn (bundle n G 0 (t + n 1)) + sm_tn (bundle n G 1 (t + 1))) (out n G 2 t) * merged n G ε (8 * (t + 1)) 0
    rw [bundle_add.1, bundle_add.2]
    --> ⊢ merged n G ε (8 * t) 0 ≤ sm_cw 8 … … (sm_tn (out n G 0 t) + sm_tn (out n G 1 t)) (out n G 2 t) * merged n G ε (8 * (t + 1)) 0
    refine (P.le_cw C hε (u := P.sweep.others t) (v := 8 * t) ⟨?_, .inr ?_⟩ ?_ (P.inc_floor (t := t + 1))).trans_eq'
      (merged_zero (Nat.mul_mod_right ..))
    --> ⊢ min 1 (4 * (min 2 (P.sweep.others t) * 3 / 2) % 4) = inc n G 2 (8 * t)
    · simp [P.inc_floor]
    --> ⊢ 4 * (min 2 (P.sweep.others t) * 3 / 2) < 16 ∧ (4 * (min 2 (P.sweep.others t) * 3 / 2) / 4 = P.sweep.others t ∨ 4 * (min 2 (P.sweep.others t) * 3 / 2) / 4 = 3 ∧ P.sweep.others t ≠ 0)
    · obtain _ | _ | _ | o := P.sweep.others t <;> simp
    --> ⊢ legs n G (8 * t) = P.sweep.others t + inc n G 2 (8 * t) + sm_pc (pack (inc n G 0) 8 (8 * t)) + sm_pc (pack (inc n G 1) 8 (8 * t))
    simp [P.legs_col, sum_range_succ', P.inc_floor, Sweep.others, add_assoc, add_comm 1, bundle]

#pace Small.Poly.le_prod_liftw
omit hε in
theorem wB_le : wB G * 1.001 ^ #(verts G) ≤ 1.269 * ∏ t ∈ range (n 1 * n 0), sm_liftw (P.sweep.col t) (out n G 2 t) := by
  have e : ahead n G (8 * (n 1 * n 0)) = ∅ := filter_false_of_mem fun s m => by
    --> s : Site;  m : s ∈ verts G  ⊢ ¬8 * (n 1 * n 0) ≤ rank n s
    obtain ⟨x, y, z, rfl⟩ := P.exists_pt m
    --> x y z : ℕ;  m : Eff.pt x y z ∈ verts G  ⊢ ¬8 * (n 1 * n 0) ≤ rank n (Eff.pt x y z)
    have := (P.pt_lt m).2.2.2
    --> this : z < 8 ∧ x * n 1 + y < n 1 * n 0
    change ¬_ ≤ 8 * (x * n 1 + y) + z; /-> ⊢ ¬8 * (n 1 * n 0) ≤ 8 * (x * n 1 + y) + z -/ omega
  have k (ε) (h : ε < 2) := P.le_prod_liftw C h (n 1 * n 0)
  --> k : ∀ ε < 2, merged n G ε 0 0 ≤ (∏ t ∈ range (n 1 * n 0), sm_liftw (P.sweep.col t) (out n G 2 t)) * merged n G ε (8 * (n 1 * n 0)) 0
  have o (w) : I ∅ (edges net 1 w G) = 1 := by simp [I, edges]
  simp only [merged, e, o, P.isPoly.verts_nonempty.ne_empty.symm, show ahead n G 0 = verts G by simp [ahead], ↓reduceIte, prod_empty,
    show legw n G 0 0 = (io G sm_po ·.1) from funext fun _ => if_pos (Nat.zero_le _)] at k
  --> k : ∀ ε < 2, (∏ x ∈ verts G, io G sm_fac x) * ((-1) ^ ε / 1.269 * I (verts G) (edges net 1 (fun x => io G sm_po x.1) G)) ≤ … * (1 * (1 * 1))
  refine (wB_le_I P.isPoly).trans (abs_by_cases (_ * · ≤ _) ?_ ?_)
  --> ⊢ (∏ x ∈ verts G, io G sm_fac x) * I (verts G) (edges net 1 (fun x => io G sm_po x.1) G) ≤ …
  · linear_combination 1.269 * k 0 two_pos
  --> ⊢ (∏ x ∈ verts G, io G sm_fac x) * -I (verts G) (edges net 1 (fun x => io G sm_po x.1) G) ≤ …
  · linear_combination 1.269 * k 1 one_lt_two

#pace Small.Poly.wB_le
end Poly
end
end Small

end

section -- Base.Fix


namespace Base
open Lean Meta Elab

end Base

end

section -- Small.Hull




/-! The lateral bonds determine the hull. -/
namespace Small
open Finset Base Bethe Numerics
open Eff (pt)
open Flm (mkKey keyIn cutAt cutOf faceDist keyDigit)
noncomputable section
variable {n : Fin 3 → ℕ} {G : Finset Bond} {a e k t x y z E N F : ℕ} {c c' : ℕ → ℕ}

theorem low_high (h : x ≠ 0) : ∃ h, sm_bit x (sm_low x) = 1 ∧ sm_bit x h = 1 ∧ sm_high x = 7 - h ∧ ∀ z, sm_bit x z = 1 → sm_low x ≤ z ∧ z ≤ h := by
  induction x using Nat.strong_induction_on with | _ x ih =>
  --> ih : ∀ m < x, m ≠ 0 → ∃ h, sm_bit m (sm_low m) = 1 ∧ sm_bit m h = 1 ∧ sm_high m = 7 - h ∧ ∀ (z : ℕ), sm_bit m z = 1 → sm_low m ≤ z ∧ z ≤ h
  rw [sm_low, sm_high, if_neg h, if_neg h]
  --> ⊢ ∃ h, sm_bit x (if x % 2 = 1 then 0 else sm_low (x / 2) + 1) = 1 ∧ sm_bit x h = 1 ∧ (if x = 1 then 7 else sm_high (x / 2) - 1) = 7 - h ∧ ∀ (z : ℕ), sm_bit x z = 1 → (if x % 2 = 1 then 0 else sm_low (x / 2) + 1) ≤ z ∧ z ≤ h
  obtain rfl | o := eq_or_ne x 1
  --> ih : ∀ m < 1, m ≠ 0 → ∃ h, sm_bit m (sm_low m) = 1 ∧ sm_bit m h = 1 ∧ sm_high m = 7 - h ∧ ∀ (z : ℕ), sm_bit m z = 1 → sm_low m ≤ z ∧ z ≤ h
  --> h : 1 ≠ 0
  --> ⊢ ∃ h, sm_bit 1 (if 1 % 2 = 1 then 0 else sm_low (1 / 2) + 1) = 1 ∧ sm_bit 1 h = 1 ∧ (if 1 = 1 then 7 else sm_high (1 / 2) - 1) = 7 - h ∧ ∀ (z : ℕ), sm_bit 1 z = 1 → (if 1 % 2 = 1 then 0 else sm_low (1 / 2) + 1) ≤ z ∧ z ≤ h
  · exact ⟨0, rfl, rfl, rfl, fun | 0 => by simp | z + 1 => by rw [bit_succ]; /-> z : ℕ  ⊢ sm_bit (1 / 2) z = 1 → (if 1 % 2 = 1 then 0 else sm_low (1 / 2) + 1) ≤ z + 1 ∧ z + 1 ≤ 0 -/ simp [sm_bit]⟩
  --> o : x ≠ 1
  obtain ⟨k, a, b, c, d⟩ := ih (x / 2) (by omega) (by omega)
  --> k : ℕ;  a : sm_bit (x / 2) (sm_low (x / 2)) = 1;  b : sm_bit (x / 2) k = 1
  --> c : sm_high (x / 2) = 7 - k;  d : ∀ (z : ℕ), sm_bit (x / 2) z = 1 → sm_low (x / 2) ≤ z ∧ z ≤ k
  refine ⟨k + 1, ?_, by rwa [bit_succ], by rw [if_neg o, c]; rfl, fun | 0 => by simp +contextual [sm_bit] | z + 1 => fun e => ?_⟩
  --> ⊢ sm_bit x (if x % 2 = 1 then 0 else sm_low (x / 2) + 1) = 1
  · split_ifs; /-> h✝ : x % 2 = 1  ⊢ sm_bit x 0 = 1 -/ exacts [by simpa [sm_bit], by rwa [bit_succ]]
  --> z : ℕ;  e : sm_bit x (z + 1) = 1
  --> ⊢ (if x % 2 = 1 then 0 else sm_low (x / 2) + 1) ≤ z + 1 ∧ z + 1 ≤ k + 1
  · have := d z (bit_succ ▸ e); /-> this : sm_low (x / 2) ≤ z ∧ z ≤ k -/ split_ifs <;> simp [this]

#pace Small.low_high
def Ends (x a e F : ℕ) : Prop :=
  x = 0 ∧ e = 32 ∧ F = 32 ∨ ∃ h < a, F + h = 7 ∧ sm_bit x e = 1 ∧ sm_bit x h = 1 ∧ ∀ z, sm_bit x z = 1 → e ≤ z ∧ z ≤ h
@[simp] theorem bit_zero : sm_bit 0 z = 0 := by simp [sm_bit]

#pace Small.bit_zero
theorem Ends.low (h : Ends x a e F) (l : k ≤ 15) (u) : (∀ z, sm_bit x z = 1 → k ≤ u + z) ↔ k ≤ u + e := by
  obtain ⟨rfl, rfl, -⟩ | ⟨_, -, -, b, -, c⟩ := h
  --> ⊢ (∀ (z : ℕ), sm_bit 0 z = 1 → k ≤ u + z) ↔ k ≤ u + 32
  exacts [by simp; omega, ⟨(· e b), fun l z b => by grw [l, (c z b).1]⟩]
#pace Small.Ends.low
theorem Ends.high (h : Ends x a e F) (l : k ≤ 15) (p : a ≤ 8) (u) :
    (∀ z, sm_bit x z = 1 → k ≤ u + (a - 1 - z)) ↔ k ≤ u + (F - (7 - (a - 1))) := by
  obtain ⟨rfl, -, rfl⟩ | ⟨h, _, _, -, b, c⟩ := h
  --> ⊢ (∀ (z : ℕ), sm_bit 0 z = 1 → k ≤ u + (a - 1 - z)) ↔ k ≤ u + (32 - (7 - (a - 1)))
  · simp; /-> ⊢ k ≤ u + (32 - (7 - (a - 1))) -/ omega
  --> h : ℕ;  left✝¹ : h < a;  left✝ : F + h = 7;  b : sm_bit x h = 1
  --> c : ∀ (z : ℕ), sm_bit x z = 1 → e ≤ z ∧ z ≤ h
  rw [show F - (7 - (a - 1)) = a - 1 - h by omega]
  --> ⊢ (∀ (z : ℕ), sm_bit x z = 1 → k ≤ u + (a - 1 - z)) ↔ k ≤ u + (a - 1 - h)
  exact ⟨(· h b), fun l z b => by grw [l, (c z b).2]⟩
#pace Small.Ends.high
theorem Ends.flag (h : Ends x a e F) : 8 ≤ F + a ∧ ((∃ z, sm_bit x z = 1) ↔ e / 32 = 0) ∧ (e / 32 = 0 ∨ e / 32 = 1 ∧ x = 0) := by
  obtain ⟨rfl, rfl, rfl⟩ | ⟨_, _, _, b, -, c⟩ := h
  --> ⊢ 8 ≤ 32 + a ∧ ((∃ z, sm_bit 0 z = 1) ↔ 32 / 32 = 0) ∧ (32 / 32 = 0 ∨ 32 / 32 = 1 ∧ 0 = 0)
  exacts [⟨by omega, by simp⟩, have := c e b; have : e / 32 = 0 := (by omega); ⟨by omega, iff_of_true ⟨e, b⟩ this, .inl this⟩]

#pace Small.Ends.flag
theorem mkKey_eq : mkKey n c = 281474976710656 * num n + ∑ d ∈ range 12, c d * 16 ^ d := by
  rw [mkKey, sum_range_add _ 12 3, add_comm]
  --> ⊢ ∑ x ∈ range 3, keyDigit n c (12 + x) * 16 ^ (12 + x) + ∑ x ∈ range 12, keyDigit n c x * 16 ^ x = …
  refine congrArg₂ _ ?_ (sum_congr rfl fun d m => by rw [keyDigit, if_pos (mem_range.1 m)])
  --> ⊢ ∑ x ∈ range 3, keyDigit n c (12 + x) * 16 ^ (12 + x) = 281474976710656 * num n
  simp [sum_range_succ, keyDigit, num]; /-> ⊢ (n 0 - 1) * 281474976710656 + (n 1 - 1) * 4503599627370496 + (n 2 - 1) * 72057594037927936 = 281474976710656 * (n 0 - 1 + 16 * (n 1 - 1) + 256 * (n 2 - 1)) -/ ring

#pace Small.mkKey_eq
def cuts (x y a b e n f m d : ℕ) : ℕ := [y + min e n, min (b + e) (b - 1 + n), y + min f m, min (b + f) (b - 1 + m), x + min e n, x + min f m,
  min (a + n) (a - 1 + e), min (a + m) (a - 1 + f), x + y, a - (1 - e / 32) + y, x + (b - (1 - n / 32)), a + b - 1].getD d 0

theorem cutAt_pt : ∀ d < 12, cutAt n d (pt x y z) = letI a := n 0 - 1 - x; letI b := n 1 - 1 - y; letI c := n 2 - 1 - z
    [y + z, b + z, y + c, b + c, x + z, x + c, a + z, a + c, x + y, a + y, x + b, a + b].getD d 0 := by
  simp only [Nat.forall_lt_succ_right, Nat.not_lt_zero, false_imp_iff, implies_true]
  simp only [cutAt, fl_p, fl_q, seval, List.getD_cons_succ, List.getD_cons_zero]
  simp only [faceDist, seval, pt, Matrix.cons_val, Int.toNat_natCast, Nat.add_comm z, Nat.add_comm (n 2 - 1 - z), and_self]

#pace Small.cutAt_pt
theorem flat_cuts {i j p q} (a : i = 0 ∧ 0 < p ∨ i = 1) (b : j = 0 ∧ 0 < q ∨ j = 1) (l : i + j < 2) :
    letI R (c u v w) := k ≤ c ↔ (i = 0 → k ≤ u ∧ k ≤ v) ∧ (j = 0 → k ≤ u ∧ k ≤ w)
    R (x + y) (x + y) (x + 1 + y) (x + (y + 1)) ∧ R (p - (1 - i) + y) (p + y) (p - 1 + y) (p + (y + 1)) ∧
    R (x + (q - (1 - j))) (x + q) (x + 1 + q) (x + (q - 1)) ∧ R (p + q - 1) (p + q) (p - 1 + q) (p + (q - 1)) := by
  rw [← Nat.exists_eq_add_one] at a b
  --> a : (i = 0 ∧ ∃ n, p = n + 1) ∨ i = 1;  b : (j = 0 ∧ ∃ n, q = n + 1) ∨ j = 1
  obtain ⟨rfl, p, rfl⟩ | rfl := a <;> obtain ⟨rfl, q, rfl⟩ | rfl := b <;>
    simp only [seval, true_imp_iff, false_imp_iff, true_and, and_true, Nat.add_sub_cancel, Nat.sub_zero] at l ⊢ <;> omega

#pace Small.flat_cuts
theorem Box.le16 (P : Box n) : ∀ i, n i ≤ 16 := forall_fin3.2 (by have ⟨_, _⟩ := P.fits; /-> left✝ : n 0 ≤ 16;  right✝ : n 1 ≤ 8 ∧ n 2 ≤ 8  ⊢ n 0 ≤ 16 ∧ n 1 ≤ 16 ∧ n 2 ≤ 16 -/ omega)
#pace Small.Box.le16
theorem Box.num_spec (P : Box n) : num n < 2048 ∧ num n % 4096 = num n ∧ num n % 16 = n 0 - 1 ∧ num n / 16 % 16 = n 1 - 1 ∧ num n / 256 = n 2 - 1
    ∧ (n 2 - 1) % 16 = n 2 - 1 := by
  have k {i b} := @Nat.sub_one_lt_of_le (n i) b (P.pos i)
  --> k : ∀ {i : Fin 3} {b : ℕ}, n i ≤ b → n i - 1 < b
  have a := k P.fits.1; have b := k P.fits.2.1; have c := k P.fits.2.2
  --> a : n 0 - 1 < 16;  b : n 1 - 1 < 8;  c : n 2 - 1 < 8
  unfold num; generalize n 0 - 1 = x, n 1 - 1 = y, n 2 - 1 = z at *; /-> x y z : ℕ;  a : x < 16;  b : y < 8;  c : z < 8  ⊢ x + 16 * y + 256 * z < 2048 ∧ (x + 16 * y + 256 * z) % 4096 = x + 16 * y + 256 * z ∧ (x + 16 * y + 256 * z) % 16 = x ∧ (x + 16 * y + 256 * z) / 16 % 16 = y ∧ (x + 16 * y + 256 * z) / 256 = z ∧ z % 16 = z -/ omega
#pace Small.Box.num_spec
theorem Box.key_div (P : Box n) (h : ∀ f < 12, c f < 16) : mkKey n c / 281474976710656 = num n := by
  rw [mkKey_eq, mul_comm]; /-> ⊢ (num n * 281474976710656 + ∑ d ∈ range 12, c d * 16 ^ d) / 281474976710656 = num n -/ exact (div_mod_eq (Flm.sum_digits_lt h)).1

#pace Small.Box.key_div
namespace Poly
variable (P : Poly n G)
include P

theorem key_pos : 0 < mkKey n c := by
  obtain ⟨e, m⟩ := P.isPoly.nonempty
  --> e : Bond;  m : e ∈ G
  have a := coord_mem P.mem (ends_mem m).1 e.2; have b := coord_mem P.mem (ends_mem m).2 e.2
  --> a : 0 ≤ e.1 e.2 ∧ e.1 e.2 < ↑(n e.2);  b : 0 ≤ tip e e.2 ∧ tip e e.2 < ↑(n e.2)
  have : ∀ i, n i - 1 ≤ num n := forall_fin3.2 (by unfold num; /-> ⊢ n 0 - 1 ≤ n 0 - 1 + 16 * (n 1 - 1) + 256 * (n 2 - 1) ∧ n 1 - 1 ≤ n 0 - 1 + 16 * (n 1 - 1) + 256 * (n 2 - 1) ∧ n 2 - 1 ≤ n 0 - 1 + 16 * (n 1 - 1) + 256 * (n 2 - 1) -/ omega)
  rw [tip_apply, if_pos rfl] at b
  --> b : 0 ≤ e.1 e.2 + 1 ∧ e.1 e.2 + 1 < ↑(n e.2)
  rw [mkKey_eq]; /-> ⊢ 0 < 281474976710656 * num n + ∑ d ∈ range 12, c d * 16 ^ d -/ exact Nat.add_pos_left (Nat.mul_pos (by decide) ((this e.2).trans_lt' (by omega))) _

#pace Small.Poly.key_pos
theorem put_eq (h : ∀ f < 12, c f < 16) (w M) : sm_put (mkKey n c) x y e w F M
    = mkKey n fun d => min (cuts x y (n 0 - 1 - x) (n 1 - 1 - y) e w (F - (7 - (n 2 - 1))) (M - (7 - (n 2 - 1))) d) (c d) := by
  have e : ∀ d < 18, d < 12 → mkKey n c / 16 ^ d % 16 = c d := fun d _ l =>
    (Flm.digit_sum (Flm.keyDigit_lt P.le16 h) (by omega)).trans (if_pos l)
  --> ⊢ sm_put (mkKey n c) x y e✝ w F M = mkKey n fun d => min (cuts x y (n 0 - 1 - x) (n 1 - 1 - y) e✝ w (F - (7 - (n 2 - 1))) (M - (7 - (n 2 - 1))) d) (c d)
  rw [Flm.forall_lt18] at e; simp only [seval, true_imp_iff, false_imp_iff, Nat.div_one] at e
  simp only [sm_put, P.key_div h, P.num_spec]
  simp only [sm_min4, Nat.div_div_eq_div_mul, Nat.reduceMul, e]
  simp only [mkKey_eq, sum_range_succ, sum_range_zero, cuts, List.getD_cons_succ, List.getD_cons_zero]; ring

#pace Small.Poly.put_eq
theorem ends (i t) : Ends (out n G i t) (n 2) (sm_low (out n G i t) % 64) (sm_high (out n G i t) % 64) := by
  by_cases z : out n G i t = 0
  --> z : out n G i t = 0
  · left; /-> ⊢ out n G i t = 0 ∧ sm_low (out n G i t) % 64 = 32 ∧ sm_high (out n G i t) % 64 = 32 -/ simp [z, sm_low, sm_high]
  --> z : ¬out n G i t = 0
  obtain ⟨h, a, b, c, d⟩ := low_high z
  --> h : ℕ;  a : sm_bit (out n G i t) (sm_low (out n G i t)) = 1;  b : sm_bit (out n G i t) h = 1
  --> c : sm_high (out n G i t) = 7 - h
  --> d : ∀ (z : ℕ), sm_bit (out n G i t) z = 1 → sm_low (out n G i t) ≤ z ∧ z ≤ h
  obtain ⟨-, -, l, _, -⟩ := P.pt_lt (ends_mem (P.bit_out.1 b)).1
  --> l : h < n 2;  left✝ : h < 8
  have := d _ a
  --> this : sm_low (out n G i t) ≤ sm_low (out n G i t) ∧ sm_low (out n G i t) ≤ h
  rw [Nat.mod_eq_of_lt (by omega), Nat.mod_eq_of_lt (by omega)]; /-> ⊢ Ends (out n G i t) (n 2) (sm_low (out n G i t)) (sm_high (out n G i t)) -/ exact .inr ⟨h, l, by omega, a, b, d⟩

#pace Small.Poly.ends
theorem inner : (sm_bit (out n G 0 t) z = 1 → t / n 1 + 1 < n 0) ∧ (sm_bit (out n G 1 t) z = 1 → t % n 1 + 1 < n 1) :=
  (P.onLat (fun _ _ _ => P.pt_lt) t).imp (fun h b => (h z b).2.1) fun h b => (h z b).2.2.1

#pace Small.Poly.inner
theorem le_cuts {w M} (A : Ends (out n G 0 t) (n 2) e F) (B : Ends (out n G 1 t) (n 2) w M) (z : 256 * out n G 0 t + out n G 1 t ≠ 0)
    (l : k ≤ 15) : ∀ d < 12, (k ≤ cuts (t / n 1) (t % n 1) (n 0 - 1 - t / n 1) (n 1 - 1 - t % n 1) e w (F - (7 - (n 2 - 1)))
      (M - (7 - (n 2 - 1))) d ↔ OnLat n G (fun x y z => k ≤ cutAt n d (pt x y z)) t) := by
  have s {A B : ℕ → Prop} {g : ℕ → ℕ} {e N} (a : ∀ u, (∀ z, A z → k ≤ u + g z) ↔ k ≤ u + e) (b : ∀ u, (∀ z, B z → k ≤ u + g z) ↔ k ≤ u + N) (u) :
      letI R (c v w) := k ≤ c ↔ (∀ z, A z → k ≤ u + g z ∧ k ≤ v + g z) ∧ ∀ z, B z → k ≤ u + g z ∧ k ≤ w + g z
      R (u + min e N) u (u + 1) ∧ R (min (u + e) (u - 1 + N)) u (u - 1) ∧ R (u + min e N) (u + 1) u ∧ R (min (u + N) (u - 1 + e)) (u - 1) u := by
    have up (e) : k ≤ u + e ∧ k ≤ u + 1 + e ↔ _ := and_iff_left_of_imp (·.trans (Nat.add_le_add_right u.le_succ e))
    --> up : ∀ (e : ℕ), k ≤ u + e ∧ k ≤ u + 1 + e ↔ k ≤ u + e
    have down (e) : k ≤ u + e ∧ k ≤ u - 1 + e ↔ _ := and_iff_right_of_imp (·.trans (Nat.add_le_add_right u.pred_le e))
    --> down : ∀ (e : ℕ), k ≤ u + e ∧ k ≤ u - 1 + e ↔ k ≤ u - 1 + e
    simp only [a, b, ← Nat.add_min_add_left, Nat.le_min, up, down, and_self, true_and]
    --> ⊢ k ≤ u + N ∧ k ≤ u - 1 + e ↔ k ≤ u - 1 + e ∧ k ≤ u + N
    exact and_comm
  have lo := s (A.low l) (B.low l); have hi := s (A.high l P.fits.2.2) (B.high l P.fits.2.2)
  obtain ⟨-, a, A⟩ := A.flag; obtain ⟨-, b, B⟩ := B.flag
  --> a : (∃ z, sm_bit (out n G 0 t) z = 1) ↔ e / 32 = 0;  A : e / 32 = 0 ∨ e / 32 = 1 ∧ out n G 0 t = 0
  --> b : (∃ z, sm_bit (out n G 1 t) z = 1) ↔ w / 32 = 0;  B : w / 32 = 0 ∨ w / 32 = 1 ∧ out n G 1 t = 0
  have pos {a b} (h : a + 1 < b) : 0 < b - 1 - a := Nat.sub_pos_of_lt (Nat.lt_sub_of_add_lt h)
  have f := @flat_cuts k (t / n 1) (t % n 1) _ _ _ _ (A.imp (fun h => ⟨h, pos (P.inner.1 (a.2 h).choose_spec)⟩) (·.1))
    (B.imp (fun h => ⟨h, pos (P.inner.2 (b.2 h).choose_spec)⟩) (·.1)) (by generalize e / 32 = i, w / 32 = j at A B; clear * - A B z; /-> i j : ℕ;  A : i = 0 ∨ i = 1 ∧ out n G 0 t = 0;  B : j = 0 ∨ j = 1 ∧ out n G 1 t = 0  ⊢ i + j < 2 -/ omega)
  simp only [← a, ← b, exists_imp] at f
  intro d l
  --> d : ℕ;  l : d < 12
  simp only [OnLat, cutAt_pt d l, cuts]
  obtain _ | _ | _ | _ | _ | _ | _ | _ | _ | _ | _ | _ | d := d <;> simp only [List.getD_cons_succ, List.getD_cons_zero]
  --> l : 0 < 12
  --> ⊢ k ≤ t % n 1 + min e w ↔ (∀ (z : ℕ), sm_bit (out n G 0 t) z = 1 → k ≤ t % n 1 + z ∧ k ≤ t % n 1 + z) ∧ ∀ (z : ℕ), sm_bit (out n G 1 t) z = 1 → k ≤ t % n 1 + z ∧ k ≤ t % n 1 + 1 + z
  exacts [(lo _).1, (lo _).2.1, (hi _).1, (hi _).2.1, (lo _).2.2.1, (hi _).2.2.1, (lo _).2.2.2, (hi _).2.2.2, f.1, f.2.1, f.2.2.1, f.2.2.2,
    (l.not_ge (Nat.le_add_left 12 d)).elim]

#pace Small.Poly.le_cuts
theorem hull_eq : ∀ t lo hi, 8 ≤ hi + n 2 → ((∀ s < t, OnLat n G (fun _ _ z => 1 ≤ 0 + z) s) → lo = 0) →
    ((∀ s < t, OnLat n G (fun _ _ z => 1 ≤ 0 + (n 2 - 1 - z)) s) → hi + n 2 = 8) →
    ∃ c, app20 (sm_hull t (n 1) (n 0) lo hi) (P.sweep.hist t) = mkKey n c ∧
      ∀ d < 12, ∀ k, k ≤ c d ↔ k ≤ 15 ∧ ∀ s < t, s < n 1 * n 0 → OnLat n G (fun x y z => k ≤ cutAt n d (pt x y z)) s
  | 0, lo, hi, _, a, b => by
    --> ⊢ ∃ c, app20 (sm_hull 0 (n 1) (n 0) lo hi) (P.sweep.hist 0) = mkKey n c ∧ ∀ d < 12, ∀ (k : ℕ), k ≤ c d ↔ k ≤ 15 ∧ ∀ s < 0, s < n 1 * n 0 → OnLat n G (fun x y z => k ≤ cutAt n d (pt x y z)) s
    refine ⟨cutOf n ∅, ?_, by simp [cutOf]⟩
    --> ⊢ app20 (sm_hull 0 (n 1) (n 0) lo hi) (P.sweep.hist 0) = mkKey n (cutOf n ∅)
    rw [app20, fix_eqn% sm_hull, ← keyIn, Flm.keyIn_empty P.pos]
    simp [Sweep.hist, a nofun, ← b nofun]
  | t + 1, lo, hi, h, a, b => by
    --> ⊢ ∃ c, app20 (sm_hull (t + 1) (n 1) (n 0) lo hi) (P.sweep.hist (t + 1)) = mkKey n c ∧ ∀ d < 12, ∀ (k : ℕ), k ≤ c d ↔ k ≤ 15 ∧ ∀ s < t + 1, s < n 1 * n 0 → OnLat n G (fun x y z => k ≤ cutAt n d (pt x y z)) s
    have A := P.ends 0 t; have B := P.ends 1 t
    --> A : Ends (out n G 0 t) (n 2) (sm_low (out n G 0 t) % 64) (sm_high (out n G 0 t) % 64)
    --> B : Ends (out n G 1 t) (n 2) (sm_low (out n G 1 t) % 64) (sm_high (out n G 1 t) % 64)
    have s (x E N) (a : E < 256) (b : N < 256) : let y := 65536 * x + (256 * E + N)
      y / 256 % 256 = E ∧ y % 256 = N ∧ y / 65536 = x ∧ y % 65536 = 256 * E + N := by
      intro y
      --> y : ℕ  ⊢ y / 256 % 256 = E ∧ y % 256 = N ∧ y / 65536 = x ∧ y % 65536 = 256 * E + N
      rw [show y = (x * 256 + E) * 256 + N by ring, @Nat.mod_mul 256 256, ← Nat.div_div_eq_div_mul _ 256 256]
      --> ⊢ ((x * 256 + E) * 256 + N) / 256 % 256 = E ∧ ((x * 256 + E) * 256 + N) % 256 = N ∧ ((x * 256 + E) * 256 + N) / 256 / 256 = x ∧ ((x * 256 + E) * 256 + N) % 256 + 256 * (((x * 256 + E) * 256 + N) / 256 % 256) = 256 * E + N
      simp only [div_mod_eq a, div_mod_eq b, Nat.add_comm N, and_self]
    replace s (x) := s x _ _ (P.sweep.W_lt (t + n 1)) (P.sweep.S_lt (t + 1))
    --> s : ∀ (x : ℕ), let y := 65536 * x + (256 * P.sweep.W (t + n 1) + P.sweep.S (t + 1)); y / 256 % 256 = P.sweep.W (t + n 1) ∧ y % 256 = P.sweep.S (t + 1) ∧ y / 65536 = x ∧ y % 65536 = 256 * P.sweep.W (t + n 1) + P.sweep.S (t + 1)
    rw [app20, fix_eqn% sm_hull]
    simp only [bundle_add] at s
    --> s : ∀ (x : ℕ), (65536 * x + (256 * out n G 0 t + out n G 1 t)) / 256 % 256 = out n G 0 t ∧ (65536 * x + (256 * out n G 0 t + out n G 1 t)) % 256 = out n G 1 t ∧ (65536 * x + (256 * out n G 0 t + out n G 1 t)) / 65536 = x ∧ (65536 * x + (256 * out n G 0 t + out n G 1 t)) % 65536 = 256 * out n G 0 t + out n G 1 t
    --> ⊢ (long)
    simp only [Sweep.hist, push, bundle_add, s, t.add_one_ne_zero, if_false, Nat.add_sub_cancel, Nat.forall_lt_succ_right (n := t)] at a b ⊢
    --> a : (∀ m < t, OnLat n G (fun x x_1 z => 1 ≤ 0 + z) m) ∧ OnLat n G (fun x x_1 z => 1 ≤ 0 + z) t → lo = 0
    --> b : (∀ m < t, OnLat n G … m) ∧ OnLat n G (fun x x_1 z => 1 ≤ 0 + (n 2 - 1 - z)) t → hi + n 2 = 8
    --> ⊢ (long)
    clear s
    generalize sm_low (out n G 0 t) % 64 = e, sm_low (out n G 1 t) % 64 = w, sm_high (out n G 0 t) % 64 = F, sm_high (out n G 1 t) % 64 = M at *
    --> e w F M : ℕ;  A : Ends (out n G 0 t) (n 2) e F;  B : Ends (out n G 1 t) (n 2) w M  ⊢ (long)
    have o {Q : ℕ → Prop} (a : ∀ z, _ → Q z) (b : ∀ z, _ → Q z) : OnLat n G (fun _ _ => Q) t := ⟨fun z h => ⟨a z h, a z h⟩, fun z h => ⟨b z h, b z h⟩⟩
    --> o : ∀ {Q : ℕ → Prop}, (∀ (z : ℕ), sm_bit (out n G 0 t) z = 1 → Q z) → (∀ (z : ℕ), sm_bit (out n G 1 t) z = 1 → Q z) → OnLat n G (fun x x_1 => Q) t
    --> ⊢ (long)
    have l : 1 ≤ 15 := by decide
    have l8 := P.fits.2.2
    --> l8 : n 2 ≤ 8  ⊢ (long)
    have m : 8 ≤ min hi (min F M) + n 2 := by simp only [← Nat.add_min_add_right, le_min_iff, h, A.flag, B.flag, and_self]
    obtain ⟨c, q, r⟩ := hull_eq t (min lo (min e w)) _ m
      (fun k => by_contra fun z => by
        --> k : ∀ s < t, OnLat n G (fun x x_1 z => 1 ≤ 0 + z) s;  z : ¬min lo (min e w) = 0  ⊢ False
        simp only [← ne_eq, ← Nat.one_le_iff_ne_zero, le_min_iff] at z
        --> z : 1 ≤ lo ∧ 1 ≤ e ∧ 1 ≤ w
        simp [a ⟨k, o ((A.low l 0).2 (by omega)) ((B.low l 0).2 (by omega))⟩] at z)
      (fun k => m.eq_of_not_lt' fun z => by
        --> k : ∀ s < t, OnLat n G (fun x x_1 z => 1 ≤ 0 + (n 2 - 1 - z)) s;  z : 8 < min hi (min F M) + n 2
        --> ⊢ False
        simp only [← Nat.add_min_add_right, lt_min_iff] at z; clear m; have := P.pos 2
        --> z : 8 < hi + n 2 ∧ 8 < F + n 2 ∧ 8 < M + n 2;  this : 0 < n 2
        exact z.1.ne' (b ⟨k, o ((A.high l l8 0).2 (by omega)) ((B.high l l8 0).2 (by omega))⟩))
    --> c : ℕ → ℕ
    --> q : app20 (sm_hull t (n 1) (n 0) (min lo (min e w)) (min hi (min F M))) (P.sweep.hist t) = mkKey n c
    --> r : ∀ d < 12, ∀ (k : ℕ), k ≤ c d ↔ k ≤ 15 ∧ ∀ s < t, s < n 1 * n 0 → OnLat n G (fun x y z => k ≤ cutAt n d (pt x y z)) s
    --> ⊢ (long)
    rw [app20] at q
    simp only [q, P.key_pos.ne', false_or]
    --> ⊢ ∃ c_1, (if 256 * out n G 0 t + out n G 1 t = 0 then mkKey n c else sm_put (mkKey n c) (t / n 1 % 16) (t % n 1 % 16) e w F M) = mkKey n c_1 ∧ ∀ d < 12, ∀ (k : ℕ), k ≤ c_1 d ↔ k ≤ 15 ∧ (∀ m < t, m < n 1 * n 0 → OnLat n G … m) ∧ (t < n 1 * n 0 → OnLat n G (fun x y z => k ≤ cutAt n d (pt x y z)) t)
    split_ifs with z
    --> z : 256 * out n G 0 t + out n G 1 t = 0  ⊢ ∃ c_1, mkKey n c = mkKey n c_1 ∧ …
    · exact ⟨c, rfl, fun d l k => by simp at z; /-> d : ℕ;  l : d < 12;  k : ℕ;  z : out n G 0 t = 0 ∧ out n G 1 t = 0  ⊢ k ≤ c d ↔ k ≤ 15 ∧ (∀ m < t, m < n 1 * n 0 → OnLat n G (fun x y z => k ≤ cutAt n d (pt x y z)) m) ∧ (t < n 1 * n 0 → OnLat n G (fun x y z => k ≤ cutAt n d (pt x y z)) t) -/ simp only [r d l, OnLat, z, bit_zero, Nat.zero_ne_one, false_imp_iff, implies_true, and_true]⟩
    --> z : ¬256 * out n G 0 t + out n G 1 t = 0  ⊢ ∃ c_1, … = mkKey n c_1 ∧ …
    have ht : t < n 1 * n 0 := not_le.1 fun l => z <| by
      --> l : n 1 * n 0 ≤ t  ⊢ 256 * out n G 0 t + out n G 1 t = 0
      rw [← bundle_add.1, ← bundle_add.2]
      --> ⊢ 256 * bundle n G 0 (t + n 1) + bundle n G 1 (t + 1) = 0
      exact congrArg₂ (256 * · + ·) (P.sweep.W_zero _ (.inr (le_add_right l))) (P.sweep.S_zero _ (.inr (le_add_right l)))
    rw [Nat.mod_eq_of_lt ((Nat.div_lt_of_lt_mul ht).trans_le (P.le16 0)), Nat.mod_eq_of_lt ((t.mod_lt (P.pos 1)).trans_le (P.le16 1))]
    --> ⊢ ∃ c_1, sm_put (mkKey n c) (t / n 1) (t % n 1) e w F M = mkKey n c_1 ∧ …
    refine ⟨_, P.put_eq (fun d l => Nat.lt_succ_of_le ((r d l _).1 le_rfl).1) .., fun d l k => ?_⟩
    --> d : ℕ;  l : d < 12;  k : ℕ
    --> ⊢ k ≤ min (cuts (t / n 1) (t % n 1) (n 0 - 1 - t / n 1) (n 1 - 1 - t % n 1) e w (F - (7 - (n 2 - 1))) (M - (7 - (n 2 - 1))) d) (c d) ↔ …
    rw [le_min_iff, r d l, and_comm, and_assoc, imp_iff_right ht]
    --> ⊢ k ≤ 15 ∧ (∀ s < t, s < n 1 * n 0 → OnLat n G … s) ∧ k ≤ cuts (t / n 1) (t % n 1) (n 0 - 1 - t / n 1) (n 1 - 1 - t % n 1) e w (F - (7 - (n 2 - 1))) (M - (7 - (n 2 - 1))) d ↔ k ≤ 15 ∧ (∀ m < t, m < n 1 * n 0 → OnLat n G … m) ∧ OnLat n G (fun x y z => k ≤ cutAt n d (pt x y z)) t
    exact and_congr_right fun h => and_congr_right' (P.le_cuts A B z h d l)

#pace Small.Poly.hull_eq
theorem key_eq : app20 (sm_key (n 1) (n 0)) (P.sweep.hist (n 1 * n 0)) = keyIn n (verts G) := by
  have e {z} (l : z < n 2) : ∃ x y, pt x y z ∈ verts G := by
    obtain ⟨s, m, e⟩ := exists_coord P.mem l
    --> s : Problem.Site;  m : s ∈ verts G;  e : s 2 = ↑z
    obtain ⟨x, y, w, rfl⟩ := P.exists_pt m
    --> x y w : ℕ;  m : pt x y w ∈ verts G;  e : pt x y w 2 = ↑z
    exact ⟨x, y, Int.natCast_inj.1 e ▸ m⟩
  obtain ⟨_, _, a⟩ := e (P.pos 2); obtain ⟨_, _, b⟩ := e (Nat.sub_one_lt (P.pos 2).ne')
  --> w✝³ w✝² : ℕ;  a : pt w✝³ w✝² 0 ∈ verts G;  w✝¹ w✝ : ℕ;  b : pt w✝¹ w✝ (n 2 - 1) ∈ verts G
  obtain ⟨c, e, h⟩ := P.hull_eq (n 1 * n 0) 32 32 (by omega) (fun h => by have ⟨_, _⟩ := (P.lateral h a).1; /-> a : pt w✝⁴ w✝³ 0 ∈ verts G;  b : pt w✝² w✝¹ (n 2 - 1) ∈ verts G;  h : ∀ s < n 1 * n 0, OnLat n G (fun x x_1 z => 1 ≤ 0 + z) s;  h✝ : w✝ ≤ 0 ∧ 1 ≤ 0 + w✝  ⊢ 32 = 0 -/ omega)
    fun h => by have ⟨_, _⟩ := (P.lateral h b).2; /-> a : pt w✝⁴ w✝³ 0 ∈ verts G;  b : pt w✝² w✝¹ (n 2 - 1) ∈ verts G;  h : ∀ s < n 1 * n 0, OnLat n G (fun x x_1 z => 1 ≤ 0 + (n 2 - 1 - z)) s;  h✝ : w✝ < n 2 ∧ n 2 - 1 ≤ w✝ ∧ 1 ≤ 0 + (n 2 - 1 - w✝)  ⊢ 32 + n 2 = 8 -/ omega
  --> c : ℕ → ℕ;  e : app20 (sm_hull (n 1 * n 0) (n 1) (n 0) 32 32) (P.sweep.hist (n 1 * n 0)) = mkKey n c
  --> h : ∀ d < 12, ∀ (k : ℕ), k ≤ c d ↔ k ≤ 15 ∧ ∀ s < n 1 * n 0, s < n 1 * n 0 → OnLat n G (fun x y z => k ≤ cutAt n d (pt x y z)) s
  refine e.trans ?_
  --> ⊢ mkKey n c = keyIn n (verts G)
  rw [keyIn, mkKey_eq, mkKey_eq, add_right_inj]
  --> ⊢ ∑ d ∈ range 12, c d * 16 ^ d = ∑ d ∈ range 12, cutOf n (verts G) d * 16 ^ d
  refine sum_congr rfl fun d l => congrArg (· * _) (eq_of_forall_le_iff fun k => ?_)
  --> d : ℕ;  l : d ∈ range 12;  k : ℕ  ⊢ k ≤ c d ↔ k ≤ cutOf n (verts G) d
  rw [mem_range] at l
  --> l : d < 12
  rw [h d l, Flm.le_cutOf]
  --> ⊢ (k ≤ 15 ∧ ∀ s < n 1 * n 0, s < n 1 * n 0 → OnLat n G (fun x y z => k ≤ cutAt n d (pt x y z)) s) ↔ k ≤ 15 ∧ ∀ x ∈ verts G, k ≤ cutAt n d x
  refine and_congr_right' ⟨fun h s m => ?_, fun h _ _ _ => P.onLat (fun _ _ _ => h _) _⟩
  --> h : ∀ s < n 1 * n 0, s < n 1 * n 0 → OnLat n G (fun x y z => k ≤ cutAt n d (pt x y z)) s
  --> s : Problem.Site;  m : s ∈ verts G  ⊢ k ≤ cutAt n d s
  obtain ⟨x, y, z, rfl⟩ := P.exists_pt m
  --> x y z : ℕ;  m : pt x y z ∈ verts G  ⊢ k ≤ cutAt n d (pt x y z)
  obtain ⟨⟨u, hu, a⟩, v, -, hv, b⟩ := P.lateral (fun t l => h t l l) m
  --> u : ℕ;  hu : u ≤ z;  a : k ≤ cutAt n d (pt x y u);  v : ℕ;  hv : z ≤ v;  b : k ≤ cutAt n d (pt x y v)
  refine (le_min a b).trans ?_
  --> ⊢ min (cutAt n d (pt x y u)) (cutAt n d (pt x y v)) ≤ cutAt n d (pt x y z)
  have := Nat.sub_le_sub_left hv (n 2 - 1)
  --> this : n 2 - 1 - v ≤ n 2 - 1 - z
  clear * - hu this l
  simp only [cutAt_pt d l, min_le_iff]
  obtain _ | _ | _ | _ | _ | _ | _ | _ | d := d <;> simp only [List.getD_cons_succ, List.getD_cons_zero, Nat.add_le_add_iff_left, Nat.le_refl, hu, this, true_or, or_true]

#pace Small.Poly.key_eq
end Poly
end
end Small

end

section -- Small.Mirror



/-! Some mirror image of a polymer reaches the low walls first. -/
namespace Small
open Finset Base Bethe Numerics Problem
open Eff (pt)
open Flm (keyIn cutAt cov faceDist)
open scoped Pointwise
noncomputable section
variable (n : Fin 3 → ℕ) (f : ℕ) (G : Finset Bond) {a c k q w x y z : ℕ} {i j : Fin 3}

abbrev Flips (i : ℕ) : Prop := i = 1 ∧ f % 2 = 1 ∨ i = 2 ∧ 2 ≤ f
def flipIso : lat ≃g lat := (symIso 1 fun i => if Flips f i then -1 else 1).trans (shiftIso fun i => if Flips f i then n i - 1 else 0)
def flipBond (e : Bond) : Bond := (fun i => if Flips f i then n i - 1 - tip e i else e.1 i, e.2)
def mirror : Finset Bond := G.image (mapBond (flipIso n f))

def bondOf (q : ℕ) : Bond := (pt (q / 16 / n 1) (q / 16 % n 1) (q % 8), ⟨q / 8 % 2, by omega⟩)
def OnWall (k q : ℕ) : Prop := sm_wall (n 1) (n 2) k q = 1 ∧ bondOf n q ∈ G
def Before (w k l : ℕ) : Prop := ∀ q, OnWall n G l q → ∃ s, OnWall n G k s ∧ s / w ≤ q / w
def Upright (i : ℕ) : Prop := (0 < i → Before n G (16 * n 1) 0 1) ∧ (1 < i → Before n G 8 2 3)
def Untied : Prop := ¬(f % 2 = 1 ∧ Before n G (16 * n 1) 1 0 ∨ 2 ≤ f ∧ Before n G 8 3 2)
def flipWall (k : ℕ) : ℕ := if Flips f (k / 2 + 1) then k + 1 - k % 2 * 2 else k
variable {n f G}

theorem flipIso_apply (s i) : flipIso n f s i = if Flips f i then n i - 1 - s i else s i := by
  simp only [flipIso, RelIso.trans_apply, shiftIso_apply, Pi.add_apply, symIso_apply]; /-> ⊢ (if Flips f ↑i then ↑(n i) - 1 else 0) + ↑(if Flips f ↑i then -1 else 1) * s (1 i) = … -/ split_ifs <;> simp [sub_eq_add_neg]
#pace Small.flipIso_apply
theorem flipBond_invol : (flipBond n f).Involutive := fun e =>
  Prod.ext (funext fun i => by simp only [flipBond, tip_apply]; split_ifs <;> ring) rfl
#pace Small.flipBond_invol
theorem mirror_eq : mirror n f G = G.image (flipBond n f) := image_congr fun e _ => bond_ext <| by
  --> ⊢ (mapBond (flipIso n f) e).1 = (flipBond n f e).1 ∧ tip (mapBond (flipIso n f) e) = tip (flipBond n f e) ∨ (mapBond (flipIso n f) e).1 = tip (flipBond n f e) ∧ tip (mapBond (flipIso n f) e) = (flipBond n f e).1
  have : (flipBond n f e).1 = flipIso n f e.1 ∧ tip (flipBond n f e) = flipIso n f (tip e)
      ∨ (flipBond n f e).1 = flipIso n f (tip e) ∧ tip (flipBond n f e) = flipIso n f e.1 := by
    simp only [funext_iff, ← forall_and, flipIso_apply, flipBond, tip_apply]
    refine (em' (Flips f e.2)).imp ?_ ?_ <;> intro c i <;> by_cases h : i = e.2 <;> simp only [h, c, if_true, if_false, add_zero, true_and] <;> omega
  obtain a | a := mapBond_spec (flipIso n f) e <;> obtain b | b := this <;> simp only [a, b, and_self, true_or, or_true]
#pace Small.mirror_eq
theorem mem_mirror {e} : e ∈ mirror n f G ↔ flipBond n f e ∈ G := by simp only [mirror_eq, mem_image, flipBond_invol.eq_iff, exists_eq_right]
#pace Small.mem_mirror
@[simp] theorem mirror_mirror : mirror n f (mirror n f G) = G := by ext; /-> a✝ : Bond  ⊢ a✝ ∈ mirror n f (mirror n f G) ↔ a✝ ∈ G -/ rw [mem_mirror, mem_mirror, flipBond_invol]
#pace Small.mirror_mirror
theorem mirror_zero : mirror n 0 G = G := by ext; /-> a✝ : Bond  ⊢ a✝ ∈ mirror n 0 G ↔ a✝ ∈ G -/ simp [mem_mirror, flipBond, Flips]
#pace Small.mirror_zero
theorem mirror_two (l : f < 2) : mirror n 2 (mirror n f G) = mirror n (f + 2) G := by
  ext e; simp only [mem_mirror]
  --> e : Bond  ⊢ flipBond n f (flipBond n 2 e) ∈ G ↔ flipBond n (f + 2) e ∈ G
  refine (congrArg (· ∈ G) (Prod.ext (funext ?_) (by rfl))).to_iff
  --> ⊢ ∀ (x : Fin 3), (flipBond n f (flipBond n 2 e)).1 x = (flipBond n (f + 2) e).1 x
  simp [forall_fin3, flipBond, tip_apply, Flips, l.not_ge]
#pace Small.mirror_two
theorem cov_mirror (F : Flm.Cov.facts) : cov (verts (mirror n f G)) ↔ cov (verts G) := by
  have this (t ε B) : cov (image ((symIso 1 ε).trans (shiftIso t)) B) ↔ cov B := by
    rw [← Flm.cov_sym (B := B) F 1 ε, ← Flm.cov_shift (B := B.image (symIso 1 ε)) t, vadd_finset_def, image_image]; /-> ⊢ cov (image (⇑(RelIso.trans (symIso 1 ε) (shiftIso t))) B) ↔ cov (image ((fun x => t +ᵥ x) ∘ ⇑(symIso 1 ε)) B) -/ rfl
  rw [mirror, verts_iso, flipIso, this]

#pace Small.cov_mirror
theorem flip_lt (l : x < a) : sm_flip f k a x < a := by unfold sm_flip; /-> ⊢ (if k = 1 ∧ f % 2 = 1 ∨ k = 2 ∧ 2 ≤ f then a - 1 - x else x) < a -/ split_ifs <;> omega
#pace Small.flip_lt
theorem cast_flip (l : x < a) : (sm_flip f k a x : ℤ) = if Flips f k then (a - 1 - x : ℤ) else x := by unfold sm_flip; /-> ⊢ ↑(if k = 1 ∧ f % 2 = 1 ∨ k = 2 ∧ 2 ≤ f then a - 1 - x else x) = if Flips f k then ↑a - 1 - ↑x else ↑x -/ split_ifs <;> omega
#pace Small.cast_flip
theorem flipIso_pt (hy : y < n 1) (hz : z < n 2) : flipIso n f (pt x y z) = pt x (sm_flip f 1 (n 1) y) (sm_flip f 2 (n 2) z) := by
  simp [site_eq, flipIso_apply, pt, cast_flip, hy, hz]
#pace Small.flipIso_pt
theorem flipBond_pt (hy : y < n 1 - j.1 % 2) (hz : z < n 2 - j.1 / 2) :
    flipBond n f (pt x y z, j) = (pt x (sm_flip f 1 (n 1 - j.1 % 2) y) (sm_flip f 2 (n 2 - j.1 / 2) z), j) := by
  have e : ∀ j : Fin 3, (if 1 = j then 1 else 0 : ℤ) = (j.1 % 2 : ℕ) ∧ (if 2 = j then 1 else 0 : ℤ) = (j.1 / 2 : ℕ) := by decide +kernel
  have r (a b c : ℤ) : a - 1 - (b + c) = a - c - 1 - b := by ring
  simp only [flipBond, Prod.mk.injEq, site_eq, pt, cast_flip hy, cast_flip hz, tip_apply, e, r,
    Nat.cast_sub (Nat.lt_of_sub_pos hy.pos).le, Nat.cast_sub (Nat.lt_of_sub_pos hz.pos).le]
  exact ⟨⟨rfl, rfl, rfl⟩, trivial⟩
#pace Small.flipBond_pt
theorem flip_wall (i j) (l : x < a - j) (h : k = 2 * i ∧ x = 0 ∨ k = 2 * i + 1 ∧ x + j + 1 = a) : letI y := sm_flip f (i + 1) (a - j) x
    flipWall f k = 2 * i ∧ y = 0 ∨ flipWall f k = 2 * i + 1 ∧ y + j + 1 = a := by
  rw [flipWall, show k / 2 = i by omega, sm_flip]
  --> ⊢ (if Flips f (i + 1) then k + 1 - k % 2 * 2 else k) = 2 * i ∧ (if i + 1 = 1 ∧ f % 2 = 1 ∨ i + 1 = 2 ∧ 2 ≤ f then a - j - 1 - x else x) = 0 ∨ (if Flips f (i + 1) then k + 1 - k % 2 * 2 else k) = 2 * i + 1 ∧ (if i + 1 = 1 ∧ f % 2 = 1 ∨ i + 1 = 2 ∧ 2 ≤ f then a - j - 1 - x else x) + j + 1 = a
  by_cases c : Flips f (i + 1)
  --> c : Flips f (i + 1)
  · rw [if_pos c, if_pos c]; /-> ⊢ k + 1 - k % 2 * 2 = 2 * i ∧ a - j - 1 - x = 0 ∨ k + 1 - k % 2 * 2 = 2 * i + 1 ∧ a - j - 1 - x + j + 1 = a -/ refine h.symm.imp ?_ ?_ <;> clear h c <;> omega
  --> c : ¬Flips f (i + 1)
  · rwa [if_neg c, if_neg c]

#pace Small.flip_wall
theorem mate_spec : ∀ f < 4, ∀ c < 12, letI d := sm_mate (12 * f + c); letI t (a) := if Flips f (a / 2 - 6) then fl_q a else a
    d < 12 ∧ fl_p d = t (fl_p c) ∧ fl_q d = t (fl_q c) := by decide +kernel
#pace Small.mate_spec
theorem cutAt_flip (hf : f < 4) (hc : c < 12) (hy : y < n 1) (hz : z < n 2) :
    cutAt n c (flipIso n f (pt x y z)) = cutAt n (sm_mate (12 * f + c)) (pt x y z) := by
  have e {a} (_ : 12 ≤ a) (_ : a < 18) : faceDist n a (flipIso n f (pt x y z)) = faceDist n (if Flips f (a / 2 - 6) then fl_q a else a) (pt x y z) := by
    rw [flipIso_pt hy hz, apply_ite (faceDist n · _)]
    --> ⊢ faceDist n a (pt x (sm_flip f 1 (n 1) y) (sm_flip f 2 (n 2) z)) = if Flips f (a / 2 - 6) then faceDist n (fl_q a) (pt x y z) else faceDist n a (pt x y z)
    interval_cases a <;> simp only [faceDist, pt, Flips, sm_flip, fl_q, apply_ite (n 1 - 1 - ·), apply_ite (n 2 - 1 - ·),
      Nat.sub_sub_self, Nat.le_sub_one_of_lt, hy, hz, seval, Matrix.cons_val, Int.toNat_natCast, true_and, false_and, or_false, false_or]
  obtain ⟨p, p', q, q'⟩ := Flm.pq_mem c (by omega)
  --> p : 12 ≤ fl_p c;  p' : fl_p c < 18;  q : 12 ≤ fl_q c;  q' : fl_q c < 18
  simp only [cutAt, mate_spec f hf c hc, e p p', e q q']

#pace Small.cutAt_flip
theorem before_of_not (h : ¬Before n G w k c) : Before n G w c k := by
  simp only [Before, not_forall, not_exists, not_and, not_le] at h
  --> h : ∃ x, ∃ (_ : OnWall n G c x), ∀ (x_1 : ℕ), OnWall n G k x_1 → x / w < x_1 / w
  exact fun s a => h.imp fun _ ⟨b, c⟩ => ⟨b, (c s a).le⟩

#pace Small.before_of_not
namespace Poly
variable (P : Poly n G)
include P

protected theorem mirror (f) : Poly n (mirror n f G) := by
  have p := P.isPoly.iso (flipIso n f)
  --> p : Bethe.IsPoly (image (mapBond (flipIso n f)) G)
  have b : verts (mirror n f G) ⊆ brick n := verts_iso .. ▸ image_subset_iff.2 fun s m => mem_brick.2 fun i => by
    --> s : Site;  m : s ∈ verts G;  i : Fin 3  ⊢ 0 ≤ (flipIso n f) s i ∧ (flipIso n f) s i < ↑(n i)
    have := coord_mem P.mem m i; rw [flipIso_apply]; /-> this : 0 ≤ s i ∧ s i < ↑(n i)  ⊢ (0 ≤ if Flips f ↑i then ↑(n i) - 1 - s i else s i) ∧ (if Flips f ↑i then ↑(n i) - 1 - s i else s i) < ↑(n i) -/ split_ifs <;> omega
  refine ⟨P.toBox, mem_polys.2 ⟨subset_bonds.2 b, p, fun i => ?_⟩⟩
  --> i : Fin 3  ⊢ span (verts (mirror n f G)) i + 1 = n i
  have e {d} (l : d < n i) : lo (verts (mirror n f G)) i ≤ d ∧ d ≤ hi (verts (mirror n f G)) i := by
    obtain ⟨s, m, e⟩ := exists_coord P.mem (@flip_lt f _ i _ l)
    --> s : Site;  m : s ∈ verts G;  e : s i = ↑(sm_flip f (↑i) (n i) d)
    replace m : flipIso n f s ∈ verts (mirror n f G) := verts_iso .. ▸ mem_image_of_mem _ m
    rw [← show flipIso n f s i = d by rw [flipIso_apply, e, cast_flip l]; /-> ⊢ (if Flips f ↑i then ↑(n i) - 1 - if Flips f ↑i then ↑(n i) - 1 - ↑d else ↑d else if Flips f ↑i then ↑(n i) - 1 - ↑d else ↑d) = ↑d -/ split_ifs <;> ring]
    --> ⊢ lo (verts (mirror n f G)) i ≤ (flipIso n f) s i ∧ (flipIso n f) s i ≤ hi (verts (mirror n f G)) i
    exact ⟨lo_le m i, le_hi m i⟩
  have ne : (verts (mirror n f G)).Nonempty := p.verts_nonempty
  have := (shift_subset_brick (t := 0) ne).1 ((zero_vadd Site _).trans_subset b) i
  --> this : -lo (verts (mirror n f G)) i ≤ 0 i ∧ 0 i < ↑(n i) - hi (verts (mirror n f G)) i
  have a := P.pos i
  --> a : 0 < n i
  rw [Pi.zero_apply] at this; have := e a; have := e (Nat.sub_one_lt a.ne'); have := cast_span ne i; /-> this✝² : -lo (verts (mirror n f G)) i ≤ 0 ∧ 0 < ↑(n i) - hi (verts (mirror n f G)) i;  this✝¹ : lo (verts (mirror n f G)) i ≤ ↑0 ∧ ↑0 ≤ hi (verts (mirror n f G)) i;  this✝ : lo (verts (mirror n f G)) i ≤ ↑(n i - 1) ∧ ↑(n i - 1) ≤ hi (verts (mirror n f G)) i;  this : ↑(span (verts (mirror n f G)) i) = hi (verts (mirror n f G)) i - lo (verts (mirror n f G)) i -/ omega

theorem turn_eq (hf : f < 4) : sm_turn f (keyIn n (verts G)) = keyIn n (verts (mirror n f G)) := by
  rw [sm_turn, keyIn, P.key_div (Flm.cutOf_lt _ _)]
  --> ⊢ 281474976710656 * num n + ∑ c ∈ range 12, fl_kd (Flm.mkKey n (Flm.cutOf n (verts G))) (sm_mate (12 * f + c)) * fl_unit c = keyIn n (verts (mirror n f G))
  refine (congrArg _ (sum_congr rfl fun c l => congrArg₂ _ ?_ (congrArg _ (if_pos (mem_range.1 l))))).trans mkKey_eq.symm
  --> c : ℕ;  l : c ∈ range 12
  --> ⊢ fl_kd (Flm.mkKey n (Flm.cutOf n (verts G))) (sm_mate (12 * f + c)) = Flm.cutOf n (verts (mirror n f G)) c
  rw [mem_range] at l
  --> l : c < 12
  have m := (mate_spec f hf c l).1
  --> m : sm_mate (12 * f + c) < 12
  rw [Flm.kd_mkKey P.le16 (Flm.cutOf_lt _ _) (m.trans (by decide)), if_pos m, Flm.keyDigit, if_pos m, mirror, verts_iso,
    Flm.cutOf, Flm.cutOf, fold_image_idem]
  --> ⊢ fold min 15 (cutAt n (sm_mate (12 * f + c))) (verts G) = fold min 15 (cutAt n c ∘ ⇑(flipIso n f)) (verts G)
  refine fold_congr fun s m => ?_
  --> s : Site;  m : s ∈ verts G  ⊢ cutAt n (sm_mate (12 * f + c)) s = (cutAt n c ∘ ⇑(flipIso n f)) s
  obtain ⟨x, y, z, rfl⟩ := P.exists_pt m
  --> x y z : ℕ;  m : pt x y z ∈ verts G
  --> ⊢ cutAt n (sm_mate (12 * f + c)) (pt x y z) = (cutAt n c ∘ ⇑(flipIso n f)) (pt x y z)
  exact (cutAt_flip hf l (P.pt_lt m).2.1 (P.pt_lt m).2.2.1).symm

#pace Small.Poly.turn_eq
theorem bond_lt (m : (pt x y z, j) ∈ G) : z < n 2 - j.1 / 2 ∧ y < n 1 - j.1 % 2 := by
  have a := (coord_mem P.mem (ends_mem m).2 1).2; have b := (coord_mem P.mem (ends_mem m).2 2).2
  --> a : tip (pt x y z, j) 1 < ↑(n 1);  b : tip (pt x y z, j) 2 < ↑(n 2)
  clear m; fin_cases j <;> simp [tip_apply, pt] at a b ⊢ <;> omega

#pace Small.Poly.bond_lt
theorem onWall (f) (l : k < 4) (h : OnWall n G k q) :
    ∃ s, OnWall n (mirror n f G) (flipWall f k) s ∧ s / (16 * n 1) = q / (16 * n 1) ∧ (f = 2 → s / 8 = q / 8) := by
  obtain ⟨h, m⟩ := h
  --> h : sm_wall (n 1) (n 2) k q = 1;  m : bondOf n q ∈ G
  obtain ⟨hz, hy⟩ := P.bond_lt m
  --> hz : q % 8 < n 2 - ↑⟨q / 8 % 2, ⋯⟩ / 2;  hy : q / 16 % n 1 < n 1 - ↑⟨q / 8 % 2, ⋯⟩ % 2
  rw [← @mirror_mirror n f G, mem_mirror, bondOf, flipBond_pt hy hz] at m
  --> m : (pt (q / 16 / n 1) (sm_flip f 1 (n 1 - ↑⟨q / 8 % 2, ⋯⟩ % 2) (q / 16 % n 1)) (sm_flip f 2 (n 2 - ↑⟨q / 8 % 2, ⋯⟩ / 2) (q % 8)), ⟨q / 8 % 2, ⋯⟩) ∈ mirror n f G
  simp only [Nat.mod_mod, Nat.mod_div_self, Nat.sub_zero] at m hy hz
  --> m : (pt (q / 16 / n 1) (sm_flip f 1 (n 1 - q / 8 % 2) (q / 16 % n 1)) (sm_flip f 2 (n 2) (q % 8)), ⟨q / 8 % 2, ⋯⟩) ∈ mirror n f G
  --> hy : q / 16 % n 1 < n 1 - q / 8 % 2;  hz : q % 8 < n 2
  have e (x : ℕ) : x / 16 = x / 8 / 2 := (x.div_div_eq_div_mul 8 2).symm
  replace e (t) {z} (l : z < 8) : ∃ s, s / 16 = t ∧ s / 8 % 2 = q / 8 % 2 ∧ s % 8 = z ∧ (t = q / 16 → s / 8 = q / 8) :=
    ⟨(t * 2 + q / 8 % 2) * 8 + z, by simp +contextual only [e, div_mod_eq l, div_mod_eq (Nat.mod_lt _ two_pos), Nat.div_add_mod', implies_true, and_self]⟩
  obtain ⟨s, a, b, c, d⟩ := e (q / 16 / n 1 * n 1 + sm_flip f 1 (n 1 - q / 8 % 2) (q / 16 % n 1)) ((@flip_lt f _ 2 _ hz).trans_le P.fits.2.2)
  --> s : ℕ;  a : s / 16 = q / 16 / n 1 * n 1 + sm_flip f 1 (n 1 - q / 8 % 2) (q / 16 % n 1)
  --> b : s / 8 % 2 = q / 8 % 2;  c : s % 8 = sm_flip f 2 (n 2) (q % 8)
  --> d : q / 16 / n 1 * n 1 + sm_flip f 1 (n 1 - q / 8 % 2) (q / 16 % n 1) = q / 16 → s / 8 = q / 8
  use s
  --> ⊢ OnWall n (mirror n f G) (flipWall f k) s ∧ s / (16 * n 1) = q / (16 * n 1) ∧ (f = 2 → s / 8 = q / 8)
  simp only [OnWall, bondOf, sm_wall, ite_one, ← Nat.div_div_eq_div_mul, a, b, c, div_mod_eq ((flip_lt hy).trans_le (Nat.sub_le ..)), true_and] at h ⊢
  --> h : k = 0 ∧ q / 16 % n 1 = 0 ∨ k = 1 ∧ q / 16 % n 1 + q / 8 % 2 + 1 = n 1 ∨ k = 2 ∧ q % 8 = 0 ∨ k = 3 ∧ q % 8 + 1 = n 2
  --> ⊢ (long)
  refine ⟨⟨?_, m⟩, fun e => d (by simp [e, sm_flip, Nat.div_add_mod'])⟩
  --> ⊢ flipWall f k = 0 ∧ sm_flip f 1 (n 1 - q / 8 % 2) (q / 16 % n 1) = 0 ∨ flipWall f k = 1 ∧ sm_flip f 1 (n 1 - q / 8 % 2) (q / 16 % n 1) + q / 8 % 2 + 1 = n 1 ∨ flipWall f k = 2 ∧ sm_flip f 2 (n 2) (q % 8) = 0 ∨ flipWall f k = 3 ∧ sm_flip f 2 (n 2) (q % 8) + 1 = n 2
  exact or_assoc.1 ((or_assoc.2 h).imp (flip_wall 0 _ hy) (flip_wall 1 0 hz))

#pace Small.Poly.onWall
theorem before (h : Before n (mirror n f G) w (flipWall f k) (flipWall f c)) (hw : w = 16 * n 1 ∨ w = 8 ∧ f = 2 := by simp)
    (l : c < 4 ∧ flipWall f k < 4 ∧ flipWall f (flipWall f k) = k := by decide) : Before n G w k c := fun q o => by
  --> ⊢ ∃ s, OnWall n G k s ∧ s / w ≤ q / w
  obtain ⟨r, o, a, b⟩ := P.onWall f l.1 o
  --> r : ℕ;  o : OnWall n (mirror n f G) (flipWall f c) r;  a : r / (16 * n 1) = q / (16 * n 1)
  --> b : f = 2 → r / 8 = q / 8
  obtain ⟨s, o, le⟩ := h r o
  --> s : ℕ;  o : OnWall n (mirror n f G) (flipWall f k) s;  le : s / w ≤ r / w
  obtain ⟨t, o, c, d⟩ := (P.mirror f).onWall f l.2.1 o
  --> h : Before n (mirror n f G) w (flipWall f k) (flipWall f c✝)
  --> l : c✝ < 4 ∧ flipWall f k < 4 ∧ flipWall f (flipWall f k) = k;  o✝² : OnWall n G c✝ q
  --> o✝¹ : OnWall n (mirror n f G) (flipWall f c✝) r;  t : ℕ
  --> o : OnWall n (mirror n f (mirror n f G)) (flipWall f (flipWall f k)) t
  --> c : t / (16 * n 1) = s / (16 * n 1);  d : f = 2 → t / 8 = s / 8
  rw [l.2.2, mirror_mirror] at o
  --> o : OnWall n G k t
  refine ⟨t, o, ?_⟩
  --> ⊢ t / w ≤ q / w
  obtain rfl | ⟨rfl, e⟩ := hw; /-> h : Before n (mirror n f G) (16 * n 1) (flipWall f k) (flipWall f c✝);  le : s / (16 * n 1) ≤ r / (16 * n 1)  ⊢ t / (16 * n 1) ≤ q / (16 * n 1) -/ exacts [by rwa [← a, c], by rwa [← b e, d e]]

#pace Small.Poly.before
theorem exists_upright (l : k ≤ 2) : ∃ f < 2 ^ k, Upright n (mirror n f G) k ∧ Untied n f (mirror n f G) := by
  obtain ⟨f, hf, a, b⟩ : ∃ f < 2, Before n (mirror n f G) (16 * n 1) 0 1 ∧ ¬(f % 2 = 1 ∧ Before n (mirror n f G) (16 * n 1) 1 0) := by
    by_cases h : Before n (mirror n 1 G) (16 * n 1) 1 0
    --> h : Before n (mirror n 1 G) (16 * n 1) 1 0
    exacts [⟨0, two_pos, mirror_zero ▸ P.before (k := 0) (c := 1) h, by simp⟩, ⟨1, one_lt_two, before_of_not h, (h ·.2)⟩]
  interval_cases k
  --> l : 0 ≤ 2  ⊢ ∃ f < 2 ^ 0, Upright n (mirror n f G) 0 ∧ Untied n f (mirror n f G)
  · simp [Upright, Untied]
  --> l : 1 ≤ 2  ⊢ ∃ f < 2 ^ 1, Upright n (mirror n f G) 1 ∧ Untied n f (mirror n f G)
  · exact ⟨f, hf, ⟨fun _ => a, by simp⟩, not_or_intro b (hf.not_ge ·.1)⟩
  --> l : 2 ≤ 2  ⊢ ∃ f < 2 ^ 2, Upright n (mirror n f G) 2 ∧ Untied n f (mirror n f G)
  by_cases h : Before n (mirror n 2 (mirror n f G)) 8 3 2
  --> h : Before n (mirror n 2 (mirror n f G)) 8 3 2
  · exact ⟨f, by omega, ⟨fun _ => a, fun _ => (P.mirror f).before (k := 2) (c := 3) h⟩, not_or_intro b (hf.not_ge ·.1)⟩
  --> h : ¬Before n (mirror n 2 (mirror n f G)) 8 3 2
  refine ⟨f + 2, by omega, mirror_two hf ▸ ⟨⟨fun _ => ((P.mirror f).mirror 2).before (f := 2) (by rwa [mirror_mirror]), fun _ => before_of_not h⟩,
    not_or_intro (fun c => b ⟨by omega, (P.mirror f).before (k := 1) (c := 0) c.2⟩) (h ·.2)⟩⟩

#pace Small.Poly.exists_upright
theorem bit_X : sm_bit (P.sweep.X (q / 8)) (q % 8) = 1 ↔ bondOf n q ∈ G := by
  rw [bondOf, ← P.bit_out]
  --> ⊢ sm_bit (P.sweep.X (q / 8)) (q % 8) = 1 ↔ sm_bit (out n G ⟨q / 8 % 2, ⋯⟩ (q / 16)) (q % 8) = 1
  obtain e | e := (q / 8).mod_two_eq_zero_or_one <;> simp [Sweep.X, e, bundle_add, Nat.div_div_eq_div_mul]
#pace Small.Poly.bit_X
theorem bondOf_lt (m : bondOf n q ∈ G) : q < 16 * (n 1 * n 0) ∧ q % 8 < n 2 := by
  obtain ⟨-, -, a, -, b⟩ := P.pt_lt (ends_mem m).1
  --> a : q % 8 < n 2;  b : q / 16 / n 1 * n 1 + q / 16 % n 1 < n 1 * n 0
  rw [Nat.div_add_mod'] at b; /-> b : q / 16 < n 1 * n 0 -/ omega

#pace Small.Poly.bondOf_lt
theorem before_of_tie (p : 0 < w) (h : app20 (sm_tie (n 1) (n 2) (n 1 * n 0) k w) (P.sweep.hist (n 1 * n 0)) = 1) :
    Before n G w (2 * k + 1) (2 * k) := fun q o => by
  --> ⊢ ∃ s, OnWall n G (2 * k + 1) s ∧ s / w ≤ q / w
  have e (q) : q < 16 * (n 1 * n 0) ∧ sm_bit (hget (P.sweep.hist (n 1 * n 0)) (n 1 * n 0 - 1 - q / 16) / 256 ^ (1 - q / 8 % 2) % 256) (q % 8) = 1
      ↔ bondOf n q ∈ G := .trans (and_congr_right fun l => by
    --> o : OnWall n G (2 * k) q✝;  l : q < 16 * (n 1 * n 0)
    --> ⊢ sm_bit (hget (P.sweep.hist (n 1 * n 0)) (n 1 * n 0 - 1 - q / 16) / 256 ^ (1 - q / 8 % 2) % 256) (q % 8) = 1 ↔ bondOf n q ∈ G
    rw [← P.bit_X, ← P.sweep.hget_X (by dsimp only; omega), q.div_div_eq_div_mul]) (and_iff_right_of_imp (P.bondOf_lt · |>.1))
  simp only [hget, app20] at e
  simp only [app20, sm_tie, prod_eq_one_iff, mem_range, ite_one, e] at h
  --> h : ∀ i < 16 * (n 1 * n 0), (if sm_wall (n 1) (n 2) (2 * k) i = 1 ∧ bondOf n i ∈ G then 1 else 0) = 0 ∨ 0 < ∑ x ∈ range ((i / w + 1) * w), if sm_wall (n 1) (n 2) (2 * k + 1) x = 1 ∧ bondOf n x ∈ G then 1 else 0
  obtain ⟨s, m, z⟩ := exists_ne_zero_of_sum_ne_zero ((h q (P.bondOf_lt o.2).1).resolve_left (ne_zero_of_eq_one (if_pos o))).ne'
  --> s : ℕ;  m : s ∈ range ((q / w + 1) * w)
  --> z : (if sm_wall (n 1) (n 2) (2 * k + 1) s = 1 ∧ bondOf n s ∈ G then 1 else 0) ≠ 0
  exact ⟨s, (ite_ne_right_iff.1 z).1, Nat.le_of_lt_succ ((Nat.div_lt_iff_lt_mul p).2 (mem_range.1 m))⟩

#pace Small.Poly.before_of_tie
end Poly
end
end Small

end

section -- Small.Find



/-! What `sm_step` does, whatever the tables hold. -/
namespace Small
open Finset Numerics
noncomputable section

def Finds (f w : ℕ → ℕ) (m : ℕ) : Prop := m < 256 ∧
  (∀ j < m, ∀ u < w j, f (∑ i ∈ range j, w i + u) = 512 * u + j) ∧ ∀ y, ∑ i ∈ range m, w i ≤ y → m ≤ f y % 512

variable {f w : ℕ → ℕ} {m y j v n s t x : ℕ} {g : ℕ → ℕ → ℕ} {out : ℕ → ℕ → ℕ → ℕ}

theorem exists_item (h : y < ∑ i ∈ range m, w i) : ∃ j < m, ∃ u < w j, y = ∑ i ∈ range j, w i + u := by
  induction m with
  --> h : y < ∑ i ∈ range 0, w i  ⊢ ∃ j < 0, ∃ u < w j, y = ∑ i ∈ range j, w i + u
  | zero => simp at h
  | succ m ih =>
    --> ih : y < ∑ i ∈ range m, w i → ∃ j < m, ∃ u < w j, y = ∑ i ∈ range j, w i + u
    --> h : y < ∑ i ∈ range (m + 1), w i  ⊢ ∃ j < m + 1, ∃ u < w j, y = ∑ i ∈ range j, w i + u
    rw [sum_range_succ] at h
    --> h : y < ∑ x ∈ range m, w x + w m
    obtain l | l := lt_or_ge y (∑ i ∈ range m, w i)
    --> l : y < ∑ i ∈ range m, w i
    exacts [(ih l).imp fun _ a => ⟨by omega, a.2⟩, ⟨m, by omega, y - ∑ i ∈ range m, w i, by omega⟩]

#pace Small.exists_item
theorem finds_of (f : ℕ → ℕ → ℕ) (hm : m < 256) (h : ∀ i y, f i y =
    let a := w i; let b := a + w (i + 1); let c := b + w (i + 2); let d := c + w (i + 3)
    if y < a then 512 * y + i else if y < b then 512 * (y - a) + (i + 1) else if y < c then 512 * (y - b) + (i + 2)
    else if y < d then 512 * (y - c) + (i + 3) else if i + 4 < m then f (i + 4) (y - d) else 511) : Finds (f 0) w m := by
  have a (i y) : f i (w i + w (i + 1) + w (i + 2) + w (i + 3) + y) = if i + 4 < m then f (i + 4) y else 511 := by
    rw [h]; dsimp only; rw [if_neg, if_neg, if_neg, if_neg, Nat.add_sub_cancel_left] <;> omega
  have e (q y) : ∑ i ∈ range (4 * (q + 1)), w i + y
      = ∑ i ∈ range (4 * q), w i + (w (4 * q) + w (4 * q + 1) + w (4 * q + 2) + w (4 * q + 3) + y) := by
    simp only [mul_add, sum_range_succ]; /-> ⊢ ∑ x ∈ range (4 * q), w x + w (4 * q) + w (4 * q + 1) + w (4 * q + 2) + w (4 * q + 3) + y = ∑ x ∈ range (4 * q), w x + … -/ ring
  have b (q) (l : 4 * q ≤ m - 1) (y) : f 0 (∑ i ∈ range (4 * q), w i + y) = f (4 * q) y := by
    induction q generalizing y with
    --> l : 4 * 0 ≤ m - 1  ⊢ f 0 (∑ i ∈ range (4 * 0), w i + y) = f (4 * 0) y
    | zero => simp
    --> ih : 4 * q ≤ m - 1 → ∀ (y : ℕ), f 0 (∑ i ∈ range (4 * q), w i + y) = f (4 * q) y
    --> l : 4 * (q + 1) ≤ m - 1  ⊢ f 0 (∑ i ∈ range (4 * (q + 1)), w i + y) = f (4 * (q + 1)) y
    | succ q ih => rw [e, ih (by omega), a, if_pos (by omega)]; /-> ⊢ f (4 * q + 4) y = f (4 * (q + 1)) y -/ rfl
  have c (j) (l : j < 4 * ((m - 1) / 4 + 1)) (u) (hu : u < w j) : f 0 (∑ i ∈ range j, w i + u) = 512 * u + j := by
    obtain ⟨q, r, hr, rfl⟩ : ∃ q, ∃ r < 4, j = 4 * q + r := ⟨j / 4, j % 4, by omega⟩
    --> ⊢ f 0 (∑ i ∈ range (4 * q + r), w i + u) = 512 * u + (4 * q + r)
    rw [sum_range_add, add_assoc, b q (by omega), h]; clear * - hr hu
    interval_cases r <;> simp only [sum_range_succ, sum_range_zero, Nat.zero_add, Nat.add_zero, Nat.add_assoc, Nat.add_lt_add_iff_left,
      Nat.add_sub_add_left, Nat.add_sub_cancel_left, fun a b => (Nat.le_add_right a b).not_gt, if_false] <;> exact if_pos hu
  refine ⟨hm, fun j l => c j (by omega), fun y h => ?_⟩
  --> y : ℕ;  h : ∑ i ∈ range m, w i ≤ y  ⊢ m ≤ f 0 y % 512
  obtain l | l := lt_or_ge y (∑ i ∈ range (4 * ((m - 1) / 4 + 1)), w i)
  --> l : y < ∑ i ∈ range (4 * ((m - 1) / 4 + 1)), w i
  · obtain ⟨j, hj, u, hu, rfl⟩ := exists_item l
    --> j : ℕ;  hj : j < 4 * ((m - 1) / 4 + 1);  u : ℕ;  hu : u < w j
    --> h : ∑ i ∈ range m, w i ≤ ∑ i ∈ range j, w i + u
    --> l : ∑ i ∈ range j, w i + u < ∑ i ∈ range (4 * ((m - 1) / 4 + 1)), w i
    --> ⊢ m ≤ f 0 (∑ i ∈ range j, w i + u) % 512
    rw [c j hj u hu, Nat.mul_add_mod, Nat.mod_eq_of_lt (by omega)]
    --> ⊢ m ≤ j
    exact not_lt.1 fun l => by have := sum_le_sum_of_subset (f := w) (range_mono (Nat.add_one_le_of_lt l)); rw [sum_range_succ] at this; /-> l : j < m;  this : ∑ x ∈ range j, w x + w j ≤ ∑ x ∈ range m, w x  ⊢ False -/ omega
  --> l : ∑ i ∈ range (4 * ((m - 1) / 4 + 1)), w i ≤ y
  · rw [← Nat.add_sub_cancel' l, e, b _ (by omega), a, if_neg] <;> omega

#pace Small.finds_of
theorem Finds.sum_le (h : Finds f w m) (e : f y = 511) : ∑ i ∈ range m, w i ≤ y := by
  obtain ⟨_, a, -⟩ := h
  --> left✝ : m < 256;  a : ∀ j < m, ∀ u < w j, f (∑ i ∈ range j, w i + u) = 512 * u + j
  by_contra! c
  --> c : y < ∑ i ∈ range m, w i  ⊢ False
  obtain ⟨j, _, u, hu, rfl⟩ := exists_item c
  --> j : ℕ;  left✝ : j < m;  u : ℕ;  hu : u < w j;  e : f (∑ i ∈ range j, w i + u) = 511
  --> c : ∑ i ∈ range j, w i + u < ∑ i ∈ range m, w i
  have := a j (by omega) u hu; /-> this : f (∑ i ∈ range j, w i + u) = 512 * u + j -/ omega

#pace Small.Finds.sum_le
def level (f w : ℕ → ℕ) (n v : ℕ) (out : ℕ → ℕ → ℕ → ℕ) (m y : ℕ) : ℕ :=
  let i := f (y / v); let z := i / 512 * v + y % v
  if n ≤ i % 512 then 18446744073709551615 * (m % 2) else if m = 1 then min (w (i % 512) * v - z) (out (i % 512) m z) else out (i % 512) m z

/-- From `y` on, `g 1 y` positions are all unused, or all lead to one child, `g 2 y` of them to each of its positions. -/
def Runs (g : ℕ → ℕ → ℕ) : Prop := ∀ y, (∀ u < g 1 y, g 0 (y + u) = 0) ∨
  ∃ s < 16777216, ∃ o, 0 < g 2 y ∧ ∀ u < g 1 y, g 0 (y + u) = s + 16777216 * ((o + u) / g 2 y)

/-- Among the first `n` positions, `t` lead to each of the `x` positions of the child `s`. -/
def Leads (g : ℕ → ℕ → ℕ) (n s t x : ℕ) : Prop := ∃ c, c + t * x ≤ n ∧ ∀ u < t * x, g 0 (c + u) = s + 16777216 * (u / t)

theorem Leads.mono (h : Leads g n s t x) (l : n ≤ m) : Leads g m s t x := h.imp fun _ a => ⟨a.1.trans l, a.2⟩

#pace Small.Leads.mono
theorem level_eq {P z} (hj : j < n) (hn : n < 256) (h : ∀ u < w j, f (P + u) = 512 * u + j) (hz : z < w j * v) :
    level f w n v out m (P * v + z) = if m = 1 then min (w j * v - z) (out j m z) else out j m z := by
  have p : 0 < v := Nat.pos_of_lt_mul_left hz
  have e (u) : (512 * u + j) / 512 = u ∧ (512 * u + j) % 512 = j := by omega
  simp only [level, mul_comm P, Nat.mul_add_div p, h _ ((Nat.div_lt_iff_lt_mul p).2 hz), e, hj.not_ge, if_false]
  --> ⊢ (if m = 1 then min (w j * v - (z / v * v + (v * P + z) % v)) (out j m (z / v * v + (v * P + z) % v)) else out j m (z / v * v + (v * P + z) % v)) = …
  rw [Nat.mul_add_mod, Nat.div_add_mod']

#pace Small.level_eq
theorem Finds.leads (h : Finds f w m) (hj : j < m) (o : Leads (out j) (w j * v) s t x) :
    Leads (level f w m v out) ((∑ i ∈ range m, w i) * v) s t x := by
  obtain ⟨hm, a, -⟩ := h
  --> hm : m < 256;  a : ∀ j < m, ∀ u < w j, f (∑ i ∈ range j, w i + u) = 512 * u + j
  obtain ⟨c, hc, e⟩ := o
  --> c : ℕ;  hc : c + t * x ≤ w j * v;  e : ∀ u < t * x, out j 0 (c + u) = s + 16777216 * (u / t)
  refine ⟨(∑ i ∈ range j, w i) * v + c, ?_, fun u hu => ?_⟩
  --> ⊢ (∑ i ∈ range j, w i) * v + c + t * x ≤ (∑ i ∈ range m, w i) * v
  · grw [add_assoc, hc, ← add_mul, ← sum_range_succ]; gcongr; /-> ⊢ j + 1 ≤ m -/ omega
  --> u : ℕ;  hu : u < t * x
  --> ⊢ level f w m v out 0 ((∑ i ∈ range j, w i) * v + c + u) = s + 16777216 * (u / t)
  · rw [add_assoc, level_eq hj hm (a j hj) (by omega)]; /-> ⊢ (if 0 = 1 then min (w j * v - (c + u)) (out j 0 (c + u)) else out j 0 (c + u)) = s + 16777216 * (u / t) -/ exact e u hu

#pace Small.Finds.leads
theorem Finds.runs (h : Finds f w m) (o : ∀ j, Runs (out j)) : Runs (level f w m v out) := fun y => by
  --> ⊢ (∀ u < level f w m v out 1 y, level f w m v out 0 (y + u) = 0) ∨ ∃ s < 16777216, ∃ o, 0 < level f w m v out 2 y ∧ ∀ u < level f w m v out 1 y, level f w m v out 0 (y + u) = s + 16777216 * ((o + u) / level f w m v out 2 y)
  obtain ⟨hm, a, b⟩ := h
  --> hm : m < 256;  a : ∀ j < m, ∀ u < w j, f (∑ i ∈ range j, w i + u) = 512 * u + j
  --> b : ∀ (y : ℕ), ∑ i ∈ range m, w i ≤ y → m ≤ f y % 512
  obtain l | l := le_or_gt (∑ i ∈ range m, w i) (y / v)
  --> l : ∑ i ∈ range m, w i ≤ y / v
  · exact .inl fun u _ => if_pos (b _ (l.trans (by gcongr; /-> u : ℕ;  x✝ : u < level f w m v out 1 y  ⊢ y ≤ y + u -/ omega)))
  --> l : y / v < ∑ i ∈ range m, w i
  obtain ⟨j, hj, u, hu, e⟩ := exists_item l
  --> j : ℕ;  hj : j < m;  u : ℕ;  hu : u < w j;  e : y / v = ∑ i ∈ range j, w i + u
  obtain rfl | p := v.eq_zero_or_pos
  --> l : y / 0 < ∑ i ∈ range m, w i;  e : y / 0 = ∑ i ∈ range j, w i + u
  --> ⊢ (∀ u < level f w m 0 out 1 y, level f w m 0 out 0 (y + u) = 0) ∨ ∃ s < 16777216, ∃ o, 0 < level f w m 0 out 2 y ∧ ∀ u < level f w m 0 out 1 y, level f w m 0 out 0 (y + u) = s + 16777216 * ((o + u) / level f w m 0 out 2 y)
  · left; /-> ⊢ ∀ u < level f w m 0 out 1 y, level f w m 0 out 0 (y + u) = 0 -/ simp [level, -Nat.div_zero, e, a j hj u hu, show j % 512 = j by omega, hj.not_ge]
  --> p : v > 0
  obtain ⟨z, hz, rfl⟩ : ∃ z < w j * v, y = (∑ i ∈ range j, w i) * v + z :=
    ⟨u * v + y % v, Nat.add_lt_of_lt_sub' (by grw [← Nat.sub_mul, ← Nat.le_mul_of_pos_left _ (Nat.sub_pos_of_lt hu)]; /-> ⊢ y % v < v -/ exact y.mod_lt p),
      by rw [← add_assoc, ← add_mul, ← e, Nat.div_add_mod']⟩
  --> ⊢ (∀ u < level f w m v out 1 ((∑ i ∈ range j, w i) * v + z), level f w m v out 0 ((∑ i ∈ range j, w i) * v + z + u) = 0) ∨ ∃ s < 16777216, ∃ o, 0 < level f w m v out 2 ((∑ i ∈ range j, w i) * v + z) ∧ ∀ u < level f w m v out 1 ((∑ i ∈ range j, w i) * v + z), level f w m v out 0 ((∑ i ∈ range j, w i) * v + z + u) = s + 16777216 * ((o + u) / level f w m v out 2 ((∑ i ∈ range j, w i) * v + z))
  have k {i z} := @level_eq f w i j v m out _ z hj hm (a j hj)
  --> k : ∀ {i z : ℕ}, z < w j * v → level f w m v out i ((∑ i ∈ range j, w i) * v + z) = if i = 1 then min (w j * v - z) (out j i z) else out j i z
  simp only [k hz, add_assoc, if_true, lt_min_iff]
  --> ⊢ (∀ (u : ℕ), u < w j * v - z ∧ u < out j 1 z → level f w m v out 0 ((∑ i ∈ range j, w i) * v + (z + u)) = 0) ∨ ∃ s < 16777216, ∃ o, (0 < if 2 = 1 then min (w j * v - z) (out j 2 z) else out j 2 z) ∧ ∀ (u : ℕ), u < w j * v - z ∧ u < out j 1 z → level f w m v out 0 ((∑ i ∈ range j, w i) * v + (z + u)) = s + 16777216 * ((o + u) / if 2 = 1 then min (w j * v - z) (out j 2 z) else out j 2 z)
  refine (o j z).imp (fun h u l => ?_) fun ⟨s, hs, o, p, h⟩ => ⟨s, hs, o, p, fun u l => ?_⟩ <;>
    exact (k (by omega)).trans (h u l.2)

#pace Small.Finds.runs
def wN (j a f i : ℕ) : ℕ := sm_Tf (a + sm_mem (j + i) / 256 % 65536) * (sm_mem (j + i) / 4294967296) * f / 1073741824 + 1
def wE (a n f i : ℕ) : ℕ := sm_D (a + i) * f / 1073741824 + n
def wT (r B i : ℕ) : ℕ := sm_term (r + i) / 4294967296 * sm_val (B + sm_term (r + i) % 256)

theorem findsN (q j a f) : Finds (sm_findN (sm_size q) 0 · j a f) (wN j a f) (sm_size q) :=
  finds_of (fun i y => sm_findN (sm_size q - i) i y j a f) (Nat.mod_lt _ (by omega)) fun i y => by
    --> ⊢ sm_findN (sm_size q - i) i y j a f = have a_1 := wN j a f i; have b := a_1 + wN j a f (i + 1); have c := b + wN j a f (i + 2); have d := c + wN j a f (i + 3); if y < a_1 then 512 * y + i else if y < b then 512 * (y - a_1) + (i + 1) else if y < c then 512 * (y - b) + (i + 2) else if y < d then 512 * (y - c) + (i + 3) else if i + 4 < sm_size q then sm_findN (sm_size q - (i + 4)) (i + 4) (y - d) j a f else 511
    rw [eqn% sm_findN]; simp only [Nat.sub_sub _ i, Nat.lt_sub_iff_add_lt', wN, ← add_assoc j]
#pace Small.findsN
theorem findsE (q a n f) : Finds (sm_findE (sm_size q) 0 · a n f) (wE a n f) (sm_size q) :=
  finds_of (fun i y => sm_findE (sm_size q - i) i y a n f) (Nat.mod_lt _ (by omega)) fun i y => by
    --> ⊢ sm_findE (sm_size q - i) i y a n f = have a_1 := wE a n f i; have b := a_1 + wE a n f (i + 1); have c := b + wE a n f (i + 2); have d := c + wE a n f (i + 3); if y < a_1 then 512 * y + i else if y < b then 512 * (y - a_1) + (i + 1) else if y < c then 512 * (y - b) + (i + 2) else if y < d then 512 * (y - c) + (i + 3) else if i + 4 < sm_size q then sm_findE (sm_size q - (i + 4)) (i + 4) (y - d) a n f else 511
    rw [eqn% sm_findE]; simp only [Nat.sub_sub _ i, Nat.lt_sub_iff_add_lt', wE, ← add_assoc a]
#pace Small.findsE
theorem findsT (h r B) : Finds (sm_findT (sm_rlen h) 0 · r B) (wT r B) (sm_rlen h) :=
  finds_of (fun i y => sm_findT (sm_rlen h - i) i y r B) (Nat.mod_lt _ (by omega)) fun i y => by
    --> ⊢ sm_findT (sm_rlen h - i) i y r B = have a := wT r B i; have b := a + wT r B (i + 1); have c := b + wT r B (i + 2); have d := c + wT r B (i + 3); if y < a then 512 * y + i else if y < b then 512 * (y - a) + (i + 1) else if y < c then 512 * (y - b) + (i + 2) else if y < d then 512 * (y - c) + (i + 3) else if i + 4 < sm_rlen h then sm_findT (sm_rlen h - (i + 4)) (i + 4) (y - d) r B else 511
    rw [eqn% sm_findT]; simp only [Nat.sub_sub _ i, Nat.lt_sub_iff_add_lt', wT, ← add_assoc r]

#pace Small.findsT
theorem stepN_eq (s n a f v) : sm_stepN s n a f v = level (sm_findN (sm_size n) 0 · (sm_first n) a f) (wN (sm_first n) a f) (sm_size n) v fun j m z =>
    let w := wN (sm_first n) a f j
    if m = 0 then s + 256 * (sm_mem (sm_first n + j) % 256) + 16777216 * (z / w) else if m = 1 then w * v else w := rfl
#pace Small.stepN_eq
theorem stepE_eq (t c f v) : sm_stepE t c f v =
    let e := sm_set (sm_te t); let n := sm_set (sm_tm t); let a := sm_da n c + sm_first e
    level (sm_findE (sm_size e) 0 · a (sm_size n) f) (wE a (sm_size n) f) (sm_size e) v fun j => let E := sm_mem (sm_first e + j)
      sm_stepN (t % 256 + 65536 * (E % 256)) n (6561 * c + E / 256 % 65536) (E / 4294967296 * f) v := rfl
#pace Small.stepE_eq
theorem step_eq (l W S) : sm_step l W S =
    let h := sm_term (8 * sm_row l); let r := 8 * sm_row l + 1; let w := sm_bw (sm_rk h + W); let s := sm_bw (sm_rk h + S)
    level (sm_findT (sm_rlen h) 0 · r (sm_blk l)) (wT r (sm_blk l)) (sm_rlen h) 256 fun j =>
      sm_stepE (sm_term (r + j)) (sm_ctx h w s) (sm_inv w s) (sm_val (sm_blk l + sm_term (r + j) % 256)) := rfl

#pace Small.step_eq
theorem runs_step (l W S) : Runs (sm_step l W S) := by
  simp only [step_eq, stepE_eq, stepN_eq]
  exact (findsT ..).runs fun _ => (findsE ..).runs fun _ => (findsN ..).runs fun _ y =>
    .inr ⟨_, by omega, y, Nat.succ_pos _, fun _ _ => if_pos rfl⟩

#pace Small.runs_step
end
end Small

end

section -- Small.Row



/-! A state has enough positions for every pair of outgoing bundles. -/
namespace Small
open Finset Numerics
noncomputable section
variable {K s t x h l o c W S E N : ℕ}

theorem Has.lt (m : Has K s x) : s < sm_nS ∧ x < 256 := by
  obtain ⟨p, rfl⟩ := m
  --> p : 0 < sm_has s x
  exact (ite_ne_right_iff.1 p.ne').1.imp_right (·.1)
#pace Small.Has.lt
theorem Heads.lt (m : Heads K h W S) : W < 256 ∧ S < 256 := m.elim (·.imp (·.lt.2) (·.lt.2)) (·.symm.imp (·.lt.2) (·.lt.2))
#pace Small.Heads.lt
theorem Has.sub (m : Has K s x) (e : sm_sub s t = 1) : Has K t x := by
  have := (ite_ne_right_iff.1 (prod_ne_zero_iff.1 (ite_ne_right_iff.1 (ne_zero_of_eq_one e)).2 x (mem_range.2 m.lt.2))).1
  --> this : sm_has s x = 0 ∨ sm_has t x = sm_has s x
  rw [m.2] at this; /-> this : K = 0 ∨ sm_has t x = K -/ exact ⟨m.1, this.resolve_left m.1.ne'⟩

#pace Small.Has.sub
theorem le_running_max (f g : ℕ → ℕ) (e : ∀ i, f i = if i = 0 then 0 else max (g (i - 1)) (f (i - 1))) (l : s < t) : g s ≤ f t := by
  induction l with
  --> ⊢ g s ≤ f s.succ
  | refl => exact e _ ▸ le_max_left ..
  --> a✝ : s.succ.le m✝;  ih : g s ≤ f m✝  ⊢ g s ≤ f m✝.succ
  | step _ ih => exact e _ ▸ le_max_of_le_right ih

#pace Small.le_running_max
variable (F : Small.Dag.facts)
include F

theorem Has.spec (m : Has K s x) : Member K s x := by
  obtain ⟨a, b, c, d, e, f⟩ := (ite_one.1 (m.2 ▸ F.2.1 s m.lt.1 x m.lt.2 : sm_memOK s x K = 1)).resolve_left m.1.ne'
  --> a : sm_idx (256 * s + x) ≤ sm_size (sm_set s)
  --> b : sm_mem (sm_spot s x) = x + 256 * sm_tn x + 4294967296 * sm_h (K + x)
  --> c : sm_bw (K + x) % 4294967296 = sm_tn x;  d : 32768 ≤ sm_bw (K + x) / 4294967296 * sm_h (K + x)
  --> e : sm_legs s = 4 ∨ sm_legs s = sm_pc x;  f : ∀ z < 8, sm_bit x z ≤ sm_bit (sm_uni s) z
  refine ⟨⟨_, Nat.sub_one_lt_of_le (ite_ne_right_iff.1 (m.2.trans_ne m.1.ne')).1.2.2 a, rfl⟩, ?_, c, d,
    fun l => e.resolve_left l.ne, fun h q => min_eq_left ((min_eq_left_iff.1 q).trans ?_)⟩
  --> ⊢ sm_mem (sm_spot s x) % 256 = x ∧ sm_mem (sm_spot s x) / 256 % 65536 = sm_tn x ∧ sm_mem (sm_spot s x) / 4294967296 = sm_h (K + x)
  · have := m.lt.2; have l := tn_lt this; rw [b]; clear * - this l; /-> this : x < 256;  l : sm_tn x ≤ 3280  ⊢ (x + 256 * sm_tn x + 4294967296 * sm_h (K + x)) % 256 = x ∧ (x + 256 * sm_tn x + 4294967296 * sm_h (K + x)) / 256 % 65536 = sm_tn x ∧ (x + 256 * sm_tn x + 4294967296 * sm_h (K + x)) / 4294967296 = sm_h (K + x) -/ omega
  --> h : ℕ;  q : sm_meet x h = 1
  --> ⊢ ∑ z ∈ range 8, sm_bit x z * sm_bit h z ≤ ∑ z ∈ range 8, sm_bit (sm_uni s) z * sm_bit h z
  · gcongr with z l; /-> z : ℕ;  l : z ∈ range 8  ⊢ sm_bit x z ≤ sm_bit (sm_uni s) z -/ exact f z (mem_range.1 l)

#pace Small.Has.spec
theorem Has.zero (a : Has K s E) (b : Has K t N) (z : sm_legs s + sm_legs t = 0) : E = 0 ∧ N = 0 := by
  have := (a.spec F).legs; have := (b.spec F).legs
  --> this✝ : sm_legs s < 4 → sm_legs s = sm_pc E;  this : sm_legs t < 4 → sm_legs t = sm_pc N
  constructor <;> exact eq_zero_of_pc (by omega)

#pace Small.Has.zero
theorem Has.leads (a : Has K (sm_te t) E) (b : Has K (sm_tm t) N)
    (d : sm_sumN (sm_set (sm_tm t)) c (sm_spot (sm_te t) E) ≤ sm_D (sm_da (sm_set (sm_tm t)) c + sm_spot (sm_te t) E)) (f v) :
    let e := sm_set (sm_te t); let n := sm_set (sm_tm t)
    Leads (sm_stepE t c f v) (sm_sumE (sm_size e) (sm_da n c + sm_first e) (sm_size n) f * v) (t % 256 + 65536 * E + 256 * N)
      (sm_Tf (6561 * c + sm_tn E + sm_tn N) * sm_h (K + N) * (sm_h (K + E) * f) / 1073741824 + 1) v := by
  obtain ⟨i, hi, ei⟩ := (a.spec F).spot
  --> i : ℕ;  hi : i < sm_size (sm_set (sm_te t))
  --> ei : sm_first (sm_set (sm_te t)) + i = sm_spot (sm_te t) E
  obtain ⟨j, hj, ej⟩ := (b.spec F).spot
  --> j : ℕ;  hj : j < sm_size (sm_set (sm_tm t))
  --> ej : sm_first (sm_set (sm_tm t)) + j = sm_spot (sm_tm t) N
  rw [stepE_eq]; refine (findsE ..).leads hi ?_
  --> ⊢ Leads (have E := sm_mem (sm_first (sm_set (sm_te t)) + i); sm_stepN (t % 256 + 65536 * (E % 256)) (sm_set (sm_tm t)) (6561 * c + E / 256 % 65536) (E / 4294967296 * f) v) (wE (sm_da (sm_set (sm_tm t)) c + sm_first (sm_set (sm_te t))) (sm_size (sm_set (sm_tm t))) f i * v) (t % 256 + 65536 * E + 256 * N) … v
  simp only [stepN_eq, wE, add_assoc (sm_da ..), ei, (a.spec F).mem]
  refine .mono ((findsN ..).leads hj ?_) (Nat.mul_le_mul_right _ ?_)
  · simp only [wN, ej, (b.spec F).mem]; exact ⟨0, (zero_add _).le, fun _ _ => by rw [zero_add]; /-> x✝ : x✝¹ < (sm_Tf (6561 * c + sm_tn E + sm_tn N) * sm_h (K + N) * (sm_h (K + E) * f) / 1073741824 + 1) * v  ⊢ (long) -/ exact if_pos rfl⟩
  --> ⊢ ∑ i ∈ range (sm_size (sm_set (sm_tm t))), wN (sm_first (sm_set (sm_tm t))) (6561 * c + sm_tn E) (sm_h (K + E) * f) i ≤ sm_D (sm_da (sm_set (sm_tm t)) c + sm_spot (sm_te t) E) * f / 1073741824 + sm_size (sm_set (sm_tm t))
  simp only [wN, sum_add_distrib, sum_const, card_range, smul_eq_mul, mul_one, add_le_add_iff_right]
  --> ⊢ ∑ x ∈ range (sm_size (sm_set (sm_tm t))), sm_Tf (6561 * c + sm_tn E + sm_mem (sm_first (sm_set (sm_tm t)) + x) / 256 % 65536) * (sm_mem (sm_first (sm_set (sm_tm t)) + x) / 4294967296) * (sm_h (K + E) * f) / 1073741824 ≤ …
  grw [Nat.le_div_iff_mul_le (by norm_num), sum_mul, Nat.div_mul_le_self, ← sum_mul, ← d, ← mul_assoc]
  --> ⊢ (∑ i ∈ range (sm_size (sm_set (sm_tm t))), sm_Tf (6561 * c + sm_tn E + sm_mem (sm_first (sm_set (sm_tm t)) + i) / 256 % 65536) * (sm_mem (sm_first (sm_set (sm_tm t)) + i) / 4294967296)) * sm_h (K + E) * f ≤ sm_sumN (sm_set (sm_tm t)) c (sm_spot (sm_te t) E) * f
  simp only [eqn% sm_sumN, (a.spec F).mem, le_rfl]

#pace Small.Has.leads
theorem Heads.load_le (m : Heads (sm_rk h) h W S) :
    sm_load o h t (sm_bw (sm_rk h + W)) (sm_bw (sm_rk h + S)) ≤ sm_maxW (sm_size (sm_set (sm_rw h))) o h t := by
  wlog a : Has (sm_rk h) (sm_rw h) W ∧ Has (sm_rk h) (sm_rs h) S generalizing W S
  --> this : ∀ {W S : ℕ}, Heads (sm_rk h) h W S → Has (sm_rk h) (sm_rw h) W ∧ Has (sm_rk h) (sm_rs h) S → sm_load o h t (sm_bw (sm_rk h + W)) (sm_bw (sm_rk h + S)) ≤ sm_maxW (sm_size (sm_set (sm_rw h))) o h t
  --> a : ¬(Has (sm_rk h) (sm_rw h) W ∧ Has (sm_rk h) (sm_rs h) S)
  · refine .trans ?_ (this m.symm (m.resolve_left a))
    --> ⊢ … ≤ sm_load o h t (sm_bw (sm_rk h + S)) (sm_bw (sm_rk h + W))
    rw [sm_load, sm_load, sm_inv, sm_ctx, add_comm (_ % _), mul_comm (_ / _)]; rfl
  --> a : Has (sm_rk h) (sm_rw h) W ∧ Has (sm_rk h) (sm_rs h) S
  obtain ⟨i, hi, ei⟩ := (a.1.spec F).spot
  --> i : ℕ;  hi : i < sm_size (sm_set (sm_rw h))
  --> ei : sm_first (sm_set (sm_rw h)) + i = sm_spot (sm_rw h) W
  obtain ⟨j, hj, ej⟩ := (a.2.spec F).spot
  --> j : ℕ;  hj : j < sm_size (sm_set (sm_rs h))
  --> ej : sm_first (sm_set (sm_rs h)) + j = sm_spot (sm_rs h) S
  refine .trans (.trans ?_ (le_running_max (sm_maxS · o h t _) (fun j => sm_load o h t _ (sm_in h _ j)) (sm_maxS.eq_1 · ..) hj))
    (le_running_max (sm_maxW · o h t) (fun i => sm_maxS (sm_size (sm_set (sm_rs h))) o h t (sm_in h (sm_rw h) i)) (sm_maxW.eq_1 · ..) hi)
  --> ⊢ … ≤ sm_load o h t (sm_in h (sm_rw h) i) (sm_in h (sm_rs h) j)
  rw [sm_in, sm_in, ei, ej, (a.1.spec F).mem.1, (a.2.spec F).mem.1]

#pace Small.Heads.load_le
theorem Heads.leads (m : Heads K h W S) (hh : h = sm_term (8 * sm_row l)) (ho : sm_ro (sm_row l) = o)
    (lt : sm_row l < sm_nR) (rd : 0 < sm_rd (sm_row l)) (ol : o < 5 * sm_par 1) (kind : sm_kind (o / 5 * 16) = K)
    (fit : sm_findT (sm_rlen h) 0 (sm_val (sm_st l) / 256) (8 * sm_row l + 1) (sm_blk l) = 511) (hu : h % 256 ≤ 2)
    (hE : E < sm_ob (2 * o)) (hN : N < sm_ob (2 * o + 1)) (go : 1 < sm_ob (2 * o) → h % 256 = 0 → E = 0 ∧ N = 0 → W = 0 ∧ S = 0) :
    ∃ j < sm_olen o, j + 1 < 256 ∧ Has K (sm_oe o j) E ∧ Has K (sm_on o j) N ∧ ∃ t,
      sm_Tf (idx W S (h % 256) E N) * (sm_h (K + E) * sm_h (K + N)) ≤ t * (sm_h (K + W) * sm_h (K + S)) ∧
      Leads (sm_step l W S) (sm_val (sm_st l)) (j + 1 + 65536 * E + 256 * N) t (sm_val (sm_blk l + (j + 1))) := by
  have pair := F.2.2.2.1 o ol E hE N hN
  --> pair : sm_pairOK o E N (sm_oj (256 * o + 16 * sm_cls (o / 5 * 256 + E) + sm_cls (o / 5 * 256 + N))) = 1
  generalize sm_oj _ = j at pair
  --> j : ℕ;  pair : sm_pairOK o E N j = 1
  obtain ⟨hj, a, b, lo, hi⟩ := ite_one.1 pair
  --> hj : j < sm_olen o;  a : sm_has (sm_oe o j) E = sm_kind (o / 5 * 16)
  --> b : sm_has (sm_on o j) N = sm_has (sm_oe o j) E;  lo : sm_lo (sm_on o j) ≤ sm_spot (sm_oe o j) E
  --> hi : sm_spot (sm_oe o j) E - sm_lo (sm_on o j) < sm_dq (sm_set (sm_on o j))
  have p : 0 < K := m.elim (·.1.1) (·.1.1)
  replace a : Has K _ E := ⟨p, a.trans kind⟩
  --> a : Has K (sm_oe o j) E
  replace b : Has K _ N := ⟨p, b.trans a.2⟩
  --> b : Has K (sm_on o j) N
  have row := (F.2.2.2.2.1 _ lt).resolve_left rd.ne' j (ho ▸ hj)
  --> row : sm_rowOK (sm_row l) j (sm_place (8 * sm_row l + 1 + j)) = 1
  generalize sm_place _ = i at row
  --> i : ℕ;  row : sm_rowOK (sm_row l) j i = 1
  simp only [sm_rowOK, ite_one, ← hh, ho, kind] at row
  --> row : sm_rk h = K ∧ i < sm_rlen h ∧ sm_term (8 * sm_row l + 1 + i) % 256 = j + 1 ∧ sm_te (sm_term (8 * sm_row l + 1 + i)) = sm_oe o j ∧ sm_tm (sm_term (8 * sm_row l + 1 + i)) = sm_on o j ∧ sm_maxW (sm_size (sm_set (sm_rw h))) o h (sm_term (8 * sm_row l + 1 + i)) ≤ sm_term (8 * sm_row l + 1 + i) / 4294967296 * 256
  generalize ht : sm_term _ = t at row
  --> t : ℕ;  ht : sm_term (8 * sm_row l + 1 + i) = t
  --> row : sm_rk h = K ∧ i < sm_rlen h ∧ t % 256 = j + 1 ∧ sm_te t = sm_oe o j ∧ sm_tm t = sm_on o j ∧ sm_maxW (sm_size (sm_set (sm_rw h))) o h t ≤ t / 4294967296 * 256
  obtain ⟨rfl, li, tj, te, tn, mx⟩ := row
  --> m : Heads (sm_rk h) h W S;  kind : sm_kind (o / 5 * 16) = sm_rk h;  p : 0 < sm_rk h
  --> a : Has (sm_rk h) (sm_oe o j) E;  b : Has (sm_rk h) (sm_on o j) N;  li : i < sm_rlen h
  --> tj : t % 256 = j + 1;  te : sm_te t = sm_oe o j;  tn : sm_tm t = sm_on o j
  --> mx : sm_maxW (sm_size (sm_set (sm_rw h))) o h t ≤ t / 4294967296 * 256
  --> ⊢ ∃ j < sm_olen o, j + 1 < 256 ∧ Has (sm_rk h) (sm_oe o j) E ∧ Has (sm_rk h) (sm_on o j) N ∧ ∃ t, sm_Tf (idx W S (h % 256) E N) * (sm_h (sm_rk h + E) * sm_h (sm_rk h + N)) ≤ t * (sm_h (sm_rk h + W) * sm_h (sm_rk h + S)) ∧ …
  obtain ⟨⟨_, w⟩, _, s⟩ : (∃ s, Member (sm_rk h) s W) ∧ ∃ s, Member (sm_rk h) s S := by
    obtain ⟨a, b⟩ | ⟨b, a⟩ := m <;> exact ⟨⟨_, a.spec F⟩, _, b.spec F⟩
  refine ⟨j, hj, tj ▸ t.mod_lt (by omega), a, b, ?_⟩
  --> ⊢ ∃ t, sm_Tf (idx W S (h % 256) E N) * (sm_h (sm_rk h + E) * sm_h (sm_rk h + N)) ≤ t * (sm_h (sm_rk h + W) * sm_h (sm_rk h + S)) ∧ Leads (sm_step l W S) (sm_val (sm_st l)) (j + 1 + 65536 * E + 256 * N) t (sm_val (sm_blk l + (j + 1)))
  simp only [← te, ← tn] at a b lo hi
  --> a : Has (sm_rk h) (sm_te t) E;  b : Has (sm_rk h) (sm_tm t) N
  --> lo : sm_lo (sm_tm t) ≤ sm_spot (sm_te t) E
  --> hi : sm_spot (sm_te t) E - sm_lo (sm_tm t) < sm_dq (sm_set (sm_tm t))
  replace mx := (m.load_le F).trans mx
  --> mx : sm_load o h t (sm_bw (sm_rk h + W)) (sm_bw (sm_rk h + S)) ≤ t / 4294967296 * 256
  have hc : sm_ctx h (sm_bw (sm_rk h + W)) (sm_bw (sm_rk h + S)) = 3 * (sm_tn W + sm_tn S) + h % 256 := by rw [sm_ctx, w.bw, s.bw]
  simp only [sm_load, hc] at mx
  --> mx : (if sm_ends o h t (3 * (sm_tn W + sm_tn S) + h % 256) = 1 then 0 else if sm_used (sm_tm t) (3 * (sm_tn W + sm_tn S) + h % 256) = 1 then sm_sumE (sm_size (sm_set (sm_te t))) (sm_da (sm_set (sm_tm t)) (3 * (sm_tn W + sm_tn S) + h % 256) + sm_first (sm_set (sm_te t))) (sm_size (sm_set (sm_tm t))) (sm_inv (sm_bw (sm_rk h + W)) (sm_bw (sm_rk h + S))) else t + 1) ≤ t / 4294967296 * 256
  split_ifs at mx with e u
  --> e : sm_ends o h t (3 * (sm_tn W + sm_tn S) + h % 256) = 1;  mx : 0 ≤ t / 4294967296 * 256
  · obtain ⟨z, c, e, o⟩ := ite_one.1 e
    --> ho : sm_ro (sm_row l) = o✝;  ol : o✝ < 5 * sm_par 1;  hE : E < sm_ob (2 * o✝)
    --> hN : N < sm_ob (2 * o✝ + 1);  go : 1 < sm_ob (2 * o✝) → h % 256 = 0 → E = 0 ∧ N = 0 → W = 0 ∧ S = 0
    --> pair : sm_pairOK o✝ E N j = 1;  hj : j < sm_olen o✝;  kind : sm_kind (o✝ / 5 * 16) = sm_rk h
    --> te : sm_te t = sm_oe o✝ j;  tn : sm_tm t = sm_on o✝ j
    --> e✝ : sm_ends o✝ h t (3 * (sm_tn W + sm_tn S) + h % 256) = 1;  z : h % 256 = 0
    --> c : 0 < 3 * (sm_tn W + sm_tn S) + h % 256;  e : sm_legs (sm_te t) + sm_legs (sm_tm t) = 0
    --> o : 1 < sm_ob (2 * o✝)
    simp [z, go o z (a.zero F b e)] at c
  swap; /-> e : ¬sm_ends o h t (3 * (sm_tn W + sm_tn S) + h % 256) = 1;  u : ¬sm_used (sm_tm t) (3 * (sm_tn W + sm_tn S) + h % 256) = 1;  mx : t + 1 ≤ t / 4294967296 * 256 -/ · exact absurd (mx.trans ((Nat.mul_le_mul_left _ (by decide)).trans (t.div_mul_le_self _))) t.not_succ_le_self
  --> e : ¬sm_ends o h t (3 * (sm_tn W + sm_tn S) + h % 256) = 1
  --> u : sm_used (sm_tm t) (3 * (sm_tn W + sm_tn S) + h % 256) = 1;  mx : … ≤ t / 4294967296 * 256
  have d := (F.2.2.1 _ (by have a := tn_lt m.lt.1; have b := tn_lt m.lt.2; clear * - a b hu; omega) _ b.lt.1).resolve_left (ne_zero_of_eq_one u) _ hi
  --> d : sm_dOK (sm_tm t) (3 * (sm_tn W + sm_tn S) + h % 256) (sm_da (sm_set (sm_tm t)) (3 * (sm_tn W + sm_tn S) + h % 256) + (sm_lo (sm_tm t) + (sm_spot (sm_te t) E - sm_lo (sm_tm t)))) = 1
  rw [Nat.add_sub_cancel' lo, sm_dOK, ite_one] at d
  --> d : sm_dn ((… + sm_spot (sm_te t) E) / 8192) = sm_tm t ∧ (sm_da (sm_set (sm_tm t)) (3 * (sm_tn W + sm_tn S) + h % 256) + sm_spot (sm_te t) E - sm_da (sm_set (sm_tm t)) 0 - sm_lo (sm_tm t)) / sm_dq (sm_set (sm_tm t)) = 3 * (sm_tn W + sm_tn S) + h % 256
  have r := a.leads F b (by rw [sm_D, d.1, d.2, u, Nat.add_sub_cancel_left]; /-> ⊢ sm_sumN (sm_set (sm_tm t)) (3 * (sm_tn W + sm_tn S) + h % 256) (sm_spot (sm_te t) E) ≤ if 1 = 0 then 0 else sm_sumN (sm_set (sm_tm t)) (3 * (sm_tn W + sm_tn S) + h % 256) (sm_spot (sm_te t) E) -/ rfl)
    (sm_inv (sm_bw (sm_rk h + W)) (sm_bw (sm_rk h + S))) (sm_val (sm_blk l + t % 256))
  generalize q : _ / 1073741824 + 1 = z at r
  --> z : ℕ
  --> q : sm_Tf (6561 * (3 * (sm_tn W + sm_tn S) + h % 256) + sm_tn E + sm_tn N) * sm_h (sm_rk h + N) * (sm_h (sm_rk h + E) * sm_inv (sm_bw (sm_rk h + W)) (sm_bw (sm_rk h + S))) / 1073741824 + 1 = z
  refine ⟨z, Nat.le_of_mul_le_mul_left (c := 1073741824) ?_ (by norm_num), ?_⟩
  --> ⊢ 1073741824 * (sm_Tf (idx W S (h % 256) E N) * …) ≤ 1073741824 * (z * …)
  · have u := Nat.mul_le_mul_right (sm_h (sm_rk h + W) * sm_h (sm_rk h + S)) (q ▸ Nat.lt_mul_div_succ _ (by norm_num)).le
    --> u : sm_Tf (6561 * (3 * (sm_tn W + sm_tn S) + h % 256) + sm_tn E + sm_tn N) * sm_h (sm_rk h + N) * (sm_h (sm_rk h + E) * sm_inv (sm_bw (sm_rk h + W)) (sm_bw (sm_rk h + S))) * (sm_h (sm_rk h + W) * sm_h (sm_rk h + S)) ≤ 1073741824 * z * (sm_h (sm_rk h + W) * sm_h (sm_rk h + S))
    have v := Nat.mul_le_mul_left (sm_Tf (idx W S (h % 256) E N) * (sm_h (sm_rk h + E) * sm_h (sm_rk h + N))) (Nat.mul_le_mul w.inv s.inv)
    --> v : sm_Tf (idx W S (h % 256) E N) * (sm_h (sm_rk h + E) * sm_h (sm_rk h + N)) * (32768 * 32768) ≤ sm_Tf (idx W S (h % 256) E N) * (sm_h (sm_rk h + E) * sm_h (sm_rk h + N)) * (sm_bw (sm_rk h + W) / 4294967296 * sm_h (sm_rk h + W) * (sm_bw (sm_rk h + S) / 4294967296 * sm_h (sm_rk h + S)))
    refine (mul_comm ..).trans_le (v.trans (le_of_eq_of_le ?_ (u.trans_eq (mul_assoc ..))))
    --> ⊢ sm_Tf (idx W S (h % 256) E N) * … * (sm_bw (sm_rk h + W) / 4294967296 * sm_h (sm_rk h + W) * (sm_bw (sm_rk h + S) / 4294967296 * sm_h (sm_rk h + S))) = sm_Tf (6561 * (3 * (sm_tn W + sm_tn S) + h % 256) + sm_tn E + sm_tn N) * sm_h (sm_rk h + N) * (sm_h (sm_rk h + E) * sm_inv (sm_bw (sm_rk h + W)) (sm_bw (sm_rk h + S))) * …
    simp only [idx, sm_inv]; /-> ⊢ … * (sm_h (sm_rk h + E) * sm_h (sm_rk h + N)) * (sm_bw (sm_rk h + W) / 4294967296 * sm_h (sm_rk h + W) * (sm_bw (sm_rk h + S) / 4294967296 * sm_h (sm_rk h + S))) = sm_Tf (6561 * (3 * (sm_tn W + sm_tn S) + h % 256) + sm_tn E + sm_tn N) * sm_h (sm_rk h + N) * (sm_h (sm_rk h + E) * (sm_bw (sm_rk h + W) / 4294967296 * (sm_bw (sm_rk h + S) / 4294967296))) * … -/ ring
  --> ⊢ Leads (sm_step l W S) (sm_val (sm_st l)) (j + 1 + 65536 * E + 256 * N) z (sm_val (sm_blk l + (j + 1)))
  simp only [step_eq, ← hh]
  refine .mono ((findsT ..).leads li ?_) (Nat.mul_le_of_le_div _ _ _ ((findsT ..).sum_le fit))
  --> ⊢ Leads (sm_stepE (sm_term (8 * sm_row l + 1 + i)) (sm_ctx h (sm_bw (sm_rk h + W)) (sm_bw (sm_rk h + S))) (sm_inv (sm_bw (sm_rk h + W)) (sm_bw (sm_rk h + S))) (sm_val (sm_blk l + sm_term (8 * sm_row l + 1 + i) % 256))) (wT (8 * sm_row l + 1) (sm_blk l) i * 256) (j + 1 + 65536 * E + 256 * N) z (sm_val (sm_blk l + (j + 1)))
  rw [wT, ht, hc, ← tj, mul_right_comm]
  --> ⊢ Leads (sm_stepE t (3 * (sm_tn W + sm_tn S) + h % 256) … (sm_val (sm_blk l + t % 256))) (t / 4294967296 * 256 * sm_val (sm_blk l + t % 256)) (t % 256 + 65536 * E + 256 * N) z (sm_val (sm_blk l + t % 256))
  exact r.mono (Nat.mul_le_mul_right _ mx)

#pace Small.Heads.leads
end
end Small

end

section -- Small.Walk



/-! The path of one dart. -/
namespace Small
open Finset Base Numerics Chance
noncomputable section

theorem sum_window {f : ℕ → ℝ} (p : ∀ i, 0 ≤ f i) {c m n : ℕ} (h : c + m ≤ n) : ∑ u ∈ range m, f (c + u) ≤ ∑ u ∈ range n, f u := by
  grw [← sum_le_sum_of_subset_of_nonneg (range_mono h) fun i _ _ => p i, sum_range_add, ← sum_nonneg (s := range c) fun i _ => p i, zero_add]

#pace Small.sum_window
namespace Node
variable (v : Node) (b s : ℕ)
theorem rad_pos : 0 < v.rad s := Nat.succ_pos _
#pace Small.Node.rad_pos
theorem kid_add (q) : v.kid (s + 16777216 * q) = v.kid s ∧ v.rad (s + 16777216 * q) = v.rad s := by
  simp only [kid, rad, word, show (s + 16777216 * q) % 256 = s % 256 ∧ (s + 16777216 * q) / 256 % 65536 = s / 256 % 65536 by omega, and_self]
#pace Small.Node.kid_add
end Node

theorem uses_fin (b) : ∀ k v y, Uses (slots (fun j => 0 < j ∧ j ≤ k) fun _ => False) (fin b k v y)
  | 0, _, _ => .const _
  | k + 1, v, y => uses_ite (fun _ => (uses_rand _ (by exact ⟨k.succ_pos, le_rfl⟩)).bind (fun u => fin b k _ (_ + u)) fun _ =>
    (uses_fin ..).mono slots_mono) fun _ => .const _

#pace Small.uses_fin
def evKid (b : ℕ) (φ : Node → ℝ) (k : ℕ) (v : Node) (s : ℕ) : ℝ :=
  if s % 256 = 0 then 0 else (∑ u ∈ range (v.rad s), ev b φ k (v.kid s) (s / 16777216 * v.rad s + u)) / v.rad s
variable {b k y s t x n : ℕ} {φ : Node → ℝ} {v : Node}

theorem ev_zero : ev b φ 0 v y = if y < v.val then φ v else 0 := by unfold ev fin; /-> ⊢ (mean fun d => (if y < v.val then some v else none).elim 0 φ) = if y < v.val then φ v else 0 -/ split_ifs <;> simp
#pace Small.ev_zero
theorem ev_succ : ev b φ (k + 1) v y = if y < v.val then evKid b φ k v (v.step b 0 y) else 0 := by
  simp only [ev, evKid, fin, ite_and, ite_not]; split_ifs <;> try exact mean_const 0
  --> h✝¹ : y < v.val;  h✝ : ¬v.step b 0 y % 256 = 0
  --> ⊢ (mean fun d => (fin b k (v.kid (v.step b 0 y)) (v.step b 0 y / 16777216 * v.rad (v.step b 0 y) + randint d (k + 1) (v.rad (v.step b 0 y))) d).elim 0 φ) = (∑ u ∈ range (v.rad (v.step b 0 y)), mean fun d => (fin b k (v.kid (v.step b 0 y)) (v.step b 0 y / 16777216 * v.rad (v.step b 0 y) + u) d).elim 0 φ) / ↑(v.rad (v.step b 0 y))
  exact mean_bind_randint (v.rad_pos _) _ (fun u => (uses_fin b k _ (_ + u)).map (·.elim 0 φ)) (by simp [slots])
#pace Small.ev_succ
theorem ev_out (h : v.val ≤ y) : ev b φ k v y = 0 := by cases k <;> simp [ev_zero, ev_succ, h.not_gt]

#pace Small.ev_out
theorem sum_ev_min : ∑ u ∈ range (min n (v.val - y)), ev b φ k v (y + u) = ∑ u ∈ range n, ev b φ k v (y + u) :=
  sum_subset (by simp) fun _ _ _ => ev_out (by simp_all; /-> x✝¹ : x✝² < n;  x✝ : v.val ≤ x✝² + y  ⊢ v.val ≤ y + x✝² -/ omega)

#pace Small.sum_ev_min
theorem mean_fin (g : Node → Draw → ℝ) (hg : ∀ w, Uses .univ (g w)) :
    mean (fun d => (fin b k v y d).elim 0 (g · (part d 0))) = ev b (fun w => mean (g w)) k v y :=
  (mean_bind (T := slots (fun _ => False) (· = 0)) (uses_fin ..) (fun o d => o.elim 0 (g · (part d 0)))
    (fun | none => .const 0 | some w => (hg w).part rfl) slots_disj).trans <| mean_congr fun d => by
      --> ⊢ (mean fun d_1 => (fin b k v y d).elim 0 fun x => g x (part d_1 0)) = (fin b k v y d).elim 0 fun w => mean (g w)
      cases fin b k v y d; /-> ⊢ (mean fun d => none.elim 0 fun x => g x (part d 0)) = none.elim 0 fun w => mean (g w) -/ exacts [mean_const 0, mean_part (hg _) 0]

#pace Small.mean_fin
theorem tot_sum {ι} (I : Finset ι) (φ : ι → Node → ℝ) : tot b (fun w => ∑ i ∈ I, φ i w) k v = ∑ i ∈ I, tot b (φ i) k v := by
  refine (sum_congr rfl fun y _ => .trans (mean_congr fun d => ?_) (mean_sum fun i _ => (uses_fin b k v y).map (·.elim 0 (φ i)))).trans sum_comm
  --> y : ℕ;  x✝ : y ∈ range v.val;  d : Draw
  --> ⊢ ((fin b k v y d).elim 0 fun w => ∑ i ∈ I, φ i w) = ∑ i ∈ I, (fin b k v y d).elim 0 (φ i)
  cases fin b k v y d <;> simp

#pace Small.tot_sum
theorem sum_evKid (l : s < 16777216) (h : s % 256 ≠ 0) (q) : ∑ u ∈ range (t * x), evKid b φ k v (s + 16777216 * (q + u / t))
    = t / v.rad s * ∑ i ∈ range (x * v.rad s), ev b φ k (v.kid s) (q * v.rad s + i) := by
  rw [mul_comm t, sum_blocks, sum_blocks, mul_sum]
  --> ⊢ ∑ j ∈ range x, ∑ u ∈ range t, evKid b φ k v (s + 16777216 * (q + (j * t + u) / t)) = ∑ i ∈ range x, ↑t / ↑(v.rad s) * ∑ u ∈ range (v.rad s), ev b φ k (v.kid s) (q * v.rad s + (i * v.rad s + u))
  refine sum_congr rfl fun j _ => ?_
  --> j : ℕ;  x✝ : j ∈ range x
  --> ⊢ … = ↑t / ↑(v.rad s) * ∑ u ∈ range (v.rad s), ev b φ k (v.kid s) (q * v.rad s + (j * v.rad s + u))
  rw [sum_congr rfl fun u m => by rw [Nat.div_eq_of_lt_le (Nat.le_add_right ..) (by rw [Nat.succ_mul]; exact Nat.add_lt_add_left (mem_range.1 m) _)], evKid, if_neg (by omega),
    Nat.add_mul_div_left _ _ (by omega), Nat.div_eq_of_lt l]
  --> ⊢ ∑ u ∈ range t, (∑ u ∈ range (v.rad (s + 16777216 * (q + j))), ev b φ k (v.kid (s + 16777216 * (q + j))) ((0 + (q + j)) * v.rad (s + 16777216 * (q + j)) + u)) / ↑(v.rad (s + 16777216 * (q + j))) = …
  simp [v.kid_add, add_mul, add_assoc]; /-> ⊢ ↑t * ((∑ x ∈ range (v.rad s), ev b φ k (v.kid s) (q * v.rad s + (j * v.rad s + x))) / ↑(v.rad s)) = … -/ ring

#pace Small.sum_evKid
variable (p : ∀ w, 0 ≤ φ w)
include p

theorem ev_nonneg (y) : 0 ≤ ev b φ k v y := mean_nonneg fun d => by cases fin b k v y d <;> simp [p]
#pace Small.ev_nonneg
theorem tot_nonneg : 0 ≤ tot b φ k v := sum_nonneg fun _ _ => ev_nonneg p _
#pace Small.tot_nonneg
theorem evKid_nonneg (s) : 0 ≤ evKid b φ k v s :=
  ite_nonneg le_rfl (div_nonneg (sum_nonneg fun _ _ => ev_nonneg p _) (Nat.cast_nonneg _))

#pace Small.evKid_nonneg
theorem Leads.le_tot (h : Leads (v.step b) v.val s t x) (l : s < 16777216) (z : s % 256 ≠ 0) (m : (v.kid s).val ≤ x * v.rad s) :
    t / v.rad s * tot b φ k (v.kid s) ≤ tot b φ (k + 1) v := by
  obtain ⟨c, hc, e⟩ := h
  --> c : ℕ;  hc : c + t * x ≤ v.val;  e : ∀ u < t * x, v.step b 0 (c + u) = s + 16777216 * (u / t)
  grw [tot, tot, ← sum_window (ev_nonneg p) hc, sum_le_sum_of_subset_of_nonneg (range_mono m) fun _ _ _ => ev_nonneg p _]
  --> ⊢ ↑t / ↑(v.rad s) * ∑ i ∈ range (x * v.rad s), ev b φ k (v.kid s) i ≤ ∑ u ∈ range (t * x), ev b φ (k + 1) v (c + u)
  have := @sum_evKid b k s t x φ v l z 0
  --> this : ∑ u ∈ range (t * x), evKid b φ k v (s + 16777216 * (0 + u / t)) = ↑t / ↑(v.rad s) * ∑ i ∈ range (x * v.rad s), ev b φ k (v.kid s) (0 * v.rad s + i)
  simp only [zero_mul, zero_add] at this
  --> this : ∑ x ∈ range (t * x), evKid b φ k v (s + 16777216 * (x / t)) = ↑t / ↑(v.rad s) * ∑ x ∈ range (x * v.rad s), ev b φ k (v.kid s) x
  exact this ▸ sum_le_sum fun u m => by rw [mem_range] at m; /-> u : ℕ;  m : u < t * x  ⊢ evKid b φ k v (s + 16777216 * (u / t)) ≤ ev b φ (k + 1) v (c + u) -/ rw [ev_succ, if_pos (by omega), e u m]

#pace Small.Leads.le_tot
theorem run_le (l : n ≤ v.step b 1 y) (hs : v.step b 0 y = s) : ∑ u ∈ range n, ev b φ (k + 1) v (y + u) ≤ if s = 0 then 0 else
    v.step b 2 y / v.rad s * ∑ i ∈ range ((n / v.step b 2 y + 2) * v.rad s), ev b φ k (v.kid s) (s / 16777216 * v.rad s + i) := by
  have a (y) : ev b φ (k + 1) v y ≤ evKid b φ k v (v.step b 0 y) := by rw [ev_succ]; /-> ⊢ (if y < v.val then evKid b φ k v (v.step b 0 y) else 0) ≤ evKid b φ k v (v.step b 0 y) -/ split_ifs <;> simp [evKid_nonneg p]
  grw [a]
  --> ⊢ ∑ u ∈ range n, evKid b φ k v (v.step b 0 (y + u)) ≤ …
  by_cases! z : ∀ u < n, v.step b 0 (y + u) % 256 = 0
  --> z : ∀ u < n, v.step b 0 (y + u) % 256 = 0
  · exact (sum_eq_zero fun u m => if_pos (z u (mem_range.1 m))).trans_le
      (ite_nonneg le_rfl (mul_nonneg (by positivity) (sum_nonneg fun _ _ => ev_nonneg p _)))
  --> z : ∃ u < n, v.step b 0 (y + u) % 256 ≠ 0
  obtain ⟨u, hu, z⟩ := z
  --> u : ℕ;  hu : u < n;  z : v.step b 0 (y + u) % 256 ≠ 0
  obtain h | ⟨c, hc, o, t0, h⟩ := (show Runs (v.step b) from runs_step _ _ _) y <;> rw [h u (by omega)] at z
  --> z : 0 % 256 ≠ 0;  h : ∀ u < v.step b 1 y, v.step b 0 (y + u) = 0
  · omega
  --> c : ℕ;  hc : c < 16777216;  o : ℕ;  z : (c + 16777216 * ((o + u) / v.step b 2 y)) % 256 ≠ 0
  --> t0 : 0 < v.step b 2 y
  --> h : ∀ u < v.step b 1 y, v.step b 0 (y + u) = c + 16777216 * ((o + u) / v.step b 2 y)
  generalize v.step b 2 y = t at *
  --> t : ℕ;  z : (c + 16777216 * ((o + u) / t)) % 256 ≠ 0;  t0 : 0 < t
  --> h : ∀ u < v.step b 1 y, v.step b 0 (y + u) = c + 16777216 * ((o + u) / t)
  --> ⊢ … ≤ if s = 0 then 0 else ↑t / ↑(v.rad s) * ∑ i ∈ range ((n / t + 2) * v.rad s), …
  obtain rfl : c + 16777216 * (o / t) = s := (h 0 (by omega)).symm.trans hs
  --> ⊢ … ≤ if c + 16777216 * (o / t) = 0 then 0 else ↑t / ↑(v.rad (c + 16777216 * (o / t))) * ∑ i ∈ range ((n / t + 2) * v.rad (c + 16777216 * (o / t))), ev b φ k (v.kid (c + 16777216 * (o / t))) ((c + 16777216 * (o / t)) / 16777216 * v.rad (c + 16777216 * (o / t)) + i)
  rw [if_neg (by omega), (v.kid_add ..).1, (v.kid_add ..).2, ← sum_evKid hc (by omega), Nat.add_mul_div_left _ _ (by omega),
    Nat.div_eq_of_lt hc, zero_add]
  --> ⊢ … ≤ ∑ u ∈ range (t * (n / t + 2)), evKid b φ k v (c + 16777216 * (o / t + u / t))
  grw [← sum_window (n := t * _) (c := o % t) (m := n) (fun _ => evKid_nonneg p _)
    (by exact (add_comm ..).trans_le (Nat.add_lt_add (Nat.lt_mul_div_succ n t0) (o.mod_lt t0)).le)]
  --> ⊢ … ≤ ∑ u ∈ range n, evKid b φ k v (c + 16777216 * (o / t + (o % t + u) / t))
  exact sum_le_sum fun u m => by rw [h u ((mem_range.1 m).trans_le l), ← Nat.mul_add_div t0, ← add_assoc, Nat.div_add_mod]

#pace Small.run_le
end
end Small

end

section -- Small.Path



/-! Every sweep that has the needed events is a path of the certificate. -/
namespace Small
open Finset Numerics
noncomputable section

namespace Sweep
variable (σ : Sweep) (p : ℕ)

open Classical in
def earn (g τ k : ℕ) : ℕ := if σ.Occ p k τ then sm_due (40 * g + k) / 2 else 0
def gain (g τ : ℕ) : ℕ := ∑ k ∈ range 40, σ.earn p g τ k

def pot (K t : ℕ) : ℕ := sm_h (K + σ.S t) * ∏ j ∈ range σ.b, sm_h (K + σ.W (t + j))
variable {σ p} {K t τ g s l T w : ℕ}

theorem pot_le (h : T * (sm_h (K + σ.W (t + σ.b)) * sm_h (K + σ.S (t + 1))) ≤ w * (sm_h (K + σ.W t) * sm_h (K + σ.S t))) :
    T * σ.pot K (t + 1) ≤ w * σ.pot K t := by
  obtain ⟨b, e⟩ := Nat.exists_eq_add_one.2 σ.pos
  --> b : ℕ;  e : σ.b = b + 1
  rw [pot, pot, e, prod_range_succ, prod_range_succ']
  --> ⊢ T * (sm_h (K + σ.S (t + 1)) * ((∏ x ∈ range b, sm_h (K + σ.W (t + 1 + x))) * sm_h (K + σ.W (t + 1 + b)))) ≤ w * (sm_h (K + σ.S t) * ((∏ k ∈ range b, sm_h (K + σ.W (t + (k + 1)))) * sm_h (K + σ.W (t + 0))))
  simp only [e, add_assoc, add_comm 1, add_zero] at h ⊢
  --> h : T * (sm_h (K + σ.W (t + (b + 1))) * sm_h (K + σ.S (t + 1))) ≤ w * (sm_h (K + σ.W t) * sm_h (K + σ.S t))
  --> ⊢ T * (sm_h (K + σ.S (t + 1)) * ((∏ x ∈ range b, sm_h (K + σ.W (t + (x + 1)))) * sm_h (K + σ.W (t + (b + 1))))) ≤ w * (sm_h (K + σ.S t) * (… * sm_h (K + σ.W t)))
  refine le_of_eq_of_le ?_ ((Nat.mul_le_mul_left (∏ j ∈ range b, sm_h (K + σ.W (t + (j + 1)))) h).trans_eq ?_) <;> ring

#pace Small.Sweep.pot_le
theorem col_le (C : Small.Col.facts) : sm_Tf (σ.col t) ≤ sm_Tf (idx (σ.W t) (σ.S t) 2 (σ.W (t + σ.b)) (σ.S (t + 1))) := by
  simp only [sm_Tf, col, idx_spec _ _ (min_le_left ..) (σ.W_lt _) (σ.S_lt _), idx_spec _ _ le_rfl (σ.W_lt _) (σ.S_lt _)]
  --> ⊢ sm_col (min 2 (σ.others t) * 3 / 2) (sm_tn (σ.W t) + sm_tn (σ.S t)) (sm_tn (σ.W (t + σ.b)) + sm_tn (σ.S (t + 1))) ≤ sm_col (2 * 3 / 2) (sm_tn (σ.W t) + sm_tn (σ.S t)) (sm_tn (σ.W (t + σ.b)) + sm_tn (σ.S (t + 1)))
  exact (T_le_col (by grw [min_le_left])).2

#pace Small.Sweep.col_le
variable (F : Small.Dag.facts)
include F

theorem state_ok (v : sm_valid l = 1) : sm_stateOK l = 1 := by
  obtain ⟨a, b⟩ := ite_one.1 v
  --> a : sm_st l < sm_nA;  b : sm_link (sm_st l) = 128 * l + 127
  simpa [sm_wordOK, b, Nat.mul_add_div] using F.2.2.2.2.2.2.2.1 _ a

#pace Small.Sweep.state_ok
variable (lay : σ.Layout p)
include lay

theorem Needs.next (n : σ.Needs p g τ) (l : τ < 2 * σ.L) (hg : g < sm_nG) (bd : σ.X τ < sm_bound (p + τ)) (hs : s / 16 = sm_ol g / 5) (m : Has K s (σ.X τ)) :
    let a := sm_next g s
    256 ≤ a ∧ a / 256 < sm_nG ∧ σ.Needs p (a / 256) (τ + 1) ∧ σ.gain p g τ ≤ a % 256 + σ.gain p (a / 256) (τ + 1) := by
  have e := (F.2.2.2.2.2.2.1 g hg (s % 16) (s.mod_lt (by omega))).resolve_left (n.1 ▸ bd.ne_zero)
  --> e : sm_set (sm_ol g / 5 * 16 + s % 16) = 0 ∨ sm_edgeOK g (sm_pos g) (sm_uni (sm_ol g / 5 * 16 + s % 16)) (sm_edge (16 * g + s % 16)) = 1 ∨ sm_banned g (sm_ol g / 5 * 16 + s % 16) 0 = 1 ∨ sm_banned g (sm_ol g / 5 * 16 + s % 16) 1 = 1
  rw [← hs, Nat.div_add_mod', n.1, ← sm_next] at e
  --> e : sm_set s = 0 ∨ sm_edgeOK g (p + τ) (sm_uni s) (sm_next g s) = 1 ∨ sm_banned g s 0 = 1 ∨ sm_banned g s 1 = 1
  have no (i) : sm_banned g s i ≠ 1 := fun h => by
    --> i : ℕ;  h : sm_banned g s i = 1  ⊢ False
    simp only [sm_banned, ite_one, n.1, show (p + τ) / 256 = p / 256 by have := lay.fit; clear * - this l; omega] at h
    --> h : i < sm_io (p / 256) ∧ sm_due (40 * g + 2 * i) % 2 = 1 ∧ sm_meet (sm_uni s) (sm_hit (40 * (p + τ) + 2 * i)) < sm_meet (sm_uni s) (sm_hit (40 * (p + τ) + 2 * i + 1)) ∧ ∀ x < 256, sm_has s x = 0 ∨ sm_meet x (sm_hit (40 * (p + τ) + 2 * i + 1)) = 1
    obtain ⟨a, b, c, d⟩ := h
    --> a : i < sm_io (p / 256);  b : sm_due (40 * g + 2 * i) % 2 = 1
    --> c : sm_meet (sm_uni s) (sm_hit (40 * (p + τ) + 2 * i)) < sm_meet (sm_uni s) (sm_hit (40 * (p + τ) + 2 * i + 1))
    --> d : ∀ x < 256, sm_has s x = 0 ∨ sm_meet x (sm_hit (40 * (p + τ) + 2 * i + 1)) = 1
    obtain ⟨r, l, o⟩ := lay.order i a τ ((d _ m.lt.2).resolve_left (m.2.trans_ne m.1.ne'))
    --> r : ℕ;  l : r ≤ τ;  o : σ.Trig p (2 * i) r
    obtain rfl := l.eq_of_not_lt fun l => (n.2 _ (by replace a := a.trans_le lay.io; clear * - a; omega) b).2 r l o
    --> n : σ.Needs p g r;  l✝ : r < 2 * σ.L;  bd : σ.X r < sm_bound (p + r);  m : Has K s (σ.X r)
    --> e : sm_set s = 0 ∨ sm_edgeOK g (p + r) (sm_uni s) (sm_next g s) = 1 ∨ sm_banned g s 0 = 1 ∨ sm_banned g s 1 = 1
    --> c : sm_meet (sm_uni s) (sm_hit (40 * (p + r) + 2 * i)) < sm_meet (sm_uni s) (sm_hit (40 * (p + r) + 2 * i + 1))
    --> d : ∀ x < 256, sm_has s x = 0 ∨ sm_meet x (sm_hit (40 * (p + r) + 2 * i + 1)) = 1;  l : r ≤ r
    exact c.not_ge ((min_le_left ..).trans ((m.spec F).meet _ o).ge)
  replace e := ite_one.1 ((e.resolve_left fun z => by simpa [z, sm_size] using (m.spec F).spot).resolve_right (not_or_intro (no 0) (no 1)))
  --> e : (sm_next g s < 256 ∧ 0 < ∑ k ∈ range 40, if sm_last ((p + τ) / 256 * 40 + k) ≤ p + τ then sm_due (40 * g + k) % 2 - sm_meet (sm_uni s) (sm_hit (40 * (p + τ) + k)) else 0) ∨ 256 ≤ sm_next g s ∧ sm_next g s / 256 < sm_nG ∧ sm_pos (sm_next g s / 256) = p + τ + 1 ∧ ∑ k ∈ range 40, sm_fee g (sm_next g s / 256) (p + τ) (sm_uni s) k ≤ sm_next g s % 256
  have now (k) : σ.Occ p k τ → sm_meet (sm_uni s) (sm_hit (40 * (p + τ) + k)) = 1 ∨ σ.Occ p k (τ + 1) := fun ⟨q, a, b, c⟩ =>
    b.eq_or_lt.imp (fun e : τ = q => (m.spec F).meet _ (e ▸ c)) (⟨q, a, ·, c⟩)
  have late (k) (l : k < 40) : σ.Occ p k (τ + 1) → p + τ < sm_last ((p + τ) / 256 * 40 + k) := fun ⟨q, a, b, c⟩ => by
    --> k : ℕ;  l : k < 40;  x✝ : σ.Occ p k (τ + 1);  q : ℕ;  a : q < 2 * σ.L;  b : τ + 1 ≤ q
    --> c : σ.Trig p k q  ⊢ p + τ < sm_last ((p + τ) / 256 * 40 + k)
    have f := lay.fit; clear * - F f a b c l
    --> f : p % 256 + 2 * σ.L < 256 ∧ p + 2 * σ.L < sm_nP
    have := (F.2.2.2.2.2.1 (p + q) (by omega) k l).resolve_left fun z => by simp [Trig, z, sm_meet, sm_bit] at c
    --> this : p + q ≤ sm_last ((p + q) / 256 * 40 + k)
    rw [show (p + τ) / 256 = (p + q) / 256 by omega]; /-> ⊢ p + τ < sm_last ((p + q) / 256 * 40 + k) -/ omega
  replace n := n.2
  --> n : ∀ k < 40, sm_due (40 * g + k) % 2 = 1 → σ.Occ p k τ ∧ ∀ s < τ, ¬σ.Trig p k s
  generalize sm_next g s = a at e
  --> a : ℕ
  --> e : (a < 256 ∧ …) ∨ 256 ≤ a ∧ a / 256 < sm_nG ∧ sm_pos (a / 256) = p + τ + 1 ∧ ∑ k ∈ range 40, sm_fee g (a / 256) (p + τ) (sm_uni s) k ≤ a % 256
  --> ⊢ let a := a; …
  have may := (m.spec F).meet
  --> may : ∀ (h : ℕ), sm_meet (σ.X τ) h = 1 → sm_meet (sm_uni s) h = 1
  clear * - n now late e may
  obtain ⟨-, e⟩ | ⟨a1, a2, a3, e⟩ := e
  --> e : 0 < ∑ k ∈ range 40, if sm_last ((p + τ) / 256 * 40 + k) ≤ p + τ then sm_due (40 * g + k) % 2 - sm_meet (sm_uni s) (sm_hit (40 * (p + τ) + k)) else 0
  · refine absurd (sum_eq_zero fun k m => ite_eq_right_iff.2 fun l => ?_) e.ne'
    --> k : ℕ;  m : k ∈ range 40;  l : sm_last ((p + τ) / 256 * 40 + k) ≤ p + τ
    --> ⊢ sm_due (40 * g + k) % 2 - sm_meet (sm_uni s) (sm_hit (40 * (p + τ) + k)) = 0
    rw [mem_range] at m
    --> m : k < 40
    have this (h) := (now k (n k m h).1).imp_right (late k m); clear e; /-> this : sm_due (40 * g + k) % 2 = 1 → sm_meet (sm_uni s) (sm_hit (40 * (p + τ) + k)) = 1 ∨ p + τ < sm_last ((p + τ) / 256 * 40 + k) -/ grind
  --> a1 : 256 ≤ a;  a2 : a / 256 < sm_nG;  a3 : sm_pos (a / 256) = p + τ + 1
  --> e : ∑ k ∈ range 40, sm_fee g (a / 256) (p + τ) (sm_uni s) k ≤ a % 256
  refine ⟨a1, a2, ⟨a3, fun k m y => ?_⟩, ?_⟩
  --> k : ℕ;  m : k < 40;  y : sm_due (40 * (a / 256) + k) % 2 = 1
  --> ⊢ σ.Occ p k (τ + 1) ∧ ∀ s < τ + 1, ¬σ.Trig p k s
  · replace e := ((single_le_sum (fun _ _ => Nat.zero_le _) (mem_range.2 m)).trans e).trans_lt (a.mod_lt (by omega))
    --> e : sm_fee g (a / 256) (p + τ) (sm_uni s) k < 256
    simp only [sm_fee, y] at e
    --> e : (if sm_meet (sm_uni s) (sm_hit (40 * (p + τ) + k)) = 1 then sm_due (40 * g + k) / 2 + 1 * 256 else (if p + τ < sm_last ((p + τ) / 256 * 40 + k) then sm_due (40 * g + k) / 2 - sm_due (40 * (a / 256) + k) / 2 else 0) + (1 - sm_due (40 * g + k) % 2) * 256) < 256
    split at e; /-> h✝ : sm_meet (sm_uni s) (sm_hit (40 * (p + τ) + k)) = 1;  e : sm_due (40 * g + k) / 2 + 1 * 256 < 256 -/ · omega
    --> h✝ : ¬sm_meet (sm_uni s) (sm_hit (40 * (p + τ) + k)) = 1
    --> e : (if p + τ < sm_last ((p + τ) / 256 * 40 + k) then sm_due (40 * g + k) / 2 - sm_due (40 * (a / 256) + k) / 2 else 0) + (1 - sm_due (40 * g + k) % 2) * 256 < 256
    rename_i c
    --> c : ¬sm_meet (sm_uni s) (sm_hit (40 * (p + τ) + k)) = 1
    exact (n k m (by omega)).imp (fun o => (now k o).resolve_left c) fun o => Nat.forall_lt_succ_right.2 ⟨o, mt (may _) c⟩
  --> ⊢ σ.gain p g τ ≤ a % 256 + σ.gain p (a / 256) (τ + 1)
  grw [← e, gain, gain, ← sum_add_distrib]
  --> ⊢ ∑ k ∈ range 40, σ.earn p g τ k ≤ ∑ x ∈ range 40, (sm_fee g (a / 256) (p + τ) (sm_uni s) x + σ.earn p (a / 256) (τ + 1) x)
  refine sum_le_sum fun k m => ?_
  --> k : ℕ;  m : k ∈ range 40
  --> ⊢ σ.earn p g τ k ≤ sm_fee g (a / 256) (p + τ) (sm_uni s) k + σ.earn p (a / 256) (τ + 1) k
  rw [earn]; split_ifs with o; swap; /-> o : ¬σ.Occ p k τ  ⊢ 0 ≤ sm_fee g (a / 256) (p + τ) (sm_uni s) k + σ.earn p (a / 256) (τ + 1) k -/ · exact Nat.zero_le _
  --> o : σ.Occ p k τ
  --> ⊢ sm_due (40 * g + k) / 2 ≤ sm_fee g (a / 256) (p + τ) (sm_uni s) k + σ.earn p (a / 256) (τ + 1) k
  simp only [sm_fee]; split; /-> h✝ : sm_meet (sm_uni s) (sm_hit (40 * (p + τ) + k)) = 1  ⊢ sm_due (40 * g + k) / 2 ≤ sm_due (40 * g + k) / 2 + sm_due (40 * (a / 256) + k) % 2 * 256 + σ.earn p (a / 256) (τ + 1) k -/ · omega
  --> h✝ : ¬sm_meet (sm_uni s) (sm_hit (40 * (p + τ) + k)) = 1
  --> ⊢ sm_due (40 * g + k) / 2 ≤ (if p + τ < sm_last ((p + τ) / 256 * 40 + k) then sm_due (40 * g + k) / 2 - sm_due (40 * (a / 256) + k) / 2 else 0) + (sm_due (40 * (a / 256) + k) % 2 - sm_due (40 * g + k) % 2) * 256 + σ.earn p (a / 256) (τ + 1) k
  replace o := (now k o).resolve_left ‹_›
  --> o : σ.Occ p k (τ + 1)
  rw [earn, if_pos o, if_pos (late k (mem_range.1 m) o)]; clear * -; /-> ⊢ sm_due (40 * g + k) / 2 ≤ … + … + sm_due (40 * (a / 256) + k) / 2 -/ omega

#pace Small.Sweep.Needs.next
theorem Inv.step (C : Small.Col.facts) (I : σ.Inv p t g l) (ht : t < σ.L) : ∃ j < 256, j ≠ 0 ∧ ∃ g' w,
    let x := sm_link (sm_blk l + j)
    σ.Inv p (t + 1) g' (x / 128) ∧ x % 128 + σ.gain p g (2 * t) ≤ sm_bud (p + 2 * t) + σ.gain p g' (2 * (t + 1)) ∧
    sm_val (sm_st (x / 128)) ≤ sm_val (sm_blk l + j) * sm_rad (x % 128) ∧
    sm_Tf (σ.col t) * σ.pot (sm_ik (p / 256)) (t + 1) ≤ w * σ.pot (sm_ik (p / 256)) t ∧
    Leads (sm_step l (σ.W t) (σ.S t)) (sm_val (sm_st l)) (j + 65536 * σ.W (t + σ.b) + 256 * σ.S (t + 1)) w (sm_val (sm_blk l + j)) := by
  obtain ⟨B, x, r, rd, ro, u, fit, -, mid⟩ := ite_one.1 (state_ok F I.valid)
  --> B : sm_blk l < sm_nA;  x : sm_link (sm_blk l) % 128 = 126;  r : sm_row l < sm_nR
  --> rd : 0 < sm_rd (sm_row l);  ro : sm_ro (sm_row l) = sm_ol (sm_node (sm_link (sm_blk l)))
  --> u : sm_term (8 * sm_row l) % 256 = 2 ∨ sm_term (8 * sm_row l) % 256 < 2 ∧ sm_term (8 * sm_row l) % 256 = ∑ j ∈ range (sm_b (sm_node (sm_link (sm_blk l))) - 1), sm_legs (sm_wait (sm_link (sm_blk l)) j)
  --> fit : sm_findT (sm_rlen (sm_term (8 * sm_row l))) 0 (sm_val (sm_st l) / 256) (8 * sm_row l + 1) (sm_blk l) = 511
  --> mid : sm_link (sm_blk l + 1) ≠ 125 ∨ sm_term (8 * sm_row l) % 256 = 0 ∧ 1 < sm_bound (sm_pos (sm_node (sm_link (sm_blk l)))) ∧ (sm_has (sm_rw (sm_term (8 * sm_row l))) 0 = 0 ∨ sm_has (sm_rs (sm_term (8 * sm_row l))) 0 = 0)
  have blk := F.2.2.2.2.2.2.2.1 _ B
  --> blk : sm_wordOK (sm_blk l) (sm_link (sm_blk l)) = 1
  have pe : (p + 2 * t) / 256 = p / 256 := by have := lay.fit; clear * - this ht; /-> this : p % 256 + 2 * σ.L < 256 ∧ p + 2 * σ.L < sm_nP -/ omega
  simp only [sm_wordOK, x, Nat.reduceEqDiff, reduceIte, sm_blockOK, sm_outOK, sm_linkOK, ite_one, I.node, I.needs.1, pe, lay.ib, sm_b] at blk ro u mid
  --> ro : sm_ro (sm_row l) = sm_ol g
  --> u : sm_term (8 * sm_row l) % 256 = 2 ∨ sm_term (8 * sm_row l) % 256 < 2 ∧ sm_term (8 * sm_row l) % 256 = ∑ x ∈ range (σ.b - 1), sm_legs (sm_wait (sm_link (sm_blk l)) x)
  --> mid : sm_link (sm_blk l + 1) ≠ 125 ∨ sm_term (8 * sm_row l) % 256 = 0 ∧ 1 < sm_bound (p + 2 * t) ∧ …
  obtain ⟨hg, ol, kind, bE, bN, out⟩ := blk
  --> hg : g < sm_nG;  ol : sm_ol g < 5 * sm_par 1;  kind : sm_kind (sm_ol g / 5 * 16) = sm_ik (p / 256)
  --> bE : sm_ob (2 * sm_ol g) = sm_bound (p + 2 * t)
  --> bN : sm_ob (2 * sm_ol g + 1) = sm_bound (p + 2 * t + 1)
  obtain ⟨-, -, needs, heads, wait⟩ := I
  --> needs : σ.Needs p g (2 * t);  heads : Heads (sm_ik (p / 256)) (sm_term (8 * sm_row l)) (σ.W t) (σ.S t)
  --> wait : ∀ j < σ.b - 1, Has (sm_ik (p / 256)) (sm_wait (sm_link (sm_blk l)) j) (σ.W (t + 1 + j))
  generalize hh : sm_term _ = h at heads u fit mid
  --> h : ℕ;  hh : sm_term (8 * sm_row l) = h;  heads : Heads (sm_ik (p / 256)) h (σ.W t) (σ.S t)
  --> u : h % 256 = 2 ∨ h % 256 < 2 ∧ h % 256 = ∑ x ∈ range (σ.b - 1), sm_legs (sm_wait (sm_link (sm_blk l)) x)
  --> fit : sm_findT (sm_rlen h) 0 (sm_val (sm_st l) / 256) (8 * sm_row l + 1) (sm_blk l) = 511
  --> mid : sm_link (sm_blk l + 1) ≠ 125 ∨ h % 256 = 0 ∧ 1 < sm_bound (p + 2 * t) ∧ (sm_has (sm_rw h) 0 = 0 ∨ sm_has (sm_rs h) 0 = 0)
  replace u : h % 256 = 2 ∨ h % 256 < 2 ∧ h % 256 = σ.others t := u.imp_right fun ⟨a, b⟩ => ⟨a, b.trans <| sum_congr rfl fun j m =>
    ((wait j (mem_range.1 m)).spec F).legs <| (single_le_sum (f := fun j => sm_legs (sm_wait _ j)) (fun _ _ => Nat.zero_le _) m).trans_lt
      (b ▸ a.trans (by decide))⟩
  have go (a) (z : h % 256 = 0) := lay.go t ht a (by clear * - z u; /-> z : h % 256 = 0  ⊢ σ.others t = 0 -/ omega)
  --> go : 1 < sm_bound (p + 2 * t) → h % 256 = 0 → σ.W (t + σ.b) = 0 ∧ σ.S (t + 1) = 0 → σ.W t = 0 ∧ σ.S t = 0
  obtain ⟨lE, lN⟩ := lay.lt t ht
  --> lE : σ.W (t + σ.b) < sm_bound (p + 2 * t);  lN : σ.S (t + 1) < sm_bound (p + 2 * t + 1)
  obtain ⟨j, hj, j2, mE, mN, w, hw, leads⟩ := heads.leads F hh.symm ro r rd ol kind fit (u.elim (·.le) (·.1.le)) (bE ▸ lE) (bN ▸ lN) (bE ▸ go)
  --> j : ℕ;  hj : j < sm_olen (sm_ol g);  j2 : j + 1 < 256
  --> mE : Has (sm_ik (p / 256)) (sm_oe (sm_ol g) j) (σ.W (t + σ.b))
  --> mN : Has (sm_ik (p / 256)) (sm_on (sm_ol g) j) (σ.S (t + 1));  w : ℕ
  --> hw : sm_Tf (idx (σ.W t) (σ.S t) (h % 256) (σ.W (t + σ.b)) (σ.S (t + 1))) * (sm_h (sm_ik (p / 256) + σ.W (t + σ.b)) * sm_h (sm_ik (p / 256) + σ.S (t + 1))) ≤ w * (sm_h (sm_ik (p / 256) + σ.W t) * sm_h (sm_ik (p / 256) + σ.S t))
  --> leads : Leads (sm_step l (σ.W t) (σ.S t)) (sm_val (sm_st l)) (j + 1 + 65536 * σ.W (t + σ.b) + 256 * σ.S (t + 1)) w (sm_val (sm_blk l + (j + 1)))
  replace out := (out j hj).resolve_right fun ⟨a, b⟩ => by
    --> x✝ : sm_link (sm_blk l + 1) = 125 ∧ sm_legs (sm_oe (sm_ol g) j) + sm_legs (sm_on (sm_ol g) j) = 0
    --> a : sm_link (sm_blk l + 1) = 125;  b : sm_legs (sm_oe (sm_ol g) j) + sm_legs (sm_on (sm_ol g) j) = 0
    --> ⊢ False
    obtain ⟨z, o, n⟩ := mid.neg_resolve_left a
    --> z : h % 256 = 0;  o : 1 < sm_bound (p + 2 * t);  n : sm_has (sm_rw h) 0 = 0 ∨ sm_has (sm_rs h) 0 = 0
    simp only [go o z (mE.zero F mN b), Heads, or_self, Has] at heads; clear * - heads n; /-> heads : (0 < sm_ik (p / 256) ∧ sm_has (sm_rw h) 0 = sm_ik (p / 256)) ∧ 0 < sm_ik (p / 256) ∧ sm_has (sm_rs h) 0 = sm_ik (p / 256) -/ omega
  obtain ⟨xE, xN⟩ := σ.X_eq t
  --> xE : σ.X (2 * t) = σ.W (t + σ.b);  xN : σ.X (2 * t + 1) = σ.S (t + 1)
  obtain ⟨a1, a2, a3, a4⟩ := needs.next F lay (s := sm_oe (sm_ol g) j) (Nat.mul_lt_mul_of_pos_left ht two_pos) hg (xE ▸ lE) (by rw [sm_oe]; clear * -; omega) (xE ▸ mE)
  --> a1 : 256 ≤ sm_next g (sm_oe (sm_ol g) j);  a2 : sm_next g (sm_oe (sm_ol g) j) / 256 < sm_nG
  --> a3 : σ.Needs p (sm_next g (sm_oe (sm_ol g) j) / 256) (2 * t + 1)
  --> a4 : σ.gain p g (2 * t) ≤ sm_next g (sm_oe (sm_ol g) j) % 256 + σ.gain p (sm_next g (sm_oe (sm_ol g) j) / 256) (2 * t + 1)
  obtain ⟨o, out⟩ := out.resolve_left a1.not_gt
  --> o : sm_on (sm_ol g) j / 16 = sm_ol (sm_next g (sm_oe (sm_ol g) j) / 256) / 5
  obtain ⟨c1, -, c3, c4⟩ := a3.next F lay (Nat.mul_le_mul_left 2 ht) a2 (xN ▸ lN) o (xN ▸ mN)
  --> c1 : 256 ≤ sm_next (sm_next g (sm_oe (sm_ol g) j) / 256) (sm_on (sm_ol g) j)
  --> c3 : σ.Needs p (sm_next (sm_next g (sm_oe (sm_ol g) j) / 256) (sm_on (sm_ol g) j) / 256) (2 * t + 1 + 1)
  --> c4 : σ.gain p (sm_next g (sm_oe (sm_ol g) j) / 256) (2 * t + 1) ≤ sm_next (sm_next g (sm_oe (sm_ol g) j) / 256) (sm_on (sm_ol g) j) % 256 + σ.gain p (sm_next (sm_next g (sm_oe (sm_ol g) j) / 256) (sm_on (sm_ol g) j) / 256) (2 * t + 1 + 1)
  obtain ⟨bud, val, v, node, sub, subs⟩ := out.resolve_left c1.not_gt
  --> bud : sm_link (sm_blk l + (j + 1)) % 128 + sm_next g (sm_oe (sm_ol g) j) % 256 + sm_next (sm_next g (sm_oe (sm_ol g) j) / 256) (sm_on (sm_ol g) j) % 256 ≤ sm_bud (p + 2 * t)
  --> val : sm_val (sm_st (sm_link (sm_blk l + (j + 1)) / 128)) ≤ sm_val (sm_blk l + (j + 1)) * sm_rad (sm_link (sm_blk l + (j + 1)) % 128)
  --> v : sm_valid (sm_link (sm_blk l + (j + 1)) / 128) = 1
  --> node : sm_node (sm_link (sm_blk (sm_link (sm_blk l + (j + 1)) / 128))) = sm_next (sm_next g (sm_oe (sm_ol g) j) / 256) (sm_on (sm_ol g) j) / 256
  --> subs : ∀ j_1 < σ.b - 1, sm_sub (if j_1 + 1 = σ.b - 1 then sm_oe (sm_ol g) j else sm_wait (sm_link (sm_blk l)) (j_1 + 1)) (sm_wait (sm_link (sm_blk (sm_link (sm_blk l + (j + 1)) / 128))) j_1) = 1
  have queue (i) (li : i ≤ σ.b - 1) :
      Has (sm_ik (p / 256)) (if i = σ.b - 1 then sm_oe (sm_ol g) j else sm_wait (sm_link (sm_blk l)) i) (σ.W (t + 1 + i)) := by
    split_ifs with e
    --> e : i = σ.b - 1  ⊢ Has (sm_ik (p / 256)) (sm_oe (sm_ol g) j) (σ.W (t + 1 + i))
    exacts [by rwa [e, add_assoc, Nat.add_sub_cancel' σ.pos], wait i (li.lt_of_ne e)]
  have q := queue 0 (Nat.zero_le _)
  --> q : Has (sm_ik (p / 256)) (if 0 = σ.b - 1 then sm_oe (sm_ol g) j else sm_wait (sm_link (sm_blk l)) 0) (σ.W (t + 1 + 0))
  refine ⟨j + 1, j2, j.succ_ne_zero, _, w, ⟨v, node, c3, sub.imp (·.imp q.sub mN.sub) (·.imp mN.sub q.sub),
    fun i li => (queue (i + 1) li).sub (subs i li) |> (add_assoc (t + 1) 1 i ▸ add_comm i 1 ▸ ·)⟩, ?_, val, pot_le (.trans ?_ hw), leads⟩
  --> ⊢ sm_link (sm_blk l + (j + 1)) % 128 + σ.gain p g (2 * t) ≤ sm_bud (p + 2 * t) + σ.gain p (sm_next (sm_next g (sm_oe (sm_ol g) j) / 256) (sm_on (sm_ol g) j) / 256) (2 * (t + 1))
  · rw [Nat.mul_succ]; rw [add_assoc _ 1 1, one_add_one_eq_two] at c4; clear * - a4 c4 bud; /-> c4 : … ≤ … + σ.gain p … (2 * t + 2)  ⊢ … ≤ sm_bud (p + 2 * t) + σ.gain p … (2 * t + 2) -/ omega
  --> ⊢ sm_Tf (σ.col t) * (sm_h (sm_ik (p / 256) + σ.W (t + σ.b)) * sm_h (sm_ik (p / 256) + σ.S (t + 1))) ≤ sm_Tf (idx (σ.W t) (σ.S t) (h % 256) (σ.W (t + σ.b)) (σ.S (t + 1))) * (sm_h (sm_ik (p / 256) + σ.W (t + σ.b)) * sm_h (sm_ik (p / 256) + σ.S (t + 1)))
  refine Nat.mul_le_mul_right _ ?_
  --> ⊢ sm_Tf (σ.col t) ≤ sm_Tf (idx (σ.W t) (σ.S t) (h % 256) (σ.W (t + σ.b)) (σ.S (t + 1)))
  obtain u | ⟨a, u⟩ := u
  --> u : h % 256 = 2
  · rw [u]; /-> ⊢ sm_Tf (σ.col t) ≤ sm_Tf (idx (σ.W t) (σ.S t) 2 (σ.W (t + σ.b)) (σ.S (t + 1))) -/ exact col_le C
  --> a : h % 256 < 2;  u : h % 256 = σ.others t
  · rw [col, ← u, min_eq_right a.le]

#pace Small.Sweep.Inv.step
theorem Inv.path (C : Small.Col.facts) (I : σ.Inv p 0 g l) : ∃ v : Node, v.H = σ.hist σ.L ∧
    v.e + σ.gain p g 0 ≤ ∑ t ∈ range σ.L, sm_bud (p + 2 * t) ∧ ∀ φ, (∀ w, 0 ≤ φ w) →
    1152921504606846976 * (∏ t ∈ range σ.L, (sm_Tf (σ.col t) : ℝ)) * φ v ≤ 1.41421357 ^ v.e * tot σ.b φ σ.L ⟨l, 0, fun _ => 0⟩ := by
  have this (t) (ht : t ≤ σ.L) : ∃ g' l' e, σ.Inv p t g' l' ∧ e + σ.gain p g 0 ≤ ∑ t ∈ range t, sm_bud (p + 2 * t) + σ.gain p g' (2 * t) ∧
      ∀ φ, (∀ w, 0 ≤ φ w) → ∀ k, (∏ t ∈ range t, (sm_Tf (σ.col t) : ℝ)) * σ.pot (sm_ik (p / 256)) t * tot σ.b φ k ⟨l', e, σ.hist t⟩
        ≤ 1.41421357 ^ e * σ.pot (sm_ik (p / 256)) 0 * tot σ.b φ (k + t) ⟨l, 0, fun _ => 0⟩ := by
    induction t with
    --> ht : 0 ≤ σ.L
    --> ⊢ ∃ g' l' e, σ.Inv p 0 g' l' ∧ e + σ.gain p g 0 ≤ ∑ t ∈ range 0, sm_bud (p + 2 * t) + σ.gain p g' (2 * 0) ∧ ∀ (φ : Node → ℝ), (∀ (w : Node), 0 ≤ φ w) → ∀ (k : ℕ), (∏ t ∈ range 0, ↑(sm_Tf (σ.col t))) * ↑(σ.pot (sm_ik (p / 256)) 0) * tot σ.b φ k { l := l', e := e, H := σ.hist 0 } ≤ … * tot σ.b φ (k + 0) { l := l, e := 0, H := fun x => 0 }
    | zero => exact ⟨g, l, 0, I, by simp [hist]⟩
    | succ t ih =>
      --> ih : t ≤ σ.L → ∃ g' l' e, σ.Inv p t g' l' ∧ e + σ.gain p g 0 ≤ ∑ t ∈ range t, sm_bud (p + 2 * t) + σ.gain p g' (2 * t) ∧ ∀ (φ : Node → ℝ), (∀ (w : Node), 0 ≤ φ w) → ∀ (k : ℕ), (∏ t ∈ range t, ↑(sm_Tf (σ.col t))) * ↑(σ.pot (sm_ik (p / 256)) t) * tot σ.b φ k { l := l', e := e, H := σ.hist t } ≤ 1.41421357 ^ e * ↑(σ.pot (sm_ik (p / 256)) 0) * tot σ.b φ (k + t) { l := l, e := 0, H := fun x => 0 }
      --> ht : t + 1 ≤ σ.L
      --> ⊢ ∃ g' l' e, σ.Inv p (t + 1) g' l' ∧ e + σ.gain p g 0 ≤ ∑ t ∈ range (t + 1), sm_bud (p + 2 * t) + σ.gain p g' (2 * (t + 1)) ∧ ∀ (φ : Node → ℝ), (∀ (w : Node), 0 ≤ φ w) → ∀ (k : ℕ), (∏ t ∈ range (t + 1), ↑(sm_Tf (σ.col t))) * ↑(σ.pot (sm_ik (p / 256)) (t + 1)) * tot σ.b φ k { l := l', e := e, H := σ.hist (t + 1) } ≤ … * tot σ.b φ (k + (t + 1)) { l := l, e := 0, H := fun x => 0 }
      obtain ⟨g', l', e, J, a, b⟩ := ih (by omega)
      --> g' l' e : ℕ;  J : σ.Inv p t g' l'
      --> a : e + σ.gain p g 0 ≤ ∑ t ∈ range t, sm_bud (p + 2 * t) + σ.gain p g' (2 * t)
      --> b : ∀ (φ : Node → ℝ), (∀ (w : Node), 0 ≤ φ w) → ∀ (k : ℕ), (∏ t ∈ range t, ↑(sm_Tf (σ.col t))) * ↑(σ.pot (sm_ik (p / 256)) t) * tot σ.b φ k { l := l', e := e, H := σ.hist t } ≤ 1.41421357 ^ e * ↑(σ.pot (sm_ik (p / 256)) 0) * tot σ.b φ (k + t) { l := l, e := 0, H := fun x => 0 }
      obtain ⟨j, hj, j0, g2, w, J, c, val, hw, leads⟩ := J.step F lay C ht
      --> j : ℕ;  hj : j < 256;  j0 : j ≠ 0;  g2 w : ℕ;  J : σ.Inv p (t + 1) g2 (sm_link (sm_blk l' + j) / 128)
      --> c : sm_link (sm_blk l' + j) % 128 + σ.gain p g' (2 * t) ≤ sm_bud (p + 2 * t) + σ.gain p g2 (2 * (t + 1))
      --> val : sm_val (sm_st (sm_link (sm_blk l' + j) / 128)) ≤ sm_val (sm_blk l' + j) * sm_rad (sm_link (sm_blk l' + j) % 128)
      --> hw : sm_Tf (σ.col t) * σ.pot (sm_ik (p / 256)) (t + 1) ≤ w * σ.pot (sm_ik (p / 256)) t
      --> leads : Leads (sm_step l' (σ.W t) (σ.S t)) (sm_val (sm_st l')) (j + 65536 * σ.W (t + σ.b) + 256 * σ.S (t + 1)) w (sm_val (sm_blk l' + j))
      refine ⟨_, _, e + sm_link (sm_blk l' + j) % 128, J, by rw [sum_range_succ]; clear * - a c; omega, fun φ h k => ?_⟩
      --> φ : Node → ℝ;  h : ∀ (w : Node), 0 ≤ φ w;  k : ℕ
      --> ⊢ … * tot σ.b φ k { l := sm_link (sm_blk l' + j) / 128, e := e + sm_link (sm_blk l' + j) % 128, H := σ.hist (t + 1) } ≤ 1.41421357 ^ (e + sm_link (sm_blk l' + j) % 128) * ↑(σ.pot (sm_ik (p / 256)) 0) * …
      have o := @Leads.le_tot σ.b k (j + 65536 * σ.W (t + σ.b) + 256 * σ.S (t + 1)) w (sm_val (sm_blk l' + j)) φ ⟨l', e, σ.hist t⟩ h
        (by simpa only [Node.step, σ.heads_eq lay.b_le, Node.val] using leads)
      have s {E N} (_ : E < 256) (_ : N < 256) : j + 65536 * E + 256 * N < 16777216 ∧ (j + 65536 * E + 256 * N) % 256 = j
        ∧ (j + 65536 * E + 256 * N) / 256 % 65536 = 256 * E + N := by clear a c val hw ht j0; omega
      simp only [Node.kid, Node.rad, Node.word, s (σ.W_lt _) (σ.S_lt _)] at o
      replace o := o trivial j0 val; replace b := b φ h (k + 1)
      --> o : ↑w / ↑(sm_rad (sm_link (sm_blk l' + j) % 128)) * tot σ.b φ k { l := sm_link (sm_blk l' + j) / 128, e := e + sm_link (sm_blk l' + j) % 128, H := push (σ.hist t) (256 * σ.W (t + σ.b) + σ.S (t + 1)) } ≤ tot σ.b φ (k + 1) { l := l', e := e, H := σ.hist t }
      --> b : … * tot σ.b φ (k + 1) { l := l', e := e, H := σ.hist t } ≤ … * tot σ.b φ (k + 1 + t) { l := l, e := 0, H := fun x => 0 }
      have r := F.1 _ (Nat.mod_lt (sm_link (sm_blk l' + j)) (by decide))
      --> r : ↑(sm_rad (sm_link (sm_blk l' + j) % 128)) ≤ 1.41421357 ^ (sm_link (sm_blk l' + j) % 128)
      clear * - o b r h hw
      generalize sm_link _ = x at *
      --> x : ℕ;  o : ↑w / ↑(sm_rad (x % 128)) * tot σ.b φ k { l := x / 128, e := e + x % 128, H := … } ≤ …
      --> r : ↑(sm_rad (x % 128)) ≤ 1.41421357 ^ (x % 128)
      --> ⊢ … * tot σ.b φ k { l := x / 128, e := e + x % 128, H := σ.hist (t + 1) } ≤ 1.41421357 ^ (e + x % 128) * ↑(σ.pot (sm_ik (p / 256)) 0) * …
      rw [div_mul_eq_mul_div, div_le_iff₀ ((Nat.cast_pos (α := ℝ) (n := sm_rad _)).2 (Nat.succ_pos _)), ← hist] at o
      --> o : ↑w * tot σ.b φ k { l := x / 128, e := e + x % 128, H := σ.hist t.succ } ≤ … * ↑(sm_rad (x % 128))
      have := @tot_nonneg σ.b (k + 1) φ ⟨l', e, σ.hist t⟩ h
      --> this : 0 ≤ tot σ.b φ (k + 1) { l := l', e := e, H := σ.hist t }
      rw [← Nat.cast_le (α := ℝ), Nat.cast_mul, Nat.cast_mul] at hw
      --> hw : ↑(sm_Tf (σ.col t)) * ↑(σ.pot (sm_ik (p / 256)) (t + 1)) ≤ ↑w * ↑(σ.pot (sm_ik (p / 256)) t)
      replace o := o.trans (mul_le_mul_of_nonneg_left r this)
      --> o : … ≤ … * 1.41421357 ^ (x % 128)
      rw [prod_range_succ, pow_add, show k + (t + 1) = k + 1 + t by omega]
      --> ⊢ (∏ x ∈ range t, ↑(sm_Tf (σ.col x))) * ↑(sm_Tf (σ.col t)) * ↑(σ.pot (sm_ik (p / 256)) (t + 1)) * … ≤ 1.41421357 ^ e * 1.41421357 ^ (x % 128) * ↑(σ.pot (sm_ik (p / 256)) 0) * tot σ.b φ (k + 1 + t) { l := l, e := 0, H := fun x => 0 }
      linear_combination 1.41421357 ^ (x % 128) * b + (∏ t ∈ range t, (sm_Tf (σ.col t) : ℝ)) *
        ((σ.pot (sm_ik (p / 256)) t : ℝ) * o + mul_le_mul_of_nonneg_right hw (@tot_nonneg σ.b k φ ⟨x / 128, e + x % 128, σ.hist (t + 1)⟩ h))
  --> this : ∀ t ≤ σ.L, ∃ g' l' e, σ.Inv p t g' l' ∧ e + σ.gain p g 0 ≤ ∑ t ∈ range t, sm_bud (p + 2 * t) + σ.gain p g' (2 * t) ∧ ∀ (φ : Node → ℝ), (∀ (w : Node), 0 ≤ φ w) → ∀ (k : ℕ), (∏ t ∈ range t, ↑(sm_Tf (σ.col t))) * ↑(σ.pot (sm_ik (p / 256)) t) * tot σ.b φ k { l := l', e := e, H := σ.hist t } ≤ 1.41421357 ^ e * ↑(σ.pot (sm_ik (p / 256)) 0) * tot σ.b φ (k + t) { l := l, e := 0, H := fun x => 0 }
  obtain ⟨g', l', e, J, a, b⟩ := this _ le_rfl
  --> g' l' e : ℕ;  J : σ.Inv p σ.L g' l'
  --> a : e + σ.gain p g 0 ≤ ∑ t ∈ range σ.L, sm_bud (p + 2 * t) + σ.gain p g' (2 * σ.L)
  --> b : ∀ (φ : Node → ℝ), (∀ (w : Node), 0 ≤ φ w) → ∀ (k : ℕ), (∏ t ∈ range σ.L, ↑(sm_Tf (σ.col t))) * ↑(σ.pot (sm_ik (p / 256)) σ.L) * tot σ.b φ k { l := l', e := e, H := σ.hist σ.L } ≤ 1.41421357 ^ e * ↑(σ.pot (sm_ik (p / 256)) 0) * tot σ.b φ (k + σ.L) { l := l, e := 0, H := fun x => 0 }
  refine ⟨⟨l', e, _⟩, rfl, a.trans_eq (add_eq_left.2 (sum_eq_zero fun _ _ => if_neg fun ⟨_, a, b, _⟩ => a.not_ge b)), fun φ h => ?_⟩
  --> φ : Node → ℝ;  h : ∀ (w : Node), 0 ≤ φ w
  --> ⊢ … * φ { l := l', e := e, H := σ.hist σ.L } ≤ 1.41421357 ^ { l := l', e := e, H := σ.hist σ.L }.e * …
  replace b := b φ h 0
  --> b : … * tot σ.b φ 0 … ≤ … * tot σ.b φ (0 + σ.L) { l := l, e := 0, H := fun x => 0 }
  have v := (ite_one.1 (state_ok F J.valid)).2.2.2.2.2.2.2.1.resolve_left (by simp [J.node, J.needs.1, lay.stop])
  --> v : 1152921504606846976 ≤ sm_val (sm_st l')
  have z : 0 < sm_h (sm_ik (p / 256) + 0) := by
    obtain ⟨-, m⟩ | ⟨m, -⟩ := I.heads <;> simpa [σ.S_zero] using Nat.pos_of_lt_mul_left (m.spec F).inv
  have e (t) (c : t = 0 ∨ t = σ.L) : σ.pot (sm_ik (p / 256)) t = sm_h (sm_ik (p / 256) + 0) ^ (σ.b + 1) := by
    clear * - c
    rw [pot, σ.S_zero _ (c.imp (by simp [·]) (·.ge)), prod_congr rfl fun j m => by rw [σ.W_zero _ (by grind)]]; /-> ⊢ sm_h (sm_ik (p / 256) + 0) * ∏ j ∈ range σ.b, sm_h (sm_ik (p / 256) + 0) = … -/ simp [pow_succ']
  --> ⊢ … * φ { l := l', e := e✝, H := σ.hist σ.L } ≤ 1.41421357 ^ { l := l', e := e✝, H := σ.hist σ.L }.e * …
  rw [e _ (.inl rfl), e _ (.inr rfl), zero_add, tot, sum_congr rfl fun y m => ev_zero.trans (if_pos (mem_range.1 m)),
    sum_const, card_range, Node.val] at b
  --> b : … * ↑(sm_h (sm_ik (p / 256) + 0) ^ (σ.b + 1)) * sm_val (sm_st ….l) • φ { l := l', e := e✝, H := σ.hist σ.L } ≤ 1.41421357 ^ e✝ * ↑(sm_h (sm_ik (p / 256) + 0) ^ (σ.b + 1)) * tot σ.b φ σ.L { l := l, e := 0, H := fun x => 0 }
  replace b := (mul_le_mul_of_nonneg_left (nsmul_le_nsmul_left (h _) v) (mul_nonneg (prod_nonneg fun _ _ => Nat.cast_nonneg _) (Nat.cast_nonneg _))).trans b
  --> b : (∏ i ∈ range σ.L, ↑(sm_Tf (σ.col i))) * … * 1152921504606846976 • … ≤ …
  rw [nsmul_eq_mul, Nat.cast_ofNat] at b
  --> b : … * (1152921504606846976 * …) ≤ …
  exact le_of_mul_le_mul_left (by linear_combination b) (Nat.cast_pos.2 (pow_pos z (σ.b + 1)))

#pace Small.Sweep.Inv.path
end Sweep
end
end Small

end

section -- Small.Events





/-! A polymer has the events that its root needs, or is covered. -/
namespace Small
open Finset Base Bethe Numerics
open Eff (pt)
open Flm (mkKey cutAt cutOf cov)
noncomputable section
attribute [local irreducible] fl_all
variable {n : Fin 3 → ℕ} {G : Finset Bond} {f g j k m p r w x z : ℕ} {c : ℕ → ℕ}

theorem meet_eq (l : z < 8) (a : sm_bit x z = 1) (b : sm_bit w z = 1) : sm_meet x w = 1 :=
  min_eq_left (.trans (by rw [a, b]) (single_le_sum (fun _ _ => Nat.zero_le _) (mem_range.2 l)))

#pace Small.meet_eq
theorem Box.dims (P : Box n) : sm_n0 (num n) = n 0 ∧ sm_n1 (num n) = n 1 ∧ sm_n2 (num n) = n 2 := by
  simp only [sm_n0, sm_n1, sm_n2, P.num_spec, Nat.sub_add_cancel (P.pos _), and_self]

#pace Small.Box.dims
namespace Poly
variable (P : Poly n G)
include P

theorem core : Flm.Core (verts G) :=
  have : wB G ≤ pB (verts G) := single_le_sum (f := wB) (fun _ _ => wB_nonneg _) (by simp [subset_bonds])
  (phiB_support (P.isPoly.wB_pos.trans_le (this.trans (pB_le_phiB ..))).ne').imp_right (·.2)

#pace Small.Poly.core
theorem cov_of_all (F : Ok) (hc : ∀ f < 12, c f ≤ cutOf n (verts G) f) (h : fl_all (mkKey n c) = 1) : cov (verts G) :=
  have m := mem_polys.1 P.mem
  (Flm.allCov_of_all F.cov F.kids h).of_mkKey P.core (subset_bonds.1 m.1) m.2.2 P.le16 hc

#pace Small.Poly.cov_of_all
theorem order (h : sm_wallsOK p (n 1 * n 0) (n 1) (n 2) = 1) (U : Upright n G (sm_io (p / 256)))
    (lt : ∀ s < 2 * (n 1 * n 0), P.sweep.X s < sm_bound (p + s)) (i) (hi : i < sm_io (p / 256)) (s) (t : P.sweep.Trig p (2 * i + 1) s) :
    ∃ r ≤ s, P.sweep.Trig p (2 * i) r := by
  obtain ⟨io, h⟩ := ite_one.1 h
  --> io : sm_io (p / 256) ≤ min 2 (2 * n 1 - 2)
  --> h : ∀ k < 2 * sm_io (p / 256), ∀ q < 16 * (n 1 * n 0), sm_bound (p + q / 8) ≤ 1 ∨ n 2 ≤ q % 8 ∨ sm_bit (sm_hit (40 * (p + q / 8) + k)) (q % 8) = sm_wall (n 1) (n 2) k q
  replace h (k l) {q} (m : bondOf n q ∈ G) := ((h k l q (P.bondOf_lt m).1).resolve_left fun c => by
    --> k : ℕ;  l : k < 2 * sm_io (p / 256);  q : ℕ;  m : bondOf n q ∈ G;  c : sm_bound (p + q / 8) ≤ 1
    --> ⊢ False
    have := (P.bondOf_lt m).1
    --> this : q < 16 * (n 1 * n 0)
    simpa [Nat.lt_one_iff.1 ((lt (q / 8) (by clear * - this; omega)).trans_le c)] using P.bit_X.2 m).resolve_left (P.bondOf_lt m).2.not_ge
  --> h : ∀ k < 2 * sm_io (p / 256), ∀ {q : ℕ}, bondOf n q ∈ G → …
  obtain ⟨z, l, e⟩ := exists_ne_zero_of_sum_ne_zero (Nat.one_le_iff_ne_zero.1 (min_eq_left_iff.1 t))
  --> z : ℕ;  l : z ∈ range 8
  --> e : sm_bit (P.sweep.X s) z * sm_bit (sm_hit (40 * (p + s) + (2 * i + 1))) z ≠ 0
  obtain ⟨q, rfl, rfl⟩ : ∃ q, q / 8 = s ∧ q % 8 = z := ⟨_, div_mod_eq (mem_range.1 l)⟩
  --> ⊢ ∃ r ≤ q / 8, P.sweep.Trig p (2 * i) r
  obtain ⟨m, e⟩ := (mul_ne_zero_iff.1 e).imp (P.bit_X.1 ∘ Nat.mod_two_ne_zero.1) Nat.mod_two_ne_zero.1
  --> m : bondOf n q ∈ G;  e : sm_hit (40 * (p + q / 8) + (2 * i + 1)) / 2 ^ (q % 8) % 2 = 1
  rw [le_min_iff] at io
  --> io : sm_io (p / 256) ≤ 2 ∧ sm_io (p / 256) ≤ 2 * n 1 - 2
  have o : OnWall n G (2 * i + 1) q := ⟨(h _ (Nat.mul_le_mul_left 2 hi) m).symm.trans e, m⟩
  obtain ⟨r, o, l⟩ : ∃ r, OnWall n G (2 * i) r ∧ r / 8 ≤ q / 8 := by
    clear * - o U hi io
    obtain rfl | rfl : i = 1 ∨ i = 0 := by omega
    --> ⊢ ∃ r, OnWall n G (2 * 1) r ∧ r / 8 ≤ q / 8
    · exact U.2 hi q o
    --> ⊢ ∃ r, OnWall n G (2 * 0) r ∧ r / 8 ≤ q / 8
    obtain ⟨r, a, l⟩ := U.1 hi q o
    --> r : ℕ;  a : OnWall n G 0 r;  l : r / (16 * n 1) ≤ q / (16 * n 1)
    refine ⟨r, a, ?_⟩
    --> ⊢ r / 8 ≤ q / 8
    simp [OnWall, sm_wall, ← Nat.div_div_eq_div_mul] at a o l
    --> a : r / 16 % n 1 = 0 ∧ bondOf n r ∈ G;  o : q / 16 % n 1 + q / 8 % 2 + 1 = n 1 ∧ bondOf n q ∈ G
    --> l : r / 16 / n 1 ≤ q / 16 / n 1
    have := Nat.mul_le_mul_left (n 1) l; have := (r / 16).div_add_mod (n 1); have := (q / 16).div_add_mod (n 1)
    --> this✝¹ : n 1 * (r / 16 / n 1) ≤ n 1 * (q / 16 / n 1)
    --> this✝ : n 1 * (r / 16 / n 1) + r / 16 % n 1 = r / 16
    --> this : n 1 * (q / 16 / n 1) + q / 16 % n 1 = q / 16
    omega
  exact ⟨_, l, meet_eq (r.mod_lt (by decide)) (P.bit_X.2 o.2) ((h _ (Nat.mul_lt_mul_of_pos_left hi two_pos) o.2).trans o.1)⟩

#pace Small.Poly.order
theorem layout (h : sm_layoutOK p (n 0) (n 1) (n 2) = 1) (walls : sm_wallsOK p (n 1 * n 0) (n 1) (n 2) = 1)
    (U : Upright n G (sm_io (p / 256))) : 0 < sm_ik (p / 256) ∧ P.sweep.Layout p := by
  obtain ⟨a, b, ib, ik, stop, h⟩ := ite_one.1 h
  --> a : p % 256 + 2 * (n 1 * n 0) < 256;  b : p + 2 * (n 1 * n 0) < sm_nP;  ib : sm_ib (p / 256) = n 1
  --> ik : 0 < sm_ik (p / 256);  stop : sm_bound (p + 2 * (n 1 * n 0)) = 0
  --> h : ∀ t < n 1 * n 0, (t / n 1 + 1 < n 0 ∧ 2 ^ n 2 ≤ sm_bound (p + 2 * t) ∨ t / n 1 + 1 = n 0 ∧ sm_bound (p + 2 * t) = 1) ∧ (2 ^ n 2 ≤ sm_bound (p + 2 * t + 1) ∨ t % n 1 + 1 = n 1 ∧ sm_bound (p + 2 * t + 1) = 1)
  have lt {i t} : bundle n G i t < 2 ^ n 2 := pack_lt (P.inc_le i) fun z l h => (P.inc_spec l h).2.1
  have z {x b u v : ℕ} (e : u = v ∧ b = 1) (h : ∀ {z}, sm_bit x z = 1 → u < v) : x < b :=
    e.2 ▸ Nat.lt_one_iff.2 (by_contra fun z => (h (low_high z).choose_spec.1).ne e.1)
  have lt (t) (l : t < n 1 * n 0) : bundle n G 0 (t + n 1) < sm_bound (p + 2 * t) ∧ bundle n G 1 (t + 1) < sm_bound (p + 2 * t + 1) := by
    have i {z} := P.inner (t := t) (z := z)
    --> i : ∀ {z : ℕ}, (sm_bit (out n G 0 t) z = 1 → t / n 1 + 1 < n 0) ∧ (sm_bit (out n G 1 t) z = 1 → t % n 1 + 1 < n 1)
    simp only [← bundle_add.1, ← bundle_add.2] at i
    --> i : ∀ {z : ℕ}, (sm_bit (bundle n G 0 (t + n 1)) z = 1 → t / n 1 + 1 < n 0) ∧ (sm_bit (bundle n G 1 (t + 1)) z = 1 → t % n 1 + 1 < n 1)
    exact (h t l).imp (·.elim (lt.trans_le ·.2) (z · i.1)) (·.elim lt.trans_le (z · i.2))
  refine ⟨ik, P.order walls U fun s l => ?_, (le_min_iff.1 (ite_one.1 walls).1).1, ⟨a, b⟩, ib, (P.le16 1).trans (by decide), stop, lt, fun t l b o z => ?_⟩
  --> s : ℕ;  l : s < 2 * (n 1 * n 0)  ⊢ P.sweep.X s < sm_bound (p + s)
  · clear * - lt l
    obtain ⟨t, rfl | rfl⟩ := s.even_or_odd' <;> simp only [Sweep.X_eq, ← add_assoc, lt t (by omega)]
  --> t : ℕ;  l : t < P.sweep.L;  b : 1 < sm_bound (p + 2 * t);  o : P.sweep.others t = 0
  --> z : P.sweep.W (t + P.sweep.b) = 0 ∧ P.sweep.S (t + 1) = 0  ⊢ P.sweep.W t = 0 ∧ P.sweep.S t = 0
  · have := ((h t l).1.resolve_right (b.ne' ·.2)).1
    --> this : t / n 1 + 1 < n 0
    exact ⟨P.go this o z, P.go this o z⟩

#pace Small.Poly.layout
theorem onLat_trig (o : ¬P.sweep.Occ p k 0) (t) (l : t < n 1 * n 0) : OnLat n G (fun x y z => sm_trig (num n) p k (x * n 1 + y) z ≠ 1) t := by
  have l8 {i z} (b : sm_bit (out n G i t) z = 1) := (P.pt_lt (ends_mem (P.bit_out.1 b)).1).2.2.2.1
  --> l8 : ∀ {i : Fin 3} {z : ℕ}, sm_bit (out n G i t) z = 1 → z < 8
  obtain ⟨xE, xN⟩ := P.sweep.X_eq t
  --> xE : P.sweep.X (2 * t) = P.sweep.W (t + P.sweep.b);  xN : P.sweep.X (2 * t + 1) = P.sweep.S (t + 1)
  simp only [bundle_add] at xE xN
  --> xE : P.sweep.X (2 * t) = out n G 0 t;  xN : P.sweep.X (2 * t + 1) = out n G 1 t
  simp only [OnLat, sm_trig, ne_eq, ite_one, P.dims, add_one_mul, add_right_comm _ (n 1), ← add_assoc _ (t % _), Nat.div_add_mod']
  refine ⟨fun z b => ?_, fun z b => ?_⟩
  --> z : ℕ;  b : sm_bit (out n G 0 t) z = 1  ⊢ (long)
  · have k (h) := o ⟨2 * t, Nat.mul_lt_mul_of_pos_left l two_pos, Nat.zero_le _, meet_eq (l8 b) (xE ▸ b) h⟩
    --> o : ¬P.sweep.Occ p k✝ 0;  k : sm_bit (sm_hit (40 * (p + 2 * t) + k✝)) z = 1 → False  ⊢ (long)
    exact ⟨(·.1.elim (P.inner.1 b).ne k), fun h => k (by simpa using h.2.2.1)⟩
  --> z : ℕ;  b : sm_bit (out n G 1 t) z = 1  ⊢ (long)
  · have k (h) := o ⟨2 * t + 1, Nat.mul_le_mul_left 2 l, Nat.zero_le _, meet_eq (l8 b) (xN ▸ b) h⟩
    --> o : ¬P.sweep.Occ p k✝ 0;  k : sm_bit (sm_hit (40 * (p + (2 * t + 1)) + k✝)) z = 1 → False  ⊢ (long)
    refine ⟨(·.2.1.elim (P.inner.2 b).ne k), (·.2.2.2.elim ?_ k)⟩
    --> x✝ : ((t + 1) / n 1 + 1 = n 0 ∨ sm_bit (sm_hit (40 * (p + 2 * (t + 1)) + k✝)) z = 1) ∧ ((t + 1) % n 1 + 1 = n 1 ∨ sm_bit (sm_hit (40 * (p + (2 * (t + 1) + 1)) + k✝)) z = 1) ∧ (t + 1 < n 1 ∨ sm_bit (sm_hit (40 * (p + 2 * (t + 1 - n 1)) + k✝)) z = 1) ∧ ((t + 1) % n 1 = 0 ∨ sm_bit (sm_hit (40 * (p + (2 * (t + 1 - 1) + 1)) + k✝)) z = 1)
    --> ⊢ (t + 1) % n 1 = 0 → False
    rw [← Nat.mod_add_mod, Nat.mod_eq_of_lt (P.inner.2 b)]; /-> ⊢ t % n 1 + 1 = 0 → False -/ nofun

#pace Small.Poly.onLat_trig
theorem lt_cutOf (h : sm_eventOK (num n) p k f j = 1) (o : ¬P.sweep.Occ p k 0) : f < 12 ∧ j < cutOf n (verts G) f := by
  simp only [sm_eventOK, ite_one, P.dims] at h
  --> h : (f < 12 ∧ j < 15 ∨ f = 12 ∧ j < n 0 ∨ f = 13 ∧ j < n 1 ∨ f = 14 ∧ j < n 2) ∧ ∀ t < n 1 * n 0, ∀ z < n 2, sm_cond (num n) f j (t / n 1) (t % n 1) z = 0 ∨ ∏ w ∈ range (z + 1), sm_trig (num n) p k t w = 1 ∨ ∀ w < n 2, w < z ∨ sm_trig (num n) p k t w = 1
  by_contra! c
  --> c : f < 12 → cutOf n (verts G) f ≤ j  ⊢ False
  obtain ⟨s, m, e⟩ : ∃ s ∈ verts G, f < 12 ∧ cutAt n f s ≤ j ∨ f = 12 ∧ s 0 = j ∨ f = 13 ∧ s 1 = j ∨ f = 14 ∧ s 2 = j := by
    obtain ⟨a, b⟩ | ⟨a, b⟩ | ⟨a, b⟩ | ⟨a, b⟩ := h.1
    --> a : f < 12;  b : j < 15
    · exact ((Flm.cutOf_le.1 (c a)).resolve_left b.not_ge).imp fun _ h => ⟨h.1, .inl ⟨a, h.2⟩⟩
    --> a : f = 12;  b : j < n 0
    all_goals simpa [a] using exists_coord P.mem b
  obtain ⟨x, y, z, rfl⟩ := P.exists_pt m
  --> x y z : ℕ;  m : pt x y z ∈ verts G
  --> e : f < 12 ∧ cutAt n f (pt x y z) ≤ j ∨ f = 12 ∧ pt x y z 0 = ↑j ∨ f = 13 ∧ pt x y z 1 = ↑j ∨ f = 14 ∧ pt x y z 2 = ↑j
  obtain ⟨-, hy, hz, -, ht⟩ := P.pt_lt m
  --> hy : y < n 1;  hz : z < n 2;  ht : x * n 1 + y < n 1 * n 0
  obtain ⟨⟨u, hu, a⟩, v, l, hv, b⟩ := P.lateral (P.onLat_trig o) m
  --> u : ℕ;  hu : u ≤ z;  a : sm_trig (num n) p k (x * n 1 + y) u ≠ 1;  v : ℕ;  l : v < n 2;  hv : z ≤ v
  --> b : sm_trig (num n) p k (x * n 1 + y) v ≠ 1
  obtain h | h | h := h.2 _ ht z hz
  --> h : sm_cond (num n) f j ((x * n 1 + y) / n 1) ((x * n 1 + y) % n 1) z = 0
  · have k (a) : sm_face (num n) a x y z = Flm.faceDist n a (pt x y z) := by
      simp only [sm_face, Flm.faceDist, P.dims, apply_ite n, apply_ite (pt x y z), apply_ite Int.toNat]; rfl
    simp only [div_mod_eq hy, sm_cond, k, ← Int.natCast_inj (n := j)] at h
    --> h : (if f < 12 ∧ Flm.faceDist n (fl_p f) (pt x y z) + Flm.faceDist n (fl_q f) (pt x y z) ≤ j ∨ f = 12 ∧ ↑x = ↑j ∨ f = 13 ∧ ↑y = ↑j ∨ f = 14 ∧ ↑z = ↑j then 1 else 0) = 0
    exact one_ne_zero ((if_pos e).symm.trans h)
  --> h : ∏ w ∈ range (z + 1), sm_trig (num n) p k (x * n 1 + y) w = 1
  · exact a (prod_eq_one_iff.1 h u (mem_range_succ_iff.2 hu))
  --> h : ∀ w < n 2, w < z ∨ sm_trig (num n) p k (x * n 1 + y) w = 1
  · exact (h v l).elim hv.not_gt b

#pace Small.Poly.lt_cutOf
variable (F : Ok) (u : m = 0 → ¬cov (verts G))
include F u

theorem earns (ok : ∀ i < k, sm_due (40 * g + i) = 0 ∨ sm_eventOK (num n) p i (sm_ef (sm_pos g / 256 * 40 + i)) (sm_ej (sm_pos g / 256 * 40 + i)) = 1)
    (hc : ∀ f < 12, c f ≤ cutOf n (verts G) f) (h : sm_earns k g m (mkKey n c) w = 1) :
    (∀ i < k, sm_due (40 * g + i) % 2 = 1 → P.sweep.Occ p i 0) ∧ w ≤ ∑ i ∈ range k, P.sweep.earn p g 0 i := by
  have no {c} (hc) : ¬(m = 0 ∧ fl_all (mkKey n c) = 1) := fun h => u h.1 (P.cov_of_all F hc h.2)
  induction k generalizing c w with rw [sm_earns] at h
  --> ok : ∀ i < 0, sm_due (40 * g + i) = 0 ∨ sm_eventOK (num n) p i (sm_ef (sm_pos g / 256 * 40 + i)) (sm_ej (sm_pos g / 256 * 40 + i)) = 1
  --> ⊢ (∀ i < 0, sm_due (40 * g + i) % 2 = 1 → P.sweep.Occ p i 0) ∧ w ≤ ∑ i ∈ range 0, P.sweep.earn p g 0 i
  | zero => exact ⟨nofun, ((ite_one.1 h).resolve_right (no hc)).le⟩
  | succ k ih =>
    --> ih : ∀ {w : ℕ} {c : ℕ → ℕ}, (∀ i < k, sm_due (40 * g + i) = 0 ∨ sm_eventOK (num n) p i (sm_ef (sm_pos g / 256 * 40 + i)) (sm_ej (sm_pos g / 256 * 40 + i)) = 1) → (∀ f < 12, c f ≤ cutOf n (verts G) f) → sm_earns k g m (mkKey n c) w = 1 → (∀ i < k, sm_due (40 * g + i) % 2 = 1 → P.sweep.Occ p i 0) ∧ w ≤ ∑ i ∈ range k, P.sweep.earn p g 0 i
    --> ok : ∀ i < k + 1, …
    --> ⊢ (∀ i < k + 1, sm_due (40 * g + i) % 2 = 1 → P.sweep.Occ p i 0) ∧ w ≤ ∑ i ∈ range (k + 1), P.sweep.earn p g 0 i
    simp only [k.add_one_ne_zero, if_false, Nat.add_sub_cancel, ite_one] at h
    rw [Nat.forall_lt_succ_right] at ok ⊢
    --> ok : (∀ m < k, sm_due (40 * g + m) = 0 ∨ sm_eventOK (num n) p m (sm_ef (sm_pos g / 256 * 40 + m)) (sm_ej (sm_pos g / 256 * 40 + m)) = 1) ∧ (sm_due (40 * g + k) = 0 ∨ sm_eventOK (num n) p k (sm_ef (sm_pos g / 256 * 40 + k)) (sm_ej (sm_pos g / 256 * 40 + k)) = 1)
    --> ⊢ ((∀ m < k, sm_due (40 * g + m) % 2 = 1 → P.sweep.Occ p m 0) ∧ (sm_due (40 * g + k) % 2 = 1 → P.sweep.Occ p k 0)) ∧ …
    rw [sum_range_succ]
    --> ⊢ … ∧ w ≤ ∑ x ∈ range k, P.sweep.earn p g 0 x + P.sweep.earn p g 0 k
    by_cases! o : sm_due (40 * g + k) = 0 ∨ P.sweep.Occ p k 0
    --> o : sm_due (40 * g + k) = 0 ∨ P.sweep.Occ p k 0
    · have := ih ok.1 hc h.1
      --> this : (∀ i < k, sm_due (40 * g + i) % 2 = 1 → P.sweep.Occ p i 0) ∧ w - sm_due (40 * g + k) / 2 ≤ ∑ i ∈ range k, P.sweep.earn p g 0 i
      obtain o | o := o <;> simpa [o, Sweep.earn] using this
    --> o : sm_due (40 * g + k) ≠ 0 ∧ ¬P.sweep.Occ p k 0
    obtain ⟨a, b⟩ := P.lt_cutOf (ok.2.resolve_left o.1) o.2
    --> a : sm_ef (sm_pos g / 256 * 40 + k) < 12
    --> b : sm_ej (sm_pos g / 256 * 40 + k) < cutOf n (verts G) (sm_ef (sm_pos g / 256 * 40 + k))
    generalize sm_ef _ = f, sm_ej _ = j at a b h
    --> f j : ℕ;  a : f < 12;  b : j < cutOf n (verts G) f
    --> h : sm_earns k g m (mkKey n c) (w - sm_due (40 * g + k) / 2) = 1 ∧ (sm_due (40 * g + k) = 0 ∨ 12 ≤ f ∨ m = 0 ∧ fl_all (mkKey n c + (j + 1 - fl_kd (mkKey n c) f) * fl_unit f) = 1 ∨ sm_due (40 * g + k) % 2 = 0 ∧ sm_earns k g m (mkKey n c + (j + 1 - fl_kd (mkKey n c) f) * fl_unit f) w = 1)
    have e : mkKey n c + (j + 1 - fl_kd (mkKey n c) f) * fl_unit f = mkKey n fun d => c d + if d = f then j + 1 - c f else 0 := by
      rw [Flm.kd_mkKey P.le16 (fun f l => (hc f l).trans_lt (Flm.cutOf_lt _ _ f l)) (a.trans (by decide))]
      --> ⊢ mkKey n c + (j + 1 - Flm.keyDigit n c (if f < 12 then f else f / 2 + 6)) * fl_unit f = …
      simp [mkKey_eq, add_mul, sum_add_distrib, a, fl_unit, Flm.keyDigit, add_assoc]
    replace hc (d) (l : d < 12) : c d + (if d = f then j + 1 - c f else 0) ≤ cutOf n (verts G) d := by
      split_ifs with e; /-> e : d = f  ⊢ c d + (j + 1 - c f) ≤ cutOf n (verts G) d -/ exacts [by subst e; exact add_tsub_eq_max.trans_le (max_le (hc d l) b), hc d l]
    rw [e] at h
    --> h : … ∧ (sm_due (40 * g + k) = 0 ∨ 12 ≤ f ∨ m = 0 ∧ fl_all (mkKey n fun d => c d + if d = f then j + 1 - c f else 0) = 1 ∨ sm_due (40 * g + k) % 2 = 0 ∧ sm_earns k g m (mkKey n fun d => c d + if d = f then j + 1 - c f else 0) w = 1)
    obtain ⟨z, h⟩ := ((h.2.resolve_left o.1).resolve_left a.not_ge).resolve_left (no hc)
    --> z : sm_due (40 * g + k) % 2 = 0
    --> h : sm_earns k g m (mkKey n fun d => c d + if d = f then j + 1 - c f else 0) w = 1
    exact (ih ok.1 hc h).imp (⟨·, by simp [z]⟩) le_add_right

#pace Small.Poly.earns
theorem path (h : sm_rootOK (num n) m r = 1) (U : Upright n G (sm_flips r)) :
    ∃ v : Node, v.H = P.sweep.hist (n 1 * n 0) ∧ v.e ≤ sm_re r ∧ ∀ φ, (∀ w, 0 ≤ φ w) →
    1152921504606846976 * (∏ t ∈ range (n 1 * n 0), (sm_Tf (P.sweep.col t) : ℝ)) * φ v ≤ 1.41421357 ^ v.e * rootSum r φ := by
  simp only [sm_rootOK, ite_one, P.dims] at h
  obtain ⟨-, rb, rc, lay, valid, node, hW, hS, wait, ok, e, walls⟩ := h
  --> rb : sm_rb r = n 1;  rc : sm_rc r = n 0
  --> lay : sm_layoutOK (sm_pos (sm_rnode r)) (n 0) (n 1) (n 2) = 1;  valid : sm_valid (sm_rl r) = 1
  --> node : sm_node (sm_link (sm_blk (sm_rl r))) = sm_rnode r
  --> hW : sm_has (sm_rw (sm_term (8 * sm_row (sm_rl r)))) 0 = sm_ik (sm_pos (sm_rnode r) / 256)
  --> hS : sm_has (sm_rs (sm_term (8 * sm_row (sm_rl r)))) 0 = sm_ik (sm_pos (sm_rnode r) / 256)
  --> wait : ∀ j < n 1 - 1, sm_has (sm_wait (sm_link (sm_blk (sm_rl r))) j) 0 = sm_ik (sm_pos (sm_rnode r) / 256)
  --> ok : ∀ k < 40, sm_due (40 * sm_rnode r + k) = 0 ∨ sm_eventOK (num n) (sm_pos (sm_rnode r)) k (sm_ef (sm_pos (sm_rnode r) / 256 * 40 + k)) (sm_ej (sm_pos (sm_rnode r) / 256 * 40 + k)) = 1
  --> e : sm_earns 40 (sm_rnode r) m (281474976710656 * num n) (sm_thr r) = 1
  --> walls : sm_wallsOK (sm_pos (sm_rnode r)) (n 1 * n 0) (n 1) (n 2) = 1
  obtain ⟨K, lay⟩ := P.layout lay walls U
  --> K : 0 < sm_ik (sm_pos (sm_rnode r) / 256);  lay : P.sweep.Layout (sm_pos (sm_rnode r))
  obtain ⟨needs, gain⟩ := P.earns F u (c := 0) (w := sm_thr r) ok (by simp) (by simpa [mkKey_eq] using e)
  --> needs : ∀ i < 40, sm_due (40 * sm_rnode r + i) % 2 = 1 → P.sweep.Occ (sm_pos (sm_rnode r)) i 0
  --> gain : sm_thr r ≤ ∑ i ∈ range 40, P.sweep.earn (sm_pos (sm_rnode r)) (sm_rnode r) 0 i
  have W {t} (l) := P.sweep.W_zero t (.inl l)
  --> W : ∀ {t : ℕ}, t < P.sweep.b → P.sweep.W t = 0
  obtain ⟨v, a, b, c⟩ := Sweep.Inv.path F.dag lay F.col ⟨valid, node, ⟨rfl, fun k l h => ⟨needs k l h, nofun⟩⟩,
    by rw [W (P.pos 1), Sweep.S_zero _ _ (.inl rfl)]; exact .inl ⟨⟨K, hW⟩, K, hS⟩, fun j l => by rw [W (by clear * - l; omega)]; /-> j : ℕ;  l : j < P.sweep.b - 1  ⊢ Has (sm_ik (sm_pos (sm_rnode r) / 256)) (sm_wait (sm_link (sm_blk (sm_rl r))) j) 0 -/ exact ⟨K, wait j l⟩⟩
  --> v : Node;  a : v.H = P.sweep.hist P.sweep.L
  --> b : v.e + P.sweep.gain (sm_pos (sm_rnode r)) (sm_rnode r) 0 ≤ ∑ t ∈ range P.sweep.L, sm_bud (sm_pos (sm_rnode r) + 2 * t)
  --> c : ∀ (φ : Node → ℝ), (∀ (w : Node), 0 ≤ φ w) → (1152921504606846976 * ∏ t ∈ range P.sweep.L, ↑(sm_Tf (P.sweep.col t))) * φ v ≤ 1.41421357 ^ v.e * tot P.sweep.b φ P.sweep.L { l := sm_rl r, e := 0, H := fun x => 0 }
  simp only [rootSum, sm_re, rb, rc]
  --> ⊢ ∃ v, v.H = P.sweep.hist (n 1 * n 0) ∧ v.e ≤ ∑ x ∈ range (n 1 * n 0), sm_bud (sm_pos (sm_rnode r) + 2 * x) - sm_thr r ∧ ∀ (φ : Node → ℝ), (∀ (w : Node), 0 ≤ φ w) → … ≤ 1.41421357 ^ v.e * tot (n 1) φ (n 1 * n 0) (root r)
  exact ⟨v, a, Nat.le_sub_of_add_le (add_le_of_add_le_left b gain), c⟩

#pace Small.Poly.path
end Poly
end
end Small

end

section -- Small.Tree





/-! The tree search pays for all the positions that it is given. -/
namespace Small
open Finset Base Numerics Chance
noncomputable section
attribute [local irreducible] sm_tie sm_key sm_open sm_eval sm_score sm_turn sm_at sm_get
variable {f k m n r y L R : ℕ} {v w : Node} {d : Draw} {S T : Set (ℕ ⊕ ℕ)} {X Y : Draw → ℕ} {a b : ℝ} {H Z Z' : ℕ → ℕ}

def read (r m : ℕ) (v : Node) (f : ℕ) (d : Draw) : ℕ :=
  let t := (m - 3) / 4096 * sm_rb r + sm_flip f 1 (sm_rb r) ((m - 3) / 256 % 16)
  let k := if m = 0 then app20 (sm_open v.e r) v.H else if m < 3 then keyOf r v else colOf r v.H t
  if 2 < m then min 1 (sm_deg k (sm_lift k (part d t)) (sm_flip f 2 ((m - 3) % 16) ((m - 3) / 16 % 16)))
  else if k = 0 then 0 else if m = 2 then sm_turn f k else weigh r m (sm_box k) f v (lifts r v.H d)
def one (r m k : ℕ) (v : Node) (y : ℕ) : Draw → ℕ := app20 (sm_one k v.l y v.e r m) v.H

theorem leaf_eq : leaf r m v = fun d => read r m v (randint d 0 (sm_images r)) d := by
  ext; unfold leaf read weigh keyOf app20 Eff.app30; /-> x✝ : Draw  ⊢ (long) -/ rfl
#pace Small.leaf_eq
theorem leaf_low (h : (if m = 0 then app20 (sm_open v.e r) v.H else keyOf r v) = k) (l : m < 3 := by decide) :
    leaf r m v d = letI f := randint d 0 (sm_images r)
      if k = 0 then 0 else if m = 2 then sm_turn f k else weigh r m (sm_box k) f v (lifts r v.H d) := by
  simp only [leaf_eq, read]; rw [if_neg (by omega), if_pos l, h]

#pace Small.leaf_low
theorem uses_lifts {α} (c : ℕ → ℕ) (g : (ℕ → ℕ) → α) (h : ∀ Z Z', (∀ t < L, Z t = Z' t) → g Z = g Z') :
    Uses (slots (fun _ => False) fun _ => True) fun d => g fun t => sm_lift (c t) (part d t) := by
  convert (Uses.sum fun t (_ : t ∈ range L) => ((show Uses _ (sm_lift (c t)) from uses_zs ..).part (i := t) (S := slots (fun _ => False) fun _ => True) trivial).map
    fun z s => if s = t then z else 0).map g using 2
  --> x✝ : Draw
  --> ⊢ (g fun t => sm_lift (c t) (part x✝ t)) = g (∑ i ∈ range L, fun s => if s = i then sm_lift (c i) (part x✝ i) else 0)
  exact h _ _ fun t l => by simp [l]

#pace Small.uses_lifts
theorem uses_leaf (r m v) : Uses .univ (leaf r m v) := by
  rw [leaf_eq]
  --> ⊢ Uses Set.univ fun d => read r m v (randint d 0 (sm_images r)) d
  refine (uses_rand _ (Set.mem_univ _)).bind _ fun f => ?_
  --> f : ℕ  ⊢ Uses Set.univ (read r m v f)
  refine uses_ite (fun _ => ((uses_zs ..).part (Set.mem_univ _)).map fun z => min 1 (sm_deg _ z _)) fun _ =>
    uses_ite (fun _ => .const _) fun _ => uses_ite (fun _ => .const _) fun _ =>
    (uses_lifts (L := sm_rb r * sm_rc r) _ _ fun Z Z' e => ?_).mono (Set.subset_univ _)
  --> x✝² : ¬2 < m
  --> x✝¹ : ¬(if m = 0 then app20 (sm_open v.e r) v.H else if m < 3 then keyOf r v else colOf r v.H ((m - 3) / 4096 * sm_rb r + sm_flip f 1 (sm_rb r) ((m - 3) / 256 % 16))) = 0
  --> x✝ : ¬m = 2;  Z Z' : ℕ → ℕ;  e : ∀ t < sm_rb r * sm_rc r, Z t = Z' t
  --> ⊢ weigh r m (sm_box (if m = 0 then app20 (sm_open v.e r) v.H else if m < 3 then keyOf r v else colOf r v.H ((m - 3) / 4096 * sm_rb r + sm_flip f 1 (sm_rb r) ((m - 3) / 256 % 16)))) f v Z = weigh r m (sm_box (if m = 0 then app20 (sm_open v.e r) v.H else if m < 3 then keyOf r v else colOf r v.H ((m - 3) / 4096 * sm_rb r + sm_flip f 1 (sm_rb r) ((m - 3) / 256 % 16)))) f v Z'
  have this (b a) : words (sm_rb r * sm_rc r) b a f v.H Z = words (sm_rb r * sm_rc r) b a f v.H Z' := by
    unfold words bitAt; rw [show byte _ _ Z = byte (sm_rb r * sm_rc r) v.H Z' by ext; /-> ⊢ byte (sm_rb r * sm_rc r) v.H Z x✝¹ x✝ = byte (sm_rb r * sm_rc r) v.H Z' x✝¹ x✝ -/ simp +contextual only [byte, e]]
  unfold weigh
  dsimp only; rw [this, prod_congr rfl fun t m => congrArg (sm_liftw (colOf r v.H t)) (e t (mem_range.1 m))]

#pace Small.uses_leaf
theorem one_zero : one r m 0 v y = fun d => leaf r m v (part d 0) := by ext; rw [one, app20, fix_eqn% sm_one]; exact if_pos rfl
#pace Small.one_zero
theorem one_succ : one r m (k + 1) v y = fun d => let s := v.step (sm_rb r) 0 y
    if s = 0 then 0 else one r m k (v.kid s) (s / 16777216 * v.rad s + randint d (k + 1) (v.rad s)) d := by
  ext; rw [one, app20, fix_eqn% sm_one]; exact if_neg k.succ_ne_zero

#pace Small.one_succ
theorem uses_one (r m) : ∀ k v y, Uses (slots (0 < ·) (· = 0)) (one r m k v y)
  | 0, _, _ => one_zero ▸ (uses_leaf ..).part rfl
  | k + 1, _, _ => one_succ ▸ uses_ite (fun _ => .const _) fun _ => (uses_rand _ (by exact k.succ_pos)).bind (fun u => one r m k _ (_ + u)) fun _ => uses_one ..

#pace Small.uses_one
theorem one_eq (h : fin (sm_rb r) k v y d = some w) : one r m k v y d = leaf r m w (part d 0) := by
  induction k generalizing v y with simp only [fin, Option.ite_none_right_eq_some, Option.some_inj] at h
  --> h : y < v.val ∧ v = w  ⊢ one r m 0 v y d = leaf r m w (part d 0)
  | zero => rw [one_zero, h.2]
  --> ih : ∀ {y : ℕ} {v : Node}, fin (sm_rb r) k v y d = some w → one r m k v y d = leaf r m w (part d 0)
  --> h : (y < v.val ∧ v.step (sm_rb r) 0 y % 256 ≠ 0) ∧ fin (sm_rb r) k (v.kid (v.step (sm_rb r) 0 y)) (v.step (sm_rb r) 0 y / 16777216 * v.rad (v.step (sm_rb r) 0 y) + randint d (k + 1) (v.rad (v.step (sm_rb r) 0 y))) d = some w
  --> ⊢ one r m (k + 1) v y d = leaf r m w (part d 0)
  | succ k ih => rw [one_succ]; /-> ⊢ (fun d => have s := v.step (sm_rb r) 0 y; if s = 0 then 0 else one r m k (v.kid s) (s / 16777216 * v.rad s + randint d (k + 1) (v.rad s)) d) d = leaf r m w (part d 0) -/ exact (if_neg fun z => h.1.2 (by rw [z])).trans (ih h.2)

#pace Small.one_eq
def decay (x : ℕ) : ℝ := Real.exp (-(x / 4294967296))
theorem decay_le (x) : decay x ≤ 1 := Real.exp_le_one_iff.2 (neg_nonpos.2 (by positivity))
#pace Small.decay_le
@[simp] theorem decay_zero : decay 0 = 1 := by simp [decay]
#pace Small.decay_zero
def Pays (S : Set (ℕ ⊕ ℕ)) (X : Draw → ℕ) (a : ℝ) : Prop := Uses S X ∧ mean (fun d => decay (X d)) ≤ Real.exp (-a)

namespace Pays
theorem const (h : a ≤ n / 4294967296) : Pays S (fun _ => n) a := ⟨.const _, by simpa [decay]⟩
#pace Small.Pays.const
theorem zero (h : a ≤ 0) : Pays S (fun _ => 0) a := const (by simpa)
#pace Small.Pays.zero
theorem mono (h : Pays S X a) (l : b ≤ a) : Pays S X b := ⟨h.1, h.2.trans (by simpa)⟩
#pace Small.Pays.mono
theorem ite {P : Prop} [Decidable P] (x : P → Pays S X a) (y : ¬P → Pays S Y a) : Pays S (fun d => if P then X d else Y d) a := by
  split_ifs with h; /-> h : P  ⊢ Pays S (fun d => X d) a -/ exacts [x h, y h]
#pace Small.Pays.ite
theorem add (x : Pays (slots (fun _ => True) (· ≤ f)) X a) (y : Pays (slots (fun _ => True) (· ≤ f)) Y b) :
    Pays (slots (fun _ => True) (· ≤ f + 1)) (fun d => X (part d (f + 1)) + Y d) (a + b) := by
  refine ⟨(x.1.part (by exact le_refl (f + 1))).map₂ (y.1.mono slots_mono) _, ?_⟩
  --> ⊢ (mean fun d => decay ((fun d => X (part d (f + 1)) + Y d) d)) ≤ Real.exp (-(a + b))
  have e (x y) : decay (x + y) = decay x * decay y := by simp only [decay, Nat.cast_add, add_div, neg_add, Real.exp_add]
  simp only [e, neg_add, Real.exp_add]
  --> ⊢ (mean fun d => decay (X (part d (f + 1))) * decay (Y d)) ≤ Real.exp (-a) * Real.exp (-b)
  rw [mean_mul ((x.1.map decay).part (S := slots (fun _ => False) (· = f + 1)) rfl) (y.1.map _) slots_disj, mean_part (x.1.map decay)]
  --> ⊢ ((mean fun d => decay (X d)) * mean fun d => decay (Y d)) ≤ Real.exp (-a) * Real.exp (-b)
  exact mul_le_mul x.2 y.2 (mean_nonneg fun _ => Real.exp_nonneg _) (Real.exp_nonneg _)
#pace Small.Pays.add
theorem toOver (h : Pays S X a) : Over (fun d => X d / 4294967296) a := ⟨(h.1.mono S.subset_univ).map (fun x : ℕ => (x / 4294967296 : ℝ)), h.2⟩
#pace Small.Pays.toOver
end Pays

theorem rR_pos (r) : 0 < sm_rR r := by rw [sm_rR]; /-> ⊢ 0 < sm_ceil 64 (min 3000000000000000000 (fn_theta * sm_scale r (sm_re r) / (1.271 * ↑(sm_mu r) + 1e-30))) - 2 + 1 -/ exact Nat.add_one_pos _
#pace Small.rR_pos
theorem muldiv_le (a b c) : sm_muldiv a b c * c ≤ a * b := by
  conv_rhs => rw [← a.div_add_mod' c]
  --> ⊢ sm_muldiv a b c * c ≤ (a / c * c + a % c) * b
  rw [sm_muldiv, add_mul, add_mul, mul_right_comm, add_le_add_iff_left]
  --> ⊢ (if b < 1073741824 then a % c * b / c else a % c * (b / 4096) / c * 4096) * c ≤ a % c * b
  split_ifs
  --> h✝ : b < 1073741824  ⊢ a % c * b / c * c ≤ a % c * b
  · exact Nat.div_mul_le_self ..
  --> h✝ : ¬b < 1073741824  ⊢ a % c * (b / 4096) / c * 4096 * c ≤ a % c * b
  · grw [mul_right_comm, Nat.div_mul_le_self, mul_assoc, Nat.div_mul_le_self]

#pace Small.muldiv_le
variable {g : Node → Draw → ℝ} (ug : ∀ w, Uses .univ (g w)) (g0 : ∀ w d, 0 ≤ g w d) (g1 : ∀ w d, decay (leaf r 0 w d) + g w d ≤ 1)
include ug g1

theorem mean_one (k v y) : mean (fun d => decay (one r 0 k v y d)) + ev (sm_rb r) (fun w => mean (g w)) k v y ≤ 1 := by
  have a := ((uses_one r 0 k v y).mono (Set.subset_univ _)).map decay
  --> a : Uses Set.univ fun d => decay (one r 0 k v y d)
  have b := ((uses_fin (sm_rb r) k v y).mono (Set.subset_univ _)).bind (fun o d => o.elim 0 (g · (part d 0)))
    fun | none => .const 0 | some w => (ug w).part trivial
  --> b : Uses Set.univ fun d => (fin (sm_rb r) k v y d).elim 0 fun x => g x (part d 0)
  rw [← mean_fin g ug, ← mean_add a b]
  --> ⊢ (mean fun d => decay (one r 0 k v y d) + (fin (sm_rb r) k v y d).elim 0 fun x => g x (part d 0)) ≤ 1
  refine (mean_mono (a.map₂ b _) (T := ∅) (.const 1) fun d => ?_).trans (mean_const 1).le
  --> d : Draw  ⊢ (decay (one r 0 k v y d) + (fin (sm_rb r) k v y d).elim 0 fun x => g x (part d 0)) ≤ 1
  cases h : fin (sm_rb r) k v y d
  --> h : fin (sm_rb r) k v y d = none
  --> ⊢ (decay (one r 0 k v y d) + none.elim 0 fun x => g x (part d 0)) ≤ 1
  exacts [by simpa using decay_le _, one_eq h ▸ g1 ..]

#pace Small.mean_one
include g0

theorem pays_dart (v : Node) {ρ : ℝ} (R0 : 0 < R) (ρ1 : ρ * R ≤ 1) (s : n ≤ R) : Pays (slots (fun _ => True) (· ≤ f))
    (fun d => if randint d 0 R < n then one r 0 k v (y + randint d 0 R) d else 0)
    (ρ * ∑ u ∈ range n, ev (sm_rb r) (fun w => mean (g w)) k v (y + u)) := by
  have φ0 (w) := mean_nonneg (g0 w)
  --> φ0 : ∀ (w : Node), 0 ≤ mean (g w)
  have u (u) := uses_ite (fun _ : u < n => uses_one r 0 k v (y + u)) fun _ => .const 0
  --> u : ∀ (u : ℕ), Uses (slots (fun x => 0 < x) fun x => x = 0) fun d => if u < n then one r 0 k v (y + u) d else 0
  refine ⟨(uses_rand R (by trivial)).bind _ fun j => (u j).mono slots_mono,
    (mean_bind_randint R0 _ (fun j => (u j).map decay) (lt_irrefl 0)).trans_le (.trans ?_ (Real.one_sub_le_exp_neg _))⟩
  --> ⊢ (∑ k_1 ∈ range R, mean fun d => decay (if k_1 < n then one r 0 k v (y + k_1) d else 0)) / ↑R ≤ 1 - ρ * …
  rw [div_le_iff₀ (by positivity)]
  --> ⊢ … ≤ (1 - …) * ↑R
  obtain ⟨j, rfl⟩ := Nat.exists_eq_add_of_le s
  --> j : ℕ;  R0 : 0 < n + j;  ρ1 : ρ * ↑(n + j) ≤ 1;  s : n ≤ n + j
  --> ⊢ (∑ k_1 ∈ range (n + j), …) ≤ … * ↑(n + j)
  have a := sum_le_sum fun u (_ : u ∈ range n) => mean_one ug g1 k v (y + u)
  --> a : ∑ i ∈ range n, ((mean fun d => decay (one r 0 k v (y + i) d)) + ev (sm_rb r) (fun w => mean (g w)) k v (y + i)) ≤ ∑ i ∈ range n, 1
  have b := mul_le_of_le_one_left (sum_nonneg fun u (_ : u ∈ range n) => @ev_nonneg (sm_rb r) k _ v φ0 (y + u)) ρ1
  --> b : ρ * ↑(n + j) * ∑ i ∈ range n, ev (sm_rb r) (fun w => mean (g w)) k v (y + i) ≤ ∑ i ∈ range n, ev (sm_rb r) (fun w => mean (g w)) k v (y + i)
  rw [sum_range_add, sum_congr rfl fun u m => by rw [mean_congr fun _ => by rw [if_pos (mem_range.1 m)]]]
  --> ⊢ ((∑ u ∈ range n, mean fun x => decay (one r 0 k v (y + u) x)) + ∑ x ∈ range j, mean fun d => decay (if n + x < n then one r 0 k v (y + (n + x)) d else 0)) ≤ …
  simp [sum_add_distrib] at a b ⊢; /-> a : (∑ x ∈ range n, mean fun d => decay (one r 0 k v (y + x) d)) + ∑ x ∈ range n, ev (sm_rb r) (fun w => mean (g w)) k v (y + x) ≤ ↑n;  b : ρ * (↑n + ↑j) * … ≤ …  ⊢ … + ↑j ≤ … * (↑n + ↑j) -/ linarith only [a, b]

#pace Small.pays_dart
theorem pays_many (f k y n) (v : Node) {ρ : ℝ} (R0 : 0 < R) (ρ0 : 0 ≤ ρ) (ρ1 : ρ * R ≤ 1) : Pays (slots (fun _ => True) (· ≤ f))
    (fun d => app20 (sm_many f k v.l y n R v.e r) v.H d) (ρ * ∑ u ∈ range n, ev (sm_rb r) (fun w => mean (g w)) k v (y + u)) := by
  have φ0 (w) := mean_nonneg (g0 w)
  --> φ0 : ∀ (w : Node), 0 ≤ mean (g w)
  induction f using Nat.strong_induction_on generalizing k y n v ρ R with | _ f ih =>
  --> ih : ∀ m < f, ∀ {R : ℕ} (k y n : ℕ) (v : Node) {ρ : ℝ}, 0 < R → 0 ≤ ρ → ρ * ↑R ≤ 1 → Pays (slots (fun x => True) fun x => x ≤ m) (fun d => app20 (sm_many m k v.l y n R v.e r) v.H d) (ρ * ∑ u ∈ range n, ev (sm_rb r) (fun w => mean (g w)) k v (y + u))
  have all {S} : Pays S (fun _ => 4294967296 * n) (ρ * ∑ u ∈ range n, ev (sm_rb r) (fun w => mean (g w)) k v (y + u)) := .const <|
    (mul_le_of_le_one_left (sum_nonneg fun _ _ => ev_nonneg φ0 _) ((le_mul_of_one_le_right ρ0 (Nat.one_le_cast.2 R0)).trans ρ1)).trans <|
    (sum_le_sum fun _ _ => le_of_add_le_of_nonneg_right (mean_one ug g1 ..) (mean_nonneg fun _ => Real.exp_nonneg _)).trans_eq (by simp)
  --> all : ∀ {S : Set (ℕ ⊕ ℕ)}, Pays S (fun x => 4294967296 * n) (ρ * ∑ u ∈ range n, ev (sm_rb r) (fun w => mean (g w)) k v (y + u))
  conv => enter [2, d]; rw [app20, fix_eqn% sm_many]
  refine .ite (fun _ => all) fun f0 => ?_
  --> f0 : ¬f = 0  ⊢ (long)
  obtain _ | f := f; /-> ih : ∀ m < 0, ∀ {R : ℕ} (k y n : ℕ) (v : Node) {ρ : ℝ}, 0 < R → 0 ≤ ρ → ρ * ↑R ≤ 1 → Pays (slots (fun x => True) fun x => x ≤ m) (fun d => app20 (sm_many m k v.l y n R v.e r) v.H d) (ρ * ∑ u ∈ range n, ev (sm_rb r) (fun w => mean (g w)) k v (y + u));  f0 : ¬0 = 0  ⊢ (long) -/ · exact (f0 rfl).elim
  --> ih : ∀ m < f + 1, …;  f0 : ¬f + 1 = 0  ⊢ (long)
  replace ih := @ih f f.lt_succ_self
  --> ih : ∀ {R : ℕ} (k y n : ℕ) (v : Node) {ρ : ℝ}, 0 < R → 0 ≤ ρ → ρ * ↑R ≤ 1 → Pays (slots (fun x => True) fun x => x ≤ f) (fun d => app20 (sm_many f k v.l y n R v.e r) v.H d) …
  --> ⊢ (long)
  simp only [Nat.add_sub_cancel]
  generalize hs : sm_step _ _ _ = st
  --> st : ℕ → ℕ → ℕ
  --> hs : sm_step v.l (sm_sel (sm_rb r - 1) (v.H 0) (v.H 1) (v.H 2) (v.H 3) (v.H 4) (v.H 5) (v.H 6) (v.H 7) (v.H 8) (v.H 9) (v.H 10) (v.H 11) (v.H 12) (v.H 13) (v.H 14) (v.H 15) (v.H 16) (v.H 17) (v.H 18) (v.H 19) % 65536 / 256) (v.H 0 % 256) = st
  --> ⊢ (long)
  obtain rfl : v.step (sm_rb r) = st := hs
  generalize hu : (if n ≤ R ∨ k = 0 then 0 else v.step (sm_rb r) 1 y) = u
  --> u : ℕ;  hu : (if n ≤ R ∨ k = 0 then 0 else v.step (sm_rb r) 1 y) = u  ⊢ (long)
  generalize hm : min n _ = m
  --> m : ℕ;  hm : min n (max R u) = m  ⊢ (long)
  replace hu (l : ¬m ≤ R) : k ≠ 0 ∧ m ≤ v.step (sm_rb r) 1 y := by
    have := (le_max_iff.1 (hm.ge.trans (min_le_right ..))).resolve_left l
    --> this : m ≤ u
    split_ifs at hu with c <;> subst hu
    --> c : n ≤ R ∨ k = 0;  hm : min n (max R 0) = m;  this : m ≤ 0
    exacts [(l (this.trans R.zero_le)).elim, ⟨(not_or.1 c).2, this⟩]
  obtain ⟨n, rfl⟩ := Nat.exists_eq_add_of_le (hm.ge.trans (min_le_left ..))
  --> all : ∀ {S : Set (ℕ ⊕ ℕ)}, Pays S (fun x => 4294967296 * (m + n)) (ρ * ∑ u ∈ range (m + n), …)
  --> hm : min (m + n) (max R u) = m  ⊢ (long)
  generalize hs : (if m ≤ R then 0 else v.step (sm_rb r) 0 y) = s
  --> s : ℕ;  hs : (if m ≤ R then 0 else v.step (sm_rb r) 0 y) = s  ⊢ (long)
  generalize ht : (if s = 0 then 0 else v.step (sm_rb r) 2 y) = t
  --> t : ℕ;  ht : (if s = 0 then 0 else v.step (sm_rb r) 2 y) = t  ⊢ (long)
  generalize hP : (if s = 0 then 1 else _) = P
  --> P : ℕ;  hP : (if s = 0 then 1 else sm_muldiv R (sm_rad (sm_link (sm_blk v.l + s % 256) % 128)) t) = P
  --> ⊢ (long)
  refine .ite (fun _ => all) fun P0 => .ite (fun z => .zero (mul_nonpos_of_nonneg_of_nonpos ρ0 (sum_nonpos fun _ _ => ?_))) fun _ => ?_
  --> P0 : ¬P = 0
  --> z : k = 0 ∧ sm_open v.e r (v.H 0) (v.H 1) (v.H 2) (v.H 3) (v.H 4) (v.H 5) (v.H 6) (v.H 7) (v.H 8) (v.H 9) (v.H 10) (v.H 11) (v.H 12) (v.H 13) (v.H 14) (v.H 15) (v.H 16) (v.H 17) (v.H 18) (v.H 19) = 0
  --> x✝ : x✝¹ ∈ range (m + n)  ⊢ ev (sm_rb r) (fun w => mean (g w)) k v (y + x✝¹) ≤ 0
  · rw [z.1, ev_zero, mean_congr fun d => (g0 v d).antisymm' (by
      --> d : Draw  ⊢ g v d ≤ 0
      have := g1 v d; rw [leaf_low (k := 0) (by rw [if_pos rfl, app20, z.2])] at this; simpa using this)]; /-> ⊢ (if y + x✝¹ < v.val then mean fun d => 0 else 0) ≤ 0 -/ simp
  --> P0 : ¬P = 0
  --> x✝ : ¬(k = 0 ∧ sm_open v.e r (v.H 0) (v.H 1) (v.H 2) (v.H 3) (v.H 4) (v.H 5) (v.H 6) (v.H 7) (v.H 8) (v.H 9) (v.H 10) (v.H 11) (v.H 12) (v.H 13) (v.H 14) (v.H 15) (v.H 16) (v.H 17) (v.H 18) (v.H 19) = 0)
  --> ⊢ (long)
  rw [sum_range_add, mul_add]
  refine .add (X := fun d => if m ≤ R then app20 (sm_dart k v.l y m R v.e r) v.H d else if s = 0 then 0 else
      app20 (sm_many f (k - 1) (v.kid s).l (s / 16777216 * v.rad s) (min ((m / t + 2) * v.rad s) ((v.kid s).val - s / 16777216 * v.rad s))
        P (v.kid s).e r) (v.kid s).H d) (.ite (pays_dart ug g0 g1 v R0 ρ1) fun l => ?_)
    (.ite (fun _ => by simpa only [add_assoc, Nat.add_sub_cancel_left, app20] using ih k (y + m) n v R0 ρ0 ρ1)
      fun z => .zero (by simp at z; /-> z : n = 0  ⊢ ρ * ∑ x ∈ range n, ev (sm_rb r) (fun w => mean (g w)) k v (y + (m + x)) ≤ 0 -/ simp [z]))
  --> l : ¬m ≤ R
  --> ⊢ Pays … (fun d => if s = 0 then 0 else app20 (sm_many f (k - 1) (v.kid s).l (s / 16777216 * v.rad s) (min ((m / t + 2) * v.rad s) ((v.kid s).val - s / 16777216 * v.rad s)) P (v.kid s).e r) (v.kid s).H d) (ρ * ∑ x ∈ range m, ev (sm_rb r) (fun w => mean (g w)) k v (y + x))
  obtain _ | k := k; · exact ((hu l).1 rfl).elim
  --> hu : ¬m ≤ R → k + 1 ≠ 0 ∧ m ≤ v.step (sm_rb r) 1 y
  --> all : ∀ {S : Set (ℕ ⊕ ℕ)}, Pays S (fun x => 4294967296 * (m + n)) (ρ * ∑ u ∈ range (m + n), ev (sm_rb r) (fun w => mean (g w)) (k + 1) v (y + u))
  --> x✝ : ¬(k + 1 = 0 ∧ …)
  --> ⊢ Pays … (fun d => if s = 0 then 0 else app20 (sm_many f (k + 1 - 1) (v.kid s).l (s / 16777216 * v.rad s) … P (v.kid s).e r) (v.kid s).H d) (ρ * ∑ x ∈ range m, ev (sm_rb r) (fun w => mean (g w)) (k + 1) v (y + x))
  rw [if_neg l] at hs
  --> hs : v.step (sm_rb r) 0 y = s
  have run := run_le (k := k) φ0 (hu l).2 hs
  --> run : ∑ u ∈ range m, ev (sm_rb r) (fun w => mean (g w)) (k + 1) v (y + u) ≤ if s = 0 then 0 else ↑(v.step (sm_rb r) 2 y) / ↑(v.rad s) * ∑ i ∈ range ((m / v.step (sm_rb r) 2 y + 2) * v.rad s), ev (sm_rb r) (fun w => mean (g w)) k (v.kid s) (s / 16777216 * v.rad s + i)
  refine .ite (fun z => .zero (mul_nonpos_of_nonneg_of_nonpos ρ0 (run.trans_eq (if_pos z)))) fun z => ?_
  --> z : ¬s = 0  ⊢ Pays … (app20 … (v.kid s).H) …
  rw [if_neg z] at run hP ht; rw [ht] at run; subst hP
  --> ht : v.step (sm_rb r) 2 y = t;  run : … ≤ ↑t / ↑(v.rad s) * ∑ i ∈ range ((m / t + 2) * v.rad s), …
  --> P0 : ¬sm_muldiv R (sm_rad (sm_link (sm_blk v.l + s % 256) % 128)) t = 0
  --> ⊢ Pays … (app20 (sm_many f (k + 1 - 1) (v.kid s).l (s / 16777216 * v.rad s) … (sm_muldiv R (sm_rad (sm_link (sm_blk v.l + s % 256) % 128)) t) (v.kid s).e r) (v.kid s).H) …
  refine (ih k _ _ (v.kid s) (ρ := ρ * (t / v.rad s)) (Nat.pos_of_ne_zero P0) (mul_nonneg ρ0 (div_nonneg t.cast_nonneg (Nat.cast_nonneg _))) (.trans ?_ ρ1)).mono ?_
  --> ⊢ ρ * (↑t / ↑(v.rad s)) * ↑(sm_muldiv R (sm_rad (sm_link (sm_blk v.l + s % 256) % 128)) t) ≤ ρ * ↑R
  · rw [mul_assoc, div_mul_eq_mul_div]; refine mul_le_mul_of_nonneg_left ?_ ρ0
    --> ⊢ ↑t * ↑(sm_muldiv R (sm_rad (sm_link (sm_blk v.l + s % 256) % 128)) t) / ↑(v.rad s) ≤ ↑R
    rw [div_le_iff₀ (mod_cast v.rad_pos s), mul_comm]; /-> ⊢ ↑(sm_muldiv R (sm_rad (sm_link (sm_blk v.l + s % 256) % 128)) t) * ↑t ≤ ↑R * ↑(v.rad s) -/ exact_mod_cast muldiv_le R (v.rad s) t
  --> ⊢ ρ * … ≤ ρ * (↑t / ↑(v.rad s)) * ∑ u ∈ range (min ((m / t + 2) * v.rad s) ((v.kid s).val - s / 16777216 * v.rad s)), ev (sm_rb r) (fun w => mean (g w)) k (v.kid s) (s / 16777216 * v.rad s + u)
  · rw [sum_ev_min, mul_assoc]; /-> ⊢ … ≤ ρ * (↑t / ↑(v.rad s) * ∑ u ∈ range ((m / t + 2) * v.rad s), …) -/ exact mul_le_mul_of_nonneg_left run ρ0

#pace Small.pays_many
theorem over_job (j) : let n := sm_val (sm_st (sm_rl r)) / (sm_cuts r + 1) + 1
    Over (fun d => sm_job j r d / 4294967296)
      ((sm_rR r : ℝ)⁻¹ * ∑ u ∈ range n, ev (sm_rb r) (fun w => mean (g w)) (sm_rb r * sm_rc r) ⟨sm_rl r, 0, fun _ => 0⟩ (j * n + u)) := by
  have h (f k y n) := (pays_many ug g0 g1 f k y n ⟨sm_rl r, 0, fun _ => 0⟩ (rR_pos r) (by positivity) inv_mul_le_one).toOver
  --> h : ∀ (f k y n : ℕ), Over (fun d => ↑(app20 (sm_many f k { l := sm_rl r, e := 0, H := fun x => 0 }.l y n (sm_rR r) { l := sm_rl r, e := 0, H := fun x => 0 }.e r) { l := sm_rl r, e := 0, H := fun x => 0 }.H d) / 4294967296) ((↑(sm_rR r))⁻¹ * ∑ u ∈ range n, ev (sm_rb r) (fun w => mean (g w)) k { l := sm_rl r, e := 0, H := fun x => 0 } (y + u))
  simp only [app20] at h
  --> h : ∀ (f k y n : ℕ), Over (fun d => ↑(sm_many f k (sm_rl r) y n (sm_rR r) 0 r 0 0 0 0 0 0 0 0 0 0 0 0 0 0 0 0 0 0 0 0 d) / 4294967296) …
  simp only [sm_job, h]

#pace Small.over_job
end
end Small

end

section -- Eff.Elim



/-! Colour patterns, and bucket elimination. -/
namespace Eff
open Finset Base Bethe Numerics Function
noncomputable section

/-- The first `w` colours of `σ` have the pattern `p`. -/
def Rep (w p : ℕ) (σ : ℕ → ℕ) : Prop := p < ef_bell w ∧ ∃ π : Equiv.Perm ℕ, π 0 = 0 ∧ ∀ i < w, σ i = π (ef_dig p i)
def push (c : ℕ) (σ : ℕ → ℕ) (i : ℕ) : ℕ := if i = 0 then c else σ (i - 1)

variable {S : Type*} [DecidableEq S] {w p k : ℕ} {σ σ' : ℕ → ℕ} {A D : Finset S} {f : (S → ℕ) → ℝ} {τ : S → ℕ} {y : S}

theorem perm_zero {π : Equiv.Perm ℕ} (h : π 0 = 0) : π k = 0 ↔ k = 0 := π.injective.eq_iff' h
#pace Eff.perm_zero
theorem Rep.congr (r : Rep w p σ) (e : ∀ i < w, σ' i = σ i) : Rep w p σ' := by simpa +contextual only [Rep, e] using r
#pace Eff.Rep.congr
theorem Rep.U (r : Rep 2 p σ) : ef_U (σ 0) (σ 1) = ef_U (ef_dig p 0) (ef_dig p 1) := by
  obtain ⟨-, π, z, e⟩ := r
  --> π : Equiv.Perm ℕ;  z : π 0 = 0;  e : ∀ i < 2, σ i = π (ef_dig p i)
  simp only [e 0 two_pos, e 1 one_lt_two, ef_U, perm_zero z, π.injective.eq_iff]

#pace Eff.Rep.U
theorem rel_eq {a b c d : ℕ} (h : ef_rel a b = ef_rel c d) : min a 1 = min c 1 ∧ (a = b ↔ c = d) := by
  have e (a b) : min a 1 = ef_rel a b / 2 ∧ (a = b ↔ ef_rel a b % 2 = 0) := by
    have : min (a - b + (b - a)) 1 < 2 := min_lt_of_right_lt one_lt_two
    simp [ef_rel, Nat.mul_add_div, Nat.div_eq_of_lt this, Nat.mod_eq_of_lt this, Nat.sub_eq_zero_iff_le, ← le_antisymm_iff]
  rw [(e a b).1, (e a b).2, h]; /-> ⊢ ef_rel c d / 2 = min c 1 ∧ (ef_rel c d % 2 = 0 ↔ c = d) -/ exact ⟨(e c d).1.symm, (e c d).2.symm⟩

#pace Eff.rel_eq
theorem cint_peel (hf : Dep 1 D f) (hy : y ∉ A) (C : Finset ℕ) (r : ℝ) (h : ∀ c ∉ C, cint A f (update τ y c) = r) :
    cint (insert y A) f τ = ∑ c ∈ C, (cint A f (update τ y c) - r) := by
  obtain ⟨c, hc⟩ := (C ∪ insert 0 (D.image τ)).exists_notMem
  --> c : ℕ;  hc : c ∉ C ∪ insert 0 (image τ D)
  rw [hf.cint_insert hy (by simp) (fun _ m _ => mem_union_right _ (mem_insert_of_mem (mem_image_of_mem _ m))) hc,
    h c (notMem_union.1 hc).1, ← nsmul_eq_mul, ← sum_const, ← sum_sub_distrib]
  --> ⊢ ∑ x ∈ C ∪ insert 0 (image τ D), (cint A f (update (fun x => τ x) y x) - r) = …
  exact (sum_subset subset_union_left fun d _ n => sub_eq_zero.2 (h d n)).symm

#pace Eff.cint_peel
variable (F : Eff.Pat.facts)
include F

theorem Rep.del (r : Rep (w + 1) p σ) (hw : w < ef_wide) (hk : k < w + 1) :
    Rep w (ef_del (16 * p + k)) (σ ∘ ef_skip k) := by
  obtain ⟨l, π, z, e⟩ := r
  --> l : p < ef_bell (w + 1);  π : Equiv.Perm ℕ;  z : π 0 = 0;  e : ∀ i < w + 1, σ i = π (ef_dig p i)
  obtain ⟨a, b⟩ := (F.2.2.1 p (l.trans_le (F.2.2.2.1 w hw)) w hw).resolve_left l.not_ge k hk
  --> a : ef_del (16 * p + k) < ef_bell w
  --> b : ∀ i < w, ∀ j < i + 1, ef_rel (ef_dig (ef_del (16 * p + k)) i) (ef_dig (ef_del (16 * p + k)) j) = ef_rel (ef_dig p (ef_skip k i)) (ef_dig p (ef_skip k j))
  have s : Same 1 (range w) (ef_dig (ef_del (16 * p + k))) (ef_dig p ∘ ef_skip k) := by
    simp only [Same, mem_range]
    --> ⊢ (∀ x < w, min (ef_dig (ef_del (16 * p + k)) x) 1 = min ((ef_dig p ∘ ef_skip k) x) 1) ∧ ∀ x < w, ∀ y < w, ef_dig (ef_del (16 * p + k)) x = ef_dig (ef_del (16 * p + k)) y ↔ (ef_dig p ∘ ef_skip k) x = (ef_dig p ∘ ef_skip k) y
    refine ⟨fun i hi => (rel_eq (b i hi 0 i.succ_pos)).1, fun i hi j hj => ?_⟩
    --> i : ℕ;  hi : i < w;  j : ℕ;  hj : j < w
    --> ⊢ ef_dig (ef_del (16 * p + k)) i = ef_dig (ef_del (16 * p + k)) j ↔ (ef_dig p ∘ ef_skip k) i = (ef_dig p ∘ ef_skip k) j
    obtain c | c := le_total j i
    --> c : j ≤ i
    · exact (rel_eq (b i hi j (Nat.lt_succ_of_le c))).2
    --> c : i ≤ j
    · exact eq_comm.trans ((rel_eq (b j hj i (Nat.lt_succ_of_le c))).2.trans eq_comm)
  obtain ⟨n, u, v⟩ := ((eventually_lt (range w) _).and (eventually_lt (range w) (ef_dig p ∘ ef_skip k))).exists (p := fun n =>
    (∀ i ∈ range w, ef_dig (ef_del (16 * p + k)) i < n) ∧ _)
  --> n : ℕ;  u : ∀ i ∈ range w, ef_dig (ef_del (16 * p + k)) i < n
  --> v : ∀ x ∈ range w, (ef_dig p ∘ ef_skip k) x < n
  obtain ⟨ρ, c, d⟩ := s.exists_perm fun i m => ⟨u i m, v i m⟩
  --> ρ : Equiv.Perm ℕ;  c : ∀ (c : ℕ), min c 1 = min (ρ c) 1 ∧ (c < n ↔ ρ c < n)
  --> d : ∀ x ∈ range w, ρ (ef_dig (ef_del (16 * p + k)) x) = (ef_dig p ∘ ef_skip k) x
  refine ⟨a, ρ.trans π, (perm_zero z).2 (by simpa using (c 0).1.symm), fun i hi => ?_⟩
  --> i : ℕ;  hi : i < w  ⊢ (σ ∘ ef_skip k) i = (Equiv.trans ρ π) (ef_dig (ef_del (16 * p + k)) i)
  exact (e _ (by unfold ef_skip; split_ifs <;> omega)).trans (congrArg π (d i (mem_range.2 hi)).symm)

#pace Eff.Rep.del
theorem Rep.proj (l : ℕ) (r : Rep w p σ) (hw : w ≤ ef_wide) (h : ef_len l w < ef_wide) :
    Rep (ef_len l w) (ef_proj l p) (σ ∘ ef_pos l) := by
  induction l using Nat.strong_induction_on generalizing w p σ with | _ l ih
  --> ih : ∀ m < l, ∀ {w p : ℕ} {σ : ℕ → ℕ}, Rep w p σ → w ≤ ef_wide → ef_len m w < ef_wide → Rep (ef_len m w) (ef_proj m p) (σ ∘ ef_pos m)
  rw [ef_len] at h ⊢
  --> h : (if l = 0 then w else if l % 16 < w then ef_len (l / 16) (w - 1) else ef_wide + 1) < ef_wide
  --> ⊢ Rep (if l = 0 then w else if l % 16 < w then ef_len (l / 16) (w - 1) else ef_wide + 1) (ef_proj l p) (σ ∘ ef_pos l)
  rw [eqn% ef_proj, funext (ef_pos.eq_def l)]
  --> ⊢ Rep … (if l = 0 then p else ef_proj (l / 16) (ef_del (16 * p + l % 16))) (σ ∘ fun x => if l = 0 then x else ef_skip (l % 16) (ef_pos (l / 16) x))
  split_ifs at h ⊢ with a b
  --> a : l = 0;  h : w < ef_wide  ⊢ Rep w p (σ ∘ fun x => x)
  · exact r
  --> a : ¬l = 0;  b : l % 16 < w;  h : ef_len (l / 16) (w - 1) < ef_wide
  --> ⊢ Rep (ef_len (l / 16) (w - 1)) (ef_proj (l / 16) (ef_del (16 * p + l % 16))) (σ ∘ fun x => …)
  · obtain _ | w := w
    --> r : Rep 0 p σ;  hw : 0 ≤ ef_wide;  b : l % 16 < 0;  h : ef_len (l / 16) (0 - 1) < ef_wide
    --> ⊢ Rep (ef_len (l / 16) (0 - 1)) … …
    · cases b
    --> r : Rep (w + 1) p σ;  hw : w + 1 ≤ ef_wide;  b : l % 16 < w + 1
    --> h : ef_len (l / 16) (w + 1 - 1) < ef_wide  ⊢ Rep (ef_len (l / 16) (w + 1 - 1)) … …
    exact ih _ (Nat.div_lt_self (Nat.pos_of_ne_zero a) (by decide)) (r.del F hw b) (Nat.le_of_lt hw) h
  --> a : ¬l = 0;  b : ¬l % 16 < w;  h : ef_wide + 1 < ef_wide
  --> ⊢ Rep (ef_wide + 1) (ef_proj (l / 16) (ef_del (16 * p + l % 16))) (σ ∘ fun x => …)
  · exact absurd h (by decide)

#pace Eff.Rep.proj
theorem Rep.sum (r : Rep w p σ) (hw : w < ef_wide) (hf : Dep 1 D f) (hy : y ∉ A) (H : ℕ → ℝ)
    (h : ∀ c q, Rep (w + 1) q (push c σ) → cint A f (update τ y c) = ef_mu c * H q) :
    cint (insert y A) f τ = ∑ d ∈ range (ef_used p + 1), ef_coef (ef_used p) d * H (ef_first p + d) := by
  obtain ⟨l, π, z, e⟩ := r
  --> l : p < ef_bell w;  π : Equiv.Perm ℕ;  z : π 0 = 0;  e : ∀ i < w, σ i = π (ef_dig p i)
  obtain ⟨a, b⟩ := F.2.1 w hw p l
  --> a : ∀ i < w, ef_dig p i < ef_used p
  --> b : ∀ d < ef_used p + 1, ef_first p + d < ef_bell (w + 1) ∧ ef_dig (ef_first p + d) 0 = d ∧ ∀ i < w, ef_dig (ef_first p + d) (i + 1) = ef_dig p i
  have m0 : 0 < ef_used p := Nat.succ_pos _
  generalize ef_used p = m at *
  --> m : ℕ;  a : ∀ i < w, ef_dig p i < m;  b : ∀ d < m + 1, …;  m0 : 0 < m
  --> ⊢ cint (insert y A) f τ = ∑ d ∈ range (m + 1), ef_coef m d * H (ef_first p + d)
  have k (ρ : Equiv.Perm ℕ) (s : ∀ c < m, ρ c = π c) (d) (hd : d < m + 1) :
      cint A f (update τ y (ρ d)) = ef_mu d * H (ef_first p + d) := by
    obtain ⟨u, v, t⟩ := b d hd
    --> u : ef_first p + d < ef_bell (w + 1);  v : ef_dig (ef_first p + d) 0 = d
    --> t : ∀ i < w, ef_dig (ef_first p + d) (i + 1) = ef_dig p i
    replace z := (s 0 m0).trans z
    --> z : ρ 0 = 0
    refine (h _ _ ⟨u, ρ, z, ?_⟩).trans (by simp only [ef_mu, perm_zero z])
    --> ⊢ ∀ i < w + 1, push (ρ d) σ i = ρ (ef_dig (ef_first p + d) i)
    rintro (_ | i) hi
    --> hi : 0 < w + 1  ⊢ push (ρ d) σ 0 = ρ (ef_dig (ef_first p + d) 0)
    · rw [v]; /-> ⊢ push (ρ d) σ 0 = ρ d -/ rfl
    --> i : ℕ;  hi : i + 1 < w + 1  ⊢ push (ρ d) σ (i + 1) = ρ (ef_dig (ef_first p + d) (i + 1))
    · replace hi := Nat.lt_of_succ_lt_succ hi
      --> hi : i < w
      rw [t i hi, s _ (a i hi)]; /-> ⊢ push (ρ d) σ (i + 1) = π (ef_dig p i) -/ exact e i hi
  rw [cint_peel hf hy ((range m).map π.toEmbedding) (ef_mu m * H (ef_first p + m)) fun c hc => ?_,
    sum_map, sum_range_succ, sum_sub_distrib, sub_eq_add_neg]
  --> ⊢ ∑ x ∈ range m, cint A f (update τ y ((Equiv.toEmbedding π) x)) + -∑ x ∈ range m, ef_mu m * H (ef_first p + m) = ∑ x ∈ range m, ef_coef m x * H (ef_first p + x) + ef_coef m m * H (ef_first p + m)
  · refine congrArg₂ _ (sum_congr rfl fun d hd => ?_) (by simp [ef_coef, ef_mu, m0.ne', mul_assoc])
    --> d : ℕ;  hd : d ∈ range m
    --> ⊢ cint A f (update τ y ((Equiv.toEmbedding π) d)) = ef_coef m d * H (ef_first p + d)
    rw [mem_range] at hd
    --> hd : d < m
    rw [ef_coef, if_pos hd]; /-> ⊢ cint A f (update τ y ((Equiv.toEmbedding π) d)) = ef_mu d * H (ef_first p + d) -/ exact k π (fun _ _ => rfl) d (hd.trans m.lt_succ_self)
  --> c : ℕ;  hc : c ∉ map (Equiv.toEmbedding π) (range m)
  --> ⊢ cint A f (update τ y c) = ef_mu m * H (ef_first p + m)
  · rw [mem_map_equiv, mem_range, not_lt] at hc
    --> hc : m ≤ (Equiv.symm π) c
    simpa using k ((Equiv.swap m (π.symm c)).trans π)
      (fun d hd => congrArg π (Equiv.swap_apply_of_ne_of_ne hd.ne (hd.trans_le hc).ne)) m m.lt_succ_self

#pace Eff.Rep.sum
/-- Item `c` is a table on the sites `var c i`, `i < W c`. It is multiplied in when site `par c` is summed out. -/
theorem elim {E V : ℕ} {W par gone slot nk kid off : ℕ → ℕ} {var : ℕ → ℕ → ℕ} {T : ℕ → ℝ} {x : ℕ → S} (hf : Dep 1 D f)
    (inj : ∀ i < V, ∀ j < V, x i = x j → i = j)
    (ef : ∀ τ, f τ = (∏ k ∈ range V, ef_mu (τ (x k))) * ∏ e ∈ range E, ef_U (τ (x (var e 0))) (τ (x (var e 1))))
    (top : 0 < V ∧ W (E + V - 1) = 0 ∧ par (E + V - 1) = V)
    (item : ∀ c < E + V - 1, (par c < V ∧ c < E + par c ∧ slot c < nk (par c) ∧ kid (6 * par c + slot c) = c ∧ W c < ef_wide
      ∧ ef_len (gone c) (W (E + par c) + 1) = W c ∧ off c + ef_bell (W c) ≤ off (E + par c))
      ∧ ∀ i < W c, par c ≤ var c i ∧ var c i < V ∧ var c i = push (par c) (var (E + par c)) (ef_pos (gone c) i))
    (kids : ∀ k < V, ∀ i < nk k, kid (6 * k + i) < E + k ∧ par (kid (6 * k + i)) = k ∧ slot (kid (6 * k + i)) = i)
    (bond : ∀ e < E, W e = 2 ∧ off e = 0) (T0 : ∀ p < 5, T p = ef_U (ef_dig p 0) (ef_dig p 1))
    (T1 : ∀ k < V, ∀ p < ef_bell (W (E + k)), T (off (E + k) + p) = ∑ d ∈ range (ef_used p + 1), ef_coef (ef_used p) d *
      ∏ i ∈ range (nk k), let r := off (kid (6 * k + i)) + ef_proj (gone (kid (6 * k + i))) (ef_first p + d)
        if r < off (E + k) + p then T r else 0) :
    cint ((range V).image x) f τ = T (off (E + V - 1)) := by
  suffices h : ∀ k ≤ V, ∀ τ (p : ℕ → ℕ), (∀ c < E + k, k ≤ par c → Rep (W c) (p c) (τ ∘ x ∘ var c)) →
      cint ((range k).image x) f τ = (∏ j ∈ Ico k V, ef_mu (τ (x j))) * ∏ c ∈ range (E + k), if k ≤ par c then T (off c + p c) else 1 by
    --> h : ∀ k ≤ V, ∀ (τ : S → ℕ) (p : ℕ → ℕ), (∀ c < E + k, k ≤ par c → Rep (W c) (p c) (τ ∘ x ∘ var c)) → cint (image x (range k)) f τ = (∏ j ∈ Ico k V, ef_mu (τ (x j))) * ∏ c ∈ range (E + k), if k ≤ par c then T (off c + p c) else 1
    have u (c) (a : c < E + V) (b : V ≤ par c) : c = E + V - 1 := by
      by_contra; /-> this : ¬c = E + V - 1  ⊢ False -/ exact b.not_gt (item c (by omega)).1.1
    rw [h V le_rfl τ 0 fun c a b => u c a b ▸ top.2.1 ▸ ⟨by simp [F.1.1], 1, by simp⟩,
      prod_eq_single_of_mem (E + V - 1) (mem_range.2 (by omega)) fun c a n => if_neg (mt (u c (mem_range.1 a)) n)]
    --> ⊢ ((∏ j ∈ Ico V V, ef_mu (τ (x j))) * if V ≤ par (E + V - 1) then T (off (E + V - 1) + 0 (E + V - 1)) else 1) = T (off (E + V - 1))
    simp [top]
  intro k hk τ p r
  --> k : ℕ;  hk : k ≤ V;  p : ℕ → ℕ;  r : ∀ c < E + k, k ≤ par c → Rep (W c) (p c) (τ ∘ x ∘ var c)
  induction k generalizing τ p with
  | zero =>
    --> hk : 0 ≤ V;  r : ∀ c < E + 0, 0 ≤ par c → Rep (W c) (p c) (τ ∘ x ∘ var c)
    --> ⊢ cint (image x (range 0)) f τ = (∏ j ∈ Ico 0 V, ef_mu (τ (x j))) * ∏ c ∈ range (E + 0), if 0 ≤ par c then T (off c + p c) else 1
    rw [range_zero, image_empty, cint_empty, ef, ← range_eq_Ico]
    --> ⊢ (∏ k ∈ range V, ef_mu (τ (x k))) * ∏ e ∈ range E, ef_U (τ (x (var e 0))) (τ (x (var e 1))) = (∏ j ∈ range V, ef_mu (τ (x j))) * …
    refine congrArg _ (prod_congr rfl fun e m => ?_)
    --> e : ℕ;  m : e ∈ range (E + 0)
    --> ⊢ ef_U (τ (x (var e 0))) (τ (x (var e 1))) = if 0 ≤ par e then T (off e + p e) else 1
    rw [mem_range] at m
    --> m : e < E + 0
    have := (bond e m).1 ▸ r e m bot_le
    --> this : Rep 2 (p e) (τ ∘ x ∘ var e)
    rw [if_pos (Nat.zero_le _), (bond e m).2, zero_add, T0 _ (F.1.2 ▸ this.1)]; /-> ⊢ ef_U (τ (x (var e 0))) (τ (x (var e 1))) = ef_U (ef_dig (p e) 0) (ef_dig (p e) 1) -/ exact this.U
  | succ k ih =>
    --> ih : k ≤ V → ∀ (τ : S → ℕ) (p : ℕ → ℕ), (∀ c < E + k, k ≤ par c → Rep (W c) (p c) (τ ∘ x ∘ var c)) → cint (image x (range k)) f τ = (∏ j ∈ Ico k V, ef_mu (τ (x j))) * ∏ c ∈ range (E + k), if k ≤ par c then T (off c + p c) else 1
    --> hk : k + 1 ≤ V;  r : ∀ c < E + (k + 1), k + 1 ≤ par c → Rep (W c) (p c) (τ ∘ x ∘ var c)
    --> ⊢ cint (image x (range (k + 1))) f τ = (∏ j ∈ Ico (k + 1) V, ef_mu (τ (x j))) * ∏ c ∈ range (E + (k + 1)), if k + 1 ≤ par c then T (off c + p c) else 1
    have ⟨hp, hw, hv⟩ : k + 1 ≤ par (E + k) ∧ W (E + k) < ef_wide ∧ ∀ i < W (E + k), E + k < E + V - 1 := by
      obtain rfl | l := hk.eq_or_lt
      --> inj : ∀ i < k + 1, ∀ j < k + 1, x i = x j → i = j
      --> ef : ∀ (τ : S → ℕ), f τ = (∏ k ∈ range (k + 1), ef_mu (τ (x k))) * …
      --> top : 0 < k + 1 ∧ W (E + (k + 1) - 1) = 0 ∧ par (E + (k + 1) - 1) = k + 1
      --> item : ∀ c < E + (k + 1) - 1, (par c < k + 1 ∧ …) ∧ ∀ i < W c, par c ≤ var c i ∧ var c i < k + 1 ∧ …
      --> kids : ∀ k_1 < k + 1, ∀ i < nk k_1, kid (6 * k_1 + i) < E + k_1 ∧ par (kid (6 * k_1 + i)) = k_1 ∧ slot (kid (6 * k_1 + i)) = i
      --> T1 : ∀ k_1 < k + 1, ∀ p < ef_bell (W (E + k_1)), T (off (E + k_1) + p) = ∑ d ∈ range (ef_used p + 1), ef_coef (ef_used p) d * ∏ i ∈ range (nk k_1), let r := off (kid (6 * k_1 + i)) + ef_proj (gone (kid (6 * k_1 + i))) (ef_first p + d); if r < off (E + k_1) + p then T r else 0
      --> ih : k ≤ k + 1 → ∀ (τ : S → ℕ) (p : ℕ → ℕ), … → cint (image x (range k)) f τ = (∏ j ∈ Ico k (k + 1), ef_mu (τ (x j))) * …
      --> hk : k + 1 ≤ k + 1
      --> ⊢ k + 1 ≤ par (E + k) ∧ W (E + k) < ef_wide ∧ ∀ i < W (E + k), E + k < E + (k + 1) - 1
      · exact ⟨top.2.2.ge, top.2.1.trans_lt (by decide), fun i l => nomatch l.trans_eq top.2.1⟩
      --> l : k + 1 < V
      · replace l := Nat.lt_sub_of_add_lt (a := E + k) (b := 1) (Nat.add_lt_add_left l E)
        --> l : E + k < E + V - 1
        have := (item _ l).1.2; /-> this : E + k < E + par (E + k) ∧ slot (E + k) < nk (par (E + k)) ∧ kid (6 * par (E + k) + slot (E + k)) = E + k ∧ W (E + k) < ef_wide ∧ ef_len (gone (E + k)) (W (E + par (E + k)) + 1) = W (E + k) ∧ off (E + k) + ef_bell (W (E + k)) ≤ off (E + par (E + k)) -/ exact ⟨lt_of_add_lt_add_left this.1, this.2.2.2.1, fun _ _ => l⟩
    have le : E + k ≤ E + V - 1 := Nat.le_sub_of_add_le (Nat.add_le_add_left hk E)
    have r0 := r (E + k) (Nat.lt_succ_self _) hp
    --> r0 : Rep (W (E + k)) (p (E + k)) (τ ∘ x ∘ var (E + k))
    rw [range_add_one, image_insert, ← add_assoc, prod_range_succ, if_pos hp, T1 k hk _ r0.1, ← mul_assoc, mul_sum]
    --> ⊢ cint (insert (x k) (image x (range k))) f τ = ∑ i ∈ range (ef_used (p (E + k)) + 1), (… * ∏ x ∈ range (E + k), if k + 1 ≤ par x then T (off x + p x) else 1) * (ef_coef (ef_used (p (E + k))) i * ∏ i_1 ∈ range (nk k), let r := off (kid (6 * k + i_1)) + ef_proj (gone (kid (6 * k + i_1))) (ef_first (p (E + k)) + i); if r < off (E + k) + p (E + k) then T r else 0)
    simp only [mul_left_comm _ (ef_coef _ _)]
    --> ⊢ … = ∑ x_1 ∈ range (ef_used (p (E + k)) + 1), ef_coef (ef_used (p (E + k))) x_1 * (… * ∏ x ∈ range (nk k), if off (kid (6 * k + x)) + ef_proj (gone (kid (6 * k + x))) (ef_first (p (E + k)) + x_1) < off (E + k) + p (E + k) then T (off (kid (6 * k + x)) + ef_proj (gone (kid (6 * k + x))) (ef_first (p (E + k)) + x_1)) else 0)
    clear T1 T0 bond ef top
    refine r0.sum F hw hf (by simpa using fun i l e => l.ne (inj i (l.trans hk) k hk e)) (fun q => _ * ∏ i ∈ range (nk k),
      let r := off (kid (6 * k + i)) + ef_proj (gone (kid (6 * k + i))) q
      if r < off (E + k) + p (E + k) then T r else 0) fun a q s => ?_
    --> a q : ℕ;  s : Rep (W (E + k) + 1) q (push a (τ ∘ x ∘ var (E + k)))
    --> ⊢ cint (image x (range k)) f (update τ (x k) a) = ef_mu a * (… * ∏ i ∈ range (nk k), let r := off (kid (6 * k + i)) + ef_proj (gone (kid (6 * k + i))) q; if r < off (E + k) + p (E + k) then T r else 0)
    have n (c) (l : c < E + V - 1) (b : k < par c) (i) (hi : i < W c) : update τ (x k) a (x (var c i)) = τ (x (var c i)) :=
      have h := (item c l).2 i hi
      update_of_ne (fun e => (b.trans_le h.1).ne' (inj _ h.2.1 k hk e)) ..
    replace s := s.congr (σ' := update τ (x k) a ∘ x ∘ push k (var (E + k))) fun i l => by
      --> i : ℕ;  l : i < W (E + k) + 1
      --> ⊢ (update τ (x k) a ∘ x ∘ push k (var (E + k))) i = push a (τ ∘ x ∘ var (E + k)) i
      obtain _ | i := i
      --> l : 0 < W (E + k) + 1
      --> ⊢ (update τ (x k) a ∘ x ∘ push k (var (E + k))) 0 = push a (τ ∘ x ∘ var (E + k)) 0
      · exact update_self ..
      --> l : i + 1 < W (E + k) + 1
      --> ⊢ (update τ (x k) a ∘ x ∘ push k (var (E + k))) (i + 1) = push a (τ ∘ x ∘ var (E + k)) (i + 1)
      · exact n _ (hv i (Nat.lt_of_succ_lt_succ l)) hp i (Nat.lt_of_succ_lt_succ l)
    --> s : Rep (W (E + k) + 1) q (update τ (x k) a ∘ x ∘ push k (var (E + k)))
    replace s (c) (l : c < E + k) (e : par c = k) : Rep (W c) (ef_proj (gone c) q) (update τ (x k) a ∘ x ∘ var c) := by
      obtain ⟨⟨-, -, -, -, u, v, -⟩, t⟩ := item c (l.trans_le le)
      --> t : ∀ i < W c, par c ≤ var c i ∧ var c i < V ∧ var c i = push (par c) (var (E + par c)) (ef_pos (gone c) i)
      --> u : W c < ef_wide;  v : ef_len (gone c) (W (E + par c) + 1) = W c
      subst e
      --> ih : par c ≤ V → ∀ (τ : S → ℕ) (p : ℕ → ℕ), (∀ c_1 < E + par c, par c ≤ par c_1 → Rep (W c_1) (p c_1) (τ ∘ x ∘ var c_1)) → cint (image x (range (par c))) f τ = (∏ j ∈ Ico (par c) V, ef_mu (τ (x j))) * ∏ c_1 ∈ range (E + par c), if par c ≤ par c_1 then T (off c_1 + p c_1) else 1
      --> hk : par c + 1 ≤ V
      --> r : ∀ c_1 < E + (par c + 1), par c + 1 ≤ par c_1 → Rep (W c_1) (p c_1) (τ ∘ x ∘ var c_1)
      --> hp : par c + 1 ≤ par (E + par c);  hw : W (E + par c) < ef_wide
      --> hv : ∀ i < W (E + par c), E + par c < E + V - 1;  le : E + par c ≤ E + V - 1
      --> r0 : Rep (W (E + par c)) (p (E + par c)) (τ ∘ x ∘ var (E + par c))
      --> n : ∀ c_1 < E + V - 1, par c < par c_1 → ∀ i < W c_1, update τ (x (par c)) a (x (var c_1 i)) = τ (x (var c_1 i))
      --> s : Rep (W (E + par c) + 1) q (update τ (x (par c)) a ∘ x ∘ push (par c) (var (E + par c)))
      --> l : c < E + par c  ⊢ Rep (W c) (ef_proj (gone c) q) (update τ (x (par c)) a ∘ x ∘ var c)
      exact (v ▸ s.proj F (gone c) hw (v.trans_lt u)).congr fun i l => congrArg (update τ _ a ∘ x) (t i l).2.2
    rw [ih (Nat.le_of_lt hk) _ (fun c => if par c = k then ef_proj (gone c) q else p c) fun c l b => by
      --> c : ℕ;  l : c < E + k;  b : k ≤ par c
      --> ⊢ Rep (W c) (if par c = k then ef_proj (gone c) q else p c) (update τ (x k) a ∘ x ∘ var c)
      split_ifs with e
      --> e : par c = k  ⊢ Rep (W c) (ef_proj (gone c) q) (update τ (x k) a ∘ x ∘ var c)
      exacts [s c l e, (r c (Nat.lt_succ_of_lt l) (b.lt_of_ne' e)).congr (n c (l.trans_le le) (b.lt_of_ne' e))],
      prod_eq_prod_Ico_succ_bot hk, update_self, mul_assoc, mul_assoc,
      ← prod_filter_not_mul_prod_filter (range _) (par · = k), prod_filter]
    --> ⊢ ef_mu a * ((∏ k_1 ∈ Ico (k + 1) V, ef_mu (update τ (x k) a (x k_1))) * ((∏ a ∈ range (E + k), if ¬par a = k then if k ≤ par a then T (off a + if par a = k then ef_proj (gone a) q else p a) else 1 else 1) * ∏ x ∈ range (E + k) with par x = k, if k ≤ par x then T (off x + if par x = k then ef_proj (gone x) q else p x) else 1)) = ef_mu a * (… * ((∏ x ∈ range (E + k), …) * …))
    refine congrArg _ (congrArg₂ _ (prod_congr rfl fun j m => ?_) (congrArg₂ _ (prod_congr rfl fun c _ => ?_) ?_))
    --> j : ℕ;  m : j ∈ Ico (k + 1) V  ⊢ ef_mu (update τ (x k) a (x j)) = ef_mu (τ (x j))
    · rw [update_of_ne fun e => Nat.ne_of_gt (mem_Ico.1 m).1 (inj j (mem_Ico.1 m).2 k hk e)]
    --> c : ℕ;  x✝ : c ∈ range (E + k)
    --> ⊢ (if ¬par c = k then if k ≤ par c then T (off c + if par c = k then ef_proj (gone c) q else p c) else 1 else 1) = if k + 1 ≤ par c then T (off c + p c) else 1
    · by_cases e : par c = k
      --> e : par c = k
      · simp [e]
      --> e : ¬par c = k
      · simp [e, Ne.le_iff_lt (Ne.symm e)]
    --> ⊢ (∏ x ∈ range (E + k) with par x = k, …) = …
    have it (c) (l : c < E + k) := (item c (l.trans_le le)).1.2.2
    --> it : ∀ c < E + k, slot c < nk (par c) ∧ kid (6 * par c + slot c) = c ∧ W c < ef_wide ∧ ef_len (gone c) (W (E + par c) + 1) = W c ∧ off c + ef_bell (W c) ≤ off (E + par c)
    refine prod_nbij' slot (kid <| 6 * k + ·) ?_ ?_ ?_ ?_ ?_ <;> simp only [mem_filter, mem_range, and_imp]
    --> ⊢ ∀ a < E + k, par a = k → slot a < nk k
    exacts [fun c l e => e ▸ (it c l).1, fun i l => ⟨(kids k hk i l).1, (kids k hk i l).2.1⟩, fun c l e => e ▸ (it c l).2.1,
      fun i l => (kids k hk i l).2.2, fun c l e => by
        --> c : ℕ;  l : c < E + k;  e : par c = k
        --> ⊢ (if k ≤ par c then T (off c + if par c = k then ef_proj (gone c) q else p c) else 1) = if off (kid (6 * k + slot c)) + ef_proj (gone (kid (6 * k + slot c))) q < off (E + k) + p (E + k) then T (off (kid (6 * k + slot c)) + ef_proj (gone (kid (6 * k + slot c))) q) else 0
        rw [if_pos e.ge, if_pos e, show kid (6 * k + slot c) = c from e ▸ (it c l).2.1,
          if_pos (Nat.lt_add_right _ ((Nat.add_lt_add_left (s c l e).1 _).trans_le (e ▸ (it c l).2.2.2.2)))]]

#pace Eff.elim
end
end Eff

end

section -- Eff.Near



/-! The program has 610 digits of `tB`, which is enough for 150 of any weight. -/
namespace Eff
open Finset Base Bethe Numerics Problem
set_option exponentiation.threshold 700

theorem near_tB {t : ℝ} (h : 0 ≤ t) : |t - tB| ≤ |t ^ 5 + t ^ 4 + t ^ 3 + t ^ 2 + t - 1| := by
  have p : 0 ≤ tB := le_trans (by norm_num) tB_mem.1
  have k {a b : ℝ} (h : 0 ≤ a) (l : a ≤ b) :
      |b - a| ≤ |b ^ 5 + b ^ 4 + b ^ 3 + b ^ 2 + b - (a ^ 5 + a ^ 4 + a ^ 3 + a ^ 2 + a)| :=
    have m := pow_le_pow_left₀ h l
    abs_le_abs_of_nonneg (sub_nonneg.2 l) (by linear_combination m 5 + m 4 + m 3 + m 2)
  rw [← tB_root]
  --> ⊢ |t - tB| ≤ |t ^ 5 + t ^ 4 + t ^ 3 + t ^ 2 + t - (tB ^ 5 + tB ^ 4 + tB ^ 3 + tB ^ 2 + tB)|
  exact (le_total tB t).elim (k p) fun l => by simpa only [abs_sub_comm] using k h l

#pace Eff.near_tB
theorem ef_t_near : |ef_t - tB| ≤ ef_eps ^ 4 / 100 :=
  (near_tB (by norm_num [ef_t])).trans (by norm_num [ef_t, ef_eps])
#pace Eff.ef_t_near
theorem eps_mem : 0 < ef_eps ^ 4 ∧ ef_eps ^ 4 ≤ 0.1 := by norm_num [ef_eps]

#pace Eff.eps_mem
def Near (K a b : ℝ) : Prop := |b| ≤ K ∧ |a - b| ≤ K * ef_eps ^ 4

theorem near_consts (c d : ℕ) : Near 3 (ef_mu c) (muB c) ∧ Near 3 (ef_U c d) (UB c d) := by
  have e := eps_mem; have s := sB_mem; have z := zB_mem; have b := bB_mem
  --> e : 0 < ef_eps ^ 4 ∧ ef_eps ^ 4 ≤ 0.1;  s : 1732078328e-11 ≤ sB ∧ sB ≤ 173207833e-10
  --> z : 1762608e-8 ≤ zB ∧ zB ≤ 1762609e-8;  b : 2.8637929 ≤ bB ∧ bB ≤ 2.863793
  have t : |ef_s - sB| ≤ ef_eps ^ 4 / 50 := by
    rw [ef_s, sB, sub_sub_sub_cancel_right, ← mul_sub, abs_mul, abs_two]; /-> ⊢ 2 * |ef_t - tB| ≤ ef_eps ^ 4 / 50 -/ linear_combination 2 * ef_t_near
  have k {a b : ℝ} (r) (h : 0.1 ≤ r) (l : 0 ≤ b ∧ b ≤ 3) (q : (a - b) * r = ef_s - sB ∨ (a - b) * r = -(ef_s - sB)) : Near 3 a b := by
    rw [← abs_eq_abs.2 q, abs_mul] at t
    --> t : |a - b| * |r| ≤ ef_eps ^ 4 / 50
    exact ⟨(abs_of_nonneg l.1).trans_le l.2, by
      --> ⊢ |a - b| ≤ 3 * ef_eps ^ 4
      linear_combination 10 * t + 10 * mul_le_mul_of_nonneg_left (h.trans (le_abs_self r)) (abs_nonneg (a - b)) + 2.8 * e.1⟩
  have neg {a b} (h : Near 3 a b) : Near 3 (-a) (-b) := by rwa [Near, ← neg_sub', abs_neg, abs_neg]
  replace t := abs_le.1 t
  --> t : -(ef_eps ^ 4 / 50) ≤ ef_s - sB ∧ ef_s - sB ≤ ef_eps ^ 4 / 50
  have u : 0.01 ≤ ef_s ∧ ef_s ≤ 0.02 := ⟨by linear_combination t.1 + s.1 + e.2 / 50, by linear_combination t.2 + s.2 + e.2 / 50⟩
  have u0 : 0 < ef_s := lt_of_lt_of_le (by norm_num) u.1
  have s0 := sB_pos; have s1 := one_sub_sB_pos; have u1 : 0 < 1 - ef_s := by linear_combination u.2
  --> s0 : 0 < sB;  s1 : 0 < 1 - sB
  have r : 0.1 ≤ (1 - ef_s) * (1 - sB) := by linear_combination mul_pos u0 s0 + u.2 + s.2
  have r' : 1 ≤ (1 + ef_s) * (1 + sB) := by linear_combination mul_pos u0 s0 + u0 + s0
  have ez : (ef_z - zB) * ((1 - ef_s) * (1 - sB)) = ef_s - sB := by rw [ef_z, zB]; field_simp; /-> ⊢ ef_s * (1 - sB) - (1 - ef_s) * sB = ef_s - sB -/ ring
  have eb : (ef_b - bB) * ((1 + ef_s) * (1 + sB) / 8) = -(ef_s - sB) := by rw [ef_b, bB]; field_simp; /-> ⊢ (4 * (1 - ef_s) - (1 + ef_s)) * (1 + sB) - (1 + ef_s) * (4 * (1 - sB) - (1 + sB)) = -(8 * (ef_s - sB)) -/ ring
  have ite {p} [Decidable p] {a b c d} (x : Near 3 a b) (y : Near 3 c d) : Near 3 (ite p a c) (ite p b d) := by cases ‹Decidable p› <;> assumption
  have ns := neg (k 1 (by norm_num) ⟨s0.le, by linear_combination s.2⟩ (.inl (mul_one _)))
  --> ns : Near 3 (-ef_s) (-sB)
  exact ⟨ite (k _ r ⟨by linear_combination z.1, by linear_combination z.2⟩ (.inl (by linear_combination ez)))
      (k _ r ⟨by linear_combination z.1, by linear_combination z.2⟩ (.inl ez)),
    ite (ite (neg (k (1 / (ef_s + sB)) ((le_div_iff₀ (add_pos u0 s0)).2 (by linear_combination 0.1 * (u.2 + s.2)))
      ⟨sq_nonneg _, (pow_le_pow_left₀ s0.le s.2 2).trans (by norm_num)⟩ (.inl (by field_simp; ring)))) ns)
    (ite ns (ite (k _ (by linear_combination r' / 8) ⟨by linear_combination b.1, by linear_combination b.2⟩ (.inr eb))
      (k ((1 + ef_s) * (1 + sB) / 4) (by linear_combination r' / 4) ⟨by linear_combination b.1 / 2, by linear_combination b.2 / 2⟩
        (.inr (by linear_combination eb)))))⟩

#pace Eff.near_consts
theorem abs_mul_le {K L a b : ℝ} (h : |a| ≤ K) (k : |b| ≤ L) : |a * b| ≤ K * L :=
  (abs_mul a b).trans_le (mul_le_mul h k (abs_nonneg _) ((abs_nonneg _).trans h))

#pace Eff.abs_mul_le
theorem Near.mul {K L a b c d : ℝ} (h : Near K a b) (k : Near L c d) : Near (3 * K * L) (a * c) (b * d) := by
  have p := (abs_nonneg _).trans (abs_mul_le h.1 k.1)
  --> p : 0 ≤ K * L
  refine ⟨by linear_combination abs_mul_le h.1 k.1 + 2 * p, ?_⟩
  --> ⊢ |a * c - b * d| ≤ 3 * K * L * ef_eps ^ 4
  rw [show a * c - b * d = (a - b) * d + b * (c - d) + (a - b) * (c - d) by ring]
  --> ⊢ |(a - b) * d + b * (c - d) + (a - b) * (c - d)| ≤ 3 * K * L * ef_eps ^ 4
  refine (abs_add_three ..).trans ?_
  --> ⊢ |(a - b) * d| + |b * (c - d)| + |(a - b) * (c - d)| ≤ 3 * K * L * ef_eps ^ 4
  linear_combination abs_mul_le h.2 k.1 + abs_mul_le h.1 k.2 + abs_mul_le h.2 k.2
    + mul_le_of_le_one_right (mul_nonneg p eps_mem.1.le) (eps_mem.2.trans (by norm_num))

#pace Eff.Near.mul
theorem Near.prod {ι : Type*} {a b : ι → ℝ} (h : ∀ i, Near 3 (a i) (b i)) (s : Finset ι) :
    Near (9 ^ #s) (∏ i ∈ s, a i) (∏ i ∈ s, b i) := by
  induction s using Finset.cons_induction with
  --> ⊢ Near (9 ^ #∅) (∏ i ∈ ∅, a i) (∏ i ∈ ∅, b i)
  | empty => simp [Near, eps_mem.1.le]
  --> i : ι;  h✝ : i ∉ s;  ih : Near (9 ^ #s) (∏ i ∈ s, a i) (∏ i ∈ s, b i)
  --> ⊢ Near (9 ^ #(cons i s h✝)) (∏ i ∈ cons i s h✝, a i) (∏ i ∈ cons i s h✝, b i)
  | cons i s _ ih => rw [prod_cons, prod_cons, card_cons]; convert (h i).mul ih; /-> ⊢ 9 ^ (#s + 1) = 3 * 3 * 9 ^ #s -/ ring

#pace Eff.Near.prod
theorem abs_cint_le {D : Finset Site} {f : (Site → ℕ) → ℝ} {K : ℝ} (hf : Dep 1 D f) (hD : #D ≤ 64) (h : ∀ σ, |f σ| ≤ K)
    (A σ) : |cint A f σ| ≤ 130 ^ #A * K := by
  induction A using Finset.induction generalizing σ with
  --> ⊢ |cint ∅ f σ| ≤ 130 ^ #∅ * K
  | empty => simp [h]
  | insert x A hx ih =>
    --> x : Site;  hx : x ∉ A;  ih : ∀ (σ : Site → ℕ), |cint A f σ| ≤ 130 ^ #A * K
    --> ⊢ |cint (insert x A) f σ| ≤ 130 ^ #(insert x A) * K
    obtain ⟨c, hc⟩ := (insert 0 (D.image σ)).exists_notMem
    --> c : ℕ;  hc : c ∉ insert 0 (image σ D)
    have := (abs_nonneg _).trans (h σ)
    --> this : 0 ≤ K
    have l : #(insert 0 (D.image σ)) ≤ 65 := by grw [card_insert_le, card_image_le, hD]
    grw [hf.cint_insert hx (by simp) (fun _ m _ => mem_insert_of_mem (mem_image_of_mem _ m)) hc, abs_sub,
      abs_sum_le_sum_abs, sum_le_card_nsmul _ _ _ fun _ _ => ih _, abs_mul, ih, Nat.abs_cast, nsmul_eq_mul, l, card_insert_of_notMem hx]
    --> ⊢ ↑65 * (130 ^ #A * K) + ↑65 * (130 ^ #A * K) ≤ 130 ^ (#A + 1) * K
    exact le_of_eq (by ring)

#pace Eff.abs_cint_le
theorem ef_potts : Potts 1 (fun _ : Site => ef_mu) ef_U :=
  have k {c d} (e : min c 1 = min d 1) : c = 0 ↔ d = 0 := by simpa using congrArg (· = 0) e
  ⟨fun _ _ _ a => by simp only [ef_mu, k a], fun _ _ _ _ a b c => by simp only [ef_U, k a, k b, c]⟩

#pace Eff.ef_potts
theorem near_WB {G : Finset Bond} (hV : #(verts G) ≤ 64) (hE : #G ≤ 192) :
    |net.pf (fun _ => ef_mu) ef_U (verts G) G (fun _ => 0) - WB G| ≤ ef_eps := by
  rw [Net.pf, WB, sub_eq_add_neg, ← neg_one_mul, ← cint_mul_left, ← cint_add]
  --> ⊢ |cint (verts G) (fun τ => net.wt (fun x => ef_mu) ef_U (verts G) G τ + -1 * ((∏ x ∈ verts G, muB (τ x)) * ∏ e ∈ G, UB (τ e.1) (τ (tip e)))) fun x => 0| ≤ ef_eps
  simp only [neg_one_mul, ← sub_eq_add_neg]
  --> ⊢ |cint (verts G) (fun τ => … - (∏ x ∈ verts G, muB (τ x)) * ∏ e ∈ G, UB (τ e.1) (τ (tip e))) fun x => 0| ≤ ef_eps
  refine (abs_cint_le (fun σ τ s => congrArg₂ Sub.sub (Net.wt_dep ef_potts σ τ s) (net.wt_dep pottsB σ τ s)) (by simpa [net_vs])
    (fun σ => ((Near.prod (fun _ => (near_consts _ 0).1) _).mul (.prod (fun _ => (near_consts _ _).2) _)).2) _ _).trans ?_
  --> ⊢ 130 ^ #(verts G) * (3 * 9 ^ #(verts G) * 9 ^ #G * ef_eps ^ 4) ≤ ef_eps
  grw [hV, hV, hE] <;> norm_num [ef_eps]

#pace Eff.near_WB
end Eff

end

section -- Eff.Word




/-! Canonical words, the key, and the flood fill. -/
namespace Eff
open Finset Base Bethe Numerics Problem
noncomputable section

variable {n : Fin 3 → ℕ} {g : ℕ → ℕ} {G : Finset Bond} {x y z t j : ℕ} {s : Site}

def sel (g : ℕ → ℕ) (j : ℕ) : ℕ := app30 (ef_sel j) g
theorem sel_eq : ∀ j < 30, sel g j = g j := by
  repeat refine Nat.forall_lt_succ_right.2 ⟨?_, rfl⟩
  --> ⊢ ∀ m < 0, sel g m = g m
  nofun
#pace Eff.sel_eq
theorem app30_congr {α : Type} {f : Ten (Ten (Ten α))} {h : ℕ → ℕ} (e : ∀ j < 30, g j = h j) : app30 f g = app30 f h := by
  simp only [app30, e, Nat.reduceLT]

#pace Eff.app30_congr
theorem pt_mem : pt x y z ∈ brick n ↔ x < n 0 ∧ y < n 1 ∧ z < n 2 := by simp [mem_brick, forall_fin3, pt]
#pace Eff.pt_mem
theorem exists_pt (m : s ∈ brick n) : ∃ x y z, s = pt x y z :=
  ⟨(s 0).toNat, (s 1).toNat, (s 2).toNat, by simp [site_eq, pt, mem_brick.1 m]⟩
#pace Eff.exists_pt
theorem col_lt (hx : x < n 0) (hy : y < n 1) : x * n 1 + y < n 0 * n 1 := mul_comm (n 1) x ▸ Nat.mul_add_lt_mul_of_lt_of_lt hx hy

#pace Eff.col_lt
theorem Codes.sel (c : Codes n g G) (hn : Fits n) : Codes n (sel g) G := fun x hx y hy z hz i => by
  --> ⊢ (pt x y z, i) ∈ G ↔ bit (Eff.sel g) (24 * (x * n 1 + y) + 8 * ↑i + z) = 1
  rw [c x hx y hy z hz, bit, bit, sel_eq _ (by have := col_lt hx hy; have := hn.2.2; /-> this✝ : x * n 1 + y < n 0 * n 1;  this : n 2 ≤ 8 ∧ n 0 * n 1 ≤ 80  ⊢ (24 * (x * n 1 + y) + 8 * ↑i + z) / 64 < 30 -/ omega)]

#pace Eff.Codes.sel
def bondAt (n : Fin 3 → ℕ) (t : ℕ) : Bond := (pt (t / 24 / n 1) (t / 24 % n 1) (t % 8), .ofNat 3 (t / 8))
theorem bondAt_addr (hy : y < n 1) (hz : z < 8) (i : Fin 3) : bondAt n (24 * (x * n 1 + y) + 8 * i + z) = (pt x y z, i) := by
  have e (c) : (24 * c + 8 * i + z) / 24 = c ∧ (24 * c + 8 * i + z) % 8 = z := by omega
  rw [bondAt, (e _).1, (e _).2, Nat.mul_add_mod_of_lt hy, Nat.div_eq_of_lt_le (k := x) (by omega) (by linarith)]
  --> ⊢ (pt x y z, Fin.ofNat 3 ((24 * (x * n 1 + y) + 8 * ↑i + z) / 8)) = (pt x y z, i)
  exact congrArg _ (Fin.ext (by rw [Fin.val_ofNat]; /-> ⊢ (24 * (x * n 1 + y) + 8 * ↑i + z) / 8 % 3 = ↑i -/ omega))

#pace Eff.bondAt_addr
theorem Codes.at (c : Codes n g G) (h : G ⊆ brick n ×ˢ univ) :
    bondAt n t ∈ G ↔ (t % 8 < n 2 ∧ t < 24 * (n 0 * n 1)) ∧ bit g t = 1 := by
  have e : (t % 8 < n 2 ∧ t < 24 * (n 0 * n 1)) ↔ t / 24 / n 1 < n 0 ∧ t / 24 % n 1 < n 1 ∧ t % 8 < n 2 := by
    obtain p | p := (n 1).eq_zero_or_pos
    --> p : n 1 = 0
    · simp [p]
    --> p : n 1 > 0
    · simp [Nat.div_lt_iff_lt_mul, Nat.mod_lt, p, mul_comm 24, and_comm]
  rw [e, ← and_iff_right_of_imp fun m => pt_mem.1 (mem_product.1 (@h (bondAt n t) m)).1]
  --> ⊢ (t / 24 / n 1 < n 0 ∧ t / 24 % n 1 < n 1 ∧ t % 8 < n 2) ∧ bondAt n t ∈ G ↔ (t / 24 / n 1 < n 0 ∧ t / 24 % n 1 < n 1 ∧ t % 8 < n 2) ∧ bit g t = 1
  refine and_congr_right fun a => (c _ a.1 _ a.2.1 _ a.2.2 _).trans (congrArg (bit g · = 1) ?_).to_iff
  --> a : t / 24 / n 1 < n 0 ∧ t / 24 % n 1 < n 1 ∧ t % 8 < n 2
  --> ⊢ 24 * (t / 24 / n 1 * n 1 + t / 24 % n 1) + 8 * ↑(Fin.ofNat 3 (t / 8)) + t % 8 = t
  rw [Nat.div_add_mod', Fin.val_ofNat]; clear * -; /-> ⊢ 24 * (t / 24) + 8 * (t / 8 % 3) + t % 8 = t -/ omega

#pace Eff.Codes.at
def word (n : Fin 3 → ℕ) (G : Finset Bond) (j : ℕ) : ℕ := ∑ t ∈ range 64, (if bondAt n (64 * j + t) ∈ G then 1 else 0) * 2 ^ t

theorem codes_word (hn : Fits n) : Codes n (word n G) G := fun x _ y hy z hz i => by
  --> ⊢ (pt x y z, i) ∈ G ↔ bit (word n G) (24 * (x * n 1 + y) + 8 * ↑i + z) = 1
  rw [bit, word, Flm.digit_sum (fun _ _ => by split_ifs <;> decide) (Nat.mod_lt _ (by decide)), Nat.div_add_mod,
    bondAt_addr hy (hz.trans_le hn.2.2.1)]
  --> ⊢ (pt x y z, i) ∈ G ↔ (if (pt x y z, i) ∈ G then 1 else 0) = 1
  simp

#pace Eff.codes_word
theorem Codes.clean (c : Codes n g G) (h : G ⊆ brick n ×ˢ univ) (j) : ef_clean (n 0) (n 1) (n 2) j (g j) = word n G j := by
  rw [ef_clean, ite_eq_right_iff.2 fun e => by simp [e, ef_bit]]
  --> ⊢ (∑ t ∈ range 64, if t % 8 < n 2 ∧ 64 * j + t < 24 * (n 0 * n 1) then ef_bit (g j) t * ef_p2 t else 0) = word n G j
  refine sum_congr rfl fun t m => ?_
  --> t : ℕ;  m : t ∈ range 64
  --> ⊢ (if … then ef_bit (g j) t * ef_p2 t else 0) = (if bondAt n (64 * j + t) ∈ G then 1 else 0) * 2 ^ t
  rw [mem_range] at m
  --> m : t < 64
  simp only [c.at h, bit, ef_bit, ef_p2, Nat.mul_add_mod, Nat.mod_eq_of_lt m, 
    show (64 * j + t) / 64 = j ∧ (64 * j + t) % 8 = t % 8 by omega]
  --> ⊢ (if … then g j / 2 ^ t % 2 * 2 ^ t else 0) = (if (t % 8 < n 2 ∧ 64 * j + t < 24 * (n 0 * n 1)) ∧ g j / 2 ^ t % 2 = 1 then 1 else 0) * 2 ^ t
  obtain e | e := Nat.mod_two_eq_zero_or_one (g j / 2 ^ t) <;> simp [e]

#pace Eff.Codes.clean
def decode (n : Fin 3 → ℕ) (g : ℕ → ℕ) : Finset Bond :=
  {e ∈ brick n ×ˢ univ | bit g (ef_addr (n 1) (e.1 0).toNat (e.1 1).toNat (e.1 2).toNat e.2) = 1}
theorem decode_subset : decode n g ⊆ brick n ×ˢ univ := filter_subset _ _
#pace Eff.decode_subset
theorem codes_decode : Codes n g (decode n g) := fun _ a _ b _ c _ =>
  mem_filter.trans (and_iff_right (mk_mem_product (pt_mem.2 ⟨a, b, c⟩) (mem_univ _)))
#pace Eff.codes_decode
theorem Codes.decode (c : Codes n g G) (h : G ⊆ brick n ×ˢ univ) : decode n g = G := by
  rw [← filter_mem_eq_inter.trans (inter_eq_right.2 h)]
  --> ⊢ Eff.decode n g = {i ∈ brick n ×ˢ univ | i ∈ G}
  refine filter_congr fun ⟨s, i⟩ m => ?_
  --> x✝ : Bond;  s : Site;  i : Fin 3;  m : (s, i) ∈ brick n ×ˢ univ
  --> ⊢ bit g (ef_addr (n 1) ((s, i).1 0).toNat ((s, i).1 1).toNat ((s, i).1 2).toNat ↑(s, i).2) = 1 ↔ (s, i) ∈ G
  obtain ⟨x, y, z, rfl⟩ := exists_pt (s := s) (mem_product.1 m).1
  --> x y z : ℕ;  m : (pt x y z, i) ∈ brick n ×ˢ univ
  --> ⊢ bit g (ef_addr (n 1) ((pt x y z, i).1 0).toNat ((pt x y z, i).1 1).toNat ((pt x y z, i).1 2).toNat ↑(pt x y z, i).2) = 1 ↔ (pt x y z, i) ∈ G
  obtain ⟨u, v, w⟩ := pt_mem.1 (mem_product.1 m).1
  --> u : x < n 0;  v : y < n 1;  w : z < n 2
  exact (c x u y v z w i).symm

#pace Eff.Codes.decode
theorem polys_subset (m : G ∈ polys n) : G ⊆ brick n ×ˢ univ := (mem_polys.1 m).1.trans (filter_subset _ _)

#pace Eff.polys_subset
theorem span_iff {B : Finset Site} (ne : B.Nonempty) (h : B ⊆ brick n) (i) :
    span B i + 1 = n i ↔ (∃ s ∈ B, s i = 0) ∧ ∃ s ∈ B, s i + 1 = n i := by
  obtain ⟨a, ha, _⟩ := exists_lo ne i; obtain ⟨b, hb, _⟩ := exists_hi ne i
  --> a : Site;  ha : a ∈ B;  right✝¹ : lo B i = a i;  b : Site;  hb : b ∈ B;  right✝ : hi B i = b i
  have := cast_span ne i; have := mem_brick.1 (h ha) i; have := mem_brick.1 (h hb) i
  --> this✝¹ : ↑(span B i) = hi B i - lo B i;  this✝ : 0 ≤ a i ∧ a i < ↑(n i)
  --> this : 0 ≤ b i ∧ b i < ↑(n i)
  exact ⟨fun _ => ⟨⟨a, ha, by omega⟩, b, hb, by omega⟩, fun ⟨⟨_, c, _⟩, _, d, _⟩ => by have := lo_le c i; have := le_hi d i; /-> x✝ : (∃ s ∈ B, s i = 0) ∧ ∃ s ∈ B, s i + 1 = ↑(n i);  c : w✝¹ ∈ B;  right✝¹ : w✝¹ i = 0;  d : w✝ ∈ B;  right✝ : w✝ i + 1 = ↑(n i);  this✝ : lo B i ≤ w✝¹ i;  this : w✝ i ≤ hi B i  ⊢ span B i + 1 = n i -/ omega⟩

#pace Eff.span_iff
theorem exists_bondAt (hn : Fits n) (m : G ∈ polys n) : ∀ e ∈ G, ∃ t, bondAt n t = e := fun ⟨s, i⟩ h => by
  --> ⊢ ∃ t, bondAt n t = (s, i)
  have b : s ∈ brick n := (mem_product.1 (polys_subset m h)).1
  obtain ⟨x, y, z, rfl⟩ := exists_pt b
  --> x y z : ℕ;  h : (pt x y z, i) ∈ G;  b : pt x y z ∈ brick n  ⊢ ∃ t, bondAt n t = (pt x y z, i)
  exact ⟨_, bondAt_addr (pt_mem.1 b).2.1 ((pt_mem.1 b).2.2.trans_le hn.2.2.1) i⟩

#pace Eff.exists_bondAt
theorem tip_pt (i : Fin 3) : tip (pt x y z, i) =
    pt (x + if i.1 = 0 then 1 else 0) (y + if i.1 = 1 then 1 else 0) (z + if i.1 = 2 then 1 else 0) := by
  rw [site_eq]; /-> ⊢ tip (pt x y z, i) 0 = pt (x + if ↑i = 0 then 1 else 0) (y + if ↑i = 1 then 1 else 0) (z + if ↑i = 2 then 1 else 0) 0 ∧ tip (pt x y z, i) 1 = pt (x + if ↑i = 0 then 1 else 0) (y + if ↑i = 1 then 1 else 0) (z + if ↑i = 2 then 1 else 0) 1 ∧ tip (pt x y z, i) 2 = pt (x + if ↑i = 0 then 1 else 0) (y + if ↑i = 1 then 1 else 0) (z + if ↑i = 2 then 1 else 0) 2 -/ fin_cases i <;> exact ⟨rfl, rfl, rfl⟩

#pace Eff.tip_pt
theorem Fits.le (hn : Fits n) : ∀ i, n i ≤ 16 := forall_fin3.2 ⟨hn.1, hn.2.1.trans (by decide), hn.2.2.1.trans (by decide)⟩

#pace Eff.Fits.le
theorem ef_key_eq (hn : Fits n) (m : G ∈ polys n) (c : Codes n g G) : app ef_key n g = Flm.keyIn n (verts G) := by
  have a {t} := (c.sel hn).at (t := t) (polys_subset m)
  --> a : ∀ {t : ℕ}, bondAt n t ∈ G ↔ (t % 8 < n 2 ∧ t < 24 * (n 0 * n 1)) ∧ bit (sel g) t = 1
  rw [app, app30, eqn% ef_key]; extract_lets w put step first
  --> w : ℕ → ℕ;  put : ℕ → ℕ → ℕ → ℕ;  step : ℕ → ℕ → ℕ;  first : ℕ
  --> ⊢ ef_key.K step first (24 * (n 0 * n 1)) = Flm.keyIn n (verts G)
  have h (t) (l : t ≤ 24 * (n 0 * n 1)) : ef_key.K step first t = Flm.keyIn n (verts ((range t).image (bondAt n) ∩ G)) := by
    induction t with
    | zero => 
      --> l : 0 ≤ 24 * (n 0 * n 1)
      --> ⊢ ef_key.K step first 0 = Flm.keyIn n (verts (image (bondAt n) (range 0) ∩ G))
      rw [ef_key.K, if_pos rfl, show verts (image (bondAt n) (range 0) ∩ G) = ∅ by simp [verts]]
      --> ⊢ first = Flm.keyIn n ∅
      exact (Flm.keyIn_empty fun i => (Nat.succ_pos _).trans_eq ((mem_polys.1 m).2.2 i)).symm
    | succ t ih =>
      --> ih : t ≤ 24 * (n 0 * n 1) → ef_key.K step first t = Flm.keyIn n (verts (image (bondAt n) (range t) ∩ G))
      --> l : t + 1 ≤ 24 * (n 0 * n 1)
      --> ⊢ ef_key.K step first (t + 1) = Flm.keyIn n (verts (image (bondAt n) (range (t + 1)) ∩ G))
      rw [ef_key.K, if_neg t.succ_ne_zero, Nat.add_sub_cancel]
      --> ⊢ step (ef_key.K step first t) t = Flm.keyIn n (verts (image (bondAt n) (range (t + 1)) ∩ G))
      rw [range_add_one, image_insert, inter_insert, apply_ite fun H => Flm.keyIn n (verts H), ih (Nat.le_of_lt l)]
      --> ⊢ step (Flm.keyIn n (verts (image (bondAt n) (range t) ∩ G))) t = if bondAt n t ∈ G then Flm.keyIn n (verts (insert (bondAt n t) (image (bondAt n) (range t) ∩ G))) else Flm.keyIn n (verts (image (bondAt n) (range t) ∩ G))
      refine if_congr (a.trans (and_congr_left' (and_iff_left l))).symm ?_ rfl
      --> ⊢ put (put … t (t / 8 % 3)) t 3 = …
      rw [verts, verts, image_insert, image_insert, insert_union, union_insert, Flm.keyIn_insert hn.le, Flm.keyIn_insert hn.le,
        bondAt, tip_pt]
      simp only [put, pt, Matrix.cons_val, Int.toNat_natCast, Fin.val_ofNat, Nat.reduceEqDiff, if_false, add_zero]
  rw [h _ le_rfl, inter_eq_right.2 fun e h => ?_]
  --> e : Bond;  h : e ∈ G  ⊢ e ∈ image (bondAt n) (range (24 * (n 0 * n 1)))
  obtain ⟨t, rfl⟩ := exists_bondAt hn m e h
  --> t : ℕ;  h : bondAt n t ∈ G  ⊢ bondAt n t ∈ image (bondAt n) (range (24 * (n 0 * n 1)))
  exact mem_image_of_mem _ (mem_range.2 (a.1 h).1.2)

#pace Eff.ef_key_eq
theorem land_bit : (ef_land x y).testBit z ↔ x.testBit z ∧ y.testBit z := by
  have l (x y : ℕ) : min (x % 2) (y % 2) < 2 := min_lt_of_left_lt (Nat.mod_lt _ two_pos)
  induction z generalizing x y <;> rw [ef_land] <;> split_ifs with e
  --> e : x = 0  ⊢ Nat.testBit 0 0 = true ↔ x.testBit 0 = true ∧ y.testBit 0 = true
  · simp [e]
  --> e : ¬x = 0
  --> ⊢ (min (x % 2) (y % 2) + 2 * ef_land (x / 2) (y / 2)).testBit 0 = true ↔ x.testBit 0 = true ∧ y.testBit 0 = true
  · obtain a | a := x.mod_two_eq_zero_or_one <;> obtain b | b := y.mod_two_eq_zero_or_one <;> simp [a, b]
  --> a✝ : ∀ {x y : ℕ}, (ef_land x y).testBit n✝ = true ↔ x.testBit n✝ = true ∧ y.testBit n✝ = true
  --> e : x = 0  ⊢ Nat.testBit 0 (n✝ + 1) = true ↔ x.testBit (n✝ + 1) = true ∧ y.testBit (n✝ + 1) = true
  · simp [e]
  --> a✝ : ∀ {x y : ℕ}, (ef_land x y).testBit n✝ = true ↔ x.testBit n✝ = true ∧ y.testBit n✝ = true
  --> e : ¬x = 0
  --> ⊢ (min (x % 2) (y % 2) + 2 * ef_land (x / 2) (y / 2)).testBit (n✝ + 1) = true ↔ x.testBit (n✝ + 1) = true ∧ y.testBit (n✝ + 1) = true
  · simp only [Nat.testBit_succ, Nat.add_mul_div_left _ _ two_pos, Nat.div_eq_of_lt, zero_add, *]

#pace Eff.land_bit
theorem and_bit (h : z < 8) : (ef_and x y).testBit z ↔ x.testBit z ∧ y.testBit z := by
  rw [ef_and, ef_and8, land_bit, show (256 * x + y % 256) / 256 = x by omega, Nat.mul_add_mod, Nat.mod_mod,
    Nat.testBit_mod_two_pow y 8]
  --> ⊢ x.testBit z = true ∧ (decide (z < 8) && y.testBit z) = true ↔ x.testBit z = true ∧ y.testBit z = true
  simp [h]

#pace Eff.and_bit
theorem flood_ne (hn : Fits n) (m : G ∈ polys n) (c : Codes n g G) (k) : app (ef_flood k) n g ≠ 0 := by
  rw [app, app30, eqn% ef_flood]; extract_lets w Q byte s _ R wet far faces
  --> w : ℕ → ℕ;  Q : ℕ;  byte : ℕ → ℕ;  s : ℕ;  R wet far : ℕ → ℕ;  faces : ℕ → ℕ → ℕ → ℕ
  --> ⊢ (if 3 * Q ≤ s ∨ wet s = 0 ∨ (∑ q ∈ range (3 * Q), if wet q = far q then 0 else 1) ≠ 0 then 2 else if ∑ q ∈ range (3 * Q), (byte q - wet q) = 0 ∧ faces 0 0 0 ≠ 0 ∧ faces (n 0 - 1) (n 1 - 1) (n 2 - 1) ≠ 0 then 1 else 0) ≠ 0
  have z8 {q z} (h : (byte q).testBit z) : z < 8 :=
    (of_decide_eq_true (Bool.and_elim_left ((Nat.testBit_mod_two_pow ..).symm.trans h))).trans_le hn.2.2.1
  have a {q z} (l : z < 8) : bondAt n (8 * q + z) ∈ G ↔ q < 3 * Q ∧ (byte q).testBit z := by
    have e : (8 * q + z) % 8 = z ∧ (8 * q + z) / 64 = q / 8 ∧ (8 * q + z) % 64 = z + q % 8 * 8 := by omega
    have f (Q) : 8 * q + z < 24 * Q ↔ q < 3 * Q := by clear e; omega
    simp only [(c.sel hn).at (polys_subset m), bit, byte, ef_p2, Nat.testBit_mod_two_pow, Nat.testBit_div_two_pow, e, f]
    --> ⊢ (z < n 2 ∧ q < 3 * (n 0 * n 1)) ∧ sel g (q / 8) / 2 ^ (z + q % 8 * 8) % 2 = 1 ↔ q < 3 * Q ∧ (decide (z < n 2) && (w (q / 8)).testBit (z + q % 8 * 8)) = true
    rw [Nat.testBit_eq_decide_div_mod_eq, ← Bool.decide_and, decide_eq_true_iff, and_assoc]
    --> ⊢ z < n 2 ∧ q < 3 * (n 0 * n 1) ∧ … ↔ q < 3 * Q ∧ z < n 2 ∧ w (q / 8) / 2 ^ (z + q % 8 * 8) % 2 = 1
    exact and_left_comm
  let P (s : Site) : Prop := (R ((s 0).toNat * n 1 + (s 1).toNat)).testBit (s 2).toNat
  have b {q z} (h : (byte q).testBit z) : (P (bondAt n (8 * q + z)).1 ↔ (wet q).testBit z)
      ∧ (P (tip (bondAt n (8 * q + z))) ↔ (far q).testBit z) := by
    have l := z8 h
    --> l : z < 8
    have e : (8 * q + z) % 8 = z ∧ (8 * q + z) / 24 = q / 3 ∧ (8 * q + z) / 8 = q := by omega
    have p (x y z) : P (pt x y z) ↔ (R (x * n 1 + y)).testBit z := .rfl
    simp only [wet, far, and_bit l, h, true_and, bondAt, tip_pt, e, p, Fin.val_ofNat, add_mul, add_add_add_comm, Nat.div_add_mod']
    --> ⊢ (R (q / 3 + ((if q % 3 = 0 then 1 else 0) * n 1 + if q % 3 = 1 then 1 else 0))).testBit (z + if q % 3 = 2 then 1 else 0) = true ↔ (if q % 3 = 0 then R (q / 3 + n 1) else if q % 3 = 1 then R (q / 3 + 1) else R (q / 3) / 2).testBit z = true
    obtain e | e | e : q % 3 = 0 ∨ q % 3 = 1 ∨ q % 3 = 2 := by clear * -; omega
    all_goals simp [e, Nat.testBit_succ]
  refine ne_of_gt (iteInduction (fun _ => two_pos) fun h => one_pos.trans_eq (if_pos ?_).symm)
  --> h : ¬(3 * Q ≤ s ∨ wet s = 0 ∨ (∑ q ∈ range (3 * Q), if wet q = far q then 0 else 1) ≠ 0)
  --> ⊢ ∑ q ∈ range (3 * Q), (byte q - wet q) = 0 ∧ faces 0 0 0 ≠ 0 ∧ faces (n 0 - 1) (n 1 - 1) (n 2 - 1) ≠ 0
  simp only [not_or, not_le, not_not, sum_eq_zero_iff, ite_eq_left_iff, one_ne_zero, imp_false, mem_range] at h
  --> h : s < 3 * Q ∧ ¬wet s = 0 ∧ ∀ i < 3 * Q, wet i = far i
  obtain ⟨sub, poly, sp⟩ := mem_polys.1 m
  --> sub : G ⊆ bonds (brick n);  poly : Bethe.IsPoly G;  sp : ∀ (i : Fin 3), span (verts G) i + 1 = n i
  obtain ⟨z, u⟩ := Nat.exists_testBit_of_ne_zero h.2.1
  --> z : ℕ;  u : (wet s).testBit z = true
  have v : (byte s).testBit z := by simpa [Nat.mul_add_div] using (land_bit.1 u).1
  have all (y) (hy : y ∈ verts G) : P y := by
    refine poly.conn P (fun e he => ?_) _ (mem_verts.2 ⟨_, (a (z8 v)).2 ⟨h.1, v⟩, .inl rfl⟩) y hy ((b v).1.2 u)
    --> e : Bond;  he : e ∈ G  ⊢ P e.1 ↔ P (tip e)
    obtain ⟨t, rfl⟩ := exists_bondAt hn m e he
    --> t : ℕ;  he : bondAt n t ∈ G  ⊢ P (bondAt n t).1 ↔ P (tip (bondAt n t))
    rw [← t.div_add_mod 8] at he ⊢
    --> he : bondAt n (8 * (t / 8) + t % 8) ∈ G
    --> ⊢ P (bondAt n (8 * (t / 8) + t % 8)).1 ↔ P (tip (bondAt n (8 * (t / 8) + t % 8)))
    obtain ⟨l, r⟩ := (a (t.mod_lt (by decide))).1 he
    --> l : t / 8 < 3 * Q;  r : (byte (t / 8)).testBit (t % 8) = true
    rw [(b r).1, (b r).2, h.2.2 _ l]
  rw [subset_bonds] at sub
  --> sub : verts G ⊆ brick n
  replace sp (i) := (span_iff (poly.nonempty.image _).inl sub i).1 (sp i)
  --> sp : ∀ (i : Fin 3), (∃ s ∈ image Prod.fst G ∪ image tip G, s i = 0) ∧ ∃ s ∈ image Prod.fst G ∪ image tip G, s i + 1 = ↑(n i)
  have f (r : Fin 3 → ℕ) (e : ∀ i, ∃ s ∈ verts G, (s i).toNat = r i) : faces (r 0) (r 1) (r 2) ≠ 0 := by
    choose s hs e using e
    --> h : s✝ < 3 * Q ∧ ¬wet s✝ = 0 ∧ ∀ i < 3 * Q, wet i = far i;  u : (wet s✝).testBit z = true
    --> v : (byte s✝).testBit z = true;  s : Fin 3 → Site;  hs : ∀ (i : Fin 3), s i ∈ verts G
    --> e : ∀ (i : Fin 3), (s i i).toNat = r i
    have l (i j) : (s i j).toNat < n j := have h := mem_brick.1 (sub (hs i)) j; (Int.toNat_lt h.1).2 h.2
    have p (i) := (Nat.two_pow_pos _).trans_le (Nat.ge_two_pow_of_testBit (all _ (hs i)))
    --> p : ∀ (i : Fin 3), 0 < R ((s i 0).toNat * n 1 + (s i 1).toNat)
    simp only [faces, ← pos_iff_ne_zero, CanonicallyOrderedAdd.mul_pos, sum_pos_iff, mem_range, ← e]
    --> ⊢ ((∃ x < n 1, 0 < R ((s 0 0).toNat * n 1 + x)) ∧ ∃ x < n 0, 0 < R (x * n 1 + (s 1 1).toNat)) ∧ ∃ x < Q, 0 < ef_bit (R x) (s 2 2).toNat
    exact ⟨⟨⟨_, l 0 1, p 0⟩, _, l 1 0, p 1⟩, _, col_lt (l 2 0) (l 2 1),
      (of_decide_eq_true (Nat.testBit_eq_decide_div_mod_eq.symm.trans (all _ (hs 2)))).ge⟩
  refine ⟨sum_eq_zero fun q l => Nat.sub_eq_zero_of_le (Nat.le_of_testBit fun z r => ?_),
    f 0 fun i => (sp i).1.imp fun _ h => ⟨h.1, congrArg _ h.2⟩, f (n · - 1) fun i => (sp i).2.imp fun _ h => ⟨h.1, by clear * - h; /-> i : Fin 3;  x✝ : Site;  h : x✝ ∈ image Prod.fst G ∪ image tip G ∧ x✝ i + 1 = ↑(n i)  ⊢ (x✝ i).toNat = n i - 1 -/ omega⟩⟩
  --> u : (wet s).testBit z✝ = true;  v : (byte s).testBit z✝ = true;  q : ℕ;  l : q ∈ range (3 * Q)
  --> r : (byte q).testBit z = true  ⊢ (wet q).testBit z = true
  exact (b r).1.1 (all _ (mem_verts.2 ⟨_, (a (z8 r)).2 ⟨mem_range.1 l, r⟩, .inl rfl⟩))

#pace Eff.flood_ne
theorem poly_eq (hn : Fits n) (m : G ∈ polys n) (c : Codes n g G) : app ef_poly n g = 1 :=
  have h k := Nat.pos_of_ne_zero (flood_ne hn m c k)
  min_eq_left (iteInduction (fun _ => h _) fun _ => h _)

#pace Eff.poly_eq
end
end Eff

end

section -- Eff.Graph




/-! The evaluator. -/
namespace Eff
open Finset Base Bethe Numerics Problem
noncomputable section

open Eff Numerics
section
open Lean Meta
end

variable {n : Fin 3 → ℕ} {G : Finset Bond} {E V v : ℕ} {g lo hi : ℕ → ℕ} {x : ℕ → Site} {b : ℕ → Bond}

theorem tests_iff : ∑ i ∈ range E, g i = 0 ↔ ∀ i < E, g i = 0 := by simp
#pace Eff.tests_iff
theorem test_iff {p : Prop} {_ : Decidable p} : (if p then 0 else 1) = 0 ↔ p := by simp
#pace Eff.test_iff
theorem three_eq (i : Fin 3) : ef_three i (n 0) (n 1) (n 2) = n i := by fin_cases i <;> rfl

#pace Eff.three_eq
theorem prod_small (f : ℕ → ℝ) (k) : ∏ i ∈ range k, f i =
    if k = 2 then f 0 * f 1 else if k = 3 then f 0 * f 1 * f 2 else if k = 1 then f 0 else ∏ i ∈ range k, f i := by
  split_ifs <;> simp [prod_range_succ, *]
#pace Eff.prod_small
theorem ef_U_comm (c d) : ef_U c d = ef_U d c := by cases c <;> cases d <;> simp [ef_U, eq_comm]
#pace Eff.ef_U_comm
theorem wB_le_max : wB G ≤ max 0 (-WB G) := by by_cases h : IsPoly G <;> simp [wB, h]
#pace Eff.wB_le_max
theorem wB_le_two : wB G ≤ 2 := by
  have := prod_le_one (s := verts G) (fun v _ => gbar_nonneg (deg G v)) fun _ _ => by unfold gbar; /-> x✝¹ : Site;  x✝ : x✝¹ ∈ verts G  ⊢ (match deg G x✝¹ with | 0 => 1 | 2 => 4052e-5 | 3 => 7964e-5 | 4 => 0.14146 | 5 => 0.24309 | 6 => 0.41342 | x => 0) ≤ 1 -/ split <;> norm_num
  --> this : ∏ i ∈ verts G, gbar (deg G i) ≤ 1
  exact (wB_le_wbar G).trans (by rw [wbar]; /-> ⊢ 1.269 * ∏ v ∈ verts G, gbar (deg G v) ≤ 2 -/ linear_combination 1.269 * this)

#pace Eff.wB_le_two
namespace Lists
theorem of {X : ℕ → ℕ → ℕ} {ax rk : ℕ → ℕ} {ix : ℕ → ℕ → ℕ → ℕ} (c : Codes n g G) (sub : G ⊆ brick n ×ˢ univ)
    (h1 : ∀ x < n 0, ∀ y < n 1, ∀ z < n 2, ∀ i < 3, bit g (ef_addr (n 1) x y z i) = 1 →
      let e := rk (ef_addr (n 1) x y z i); e < E ∧ X (lo e) 0 = x ∧ X (lo e) 1 = y ∧ X (lo e) 2 = z ∧ ax e = i)
    (h2 : ∀ e < E, let t := ef_addr (n 1) (X (lo e) 0) (X (lo e) 1) (X (lo e) 2) (ax e)
      (lo e < V ∧ hi e < V ∧ ax e < 3 ∧ bit g t = 1 ∧ rk t = e) ∧ ∀ a < 3, X (hi e) a = X (lo e) a + if a = ax e then 1 else 0)
    (h3 : ∀ v < V, ix (X v 0) (X v 1) (X v 2) = v ∧ ∀ a < 3, X v a < ef_three a (n 0) (n 1) (n 2)) :
    Lists n G E V lo hi (fun v a => X v a) fun e => (fun a => X (lo e) a, .ofNat 3 (ax e)) := by
  have a (e l) : (Fin.ofNat 3 (ax e)).1 = ax e := Nat.mod_eq_of_lt (h2 e l).1.2.2.1
  refine ⟨Subset.antisymm (fun ⟨s, i⟩ m => ?_) (image_subset_iff.2 fun e l => ?_), fun e l f k q => ?_, fun u l v k q => ?_,
    fun e l => ⟨(h2 e l).1.1, (h2 e l).1.2.1, rfl, funext fun i => ?_⟩,
    fun v l => mem_brick.2 fun i => ⟨Int.natCast_nonneg _, Nat.cast_lt.2 (((h3 v l).2 i i.2).trans_eq (three_eq i))⟩⟩
  --> x✝ : Bond;  s : Site;  i : Fin 3;  m : (s, i) ∈ G
  --> ⊢ (s, i) ∈ image (fun e => (fun a => ↑(X (lo e) ↑a), Fin.ofNat 3 (ax e))) (range E)
  · obtain ⟨x, y, z, rfl⟩ := exists_pt (s := s) (mem_product.1 (sub m)).1
    --> x y z : ℕ;  m : (pt x y z, i) ∈ G
    --> ⊢ (pt x y z, i) ∈ image (fun e => (fun a => ↑(X (lo e) ↑a), Fin.ofNat 3 (ax e))) (range E)
    obtain ⟨u, v, w⟩ := pt_mem.1 (mem_product.1 (sub m)).1
    --> u : x < n 0;  v : y < n 1;  w : z < n 2
    obtain ⟨l, p, q, r, s⟩ := h1 x u y v z w i i.2 ((c x u y v z w i).1 m)
    --> l : rk (ef_addr (n 1) x y z ↑i) < E;  p : X (lo (rk (ef_addr (n 1) x y z ↑i))) 0 = x
    --> q : X (lo (rk (ef_addr (n 1) x y z ↑i))) 1 = y;  r : X (lo (rk (ef_addr (n 1) x y z ↑i))) 2 = z
    --> s : ax (rk (ef_addr (n 1) x y z ↑i)) = ↑i
    exact mem_image.2 ⟨_, mem_range.2 l, Prod.ext (site_eq.2 ⟨congrArg Int.ofNat p, congrArg Int.ofNat q, congrArg Int.ofNat r⟩)
      (Fin.ext ((a _ l).trans s))⟩
  --> e : ℕ;  l : e ∈ range E  ⊢ (fun a => ↑(X (lo e) ↑a), Fin.ofNat 3 (ax e)) ∈ G
  · rw [mem_range] at l
    --> l : e < E
    have h := (h3 _ (h2 e l).1.1).2
    --> h : ∀ a < 3, X (lo e) a < ef_three a (n 0) (n 1) (n 2)
    convert (c _ (h 0 three_pos) _ (h 1 (by decide)) _ (h 2 (by decide)) (.ofNat 3 (ax e))).2 ((a e l).symm ▸ (h2 e l).1.2.2.2.1) using 2
    --> ⊢ (fun a => ↑(X (lo e) ↑a)) = pt (X (lo e) 0) (X (lo e) 1) (X (lo e) 2)
    exact site_eq.2 ⟨rfl, rfl, rfl⟩
  --> e : ℕ;  l : e ∈ ↑(range E);  f : ℕ;  k : f ∈ ↑(range E)
  --> q : (fun a => ↑(X (lo e) ↑a), Fin.ofNat 3 (ax e)) = (fun a => ↑(X (lo f) ↑a), Fin.ofNat 3 (ax f))
  --> ⊢ e = f
  · rw [mem_coe, mem_range] at l k
    --> l : e < E;  k : f < E
    simp only [Prod.ext_iff, Fin.ext_iff, a e l, a f k, funext_iff, Nat.cast_inj, Fin.forall_iff] at q
    --> q : (∀ i < 3, X (lo e) i = X (lo f) i) ∧ ax e = ax f
    exact (h2 e l).1.2.2.2.2.symm.trans (.trans (by simp only [q, Nat.reduceLT]) (h2 f k).1.2.2.2.2)
  --> u : ℕ;  l : u < V;  v : ℕ;  k : v < V;  q : (fun a => ↑(X u ↑a)) = fun a => ↑(X v ↑a)  ⊢ u = v
  · simp only [funext_iff, Nat.cast_inj, Fin.forall_iff] at q
    --> q : ∀ i < 3, X u i = X v i
    exact (h3 u l).1.symm.trans (.trans (by simp only [q, Nat.reduceLT]) (h3 v k).1)
  --> e : ℕ;  l : e < E;  i : Fin 3  ⊢ tip (fun a => ↑(X (lo e) ↑a), Fin.ofNat 3 (ax e)) i = ↑(X (hi e) ↑i)
  · simp only [tip, Pi.add_apply, Pi.single_apply, Fin.ext_iff, a e l, (h2 e l).2 i i.2]; /-> ⊢ (↑(X (lo e) ↑i) + if ↑i = ax e then 1 else 0) = ↑(X (lo e) ↑i + if ↑i = ax e then 1 else 0) -/ simp

#pace Eff.Lists.of
variable (L : Lists n G E V lo hi x b)
include L

theorem injOn : Set.InjOn x (range V) := fun i l j k => L.injx i (mem_range.1 l) j (mem_range.1 k)
#pace Eff.Lists.injOn
theorem sub : verts G ⊆ (range V).image x := by
  rw [← subset_bonds, L.eq, image_subset_iff]
  --> ⊢ ∀ x_1 ∈ range E, b x_1 ∈ bonds (image x (range V))
  intro e l
  --> e : ℕ;  l : e ∈ range E  ⊢ b e ∈ bonds (image x (range V))
  obtain ⟨a, b, c, d⟩ := L.ends e (mem_range.1 l)
  --> L : Lists n G E V lo hi x b✝;  a : lo e < V;  b : hi e < V;  c : (b✝ e).1 = x (lo e)
  --> d : tip (b✝ e) = x (hi e)  ⊢ b✝ e ∈ bonds (image x (range V))
  exact mem_bonds.2 ⟨c ▸ mem_image_of_mem _ (mem_range.2 a), d ▸ mem_image_of_mem _ (mem_range.2 b)⟩

#pace Eff.Lists.sub
theorem deg_eq (h : v < V) : deg G (x v) = ∑ e ∈ range E, max (if lo e = v then 1 else 0) (if hi e = v then 1 else 0) := by
  rw [deg, card_filter, L.eq, sum_image L.injb]
  --> ⊢ (∑ x_1 ∈ range E, if (b x_1).1 = x v ∨ tip (b x_1) = x v then 1 else 0) = …
  refine sum_congr rfl fun e l => ?_
  --> e : ℕ;  l : e ∈ range E  ⊢ (if (b e).1 = x v ∨ tip (b e) = x v then 1 else 0) = …
  have i (u) (l : u < V) : x u = x v ↔ u = v := ⟨L.injx u l v h, congrArg x⟩
  simp only [L.ends e (mem_range.1 l), i, ite_or]
  --> ⊢ (if lo e = v then 1 else if hi e = v then 1 else 0) = …
  split_ifs <;> rfl

#pace Eff.Lists.deg_eq
theorem wbar_eq {dg : ℕ → ℕ} (h : ∀ v < V, deg G (x v) = dg v) : wbar G = 1.269 * ∏ v ∈ range V, ef_gbar (dg v) := by
  rw [wbar, prod_subset L.sub fun s _ m => by rw [Nat.eq_zero_of_not_pos (mt deg_pos.1 m)]; rfl, prod_image L.injOn]
  --> ⊢ 1.269 * ∏ x_1 ∈ range V, gbar (deg G (x x_1)) = 1.269 * ∏ v ∈ range V, ef_gbar (dg v)
  refine congrArg _ (prod_congr rfl fun v l => ?_)
  --> v : ℕ;  l : v ∈ range V  ⊢ gbar (deg G (x v)) = ef_gbar (dg v)
  rw [h v (mem_range.1 l)]; /-> ⊢ gbar (dg v) = ef_gbar (dg v) -/ obtain _ | _ | _ | _ | _ | _ | _ | _ := dg v <;> rfl

#pace Eff.Lists.wbar_eq
theorem verts_eq (h : ∀ v < V, 2 ≤ deg G (x v)) : verts G = (range V).image x :=
  L.sub.antisymm (image_subset_iff.2 fun v l => deg_pos.1 (two_pos.trans_le (h v (mem_range.1 l))))

#pace Eff.Lists.verts_eq
theorem poly (p : 0 < V) (h : ∀ v < V, 2 ≤ deg G (x v)) (c : ∀ v < V, ef_graph.C lo hi E v = ef_graph.C lo hi E 0)
    : IsPoly G ∧ ((∀ i, (∃ v < V, x v i = 0) ∧ ∃ v < V, x v i + 1 = n i) → G ∈ polys n) := by
  have e := L.verts_eq h
  --> e : verts G = image x (range V)
  have all {P : Site → Prop} (h : ∀ v < V, P (x v)) : ∀ s ∈ verts G, P s := by simpa [e] using h
  have ne : G.Nonempty := (card_pos.1 (two_pos.trans_le (h 0 p))).mono (filter_subset _ _)
  refine (and_iff_left_of_imp fun q f => mem_polys.2 ⟨subset_bonds.2 (all L.box), q,
    fun i => (span_iff (B := verts G) (ne.image _).inl (all L.box) i).2 (by simpa [e] using f i)⟩).2
    ⟨ne, fun s d => Nat.ne_of_gt (all (P := (2 ≤ deg G ·)) h s (deg_pos.1 d.ge)) d, fun P k => ?_⟩
  --> P : Site → Prop;  k : ∀ e ∈ G, P e.1 ↔ P (tip e)  ⊢ ∀ x ∈ verts G, ∀ y ∈ verts G, P x → P y
  have r (e) (l : e ≤ E) (v) : P (x (ef_graph.C lo hi e v)) ↔ P (x v) := by
    induction e generalizing v <;> rw [ef_graph.C]
    --> e : verts G = image x (range V);  l : 0 ≤ E
    --> ⊢ P (x (if 0 = 0 then v else if ef_graph.C lo hi (0 - 1) v = ef_graph.C lo hi (0 - 1) (hi (0 - 1)) then ef_graph.C lo hi (0 - 1) (lo (0 - 1)) else ef_graph.C lo hi (0 - 1) v)) ↔ P (x v)
    · rfl
    --> e : verts G = image x (range V);  a✝ : n✝ ≤ E → ∀ (v : ℕ), P (x (ef_graph.C lo hi n✝ v)) ↔ P (x v)
    --> l : n✝ + 1 ≤ E
    --> ⊢ P (x (if n✝ + 1 = 0 then v else if ef_graph.C lo hi (n✝ + 1 - 1) v = ef_graph.C lo hi (n✝ + 1 - 1) (hi (n✝ + 1 - 1)) then ef_graph.C lo hi (n✝ + 1 - 1) (lo (n✝ + 1 - 1)) else ef_graph.C lo hi (n✝ + 1 - 1) v)) ↔ P (x v)
    rename_i e ih
    --> e : ℕ;  ih : e ≤ E → ∀ (v : ℕ), P (x (ef_graph.C lo hi e v)) ↔ P (x v);  l : e + 1 ≤ E
    --> ⊢ P (x (if e + 1 = 0 then v else if ef_graph.C lo hi (e + 1 - 1) v = ef_graph.C lo hi (e + 1 - 1) (hi (e + 1 - 1)) then ef_graph.C lo hi (e + 1 - 1) (lo (e + 1 - 1)) else ef_graph.C lo hi (e + 1 - 1) v)) ↔ P (x v)
    replace ih := ih (Nat.le_of_lt l)
    --> ih : ∀ (v : ℕ), P (x (ef_graph.C lo hi e v)) ↔ P (x v)
    rw [if_neg e.succ_ne_zero, Nat.add_sub_cancel, ← ih v]
    --> ⊢ P (x (if ef_graph.C lo hi e v = ef_graph.C lo hi e (hi e) then ef_graph.C lo hi e (lo e) else ef_graph.C lo hi e v)) ↔ P (x (ef_graph.C lo hi e v))
    split_ifs with q
    --> q : ef_graph.C lo hi e v = ef_graph.C lo hi e (hi e)
    --> ⊢ P (x (ef_graph.C lo hi e (lo e))) ↔ P (x (ef_graph.C lo hi e v))
    · simpa only [q, ih, L.ends e l] using k (b e) (L.eq ▸ mem_image_of_mem _ (mem_range.2 l))
    --> q : ¬ef_graph.C lo hi e v = ef_graph.C lo hi e (hi e)
    --> ⊢ P (x (ef_graph.C lo hi e v)) ↔ P (x (ef_graph.C lo hi e v))
    · rfl
  exact all fun u a => all fun v b => by rw [← r E le_rfl u, ← r E le_rfl v, c u a, c v b]; /-> L : Lists n G E V lo hi x b✝;  u : ℕ;  a : u < V;  v : ℕ;  b : v < V  ⊢ P (x (ef_graph.C lo hi E 0)) → P (x (ef_graph.C lo hi E 0)) -/ exact id
#pace Eff.Lists.poly
end Lists

theorem graph_spec (F : Eff.Pat.facts) (hn : Fits n) (sub : G ⊆ brick n ×ˢ univ) (c : Codes n g G) (up : ℕ) {P : ℝ → Prop}
    (above : up = 0 → ∀ r, wB G ≤ r → P r) (zero : up ≠ 0 → P 0) (below : up ≠ 0 → up = 2 ∨ G ∈ polys n → ∀ r, 0 ≤ r → r ≤ wB G → P r) :
    P (app (ef_graph up) n g) := by
  rw [app, app30, long_eqn% ef_graph]
  extract_lets w; name_lets
  --> w : ℕ → ℕ;  Q : ℕ;  byte col : ℕ → ℕ;  E V : ℕ;  rk : ℕ → ℕ;  q9 s8 : ℕ;  spot ax lo hi xyz : ℕ → ℕ
  --> X : ℕ → ℕ → ℕ;  ix : ℕ → ℕ → ℕ → ℕ;  listed : ℕ → ℕ → ℕ → ℕ → ℕ;  has found : ℕ → ℕ;  bad : ℕ
  --> meets : ℕ → ℕ → ℕ;  dg : ℕ → ℕ;  face : ℕ → ℕ → ℕ;  poly on : ℕ;  order rank scope W : ℕ → ℕ
  --> var : ℕ → ℕ → ℕ;  par gone : ℕ → ℕ;  before : ℕ → ℕ → ℕ;  place slot nk kid item bucket bond : ℕ → ℕ
  --> wrong : ℕ
  --> ⊢ P (if bad = 0 ∧ poly = 1 ∧ wrong = 0 then max 0 ((if up = 0 then ef_eps else -ef_eps) - ef_graph.T E W gone nk kid (ef_graph.off E W (E + V - 1))) else if up ≠ 0 then 0 else if bad = 0 then if E = 0 then 0 else 1.269 * ∏ v ∈ range V, ef_gbar (dg v) else 2)
  clear_value kid nk slot gone par var W rank order on ix X hi lo ax rk V E
  have L (h : bad = 0) : Lists n G E V lo hi (fun v a => X v a) fun e => (fun a => X (lo e) a, .ofNat 3 (ax e)) := by
    simp only [bad, listed, found, Nat.add_eq_zero_iff, tests_iff, test_iff, ite_eq_right_iff] at h
    exact .of (c.sel hn) sub h.1.1 h.1.2 h.2
  refine iteInduction (fun ⟨h, p, k⟩ => ?_) fun _ => iteInduction zero fun u => above (not_not.1 u) _
    (iteInduction (fun h => iteInduction (fun e => by rw [wB, ind_neg fun p : IsPoly G => p.1.ne_empty (by rw [(L h).eq, e]; rfl), zero_mul])
      fun _ => (wB_le_wbar G).trans_eq ((L h).wbar_eq fun _ => (L h).deg_eq)) fun _ => wB_le_two)
  --> x✝ : bad = 0 ∧ poly = 1 ∧ wrong = 0;  h : bad = 0;  p : poly = 1;  k : wrong = 0
  --> ⊢ P (max 0 ((if up = 0 then ef_eps else -ef_eps) - ef_graph.T E W gone nk kid (ef_graph.off E W (E + V - 1))))
  replace L := L h
  --> L : Lists n G E V lo hi (fun v a => ↑(X v ↑a)) fun e => (fun a => ↑(X (lo e) ↑a), Fin.ofNat 3 (ax e))
  replace p := (Ne.ite_eq_left_iff one_ne_zero).1 p
  --> p : ∑ v ∈ range V, (2 - dg v) = 0 ∧ (up = 0 ∨ (∑ v ∈ range V, if ef_graph.C lo hi E v = ef_graph.C lo hi E 0 then 0 else 1) = 0 ∧ (up = 2 ∨ (∑ a ∈ range 3, if face a 1 ≠ 0 ∧ face a (ef_three a (n 0) (n 1) (n 2)) ≠ 0 then 0 else 1) = 0))
  have d (v) (l : v < V) := (Nat.le_of_sub_eq_zero (tests_iff.1 p.1 v l)).trans_eq (L.deg_eq l).symm
  --> d : ∀ v < V, 2 ≤ deg G fun a => ↑(X v ↑a)
  obtain ⟨⟨-, v0, v1, e1, top⟩, k⟩ := (ite_eq_iff.1 k).resolve_right (one_ne_zero ·.2)
  --> k : ∑ c ∈ range (E + V - 1), item c + ∑ k ∈ range V, bucket k + ∑ e ∈ range E, bond e = 0;  v0 : 0 < V
  --> v1 : V ≤ 64;  e1 : E ≤ 192;  top : W (E + V - 1) = 0 ∧ par (E + V - 1) = V
  simp only [item, bucket, bond, Nat.add_eq_zero_iff, tests_iff, test_iff] at k
  obtain ⟨⟨k1, k2⟩, k3⟩ := k
  --> k : wrong = 0
  --> k3 : ∀ i < E, W i = 2 ∧ ef_graph.off E W i = 0 ∧ (order (var i 0) = lo i ∧ order (var i 1) = hi i ∨ order (var i 0) = hi i ∧ order (var i 1) = lo i)
  --> k1 : ∀ i < E + V - 1, (par i < V ∧ i < E + par i ∧ slot i < nk (par i) ∧ kid (6 * par i + slot i) = i ∧ W i < ef_wide ∧ ef_len (gone i) (W (E + par i) + 1) = W i ∧ ef_graph.off E W i + ef_bell (W i) ≤ ef_graph.off E W (E + par i)) ∧ ∀ i_1 < W i, par i ≤ var i i_1 ∧ var i i_1 < V ∧ var i i_1 = if ef_pos (gone i) i_1 = 0 then par i else var (E + par i) (ef_pos (gone i) i_1 - 1)
  --> k2 : ∀ i < V, ((5 ≤ ef_graph.off E W (E + i) ∧ order i < V ∧ rank (order i) = i) ∧ ∀ i_1 < nk i, kid (6 * i + i_1) < E + i ∧ par (kid (6 * i + i_1)) = i ∧ slot (kid (6 * i + i_1)) = i_1) ∧ ∀ i_1 < ef_bell (W (E + i)), ef_graph.own E W (ef_graph.off E W (E + i) + i_1) = i
  have inj (i) (a : i < V) (j) (b : j < V) (e : order i = order j) : i = j := by rw [← (k2 i a).1.1.2.2, e, (k2 j b).1.1.2.2]
  have im : (range V).image order = range V := eq_of_subset_of_card_le
    (image_subset_iff.2 fun i a => mem_range.2 (k2 i (mem_range.1 a)).1.1.2.1)
    (card_image_of_injOn fun i a j b => inj i (mem_range.1 a) j (mem_range.1 b)).ge
  have ve := L.verts_eq d
  --> ve : verts G = image (fun v a => ↑(X v ↑a)) (range V)
  have near := near_WB (by grw [ve, card_image_le, card_range, v1]) (by grw [L.eq, card_image_le, card_range, e1]) (G := G)
  --> near : |(net.pf (fun x => ef_mu) ef_U (verts G) G fun x => 0) - WB G| ≤ ef_eps
  rw [← im, image_image] at ve
  --> ve : verts G = image ((fun v a => ↑(X v ↑a)) ∘ order) (range V)
  replace inj (i a j b e) := inj i a j b (L.injx _ (k2 i a).1.1.2.1 _ (k2 j b).1.1.2.1 e)
  --> inj : ∀ i < V, ∀ j < V, ((fun a => ↑(X (order i) ↑a)) = fun a => ↑(X (order j) ↑a)) → i = j
  rw [Net.pf, ve, elim F (T := ef_graph.T E W gone nk kid) (x := (fun v (a : Fin 3) => (X v a : ℤ)) ∘ order) (Net.wt_dep ef_potts) inj
    (fun τ => ?_) ⟨v0, top⟩ k1 (fun k l => (k2 k l).1.2) (fun e l => (k3 e l).imp_right (·.1))
    (fun p l => by rw [eqn% ef_graph.T]; exact if_pos l) fun k l p a => ?_, abs_le] at near
  --> near : -ef_eps ≤ ef_graph.T E W gone nk kid (ef_graph.off E W (E + V - 1)) - WB G ∧ ef_graph.T E W gone nk kid (ef_graph.off E W (E + V - 1)) - WB G ≤ ef_eps
  · split_ifs with u
    --> u : up = 0  ⊢ P (max 0 (ef_eps - ef_graph.T E W gone nk kid (ef_graph.off E W (E + V - 1))))
    · exact above u _ (wB_le_max.trans (max_le_max le_rfl (by linear_combination near.2)))
    --> u : ¬up = 0  ⊢ P (max 0 (-ef_eps - ef_graph.T E W gone nk kid (ef_graph.off E W (E + V - 1))))
    have p := p.2.resolve_left u
    --> p : (∑ v ∈ range V, if ef_graph.C lo hi E v = ef_graph.C lo hi E 0 then 0 else 1) = 0 ∧ (up = 2 ∨ (∑ a ∈ range 3, if face a 1 ≠ 0 ∧ face a (ef_three a (n 0) (n 1) (n 2)) ≠ 0 then 0 else 1) = 0)
    simp only [tests_iff, test_iff] at p
    --> p : (∀ i < V, ef_graph.C lo hi E i = ef_graph.C lo hi E 0) ∧ (up = 2 ∨ ∀ i < 3, face i 1 ≠ 0 ∧ face i (ef_three i (n 0) (n 1) (n 2)) ≠ 0)
    have m := L.poly v0 d p.1
    --> m : Bethe.IsPoly G ∧ ((∀ (i : Fin 3), (∃ v < V, ↑(X v ↑i) = 0) ∧ ∃ v < V, ↑(X v ↑i) + 1 = ↑(n i)) → G ∈ polys n)
    refine below u (p.2.imp_right fun p => m.2 fun i => by norm_cast; simpa [face, three_eq] using p i i.2) _
      (le_max_left _ _) (max_le (wB_nonneg G) ?_)
    --> ⊢ -ef_eps - ef_graph.T E W gone nk kid (ef_graph.off E W (E + V - 1)) ≤ wB G
    rw [wB, ind_pos m.1]; /-> ⊢ -ef_eps - ef_graph.T E W gone nk kid (ef_graph.off E W (E + V - 1)) ≤ 1 * -WB G -/ linear_combination near.1
  --> near : |(cint (image ((fun v a => ↑(X v ↑a)) ∘ order) (range V)) (net.wt (fun x => ef_mu) ef_U (image ((fun v a => ↑(X v ↑a)) ∘ order) (range V)) G) fun x => 0) - WB G| ≤ ef_eps
  --> τ : (Fin 3 → ℤ) → ℕ
  --> ⊢ net.wt (fun x => ef_mu) ef_U (image ((fun v a => ↑(X v ↑a)) ∘ order) (range V)) G τ = (∏ k ∈ range V, ef_mu (τ (((fun v a => ↑(X v ↑a)) ∘ order) k))) * ∏ e ∈ range E, ef_U (τ (((fun v a => ↑(X v ↑a)) ∘ order) (var e 0))) (τ (((fun v a => ↑(X v ↑a)) ∘ order) (var e 1)))
  · refine congrArg₂ HMul.hMul (prod_image fun i a j b => inj i (mem_range.1 a) j (mem_range.1 b)) ?_
    --> ⊢ ∏ e ∈ G, ef_U (τ (net.a e)) (τ (net.b e)) = …
    rw [L.eq, prod_image L.injb]
    --> ⊢ ∏ x ∈ range E, ef_U (τ (net.a (fun a => ↑(X (lo x) ↑a), Fin.ofNat 3 (ax x)))) (τ (net.b (fun a => ↑(X (lo x) ↑a), Fin.ofNat 3 (ax x)))) = …
    refine prod_congr rfl fun e l => ?_
    --> e : ℕ;  l : e ∈ range E
    --> ⊢ ef_U (τ (net.a (fun a => ↑(X (lo e) ↑a), Fin.ofNat 3 (ax e)))) (τ (net.b (fun a => ↑(X (lo e) ↑a), Fin.ofNat 3 (ax e)))) = …
    rw [mem_range] at l
    --> l : e < E
    obtain q | q := (k3 e l).2.2 <;> simp only [net, L.ends e l, Function.comp, q]
    --> q : order (var e 0) = hi e ∧ order (var e 1) = lo e
    --> ⊢ ef_U (τ fun a => ↑(X (lo e) ↑a)) (τ fun a => ↑(X (hi e) ↑a)) = ef_U (τ fun a => ↑(X (hi e) ↑a)) (τ fun a => ↑(X (lo e) ↑a))
    exact ef_U_comm _ _
  --> near : |(cint (image ((fun v a => ↑(X v ↑a)) ∘ order) (range V)) (net.wt (fun x => ef_mu) ef_U (image ((fun v a => ↑(X v ↑a)) ∘ order) (range V)) G) fun x => 0) - WB G| ≤ ef_eps
  --> k : ℕ;  l : k < V;  p : ℕ;  a : p < ef_bell (W (E + k))
  --> ⊢ ef_graph.T E W gone nk kid (ef_graph.off E W (E + k) + p) = ∑ d ∈ range (ef_used p + 1), ef_coef (ef_used p) d * ∏ i ∈ range (nk k), have r := ef_graph.off E W (kid (6 * k + i)) + ef_proj (gone (kid (6 * k + i))) (ef_first p + d); if r < ef_graph.off E W (E + k) + p then ef_graph.T E W gone nk kid r else 0
  · rw [eqn% ef_graph.T]
    simp only [(k2 k l).2 p a, Nat.add_sub_cancel_left, if_neg (le_add_right (k2 k l).1.1.1).not_gt]
    exact sum_congr rfl fun d _ => congrArg _ (prod_small _ _).symm

#pace Eff.graph_spec
end
end Eff

end

section -- Eff.Replay


/-! The law of a sampler that can be replayed. -/
namespace Eff
open Finset Base Chance
noncomputable section

variable {J R M : ℕ}

def rands (J M : ℕ) (d : Draw) (j : ℕ) : ℕ := if j < J then randint d j M else 0

theorem uses_rands (h : 0 < M) : Uses (.inl '' Set.Iio J) (rands J M) := by
  convert Uses.sum (s := range J) fun j m =>
    (Uses.randint h (Set.mem_image_of_mem _ (Set.mem_Iio.2 (mem_range.1 m)))).map (Pi.single (M := fun _ => ℕ) j)
  --> x✝ : Draw  ⊢ rands J M x✝ = ∑ i ∈ range J, Pi.single i (randint x✝ i M)
  ext; /-> ⊢ rands J M x✝¹ x✝ = (∑ i ∈ range J, Pi.single i (randint x✝¹ i M)) x✝ -/ simp [rands]

#pace Eff.uses_rands
theorem sum_digits (f : ℕ → ℕ → ℝ) (a : ℕ) : ∑ r ∈ range (R * a), f (r % R) (r / R) = ∑ j ∈ range a, ∑ i ∈ range R, f i j := by
  induction a with
  --> ⊢ ∑ r ∈ range (R * 0), f (r % R) (r / R) = ∑ j ∈ range 0, ∑ i ∈ range R, f i j
  | zero => simp
  | succ a ih =>
    --> ih : ∑ r ∈ range (R * a), f (r % R) (r / R) = ∑ j ∈ range a, ∑ i ∈ range R, f i j
    --> ⊢ ∑ r ∈ range (R * (a + 1)), f (r % R) (r / R) = ∑ j ∈ range (a + 1), ∑ i ∈ range R, f i j
    rw [Nat.mul_succ, sum_range_add, sum_range_succ, ih]
    --> ⊢ ∑ j ∈ range a, ∑ i ∈ range R, f i j + ∑ x ∈ range R, f ((R * a + x) % R) ((R * a + x) / R) = ∑ x ∈ range a, ∑ i ∈ range R, f i x + ∑ i ∈ range R, f i a
    refine congrArg _ (sum_congr rfl fun r l => ?_)
    --> r : ℕ;  l : r ∈ range R  ⊢ f ((R * a + r) % R) ((R * a + r) / R) = f r a
    rw [mem_range] at l
    --> l : r < R
    rw [Nat.mul_add_mod, Nat.mod_eq_of_lt l, Nat.mul_add_div l.pos, Nat.div_eq_of_lt l, add_zero]
#pace Eff.sum_digits
theorem sum_digit (f g : ℕ → ℝ) (a : ℕ) : ∑ r ∈ range (R * a), f (r % R) * g (r / R) = (∑ r ∈ range R, f r) * ∑ r ∈ range a, g r := by
  rw [sum_digits (f · * g ·), sum_mul_sum, sum_comm]

#pace Eff.sum_digit
def digit (R : ℕ) (g : ℕ → ℕ) (t : ℕ) : ℕ :=
  (if t % 3 = 0 then g (t / 3) else if t % 3 = 1 then g (t / 3) / R else g (t / 3) / R / R) % R

theorem mean_digits (h : 0 < R) {L : ℕ} (l : L ≤ 3 * J) (f : ℕ → ℕ → ℝ) :
    mean (fun d => ∏ t ∈ range L, f t (digit R (rands J (R * (R * R)) d) t)) = ∏ t ∈ range L, (∑ r ∈ range R, f t r) / R := by
  wlog e : L = 3 * J
  --> this : ∀ {J R : ℕ}, 0 < R → ∀ {L : ℕ}, L ≤ 3 * J → ∀ (f : ℕ → ℕ → ℝ), L = 3 * J → (mean fun d => ∏ t ∈ range L, f t (digit R (rands J (R * (R * R)) d) t)) = ∏ t ∈ range L, (∑ r ∈ range R, f t r) / ↑R
  --> e : ¬L = 3 * J
  · have e : {t ∈ range (3 * J) | t < L} = range L := by ext; /-> ⊢ a✝ ∈ {t ∈ range (3 * J) | t < L} ↔ a✝ ∈ range L -/ simpa using (lt_of_lt_of_le · l)
    simpa [ite_div, h.ne', ← prod_filter, e] using this h (le_refl (3 * J)) (fun t r => if t < L then f t r else 1) rfl
  --> e : L = 3 * J
  have p (u : ℕ → ℝ) (J) : ∏ t ∈ range (3 * J), u t = ∏ j ∈ range J, u (3 * j) * (u (3 * j + 1) * u (3 * j + 2)) := by
    induction J <;> simp only [Nat.mul_succ, prod_range_succ, mul_assoc, mul_zero, prod_range_zero, *]
  have m : 0 < R * (R * R) := by positivity
  let F (j r) := f (3 * j) (r % R) * (f (3 * j + 1) (r / R % R) * f (3 * j + 2) (r / R / R % R))
  simp only [e, p]
  --> ⊢ (mean fun d => ∏ j ∈ range J, f (3 * j) (digit R (rands J (R * (R * R)) d) (3 * j)) * (f (3 * j + 1) (digit R (rands J (R * (R * R)) d) (3 * j + 1)) * f (3 * j + 2) (digit R (rands J (R * (R * R)) d) (3 * j + 2)))) = ∏ j ∈ range J, (∑ r ∈ range R, f (3 * j) r) / ↑R * ((∑ r ∈ range R, f (3 * j + 1) r) / ↑R * ((∑ r ∈ range R, f (3 * j + 2) r) / ↑R))
  rw [mean_congr (Y := fun d => ∏ j ∈ range J, F j (randint d j (R * (R * R)))) fun d => prod_congr rfl fun j l => by
      --> d : Draw;  j : ℕ;  l : j ∈ range J  ⊢ … = F j (randint d j (R * (R * R)))
      simp [F, digit, rands, Nat.mul_add_div, mem_range.1 l],
    mean_prod (fun j _ => (Uses.randint m (Set.mem_singleton _)).map (F j)) fun _ _ _ _ n => by simpa [Function.onFun]]
  --> ⊢ (∏ i ∈ range J, mean fun d => F i (randint d i (R * (R * R)))) = …
  refine prod_congr rfl fun j _ => ?_
  --> j : ℕ;  x✝ : j ∈ range J  ⊢ (mean fun d => F j (randint d j (R * (R * R)))) = …
  rw [mean_randint m, sum_digit _ fun r => f _ (r % R) * f _ (r / R % R), sum_digit _ fun r => f _ (r % R),
    sum_congr rfl fun r l => congrArg (f _) (Nat.mod_eq_of_lt (mem_range.1 l))]
  --> ⊢ (∑ r ∈ range R, f (3 * j) r) * ((∑ r ∈ range R, f (3 * j + 1) r) * ∑ r ∈ range R, f (3 * j + 2) r) / ↑(R * (R * R)) = …
  simp only [Nat.cast_mul, div_mul_div_comm]

#pace Eff.mean_digits
/-- `run c` asks the question `qu _ t` at step `t`, records the answer of `c`, and sees nothing else of `c`. -/
def Oracle {Ω Q : Type} (L : ℕ) (run : (ℕ → Q → ℕ) → Ω) (qu : Ω → ℕ → Q) (an : Ω → ℕ → ℕ) : Prop :=
  ∀ c c', run c = run c' ↔ ∀ t < L, an (run c) t = c' t (qu (run c) t)

theorem Oracle.mean {Ω Q Γ : Type} {L : ℕ} {run : (ℕ → Q → ℕ) → Ω} {qu an} (o : Oracle L run qu an) (h : 0 < R) (l : L ≤ 3 * J)
    (pick : Q → ℕ → ℕ) (obs : Γ → Q → ℕ) (out : Ω → Γ) (s : Finset Γ) (hs : ∀ ω, out ω ∈ s) (f : Ω → ℝ) :
    mean (fun d => let ω := run fun t q => pick q (digit R (rands J (R * (R * R)) d) t)
      ind (∀ t < L, an ω t = obs (out ω) (qu ω t)) * f ω)
    = ∑ G ∈ s, let ω := run fun _ => obs G
      ind (out ω = G) * f ω * ∏ t ∈ range L, (∑ r ∈ range R, ind (an ω t = pick (qu ω t) r)) / R := by
  classical
  simp only [← mean_digits h l, ← mean_mul_left]
  have u (c ω) := (@uses_rands J (R * (R * R)) (by positivity)).map fun g => c * ∏ t ∈ range L, ind (an ω t = pick (qu ω t) (digit R g t))
  --> u : ∀ (c : ℝ) (ω : Ω), Uses (Sum.inl '' Set.Iio J) fun d => c * ∏ t ∈ range L, ind (an ω t = pick (qu ω t) (digit R (rands J (R * (R * R)) d) t))
  --> ⊢ (long)
  rw [← mean_sum fun G _ => u _ _]
  refine mean_congr fun d => ?_
  --> d : Draw  ⊢ (long)
  generalize digit R (rands J _ d) = r
  --> r : ℕ → ℕ
  --> ⊢ ind (∀ t < L, an (run fun t q => pick q (r t)) t = obs (out (run fun t q => pick q (r t))) (qu (run fun t q => pick q (r t)) t)) * f (run fun t q => pick q (r t)) = ∑ i ∈ s, ind (out (run fun x => obs i) = i) * f (run fun x => obs i) * ∏ t ∈ range L, ind (an (run fun x => obs i) t = pick (qu (run fun x => obs i) t) (r t))
  have e (c G) := o c fun _ => obs G
  --> e : ∀ (c : ℕ → Q → ℕ) (G : Γ), (run c = run fun x => obs G) ↔ ∀ t < L, an (run c) t = obs G (qu (run c) t)
  simp only [ind_eq_ite, prod_boole, mem_range, ← fun c => o c fun t q => pick q (r t), ← e]
  --> ⊢ (if (run fun t q => pick q (r t)) = run fun x => obs (out (run fun t q => pick q (r t))) then 1 else 0) * f (run fun t q => pick q (r t)) = ∑ x ∈ s, (if out (run fun x_1 => obs x) = x then 1 else 0) * f (run fun x_1 => obs x) * if (run fun x_1 => obs x) = run fun t q => pick q (r t) then 1 else 0
  generalize run (fun t q => pick q (r t)) = ω
  --> ω : Ω
  --> ⊢ (if ω = run fun x => obs (out ω) then 1 else 0) * f ω = ∑ x ∈ s, … * if (run fun x_1 => obs x) = ω then 1 else 0
  rw [sum_eq_single_of_mem _ (hs ω) (by clear * -; /-> ⊢ ∀ b ∈ s, b ≠ out ω → ((if out (run fun x => obs b) = b then 1 else 0) * f (run fun x => obs b) * if (run fun x => obs b) = ω then 1 else 0) = 0 -/ grind)]
  --> ⊢ … = (if out (run fun x => obs (out ω)) = out ω then 1 else 0) * f (run fun x => obs (out ω)) * if (run fun x => obs (out ω)) = ω then 1 else 0
  clear * -; grind

#pace Eff.Oracle.mean
end
end Eff

end

section -- Eff.Dart




/-! The mean score of one dart. -/
namespace Eff
open Finset Base Bethe Numerics
noncomputable section

theorem lt_pick {n a b u k : ℕ} : k < ef_pick n a b u ↔ u < ef_above n a b k := by
  induction n generalizing u with
  --> ⊢ k < ef_pick 0 a b u ↔ u < ef_above 0 a b k
  | zero => rw [ef_pick, ef_above]; /-> ⊢ (k < if 0 = 0 ∨ u < ef_wt a b 0 then 0 else ef_pick (0 - 1) a b (u - ef_wt a b 0)) ↔ u < if k < 0 then ef_wt a b 0 + ef_above (0 - 1) a b k else 0 -/ simp
  | succ n ih =>
    --> ih : ∀ {u : ℕ}, k < ef_pick n a b u ↔ u < ef_above n a b k
    --> ⊢ k < ef_pick (n + 1) a b u ↔ u < ef_above (n + 1) a b k
    have z : ¬k < n → ef_above n a b k = 0 := fun h => by rw [ef_above, if_neg h]
    rw [ef_pick, ef_above]
    --> ⊢ (k < if n + 1 = 0 ∨ u < ef_wt a b (n + 1) then n + 1 else ef_pick (n + 1 - 1) a b (u - ef_wt a b (n + 1))) ↔ u < if k < n + 1 then ef_wt a b (n + 1) + ef_above (n + 1 - 1) a b k else 0
    simp only [n.add_one_ne_zero, false_or, Nat.add_sub_cancel, apply_ite (k < ·), ih]
    --> ⊢ (if u < ef_wt a b (n + 1) then k < n + 1 else u - ef_wt a b (n + 1) < ef_above n a b k) ↔ u < if k < n + 1 then ef_wt a b (n + 1) + ef_above n a b k else 0
    split_ifs <;> omega

#pace Eff.lt_pick
theorem least_eq (b a tot k) : ef_least b a tot k = #{r ∈ range 2097152 | k ≤ ef_choose b a tot r} := by
  have p : 0 < 2097152 := by decide
  unfold ef_least ef_choose; generalize 2097152 = R at *
  --> R : ℕ;  p : 0 < R
  --> ⊢ (if k = 0 then R else min R ((ef_above (b % 64) (ef_u b a) (ef_v b a) (k - 1) * R + tot) / (tot + 1))) = #({r ∈ range R | k ≤ ef_pick (b % 64) (ef_u b a) (ef_v b a) (r * (tot + 1) / R)})
  obtain _ | k := k
  --> ⊢ (if 0 = 0 then R else min R ((ef_above (b % 64) (ef_u b a) (ef_v b a) (0 - 1) * R + tot) / (tot + 1))) = #({r ∈ range R | 0 ≤ …})
  · simp
  --> ⊢ (if k + 1 = 0 then R else min R ((ef_above (b % 64) (ef_u b a) (ef_v b a) (k + 1 - 1) * R + tot) / (tot + 1))) = #({r ∈ range R | k + 1 ≤ …})
  refine (card_range _).symm.trans (congrArg _ (ext fun r => ?_))
  --> r : ℕ  ⊢ r ∈ range … ↔ r ∈ {r ∈ range R | …}
  simp only [k.add_one_ne_zero, if_false, mem_filter, mem_range, lt_min_iff, Nat.add_one_le_iff, lt_pick, Nat.add_sub_cancel,
    Nat.div_lt_iff_lt_mul p, Nat.lt_div_iff_mul_lt tot.add_one_pos]

#pace Eff.least_eq
theorem prob_eq (b a tot k) : (∑ r ∈ range 2097152, ind (k = ef_choose b a tot r)) / (2097152 : ℕ) = ef_prob b a tot k := by
  rw [ef_prob, least_eq, least_eq]; generalize range _ = s
  --> s : Finset ℕ
  --> ⊢ (∑ r ∈ s, ind (k = ef_choose b a tot r)) / ↑2097152 = ↑(#({r ∈ s | k ≤ ef_choose b a tot r}) - #({r ∈ s | k + 1 ≤ ef_choose b a tot r})) / 2097152
  rw [← card_sdiff_of_subset (monotone_filter_right _ fun _ _ => Nat.le_of_succ_le), ← filter_and_not]
  --> ⊢ … = ↑(#({a_1 ∈ s | k ≤ ef_choose b a tot a_1 ∧ ¬k.succ ≤ ef_choose b a tot a_1})) / 2097152
  simp [ind_eq_ite, ← le_antisymm_iff]

#pace Eff.prob_eq
def run (box : ℕ) (c : ℕ → ℕ × ℕ × ℕ → ℕ) : ℕ → ℕ := ef_run.S (fun t b a tot => c t (b, a, tot)) box
def qu (S : ℕ → ℕ) (t : ℕ) : ℕ × ℕ × ℕ := (S (12 * t), S (12 * t + 1), S (12 * t + 2))

theorem oracle (box) : Oracle 61 (run box) qu fun S t => S (12 * t + 3) := by
  have a (c t) (l : t < 61) : run box c (12 * t + 3) = c t (qu (run box c) t) := by
    have e : (12 * t + 3) % 12 = 3 ∧ (12 * t + 3) / 12 = t := by omega
    rw [run, eqn% ef_run.S]
    refine (if_pos ⟨e.1, e.2.trans_lt l⟩).trans ?_
    --> ⊢ c ((12 * t + 3) / 12) ((fun p => if p < 12 * t + 3 then ef_run.S (fun t b a tot => c t (b, a, tot)) box p else 0) (12 * t + 3 - 3), (fun p => if p < 12 * t + 3 then ef_run.S (fun t b a tot => c t (b, a, tot)) box p else 0) (12 * t + 3 - 2), (fun p => if p < 12 * t + 3 then ef_run.S (fun t b a tot => c t (b, a, tot)) box p else 0) (12 * t + 3 - 1)) = c t (qu (ef_run.S (fun t b a tot => c t (b, a, tot)) box) t)
    simp [e.2, qu]
  refine fun c c' => ⟨fun e => e ▸ a c', fun h => funext fun i => ?_⟩
  --> c c' : ℕ → ℕ × ℕ × ℕ → ℕ
  --> h : ∀ t < 61, (fun S t => S (12 * t + 3)) (run box c) t = c' t (qu (run box c) t);  i : ℕ
  --> ⊢ run box c i = run box c' i
  induction i using Nat.strong_induction_on with | _ i ih
  --> ih : ∀ m < i, run box c m = run box c' m
  by_cases e : i % 12 = 3 ∧ i / 12 < 61
  --> e : i % 12 = 3 ∧ i / 12 < 61
  · rw [← i.div_add_mod 12, e.1] at ih ⊢
    --> ih : ∀ m < 12 * (i / 12) + 3, run box c m = run box c' m
    --> ⊢ run box c (12 * (i / 12) + 3) = run box c' (12 * (i / 12) + 3)
    refine (h _ e.2).trans ?_
    --> ⊢ c' (i / 12) (qu (run box c) (i / 12)) = run box c' (12 * (i / 12) + 3)
    rw [a _ _ e.2]; /-> ⊢ c' (i / 12) (qu (run box c) (i / 12)) = c' (i / 12) (qu (run box c') (i / 12)) -/ simp [qu, ih]
  --> e : ¬(i % 12 = 3 ∧ i / 12 < 61)
  · replace ih (p) : (if p < i then ef_run.S _ box p else 0) = if p < i then ef_run.S _ box p else 0 := if_ctx_congr .rfl (ih p) fun _ => rfl
    --> ih : ∀ (p : ℕ), (if p < i then ef_run.S (fun t b a tot => c t (b, a, tot)) box p else 0) = if p < i then ef_run.S (fun t b a tot => c' t (b, a, tot)) box p else 0
    conv => congr <;> rw [run, eqn% ef_run.S]
    simp only [e, if_false, ih]

#pace Eff.oracle
def score (k s : ℕ) (z : ℝ) : ℝ := if s ≤ k % 2097152 then ef_fix k z else ef_y k

theorem p_pos (k) : 0 < ef_p k := by unfold ef_p; /-> ⊢ 0 < ↑(k % 2097152 + 1) / 2097152 -/ positivity
#pace Eff.p_pos
theorem sum_score (k z) : ∑ s ∈ range 2097152, score k s z = 2097152 * ef_p k * z := by
  have e {P R : ℕ} (l : P < R) (u v : ℝ) : ∑ s ∈ range R, (if s ≤ P then u else v) = R * v + (P + 1) * (u - v) := by
    obtain ⟨R, rfl⟩ := Nat.exists_eq_add_of_le l
    --> l : P < P.succ + R
    --> ⊢ (∑ s ∈ range (P.succ + R), if s ≤ P then u else v) = ↑(P.succ + R) * v + (↑P + 1) * (u - v)
    rw [sum_range_add, sum_ite_of_true fun _ => mem_range_succ_iff.1, sum_ite_of_false fun _ _ => by omega]; simp; /-> ⊢ (↑P + 1) * u + ↑R * v = (↑P + 1 + ↑R) * v + (↑P + 1) * (u - v) -/ ring
  unfold score; rw [e (Nat.mod_lt _ (by decide)), ef_fix, ef_y, ef_p]; push_cast; /-> ⊢ 2097152 * ((↑(k % 2097152) + 1) / 2097152 * ef_r k) + (↑(k % 2097152) + 1) * ((↑(k % 2097152) + 1) / 2097152 * ef_r k + (z - ef_r k) - (↑(k % 2097152) + 1) / 2097152 * ef_r k) = 2097152 * ((↑(k % 2097152) + 1) / 2097152) * z -/ ring

#pace Eff.sum_score
theorem score_mem {k s} {a b z : ℝ} (h : z ∈ Set.Icc a b) (ha : a ≤ 0) (hb : 1 / 4 ≤ b) : score k s z ∈ Set.Icc (a - 1 / 4) b := by
  have m (k : ℕ) : (k % 2097152 : ℕ) + 1 ≤ (2097152 : ℝ) := mod_cast Nat.mod_lt k (y := 2097152) (by decide)
  have r : 0 ≤ ef_r k := by unfold ef_r; /-> ⊢ 0 ≤ ↑(k / 2097152 % 2097152) / 8388608 -/ positivity
  have q : ef_r k ≤ 1 / 4 := by rw [ef_r]; /-> ⊢ ↑(k / 2097152 % 2097152) / 8388608 ≤ 1 / 4 -/ linarith [m (k / 2097152)]
  have y : 0 ≤ ef_y k := mul_nonneg (p_pos k).le r
  have l : ef_y k ≤ ef_r k := mul_le_of_le_one_left r (by rw [ef_p, Nat.cast_succ]; /-> ⊢ (↑(k % 2097152) + 1) / 2097152 ≤ 1 -/ linarith [m k])
  rw [score, ef_fix]; /-> ⊢ (if s ≤ k % 2097152 then ef_y k + (z - ef_r k) else ef_y k) ∈ Set.Icc (a - 1 / 4) b -/ split <;> constructor <;> linarith [h.1, h.2]

#pace Eff.score_mem
variable (up way : ℕ) (n : Fin 3 → ℕ) {g : ℕ → ℕ} {G : Finset Bond}

section
variable (S : ℕ → ℕ)
def levelOf : ℕ := app (ef_level up) n fun j => S (24 * j + 21) + 4294967296 * S (24 * j + 33)
def outOf : Finset Bond := decode n fun j =>
  ∑ t ∈ range (ef_steps (n 0) (n 1) (levelOf up n S) j), ef_put way (n 0) (n 1) (n 2) (S (12 * t)) (S (12 * t + 3)) j
def obsOf (g : ℕ → ℕ) (q : ℕ × ℕ × ℕ) : ℕ := app (ef_obs q.1 way) n g
def probOf : ℝ := ∏ t ∈ range 61, ef_prob (S (12 * t)) (S (12 * t + 1)) (S (12 * t + 2)) (S (12 * t + 3))
def hOf : ℝ := (ef_h up (levelOf up n S) + 1 : ℕ)
def hAt (G : Finset Bond) : ℝ := app (ef_hat up way) n (word n G)
def shareOf : ℝ := 1 / (1 + hOf up n S / hAt up (1 - way) n (outOf up way n S))
def shareAt (G : Finset Bond) : ℝ := 1 / (1 + hAt up way n G / hAt up (1 - way) n G)
def planOf : ℕ := ef_plan up (levelOf up n S)
def replanOf : ℕ := ef_replan up (levelOf up n S) (shareOf up way n S)
def capOf : ℝ := ef_p (planOf up n S) * ef_p (replanOf up way n S) / shareOf up way n S
def worth : ℝ := ef_worth up (n 0) (n 1) (n 2)
def exactOf : ℝ := min ((if ∀ t < 61, S (12 * t + 3) = obsOf way n (word n (outOf up way n S)) (qu S t)
  then app (hp_val up) n (word n (outOf up way n S)) / worth up n / probOf S else 0) / capOf up way n S) (ef_clip up)
def scoreOf (s : ℕ) : ℝ := score (planOf up n S) (s % 2097152) (score (replanOf up way n S) (s / 2097152) (exactOf up way n S))
end

theorem run_eq (m s : ℕ) : app (ef_run m s up way) n g =
    let S := run (ef_id (n 0) (n 1) (n 2)) fun t q => if m = 2 then ef_choose q.1 q.2.1 q.2.2 (digit 2097152 (sel g) t) else obsOf way n g q
    if s % 2097152 ≤ planOf up n S % 2097152 then
      if m = 2 then ef_fix (planOf up n S) (score (replanOf up way n S) (s / 2097152) (exactOf up way n S))
      else if ∀ j < 30, word n (outOf up way n S) j = sel g j then probOf S * (capOf up way n S * ef_clip up) else 0
    else ef_y (planOf up n S) := by
  extract_lets S
  --> S : ℕ → ℕ  ⊢ app (ef_run m s up way) n g = …
  rw [app, app30, eqn% ef_run]; extract_lets w coin box k h k1 out Q x next
  --> w : ℕ → ℕ;  coin : ℕ → ℕ → ℕ → ℕ → ℕ;  box k : ℕ;  h : ℝ;  k1 : ℕ;  out : ℕ → ℕ;  Q x : ℕ → ℝ
  --> next : ℝ → ℝ
  --> ⊢ (if s % 2097152 ≤ k1 % 2097152 then next (1 / (1 + h / ef_hat up (1 - way) (n 0) (n 1) (n 2) (out 0) (out 1) (out 2) (out 3) (out 4) (out 5) (out 6) (out 7) (out 8) (out 9) (out 10) (out 11) (out 12) (out 13) (out 14) (out 15) (out 16) (out 17) (out 18) (out 19) (out 20) (out 21) (out 22) (out 23) (out 24) (out 25) (out 26) (out 27) (out 28) (out 29))) else ef_y k1) = …
  have e : word n (outOf up way n S) = out := funext fun j => (codes_decode.clean decode_subset j).symm
  simp only [exactOf, capOf, replanOf, shareOf, hAt, e, x, next, tests_iff, test_iff]
  rfl

#pace Eff.run_eq
def dartOf (g : ℕ → ℕ) : ℕ → ℝ := scoreOf up way n (run (ef_id (n 0) (n 1) (n 2)) fun t q => ef_choose q.1 q.2.1 q.2.2 (digit 2097152 g t))

theorem dart_eq (d) : ef_dart up way (n 0) (n 1) (n 2) d
    = dartOf up way n (rands 21 (2097152 * (2097152 * 2097152)) d) (Chance.randint d 21 (2097152 * 2097152)) := by
  have e (M) : sel (rands 21 M d) = rands 21 M d := funext fun j => (j.lt_or_ge 30).elim (sel_eq j) fun h => by
    --> M j : ℕ;  h : j ≥ 30  ⊢ sel (rands 21 M d) j = rands 21 M d j
    obtain ⟨j, rfl⟩ := Nat.exists_eq_add_of_le' h; /-> h : j + 30 ≥ 30  ⊢ sel (rands 21 M d) (j + 30) = rands 21 M d (j + 30) -/ simp [sel, app30, ef_sel, rands]
  refine (run_eq up way n (g := rands 21 9223372036854775808 d) 2 _).trans ?_
  simp only [e, if_true, dartOf, scoreOf, score, Nat.reduceMul]

#pace Eff.dart_eq
theorem uses_dart : Uses .univ (ef_dart up way (n 0) (n 1) (n 2)) := by
  rw [funext (dart_eq up way n)]
  --> ⊢ Uses Set.univ fun x => dartOf up way n (rands 21 (2097152 * (2097152 * 2097152)) x) (Chance.randint x 21 (2097152 * 2097152))
  exact ((uses_rands (by decide)).mono (Set.subset_univ _)).map₂ (.randint (by decide) trivial) _

#pace Eff.uses_dart
theorem hAt_eq : hAt up way n G = hOf up n (run (ef_id (n 0) (n 1) (n 2)) fun _ => obsOf way n (word n G)) := by
  have e : ef_run.S = ef_hat.S := by delta ef_run.S ef_hat.S; rfl
  rw [run, e]; /-> ⊢ hAt up way n G = hOf up n (ef_hat.S (fun t b a tot => obsOf way n (word n G) (b, a, tot)) (ef_id (n 0) (n 1) (n 2))) -/ rfl
#pace Eff.hAt_eq
theorem hOf_pos (S) : 0 < hOf up n S := Nat.cast_pos.2 (Nat.add_one_pos _)
#pace Eff.hOf_pos
theorem hAt_pos (G) : 0 < hAt up way n G := hAt_eq .. ▸ hOf_pos ..
#pace Eff.hAt_pos
theorem shareOf_pos (S) : 0 < shareOf up way n S := one_div_pos.2 (add_pos one_pos (div_pos (hOf_pos ..) (hAt_pos ..)))
#pace Eff.shareOf_pos
theorem shareAt_pos (G) : 0 < shareAt up way n G := one_div_pos.2 (add_pos one_pos (div_pos (hAt_pos ..) (hAt_pos ..)))
#pace Eff.shareAt_pos
theorem shares (G) : shareAt up 0 n G + shareAt up 1 n G = 1 := by
  have e {a b : ℝ} (_ : 0 < a) (_ : 0 < b) : 1 / (1 + a / b) + 1 / (1 + b / a) = 1 := by field_simp; /-> ⊢ b * (a + b) + a * (b + a) = (b + a) * (a + b) -/ ring
  exact e (hAt_pos ..) (hAt_pos ..)
#pace Eff.shares
theorem cap_pos (S) : 0 < capOf up way n S := div_pos (mul_pos (p_pos _) (p_pos _)) (shareOf_pos ..)
#pace Eff.cap_pos
theorem le_clip : 1 / 4 ≤ ef_clip up := by unfold ef_clip; /-> ⊢ 1 / 4 ≤ if up = 0 then 0.6 else 1000 -/ split <;> norm_num
#pace Eff.le_clip
theorem clip_nonneg : 0 ≤ ef_clip up := (le_clip up).trans' (by norm_num)
#pace Eff.clip_nonneg
theorem probOf_nonneg (S) : 0 ≤ probOf S := by unfold probOf ef_prob; /-> ⊢ 0 ≤ ∏ t ∈ range 61, ↑(ef_least (S (12 * t)) (S (12 * t + 1)) (S (12 * t + 2)) (S (12 * t + 3)) - ef_least (S (12 * t)) (S (12 * t + 1)) (S (12 * t + 2)) (S (12 * t + 3) + 1)) / 2097152 -/ positivity
#pace Eff.probOf_nonneg
theorem graph_nonneg : 0 ≤ app (ef_graph up) n g := by
  refine ite_nonneg (le_max_left ..) (ite_nonneg le_rfl (ite_nonneg (ite_nonneg le_rfl (mul_nonneg (by norm_num) (prod_nonneg fun _ _ => ?_))) two_pos.le))
  exact (fun _ => by unfold ef_gbar; positivity : ∀ d, 0 ≤ ef_gbar d) _
#pace Eff.graph_nonneg
theorem pair_nonneg : 0 ≤ app (hp_pair up) n g := by
  rw [app, app30, eqn% hp_pair] <;> -- On the lower side, tools/slim.py makes it 0.
    (extract_lets u; name_lets; /-> u : ℕ → ℕ;  Q : ℕ;  step byte : ℕ → ℕ;  ends : ℕ → ℕ → ℕ;  col : ℕ → ℕ;  V : ℕ;  rk spot : ℕ → ℕ;  nb : ℕ → ℕ → ℕ;  adj : ℕ → ℕ;  fill : ℕ → ℕ → ℕ → ℕ → ℕ;  split : ℕ → ℕ → ℕ;  far : ℕ → ℕ;  way : ℕ → ℕ → ℕ;  K : ℕ;  side : ℕ → ℕ;  keep raw h : ℕ → ℕ → ℕ;  bad : ℕ → ℕ;  w : ℕ → ℝ  ⊢ 0 ≤ if up < K ∧ bad (2 * up) = 0 then w (2 * up) * w (2 * up + 1) else 0 -/ exact ite_nonneg (mul_nonneg (graph_nonneg 2 n (g := h _)) (graph_nonneg 2 n (g := h _))) le_rfl)
#pace Eff.pair_nonneg
theorem ef_val_nonneg : 0 ≤ app (ef_val up) n g := by rw [app, app30, ef_val]; exact ite_nonneg le_rfl (graph_nonneg up n)
#pace Eff.ef_val_nonneg
theorem val_nonneg : 0 ≤ app (hp_val up) n g := by
  have a := ef_val_nonneg (min up 1) n (g := g); have b := pair_nonneg (up - 2) n (g := g)
  --> a : 0 ≤ app (ef_val (min up 1)) n g;  b : 0 ≤ app (hp_pair (up - 2)) n g
  rw [app, app30] at a b ⊢; rw [hp_val]; exact ite_nonneg (add_nonneg a (mul_nonneg (Nat.ofNat_nonneg _) (le_min a b))) a
#pace Eff.val_nonneg
theorem hp_val_zero : hp_val 0 = ef_val 0 := by unfold hp_val; simp

#pace Eff.hp_val_zero
variable (F : Eff.Num.facts)
include F

theorem unit_pos : 0 < ef_unit up := ite_pos F.1.1 F.1.2
#pace Eff.unit_pos
theorem worth_nonneg : 0 ≤ worth up n := by have := unit_pos up F; unfold worth ef_worth; /-> this : 0 < ef_unit up  ⊢ 0 ≤ ef_unit up * 24 * ↑(ef_m up (n 0) (n 1) (n 2)) / ↑(if n 0 = n 2 then 1 else if n 0 = n 1 ∨ n 1 = n 2 then 3 else 6) -/ positivity

#pace Eff.worth_nonneg
theorem dart_lt (d) : (if up = 0 then 1 else -1) * ef_dart up way (n 0) (n 1) (n 2) d < 1 := by
  have h : ef_dart up way (n 0) (n 1) (n 2) d ∈ Set.Icc (0 - 1 / 4 - 1 / 4) (ef_clip up) := by
    rw [dart_eq, dartOf]; generalize run _ _ = S
    --> S : ℕ → ℕ
    --> ⊢ scoreOf up way n S (Chance.randint d 21 (2097152 * 2097152)) ∈ Set.Icc (0 - 1 / 4 - 1 / 4) (ef_clip up)
    refine score_mem (score_mem ⟨le_min (div_nonneg ?_ (cap_pos ..).le) (clip_nonneg up), min_le_right ..⟩ le_rfl (le_clip up)) (by norm_num) (le_clip up)
    --> ⊢ 0 ≤ if ∀ t < 61, S (12 * t + 3) = obsOf way n (word n (outOf up way n S)) (qu S t) then app (hp_val up) n (word n (outOf up way n S)) / worth up n / probOf S else 0
    exact ite_nonneg (div_nonneg (div_nonneg (val_nonneg ..) (worth_nonneg up n F)) (probOf_nonneg S)) le_rfl
  rw [ef_clip] at h; /-> h : ef_dart up way (n 0) (n 1) (n 2) d ∈ Set.Icc (0 - 1 / 4 - 1 / 4) (if up = 0 then 0.6 else 1000) -/ split_ifs at h ⊢ <;> linarith [h.1, h.2]

#pace Eff.dart_lt
theorem mean_dart (hn : Fits n) : mean (ef_dart up way (n 0) (n 1) (n 2)) = ∑ G ∈ (brick n ×ˢ univ).powerset,
    shareAt up way n G * min (app (hp_val up) n (word n G) / worth up n) (app (ef_run 1 0 up way) n (word n G)) := by
  have p : 0 < 2097152 := by decide
  rw [funext (dart_eq up way n), mean_bind (uses_rands (by decide)) _
    (fun g => (Uses.randint (mul_pos p p) (Set.mem_singleton _)).map (dartOf up way n g)) (by simp)]
  --> ⊢ (mean fun d => mean fun d_1 => dartOf up way n (rands 21 (2097152 * (2097152 * 2097152)) d) (Chance.randint d_1 21 (2097152 * 2097152))) = …
  refine (mean_congr fun d => ?_).trans (((oracle (ef_id (n 0) (n 1) (n 2))).mean (J := 21) p (by decide) (fun q => ef_choose q.1 q.2.1 q.2.2)
    (obsOf way n <| word n ·) (outOf up way n) _ (fun _ => mem_powerset.2 decode_subset) fun S => shareOf up way n S *
      min (app (hp_val up) n (word n (outOf up way n S)) / worth up n / probOf S) (capOf up way n S * ef_clip up)).trans (sum_congr rfl fun G h => ?_))
  --> d : Chance.Draw
  --> ⊢ (mean …) = have ω := run (ef_id (n 0) (n 1) (n 2)) fun t q => ef_choose q.1 q.2.1 q.2.2 (digit 2097152 (rands 21 (2097152 * (2097152 * 2097152)) d) t); ind (∀ t < 61, ω (12 * t + 3) = obsOf way n (word n (outOf up way n ω)) (qu ω t)) * (shareOf up way n ω * min (app (hp_val up) n (word n (outOf up way n ω)) / worth up n / probOf ω) (capOf up way n ω * ef_clip up))
  · rw [mean_randint (mul_pos p p), dartOf]; generalize run _ _ = S
    --> S : ℕ → ℕ
    --> ⊢ (∑ k ∈ range (2097152 * 2097152), scoreOf up way n S k) / ↑(2097152 * 2097152) = have ω := S; …
    have c := cap_pos up way n S
    --> c : 0 < capOf up way n S
    trans shareOf up way n S * (capOf up way n S * exactOf up way n S)
    --> ⊢ … = shareOf up way n S * (capOf up way n S * exactOf up way n S)
    · rw [← mul_assoc, capOf, mul_div_cancel₀ _ (shareOf_pos ..).ne']; unfold scoreOf
      --> ⊢ (∑ k ∈ range (2097152 * 2097152), score (planOf up n S) (k % 2097152) (score (replanOf up way n S) (k / 2097152) (exactOf up way n S))) / ↑(2097152 * 2097152) = ef_p (planOf up n S) * ef_p (replanOf up way n S) * exactOf up way n S
      rw [sum_digits fun a b => score _ a (score _ b _)]
      --> ⊢ (∑ j ∈ range 2097152, ∑ i ∈ range 2097152, score (planOf up n S) i (score (replanOf up way n S) j (exactOf up way n S))) / ↑(2097152 * 2097152) = …
      simp only [sum_score, ← mul_sum]; push_cast; /-> ⊢ 2097152 * ef_p (planOf up n S) * (2097152 * ef_p (replanOf up way n S) * exactOf up way n S) / 4398046511104 = … -/ ring
    --> ⊢ shareOf up way n S * (capOf up way n S * exactOf up way n S) = …
    rw [exactOf, mul_min_of_nonneg _ _ c.le, mul_div_cancel₀ _ c.ne']
    --> ⊢ shareOf up way n S * min (if ∀ t < 61, S (12 * t + 3) = obsOf way n (word n (outOf up way n S)) (qu S t) then app (hp_val up) n (word n (outOf up way n S)) / worth up n / probOf S else 0) (capOf up way n S * ef_clip up) = …
    dsimp only
    --> ⊢ … = ind (∀ t < 61, S (12 * t + 3) = obsOf way n (word n (outOf up way n S)) (qu S t)) * (shareOf up way n S * min (app (hp_val up) n (word n (outOf up way n S)) / worth up n / probOf S) (capOf up way n S * ef_clip up))
    split_ifs with e
    --> e : ∀ t < 61, S (12 * t + 3) = obsOf way n (word n (outOf up way n S)) (qu S t)
    --> ⊢ shareOf up way n S * … = ind (∀ t < 61, S (12 * t + 3) = obsOf way n (word n (outOf up way n S)) (qu S t)) * (shareOf up way n S * min (app (hp_val up) n (word n (outOf up way n S)) / worth up n / probOf S) (capOf up way n S * ef_clip up))
    · rw [ind_pos e, one_mul]
    --> e : ¬∀ t < 61, S (12 * t + 3) = obsOf way n (word n (outOf up way n S)) (qu S t)
    --> ⊢ shareOf up way n S * min 0 (capOf up way n S * ef_clip up) = …
    · rw [ind_neg e, zero_mul, min_eq_left (mul_nonneg c.le (clip_nonneg up)), mul_zero]
  --> G : Finset Bond;  h : G ∈ (brick n ×ˢ univ).powerset
  --> ⊢ (have ω := run (ef_id (n 0) (n 1) (n 2)) fun x => obsOf way n (word n G); ind (outOf up way n ω = G) * (shareOf up way n ω * min (app (hp_val up) n (word n (outOf up way n ω)) / worth up n / probOf ω) (capOf up way n ω * ef_clip up)) * ∏ t ∈ range 61, (∑ r ∈ range 2097152, ind (ω (12 * t + 3) = ef_choose (qu ω t).1 (qu ω t).2.1 (qu ω t).2.2 r)) / ↑2097152) = …
  have k (S) : (∀ j < 30, word n (outOf up way n S) j = sel (word n G) j) ↔ outOf up way n S = G := by
    refine ⟨fun e => ?_, fun e j l => by rw [e, sel_eq j l]⟩
    --> e : ∀ j < 30, word n (outOf up way n S) j = sel (word n G) j  ⊢ outOf up way n S = G
    refine (((codes_word hn).sel hn).decode decode_subset).symm.trans (.trans (congrArg _ ?_) (((codes_word hn).sel hn).decode (mem_powerset.1 h)))
    --> ⊢ sel (word n (decode n fun j => ∑ t ∈ range (ef_steps (n 0) (n 1) (levelOf up n S) j), ef_put way (n 0) (n 1) (n 2) (S (12 * t)) (S (12 * t + 3)) j)) = sel (word n G)
    exact funext fun _ => app30_congr fun j l => (e j l).trans (sel_eq j l)
  have v := min_eq_right (div_nonneg (val_nonneg up n (g := word n G)) (worth_nonneg up n F))
  --> v : min (app (hp_val up) n (word n G) / worth up n) 0 = 0
  simp only [shareAt, hAt_eq up way, run_eq, k, prob_eq, OfNat.one_ne_ofNat, Nat.zero_mod, Nat.zero_le, if_true, if_false]
  generalize run _ _ = S
  --> S : ℕ → ℕ
  --> ⊢ ind (outOf up way n S = G) * (shareOf up way n S * min (app (hp_val up) n (word n (outOf up way n S)) / worth up n / probOf S) (capOf up way n S * ef_clip up)) * ∏ x ∈ range 61, ef_prob (qu S x).1 (qu S x).2.1 (qu S x).2.2 (S (12 * x + 3)) = 1 / (1 + hOf up n S / hAt up (1 - way) n G) * min … (if outOf up way n S = G then probOf S * (capOf up way n S * ef_clip up) else 0)
  split_ifs with e
  --> e : outOf up way n S = G  ⊢ … = … * min … (probOf S * (capOf up way n S * ef_clip up))
  · change _ * probOf S = _
    --> ⊢ … * probOf S = …
    rw [ind_pos e, shareOf, e, one_mul, mul_assoc, mul_comm (min ..)]
    --> ⊢ … * (probOf S * min (app (hp_val up) n (word n G) / worth up n / probOf S) (capOf up way n S * ef_clip up)) = 1 / (1 + hOf up n S / hAt up (1 - way) n G) * …
    obtain z | z := (probOf_nonneg S).eq_or_lt'
    --> z : probOf S = 0
    · rw [z, zero_mul, zero_mul, v]
    --> z : 0 < probOf S
    · rw [mul_min_of_nonneg _ _ z.le, mul_div_cancel₀ _ z.ne']
  --> e : ¬outOf up way n S = G  ⊢ … = … * min … 0
  · rw [ind_neg e, zero_mul, zero_mul, v, mul_zero]

#pace Eff.mean_dart
end
end Eff

end

section -- Eff.Main


/-! What the other packages use. -/
namespace Eff
open Finset Base Bethe Numerics
open Flm (cov)
noncomputable section

variable {n : Fin 3 → ℕ} {g : ℕ → ℕ} {G : Finset Bond} {up way : ℕ}

def capAt (up way : ℕ) (n : Fin 3 → ℕ) (G : Finset Bond) : ℝ :=
  if ef_m up (n 0) (n 1) (n 2) = 0 then 0 else worth up n * app (ef_run 1 0 up way) n (word n G)
/-- The part of the uncovered weight that `ef_total` doesn't see. -/
irreducible_def rest (n : Fin 3 → ℕ) (G : Finset Bond) : ℝ := max 0 (wB G * ind (¬cov (verts G)) - min (capAt 0 0 n G) (capAt 0 1 n G))
def half (up way : ℕ) (n : Fin 3 → ℕ) (G : Finset Bond) : ℝ := shareAt up way n G * min (app (hp_val up) n (word n G)) (capAt up way n G)
def seen (up : ℕ) (n : Fin 3 → ℕ) : ℝ := mult n * ∑ G ∈ (brick n ×ˢ univ).powerset, (half up 0 n G + half up 1 n G)
irreducible_def grid : Finset (Fin 3 → ℕ) := (range 1377).image fun j => ![j / 81, j / 9 % 9, j % 9]

theorem mem_grid : n ∈ grid ↔ n 0 ≤ 16 ∧ n 1 ≤ 8 ∧ n 2 ≤ 8 := by
  simp only [grid_def, mem_image, mem_range, funext_iff, forall_fin3, Matrix.cons_val]
  --> ⊢ (∃ a < 1377, a / 81 = n 0 ∧ a / 9 % 9 = n 1 ∧ a % 9 = n 2) ↔ n 0 ≤ 16 ∧ n 1 ≤ 8 ∧ n 2 ≤ 8
  exact ⟨fun ⟨_, _⟩ => by omega, fun _ => ⟨81 * n 0 + 9 * n 1 + n 2, by omega⟩⟩

#pace Eff.mem_grid
theorem cap_eq (c : Codes n g G) (h : G ⊆ brick n ×ˢ univ) : app (ef_cap up way) n g = capAt up way n G := by
  simp only [capAt, worth, app, app30, ef_cap, c.clean h]

#pace Eff.cap_eq
theorem rest_eq : app ef_rest n g
    = max 0 (app (ef_val 0) n g - if 0 < app (ef_val 0) n g then min (app (ef_cap 0 0) n g) (app (ef_cap 0 1) n g) else 0) := by
  simp only [app, app30, ef_rest, max_def_lt, sub_pos]; rfl
#pace Eff.rest_eq
theorem _root_.Base.Over.anti {X v w} (h : Over X v) (l : w ≤ v) : Over X w := h.mono h.uses fun _ => sub_le_sub_left l _

#pace Base.Over.anti
variable (F : Ok)
include F

theorem Ok.theta : 0 < fn_theta := F.run.1.1
#pace Eff.Ok.theta
theorem capAt_nonneg : 0 ≤ capAt up way n G := by
  rw [capAt, run_eq]; extract_lets S; rw [if_pos (Nat.zero_le _), if_neg (c := 1 = 2) (by decide)]
  --> S : ℕ → ℕ
  --> ⊢ 0 ≤ if ef_m up (n 0) (n 1) (n 2) = 0 then 0 else worth up n * if ∀ j < 30, word n (outOf up way n S) j = sel (word n G) j then probOf S * (capOf up way n S * ef_clip up) else 0
  exact ite_nonneg le_rfl (mul_nonneg (worth_nonneg _ _ F.run)
    (ite_nonneg (mul_nonneg (probOf_nonneg _) (mul_nonneg (cap_pos ..).le (clip_nonneg _))) le_rfl))

#pace Eff.capAt_nonneg
theorem halves : half up 0 n G + half up 1 n G
    ∈ Set.Icc (min (app (hp_val up) n (word n G)) (min (capAt up 0 n G) (capAt up 1 n G))) (app (hp_val up) n (word n G)) := by
  have e (x) : shareAt up 0 n G * x + shareAt up 1 n G * x = x := by rw [← add_mul, shares, one_mul]
  have m {w a b} (h : a ≤ b) := mul_le_mul_of_nonneg_left h (shareAt_pos up w n G).le
  --> m : ∀ {w : ℕ} {a b : ℝ}, a ≤ b → shareAt up w n G * a ≤ shareAt up w n G * b
  exact ⟨(e _).ge.trans (add_le_add (m (min_le_min_left _ (min_le_left ..))) (m (min_le_min_left _ (min_le_right ..)))),
    (add_le_add (m (min_le_left ..)) (m (min_le_left ..))).trans (e _).le⟩

#pace Eff.halves
theorem half_zero (h : ef_m up (n 0) (n 1) (n 2) = 0) : half up way n G = 0 := by simp [half, capAt, h, val_nonneg]
#pace Eff.half_zero
theorem over_box (m : n ∈ grid) : Over (ef_box up way (n 0) (n 1) (n 2))
    ((if up = 0 then 1 else -1) / ef_unit up / 24 * (mult n * ∑ G ∈ (brick n ×ˢ univ).powerset, half up way n G)) := by
  have u := uses_dart up way n
  --> u : Uses Set.univ (ef_dart up way (n 0) (n 1) (n 2))
  have l := dart_lt up way n F.run
  --> l : ∀ (d : Chance.Draw), (if up = 0 then 1 else -1) * ef_dart up way (n 0) (n 1) (n 2) d < 1
  unfold ef_box; generalize (if up = 0 then 1 else -1 : ℝ) = s at *
  --> s : ℝ;  l : ∀ (d : Chance.Draw), s * ef_dart up way (n 0) (n 1) (n 2) d < 1
  --> ⊢ Over (fun d => ∑ i ∈ range (ef_m up (n 0) (n 1) (n 2)), -Real.log (1 - s * ef_dart up way (n 0) (n 1) (n 2) (Chance.part d i))) (s / ef_unit up / 24 * …)
  have o := Over.of_log (u.map (s * ·)) (u.map fun y => -Real.log (1 - s * y))
    (fun d => by rw [neg_neg, Real.exp_log (sub_pos.2 (l d))]) (mean_mul_left _ _).ge
  --> o : Over (fun d => -Real.log (1 - s * ef_dart up way (n 0) (n 1) (n 2) d)) (s * mean (ef_dart up way (n 0) (n 1) (n 2)))
  refine (Over.sum fun _ _ => o).anti (le_of_eq ?_)
  --> ⊢ s / ef_unit up / 24 * … = ∑ i ∈ range (ef_m up (n 0) (n 1) (n 2)), s * mean (ef_dart up way (n 0) (n 1) (n 2))
  by_cases z : ef_m up (n 0) (n 1) (n 2) = 0
  --> z : ef_m up (n 0) (n 1) (n 2) = 0
  · simp [z, half_zero F z]
  --> z : ¬ef_m up (n 0) (n 1) (n 2) = 0
  obtain ⟨a, b, c⟩ := mem_grid.1 m
  --> a : n 0 ≤ 16;  b : n 1 ≤ 8;  c : n 2 ≤ 8
  have w : worth up n = ef_unit up * 24 * ef_m up (n 0) (n 1) (n 2) / mult n := rfl
  have := unit_pos up F.run
  --> this : 0 < ef_unit up
  have : 0 < mult n := by unfold mult; /-> ⊢ 0 < if n 0 = n 2 then 1 else if n 0 = n 1 ∨ n 1 = n 2 then 3 else 6 -/ positivity
  have p : 0 < worth up n := by rw [w]; /-> ⊢ 0 < ef_unit up * 24 * ↑(ef_m up (n 0) (n 1) (n 2)) / ↑(mult n) -/ positivity
  have e (a b) : min (a / worth up n) b = min a (worth up n * b) / worth up n := by
    rw [← min_div_div_right p.le, mul_div_cancel_left₀ _ p.ne']
  simp only [sum_const, card_range, nsmul_eq_mul, mean_dart up way n F.run ⟨a, b, c, (ite_ne_right_iff.1 z).1.2.2.2⟩, e, mul_div_assoc', ← sum_div, half,
    capAt, if_neg z]
  --> ⊢ s / ef_unit up / 24 * (↑(mult n) * ∑ G ∈ (brick n ×ˢ univ).powerset, shareAt up way n G * min (app (hp_val up) n (word n G)) (worth up n * app (ef_run 1 0 up way) n (word n G))) = ↑(ef_m up (n 0) (n 1) (n 2)) * (s * ∑ i ∈ (brick n ×ˢ univ).powerset, shareAt up way n i * min (app (hp_val up) n (word n i)) (worth up n * app (ef_run 1 0 up way) n (word n i))) / worth up n
  generalize (∑ G ∈ _, _ : ℝ) = r
  --> r : ℝ  ⊢ s / ef_unit up / 24 * (↑(mult n) * r) = ↑(ef_m up (n 0) (n 1) (n 2)) * (s * r) / worth up n
  rw [w]; /-> ⊢ … = … / (ef_unit up * 24 * ↑(ef_m up (n 0) (n 1) (n 2)) / ↑(mult n)) -/ field_simp

#pace Eff.over_box
theorem over_round (up way) : Over (ef_round up way)
    ((if up = 0 then 1 else -1) / ef_unit up / 24 * ∑ n ∈ grid, mult n * ∑ G ∈ (brick n ×ˢ univ).powerset, half up way n G) := by
  unfold ef_round
  --> ⊢ Over (fun d => ∑ j ∈ range 1377, ef_box up way (j / 81) (j / 9 % 9) (j % 9) (Chance.part d j)) …
  rw [grid_def, mul_sum, sum_image fun _ _ _ _ => by simp; /-> x✝² : x✝³ ∈ ↑(range 1377);  x✝ : x✝¹ ∈ ↑(range 1377)  ⊢ x✝³ / 81 = x✝¹ / 81 → x✝³ / 9 % 9 = x✝¹ / 9 % 9 → x✝³ % 9 = x✝¹ % 9 → x✝³ = x✝¹ -/ omega]
  --> ⊢ Over … (∑ x ∈ range 1377, … * (↑(mult ![x / 81, x / 9 % 9, x % 9]) * ∑ G ∈ (brick ![x / 81, x / 9 % 9, x % 9] ×ˢ univ).powerset, half up way ![x / 81, x / 9 % 9, x % 9] G))
  exact Over.sum fun j m => over_box F (n := ![j / 81, j / 9 % 9, j % 9]) (grid_def ▸ mem_image_of_mem _ m)

#pace Eff.over_round
theorem over_sum (up) : Over (ef_sum up) ((if up = 0 then 1 else -1) * ((∑ r ∈ range 24, ∑ n ∈ grid, seen (up * (r + 2)) n) / 24) / ef_unit up) := by
  unfold ef_sum
  --> ⊢ Over (fun d => ∑ r ∈ range 48, ef_round (up * (r / 2 + 2)) (r % 2) (Chance.part d r)) …
  refine (Over.sum (s := range (2 * 24)) fun r _ => over_round F (up * (r / 2 + 2)) (r % 2)).anti (le_of_eq ?_)
  --> ⊢ … / ef_unit up = ∑ i ∈ range (2 * 24), (if up * (i / 2 + 2) = 0 then 1 else -1) / ef_unit (up * (i / 2 + 2)) / 24 * ∑ n ∈ grid, ↑(mult n) * ∑ G ∈ (brick n ×ˢ univ).powerset, half (up * (i / 2 + 2)) (i % 2) n G
  simp only [ef_unit, mul_eq_zero, Nat.add_one_ne_zero, or_false, ← mul_sum]
  --> ⊢ (… / if up = 0 then fn_theta else ef_theta) = ((if up = 0 then 1 else -1) / if up = 0 then fn_theta else ef_theta) / 24 * ∑ i ∈ range (2 * 24), …
  rw [sum_digits fun w r => ∑ n ∈ grid, mult n * ∑ G ∈ (brick n ×ˢ univ).powerset, half (up * (r + 2)) w n G]
  --> ⊢ … = … * ∑ j ∈ range 24, ∑ i ∈ range 2, ∑ n ∈ grid, ↑(mult n) * ∑ G ∈ (brick n ×ˢ univ).powerset, half (up * (j + 2)) i n G
  simp only [sum_range_succ _ 1, sum_range_one, seen, sum_add_distrib, mul_add (R := ℝ)]; ring

#pace Eff.over_sum
section
variable (hn : Fits n) (m : G ∈ polys n) (c : Codes n g G)
include hn m

theorem rest_mem : 0 ≤ rest n G ∧ rest n G ≤ wB G * ind (¬cov (verts G)) :=
  rest_def n G ▸ ⟨le_max_left .., max_le (mul_nonneg (wB_nonneg G) (ind_nonneg _)) (sub_le_self _ (le_min (capAt_nonneg F) (capAt_nonneg F)))⟩

#pace Eff.rest_mem
include c
theorem ef_poly_eq : app ef_poly n g = 1 := poly_eq hn m c
#pace Eff.ef_poly_eq
theorem le_ef_w : wB G ≤ app ef_w n g := graph_spec F.pat hn (polys_subset m) c 0 (fun _ _ => id) nofun nofun

#pace Eff.le_ef_w
theorem val_eq : app (ef_val up) n g = app (ef_graph up) n g * ind ¬cov (verts G) := by
  have a := poly_eq hn m c
  --> a : app ef_poly n g = 1
  rw [Flm.cov_verts F.cov m hn.le, ← ef_key_eq hn m c]
  --> ⊢ app (ef_val up) n g = app (ef_graph up) n g * ind ¬fl_cov (app ef_key n g) = 1
  simp only [app, app30] at a
  --> a : ef_poly (n 0) (n 1) (n 2) (g 0) (g 1) (g 2) (g 3) (g 4) (g 5) (g 6) (g 7) (g 8) (g 9) (g 10) (g 11) (g 12) (g 13) (g 14) (g 15) (g 16) (g 17) (g 18) (g 19) (g 20) (g 21) (g 22) (g 23) (g 24) (g 25) (g 26) (g 27) (g 28) (g 29) = 1
  simp [app, app30, ef_val, a, ind_eq_ite]

#pace Eff.val_eq
theorem le_val : wB G * ind (¬cov (verts G)) ≤ app (ef_val 0) n g :=
  val_eq F hn m c ▸ mul_le_mul_of_nonneg_right (le_ef_w F hn m c) (ind_nonneg _)

#pace Eff.le_val
theorem le_ef_rest : rest n G ≤ app ef_rest n g := by
  rw [rest_def, rest_eq, cap_eq c (polys_subset m), cap_eq c (polys_subset m)]
  --> ⊢ max 0 ((wB G * ind ¬cov (verts G)) - min (capAt 0 0 n G) (capAt 0 1 n G)) ≤ max 0 (app (ef_val 0) n g - if 0 < app (ef_val 0) n g then min (capAt 0 0 n G) (capAt 0 1 n G) else 0)
  exact max_le_max le_rfl (sub_le_sub (le_val F hn m c) ((ite_le_sup ..).trans (max_le le_rfl (le_min (capAt_nonneg F) (capAt_nonneg F)))))
#pace Eff.le_ef_rest
end

theorem over_total {N : Finset (Fin 3 → ℕ)} (hN : ∀ n ∈ N, Fits n) : Over (fun d => ef_total d / fn_theta)
    ((total N (fun B => ind ¬cov B) - ∑ n ∈ N, mult n * ∑ G ∈ polys n, rest n G) / fn_theta) := by
  simp only [ef_total, mul_div_cancel_right₀ _ F.theta.ne', total, ← sum_sub_distrib, ← mul_sub]
  --> ⊢ Over (fun d => ef_sum 0 d) ((∑ x ∈ N, ↑(mult x) * ∑ x_1 ∈ polys x, ((wB x_1 * ind ¬cov (verts x_1)) - rest x x_1)) / fn_theta)
  refine (over_sum F 0).anti (div_le_div_of_nonneg_right ?_ F.theta.le)
  --> ⊢ ∑ x ∈ N, … ≤ (if 0 = 0 then 1 else -1) * ((∑ r ∈ range 24, ∑ n ∈ grid, seen (0 * (r + 2)) n) / 24)
  have p (n G) := (le_min (val_nonneg ..) (le_min (capAt_nonneg F) (capAt_nonneg F))).trans (@halves n G 0 F).1
  --> p : ∀ (n : Fin 3 → ℕ) (G : Finset Bond), 0 ≤ half 0 0 n G + half 0 1 n G
  simp only [if_true, one_mul, zero_mul, sum_const, card_range, nsmul_eq_mul, Nat.cast_ofNat]
  --> ⊢ … ≤ (24 * ∑ x ∈ grid, seen 0 x) / 24
  rw [mul_div_cancel_left₀ _ (by norm_num)]
  --> ⊢ ∑ x ∈ N, ↑(mult x) * ∑ x_1 ∈ polys x, ((wB x_1 * ind ¬cov (verts x_1)) - rest x x_1) ≤ ∑ x ∈ grid, seen 0 x
  refine (sum_le_sum fun n h => mul_le_mul_of_nonneg_left ?_ (Nat.cast_nonneg _)).trans (sum_le_sum_of_subset_of_nonneg
    (fun n h => mem_grid.2 ⟨(hN n h).1, (hN n h).2.1, (hN n h).2.2.1⟩) fun n _ _ => mul_nonneg (Nat.cast_nonneg _) (sum_nonneg' (p n)))
  --> n : Fin 3 → ℕ;  h : n ∈ N
  --> ⊢ ∑ x ∈ polys n, ((wB x * ind ¬cov (verts x)) - rest n x) ≤ ∑ G ∈ (brick n ×ˢ univ).powerset, (half 0 0 n G + half 0 1 n G)
  refine (sum_le_sum fun G m => ?_).trans (sum_le_sum_of_subset_of_nonneg (fun _ m => mem_powerset.2 (polys_subset m)) fun G _ _ => p n G)
  --> G : Finset Bond;  m : G ∈ polys n
  --> ⊢ (wB G * ind ¬cov (verts G)) - rest n G ≤ half 0 0 n G + half 0 1 n G
  refine le_trans ?_ (halves F).1
  --> ⊢ … ≤ min (app (hp_val 0) n (word n G)) (min (capAt 0 0 n G) (capAt 0 1 n G))
  rw [rest_def, hp_val_zero]
  --> ⊢ (wB G * ind ¬cov (verts G)) - max 0 ((wB G * ind ¬cov (verts G)) - min (capAt 0 0 n G) (capAt 0 1 n G)) ≤ min (app (ef_val 0) n (word n G)) …
  exact le_min ((sub_le_self _ (le_max_left ..)).trans (le_val F (hN n h) m (codes_word (hN n h)))) (sub_le_comm.1 (le_max_right ..))

#pace Eff.over_total
end
end Eff

end

section -- Small.Leaf





/-! What happens when a dart hits a polymer, and how likely that is. -/
namespace Small
open Finset Base Bethe Numerics Chance
open Eff (pt)
open Flm (cov keyIn)
noncomputable section
variable {n n' : Fin 3 → ℕ} {G G' : Finset Bond} {f i m r t : ℕ} {Z : ℕ → ℕ} {x x' : ℝ} {w : Node} {d : Draw}

theorem scale_pos (r e) : 0 < sm_scale r e := by unfold sm_scale sm_images; /-> ⊢ 0 < 1152921504606846976 * 4294967296 ^ (sm_rb r * sm_rc r) / ↑(2 ^ sm_flips r) / 1.41421357 ^ e -/ positivity
#pace Small.scale_pos
theorem scale_anti (h : i ≤ m) : sm_scale r m ≤ sm_scale r i := div_le_div_of_nonneg_left (by positivity) (by positivity) (pow_le_pow_right₀ (by norm_num) h)

#pace Small.scale_anti
theorem flips_le (h : sm_rootOK i m r = 1) : sm_flips r ≤ 2 := by
  simp only [sm_rootOK, sm_wallsOK, ite_one, le_min_iff] at h; simp only [sm_flips, h]
#pace Small.flips_le
theorem liftw_nonneg (j Z) : 0 ≤ sm_liftw j Z := cw_nonneg ..
#pace Small.liftw_nonneg
theorem eval_eq : Eff.app (sm_eval m) n Z = if m = 0 then Eff.app ef_rest n Z else if Eff.app ef_poly n Z = 1 then Eff.app ef_w n Z else 0 := rfl

#pace Small.eval_eq
theorem Poly.byte_eq (P : Poly n G) (l : t < n 1 * n 0) (h : Z t = out n G 2 t) :
    ∀ i : Fin 3, byte (n 1 * n 0) (P.sweep.hist (n 1 * n 0)) Z t i = out n G i t := by
  have a := P.sweep.hget_X (s := 2 * t); have b := P.sweep.hget_X (s := 2 * t + 1)
  --> a : 2 * t / 2 < P.sweep.L → hget (P.sweep.hist P.sweep.L) (P.sweep.L - 1 - 2 * t / 2) / 256 ^ (1 - 2 * t % 2) % 256 = P.sweep.X (2 * t)
  --> b : (2 * t + 1) / 2 < P.sweep.L → hget (P.sweep.hist P.sweep.L) (P.sweep.L - 1 - (2 * t + 1) / 2) / 256 ^ (1 - (2 * t + 1) % 2) % 256 = P.sweep.X (2 * t + 1)
  have c : out n G 2 t < 256 := pack_lt (a := 8) (P.inc_le _) fun _ l _ => l
  simp [Nat.mul_add_div, l, Sweep.X_eq, bundle_add] at a b
  --> a : hget (P.sweep.hist (n 1 * n 0)) (n 1 * n 0 - 1 - t) / 256 % 256 = out n G 0 t
  --> b : hget (P.sweep.hist (n 1 * n 0)) (n 1 * n 0 - 1 - t) % 256 = out n G 1 t
  simp [forall_fin3, byte, l, h, a, b, c]

#pace Small.Poly.byte_eq
theorem Poly.codes (P : Poly n G) (h : ∀ t < n 1 * n 0, Z t = out n G 2 t) (f) :
    Eff.Codes n (words (n 1 * n 0) (n 1) (n 2) f (P.sweep.hist (n 1 * n 0)) Z) (mirror n f G) := fun x hx y hy z hz i => by
  --> ⊢ (pt x y z, i) ∈ mirror n f G ↔ Eff.bit (words (n 1 * n 0) (n 1) (n 2) f (P.sweep.hist (n 1 * n 0)) Z) (24 * (x * n 1 + y) + 8 * ↑i + z) = 1
  have l {y} (hy : y < n 1) : x * n 1 + y < n 1 * n 0 := mul_comm (n 1) x ▸ (Nat.mul_add_lt_mul_of_lt_of_lt hx hy).trans_eq (mul_comm ..)
  replace hz := hz.trans_le P.fits.2.2
  --> hz : z < 8
  have e (t) : letI q := 24 * t + 8 * i + z; q / 24 = t ∧ q / 8 % 3 = i ∧ q % 8 = z := by clear * - hz; omega
  unfold Eff.bit words sm_p2
  --> ⊢ (pt x y z, i) ∈ mirror n f G ↔ (∑ j ∈ range 64, bitAt (n 1 * n 0) (n 1) (n 2) f (P.sweep.hist (n 1 * n 0)) Z ((64 * ((24 * (x * n 1 + y) + 8 * ↑i + z) / 64) + j) / 24) ((64 * ((24 * (x * n 1 + y) + 8 * ↑i + z) / 64) + j) / 8 % 3) ((64 * ((24 * (x * n 1 + y) + 8 * ↑i + z) / 64) + j) % 8) * 2 ^ j) / 2 ^ ((24 * (x * n 1 + y) + 8 * ↑i + z) % 64) % 2 = 1
  rw [Flm.digit_sum (fun _ _ => by unfold bitAt; split; exacts [Nat.mod_lt _ two_pos, two_pos]) (Nat.mod_lt _ (by decide))]
  --> ⊢ (pt x y z, i) ∈ mirror n f G ↔ bitAt (n 1 * n 0) (n 1) (n 2) f (P.sweep.hist (n 1 * n 0)) Z ((… + (24 * (x * n 1 + y) + 8 * ↑i + z) % 64) / 24) ((… + (24 * (x * n 1 + y) + 8 * ↑i + z) % 64) / 8 % 3) ((… + (24 * (x * n 1 + y) + 8 * ↑i + z) % 64) % 8) = 1
  simp only [Nat.div_add_mod, e, bitAt, div_mod_eq hy, l hy, true_and]
  --> ⊢ (pt x y z, i) ∈ mirror n f G ↔ (if z < n 2 - ↑i / 2 ∧ y < n 1 - ↑i % 2 then sm_bit (byte (n 1 * n 0) (P.sweep.hist (n 1 * n 0)) Z (x * n 1 + sm_flip f 1 (n 1 - ↑i % 2) y) ↑i) (sm_flip f 2 (n 2 - ↑i / 2) z) else 0) = 1
  split_ifs with c
  --> c : z < n 2 - ↑i / 2 ∧ y < n 1 - ↑i % 2  ⊢ (pt x y z, i) ∈ mirror n f G ↔ … = 1
  · have k := (@flip_lt f _ 1 _ c.2).trans_le (Nat.sub_le ..)
    --> k : sm_flip f 1 (n 1 - ↑i % 2) y < n 1
    simp only [mem_mirror, flipBond_pt c.2 c.1, P.byte_eq (l k) (h _ (l k)), P.bit_out, div_mod_eq k]
  --> c : ¬(z < n 2 - ↑i / 2 ∧ y < n 1 - ↑i % 2)  ⊢ (pt x y z, i) ∈ mirror n f G ↔ False
  · exact ⟨fun m => (c ((P.mirror f).bond_lt m)).elim, nofun⟩

#pace Small.Poly.codes
theorem Poly.liftw_le (P : Poly n G) (F : Ok) (t) : 4294967296 * sm_liftw (P.sweep.col t) (out n G 2 t)
    ≤ sm_Tf (P.sweep.col t) * mean fun d => ind (sm_lift (P.sweep.col t) d = out n G 2 t) := by
  have e (s t) : sm_tn (P.sweep.W s) + sm_tn (P.sweep.S t) < 3 ^ 8 := (add_le_add (tn_lt (P.sweep.W_lt s)) (tn_lt (P.sweep.S_lt t))).trans_lt (by norm_num)
  simp only [sm_liftw, sm_lift, sm_Tf, Sweep.col, idx_spec _ _ (min_le_left ..) (P.sweep.W_lt _) (P.sweep.S_lt _)]
  have u : min 2 (P.sweep.others t) * 3 / 2 ≤ 3 := by grw [min_le_left]
  refine (le_zs F.col le_rfl (by grw [u]; decide) (e ..) (e ..) ?_).trans
    (mul_le_mul_of_nonneg_right (Nat.cast_le.2 (T_le_col u).1) (mean_nonneg fun _ => ind_nonneg _))
  --> ⊢ 2 * out n G 2 t + min 1 (4 * (min 2 (P.sweep.others t) * 3 / 2) % 4) < 2 ^ 8
  suffices out n G 2 t < 2 ^ 7 by rw [Nat.mul_mod_right, Nat.min_zero]; clear u; /-> this : out n G 2 t < 2 ^ 7  ⊢ 2 * out n G 2 t + 0 < 2 ^ 8 -/ omega
  exact pack_lt (P.inc_le 2) fun z l h => (Nat.le_of_lt_succ l).lt_of_ne (by rintro rfl; /-> l : 7 < 8;  h : inc n G 2 (8 * t + stride n 2 + 7) ≠ 0  ⊢ False -/ exact h (P.inc_floor (t := t + 1)))

#pace Small.Poly.liftw_le
theorem Poly.hits_mirror (P : Poly n G) (F : Ok) (u : m = 0 → ¬cov (verts G)) (h : sm_rootOK (num n) m r = 1) (hf : f < sm_images r)
    (up : Upright n G (sm_flips r)) (tie : Untied n f G) : ∃ x M, Hits n (mirror n f G) r x M := by
  obtain ⟨v, hH, he, le⟩ := P.path F u h up
  --> v : Node;  hH : v.H = P.sweep.hist (n 1 * n 0);  he : v.e ≤ sm_re r
  --> le : ∀ (φ : Node → ℝ), (∀ (w : Node), 0 ≤ φ w) → (1152921504606846976 * ∏ t ∈ range (n 1 * n 0), ↑(sm_Tf (P.sweep.col t))) * φ v ≤ 1.41421357 ^ v.e * rootSum r φ
  obtain ⟨-, rb, rc, -⟩ := ite_one.1 h
  --> rb : sm_rb r = sm_n1 (num n);  rc : sm_rc r = sm_n0 (num n)
  simp only [P.dims] at rb rc
  --> rb : sm_rb r = n 1;  rc : sm_rc r = n 0
  have col (t) (l : t < n 1 * n 0) : colOf r v.H t = P.sweep.col t := by rw [colOf, rb, rc, hH]; /-> ⊢ app20 (sm_at (n 1) (n 1 * n 0) t) (P.sweep.hist (n 1 * n 0)) = P.sweep.col t -/ exact P.sweep.at_eq l
  have w := P.wB_le F.col
  --> w : wB G * 1.001 ^ #(verts G) ≤ 1.269 * ∏ t ∈ range (n 1 * n 0), sm_liftw (P.sweep.col t) (out n G 2 t)
  have T := prod_le_prod (s := range (n 1 * n 0)) (fun _ _ => mul_nonneg (by norm_num) (liftw_nonneg ..)) fun t _ => P.liftw_le F t
  --> T : ∏ i ∈ range (n 1 * n 0), 4294967296 * sm_liftw (P.sweep.col i) (out n G 2 i) ≤ ∏ i ∈ range (n 1 * n 0), ↑(sm_Tf (P.sweep.col i)) * mean fun d => ind (sm_lift (P.sweep.col i) d = out n G 2 i)
  have U (t) := (show Uses _ (sm_lift (P.sweep.col t)) from uses_zs ..).map fun z => ind (z = out n G 2 t)
  --> U : ∀ (t : ℕ), Uses (slots (fun x => x ≤ 8) fun x => False) fun d => ind (sm_lift (P.sweep.col t) d = out n G 2 t)
  rw [prod_mul_distrib, prod_mul_distrib, ← mean_prod_part fun t _ => U t, prod_const, card_range] at T
  --> T : 4294967296 ^ (n 1 * n 0) * ∏ x ∈ range (n 1 * n 0), sm_liftw (P.sweep.col x) (out n G 2 x) ≤ (∏ x ∈ range (n 1 * n 0), ↑(sm_Tf (P.sweep.col x))) * mean fun d => ∏ i ∈ range (n 1 * n 0), ind (sm_lift (P.sweep.col i) (part d i) = out n G 2 i)
  set W := ∏ t ∈ range (n 1 * n 0), sm_liftw (P.sweep.col t) (out n G 2 t)
  have W0 : 0 < W := pos_of_mul_pos_right (w.trans_lt' (mul_pos P.isPoly.wB_pos (pow_pos (by norm_num) _))) (by norm_num)
  have e0 : (0 : ℝ) < 1.41421357 ^ v.e := pow_pos (by norm_num) _
  refine ⟨sm_scale r v.e * W, fun w d => w = v ∧ randint d 0 (sm_images r) = f ∧ ∀ t < n 1 * n 0, sm_lift (P.sweep.col t) (part d t) = out n G 2 t,
    mul_pos (scale_pos ..) W0, ?_, fun w => ?_, ?_, fun a a0 => ?_⟩
  --> ⊢ wB (mirror n f G) * 1.001 ^ #(verts (mirror n f G)) ≤ 1.269 * (sm_scale r v.e * W) / sm_scale r (sm_re r)
  · rw [mirror, wB_iso, verts_iso, card_image_of_injective _ (RelIso.injective _)]
    --> ⊢ wB G * 1.001 ^ #(verts G) ≤ 1.269 * (sm_scale r v.e * W) / sm_scale r (sm_re r)
    refine w.trans ((le_div_iff₀ (scale_pos ..)).2 ?_)
    --> ⊢ 1.269 * W * sm_scale r (sm_re r) ≤ 1.269 * (sm_scale r v.e * W)
    rw [mul_assoc, mul_comm W]; /-> ⊢ 1.269 * (sm_scale r (sm_re r) * W) ≤ 1.269 * (sm_scale r v.e * W) -/ exact mul_le_mul_of_nonneg_left (mul_le_mul_of_nonneg_right (scale_anti he) W0.le) (by norm_num)
  --> w : Node
  --> ⊢ Uses Set.univ fun d => w = v ∧ randint d 0 (sm_images r) = f ∧ ∀ t < n 1 * n 0, sm_lift (P.sweep.col t) (part d t) = out n G 2 t
  · exact (uses_rand _ (Set.mem_univ _)).map₂ ((uses_lifts (L := n 1 * n 0) _ (fun Z => ∀ t < n 1 * n 0, Z t = out n G 2 t)
      (by simp +contextual only [implies_true])).mono (Set.subset_univ _)) (w = v ∧ · = f ∧ ·)
  --> ⊢ ∀ {w : Node} {d : Draw}, (w = v ∧ randint d 0 (sm_images r) = f ∧ ∀ t < n 1 * n 0, sm_lift (P.sweep.col t) (part d t) = out n G 2 t) → Shows n (mirror n f G) r (sm_scale r v.e * W) w d
  · rintro w d ⟨rfl, ef, M⟩
    --> w : Node;  d : Draw;  hH : w.H = P.sweep.hist (n 1 * n 0);  he : w.e ≤ sm_re r
    --> le : ∀ (φ : Node → ℝ), (∀ (w : Node), 0 ≤ φ w) → … * φ w ≤ 1.41421357 ^ w.e * rootSum r φ
    --> col : ∀ t < n 1 * n 0, colOf r w.H t = P.sweep.col t;  e0 : 0 < 1.41421357 ^ w.e
    --> ef : randint d 0 (sm_images r) = f
    --> M : ∀ t < n 1 * n 0, sm_lift (P.sweep.col t) (part d t) = out n G 2 t
    --> ⊢ Shows n (mirror n f G) r (sm_scale r w.e * W) w d
    have k : keyOf r w = keyIn n (verts G) := by rw [keyOf, rb, rc, hH, P.key_eq]
    have e (t) (l : t < n 1 * n 0) : lifts r w.H d t = out n G 2 t := by rw [lifts, col t l, M t l]
    refine ⟨P.mirror f, he, by rw [k]; exact ⟨P.key_pos, P.key_div (Flm.cutOf_lt _ _)⟩, by rw [k, cov_mirror F.cov, Flm.cov_verts F.cov P.mem P.le16],
      by rw [k, ef, P.turn_eq (hf.trans_le (Nat.pow_le_pow_right two_pos (flips_le h)))],
      by simpa only [wordsAt, ef, rb, rc, ← hH] using P.codes e f, fun m => ?_, fun x y z m => ?_⟩
    --> u : m✝ = 0 → ¬cov (verts G);  h : sm_rootOK (num n) m✝ r = 1
    --> ⊢ weigh r m (num n) (randint d 0 (sm_images r)) w (lifts r w.H d) = let y := Eff.app (sm_eval m) n (wordsAt n r w d); if y ≤ 0 then 0 else sm_score r m (num n) (y / (sm_scale r w.e * W))
    · replace tie := mt (Or.imp (And.imp_right (P.before_of_tie (k := 0) (by simp [P.pos]))) (And.imp_right (P.before_of_tie (k := 1) (by decide)))) tie
      --> tie : ¬(f % 2 = 1 ∧ app20 (sm_tie (n 1) (n 2) (n 1 * n 0) 0 (16 * n 1)) (P.sweep.hist (n 1 * n 0)) = 1 ∨ 2 ≤ f ∧ app20 (sm_tie (n 1) (n 2) (n 1 * n 0) 1 8) (P.sweep.hist (n 1 * n 0)) = 1)
      simp only [weigh, wordsAt, ef, rb, rc, P.dims, hH ▸ tie, or_false]
      rw [if_neg (prod_ne_zero_iff.2 fun t m z => T.not_gt ?_),
        prod_congr rfl fun t m => by rw [col t (mem_range.1 m), e t (mem_range.1 m)]]; · rfl
      --> u : m✝¹ = 0 → ¬cov (verts G);  h : sm_rootOK (num n) m✝¹ r = 1;  t : ℕ;  m : t ∈ range (n 1 * n 0)
      --> z : min 1 (sm_Tf (colOf r w.H t)) = 0
      --> ⊢ ((∏ x ∈ range (n 1 * n 0), ↑(sm_Tf (P.sweep.col x))) * mean fun d => ∏ i ∈ range (n 1 * n 0), ind (sm_lift (P.sweep.col i) (part d i) = out n G 2 i)) < 4294967296 ^ (n 1 * n 0) * W
      rw [prod_eq_zero m (by simpa [col t (mem_range.1 m)] using z), zero_mul]; /-> ⊢ 0 < 4294967296 ^ (n 1 * n 0) * W -/ exact mul_pos (pow_pos (by norm_num) _) W0
    --> u : m✝ = 0 → ¬cov (verts G);  h : sm_rootOK (num n) m✝ r = 1;  x y z : ℕ
    --> m : pt x y z ∈ verts (mirror n f G)  ⊢ leaf r (4096 * x + 256 * y + 16 * z + n 2 + 3) w d = 1
    · obtain ⟨-, hy, hz, -⟩ := (P.mirror f).pt_lt m
      --> hy : y < n 1;  hz : z < n 2
      replace m := mem_image_of_mem (flipIso n f) m
      --> m : (flipIso n f) (pt x y z) ∈ image (⇑(flipIso n f)) (verts (mirror n f G))
      rw [← verts_iso, ← mirror, mirror_mirror, flipIso_pt hy hz] at m
      --> m : pt x (sm_flip f 1 (n 1) y) (sm_flip f 2 (n 2) z) ∈ verts G
      have b := (P.pt_lt m).2.2.2.2
      --> b : x * n 1 + sm_flip f 1 (n 1) y < n 1 * n 0
      have e : letI q := 4096 * x + 256 * y + 16 * z + n 2; q / 4096 = x ∧ q / 256 % 16 = y ∧ q / 16 % 16 = z ∧ q % 16 = n 2 := by
        have l : n 2 < 16 := P.fits.2.2.trans_lt (by decide)
        rw [show _ + n 2 = ((x * 16 + y) * 16 + z) * 16 + n 2 by ring, ← Nat.div_div_eq_div_mul _ 256 16, ← Nat.div_div_eq_div_mul _ 16 16]
        --> ⊢ (((x * 16 + y) * 16 + z) * 16 + n 2) / 16 / 16 / 16 = x ∧ (((x * 16 + y) * 16 + z) * 16 + n 2) / 16 / 16 % 16 = y ∧ (((x * 16 + y) * 16 + z) * 16 + n 2) / 16 % 16 = z ∧ (((x * 16 + y) * 16 + z) * 16 + n 2) % 16 = n 2
        simp only [div_mod_eq l, div_mod_eq (hz.trans l), div_mod_eq (hy.trans_le (P.le16 1)), and_self]
      generalize 4096 * x + 256 * y + 16 * z + n 2 = q at e
      --> q : ℕ;  e : q / 4096 = x ∧ q / 256 % 16 = y ∧ q / 16 % 16 = z ∧ q % 16 = n 2
      --> ⊢ leaf r (q + 3) w d = 1
      simp only [leaf_eq, read, if_pos (show 2 < q + 3 from Nat.le_add_left ..), if_neg (Nat.le_add_left 3 q).not_gt, Nat.reduceEqDiff, if_false,
        Nat.add_sub_cancel, e, ef, rb, col _ b, M _ b]
      --> ⊢ min 1 (sm_deg (P.sweep.col (x * n 1 + sm_flip f 1 (n 1) y)) (out n G 2 (x * n 1 + sm_flip f 1 (n 1) y)) (sm_flip f 2 (n 2) z)) = 1
      exact Nat.min_eq_left (P.deg_pos m)
  --> a : ℝ;  a0 : 0 ≤ a
  --> ⊢ sm_scale r v.e * W * a ≤ rootSum r fun w => mean fun d => ind (w = v ∧ randint d 0 (sm_images r) = f ∧ ∀ t < n 1 * n 0, sm_lift (P.sweep.col t) (part d t) = out n G 2 t) * a
  refine le_of_mul_le_mul_left (.trans ?_ (le _ fun _ => mean_nonneg fun _ => mul_nonneg (ind_nonneg _) a0)) e0
  --> ⊢ 1.41421357 ^ v.e * (sm_scale r v.e * W * a) ≤ (1152921504606846976 * ∏ t ∈ range (n 1 * n 0), ↑(sm_Tf (P.sweep.col t))) * mean fun d => ind (v = v ∧ …) * a
  have e (L) (Q : ℕ → Prop) : ∏ t ∈ range L, ind (Q t) = ind (∀ t < L, Q t) := by classical simp [ind_eq_ite, prod_boole]
  simp only [mean_mul_right, true_and, e, sm_scale, rb, rc] at T ⊢
  --> T : 4294967296 ^ (n 1 * n 0) * W ≤ … * mean fun d => ind (∀ t < n 1 * n 0, sm_lift (P.sweep.col t) (part d t) = out n G 2 t)
  --> ⊢ 1.41421357 ^ v.e * (1152921504606846976 * 4294967296 ^ (n 1 * n 0) / ↑(sm_images r) / 1.41421357 ^ v.e * W * a) ≤ … * ((mean fun d => ind (randint d 0 (sm_images r) = f ∧ …)) * a)
  rw [← mul_assoc, ← mul_assoc, mul_div_cancel₀ _ e0.ne', mean_congr fun _ => ind_and ..,
    mean_mul ((uses_rand (S := slots (· = 0) fun _ => False) _ rfl).map fun r => ind (r = f))
      (uses_lifts (L := n 1 * n 0) _ (fun Z => ind (∀ t < n 1 * n 0, Z t = out n G 2 t)) (by simp +contextual only [implies_true])) slots_disj,
    mean_randint hf.pos _ fun r => ind (r = f), show ∑ k ∈ range (sm_images r), ind (k = f) = 1 by simp [ind_eq_ite, hf]]
  --> ⊢ … * W * a ≤ … * ((1 / ↑(sm_images r) * mean fun d => ind (∀ t < n 1 * n 0, (fun t => sm_lift (P.sweep.col t) (part d t)) t = out n G 2 t)) * a)
  push_cast; /-> ⊢ … ≤ … * ((1 / ↑(sm_images r) * mean fun d => ind (∀ t < n 1 * n 0, sm_lift (P.sweep.col t) (part d t) = out n G 2 t)) * a) -/ linear_combination 1152921504606846976 * a / sm_images r * T

#pace Small.Poly.hits_mirror
theorem Poly.hits (P : Poly n G) (F : Ok) (u : m = 0 → ¬cov (verts G)) (h : sm_rootOK (num n) m r = 1) : ∃ x M, Hits n G r x M := by
  obtain ⟨f, hf, up, tie⟩ := P.exists_upright (flips_le h)
  --> f : ℕ;  hf : f < 2 ^ sm_flips r;  up : Upright n (mirror n f G) (sm_flips r)
  --> tie : Untied n f (mirror n f G)
  simpa only [mirror_mirror] using (P.mirror f).hits_mirror F (by rwa [cov_mirror F.cov]) h hf up tie

#pace Small.Poly.hits
theorem Hits.le' {M} (h : Hits n G r x M) : wB G ≤ 1.269 * x / sm_scale r (sm_re r) :=
  (le_mul_of_one_le_right (wB_nonneg G) (one_le_pow₀ (by norm_num))).trans h.le

#pace Small.Hits.le'
theorem decay_score : decay (sm_score r 0 i x) + min 0.9995 (sm_mult i * sm_rR r * x / fn_theta) ≤ 1 := by
  rw [sm_score, if_pos rfl, Nat.cast_mul]
  --> ⊢ decay (sm_ceil 64 (max 1e-20 (-Real.log (1 - …)) * 4294967296)) + min 0.9995 (↑(sm_mult i) * ↑(sm_rR r) * x / fn_theta) ≤ 1
  generalize h : min (0.9995 : ℝ) _ = y
  --> y : ℝ;  h : min 0.9995 (↑(sm_mult i) * ↑(sm_rR r) * x / fn_theta) = y
  --> ⊢ decay (sm_ceil 64 (max 1e-20 (-Real.log (1 - y)) * 4294967296)) + y ≤ 1
  have l : 0.0005 ≤ 1 - y := by linarith [h.ge.trans (min_le_left ..)]
  grw [decay, ← le_ceil, mul_div_cancel_right₀ _ (by norm_num), ← le_max_right, neg_neg, Real.exp_log (by linarith), sub_add_cancel]
  --> ⊢ max 1e-20 (-Real.log (1 - y)) * 4294967296 ≤ 2 ^ 64
  grw [← l, ← Real.one_sub_inv_le_log_of_pos] <;> norm_num

#pace Small.decay_score
namespace Shows
variable (S : Shows n G r x w d)
include S

theorem unique (T : Shows n' G' r x' w d) : n = n' ∧ G = G' := by
  obtain rfl : n = n' := funext <| forall_fin3.2 <| by
    --> ⊢ n 0 = n' 0 ∧ n 1 = n' 1 ∧ n 2 = n' 2
    have := T.dims; /-> this : sm_n0 (num n') = n' 0 ∧ sm_n1 (num n') = n' 1 ∧ sm_n2 (num n') = n' 2 -/ rwa [← T.box.2, S.box.2, S.dims.1, S.dims.2.1, S.dims.2.2] at this
  --> ⊢ n = n ∧ G = G'
  suffices k : ∀ {G G' x x'}, Shows n G r x w d → Shows n G' r x' w d → G ⊆ G' from ⟨rfl, (k S T).antisymm (k T S)⟩
  intro G G' _ _ S T ⟨s, i⟩ m
  --> S✝ : Shows n G✝ r x w d;  T✝ : Shows n G'✝ r x' w d;  S : Shows n G r x✝ w d
  --> T : Shows n G' r x'✝ w d;  s : Problem.Site;  i : Fin 3;  m : (s, i) ∈ G  ⊢ (s, i) ∈ G'
  obtain ⟨x, y, z, rfl⟩ := S.exists_pt (s := s) (ends_mem m).1
  --> S✝ : Shows n G✝ r x✝¹ w d;  x y z : ℕ;  m : (pt x y z, i) ∈ G  ⊢ (pt x y z, i) ∈ G'
  obtain ⟨a, b, c, -⟩ := S.pt_lt (ends_mem m).1
  --> a : x < n 0;  b : y < n 1;  c : z < n 2
  exact (T.coded x a y b z c i).2 ((S.coded x a y b z c i).1 m)

#pace Small.Shows.unique
theorem leaf_two : leaf r 2 w d = keyIn n (verts G) := by rw [leaf_low (if_neg two_ne_zero), if_neg S.box.1.ne', if_pos rfl, S.key]

#pace Small.Shows.leaf_two
variable (E : Eff.Ok) (hn : Eff.Fits n)
include E hn

theorem leaf_one : min 1 (wB G / x * sm_scale r (sm_re r) / 1.269) * 4294967296 ≤ leaf r 1 w d ∨ x ≤ 0 := by
  refine (lt_or_ge 0 x).imp_left fun p => ?_
  --> p : 0 < x  ⊢ min 1 (wB G / x * sm_scale r (sm_re r) / 1.269) * 4294967296 ≤ ↑(leaf r 1 w d)
  have a := Eff.le_ef_w E hn S.mem S.coded
  --> a : wB G ≤ Eff.app ef_w n (wordsAt n r w d)
  have b := Eff.ef_poly_eq E hn S.mem S.coded
  --> b : Eff.app ef_poly n (wordsAt n r w d) = 1
  have := scale_pos r (sm_re r)
  --> this : 0 < sm_scale r (sm_re r)
  rw [leaf_low (if_neg one_ne_zero), if_neg S.box.1.ne', if_neg (by decide)]
  --> ⊢ … ≤ ↑(weigh r 1 (sm_box (keyOf r w)) (randint d 0 (sm_images r)) w (lifts r w.H d))
  simp only [one_ne_zero, if_false, if_true, S.box, S.weight, eval_eq, b,
    (S.isPoly.wB_pos.trans_le a).not_ge, sm_score]
  --> ⊢ … ≤ ↑(sm_ceil 64 (max 1e-20 (min 1 (Eff.app ef_w n (wordsAt n r w d) / x * sm_scale r (sm_re r) / 1.269)) * 4294967296))
  have m {x y : ℝ} (h : x ≤ y) := mul_le_mul_of_nonneg_right h (Nat.ofNat_nonneg 4294967296)
  --> m : ∀ {x y : ℝ}, x ≤ y → x * OfNat.ofNat 4294967296 ≤ y * OfNat.ofNat 4294967296
  refine (m (le_max_of_le_right (min_le_min_left _ ?_))).trans (le_ceil _ ((m (max_le (by norm_num) (min_le_left ..))).trans (by norm_num)))
  --> ⊢ wB G / x * sm_scale r (sm_re r) / 1.269 ≤ Eff.app ef_w n (wordsAt n r w d) / x * sm_scale r (sm_re r) / 1.269
  exact div_le_div_of_nonneg_right (mul_le_mul_of_nonneg_right (div_le_div_of_nonneg_right a p.le) this.le) (by norm_num)

#pace Small.Shows.leaf_one
theorem leaf_zero (θ : 0 < fn_theta) (p : 0 < x) (u : ¬cov (verts G)) (q : 0 < Eff.rest n G) (e : sm_root (2 * num n) = r) :
    decay (leaf r 0 w d) + min 0.9995 (sm_mult (num n) * sm_rR r * (Eff.rest n G / x) / fn_theta) ≤ 1 := by
  have a : Eff.rest n G ≤ Eff.app (sm_eval 0) n _ := (Eff.le_ef_rest E hn S.mem S.coded).trans (eval_eq.trans (if_pos rfl)).ge
  --> a : Eff.rest n G ≤ Eff.app (sm_eval 0) n (wordsAt n r w d)
  have o : app20 (sm_open w.e r) w.H = keyOf r w := by
    have k := (keyOf.eq_1 r w).symm; have := Flm.fl_cov_le (keyOf r w)
    --> k : app20 (sm_key (sm_rb r) (sm_rc r)) w.H = keyOf r w;  this : fl_cov (keyOf r w) ≤ 1
    rw [S.cov_iff] at u
    --> u : ¬fl_cov (keyOf r w) = 1
    rw [app20] at k ⊢
    --> k : sm_key (sm_rb r) (sm_rc r) (w.H 0) (w.H 1) (w.H 2) (w.H 3) (w.H 4) (w.H 5) (w.H 6) (w.H 7) (w.H 8) (w.H 9) (w.H 10) (w.H 11) (w.H 12) (w.H 13) (w.H 14) (w.H 15) (w.H 16) (w.H 17) (w.H 18) (w.H 19) = keyOf r w
    --> ⊢ sm_open w.e r (w.H 0) (w.H 1) (w.H 2) (w.H 3) (w.H 4) (w.H 5) (w.H 6) (w.H 7) (w.H 8) (w.H 9) (w.H 10) (w.H 11) (w.H 12) (w.H 13) (w.H 14) (w.H 15) (w.H 16) (w.H 17) (w.H 18) (w.H 19) = keyOf r w
    simp only [sm_open, S.e_le, if_true, k, S.box, e, true_and]; /-> ⊢ (if fl_cov (keyOf r w) = 0 then keyOf r w else 0) = keyOf r w -/ exact if_pos (by omega)
  rw [leaf_low ((if_pos rfl).trans o), if_neg S.box.1.ne', if_neg (by decide)]
  --> ⊢ decay (weigh r 0 (sm_box (keyOf r w)) (randint d 0 (sm_images r)) w (lifts r w.H d)) + … ≤ 1
  simp only [if_false, S.box, S.weight, (q.trans_le a).not_ge]
  --> ⊢ decay (sm_score r 0 (num n) (Eff.app (sm_eval 0) n (wordsAt n r w d) / x)) + … ≤ 1
  grw [a]; /-> ⊢ … + min 0.9995 (↑(sm_mult (num n)) * ↑(sm_rR r) * (Eff.app (sm_eval 0) n (wordsAt n r w d) / x) / fn_theta) ≤ 1 -/ exact decay_score

#pace Small.Shows.leaf_zero
end Shows
end
end Small

end

section -- Small.Main


/-! What Small delivers: `over_total`, `vol_total_le`, and `exists_hit` for Heap. -/
namespace Small
open Finset Base Bethe Numerics Chance
open Flm (cov keyIn)
noncomputable section
attribute [local irreducible] fl_all sm_rR sm_rl sm_re sm_rootOK
variable {n : Fin 3 → ℕ} {G : Finset Bond} {j m r : ℕ} {w : Node} {d : Draw}

def smallBoxes : Finset (Fin 3 → ℕ) := {n ∈ boxes 16 | n 1 ≤ 8 ∧ n 0 ≤ sm_cmax (n 1)}
theorem mem_smallBoxes : n ∈ smallBoxes ↔ (1 ≤ n 2 ∧ n 2 ≤ n 1 ∧ n 1 ≤ n 0 ∧ n 0 ≤ 16) ∧ n 1 ≤ 8 ∧ n 0 ≤ sm_cmax (n 1) := by
  rw [smallBoxes, mem_filter, mem_boxes]
#pace Small.mem_smallBoxes
attribute [irreducible] smallBoxes
def boxOf (j : ℕ) (a : Fin 3) : ℕ := sm_dim j a

theorem box_of_mem (h : n ∈ smallBoxes) : Box n := by rw [mem_smallBoxes] at h; /-> h : (1 ≤ n 2 ∧ n 2 ≤ n 1 ∧ n 1 ≤ n 0 ∧ n 0 ≤ 16) ∧ n 1 ≤ 8 ∧ n 0 ≤ sm_cmax (n 1) -/ exact ⟨forall_fin3.2 (by omega), by omega⟩
#pace Small.box_of_mem
theorem mult_eq (h : n ∈ smallBoxes) : sm_mult (num n) = mult n := by simp [sm_mult, mult, (box_of_mem h).dims, mem_smallBoxes.1 h]

#pace Small.mult_eq
def dart (r : ℕ) (d : Draw) : Option Node := fin (sm_rb r) (sm_rb r * sm_rc r) (root r) (randint d 0 ((root r).val + 1)) d
theorem plain_eq (h : sm_root (2 * sm_boxes j + 1) = r) :
    sm_plain j m = fun d => one r m (sm_rb r * sm_rc r) (root r) (randint d 0 ((root r).val + 1)) d := by
  ext; /-> x✝ : Draw  ⊢ sm_plain j m x✝ = one r m (sm_rb r * sm_rc r) (root r) (randint x✝ 0 ((root r).val + 1)) x✝ -/ simp only [sm_plain, h, one, app20, root, Node.val]
#pace Small.plain_eq
theorem uses_plain (j m) : Uses .univ (sm_plain j m) := by
  rw [plain_eq rfl]; /-> ⊢ Uses Set.univ fun d => one (sm_root (2 * sm_boxes j + 1)) m (sm_rb (sm_root (2 * sm_boxes j + 1)) * sm_rc (sm_root (2 * sm_boxes j + 1))) (root (sm_root (2 * sm_boxes j + 1))) (randint d 0 ((root (sm_root (2 * sm_boxes j + 1))).val + 1)) d -/ exact (uses_rand _ (Set.mem_univ _)).bind _ fun _ => (uses_one ..).mono (Set.subset_univ _)
#pace Small.uses_plain
theorem uses_piece (j) : Uses .univ (sm_piece j) :=
  (uses_plain j 2).map fun k => if 0 < k ∧ sm_box k = sm_boxes j then 1152921504606846976 + k else 0
#pace Small.uses_piece
theorem uses_site (j x y z) : Uses .univ (sm_site j x y z) := uses_plain ..
#pace Small.uses_site
theorem uses_acc (j) : Uses .univ (sm_acc j) := (uses_plain j 1).map fun k : ℕ => (k / 4294967296 : ℝ)

#pace Small.uses_acc
theorem Hits.dart {x M} (h : Hits n G r x M) : let Hit d := (dart r d).elim False (M · (part d 0))
    Uses .univ Hit ∧ x / ((root r).val + 1) ≤ mean fun d => ind (Hit d) := by
  have u (y) := ((uses_fin (sm_rb r) (sm_rb r * sm_rc r) (root r) y).mono (T := slots (0 < ·) (· = 0)) slots_mono).bind
    (fun o d => o.elim False (M · (part d 0))) fun | none => .const _ | some w => (h.uses w).part rfl
  --> u : ∀ (y : ℕ), Uses (slots (fun x => 0 < x) fun x => x = 0) fun d => (fin (sm_rb r) (sm_rb r * sm_rc r) (root r) y d).elim False fun x => M x (part d 0)
  refine ⟨(uses_rand _ (Set.mem_univ _)).bind _ fun y => (u y).mono (Set.subset_univ _),
    le_of_le_of_eq ?_ (mean_bind_randint (Nat.add_one_pos _) _ (fun y => (u y).map ind) (lt_irrefl 0)).symm⟩
  --> ⊢ x / (↑(root r).val + 1) ≤ (∑ k ∈ range ((root r).val + 1), mean fun d => ind ((fin (sm_rb r) (sm_rb r * sm_rc r) (root r) k d).elim False fun x => M x (part d 0))) / ↑((root r).val + 1)
  grw [← mul_one x, h.le_sum 1 zero_le_one, Nat.cast_succ, rootSum, tot, ← add_zero (∑ _ ∈ _, _), ← ev_out le_rfl, ← sum_range_succ]
  --> ⊢ (∑ x ∈ range ((root r).val + 1), ev (sm_rb r) (fun w => mean fun d => ind (M w d) * 1) (sm_rb r * sm_rc r) (root r) x) / (↑(root r).val + 1) ≤ … / (↑(root r).val + 1)
  refine le_of_eq (congrArg (· / _) (sum_congr rfl fun y _ => (mean_fin _ fun w => (h.uses w).map (ind · * 1)).symm.trans (mean_congr fun d => ?_)))
  --> y : ℕ;  x✝ : y ∈ range ((root r).val + 1);  d : Draw
  --> ⊢ ((fin (sm_rb r) (sm_rb r * sm_rc r) (root r) y d).elim 0 fun x => ind (M x (part d 0)) * 1) = ind ((fin (sm_rb r) (sm_rb r * sm_rc r) (root r) y d).elim False fun x => M x (part d 0))
  cases fin _ _ _ y d <;> simp

#pace Small.Hits.dart
variable (F : Ok)
include F

theorem boxOf_spec (l : j < sm_n) : boxOf j ∈ smallBoxes ∧ num (boxOf j) = sm_boxes j := by
  have := (ite_ne_right_iff.1 (ite_one.1 (F.root.1 j l).1).1.ne').1
  --> this : sm_n2 (sm_boxes j) ≤ sm_n1 (sm_boxes j) ∧ sm_n1 (sm_boxes j) ≤ sm_n0 (sm_boxes j) ∧ sm_n1 (sm_boxes j) ≤ 8 ∧ sm_n0 (sm_boxes j) ≤ sm_cmax (sm_n1 (sm_boxes j))
  simp [mem_smallBoxes, boxOf, sm_dim, num, this]
  --> ⊢ (1 ≤ sm_n2 (sm_boxes j) ∧ sm_n0 (sm_boxes j) ≤ 16) ∧ sm_n0 (sm_boxes j) - 1 + 16 * (sm_n1 (sm_boxes j) - 1) + 256 * (sm_n2 (sm_boxes j) - 1) = sm_boxes j
  unfold sm_n0 sm_n1 sm_n2; clear * -; /-> ⊢ (1 ≤ sm_boxes j / 256 + 1 ∧ sm_boxes j % 16 + 1 ≤ 16) ∧ sm_boxes j % 16 + 1 - 1 + 16 * (sm_boxes j / 16 % 16 + 1 - 1) + 256 * (sm_boxes j / 256 + 1 - 1) = sm_boxes j -/ omega

#pace Small.boxOf_spec
theorem exists_number (h : n ∈ smallBoxes) : ∃ j < sm_n, boxOf j = n := by
  have b := box_of_mem h
  --> b : Box n
  obtain ⟨l, e⟩ := (F.root.2.1 _ b.num_spec.1).resolve_left (by rw [mult_eq h, mult]; /-> ⊢ ¬(if n 0 = n 2 then 1 else if n 0 = n 1 ∨ n 1 = n 2 then 3 else 6) = 0 -/ split_ifs <;> decide)
  --> l : sm_number (num n) < sm_n;  e : sm_boxes (sm_number (num n)) = num n
  exact ⟨_, l, funext (by simp [forall_fin3, boxOf, sm_dim, e, b.dims])⟩

#pace Small.exists_number
theorem box_ok (h : n ∈ smallBoxes) : sm_boxOK (num n) = 1 := by
  obtain ⟨j, l, rfl⟩ := exists_number F h
  --> j : ℕ;  l : j < sm_n;  h : boxOf j ∈ smallBoxes  ⊢ sm_boxOK (num (boxOf j)) = 1
  rw [(boxOf_spec F l).2, (F.root.1 j l).1]

#pace Small.box_ok
theorem fits_of_mem (h : n ∈ smallBoxes) : Eff.Fits n :=
  have ⟨a, b, c⟩ := (box_of_mem h).fits; ⟨a, b, c, by simpa only [(box_of_mem h).dims] using (ite_one.1 (box_ok F h)).2.1⟩

#pace Small.fits_of_mem
variable (E : Eff.Ok)
include E

theorem exists_score (θ : 0 < fn_theta) (h : n ∈ smallBoxes) (m : G ∈ polys n) (e : sm_root (2 * num n) = r) : ∃ g : Node → Draw → ℝ,
    (∀ w, Uses .univ (g w)) ∧ (∀ w d, 0 ≤ g w d) ∧ (∀ w d, g w d ≠ 0 → ∃ x, Shows n G r x w d ∧ decay (leaf r 0 w d) + g w d ≤ 1) ∧
    mult n * Eff.rest n G / fn_theta ≤ (sm_rR r : ℝ)⁻¹ * rootSum r fun w => mean (g w) := by
  have P : Poly n G := ⟨box_of_mem h, m⟩
  have hn := fits_of_mem F h
  --> hn : Eff.Fits n
  obtain ⟨p, le⟩ := Eff.rest_mem E hn m
  --> p : 0 ≤ Eff.rest n G;  le : Eff.rest n G ≤ wB G * ind ¬cov (verts G)
  obtain z | p := p.eq_or_lt'
  --> z : Eff.rest n G = 0
  · exact ⟨fun _ _ => 0, fun _ => .const 0, by simp, by simp, 
      by rw [z, mul_zero, zero_div]; /-> ⊢ 0 ≤ (↑(sm_rR r))⁻¹ * rootSum r fun w => mean ((fun x x_1 => 0) w) -/ exact mul_nonneg (inv_nonneg.2 (Nat.cast_nonneg _)) (tot_nonneg (by simp))⟩
  --> p : 0 < Eff.rest n G
  have u : ¬cov (verts G) := fun c => p.not_ge (by simpa [c] using le)
  obtain ⟨-, -, ok, -, R⟩ := ite_one.1 (box_ok F h)
  --> ok : sm_rootOK (num n) 0 (sm_root (2 * num n)) = 1
  --> R : fl_full (num n) = 1 ∨ 1.27 * ↑(sm_mult (num n)) * ↑(sm_rR (sm_root (2 * num n))) ≤ fn_theta * sm_scale (sm_root (2 * num n)) (sm_re (sm_root (2 * num n)))
  rw [e] at ok R
  --> ok : sm_rootOK (num n) 0 r = 1
  --> R : fl_full (num n) = 1 ∨ 1.27 * ↑(sm_mult (num n)) * ↑(sm_rR r) ≤ fn_theta * sm_scale r (sm_re r)
  replace R := R.resolve_left fun h => u (P.cov_of_all F (c := 0) (by simp) (by simpa [mkKey_eq, fl_full, mul_comm (num n)] using h))
  --> R : 1.27 * ↑(sm_mult (num n)) * ↑(sm_rR r) ≤ fn_theta * sm_scale r (sm_re r)
  obtain ⟨x, M, H⟩ := P.hits F (fun _ => u) ok
  --> x : ℝ;  M : Node → Draw → Prop;  H : Hits n G r x M
  have x0 := H.pos; have R0 := rR_pos r; have s0 := scale_pos r (sm_re r)
  --> x0 : 0 < x;  R0 : 0 < sm_rR r;  s0 : 0 < sm_scale r (sm_re r)
  have y0 : 0 ≤ sm_mult (num n) * sm_rR r * (Eff.rest n G / x) / fn_theta :=
    div_nonneg (mul_nonneg (mul_nonneg (Nat.cast_nonneg _) (Nat.cast_nonneg _)) (div_pos p x0).le) θ.le
  refine ⟨_, fun w => (H.uses w).map (ind · * _), fun _ _ => mul_nonneg (ind_nonneg _) y0, fun w d z => ?_, ?_⟩
  --> w : Node;  d : Draw
  --> z : ind (M w d) * (↑(sm_mult (num n)) * ↑(sm_rR r) * (Eff.rest n G / x) / fn_theta) ≠ 0
  --> ⊢ ∃ x_1, Shows n G r x_1 w d ∧ decay (leaf r 0 w d) + ind (M w d) * (↑(sm_mult (num n)) * ↑(sm_rR r) * (Eff.rest n G / x) / fn_theta) ≤ 1
  · have M : M w d := by_contra fun c => by simp [c] at z
    --> ⊢ ∃ x_1, Shows n G r x_1 w d ∧ decay (leaf r 0 w d) + ind (M✝ w d) * … ≤ 1
    refine ⟨x, H.shows M, .trans ?_ ((H.shows M).leaf_zero E hn θ x0 u p e)⟩
    --> ⊢ … ≤ decay (leaf r 0 w d) + min 0.9995 (↑(sm_mult (num n)) * ↑(sm_rR r) * (Eff.rest n G / x) / fn_theta)
    rw [ind_pos M, one_mul, min_eq_right]
    --> ⊢ ↑(sm_mult (num n)) * ↑(sm_rR r) * (Eff.rest n G / x) / fn_theta ≤ 0.9995
    rw [ind_pos u, mul_one] at le
    --> le : Eff.rest n G ≤ wB G
    have a : Eff.rest n G / x ≤ 1.269 / sm_scale r (sm_re r) := (div_le_iff₀ x0).2 (le.trans (H.le'.trans_eq (mul_div_right_comm ..)))
    refine (div_le_iff₀ θ).2 ((mul_le_mul_of_nonneg_left a (mul_nonneg (Nat.cast_nonneg _) (Nat.cast_nonneg _))).trans ?_)
    --> ⊢ ↑(sm_mult (num n)) * ↑(sm_rR r) * (1.269 / sm_scale r (sm_re r)) ≤ 0.9995 * fn_theta
    rw [← mul_div_assoc, div_le_iff₀ s0]; /-> ⊢ ↑(sm_mult (num n)) * ↑(sm_rR r) * 1.269 ≤ 0.9995 * fn_theta * sm_scale r (sm_re r) -/ linarith only [R, mul_pos θ s0]
  --> ⊢ ↑(mult n) * Eff.rest n G / fn_theta ≤ (↑(sm_rR r))⁻¹ * rootSum r fun w => mean fun d => ind (M w d) * (↑(sm_mult (num n)) * ↑(sm_rR r) * (Eff.rest n G / x) / fn_theta)
  · grw [← H.le_sum _ y0, mult_eq h]; apply le_of_eq; /-> ⊢ ↑(mult n) * Eff.rest n G / fn_theta = (↑(sm_rR r))⁻¹ * (x * (↑(mult n) * ↑(sm_rR r) * (Eff.rest n G / x) / fn_theta)) -/ field_simp

#pace Small.exists_score
theorem over_total (θ : 0 < fn_theta) :
    Base.Over (fun d => sm_total d / fn_theta) ((∑ n ∈ smallBoxes, mult n * ∑ G ∈ polys n, Eff.rest n G) / fn_theta) := by
  have this (r) : ∃ a : ℕ → ℝ, (∀ j, Base.Over (fun d => sm_job j r d / 4294967296) (a j)) ∧
      ∑ i ∈ smallBoxes.sigma polys with sm_root (2 * num i.1) = r, mult i.1 * Eff.rest i.1 i.2 / fn_theta ≤ ∑ j ∈ range (sm_cuts r + 1), a j := by
    set I := {i ∈ smallBoxes.sigma polys | sm_root (2 * num i.1) = r}
    --> ⊢ ∃ a, … ∧ ∑ i ∈ I, … ≤ ∑ j ∈ range (sm_cuts r + 1), a j
    choose! g u p s l using fun i (m : i ∈ I) => (mem_sigma.1 (mem_filter.1 m).1).elim (exists_score F E θ · · (mem_filter.1 m).2)
    --> g : (_ : Fin 3 → ℕ) × Finset Bond → Node → Draw → ℝ;  u : ∀ i ∈ I, ∀ (w : Node), Uses Set.univ (g i w)
    --> p : ∀ i ∈ I, ∀ (w : Node) (d : Draw), 0 ≤ g i w d
    --> s : ∀ i ∈ I, ∀ (w : Node) (d : Draw), g i w d ≠ 0 → ∃ x, Shows i.fst i.snd r x w d ∧ decay (leaf r 0 w d) + g i w d ≤ 1
    --> l : ∀ i ∈ I, ↑(mult i.fst) * Eff.rest i.fst i.snd / fn_theta ≤ (↑(sm_rR r))⁻¹ * rootSum r fun w => mean (g i w)
    have g0 (w d) := sum_nonneg fun i m => p i m w d
    --> g0 : ∀ (w : Node) (d : Draw), 0 ≤ ∑ i ∈ I, g i w d
    refine ⟨_, over_job (fun w => .sum fun i m => u i m w) g0 fun w d => ?_, ?_⟩
    --> w : Node;  d : Draw  ⊢ decay (leaf r 0 w d) + ∑ i ∈ I, g i w d ≤ 1
    · by_cases! z : ∀ i ∈ I, g i w d = 0
      --> z : ∀ i ∈ I, g i w d = 0
      · simpa [sum_eq_zero z] using decay_le _
      --> z : ∃ i ∈ I, g i w d ≠ 0
      obtain ⟨i, m, z⟩ := z
      --> i : (_ : Fin 3 → ℕ) × Finset Bond;  m : i ∈ I;  z : g i w d ≠ 0
      obtain ⟨_, S, h⟩ := s i m w d z
      --> w✝ : ℝ;  S : Shows i.fst i.snd r w✝ w d;  h : decay (leaf r 0 w d) + g i w d ≤ 1
      rwa [sum_eq_single_of_mem i m fun j m => Not.imp_symm fun z =>
        have e := (s j m w d z).choose_spec.1.unique S; Sigma.ext e.1 e.2.heq]
    --> ⊢ … ≤ ∑ j ∈ range (sm_cuts r + 1), (↑(sm_rR r))⁻¹ * ∑ u ∈ range (sm_val (sm_st (sm_rl r)) / (sm_cuts r + 1) + 1), ev (sm_rb r) (fun w => mean fun d => ∑ i ∈ I, g i w d) (sm_rb r * sm_rc r) { l := sm_rl r, e := 0, H := fun x => 0 } (j * (sm_val (sm_st (sm_rl r)) / (sm_cuts r + 1) + 1) + u)
    rw [← mul_sum, ← sum_blocks]
    --> ⊢ … ≤ (↑(sm_rR r))⁻¹ * ∑ i ∈ range ((sm_cuts r + 1) * …), ev (sm_rb r) … (sm_rb r * sm_rc r) … i
    grw [sum_le_sum l, ← mul_sum, ← sum_le_sum_of_subset_of_nonneg (range_mono (Nat.lt_mul_div_succ _ (Nat.add_one_pos _)).le)
      fun _ _ _ => ev_nonneg (fun w => mean_nonneg (g0 w)) _]
    --> ⊢ ((↑(sm_rR r))⁻¹ * ∑ i ∈ I, rootSum r fun w => mean (g i w)) ≤ (↑(sm_rR r))⁻¹ * ∑ i ∈ range (sm_val (sm_st (sm_rl r))), …
    simp only [mean_sum fun i m => u i m _, rootSum, ← tot_sum]; /-> ⊢ (↑(sm_rR r))⁻¹ * tot (sm_rb r) (fun w => ∑ i ∈ I, mean (g i w)) (sm_rb r * sm_rc r) (root r) ≤ (↑(sm_rR r))⁻¹ * ∑ x ∈ range (sm_val (sm_st (sm_rl r))), ev (sm_rb r) (fun w => ∑ i ∈ I, mean (g i w)) (sm_rb r * sm_rc r) … x -/ rfl
  choose a o l using this
  --> a : ℕ → ℕ → ℝ;  o : ∀ (r j : ℕ), Over (fun d => ↑(sm_job j r d) / 4294967296) (a r j)
  --> l : ∀ (r : ℕ), ∑ i ∈ smallBoxes.sigma polys with sm_root (2 * num i.fst) = r, ↑(mult i.fst) * Eff.rest i.fst i.snd / fn_theta ≤ ∑ j ∈ range (sm_cuts r + 1), a r j
  have h := Base.Over.sum fun r (_ : r ∈ range sm_nQ) => .sum fun j (_ : j ∈ range (sm_cuts r + 1)) => o r j
  --> h : Over (fun d => ∑ i ∈ range sm_nQ, ∑ i_1 ∈ range (sm_cuts i + 1), ↑(sm_job i_1 i (part (part d i) i_1)) / 4294967296) (∑ i ∈ range sm_nQ, ∑ i_1 ∈ range (sm_cuts i + 1), a i i_1)
  simp only [← sum_div] at h
  --> h : Over (fun d => (∑ i ∈ range sm_nQ, ∑ i_1 ∈ range (sm_cuts i + 1), …) / 4294967296) …
  simp +contextual only [sm_total, mul_div_cancel_right₀ _ θ.ne', Nat.cast_sum, ← mem_range, if_true]
  --> ⊢ Over (fun d => (∑ x ∈ range sm_nQ, ∑ x_1 ∈ range (sm_cuts x + 1), ↑(sm_job x_1 x (part (part d x) x_1))) / 4294967296) …
  refine h.mono h.uses fun d => sub_le_sub_left ?_ _
  --> d : Draw  ⊢ … / fn_theta ≤ ∑ i ∈ range sm_nQ, ∑ i_1 ∈ range (sm_cuts i + 1), a i i_1
  grw [← l, sum_fiberwise_of_maps_to, sum_sigma]
  --> ⊢ … ≤ ∑ a ∈ smallBoxes, ∑ s ∈ polys a, ↑(mult ⟨a, s⟩.fst) * Eff.rest ⟨a, s⟩.fst ⟨a, s⟩.snd / fn_theta
  · simp only [mul_sum, sum_div, le_rfl]
  --> ⊢ ∀ i ∈ smallBoxes.sigma polys, sm_root (2 * num i.fst) ∈ range sm_nQ
  · intro i m
    --> i : (_ : Fin 3 → ℕ) × Finset Bond;  m : i ∈ smallBoxes.sigma polys
    have := (ite_one.1 (box_ok F (mem_sigma.1 m).1)).2.2.1
    --> this : sm_rootOK (num i.fst) 0 (sm_root (2 * num i.fst)) = 1
    rw [sm_rootOK] at this; exact mem_range.2 (ite_one.1 this).1

#pace Small.over_total
theorem exists_hit (l : j < sm_n) : ∃ Hit : Finset Bond → Draw → Prop, ∀ G ∈ polys (boxOf j), Uses .univ (Hit G) ∧
    ∃ p ≤ mean fun d => ind (Hit G d), wB G * 1.001 ^ #(verts G) ≤ sm_mass j * p ∧ ∀ d, Hit G d →
      (∀ H ∈ polys (boxOf j), Hit H d → H = G) ∧ sm_piece j d = keyIn (boxOf j) (verts G) + 2 ^ 60 ∧
      wB G / (sm_mass j * p) ≤ sm_acc j d ∧ ∀ x ∈ verts G, sm_site j (x 0).toNat (x 1).toNat (x 2).toNat d = 1 := by
  obtain ⟨h, e⟩ := boxOf_spec F l
  --> h : boxOf j ∈ smallBoxes;  e : num (boxOf j) = sm_boxes j
  have ok := (ite_one.1 (box_ok F h)).2.2.2.1
  --> ok : sm_rootOK (num (boxOf j)) 1 (sm_root (2 * num (boxOf j) + 1)) = 1
  generalize hr : sm_root _ = r at ok
  --> r : ℕ;  hr : sm_root (2 * num (boxOf j) + 1) = r;  ok : sm_rootOK (num (boxOf j)) 1 r = 1
  rw [e] at hr
  --> hr : sm_root (2 * sm_boxes j + 1) = r
  choose! x M H using fun G m => Poly.hits (G := G) ⟨box_of_mem h, m⟩ F (absurd · one_ne_zero) ok
  --> x : Finset Bond → ℝ;  M : Finset Bond → Node → Draw → Prop
  --> H : ∀ G ∈ polys (boxOf j), Hits (boxOf j) G r (x G) (M G)
  have k {G d} (m : G ∈ polys (boxOf j)) (h : (dart r d).elim False (M G · (part d 0))) : ∃ w, dart r d = some w ∧ Shows (boxOf j) G r (x G) w (part d 0) := by
    generalize dart r d = o at h
    --> o : Option Node;  h : o.elim False fun x => M G x (part d 0)
    --> ⊢ ∃ w, o = some w ∧ Shows (boxOf j) G r (x G) w (part d 0)
    cases o; /-> h : none.elim False fun x => M G x (part d 0)  ⊢ ∃ w, none = some w ∧ Shows (boxOf j) G r (x G) w (part d 0) -/ exacts [h.elim, ⟨_, rfl, (H G m).shows h⟩]
  refine ⟨fun G d => (dart r d).elim False (M G · (part d 0)), fun G m => ⟨(H G m).dart.1, _, (H G m).dart.2, ?_⟩⟩
  --> G : Finset Bond;  m : G ∈ polys (boxOf j)
  --> ⊢ wB G * 1.001 ^ #(verts G) ≤ sm_mass j * (x G / (↑(root r).val + 1)) ∧ ∀ (d : Draw), (fun G d => (dart r d).elim False fun x => M G x (part d 0)) G d → (∀ H ∈ polys (boxOf j), (fun G d => (dart r d).elim False fun x => M G x (part d 0)) H d → H = G) ∧ … ∧ wB G / (sm_mass j * (x G / (↑(root r).val + 1))) ≤ sm_acc j d ∧ …
  have x0 := (H G m).pos; have s0 := scale_pos r (sm_re r)
  --> x0 : 0 < x G;  s0 : 0 < sm_scale r (sm_re r)
  rw [show sm_mass j * _ = 1.269 * x G / sm_scale r (sm_re r) by simp only [sm_mass, hr, sm_rmass, root, Node.val, Nat.cast_succ]; /-> ⊢ 1.269 * (↑(sm_val (sm_st (sm_rl r))) + 1) / sm_scale r (sm_re r) * (x G / (↑(sm_val (sm_st (sm_rl r))) + 1)) = 1.269 * x G / sm_scale r (sm_re r) -/ field_simp]
  --> ⊢ wB G * 1.001 ^ #(verts G) ≤ 1.269 * x G / sm_scale r (sm_re r) ∧ ∀ (d : Draw), … → … ∧ … ∧ wB G / (1.269 * x G / sm_scale r (sm_re r)) ≤ sm_acc j d ∧ …
  refine ⟨(H G m).le, fun d o => ?_⟩
  --> d : Draw;  o : (fun G d => (dart r d).elim False fun x => M G x (part d 0)) G d
  obtain ⟨w, hw, S⟩ := k m o
  --> w : Node;  hw : dart r d = some w;  S : Shows (boxOf j) G r (x G) w (part d 0)
  have p (m) : sm_plain j m d = leaf r m w (part d 0) := by rw [plain_eq hr]; /-> ⊢ (fun d => one r m (sm_rb r * sm_rc r) (root r) (randint d 0 ((root r).val + 1)) d) d = leaf r m w (part d 0) -/ exact one_eq hw
  refine ⟨fun _ m o => ?_, ?_, ?_, fun s m => ?_⟩
  --> m : x✝ ∈ polys (boxOf j);  o : (fun G d => (dart r d).elim False fun x => M G x (part d 0)) x✝ d
  --> ⊢ x✝ = G
  · obtain ⟨v, hv, T⟩ := k m o
    --> v : Node;  hv : dart r d = some v;  T : Shows (boxOf j) x✝ r (x x✝) v (part d 0)
    exact (T.unique (Option.some_inj.1 (hw.symm.trans hv) ▸ S)).2
  --> ⊢ sm_piece j d = keyIn (boxOf j) (verts G) + 2 ^ 60
  · simp only [sm_piece, p, S.leaf_two]
    --> ⊢ (if 0 < keyIn (boxOf j) (verts G) ∧ sm_box (keyIn (boxOf j) (verts G)) = sm_boxes j then 1152921504606846976 + keyIn (boxOf j) (verts G) else 0) = keyIn (boxOf j) (verts G) + 2 ^ 60
    rw [keyIn, if_pos ⟨S.key_pos, (S.key_div (Flm.cutOf_lt _ _)).trans e⟩]; /-> ⊢ 1152921504606846976 + Flm.mkKey (boxOf j) (Flm.cutOf (boxOf j) (verts G)) = Flm.mkKey (boxOf j) (Flm.cutOf (boxOf j) (verts G)) + 2 ^ 60 -/ ring
  --> ⊢ wB G / (1.269 * x G / sm_scale r (sm_re r)) ≤ sm_acc j d
  · rw [sm_acc, p, le_div_iff₀ (by norm_num)]
    --> ⊢ wB G / (1.269 * x G / sm_scale r (sm_re r)) * 4294967296 ≤ ↑(leaf r 1 w (part d 0))
    refine .trans ?_ ((S.leaf_one E (fits_of_mem F h)).resolve_right x0.not_ge)
    --> ⊢ … ≤ min 1 (wB G / x G * sm_scale r (sm_re r) / 1.269) * 4294967296
    refine mul_le_mul_of_nonneg_right (le_min (div_le_one_of_le₀ (H G m).le' ((wB_nonneg G).trans (H G m).le')) (le_of_eq ?_)) (Nat.ofNat_nonneg _)
    --> ⊢ wB G / (1.269 * x G / sm_scale r (sm_re r)) = wB G / x G * sm_scale r (sm_re r) / 1.269
    rw [div_div_eq_mul_div]; /-> ⊢ wB G * sm_scale r (sm_re r) / (1.269 * x G) = wB G / x G * sm_scale r (sm_re r) / 1.269 -/ ring
  --> s : Problem.Site;  m : s ∈ verts G  ⊢ sm_site j (s 0).toNat (s 1).toNat (s 2).toNat d = 1
  · obtain ⟨x, y, z, rfl⟩ := S.exists_pt m
    --> H : ∀ G ∈ polys (boxOf j), Hits (boxOf j) G r (x✝ G) (M G)
    --> k : ∀ {G : Finset Bond} {d : Draw}, G ∈ polys (boxOf j) → … → ∃ w, dart r d = some w ∧ Shows (boxOf j) G r (x✝ G) w (part d 0)
    --> x0 : 0 < x✝ G;  S : Shows (boxOf j) G r (x✝ G) w (part d 0);  x y z : ℕ;  m : Eff.pt x y z ∈ verts G
    --> ⊢ sm_site j (Eff.pt x y z 0).toNat (Eff.pt x y z 1).toNat (Eff.pt x y z 2).toNat d = 1
    exact (p _).trans (S.site x y z m)

#pace Small.exists_hit
theorem le_mass (l : j < sm_n) : ∑ G ∈ polys (boxOf j), wB G * 1.001 ^ #(verts G) ≤ sm_mass j := by
  obtain ⟨Hit, h⟩ := exists_hit F E l
  --> Hit : Finset Bond → Draw → Prop
  --> h : ∀ G ∈ polys (boxOf j), Uses Set.univ (Hit G) ∧ ∃ p ≤ mean fun d => ind (Hit G d), wB G * 1.001 ^ #(verts G) ≤ sm_mass j * p ∧ ∀ (d : Draw), Hit G d → (∀ H ∈ polys (boxOf j), Hit H d → H = G) ∧ sm_piece j d = keyIn (boxOf j) (verts G) + 2 ^ 60 ∧ wB G / (sm_mass j * p) ≤ sm_acc j d ∧ ∀ x ∈ verts G, sm_site j (x 0).toNat (x 1).toNat (x 2).toNat d = 1
  choose! u p a b c using h
  --> u : ∀ G ∈ polys (boxOf j), Uses Set.univ (Hit G);  p : Finset Bond → ℝ
  --> a : ∀ G ∈ polys (boxOf j), p G ≤ mean fun d => ind (Hit G d)
  --> b : ∀ G ∈ polys (boxOf j), wB G * 1.001 ^ #(verts G) ≤ sm_mass j * p G
  --> c : ∀ G ∈ polys (boxOf j), ∀ (d : Draw), Hit G d → (∀ H ∈ polys (boxOf j), Hit H d → H = G) ∧ sm_piece j d = keyIn (boxOf j) (verts G) + 2 ^ 60 ∧ wB G / (sm_mass j * p G) ≤ sm_acc j d ∧ ∀ x ∈ verts G, sm_site j (x 0).toNat (x 1).toNat (x 2).toNat d = 1
  have m0 : 0 ≤ sm_mass j := div_nonneg (by positivity) (scale_pos ..).le
  replace u (G m) := (u G m).map ind
  --> u : ∀ G ∈ polys (boxOf j), Uses Set.univ fun d => ind (Hit G d)
  grw [sum_le_sum b, ← mul_sum, sum_le_sum a, ← mean_sum u, mean_mono (.sum u) (T := ∅) (.const 1) fun d => ?_, mean_const, mul_one]
  --> d : Draw  ⊢ ∑ i ∈ polys (boxOf j), ind (Hit i d) ≤ 1
  exact ind_exists_unique (fun G m H n o q => (c H n d q).1 G m o) ▸ ind_le_one _

#pace Small.le_mass
theorem vol_total_le : ∑ n ∈ smallBoxes, (∏ i, n i : ℝ) * total {n} (1.001 ^ #·) ≤ 0.0001 := by
  refine .trans ?_ F.root.2.2.1
  --> ⊢ … ≤ ∑ j ∈ range sm_n, ↑(sm_dim j 0 * sm_dim j 1 * sm_dim j 2 * sm_mult (sm_boxes j)) * sm_mass j
  rw [← sum_nbij (s := range sm_n) boxOf (fun j l => (boxOf_spec F (mem_range.1 l)).1) ?_ (fun n h => by simpa using exists_number F h) fun _ _ => rfl]
  --> ⊢ (∑ x ∈ range sm_n, (∏ i, ↑(boxOf x i)) * total {boxOf x} fun x => 1.001 ^ #x) ≤ …
  · refine sum_le_sum fun j l => ?_
    --> j : ℕ;  l : j ∈ range sm_n  ⊢ ((∏ i, ↑(boxOf j i)) * total {boxOf j} fun x => 1.001 ^ #x) ≤ …
    rw [mem_range] at l
    --> l : j < sm_n
    obtain ⟨h, e⟩ := boxOf_spec F l
    --> h : boxOf j ∈ smallBoxes;  e : num (boxOf j) = sm_boxes j
    grw [total, sum_singleton, le_mass F E l, ← mult_eq h, e]
    --> ⊢ (∏ i, ↑(boxOf j i)) * (↑(sm_mult (sm_boxes j)) * sm_mass j) ≤ …
    simp [Fin.prod_univ_three, boxOf, mul_assoc]
  --> ⊢ Set.InjOn boxOf ↑(range sm_n)
  · intro i a j b e
    --> i : ℕ;  a : i ∈ ↑(range sm_n);  j : ℕ;  b : j ∈ ↑(range sm_n);  e : boxOf i = boxOf j  ⊢ i = j
    simp only [coe_range, Set.mem_Iio] at a b
    --> a : i < sm_n;  b : j < sm_n
    rw [← (F.root.1 i a).2, ← (boxOf_spec F a).2, e, (boxOf_spec F b).2, (F.root.1 j b).2]

#pace Small.vol_total_le
end
end Small

end

section -- Heap.Spec




/-! What Heap needs to know about the sampler of single pieces. -/
namespace Heap
open Finset Base Bethe Numerics

end Heap

end

section -- Small.Pieces



theorem Small.pieces (F : Ok) (E : Eff.Ok) : Heap.Pieces :=
  ⟨uses_piece, uses_site, uses_acc, fun _ l => (box_of_mem (boxOf_spec F l).1).le16, fun _ => exists_hit F E⟩

#pace Small.pieces
end

section -- Heap.Keys




/-! Turning and gluing sets and their keys. -/
namespace Heap
open Finset Base Bethe Problem Numerics
open scoped Pointwise
noncomputable section
variable {a b f j k o s : ℕ} {A B : Finset Site} {e n u v y : Fin 3 → ℕ} {x : Site} {σ : Equiv.Perm (Fin 3)}

theorem sum_le_of_onto {α β : Type*} {s : Finset α} {t : Finset β} {f : α → ℝ} {g : β → ℝ} (m : β → α)
    (h0 : ∀ b, 0 ≤ g b) (h : ∀ a ∈ s, ∃ b ∈ t, m b = a ∧ f a ≤ g b) : ∑ a ∈ s, f a ≤ ∑ b ∈ t, g b := by
  classical
  refine le_trans (sum_le_sum fun a ha => ?_)
    (sum_fiberwise_le_sum_of_sum_fiber_nonneg (g := m) fun _ _ => sum_nonneg fun _ _ => h0 _)
  --> a : α;  ha : a ∈ s  ⊢ f a ≤ ∑ x ∈ t with m x = a, g x
  obtain ⟨b, hb, e, l⟩ := h a ha
  --> b : β;  hb : b ∈ t;  e : m b = a;  l : f a ≤ g b
  exact l.trans (single_le_sum (fun b _ => h0 b) (by simp [hb, e]))

#pace Heap.sum_le_of_onto
theorem up_inj : up u = up v ↔ u = v := by simp [up, funext_iff]

#pace Heap.up_inj
theorem Tidy.hi (h : Tidy A) (i) : hi A i = span A i := by simp [cast_span h.ne, h.lo]
#pace Heap.Tidy.hi
theorem Tidy.le (h : Tidy A) (m : up y ∈ A) (i) : y i ≤ span A i := Nat.cast_le.1 ((le_hi m i).trans_eq (h.hi i))
#pace Heap.Tidy.le
theorem Tidy.nat (h : Tidy A) (m : x ∈ A) : ∃ y, up y = x :=
  ⟨_, funext fun i => Int.toNat_of_nonneg ((congrFun h.lo i).ge.trans (lo_le m i))⟩

#pace Heap.Tidy.nat
theorem Tidy.mem_shift (h : Tidy A) (m : up y ∈ up u +ᵥ A) : ∃ z, up z ∈ A ∧ u + z = y := by
  obtain ⟨x, m, e⟩ := mem_vadd_finset.1 m
  --> x : Site;  m : x ∈ A;  e : up u +ᵥ x = up y
  obtain ⟨z, rfl⟩ := h.nat m
  --> z : Fin 3 → ℕ;  m : up z ∈ A;  e : up u +ᵥ up z = up y
  exact ⟨z, m, up_inj.1 e⟩

#pace Heap.Tidy.mem_shift
theorem mem_turn (m : up y ∈ turn σ A) : ∃ z, up z ∈ A ∧ z ∘ σ = y := by
  obtain ⟨x, m, e⟩ := mem_image.1 m
  --> x : Site;  m : x ∈ A;  e : (symIso σ 1) x = up y
  refine ⟨y ∘ σ.symm, ?_, by ext; /-> x✝ : Fin 3  ⊢ ((y ∘ ⇑(Equiv.symm σ)) ∘ ⇑σ) x✝ = y x✝ -/ simp⟩
  --> ⊢ up (y ∘ ⇑(Equiv.symm σ)) ∈ A
  convert m; ext i; /-> i : Fin 3  ⊢ up (y ∘ ⇑(Equiv.symm σ)) i = x i -/ simpa [up] using congrFun e.symm (σ.symm i)

#pace Heap.mem_turn
theorem Tidy.iso (h : Tidy A) (m : lat ≃g lat) (s : A.image m ⊆ B) : ∀ x ∈ A.image m, 2 ≤ #(lat.neighborFinset x ∩ B) :=
  forall_mem_image.2 fun x hx => (h.leafless x hx).trans (card_le_card_of_injOn m
    (fun y => by simp +contextual [m.map_adj_iff, image_subset_iff.1 s]) m.injective.injOn)

#pace Heap.Tidy.iso
theorem Tidy.turn (h : Tidy A) : Tidy (turn σ A) := ⟨h.ne.image _, by rw [lo_turn, h.lo]; rfl, h.iso _ Subset.rfl⟩
#pace Heap.Tidy.turn
theorem span_turn : span (turn σ A) = span A ∘ σ := by ext; /-> x✝ : Fin 3  ⊢ span (turn σ A) x✝ = (span A ∘ ⇑σ) x✝ -/ simp [span, lo_turn, hi_turn]

#pace Heap.span_turn
theorem tidy_verts {G} (h : G ∈ polys n) : Tidy (verts G) :=
  let ⟨p, _, l⟩ := mem_polys'.1 h
  ⟨p.verts_nonempty, l, fun _ m => (p.deg_mem m).1.trans (deg_le_card Subset.rfl)⟩

#pace Heap.tidy_verts
theorem polys_thin (h : n 1 = 1 ∧ n 2 = 1) : polys n = ∅ := eq_empty_of_forall_notMem fun G m => by
  --> ⊢ False
  have t := tidy_verts m
  --> t : Tidy (verts G)
  have b {x} (a : x ∈ verts G) := forall_fin3.1 (mem_brick.1 (subset_bonds.1 (mem_polys.1 m).1 a))
  --> b : ∀ {x : Site}, x ∈ verts G → (0 ≤ x 0 ∧ x 0 < ↑(n 0)) ∧ (0 ≤ x 1 ∧ x 1 < ↑(n 1)) ∧ 0 ≤ x 2 ∧ x 2 < ↑(n 2)
  obtain ⟨x, a, e⟩ := exists_lo t.ne 0
  --> x : Site;  a : x ∈ verts G;  e : lo (verts G) 0 = x 0
  refine absurd (t.leafless x a) (not_lt.2 (card_le_one.2 ?_))
  --> ⊢ ∀ a ∈ lat.neighborFinset x ∩ verts G, ∀ b ∈ lat.neighborFinset x ∩ verts G, a = b
  simp only [mem_inter, lat.mem_neighborFinset, lat_adj, site_eq, t.lo, Pi.zero_apply] at e ⊢
  --> e : 0 = x 0
  --> ⊢ ∀ (a : Site), (x 0 - a 0).natAbs + (x 1 - a 1).natAbs + (x 2 - a 2).natAbs = 1 ∧ a ∈ verts G → ∀ (b : Site), (x 0 - b 0).natAbs + (x 1 - b 1).natAbs + (x 2 - b 2).natAbs = 1 ∧ b ∈ verts G → a 0 = b 0 ∧ a 1 = b 1 ∧ a 2 = b 2
  have k {y} (p : lat.Adj x y ∧ y ∈ verts G) : y 0 = 1 ∧ y 1 = 0 ∧ y 2 = 0 := by
    have := b a; have := b p.2; have := lat_adj.1 p.1; /-> this✝¹ : (0 ≤ x 0 ∧ x 0 < ↑(n 0)) ∧ (0 ≤ x 1 ∧ x 1 < ↑(n 1)) ∧ 0 ≤ x 2 ∧ x 2 < ↑(n 2);  this✝ : (0 ≤ y 0 ∧ y 0 < ↑(n 0)) ∧ (0 ≤ y 1 ∧ y 1 < ↑(n 1)) ∧ 0 ≤ y 2 ∧ y 2 < ↑(n 2);  this : (x 0 - y 0).natAbs + (x 1 - y 1).natAbs + (x 2 - y 2).natAbs = 1 -/ omega
  exact fun y p z q => by simp only [k p, k q, and_self]

#pace Heap.polys_thin
theorem Tidy.union (p : Tidy A) (q : Tidy B) (h : ∀ i, u i = 0 ∨ v i = 0) : Tidy ((up u +ᵥ A) ∪ (up v +ᵥ B))
    ∧ ∀ i, span ((up u +ᵥ A) ∪ (up v +ᵥ B)) i = max (u i + span A i) (v i + span B i) := by
  have k {A B : Finset Site} (a : A.Nonempty) (b : B.Nonempty) (i) :
      Base.lo (A ∪ B) i = min (Base.lo A i) (Base.lo B i) ∧ Base.hi (A ∪ B) i = max (Base.hi A i) (Base.hi B i) := by
    simp only [Base.lo, Base.hi, a, b, a.inl, dite_true, inf'_union, sup'_union, and_self]
  replace k := k (p.ne.vadd_finset (a := up u)) (q.ne.vadd_finset (a := up v))
  --> k : ∀ (i : Fin 3), Base.lo ((up u +ᵥ A) ∪ (up v +ᵥ B)) i = min (Base.lo (up u +ᵥ A) i) (Base.lo (up v +ᵥ B) i) ∧ Base.hi ((up u +ᵥ A) ∪ (up v +ᵥ B)) i = max (Base.hi (up u +ᵥ A) i) (Base.hi (up v +ᵥ B) i)
  have t : Tidy ((up u +ᵥ A) ∪ (up v +ᵥ B)) := ⟨p.ne.vadd_finset.inl,
    funext fun i => by obtain h | h := h i <;>
      simp only [k, lo_shift p.ne, lo_shift q.ne, p.lo, q.lo, add_zero, up, h, ← Nat.cast_min, Nat.zero_min, Nat.min_zero] <;> rfl,
    forall_mem_union.2 ⟨p.iso (shiftIso _) subset_union_left, q.iso (shiftIso _) subset_union_right⟩⟩
  exact ⟨t, fun i => Nat.cast_injective ((t.hi i).symm.trans (by
    --> i : Fin 3  ⊢ Base.hi ((up u +ᵥ A) ∪ (up v +ᵥ B)) i = ↑(max (u i + span A i) (v i + span B i))
    simp only [k, hi_shift p.ne, hi_shift q.ne, Pi.add_apply, p.hi, q.hi, up, Nat.cast_max, Nat.cast_add]))⟩

#pace Heap.Tidy.union
theorem dg_lt : dg k f < 16 := Nat.mod_lt _ (by simp)
#pace Heap.dg_lt
theorem dg_cons : dg (hp_cons a k) 0 = min a 15 ∧ ∀ f, dg (hp_cons a k) (f + 1) = dg k f := by
  have : min a 15 < 16 := by simp
  simp [dg, hp_cons, pow_succ', ← Nat.div_div_eq_div_mul, Nat.add_mul_div_left, Nat.div_eq_of_lt this]
#pace Heap.dg_cons
theorem dg_four {p q r s u v w x : ℕ} : (∀ f, dg (hp_four a p q r s b u v w x k) (f + 4) = dg k f) ∧ ∀ c d : Fin 2,
    dg (hp_four a p q r s b u v w x k) (c + 2 * d)
      = min (min (dg a (c + 2 * d) + ![p, q] c + ![r, s] d) (dg b (c + 2 * d) + ![u, v] c + ![w, x] d)) 15 := by
  simp only [hp_four, Fin.forall_fin_two, Fin.val_zero, Fin.val_one, Nat.reduceMul, Nat.reduceAdd, dg_cons]
  simp only [dg, Nat.reducePow, Nat.div_one]
  exact ⟨fun _ => trivial, ⟨rfl, rfl⟩, rfl, rfl⟩
#pace Heap.dg_four
theorem sp_eq (i : Fin 3) : hp_sp k i = dg k (12 + i) := by fin_cases i <;> rfl
#pace Heap.sp_eq
theorem ok_iff : hp_ok k = 1 ↔ ∀ i : Fin 3, hp_sp k i < 15 := by simp [hp_ok, forall_fin3]
#pace Heap.ok_iff
theorem dg_turn (l : f < 16) : dg (hp_turn j k) f = dg k (hp_src (16 * j + f)) := by
  rw [eqn% hp_turn]; split_ifs with h
  --> h : k = 0  ⊢ dg 0 f = dg k (hp_src (16 * j + f))
  · simp [h, dg]
  --> h : ¬k = 0
  --> ⊢ dg (∑ f ∈ range 16, k / hp_p16 (hp_src (16 * j + f)) % 16 * hp_p16 f) f = dg k (hp_src (16 * j + f))
  exact Flm.digit_sum (w := fun f => dg k (hp_src (16 * j + f))) (fun _ _ => dg_lt) l

#pace Heap.dg_turn
theorem Fit.ne (h : Fit k A) : k ≠ 0 := fun e => by simpa [e, dg] using h.live

#pace Heap.Fit.ne
theorem cuts_iff : Cuts k ![y, span A - y] ↔ ∀ f < 12, dg k f ≤ Flm.cutAt (dims A) f (up y) := by
  have (i : Fin 3) (a b : Fin 2) :
      ![y, span A - y] a (i + 1) + ![y, span A - y] b (i + 2) = Flm.cutAt (dims A) (4 * i + a + 2 * b) (up y) := by
    fin_cases i <;> fin_cases a <;> fin_cases b <;> rfl
  simp only [Cuts, this]
  --> ⊢ (∀ (i : Fin 3) (a b : Fin 2), dg k (4 * ↑i + ↑a + 2 * ↑b) ≤ Flm.cutAt (dims A) (4 * ↑i + ↑a + 2 * ↑b) (up y)) ↔ …
  refine ⟨fun h f l => ?_, fun h i a b => h _ (by omega)⟩
  --> h : ∀ (i : Fin 3) (a b : Fin 2), dg k (4 * ↑i + ↑a + 2 * ↑b) ≤ Flm.cutAt (dims A) (4 * ↑i + ↑a + 2 * ↑b) (up y)
  --> f : ℕ;  l : f < 12
  obtain ⟨i, a, b, rfl⟩ := (by decide : ∀ f < 12, ∃ (i : Fin 3) (a b : Fin 2), 4 * i.1 + a + 2 * b = f) f l
  --> i : Fin 3;  a b : Fin 2;  l : 4 * ↑i + ↑a + 2 * ↑b < 12
  --> ⊢ dg k (4 * ↑i + ↑a + 2 * ↑b) ≤ Flm.cutAt (dims A) (4 * ↑i + ↑a + 2 * ↑b) (up y)
  exact h i a b

#pace Heap.cuts_iff
theorem fit_keyIn (h : ∀ i, dims A i ≤ 16) : Fit (Flm.keyIn (dims A) A + 2 ^ 60) A := by
  have l : Flm.keyIn (dims A) A < _ := Flm.mkKey_lt h (Flm.cutOf_lt _ A)
  --> l : Flm.keyIn (dims A) A < 2 ^ 60
  have e {f} (l : f < 15) : dg (Flm.keyIn (dims A) A + 2 ^ 60) f = Flm.keyDigit (dims A) (Flm.cutOf (dims A) A) f := by
    refine Eq.trans ?_ (Flm.digit_sum (Flm.keyDigit_lt h (Flm.cutOf_lt (dims A) A)) l)
    --> ⊢ … = (∑ d ∈ range 15, Flm.keyDigit (dims A) (Flm.cutOf (dims A) A) d * 16 ^ d) / 16 ^ f % 16
    rw [dg, ← Nat.mod_mul_right_div_self, Nat.add_modEq_left_iff.2 (show 16 ^ f * 16 ∣ 2 ^ 60 from pow_dvd_pow 16 l),
      Nat.mod_mul_right_div_self]; /-> ⊢ Flm.keyIn (dims A) A / 16 ^ f % 16 = … -/ rfl
  refine ⟨by unfold dg; omega, fun _ i => ?_, fun _ y m => cuts_iff.2 fun f l => ?_⟩
  --> x✝ : hp_ok (Flm.keyIn (dims A) A + 2 ^ 60) = 1;  i : Fin 3
  --> ⊢ hp_sp (Flm.keyIn (dims A) A + 2 ^ 60) ↑i = span A i
  · rw [sp_eq, e (by omega)]; /-> ⊢ Flm.keyDigit (dims A) (Flm.cutOf (dims A) A) (12 + ↑i) = span A i -/ fin_cases i <;> rfl
  --> x✝ : hp_ok (Flm.keyIn (dims A) A + 2 ^ 60) = 1;  y : Fin 3 → ℕ;  m : up y ∈ A;  f : ℕ;  l : f < 12
  --> ⊢ dg (Flm.keyIn (dims A) A + 2 ^ 60) f ≤ Flm.cutAt (dims A) f (up y)
  · rw [e (by omega), Flm.keyDigit, if_pos l]; /-> ⊢ Flm.cutOf (dims A) A f ≤ Flm.cutAt (dims A) f (up y) -/ exact Flm.cutOf_le.2 (.inr ⟨_, m, le_rfl⟩)

#pace Heap.fit_keyIn
theorem fit_box : Fit (hp_cons (span A 0) (hp_cons (span A 1) (hp_cons (span A 2) 1)) * 16 ^ 12) A := by
  have (k : ℕ) : k * 16 = hp_cons 0 k := by simp [hp_cons, mul_comm]
  simp only [pow_succ, pow_zero, ← mul_assoc, mul_one]
  --> ⊢ Fit (… * 16 * 16 * 16 * 16 * 16 * 16 * 16 * 16 * 16 * 16 * 16 * 16) A
  simp only [this]
  --> ⊢ Fit (hp_cons 0 (hp_cons 0 (hp_cons 0 (hp_cons 0 (hp_cons 0 (hp_cons 0 (hp_cons 0 (hp_cons 0 (hp_cons 0 (hp_cons 0 (hp_cons 0 (hp_cons 0 (hp_cons (span A 0) …))))))))))))) A
  refine ⟨by simp only [dg_cons]; rfl, fun h i => ?_, fun _ y _ i a b => ?_⟩; swap
  --> x✝¹ : hp_ok (hp_cons 0 (hp_cons 0 (hp_cons 0 (hp_cons 0 (hp_cons 0 (hp_cons 0 (hp_cons 0 (hp_cons 0 (hp_cons 0 (hp_cons 0 (hp_cons 0 (hp_cons 0 (hp_cons (span A 0) (hp_cons (span A 1) (hp_cons (span A 2) 1))))))))))))))) = 1
  --> y : Fin 3 → ℕ;  x✝ : up y ∈ A;  i : Fin 3;  a b : Fin 2
  --> ⊢ dg … (4 * ↑i + ↑a + 2 * ↑b) ≤ ![y, span A - y] a (i + 1) + ![y, span A - y] b (i + 2)
  · have l : 4 * i.1 + a + 2 * b < 12 := by clear * -; decide +revert
    interval_cases 4 * i.1 + a + 2 * b <;> simp only [dg_cons, Nat.zero_min, Nat.zero_le]
  --> h : hp_ok (hp_cons 0 (hp_cons 0 (hp_cons 0 (hp_cons 0 (hp_cons 0 (hp_cons 0 (hp_cons 0 (hp_cons 0 (hp_cons 0 (hp_cons 0 (hp_cons 0 (hp_cons 0 (hp_cons (span A 0) (hp_cons (span A 1) (hp_cons (span A 2) 1))))))))))))))) = 1
  --> i : Fin 3  ⊢ hp_sp … ↑i = span A i
  have := ok_iff.1 h i
  --> this : hp_sp (hp_cons 0 (hp_cons 0 (hp_cons 0 (hp_cons 0 (hp_cons 0 (hp_cons 0 (hp_cons 0 (hp_cons 0 (hp_cons 0 (hp_cons 0 (hp_cons 0 (hp_cons 0 (hp_cons (span A 0) (hp_cons (span A 1) (hp_cons (span A 2) 1))))))))))))))) ↑i < 15
  rw [sp_eq] at this ⊢
  --> this : dg … (12 + ↑i) < 15  ⊢ dg … (12 + ↑i) = span A i
  fin_cases i <;> simp only [dg_cons] at this ⊢ <;> exact min_eq_left ((min_lt_iff.1 this).resolve_right (lt_irrefl _)).le

#pace Heap.fit_box
theorem Fit.cov (h : Fit k A) (F : Flm.Cov.facts) (K : Flm.Kids.facts) (t : Tidy A) (s : hp_safe k = 1) : Flm.cov A := by
  obtain ⟨o, c⟩ : hp_ok k = 1 ∧ fl_cov (k % 16 ^ 15) = 1 := by simpa [hp_safe, h.ne] using s
  have l (i) : dims A i ≤ 16 := by rw [dims, ← h.sp o, sp_eq]; /-> ⊢ dg k (12 + ↑i) + 1 ≤ 16 -/ exact dg_lt
  refine (Flm.allCov_of_cov F K ?_).of_mkKey (c := dg k) ⟨t.ne, t.leafless⟩ ((subset_brick_dims t.ne).2 t.lo) (fun _ => rfl) l
    fun f l => Flm.le_cutOf.2 ⟨Nat.le_of_lt_succ dg_lt, fun x m => ?_⟩
  swap
  --> f : ℕ;  l : f < 12;  x : Site;  m : x ∈ A  ⊢ dg k f ≤ Flm.cutAt (dims A) f x
  · obtain ⟨y, rfl⟩ := t.nat m
    --> y : Fin 3 → ℕ;  m : up y ∈ A  ⊢ dg k f ≤ Flm.cutAt (dims A) f (up y)
    exact cuts_iff.1 (h.cuts o y m) f l
  --> ⊢ fl_cov (Flm.mkKey (dims A) (dg k)) = 1
  rwa [← Nat.mod_eq_of_lt (a := Flm.mkKey _ (dg k)) (b := 16 ^ 15) (Flm.mkKey_lt l fun _ _ => dg_lt),
    Flm.digits_ext (l := k) fun d m => ?_]
  --> d : ℕ;  m : d < 15  ⊢ Flm.mkKey (dims A) (dg k) / 16 ^ d % 16 = k / 16 ^ d % 16
  rw [Flm.mkKey, Flm.digit_sum (Flm.keyDigit_lt l fun _ _ => dg_lt) m, Flm.keyDigit, dims, ← h.sp o]
  --> ⊢ (if d < 12 then dg k d else hp_sp k ↑(if d = 12 then 0 else if d = 13 then 1 else 2) + 1 - 1) = k / 16 ^ d % 16
  interval_cases d <;> rfl

#pace Heap.Fit.cov
theorem sp_turn (l : j < 6) (i : Fin 3) : hp_sp (hp_turn j k) i = hp_sp k (perm6 j i) := by
  rw [sp_eq, sp_eq, dg_turn (by omega)]
  --> ⊢ dg k (hp_src (16 * j + (12 + ↑i))) = dg k (12 + ↑((perm6 j) i))
  congr 1; revert j i; /-> ⊢ ∀ {j : ℕ}, j < 6 → ∀ (i : Fin 3), hp_src (16 * j + (12 + ↑i)) = 12 + ↑((perm6 j) i) -/ decide

#pace Heap.sp_turn
theorem Fit.turn (h : Fit k A) (l : j < 6) : Fit (hp_turn j k) (turn (perm6 j) A) := by
  have o (o : hp_ok (hp_turn j k) = 1) : hp_ok k = 1 :=
    ok_iff.2 ((perm6 j).surjective.forall.2 fun i => sp_turn l i ▸ ok_iff.1 o i)
  refine ⟨?_, fun a i => by rw [sp_turn l, h.sp (o a), span_turn]; rfl, fun c y m i a b => ?_⟩
  --> ⊢ dg (hp_turn j k) 15 = 1
  · simpa [dg_turn, hp_src] using h.live
  --> c : hp_ok (hp_turn j k) = 1;  y : Fin 3 → ℕ;  m : up y ∈ Bethe.turn (perm6 j) A;  i : Fin 3
  --> a b : Fin 2
  --> ⊢ dg (hp_turn j k) (4 * ↑i + ↑a + 2 * ↑b) ≤ ![y, span (Bethe.turn (perm6 j) A) - y] a (i + 1) + ![y, span (Bethe.turn (perm6 j) A) - y] b (i + 2)
  obtain ⟨z, hz, rfl⟩ := mem_turn m
  --> z : Fin 3 → ℕ;  hz : up z ∈ A;  m : up (z ∘ ⇑(perm6 j)) ∈ Bethe.turn (perm6 j) A
  --> ⊢ … ≤ ![z ∘ ⇑(perm6 j), span (Bethe.turn (perm6 j) A) - z ∘ ⇑(perm6 j)] a (i + 1) + ![z ∘ ⇑(perm6 j), span (Bethe.turn (perm6 j) A) - z ∘ ⇑(perm6 j)] b (i + 2)
  have e (a i) : ![z ∘ perm6 j, span A ∘ perm6 j - z ∘ perm6 j] a i = ![z, span A - z] a (perm6 j i) := by
    fin_cases a <;> rfl
  have : ∀ j < 6, ∀ (i : Fin 3) (a b : Fin 2), letI s := hp_src (16 * j + (4 * i + a + 2 * b)); letI p := perm6 j
      s = 4 * p i + a + 2 * b ∧ p (i + 1) = p i + 1 ∧ p (i + 2) = p i + 2 ∨
      s = 4 * p i + b + 2 * a ∧ p (i + 1) = p i + 2 ∧ p (i + 2) = p i + 1 := by decide +kernel
  rw [dg_turn (by omega), span_turn, e, e]
  --> ⊢ dg k (hp_src (16 * j + (4 * ↑i + ↑a + 2 * ↑b))) ≤ ![z, span A - z] a ((perm6 j) (i + 1)) + ![z, span A - z] b ((perm6 j) (i + 2))
  obtain e | e := this j l i a b <;> simp only [e] <;> grw [h.cuts (o c) z hz _]
  --> e : hp_src (16 * j + (4 * ↑i + ↑a + 2 * ↑b)) = 4 * ↑((perm6 j) i) + ↑b + 2 * ↑a ∧ (perm6 j) (i + 1) = (perm6 j) i + 2 ∧ (perm6 j) (i + 2) = (perm6 j) i + 1
  --> ⊢ ![z, span A - z] b ((perm6 j) i + 1) + ![z, span A - z] a ((perm6 j) i + 2) ≤ ![z, span A - z] a ((perm6 j) i + 2) + ![z, span A - z] b ((perm6 j) i + 1)
  rw [add_comm]

#pace Heap.Fit.turn
theorem Cuts.add {D P Q : Fin 2 → Fin 3 → ℕ} (h : Cuts j D) (e : ∀ a i, P a i + D a i ≤ Q a i)
    (l : ∀ (i : Fin 3) (a b : Fin 2), dg k (4 * i + a + 2 * b) ≤ dg j (4 * i + a + 2 * b) + P a (i + 1) + P b (i + 2)) :
    Cuts k Q := fun i a b => by grw [l, h i, ← e, ← e]; /-> ⊢ D a (i + 1) + D b (i + 2) + P a (i + 1) + P b (i + 2) ≤ P a (i + 1) + D a (i + 1) + (P b (i + 2) + D b (i + 2)) -/ omega

#pace Heap.Cuts.add
theorem Fit.merge (p : Fit a A) (q : Fit b B) (s : Tidy A) (t : Tidy B) (oa : hp_ok a = 1) (ob : hp_ok b = 1)
    (h : ∀ i, u i = 0 ∨ v i = 0) :
    Fit (hp_merge a (u 0) (u 1) (u 2) b (v 0) (v 1) (v 2)) ((up u +ᵥ A) ∪ (up v +ᵥ B)) := by
  generalize hk : hp_merge _ _ _ _ _ _ _ _ = k
  --> k : ℕ;  hk : hp_merge a (u 0) (u 1) (u 2) b (v 0) (v 1) (v 2) = k
  --> ⊢ Fit k ((up u +ᵥ A) ∪ (up v +ᵥ B))
  have sp := (s.union t h).2
  --> sp : ∀ (i : Fin 3), span ((up u +ᵥ A) ∪ (up v +ᵥ B)) i = max (u i + span A i) (v i + span B i)
  have e (i : Fin 3) (c d : Fin 2) : dg k (4 * i + c + 2 * d) =
      letI f (a b) (u v : Fin 3 → ℕ) := letI P := ![u, fun i => v i + hp_sp b i - (u i + hp_sp a i)]
        dg a (4 * i + c + 2 * d) + P c (i + 1) + P d (i + 2)
      min (min (f a b u v) (f b a v u)) 15 := by
    have (a : ℕ) : dg a (4 * i + c + 2 * d) = dg (a / 16 ^ (4 * i.1)) (c + 2 * d) := by
      simp only [dg, Nat.div_div_eq_div_mul, ← pow_add, add_assoc]
    have e (p q : Fin 3 → ℕ) (c i) : ![p, q] c i = ![p i, q i] c := by fin_cases c <;> rfl
    simp only [this a, this b, e]
    rw [← hk, hp_merge, add_assoc, add_comm (4 * _)]
    fin_cases i <;> simp only [↓dg_four, Nat.reduceMul, add_zero, Nat.reducePow, Nat.div_one, Fin.reduceFinMk,
      Fin.reduceAdd, Fin.val_zero, Fin.val_one, Fin.val_two]
  have g {u y s m X : ℕ} (l : y ≤ s) (e : max (u + s) X ≤ m) : X - (u + s) + (s - y) ≤ m - (u + y) := by
    rw [max_le_iff] at e; /-> e : u + s ≤ m ∧ X ≤ m -/ omega
  refine ⟨by rw [← hk, hp_merge]; simp only [↓dg_four, dg_cons]; rfl, fun o i => ?_, fun _ y m => ?_⟩
  --> o : hp_ok k = 1;  i : Fin 3  ⊢ hp_sp k ↑i = span ((up u +ᵥ A) ∪ (up v +ᵥ B)) i
  · have : hp_sp k i = min (max (u i + hp_sp a i) (v i + hp_sp b i)) 15 := by
      rw [sp_eq, ← hk, hp_merge, add_comm 12]; simp only [↓dg_four]; /-> ⊢ dg (hp_cons (max (u 0 + hp_sp a 0) (v 0 + hp_sp b 0)) (hp_cons (max (u 1 + hp_sp a 1) (v 1 + hp_sp b 1)) (hp_cons (max (u 2 + hp_sp a 2) (v 2 + hp_sp b 2)) 1))) ↑i = … -/ fin_cases i <;> simp only [dg_cons] <;> rfl
    rw [sp, ← p.sp oa, ← q.sp ob, this, min_eq_left ((min_lt_iff.1 (this ▸ ok_iff.1 o i)).resolve_right (by simp)).le]
  --> x✝ : hp_ok k = 1;  y : Fin 3 → ℕ;  m : up y ∈ (up u +ᵥ A) ∪ (up v +ᵥ B)
  --> ⊢ Cuts k ![y, span ((up u +ᵥ A) ∪ (up v +ᵥ B)) - y]
  obtain m | m := mem_union.1 m
  --> m : up y ∈ up u +ᵥ A
  · obtain ⟨z, hz, rfl⟩ := s.mem_shift m
    --> z : Fin 3 → ℕ;  hz : up z ∈ A;  m✝ : up (u + z) ∈ (up u +ᵥ A) ∪ (up v +ᵥ B)
    --> m : up (u + z) ∈ up u +ᵥ A  ⊢ Cuts k ![u + z, span ((up u +ᵥ A) ∪ (up v +ᵥ B)) - (u + z)]
    refine (p.cuts oa z hz).add ?_ fun i c d => (e i c d).trans_le (inf_le_left.trans inf_le_left)
    --> ⊢ ∀ (a_1 : Fin 2) (i : Fin 3), ![u, fun i => v i + hp_sp b ↑i - (u i + hp_sp a ↑i)] a_1 i + ![z, span A - z] a_1 i ≤ … a_1 i
    simp only [p.sp oa, q.sp ob]
    --> ⊢ ∀ (a : Fin 2) (i : Fin 3), ![u, fun i => v i + span B i - (u i + span A i)] a i + ![z, span A - z] a i ≤ … a i
    exact Fin.forall_fin_two.2 ⟨fun _ => le_rfl, fun i => g (s.le hz i) (sp i).ge⟩
  --> m : up y ∈ up v +ᵥ B
  · obtain ⟨z, hz, rfl⟩ := t.mem_shift m
    --> z : Fin 3 → ℕ;  hz : up z ∈ B;  m✝ : up (v + z) ∈ (up u +ᵥ A) ∪ (up v +ᵥ B)
    --> m : up (v + z) ∈ up v +ᵥ B  ⊢ Cuts k ![v + z, span ((up u +ᵥ A) ∪ (up v +ᵥ B)) - (v + z)]
    refine (q.cuts ob z hz).add ?_ fun i c d => (e i c d).trans_le (inf_le_left.trans inf_le_right)
    --> ⊢ ∀ (a_1 : Fin 2) (i : Fin 3), ![v, fun i => u i + hp_sp a ↑i - (v i + hp_sp b ↑i)] a_1 i + ![z, span B - z] a_1 i ≤ … a_1 i
    simp only [p.sp oa, q.sp ob]
    --> ⊢ ∀ (a : Fin 2) (i : Fin 3), ![v, fun i => u i + span A i - (v i + span B i)] a i + ![z, span B - z] a i ≤ … a i
    exact Fin.forall_fin_two.2 ⟨fun _ => le_rfl, fun i => g (t.le hz i) ((sp i).trans (max_comm _ _)).ge⟩

#pace Heap.Fit.merge
def off (a b : Fin 3 → ℕ) (o : ℕ) : Fin 3 → ℕ :=
  ![o % (a 0 + b 0 + 1), o / (a 0 + b 0 + 1) % (a 1 + b 1 + 1), o / (a 0 + b 0 + 1) / (a 1 + b 1 + 1)]
def cup (A B : Finset Site) : Finset Site := if Disjoint A B then ∅ else A ∪ B
def stick (A B : Finset Site) (o : ℕ) : Finset Site :=
  cup (up (span B - off (span A) (span B) o) +ᵥ A) (up (off (span A) (span B) o - span B) +ᵥ B)

theorem cup_ne (h : (cup A B).Nonempty) : cup A B = A ∪ B ∧ ∃ x ∈ A, x ∈ B := by
  have n : ¬Disjoint A B := fun d => by simp [cup, d] at h
  exact ⟨if_neg n, not_disjoint_iff.1 n⟩

#pace Heap.cup_ne
theorem stick_ne (h : (stick A B o).Nonempty) : A.Nonempty ∧ B.Nonempty :=
  let ⟨x, a, b⟩ := (cup_ne h).2
  ⟨vadd_finset_nonempty.1 ⟨x, a⟩, vadd_finset_nonempty.1 ⟨x, b⟩⟩

#pace Heap.stick_ne
theorem sub_zero_or (u v : Fin 3 → ℕ) (i) : (u - v) i = 0 ∨ (v - u) i = 0 :=
  (le_total _ _).imp Nat.sub_eq_zero_of_le Nat.sub_eq_zero_of_le

#pace Heap.sub_zero_or
theorem Tidy.stick (s : Tidy A) (t : Tidy B) (h : (stick A B o).Nonempty) : Tidy (stick A B o) ∧
    #(stick A B o) ≤ #A + #B ∧ ∀ i, off (span A) (span B) o i ≤ span A i + span B i
      ∧ span (stick A B o) i ≤ span A i + span B i := by
  obtain ⟨e, x, a, b⟩ := cup_ne h
  --> e : cup (up (span B - off (span A) (span B) o) +ᵥ A) (up (off (span A) (span B) o - span B) +ᵥ B) = (up (span B - off (span A) (span B) o) +ᵥ A) ∪ (up (off (span A) (span B) o - span B) +ᵥ B)
  --> x : Site;  a : x ∈ up (span B - off (span A) (span B) o) +ᵥ A
  --> b : x ∈ up (off (span A) (span B) o - span B) +ᵥ B
  rw [Heap.stick, e]
  --> ⊢ Tidy ((up (span B - off (span A) (span B) o) +ᵥ A) ∪ (up (off (span A) (span B) o - span B) +ᵥ B)) ∧ #((up (span B - off (span A) (span B) o) +ᵥ A) ∪ (up (off (span A) (span B) o - span B) +ᵥ B)) ≤ #A + #B ∧ ∀ (i : Fin 3), … ∧ span ((up (span B - off (span A) (span B) o) +ᵥ A) ∪ (up (off (span A) (span B) o - span B) +ᵥ B)) i ≤ span A i + span B i
  generalize off _ _ _ = e at a b ⊢
  --> e : Fin 3 → ℕ;  a : x ∈ up (span B - e) +ᵥ A;  b : x ∈ up (e - span B) +ᵥ B
  --> ⊢ Tidy ((up (span B - e) +ᵥ A) ∪ (up (e - span B) +ᵥ B)) ∧ #((up (span B - e) +ᵥ A) ∪ (up (e - span B) +ᵥ B)) ≤ #A + #B ∧ ∀ (i : Fin 3), e i ≤ span A i + span B i ∧ span ((up (span B - e) +ᵥ A) ∪ (up (e - span B) +ᵥ B)) i ≤ span A i + span B i
  obtain ⟨u, sp⟩ := s.union t (sub_zero_or (span B) e)
  --> u : Tidy ((up (span B - e) +ᵥ A) ∪ (up (e - span B) +ᵥ B))
  --> sp : ∀ (i : Fin 3), span ((up (span B - e) +ᵥ A) ∪ (up (e - span B) +ᵥ B)) i = max ((span B - e) i + span A i) ((e - span B) i + span B i)
  refine ⟨u, (card_union_le _ _).trans (by simp), fun i => ?_⟩
  --> i : Fin 3
  obtain ⟨x, rfl⟩ := u.nat (mem_union_left _ a)
  --> x : Fin 3 → ℕ;  a : up x ∈ up (span B - e) +ᵥ A;  b : up x ∈ up (e - span B) +ᵥ B
  obtain ⟨y, hy, rfl⟩ := s.mem_shift a
  --> y : Fin 3 → ℕ;  hy : up y ∈ A;  a : up (span B - e + y) ∈ up (span B - e) +ᵥ A
  --> b : up (span B - e + y) ∈ up (e - span B) +ᵥ B
  obtain ⟨z, b, e⟩ := t.mem_shift b
  --> u : Tidy ((up (span B - e✝) +ᵥ A) ∪ (up (e✝ - span B) +ᵥ B))
  --> sp : ∀ (i : Fin 3), span ((up (span B - e✝) +ᵥ A) ∪ (up (e✝ - span B) +ᵥ B)) i = max ((span B - e✝) i + span A i) ((e✝ - span B) i + span B i)
  --> a : up (span B - e✝ + y) ∈ up (span B - e✝) +ᵥ A;  b✝ : up (span B - e✝ + y) ∈ up (e✝ - span B) +ᵥ B
  --> z : Fin 3 → ℕ;  b : up z ∈ B;  e : e✝ - span B + z = span B - e✝ + y
  --> ⊢ e✝ i ≤ span A i + span B i ∧ span ((up (span B - e✝) +ᵥ A) ∪ (up (e✝ - span B) +ᵥ B)) i ≤ span A i + span B i
  have := s.le hy i; have := t.le b i; have := congrFun e i
  --> this✝¹ : y i ≤ span A i;  this✝ : z i ≤ span B i;  this : (e✝ - span B + z) i = (span B - e✝ + y) i
  simp only [sp, max_le_iff, Pi.add_apply, Pi.sub_apply] at this ⊢; /-> this : e✝ i - span B i + z i = span B i - e✝ i + y i  ⊢ e✝ i ≤ span A i + span B i ∧ span B i - e✝ i + span A i ≤ span A i + span B i ∧ e✝ i - span B i + span B i ≤ span A i + span B i -/ omega

#pace Heap.Tidy.stick
theorem Fit.sp₃ (h : Fit k A) (o : hp_ok k = 1) : hp_sp k 0 = span A 0 ∧ hp_sp k 1 = span A 1 ∧ hp_sp k 2 = span A 2 :=
  forall_fin3.1 (h.sp o)

#pace Heap.Fit.sp₃
theorem Fit.e₃ (p : Fit a A) (q : Fit b B) (oa : hp_ok a = 1) (ob : hp_ok b = 1) (o) :
    letI e := off (span A) (span B) o; hp_e a b o 0 = e 0 ∧ hp_e a b o 1 = e 1 ∧ hp_e a b o 2 = e 2 := by
  simp [hp_e, hp_w, off, p.sp₃ oa, q.sp₃ ob]

#pace Heap.Fit.e₃
theorem Fit.ok_join (p : Fit a A) (h : hp_ok (hp_join a b o) = 1) : hp_ok a = 1 ∧ hp_ok b = 1 := by
  by_cases c : hp_ok a = 1 <;> by_cases d : hp_ok b = 1 <;> simp [hp_join, p.ne, c, d] at h ⊢

#pace Heap.Fit.ok_join
theorem Fit.join (p : Fit a A) (q : Fit b B) (s : Tidy A) (t : Tidy B) (h : (stick A B o).Nonempty) :
    Fit (hp_join a b o) (stick A B o) := by
  simp only [hp_join, p.ne, false_or, ite_not]
  --> ⊢ Fit (if hp_ok a = 1 then if hp_ok b = 1 then if hp_w a b 2 ≤ hp_e a b o 2 then 0 else hp_merge a (hp_sp b 0 - hp_e a b o 0) (hp_sp b 1 - hp_e a b o 1) (hp_sp b 2 - hp_e a b o 2) b (hp_e a b o 0 - hp_sp b 0) (hp_e a b o 1 - hp_sp b 1) (hp_e a b o 2 - hp_sp b 2) else b else a) (stick A B o)
  split_ifs with oa ob l
  --> oa : hp_ok a = 1;  ob : hp_ok b = 1;  l : hp_w a b 2 ≤ hp_e a b o 2  ⊢ Fit 0 (stick A B o)
  · simp only [p.e₃ q oa ob, hp_w, p.sp₃ oa, q.sp₃ ob] at l
    --> l : span A 2 + span B 2 + 1 ≤ off (span A) (span B) o 2
    exact absurd ((s.stick t h).2.2 2).1 (not_le.2 l)
  --> oa : hp_ok a = 1;  ob : hp_ok b = 1;  l : ¬hp_w a b 2 ≤ hp_e a b o 2
  --> ⊢ Fit (hp_merge a (hp_sp b 0 - hp_e a b o 0) (hp_sp b 1 - hp_e a b o 1) (hp_sp b 2 - hp_e a b o 2) b (hp_e a b o 0 - hp_sp b 0) (hp_e a b o 1 - hp_sp b 1) (hp_e a b o 2 - hp_sp b 2)) (stick A B o)
  · simp only [p.e₃ q oa ob, q.sp₃ ob, stick, (cup_ne h).1]
    --> ⊢ Fit (hp_merge a (span B 0 - off (span A) (span B) o 0) (span B 1 - off (span A) (span B) o 1) (span B 2 - off (span A) (span B) o 2) b (off (span A) (span B) o 0 - span B 0) (off (span A) (span B) o 1 - span B 1) (off (span A) (span B) o 2 - span B 2)) ((up (span B - off (span A) (span B) o) +ᵥ A) ∪ (up (off (span A) (span B) o - span B) +ᵥ B))
    simpa only [Pi.sub_apply] using p.merge q s t oa ob (sub_zero_or (span B) (off (span A) (span B) o))
  --> oa : hp_ok a = 1;  ob : ¬hp_ok b = 1  ⊢ Fit b (stick A B o)
  · exact ⟨q.live, (absurd · ob), (absurd · ob)⟩
  --> oa : ¬hp_ok a = 1  ⊢ Fit a (stick A B o)
  · exact ⟨p.live, (absurd · oa), (absurd · oa)⟩

#pace Heap.Fit.join
theorem le_offs {a b c : ℕ} (h : a + b + c ≤ s + 3) : a * b * c ≤ hp_offs s := by
  grw [hp_offs, Nat.le_div_iff_mul_le (by simp), ← h]
  --> ⊢ a * b * c * 27 ≤ (a + b + c) * (a + b + c) * (a + b + c)
  have k (a b c : ℕ) : (0 : ℤ) ≤ (a + b + 7 * c) * (a - b) ^ 2 := by positivity
  linarith [k a b c, k b c a, k c a b]

#pace Heap.le_offs
theorem exists_off (h : ∀ i, e i < u i + v i + 1) (l : ∑ i, u i + ∑ i, v i ≤ s) : ∃ o < hp_offs s, off u v o = e := by
  have k {a b p q : ℕ} (h : a < p) (l : b < q) : a + p * b < q * p := by nlinarith
  refine ⟨_, (k (h 0) (k (h 1) (h 2))).trans_le (le_offs (by simp only [Fin.sum_univ_three] at l; omega)), ?_⟩
  --> ⊢ off u v (e 0 + (u 0 + v 0 + 1) * (e 1 + (u 1 + v 1 + 1) * e 2)) = e
  simp [off, funext_iff, forall_fin3, Nat.add_mul_div_left, Nat.div_eq_of_lt (h _), Nat.mod_eq_of_lt (h _)]

#pace Heap.exists_off
theorem Tidy.sum_le (p : Tidy A) (q : Tidy B) (l : ∑ i, span A i + ∑ i, span B i ≤ s) {F : Finset Site → ℝ}
    (h0 : ∀ U, 0 ≤ F U) (h : Invar F) :
    ∑ t ∈ A - B, F (A ∪ (t +ᵥ B)) ≤ ∑ o ∈ range (hp_offs s), ind (Heap.stick A B o).Nonempty * F (Heap.stick A B o) := by
  refine sum_le_of_onto (fun o => up (off (span A) (span B) o) - up (span B))
    (fun _ => mul_nonneg (ind_nonneg _) (h0 _)) fun t m => ?_
  --> t : Site;  m : t ∈ A - B
  --> ⊢ ∃ b ∈ range (hp_offs s), up (off (span A) (span B) b) - up (span B) = t ∧ F (A ∪ (t +ᵥ B)) ≤ ind (Heap.stick A B b).Nonempty * F (Heap.stick A B b)
  obtain ⟨o, l, e⟩ : ∃ o < hp_offs s, up (off (span A) (span B) o) - up (span B) = t := by
    obtain ⟨x, a, y, b, rfl⟩ := mem_sub.1 m
    --> x : Site;  a : x ∈ A;  y : Site;  b : y ∈ B;  m : x - y ∈ A - B
    --> ⊢ ∃ o < hp_offs s, up (off (span A) (span B) o) - up (span B) = x - y
    obtain ⟨x, rfl⟩ := p.nat a
    --> x : Fin 3 → ℕ;  a : up x ∈ A;  m : up x - y ∈ A - B
    --> ⊢ ∃ o < hp_offs s, up (off (span A) (span B) o) - up (span B) = up x - y
    obtain ⟨y, rfl⟩ := q.nat b
    --> y : Fin 3 → ℕ;  b : up y ∈ B;  m : up x - up y ∈ A - B
    --> ⊢ ∃ o < hp_offs s, up (off (span A) (span B) o) - up (span B) = up x - up y
    refine (exists_off (e := fun i => x i + (span B i - y i)) (fun i => by have := p.le a i; omega) l).imp fun o e => ⟨e.1, ?_⟩
    --> o : ℕ;  e : o < hp_offs s ∧ off (span A) (span B) o = fun i => x i + (span B i - y i)
    ext i; simp [e.2, up, q.le b i]; /-> i : Fin 3  ⊢ ↑(x i) + (↑(span B i) - ↑(y i)) - ↑(span B i) = ↑(x i) - ↑(y i) -/ ring
  refine ⟨o, mem_range.2 l, e, ?_⟩
  --> ⊢ F (A ∪ (t +ᵥ B)) ≤ ind (Heap.stick A B o).Nonempty * F (Heap.stick A B o)
  have k (u v : Fin 3 → ℕ) : up (u - v) = up (v - u) + (up u - up v) := by ext; simp [up]; /-> x✝ : Fin 3  ⊢ ↑(u x✝ - v x✝) = ↑(v x✝ - u x✝) + (↑(u x✝) - ↑(v x✝)) -/ omega
  rw [Heap.stick, k _ (span B), e, add_vadd, cup,
    if_neg fun d => meets_iff.2 m (Disjoint.of_image_finset d.symm), ← vadd_finset_union, h.shift]
  --> ⊢ F (A ∪ (t +ᵥ B)) ≤ ind (up (span B - off (span A) (span B) o) +ᵥ A ∪ (t +ᵥ B)).Nonempty * F (A ∪ (t +ᵥ B))
  simp [p.ne]

#pace Heap.Tidy.sum_le
end
end Heap

end

section -- Heap.Lists



/-! The random set made by a list of boxes, and what the program knows about it. -/
namespace Heap
open Finset Base Bethe Problem Numerics Chance
open scoped Pointwise
noncomputable section
attribute [local irreducible] hp_n hp_dim hp_mass hp_piece hp_site hp_acc hp_T hp_u hp_tick hp_join hp_turn
variable {i j k l r : ℕ} {A : Finset Site} {d : Draw} {x : ℝ}

theorem uses_ite {α : Type*} {S} {P : Draw → Prop} [DecidablePred P] {f g : Draw → α} (p : Uses S P) (a : Uses S f)
    (b : Uses S g) : Uses S fun d => if P d then f d else g d := by
  classical convert p.bind (fun p d => if p then f d else g d) fun p => a.map₂ b _
#pace Heap.uses_ite
theorem uses_all {α : Type*} {S} {f : Draw → α} (h : Uses S f) : Uses .univ f := h.mono le_top
#pace Heap.uses_all
theorem uses_part {α : Type*} {S} {f : Draw → α} (h : Uses S f) (i) : Uses {.inr i} fun d => f (part d i) := h.part rfl
#pace Heap.uses_part
theorem uses_mul {S} {f g : Draw → ℝ} (a : Uses S f) (b : Uses S g) : Uses S fun d => f d * g d := a.map₂ b _

#pace Heap.uses_mul
theorem clip_nonneg : 0 ≤ hp_clip x := le_max_left _ _
#pace Heap.clip_nonneg
theorem clip_le : hp_clip x ≤ 1 := max_le zero_le_one (min_le_left _ _)
#pace Heap.clip_le
theorem clip_mul {y : ℝ} (a : 0 ≤ x) (b : x ≤ y) : hp_clip (x / y) * y = x := by
  rw [hp_clip, min_eq_right (div_le_one_of_le₀ b (a.trans b)), max_eq_right (div_nonneg a (a.trans b)),
    div_mul_cancel_of_imp fun e => by linarith]

#pace Heap.clip_mul
theorem cap_nonneg : 0 ≤ cap x A := le_min clip_nonneg (by positivity)

#pace Heap.cap_nonneg
theorem Setup.exists_drawn (P : Setup) (i : ℕ) : ∃ S, Drawn i S := by
  classical
  obtain l | l := em' (i < hp_n)
  --> l : ¬i < hp_n
  · exact ⟨fun _ => ∅, .const _, by simp, (absurd · l)⟩
  --> l : i < hp_n
  obtain ⟨Hit, h⟩ := P.hit i l
  --> Hit : Finset Bond → Draw → Prop
  --> h : ∀ G ∈ polys (box i), Uses Set.univ (Hit G) ∧ ∃ p ≤ mean fun d => ind (Hit G d), wB G * 1.001 ^ #(verts G) ≤ hp_mass i * p ∧ ∀ (d : Draw), Hit G d → (∀ H ∈ polys (box i), Hit H d → H = G) ∧ hp_piece i d = Flm.keyIn (box i) (verts G) + 2 ^ 60 ∧ wB G / (hp_mass i * p) ≤ hp_acc i d ∧ ∀ x ∈ verts G, hp_site i (x 0).toNat (x 1).toNat (x 2).toNat d = 1
  choose! u p hp hw h using h
  --> u : ∀ G ∈ polys (box i), Uses Set.univ (Hit G);  p : Finset Bond → ℝ
  --> hp : ∀ G ∈ polys (box i), p G ≤ mean fun d => ind (Hit G d)
  --> hw : ∀ G ∈ polys (box i), wB G * 1.001 ^ #(verts G) ≤ hp_mass i * p G
  --> h : ∀ G ∈ polys (box i), ∀ (d : Draw), Hit G d → … ∧ … ∧ wB G / (hp_mass i * p G) ≤ hp_acc i d ∧ …
  have m0 := (P.facts.2.1 i l).2.1
  --> m0 : 0 ≤ hp_mass i
  have e {G d} (m : G ∈ polys (box i)) (a : Hit G d) : {G ∈ polys (box i) | Hit G d} = {G} :=
    eq_singleton_iff_unique_mem.2 (by simpa [m, a] using (h G m d a).1)
  have w {G} (m : G ∈ polys (box i)) := (le_mul_of_one_le_right (wB_nonneg G) (one_le_pow₀ (by norm_num))).trans (hw G m)
  --> w : ∀ {G : Finset Bond}, G ∈ polys (box i) → wB G ≤ hp_mass i * p G
  have us := (Uses.filter u fun _ p => p).map (·.biUnion verts)
  --> us : Uses Set.univ fun d => {i ∈ polys (box i) | Hit i d}.biUnion verts
  refine ⟨_, us, fun d n => ?_, fun _ F h0 => ?_⟩
  --> d : Draw;  n : ({i ∈ polys (box i) | Hit i d}.biUnion verts).Nonempty
  --> ⊢ Tidy ({i ∈ polys (box i) | Hit i d}.biUnion verts) ∧ dims ({i ∈ polys (box i) | Hit i d}.biUnion verts) = box i ∧ Fit (hp_piece i d) ({i ∈ polys (box i) | Hit i d}.biUnion verts) ∧ Has (fun x1 x2 x3 => hp_site i x1 x2 x3 d) ({i ∈ polys (box i) | Hit i d}.biUnion verts)
  · obtain ⟨G, ⟨m, a⟩, -⟩ : ∃ G, (G ∈ polys (box i) ∧ Hit G d) ∧ (verts G).Nonempty := by simpa using n
    obtain ⟨-, k, -, s⟩ := h G m d a
    --> k : hp_piece i d = Flm.keyIn (box i) (verts G) + 2 ^ 60
    --> s : ∀ x ∈ verts G, hp_site i (x 0).toNat (x 1).toNat (x 2).toNat d = 1
    obtain ⟨-, b, -⟩ := mem_polys'.1 m
    --> b : dims (verts G) = box i
    rw [e m a, singleton_biUnion, k, ← b]
    --> ⊢ Tidy (verts G) ∧ dims (verts G) = dims (verts G) ∧ Fit (Flm.keyIn (dims (verts G)) (verts G) + 2 ^ 60) (verts G) ∧ Has … (verts G)
    exact ⟨tidy_verts m, rfl, fit_keyIn (b ▸ P.small i l), fun _ => s _⟩
  --> F : Finset Site → ℝ;  h0 : ∀ (U : Finset Site), 0 ≤ F U
  --> ⊢ ∑ G ∈ polys (box i), wB G * F (verts G) ≤ hp_mass i * mean fun d => cap (hp_acc i d) ({i ∈ polys (box i) | Hit i d}.biUnion verts) * F ({i ∈ polys (box i) | Hit i d}.biUnion verts)
  have v (G) (m) := (u G m).map fun a => ind a * (hp_clip (wB G / (hp_mass i * p G)) * F (verts G))
  --> v : ∀ G ∈ polys (box i), Uses Set.univ fun d => ind (Hit G d) * (hp_clip (wB G / (hp_mass i * p G)) * F (verts G))
  have z (x U) := mul_nonneg (@cap_nonneg U x) (h0 U)
  --> z : ∀ (x : ℝ) (U : Finset Site), 0 ≤ cap x U * F U
  grw [← mean_mono (.sum v) ((P.uses_acc i).map₂ us fun x U => cap x U * F U) fun d => ?_, mean_sum v, mul_sum]
  --> ⊢ … ≤ ∑ i_1 ∈ polys (box i), hp_mass i * mean fun d => ind (Hit i_1 d) * (hp_clip (wB i_1 / (hp_mass i * p i_1)) * F (verts i_1))
  · refine sum_le_sum fun G m => ?_
    --> G : Finset Bond;  m : G ∈ polys (box i)
    --> ⊢ wB G * F (verts G) ≤ hp_mass i * mean fun d => ind (Hit G d) * (hp_clip (wB G / (hp_mass i * p G)) * F (verts G))
    have := mul_nonneg (@clip_nonneg (wB G / (hp_mass i * p G))) (h0 (verts G))
    --> this : 0 ≤ hp_clip (wB G / (hp_mass i * p G)) * F (verts G)
    grw [mean_mul_right, ← hp G m]
    --> ⊢ wB G * F (verts G) ≤ hp_mass i * (p G * (hp_clip (wB G / (hp_mass i * p G)) * F (verts G)))
    linear_combination -F (verts G) * clip_mul (wB_nonneg G) (w m)
  --> d : Draw
  --> ⊢ ∑ i_1 ∈ polys (box i), ind (Hit i_1 d) * (hp_clip (wB i_1 / (hp_mass i * p i_1)) * F (verts i_1)) ≤ …
  simp only [ind_eq_ite, boole_mul, ← sum_filter]
  --> ⊢ ∑ a ∈ polys (box i) with Hit a d, hp_clip (wB a / (hp_mass i * p a)) * F (verts a) ≤ cap (hp_acc i d) ({a ∈ polys (box i) | Hit a d}.biUnion verts) * F ({a ∈ polys (box i) | Hit a d}.biUnion verts)
  obtain a | ⟨G, m, a⟩ := (eq_empty_or_nonempty {G ∈ polys (box i) | Hit G d}).imp_right filter_nonempty_iff.1
  --> a : {G ∈ polys (box i) | Hit G d} = ∅
  · simp [a, z]
  --> G : Finset Bond;  m : G ∈ polys (box i);  a : Hit G d
  have q := (mem_polys.1 m).2.1.wB_pos.trans_le (w m)
  --> q : 0 < hp_mass i * p G
  rw [e m a, sum_singleton, singleton_biUnion]
  --> ⊢ hp_clip (wB G / (hp_mass i * p G)) * F (verts G) ≤ cap (hp_acc i d) (verts G) * F (verts G)
  refine mul_le_mul_of_nonneg_right (le_min (max_le_max_left _ (min_le_min_left _ (h G m d a).2.2.1)) ?_) (h0 _)
  --> ⊢ hp_clip (wB G / (hp_mass i * p G)) ≤ 1 / 1.001 ^ #(verts G)
  rw [eq_div_of_mul_eq q.ne' (clip_mul (wB_nonneg G) (w m)), div_le_div_iff₀ q (by positivity), one_mul]
  --> ⊢ wB G * 1.001 ^ #(verts G) ≤ hp_mass i * p G
  exact hw G m

#pace Heap.Setup.exists_drawn
theorem R_pos (i) : 0 < hp_R i := by rw [hp_R]; /-> ⊢ 0 < max 1 (if 0 < hp_m i then hp_floor 60 ((∑ k ∈ range hp_n, ↑((fun k => if hp_len k = hp_len i ∧ 0 < hp_m k then hp_mult k else 0) k) * hp_m k) * 0.9999993 / ↑((∑ k ∈ range hp_n, (fun k => if hp_len k = hp_len i ∧ 0 < hp_m k then hp_mult k else 0) k) * hp_fine (hp_len i)) / hp_m i) else 0) -/ exact lt_max_of_lt_left one_pos

#pace Heap.R_pos
def frames (l r : ℕ) : ℕ := hp_key l r 0 fun _ => 0

theorem key_zero (l r : ℕ) (d : Draw) : hp_key l r 0 d = frames l r := by
  rw [frames, hp_key.eq_def l, hp_key.eq_def l]
  --> ⊢ (have b := hp_one (hp_j l r) 0 d; if l < 64 then b else if b = 0 then 0 else hp_join (hp_key (l / 64 - 1) (hp_r l r) 0 (part d 1)) b (hp_o l r)) = have b := hp_one (hp_j l r) 0 fun x => 0; if l < 64 then b else if b = 0 then 0 else hp_join (hp_key (l / 64 - 1) (hp_r l r) 0 (part (fun x => 0) 1)) b (hp_o l r)
  by_cases h : l < 64
  --> h : l < 64
  · simp only [h, hp_one, if_true]
  --> h : ¬l < 64
  · simp only [hp_one, if_true, key_zero (l / 64 - 1)]

#pace Heap.key_zero
theorem Known.shift {s k h v w u y} (K : Known s k h v w A) (o : hp_ok (k 0) = 1) (m : up y ∈ up u +ᵥ A) :
    hp_in (k 0) (u 0) (u 1) (u 2) (y 0) (y 1) (y 2) = 1 ∧ h (y 0 - u 0) (y 1 - u 1) (y 2 - u 2) = 1 := by
  obtain ⟨z, hz, rfl⟩ := K.tidy.mem_shift m
  --> z : Fin 3 → ℕ;  hz : up z ∈ A;  m : up (u + z) ∈ up u +ᵥ A
  --> ⊢ hp_in (k 0) (u 0) (u 1) (u 2) ((u + z) 0) ((u + z) 1) ((u + z) 2) = 1 ∧ h ((u + z) 0 - u 0) ((u + z) 1 - u 1) ((u + z) 2 - u 2) = 1
  simp [hp_in, (K.fit 0).sp₃ o, K.tidy.le hz, K.has o z hz]

#pace Heap.Known.shift
namespace Setup
variable (P : Setup)

def pick (i : ℕ) : Draw → Finset Site := (P.exists_drawn i).choose
theorem drawn (i : ℕ) : Drawn i (P.pick i) := (P.exists_drawn i).choose_spec

#pace Heap.Setup.drawn
def one (c j : ℕ) (d : Draw) : Finset Site :=
  if hp_len (j / 6) = c ∧ randint d 0 (hp_R (j / 6)) = 0 then turn (perm6 (j % 6)) (P.pick (j / 6) (part d 0)) else ∅
def set (l r : ℕ) (d : Draw) : Finset Site := if l < 64 then P.one l (hp_j l r) d
  else stick (set (l / 64 - 1) (hp_r l r) (part d 1)) (P.one (l % 64) (hp_j l r) d) (hp_o l r)

def last (q c j : ℕ) (d : Draw) : ℝ :=
  hp_clip (hp_coef (q / 64) (j / 6) (j % 6) * hp_big (j / 6) / hp_held q j) * cap (hp_acc (j / 6) (part d 0)) (P.one c j d)
def wt (l r : ℕ) (d : Draw) : ℝ := if l < 64 then P.last l l (hp_j l r) d
  else wt (l / 64 - 1) (hp_r l r) (part d 1) * P.last (hp_cls l) (l % 64) (hp_j l r) d

theorem last_nonneg : 0 ≤ P.last i k j d := mul_nonneg clip_nonneg cap_nonneg
#pace Heap.Setup.last_nonneg
theorem wt_nonneg (l r : ℕ) (d : Draw) : 0 ≤ P.wt l r d := by
  rw [wt]; split_ifs; /-> h✝ : l < 64  ⊢ 0 ≤ P.last l l (hp_j l r) d -/ exacts [P.last_nonneg, mul_nonneg (wt_nonneg _ _ _) P.last_nonneg]

#pace Heap.Setup.wt_nonneg
theorem known_one (n : (P.one k j d).Nonempty) (q) :
    Known k (hp_one j · d) (hp_at j · · · d) (hp_last q j d) (P.last q k j d) (P.one k j d) := by
  simp only [last, one] at n ⊢
  --> n : (if hp_len (j / 6) = k ∧ randint d 0 (hp_R (j / 6)) = 0 then turn (perm6 (j % 6)) (P.pick (j / 6) (part d 0)) else ∅).Nonempty
  --> ⊢ Known k (fun x => hp_one j x d) … (hp_last q j d) (hp_clip (↑(hp_coef (q / 64) (j / 6) (j % 6)) * hp_big (j / 6) / hp_held q j) * cap (hp_acc (j / 6) (part d 0)) (if hp_len (j / 6) = k ∧ randint d 0 (hp_R (j / 6)) = 0 then turn (perm6 (j % 6)) (P.pick (j / 6) (part d 0)) else ∅)) (if hp_len (j / 6) = k ∧ randint d 0 (hp_R (j / 6)) = 0 then turn (perm6 (j % 6)) (P.pick (j / 6) (part d 0)) else ∅)
  split_ifs at n ⊢ with c
  swap; /-> c : ¬(hp_len (j / 6) = k ∧ randint d 0 (hp_R (j / 6)) = 0);  n : ∅.Nonempty  ⊢ Known k (fun x => hp_one j x d) … (hp_last q j d) (… * cap (hp_acc (j / 6) (part d 0)) ∅) ∅ -/ simp at n
  --> c : hp_len (j / 6) = k ∧ randint d 0 (hp_R (j / 6)) = 0
  --> n : (turn (perm6 (j % 6)) (P.pick (j / 6) (part d 0))).Nonempty
  --> ⊢ Known k (fun x => hp_one j x d) … (hp_last q j d) (… * cap (hp_acc (j / 6) (part d 0)) (turn (perm6 (j % 6)) (P.pick (j / 6) (part d 0)))) (turn (perm6 (j % 6)) (P.pick (j / 6) (part d 0)))
  obtain ⟨t, b, f, h⟩ := (P.drawn _).spec _ n.of_image
  --> t : Tidy (P.pick (j / 6) (part d 0));  b : dims (P.pick (j / 6) (part d 0)) = box (j / 6)
  --> f : Fit (hp_piece (j / 6) (part d 0)) (P.pick (j / 6) (part d 0))
  --> h : Has (fun x1 x2 x3 => hp_site (j / 6) x1 x2 x3 (part d 0)) (P.pick (j / 6) (part d 0))
  generalize P.pick _ _ = A at *
  --> A : Finset Site;  n : (turn (perm6 (j % 6)) A).Nonempty;  t : Tidy A;  b : dims A = box (j / 6)
  --> f : Fit (hp_piece (j / 6) (part d 0)) A
  --> h : Has (fun x1 x2 x3 => hp_site (j / 6) x1 x2 x3 (part d 0)) A
  --> ⊢ Known k (fun x => hp_one j x d) … (hp_last q j d) (… * cap (hp_acc (j / 6) (part d 0)) (turn (perm6 (j % 6)) A)) (turn (perm6 (j % 6)) A)
  have l : j % 6 < 6 := by omega
  have e : ∀ a : Fin 3, hp_dim (j / 6) a - 1 = span A a := fun a => Nat.sub_eq_of_eq_add (congrFun b a).symm
  refine ⟨t.turn, ?_, fun m => ?_, fun _ y m => ?_, ?_, mul_le_mul_of_nonneg_left (min_le_left _ _) clip_nonneg⟩
  --> ⊢ ∑ i, span (turn (perm6 (j % 6)) A) i ≤ k
  · simp [← c.1, hp_len, sum_range, e, span_turn, Equiv.sum_comp]
  --> m : ℕ  ⊢ Fit (hp_one j m d) (turn (perm6 (j % 6)) A)
  · simp [forall_fin3] at e
    --> e : hp_dim (j / 6) 0 - 1 = span A 0 ∧ hp_dim (j / 6) 1 - 1 = span A 1 ∧ hp_dim (j / 6) 2 - 1 = span A 2
    simp only [hp_one, hp_frame, e, if_pos c.2]
    --> ⊢ Fit (if m = 0 then hp_turn (j % 6) (hp_cons (span A 0) (hp_cons (span A 1) (hp_cons (span A 2) 1)) * 16 ^ 12) else hp_turn (j % 6) (hp_piece (j / 6) (part d 0))) (turn (perm6 (j % 6)) A)
    split_ifs; /-> h✝ : m = 0  ⊢ Fit (hp_turn (j % 6) …) (turn (perm6 (j % 6)) A) -/ exacts [fit_box.turn l, f.turn l]
  --> x✝ : hp_ok (hp_one j 0 d) = 1;  y : Fin 3 → ℕ;  m : up y ∈ turn (perm6 (j % 6)) A
  --> ⊢ hp_at j (y 0) (y 1) (y 2) d = 1
  · obtain ⟨z, hz, rfl⟩ := mem_turn m
    --> z : Fin 3 → ℕ;  hz : up z ∈ A;  m : up (z ∘ ⇑(perm6 (j % 6))) ∈ turn (perm6 (j % 6)) A
    --> ⊢ hp_at j ((z ∘ ⇑(perm6 (j % 6))) 0) ((z ∘ ⇑(perm6 (j % 6))) 1) ((z ∘ ⇑(perm6 (j % 6))) 2) d = 1
    simp only [hp_at]
    interval_cases j % 6 <;> exact h z hz
  --> ⊢ … * … * 1.001 ^ #(turn (perm6 (j % 6)) A) ≤ 1
  · rw [← le_div_iff₀ (by positivity)]
    --> ⊢ … ≤ 1 / 1.001 ^ #(turn (perm6 (j % 6)) A)
    exact (mul_le_of_le_one_left cap_nonneg clip_le).trans (min_le_right _ _)

#pace Heap.Setup.known_one
theorem known (l r d) (n : (P.set l r d).Nonempty) :
    Known (hp_K l) (hp_key l r · d) (hp_has l r 1 · · · d) (hp_wt l r d) (P.wt l r d) (P.set l r d) := by
  induction l using Nat.strong_induction_on generalizing r d with | _ l ih
  --> ih : ∀ m < l, ∀ (r : ℕ) (d : Draw), (P.set m r d).Nonempty → Known (hp_K m) (fun x => hp_key m r x d) (fun x1 x2 x3 => hp_has m r 1 x1 x2 x3 d) (hp_wt m r d) (P.wt m r d) (P.set m r d)
  rw [set] at n ⊢
  --> n : (if l < 64 then P.one l (hp_j l r) d else stick (P.set (l / 64 - 1) (hp_r l r) (part d 1)) (P.one (l % 64) (hp_j l r) d) (hp_o l r)).Nonempty
  --> ⊢ Known (hp_K l) (fun x => hp_key l r x d) … (hp_wt l r d) (P.wt l r d) (if l < 64 then P.one l (hp_j l r) d else stick (P.set (l / 64 - 1) (hp_r l r) (part d 1)) (P.one (l % 64) (hp_j l r) d) (hp_o l r))
  rw [wt, hp_wt, hp_K]
  --> ⊢ Known (if l < 64 then l else hp_K (l / 64 - 1) + l % 64) (fun x => hp_key l r x d) … (if l < 64 then hp_last l (hp_j l r) d else if hp_meets l r (hp_key l r 0 d) d = 0 then 0 else hp_wt (l / 64 - 1) (hp_r l r) (part d 1) * hp_last (hp_cls l) (hp_j l r) d) (if l < 64 then P.last l l (hp_j l r) d else P.wt (l / 64 - 1) (hp_r l r) (part d 1) * P.last (hp_cls l) (l % 64) (hp_j l r) d) …
  by_cases h : l < 64 <;> simp only [h, if_true, if_false] at n ⊢
  --> h : l < 64;  n : (P.one l (hp_j l r) d).Nonempty
  --> ⊢ Known l (fun x => hp_key l r x d) … (hp_last l (hp_j l r) d) (P.last l l (hp_j l r) d) (P.one l (hp_j l r) d)
  · simpa only [hp_key.eq_def l, hp_has.eq_def l, if_pos h] using P.known_one n l
  --> h : ¬l < 64
  --> n : (stick (P.set (l / 64 - 1) (hp_r l r) (part d 1)) (P.one (l % 64) (hp_j l r) d) (hp_o l r)).Nonempty
  --> ⊢ Known (hp_K (l / 64 - 1) + l % 64) (fun x => hp_key l r x d) … (if hp_meets l r (hp_key l r 0 d) d = 0 then 0 else …) (… * …) (stick … (P.one (l % 64) (hp_j l r) d) (hp_o l r))
  have a := ih _ (by omega) _ _ (stick_ne n).1
  --> a : Known (hp_K (l / 64 - 1)) (fun x => hp_key (l / 64 - 1) (hp_r l r) x (part d 1)) (fun x1 x2 x3 => hp_has (l / 64 - 1) (hp_r l r) 1 x1 x2 x3 (part d 1)) (hp_wt (l / 64 - 1) (hp_r l r) (part d 1)) (P.wt (l / 64 - 1) (hp_r l r) (part d 1)) (P.set (l / 64 - 1) (hp_r l r) (part d 1))
  have b := P.known_one (stick_ne n).2 (hp_cls l)
  --> b : Known (l % 64) (fun x => hp_one (hp_j l r) x d) (fun x1 x2 x3 => hp_at (hp_j l r) x1 x2 x3 d) (hp_last (hp_cls l) (hp_j l r) d) (P.last (hp_cls l) (l % 64) (hp_j l r) d) (P.one (l % 64) (hp_j l r) d)
  clear ih
  generalize P.set _ _ _ = A, P.one _ _ _ = B at *
  --> A B : Finset Site;  n : (stick A B (hp_o l r)).Nonempty;  a : Known (hp_K (l / 64 - 1)) … … … … A
  --> b : Known (l % 64) (fun x => hp_one (hp_j l r) x d) … (hp_last (hp_cls l) (hp_j l r) d) … B
  --> ⊢ Known (hp_K (l / 64 - 1) + l % 64) (fun x => hp_key l r x d) … … … (stick A B (hp_o l r))
  obtain ⟨t, c, s⟩ := a.tidy.stick b.tidy n
  --> t : Tidy (stick A B (hp_o l r));  c : #(stick A B (hp_o l r)) ≤ #A + #B
  --> s : ∀ (i : Fin 3), off (span A) (span B) (hp_o l r) i ≤ span A i + span B i ∧ span (stick A B (hp_o l r)) i ≤ span A i + span B i
  obtain ⟨u, x, xa, xb⟩ := cup_ne n
  --> u : cup (up (span B - off (span A) (span B) (hp_o l r)) +ᵥ A) (up (off (span A) (span B) (hp_o l r) - span B) +ᵥ B) = (up (span B - off (span A) (span B) (hp_o l r)) +ᵥ A) ∪ (up (off (span A) (span B) (hp_o l r) - span B) +ᵥ B)
  --> x : Site;  xa : x ∈ up (span B - off (span A) (span B) (hp_o l r)) +ᵥ A
  --> xb : x ∈ up (off (span A) (span B) (hp_o l r) - span B) +ᵥ B
  rw [← stick] at u
  --> u : stick A B (hp_o l r) = …
  have k (m) := ((hp_key.eq_def l r m d).trans (if_neg h)).trans (if_neg (b.fit m).ne)
  --> k : ∀ (m : ℕ), hp_key l r m d = hp_join (hp_key (l / 64 - 1) (hp_r l r) m (part d 1)) (hp_one (hp_j l r) m d) (hp_o l r)
  have f (m) : Fit (hp_key l r m d) (stick A B (hp_o l r)) := k m ▸ (a.fit m).join (b.fit m) a.tidy b.tidy n
  have has (o : hp_ok (hp_key l r 0 d) = 1) (y) (m) (p : letI e := off (span A) (span B) (hp_o l r)
      m ≤ (if up y ∈ up (span B - e) +ᵥ A then 1 else 0) + if up y ∈ up (e - span B) +ᵥ B then 1 else 0) :
      hp_has l r m (y 0) (y 1) (y 2) d = 1 := by
    obtain ⟨oa, ob⟩ := (a.fit 0).ok_join (k 0 ▸ o)
    --> oa : hp_ok (hp_key (l / 64 - 1) (hp_r l r) 0 (part d 1)) = 1;  ob : hp_ok (hp_one (hp_j l r) 0 d) = 1
    have g {p} [Decidable p] {x y : ℕ} (h : p → x = 1 ∧ y = 1) :
        (if p then 1 else 0) ≤ x ∧ (if p then 1 else 0) ≤ if x = 1 then y else 0 := by
      by_cases c : p <;> simp [c, h]
    rw [eqn% hp_has]
    simp only [if_neg h, show hp_frame (hp_j l r) = hp_one (hp_j l r) 0 d by rw [hp_one, if_pos rfl],
      (a.fit 0).e₃ (b.fit 0) oa ob, (b.fit 0).sp₃ ob]
    exact if_pos ⟨p.trans (add_le_add (g (a.shift oa)).1 (g (b.shift ob)).1), p.trans (add_le_add (g (a.shift oa)).2 (g (b.shift ob)).2)⟩
  have m : hp_meets l r (hp_key l r 0 d) d ≠ 0 := by
    rw [hp_meets]; split_ifs with o; swap; /-> o : ¬hp_ok (hp_key l r 0 d) = 1  ⊢ 1 ≠ 0 -/ simp
    --> o : hp_ok (hp_key l r 0 d) = 1
    --> ⊢ ∑ x ∈ range (hp_sp (hp_key l r 0 d) 0 + 1), ∑ y ∈ range (hp_sp (hp_key l r 0 d) 1 + 1), ∑ z ∈ range (hp_sp (hp_key l r 0 d) 2 + 1), hp_has l r 2 x y z d ≠ 0
    have m := u ▸ mem_union_left _ xa
    --> m : x ∈ stick A B (hp_o l r)
    obtain ⟨y, rfl⟩ := t.nat m
    --> y : Fin 3 → ℕ;  xa : up y ∈ up (span B - off (span A) (span B) (hp_o l r)) +ᵥ A
    --> xb : up y ∈ up (off (span A) (span B) (hp_o l r) - span B) +ᵥ B;  m : up y ∈ stick A B (hp_o l r)
    simp only [Ne, sum_eq_zero_iff, mem_range_succ_iff, (f 0).sp₃ o]
    --> ⊢ ¬∀ i ≤ span (stick A B (hp_o l r)) 0, ∀ i_1 ≤ span (stick A B (hp_o l r)) 1, ∀ i_2 ≤ span (stick A B (hp_o l r)) 2, hp_has l r 2 i i_1 i_2 d = 0
    exact fun z => one_ne_zero ((has o y 2 (by simp [xa, xb])).symm.trans (z _ (t.le m 0) _ (t.le m 1) _ (t.le m 2)))
  rw [if_neg m]
  --> ⊢ Known (hp_K (l / 64 - 1) + l % 64) (fun x => hp_key l r x d) … (… * hp_last (hp_cls l) (hp_j l r) d) … (stick A B (hp_o l r))
  refine ⟨t, ?_, f, fun o y m => has o y 1 ?_, ?_, mul_le_mul a.wt b.wt P.last_nonneg ((P.wt_nonneg ..).trans a.wt)⟩
  --> ⊢ ∑ i, span (stick A B (hp_o l r)) i ≤ hp_K (l / 64 - 1) + l % 64
  · grw [sum_le_sum fun i _ => (s i).2, sum_add_distrib, a.len, b.len]
  --> o : hp_ok (hp_key l r 0 d) = 1;  y : Fin 3 → ℕ;  m : up y ∈ stick A B (hp_o l r)
  --> ⊢ 1 ≤ (if up y ∈ up (span B - off (span A) (span B) (hp_o l r)) +ᵥ A then 1 else 0) + if up y ∈ up (off (span A) (span B) (hp_o l r) - span B) +ᵥ B then 1 else 0
  · obtain m | m := mem_union.1 (u ▸ m) <;> simp [m]
  --> ⊢ … * … * 1.001 ^ #(stick A B (hp_o l r)) ≤ 1
  · grw [pow_le_pow_right₀ (by norm_num) c, pow_add, mul_mul_mul_comm]
    --> ⊢ … * 1.001 ^ #A * (… * 1.001 ^ #B) ≤ 1
    exacts [mul_le_one₀ a.le (mul_nonneg P.last_nonneg (by positivity)) b.le, mul_nonneg (P.wt_nonneg ..) P.last_nonneg]

#pace Heap.Setup.known
theorem uses_one (c j) : Uses {.inr 1}ᶜ (P.one c j) :=
  uses_ite (.map (.randint (R_pos _) (by simp)) (_ ∧ · = 0))
    (((uses_part (P.drawn (j / 6)).uses 0).map (turn _)).mono (by simp)) (.const _)
#pace Heap.Setup.uses_one
theorem uses_set (l r) : Uses .univ (P.set l r) := by
  rw [funext (set.eq_def P l r)]; split_ifs
  --> h✝ : l < 64  ⊢ Uses Set.univ fun x => P.one l (hp_j l r) x
  · exact uses_all (P.uses_one _ _)
  --> h✝ : ¬l < 64
  --> ⊢ Uses Set.univ fun x => stick (P.set (l / 64 - 1) (hp_r l r) (part x 1)) (P.one (l % 64) (hp_j l r) x) (hp_o l r)
  · exact (uses_all (uses_part (uses_set (l / 64 - 1) _) 1)).map₂ (uses_all (P.uses_one _ _)) (stick · · (hp_o l r))

#pace Heap.Setup.uses_set
theorem uses_last' (q c j) : Uses {.inr 1}ᶜ (P.last q c j) :=
  uses_mul (.const _) (((uses_part (P.uses_acc (j / 6)) 0).mono (by simp)).map₂ (P.uses_one c j) cap)
#pace Heap.Setup.uses_last'
theorem uses_wt' (l r) : Uses .univ (P.wt l r) := by
  rw [funext (wt.eq_def P l r)]; split_ifs
  --> h✝ : l < 64  ⊢ Uses Set.univ fun x => P.last l l (hp_j l r) x
  exacts [uses_all (P.uses_last' ..), uses_mul (uses_all (uses_part (uses_wt' _ _) 1)) (uses_all (P.uses_last' ..))]

#pace Heap.Setup.uses_wt'
include P
theorem uses_last (q j) : Uses {.inr 0} (hp_last q j) :=
  uses_mul (.const _) ((uses_part (P.uses_acc (j / 6)) 0).map hp_clip)

#pace Heap.Setup.uses_last
theorem uses_key (l r m) : Uses .univ (hp_key l r m) := by
  have u (j) : Uses .univ (hp_one j m) :=
    uses_ite (.const _) (.const _) (uses_ite (.map (.randint (R_pos _) (Set.mem_univ _)) (· = 0))
      (uses_all ((uses_part (P.uses_piece (j / 6)) 0).map (hp_turn _))) (.const _))
  rw [funext (hp_key.eq_def l r m)]; dsimp only; split_ifs
  --> h✝ : l < 64  ⊢ Uses Set.univ fun x => hp_one (hp_j l r) m x
  exacts [u _, uses_ite ((u _).map (· = 0)) (.const _)
    ((uses_all (uses_part (uses_key (l / 64 - 1) _ m) 1)).map₂ (u _) (hp_join · · (hp_o l r)))]

#pace Heap.Setup.uses_key
theorem uses_has (l r n x y z) : Uses .univ (hp_has l r n x y z) := by
  have u {j x y z} : Uses .univ (hp_at j x y z) := uses_all (uses_part (P.uses_site _ _ _ _) 0)
  rw [funext (hp_has.eq_def l r n x y z)]
  by_cases h : l < 64 <;> simp only [key_zero, h, if_true, if_false]
  --> h : l < 64  ⊢ Uses Set.univ fun x_1 => hp_at (hp_j l r) x y z x_1
  exacts [u, uses_ite (.map (.map (.map₂ (uses_ite (.const _) (uses_all (uses_part (uses_has _ _ _ _ _ _) 1)) (.const _))
    (uses_ite (.const _) u (.const _)) HAdd.hAdd) (n ≤ ·)) (And _)) (.const _) (.const _)]

#pace Heap.Setup.uses_has
theorem uses_wt (l r) : Uses .univ (hp_wt l r) := by
  rw [funext (hp_wt.eq_def l r)]; simp only [key_zero]; split_ifs
  --> h✝ : l < 64  ⊢ Uses Set.univ fun x => hp_last l (hp_j l r) x
  exacts [uses_all (P.uses_last _ _), uses_ite (.map (uses_ite (.const _)
    (.sum fun _ _ => .sum fun _ _ => .sum fun _ _ => P.uses_has ..) (.const _)) (· = 0)) (.const _)
    (uses_mul (uses_all (uses_part (uses_wt _ _) 1)) (uses_all (P.uses_last _ _)))]

#pace Heap.Setup.uses_wt
end Setup
end
end Heap

end

section -- Heap.Main


/-! `hp_total` is a safe overestimate of `heaps`. -/
namespace Heap
open Finset Base Bethe Problem Numerics Chance
open scoped Pointwise
noncomputable section
attribute [local irreducible] hp_n hp_dim hp_mass hp_piece hp_site hp_acc hp_T hp_u hp_tick hp_safe hp_offs fn_theta
variable {c l s L : ℕ} {A : Finset Site} {F H : Finset Site → ℝ} {N : Finset (Fin 3 → ℕ)}

theorem sum_range_mul (f : ℕ → ℝ) (m n : ℕ) : ∑ r ∈ range (m * n), f r = ∑ a ∈ range m, ∑ b ∈ range n, f (n * a + b) := by
  induction m with
  --> ⊢ ∑ r ∈ range (0 * n), f r = ∑ a ∈ range 0, ∑ b ∈ range n, f (n * a + b)
  | zero => simp
  --> ih : ∑ r ∈ range (m * n), f r = ∑ a ∈ range m, ∑ b ∈ range n, f (n * a + b)
  --> ⊢ ∑ r ∈ range ((m + 1) * n), f r = ∑ a ∈ range (m + 1), ∑ b ∈ range n, f (n * a + b)
  | succ m ih => rw [add_one_mul, sum_range_add, ih, sum_range_succ, mul_comm]

#pace Heap.sum_range_mul
theorem sum_div_mod (f : ℕ → ℕ → ℝ) (m n : ℕ) :
    ∑ r ∈ range (m * n), f (r / n) (r % n) = ∑ a ∈ range m, ∑ b ∈ range n, f a b :=
  (sum_range_mul _ m n).trans (sum_congr rfl fun a _ => sum_congr rfl fun b h => by
    --> ⊢ f ((n * a + b) / n) ((n * a + b) % n) = f a b
    rw [mem_range] at h
    --> h : b < n
    simp [Nat.mul_add_div h.pos, Nat.div_eq_of_lt h, Nat.mod_eq_of_lt h])

#pace Heap.sum_div_mod
def some (F : Finset Site → ℝ) (A : Finset Site) : ℝ := ind A.Nonempty * F A
theorem some_nonneg (h : ∀ A, 0 ≤ F A) (A) : 0 ≤ some F A := mul_nonneg (ind_nonneg _) (h A)

#pace Heap.some_nonneg
theorem kid_eq (h : c < 49) (l : ℕ) : letI k := 64 * (l + 1) + c
    (¬k < 64 ∧ k / 64 - 1 = l ∧ k % 64 = c) ∧ hp_cls k = 64 + c ∧ hp_K k = hp_K l + c ∧ hp_unit k = hp_u (64 + c) * hp_unit l
      ∧ hp_count k = hp_count l * hp_offs (hp_K k) * hp_T (64 + c) := by
  refine (and_iff_left_of_imp fun e => ?_).2 (by omega)
  --> e : ¬64 * (l + 1) + c < 64 ∧ (64 * (l + 1) + c) / 64 - 1 = l ∧ (64 * (l + 1) + c) % 64 = c
  --> ⊢ hp_cls (64 * (l + 1) + c) = 64 + c ∧ hp_K (64 * (l + 1) + c) = hp_K l + c ∧ hp_unit (64 * (l + 1) + c) = hp_u (64 + c) * hp_unit l ∧ hp_count (64 * (l + 1) + c) = hp_count l * hp_offs (hp_K (64 * (l + 1) + c)) * hp_T (64 + c)
  generalize 64 * (l + 1) + c = k at *
  --> k : ℕ;  e : ¬k < 64 ∧ k / 64 - 1 = l ∧ k % 64 = c
  --> ⊢ hp_cls k = 64 + c ∧ hp_K k = hp_K l + c ∧ hp_unit k = hp_u (64 + c) * hp_unit l ∧ hp_count k = hp_count l * hp_offs (hp_K k) * hp_T (64 + c)
  simp only [hp_K.eq_def k, hp_unit.eq_def k, hp_count.eq_def k, hp_cls, e, if_false, and_self]

#pace Heap.kid_eq
theorem size_eq (l : ℕ) : hp_size l = hp_count l := by
  rw [hp_size, hp_count]; split_ifs; rfl; rw [size_eq]; push_cast; /-> h✝ : ¬l < 64  ⊢ ↑(hp_count (l / 64 - 1)) * ↑(hp_offs (hp_K l)) * ↑(hp_T (hp_cls l)) = ↑(hp_count (l / 64 - 1)) * ↑(hp_offs (hp_K l)) * ↑(hp_T (hp_cls l)) -/ rfl

#pace Heap.size_eq
theorem over_anti {X : Draw → ℝ} {v w : ℝ} (h : Over X v) (l : w ≤ v) : Over X w := h.mono h.uses fun _ => by linarith
#pace Heap.over_anti
theorem theta_pos : 0 < fn_theta := by norm_num [fn_theta]

#pace Heap.theta_pos
namespace Setup
variable (P : Setup)

/-- The mean of `F` over a piece of class `q`. -/
def tickets (q c : ℕ) (F : Finset Site → ℝ) : ℝ := hp_u q * ∑ t ∈ range (hp_T q),
  mean fun d => P.last q c (hp_tick (4096 * q + t)) d * F (P.one c (hp_tick (4096 * q + t)) d)
def at' (l r : ℕ) (F : Finset Site → ℝ) : ℝ := mean fun d => P.wt l r d * some F (P.set l r d)
def val (l : ℕ) (F : Finset Site → ℝ) : ℝ := hp_unit l * ∑ r ∈ range (hp_count l), P.at' l r F
def next (c s : ℕ) (F : Finset Site → ℝ) (A : Finset Site) : ℝ :=
  P.tickets (64 + c) c fun B => ∑ o ∈ range (hp_offs (s + c)), some F (stick A B o)

include P
theorem unit_nonneg (l : ℕ) : 0 ≤ hp_unit l := by
  rw [hp_unit, hp_cls]; split_ifs <;> refine mul_nonneg (P.facts.1 _ (by omega)) ?_
  --> h✝ : l < 64  ⊢ 0 ≤ 1 / 2 / fn_theta
  exacts [div_nonneg (by norm_num) theta_pos.le, unit_nonneg _]

#pace Heap.Setup.unit_nonneg
theorem le_one (j) (h0 : ∀ A, 0 ≤ F A) (l : j / 6 < hp_n) : ∑ G ∈ polys (box (j / 6)), wB G * F (turn (perm6 (j % 6)) (verts G))
    ≤ hp_big (j / 6) * mean fun d => letI A := P.one (hp_len (j / 6)) j d; cap (hp_acc (j / 6) (part d 0)) A * F A := by
  rw [hp_big, hp_m]; split_ifs with t
  --> t : hp_dim (j / 6) 1 = 1 ∧ hp_dim (j / 6) 2 = 1  ⊢ … ≤ ↑(hp_R (j / 6)) * 0 * …
  · simp [polys_thin (n := box (j / 6)) t]
  --> t : ¬(hp_dim (j / 6) 1 = 1 ∧ hp_dim (j / 6) 2 = 1)  ⊢ … ≤ ↑(hp_R (j / 6)) * hp_mass (j / 6) * …
  simp only [one, true_and]
  --> ⊢ … ≤ ↑(hp_R (j / 6)) * hp_mass (j / 6) * mean fun d => cap (hp_acc (j / 6) (part d 0)) (if randint d 0 (hp_R (j / 6)) = 0 then turn (perm6 (j % 6)) (P.pick (j / 6) (part d 0)) else ∅) * F (if randint d 0 (hp_R (j / 6)) = 0 then turn (perm6 (j % 6)) (P.pick (j / 6) (part d 0)) else ∅)
  generalize j / 6 = i, perm6 _ = σ at *
  --> i : ℕ;  σ : Equiv.Perm (Fin 3);  l : i < hp_n;  t : ¬(hp_dim i 1 = 1 ∧ hp_dim i 2 = 1)
  --> ⊢ ∑ G ∈ polys (box i), wB G * F (turn σ (verts G)) ≤ ↑(hp_R i) * hp_mass i * mean fun d => cap (hp_acc i (part d 0)) (if randint d 0 (hp_R i) = 0 then turn σ (P.pick i (part d 0)) else ∅) * F (if randint d 0 (hp_R i) = 0 then turn σ (P.pick i (part d 0)) else ∅)
  let g (k : ℕ) (a : ℝ) (S : Finset Site) := letI A := if k = 0 then turn σ S else ∅; cap a A * F A
  have u (k) := (P.uses_acc i).map₂ (P.drawn i).uses (g k)
  --> u : ∀ (k : ℕ), Uses Set.univ fun d => g k (hp_acc i d) (P.pick i d)
  have r := R_pos i
  --> r : 0 < hp_R i
  have := (P.facts.2.1 i l).2.1
  --> this : 0 ≤ hp_mass i
  rw [mean_bind_randint r _ (fun k => uses_part (u k) 0) (by simp)]
  --> ⊢ … ≤ ↑(hp_R i) * hp_mass i * ((∑ k ∈ range (hp_R i), mean fun d => g k (hp_acc i (part d 0)) (P.pick i (part d 0))) / ↑(hp_R i))
  grw [← single_le_sum (fun _ _ => mean_nonneg fun _ => mul_nonneg cap_nonneg (h0 _)) (mem_range.2 r), mean_part (u 0),
    (P.drawn i).le l (fun S => F (turn σ S)) fun _ => h0 _]
  --> ⊢ (hp_mass i * mean fun d => cap (hp_acc i d) (P.pick i d) * F (turn σ (P.pick i d))) ≤ ↑(hp_R i) * hp_mass i * ((mean fun d => g 0 (hp_acc i d) (P.pick i d)) / ↑(hp_R i))
  simp only [g, if_true, cap, card_turn]
  --> ⊢ (hp_mass i * mean fun d => min (hp_clip (hp_acc i d)) (1 / 1.001 ^ #(P.pick i d)) * F (turn σ (P.pick i d))) ≤ ↑(hp_R i) * hp_mass i * ((mean fun d => min (hp_clip (hp_acc i d)) (1 / 1.001 ^ #(P.pick i d)) * F (turn σ (P.pick i d))) / ↑(hp_R i))
  rw [mul_right_comm, mul_div_cancel₀ _ (by positivity), mul_comm]

#pace Heap.Setup.le_one
theorem le_tickets (hN : ∀ n ∈ N, ∃ i < hp_n, box i = n) {h : ℕ} (l : h < 2) {H : ℕ → Finset Site → ℝ}
    (h0 : ∀ c B, 0 ≤ H c B) (le : ∀ c B, Tidy B → ∑ i, span B i ≤ c → F B ≤ H c B) :
    ∑ n ∈ N, ∑ g ∈ range (if h = 0 then 1 else mult n),
      (if h = 0 then mult n else 1 : ℕ) * ∑ G ∈ polys n, wB G * F (turn (perm6 g) (verts G))
        ≤ ∑ c ∈ range 49, P.tickets (64 * h + c) c (H c) := by
  let m (c j : ℕ) := mean fun d => P.last (64 * h + c) c j d * H c (P.one c j d)
  have m0 (c j) : 0 ≤ m c j := mean_nonneg fun _ => mul_nonneg P.last_nonneg (h0 _ _)
  have u0 (c) (a : c ∈ range 49) := P.facts.1 (64 * h + c) (by rw [mem_range] at a; /-> c : ℕ;  a : c < 49  ⊢ 64 * h + c < 128 -/ omega)
  --> u0 : ∀ c ∈ range 49, 0 ≤ hp_u (64 * h + c)
  have z (j c) (a : c ∈ range 49) : 0 ≤ hp_held (64 * h + c) j * m c j :=
    mul_nonneg (mul_nonneg (u0 c a) (Nat.cast_nonneg _)) (m0 c j)
  trans ∑ j ∈ range (6 * hp_n), ∑ c ∈ range 49, hp_held (64 * h + c) j * m c j
  --> ⊢ … ≤ ∑ j ∈ range (6 * hp_n), ∑ c ∈ range 49, hp_held (64 * h + c) j * m c j
  · rw [sum_sigma']
    --> ⊢ ∑ x ∈ N.sigma fun n => range (if h = 0 then 1 else mult n), ↑(if h = 0 then mult x.fst else 1) * ∑ G ∈ polys x.fst, wB G * F (turn (perm6 x.snd) (verts G)) ≤ …
    refine sum_le_of_onto (fun j => ⟨box (j / 6), j % 6⟩) (fun j => sum_nonneg (z j)) fun ⟨n, g⟩ a => ?_
    --> x✝ : (_ : Fin 3 → ℕ) × ℕ;  n : Fin 3 → ℕ;  g : ℕ
    --> a : ⟨n, g⟩ ∈ N.sigma fun n => range (if h = 0 then 1 else mult n)
    --> ⊢ ∃ b ∈ range (6 * hp_n), ⟨box (b / 6), b % 6⟩ = ⟨n, g⟩ ∧ ↑(if h = 0 then mult ⟨n, g⟩.fst else 1) * ∑ G ∈ polys ⟨n, g⟩.fst, wB G * F (turn (perm6 ⟨n, g⟩.snd) (verts G)) ≤ ∑ c ∈ range 49, hp_held (64 * h + c) b * m c b
    obtain ⟨i, hi, rfl⟩ := hN n (mem_sigma.1 a).1
    --> i : ℕ;  hi : i < hp_n;  a : ⟨box i, g⟩ ∈ N.sigma fun n => range (if h = 0 then 1 else mult n)
    --> ⊢ ∃ b ∈ range (6 * hp_n), ⟨box (b / 6), b % 6⟩ = ⟨box i, g⟩ ∧ ↑(if h = 0 then mult ⟨box i, g⟩.fst else 1) * ∑ G ∈ polys ⟨box i, g⟩.fst, wB G * F (turn (perm6 ⟨box i, g⟩.snd) (verts G)) ≤ …
    have b : g < 6 ∧ (if h = 0 then mult (box i) else 1) = hp_coef h i g := by
      have : hp_mult i = mult (box i) ∧ mult (box i) ≤ 6 := ⟨rfl, by unfold mult; /-> ⊢ (if box i 0 = box i 2 then 1 else if box i 0 = box i 1 ∨ box i 1 = box i 2 then 3 else 6) ≤ 6 -/ split_ifs <;> simp⟩
      clear * - a this; simp only [mem_sigma, mem_range, hp_coef] at a ⊢; /-> a : box i ∈ N ∧ g < if h = 0 then 1 else mult (box i)  ⊢ g < 6 ∧ (if h = 0 then mult (box i) else 1) = if h = 0 then if g = 0 then hp_mult i else 0 else if g < hp_mult i then 1 else 0 -/ grind
    have e : (6 * i + g) / 6 = i ∧ (6 * i + g) % 6 = g := by omega
    obtain ⟨k, p, f⟩ := P.facts.2.1 i hi
    --> k : hp_len i < 49;  p : 0 ≤ hp_mass i
    --> f : ∀ h < 2, ∀ g < 6, ↑(hp_coef h i g) * hp_big i ≤ hp_held (64 * h + hp_len i) (6 * i + g)
    refine ⟨6 * i + g, mem_range.2 (by omega), by simp only [e], le_trans ?_ (single_le_sum (z _) (mem_range.2 k))⟩
    --> ⊢ … ≤ hp_held (64 * h + hp_len i) (6 * i + g) * m (hp_len i) (6 * i + g)
    have o := P.le_one (6 * i + g) (h0 (hp_len i))
    --> o : (6 * i + g) / 6 < hp_n → ∑ G ∈ polys (box ((6 * i + g) / 6)), wB G * H (hp_len i) (turn (perm6 ((6 * i + g) % 6)) (verts G)) ≤ hp_big ((6 * i + g) / 6) * mean fun d => cap (hp_acc ((6 * i + g) / 6) (part d 0)) (P.one (hp_len ((6 * i + g) / 6)) (6 * i + g) d) * H (hp_len i) (P.one (hp_len ((6 * i + g) / 6)) (6 * i + g) d)
    simp only [m, last, e, b, mul_assoc, mean_mul_left, show (64 * h + hp_len i) / 64 = h by omega] at o ⊢
    --> o : i < hp_n → ∑ x ∈ polys (box i), wB x * H (hp_len i) (turn (perm6 g) (verts x)) ≤ hp_big i * mean fun d => cap (hp_acc i (part d 0)) (P.one (hp_len i) (6 * i + g) d) * H (hp_len i) (P.one (hp_len i) (6 * i + g) d)
    --> ⊢ ↑(hp_coef h i g) * ∑ x ∈ polys (box i), wB x * F (turn (perm6 g) (verts x)) ≤ … * (hp_clip (↑(hp_coef h i g) * hp_big i / hp_held (64 * h + hp_len i) (6 * i + g)) * mean fun d => cap (hp_acc i (part d 0)) (P.one (hp_len i) (6 * i + g) d) * H (hp_len i) (P.one (hp_len i) (6 * i + g) d))
    grw [mul_left_comm, ← mul_assoc, clip_mul (by unfold hp_big hp_m; positivity) (f h l g b.1), mul_assoc, ← o hi]
    --> ⊢ … ≤ ↑(hp_coef h i g) * ∑ x ∈ polys (box i), wB x * H (hp_len i) (turn (perm6 g) (verts x))
    gcongr with G hG
    --> G : Finset Bond;  hG : G ∈ polys (box i)  ⊢ 0 ≤ wB G
    · exact wB_nonneg G
    --> G : Finset Bond;  hG : G ∈ polys (box i)
    --> ⊢ F (turn (perm6 g) (verts G)) ≤ H (hp_len i) (turn (perm6 g) (verts G))
    refine le _ _ (tidy_verts hG).turn ?_
    --> ⊢ ∑ i, span (turn (perm6 g) (verts G)) i ≤ hp_len i
    simp only [hp_len, sum_range, span_turn, Function.comp, Equiv.sum_comp]
    --> ⊢ ∑ i, span (verts G) i ≤ ∑ i_1, (hp_dim i ↑i_1 - 1)
    exact sum_le_sum fun a _ => Nat.le_sub_of_add_le (congrFun (mem_polys'.1 hG).2.1 a).le
  --> ⊢ ∑ j ∈ range (6 * hp_n), ∑ c ∈ range 49, hp_held (64 * h + c) j * m c j ≤ …
  rw [sum_comm]
  --> ⊢ ∑ y ∈ range 49, ∑ x ∈ range (6 * hp_n), hp_held (64 * h + y) x * m y x ≤ …
  refine sum_le_sum fun c a => ?_
  --> c : ℕ;  a : c ∈ range 49
  --> ⊢ ∑ x ∈ range (6 * hp_n), hp_held (64 * h + c) x * m c x ≤ P.tickets (64 * h + c) c (H c)
  simp only [hp_held, mul_assoc, ← mul_sum]
  --> ⊢ hp_u (64 * h + c) * ∑ i ∈ range (6 * hp_n), ↑(∑ t ∈ range (hp_T (64 * h + c)), if hp_tick (4096 * (64 * h + c) + t) = i then 1 else 0) * m c i ≤ P.tickets (64 * h + c) c (H c)
  refine mul_le_mul_of_nonneg_left ?_ (u0 c a)
  --> ⊢ … ≤ ∑ t ∈ range (hp_T (64 * h + c)), mean fun d => P.last (64 * h + c) c (hp_tick (4096 * (64 * h + c) + t)) d * H c (P.one c (hp_tick (4096 * (64 * h + c) + t)) d)
  simp only [Nat.cast_sum, sum_mul]
  --> ⊢ ∑ x ∈ range (6 * hp_n), ∑ i ∈ range (hp_T (64 * h + c)), ↑(if hp_tick (4096 * (64 * h + c) + i) = x then 1 else 0) * m c x ≤ …
  refine sum_comm.trans_le (sum_le_sum fun t _ => ?_)
  --> t : ℕ;  x✝ : t ∈ range (hp_T (64 * h + c))
  --> ⊢ ∑ x ∈ range (6 * hp_n), ↑(if hp_tick (4096 * (64 * h + c) + t) = x then 1 else 0) * m c x ≤ …
  simp; split_ifs; /-> h✝ : hp_tick (4096 * (64 * h + c) + t) < 6 * hp_n  ⊢ m c (hp_tick (4096 * (64 * h + c) + t)) ≤ … -/ exacts [le_rfl, m0 _ _]

#pace Heap.Setup.le_tickets
theorem uses_at (l r F) : Uses .univ fun d => P.wt l r d * some F (P.set l r d) :=
  uses_mul (P.uses_wt' l r) ((P.uses_set l r).map _)

#pace Heap.Setup.uses_at
theorem val_mono (h : ∀ A, Tidy A → ∑ i, span A i ≤ hp_K l → F A ≤ H A) : P.val l F ≤ P.val l H := by
  refine mul_le_mul_of_nonneg_left (sum_le_sum fun r _ => mean_mono (P.uses_at ..) (P.uses_at ..) fun d =>
    mul_le_mul_of_nonneg_left ?_ (P.wt_nonneg ..)) (P.unit_nonneg l)
  --> r : ℕ;  x✝ : r ∈ range (hp_count l);  d : Draw  ⊢ some F (P.set l r d) ≤ some H (P.set l r d)
  by_cases n : (P.set l r d).Nonempty <;> simp [some, n]
  --> n : (P.set l r d).Nonempty  ⊢ F (P.set l r d) ≤ H (P.set l r d)
  exact h _ (P.known l r d n).tidy (P.known l r d n).len

#pace Heap.Setup.val_mono
theorem val_add : P.val l (fun A => F A + H A) = P.val l F + P.val l H := by
  simp only [val, at', ← mul_add, ← sum_add_distrib, ← mean_add (P.uses_at ..) (P.uses_at ..)]
  --> ⊢ (hp_unit l * ∑ r ∈ range (hp_count l), mean fun d => P.wt l r d * some (fun A => F A + H A) (P.set l r d)) = hp_unit l * ∑ x ∈ range (hp_count l), mean fun d => P.wt l x d * (some F (P.set l x d) + some H (P.set l x d))
  simp only [some, mul_add]

#pace Heap.Setup.val_add
theorem val_sum (s : Finset ℕ) (F : ℕ → Finset Site → ℝ) : P.val l (fun A => ∑ c ∈ s, F c A) = ∑ c ∈ s, P.val l (F c) := by
  rw [← sum_fn]; /-> ⊢ P.val l (∑ c ∈ s, F c) = ∑ c ∈ s, P.val l (F c) -/ exact map_sum (AddMonoidHom.mk' (P.val l) fun _ _ => P.val_add) _ _

#pace Heap.Setup.val_sum
theorem wt_le (h : ∀ A, F A ≤ 1.001 ^ #A) (l r d) : P.wt l r d * some F (P.set l r d) ≤ 1 := by
  by_cases n : (P.set l r d).Nonempty <;> simp [some, n]
  --> n : (P.set l r d).Nonempty  ⊢ P.wt l r d * F (P.set l r d) ≤ 1
  exact (mul_le_mul_of_nonneg_left (h _) (P.wt_nonneg ..)).trans (P.known l r d n).le

#pace Heap.Setup.wt_le
theorem sum_at_le (h : ∀ A, F A ≤ 1.001 ^ #A) (n) (f : ℕ → ℕ) :
    hp_unit l * ∑ r ∈ range n, P.at' l (f r) F ≤ hp_unit l * n :=
  mul_le_mul_of_nonneg_left ((sum_le_sum fun _ _ => mean_mono (T := ∅) (P.uses_at ..) (.const 1) (P.wt_le h l _)).trans
    (by simp)) (P.unit_nonneg l)

#pace Heap.Setup.sum_at_le
theorem val_kid (h : c < 49) : P.val (64 * (l + 1) + c) F = P.val l (P.next c (hp_K l) F) := by
  have e := kid_eq h l
  --> e : (¬64 * (l + 1) + c < 64 ∧ (64 * (l + 1) + c) / 64 - 1 = l ∧ (64 * (l + 1) + c) % 64 = c) ∧ hp_cls (64 * (l + 1) + c) = 64 + c ∧ hp_K (64 * (l + 1) + c) = hp_K l + c ∧ hp_unit (64 * (l + 1) + c) = hp_u (64 + c) * hp_unit l ∧ hp_count (64 * (l + 1) + c) = hp_count l * hp_offs (hp_K (64 * (l + 1) + c)) * hp_T (64 + c)
  generalize 64 * (l + 1) + c = k at *
  --> k : ℕ
  --> e : (¬k < 64 ∧ k / 64 - 1 = l ∧ k % 64 = c) ∧ hp_cls k = 64 + c ∧ hp_K k = hp_K l + c ∧ hp_unit k = hp_u (64 + c) * hp_unit l ∧ hp_count k = hp_count l * hp_offs (hp_K k) * hp_T (64 + c)
  --> ⊢ P.val k F = P.val l (P.next c (hp_K l) F)
  let g (o t : ℕ) (p : ℝ × Finset Site) (d : Draw) := letI j := hp_tick (4096 * (64 + c) + t)
    p.1 * (P.last (64 + c) c j d * some F (stick p.2 (P.one c j d) o))
  have v (j A o) := (P.uses_last' (64 + c) c j).map₂ (P.uses_one c j) fun w B => w * some F (stick A B o)
  --> v : ∀ (j : ℕ) (A : Finset Site) (o : ℕ), Uses {Sum.inr 1}ᶜ fun d => P.last (64 + c) c j d * some F (stick A (P.one c j d) o)
  have u (r) := (P.uses_wt' l r).map₂ (P.uses_set l r) Prod.mk
  --> u : ∀ (r : ℕ), Uses Set.univ fun d => (P.wt l r d, P.set l r d)
  have w (r o t) := (u r).map fun p => mean (g o t p)
  --> w : ∀ (r o t : ℕ), Uses Set.univ fun d => mean (g o t (P.wt l r d, P.set l r d))
  let m (r o t : ℕ) := mean fun d => mean (g o t (P.wt l r d, P.set l r d))
  have a (r) : P.at' k r F = m (hp_r k r) (hp_o k r) (r % hp_T (64 + c)) := by
    refine (mean_congr fun d => ?_).trans ((mean_bind (uses_part (u _) 1) (g _ _)
      (fun p => uses_mul (.const _) (v ..)) (by simp)).trans (mean_part (w ..) 1))
    --> d : Draw
    --> ⊢ P.wt k r d * some F (P.set k r d) = g (hp_o k r) (r % hp_T (64 + c)) (P.wt l (hp_r k r) (part d 1), P.set l (hp_r k r) (part d 1)) d
    simp only [set.eq_def P k, wt.eq_def P k, e, if_false, eqn% hp_j, g, mul_assoc]
  have s (A) : some (P.next c (hp_K l) F) A = P.next c (hp_K l) F A := by
    by_cases n : A.Nonempty
    --> n : A.Nonempty
    · simp [some, n]
    --> n : ¬A.Nonempty
    · simp [next, tickets, some, n, mt stick_ne (not_and_of_not_left _ n)]
  simp only [val, a, hp_r, hp_o, e]
  --> ⊢ hp_u (64 + c) * hp_unit l * ∑ x ∈ range (hp_count l * hp_offs (hp_K l + c) * hp_T (64 + c)), m (x / hp_T (64 + c) / hp_offs (hp_K l + c)) (x / hp_T (64 + c) % hp_offs (hp_K l + c)) (x % hp_T (64 + c)) = hp_unit l * ∑ r ∈ range (hp_count l), P.at' l r (P.next c (hp_K l) F)
  rw [sum_div_mod fun r => m (r / _) (r % _), sum_div_mod fun r o => ∑ t ∈ _, m r o t, mul_comm (hp_u _), mul_assoc, mul_sum]
  --> ⊢ hp_unit l * ∑ i ∈ range (hp_count l), hp_u (64 + c) * ∑ b ∈ range (hp_offs (hp_K l + c)), ∑ t ∈ range (hp_T (64 + c)), m i b t = …
  refine congrArg _ (sum_congr rfl fun r _ => ?_)
  --> r : ℕ;  x✝ : r ∈ range (hp_count l)
  --> ⊢ hp_u (64 + c) * ∑ b ∈ range (hp_offs (hp_K l + c)), ∑ t ∈ range (hp_T (64 + c)), m r b t = P.at' l r (P.next c (hp_K l) F)
  rw [sum_comm, sum_congr rfl fun t _ => (mean_sum fun o _ => w r o t).symm, ← mean_sum fun t _ => .sum fun o _ => w r o t,
    ← mean_mul_left]
  --> ⊢ (mean fun d => hp_u (64 + c) * ∑ i ∈ range (hp_T (64 + c)), ∑ i_1 ∈ range (hp_offs (hp_K l + c)), mean (g i_1 i (P.wt l r d, P.set l r d))) = P.at' l r (P.next c (hp_K l) F)
  refine mean_congr fun d => ?_
  --> d : Draw  ⊢ … = P.wt l r d * some (P.next c (hp_K l) F) (P.set l r d)
  rw [s, next, tickets, mul_left_comm]
  --> ⊢ … = hp_u (64 + c) * (P.wt l r d * ∑ t ∈ range (hp_T (64 + c)), mean fun d_1 => P.last (64 + c) c (hp_tick (4096 * (64 + c) + t)) d_1 * ∑ o ∈ range (hp_offs (hp_K l + c)), some F (stick (P.set l r d) (P.one c (hp_tick (4096 * (64 + c) + t)) d_1) o))
  simp only [g, mul_sum, mean_sum fun o _ => v _ _ o, mean_mul_left]

#pace Heap.Setup.val_kid
theorem val_glue (hN : ∀ n ∈ N, ∃ i < hp_n, box i = n) (h0 : ∀ A, 0 ≤ F A) (h : Invar F) :
    P.val l (glue N F) ≤ ∑ c ∈ range 49, P.val (64 * (l + 1) + c) F := by
  rw [sum_congr rfl fun c h => P.val_kid (mem_range.1 h), ← val_sum]
  --> ⊢ P.val l (glue N F) ≤ P.val l fun A => ∑ c ∈ range 49, P.next c (hp_K l) F A
  refine P.val_mono fun A t l => le_trans ?_ (P.le_tickets hN one_lt_two (fun _ _ => sum_nonneg fun _ _ => some_nonneg h0 _)
    fun c B s m => t.sum_le s (add_le_add l m) h0 h)
  --> A : Finset Site;  t : Tidy A;  l : ∑ i, span A i ≤ hp_K l✝
  --> ⊢ glue N F A ≤ ∑ n ∈ N, ∑ g ∈ range (if 1 = 0 then 1 else mult n), ↑(if 1 = 0 then mult n else 1) * ∑ G ∈ polys n, wB G * ∑ t ∈ A - turn (perm6 g) (verts G), F (A ∪ (t +ᵥ turn (perm6 g) (verts G)))
  simp [glue, sumAt]

#pace Heap.Setup.val_glue
omit P in
theorem unc_le (A : Finset Site) : ind (¬Flm.cov A) ≤ 1.001 ^ #A := (ind_le_one _).trans (one_le_pow₀ (by norm_num))

#pace Heap.Setup.unc_le
theorem val_pile (hN : ∀ n ∈ N, ∃ i < hp_n, box i = n) (hL : N ⊆ boxes L) (f : ℕ) (h : hp_K l + 49 * f ≤ s) :
    P.val l (pile N Flm.cov f) ≤ hp_unit l * hp_count l * (1 + hp_M * hp_offs s) ^ f := by
  have u (c) (a : c ∈ range 49) := P.facts.1 (64 + c) (by rw [mem_range] at a; /-> c : ℕ;  a : c < 49  ⊢ 64 + c < 128 -/ omega)
  --> u : ∀ c ∈ range 49, 0 ≤ hp_u (64 + c)
  have : 0 ≤ hp_M := sum_nonneg fun c a => mul_nonneg (u c a) (by simp)
  induction f generalizing l with
  --> h : hp_K l + 49 * 0 ≤ s
  --> ⊢ P.val l (pile N Flm.cov 0) ≤ hp_unit l * ↑(hp_count l) * (1 + hp_M * ↑(hp_offs s)) ^ 0
  | zero => simpa using! P.sum_at_le (fun _ => le_rfl) _ id
  | succ f ih =>
    --> ih : ∀ {l : ℕ}, hp_K l + 49 * f ≤ s → P.val l (pile N Flm.cov f) ≤ hp_unit l * ↑(hp_count l) * (1 + hp_M * ↑(hp_offs s)) ^ f
    --> h : hp_K l + 49 * (f + 1) ≤ s
    --> ⊢ P.val l (pile N Flm.cov (f + 1)) ≤ hp_unit l * ↑(hp_count l) * (1 + hp_M * ↑(hp_offs s)) ^ (f + 1)
    have p : 1 ≤ (1 + hp_M * hp_offs s) ^ f := one_le_pow₀ (le_add_of_nonneg_right (by positivity))
    have := P.unit_nonneg l
    --> this : 0 ≤ hp_unit l
    rw [pile, val_add, pow_succ, ← mul_assoc, mul_one_add]
    --> ⊢ (P.val l fun U => ind ¬Flm.cov U) + P.val l (glue N (pile N Flm.cov f)) ≤ hp_unit l * ↑(hp_count l) * (1 + hp_M * ↑(hp_offs s)) ^ f + hp_unit l * ↑(hp_count l) * (1 + hp_M * ↑(hp_offs s)) ^ f * (hp_M * ↑(hp_offs s))
    generalize (1 + hp_M * hp_offs s) ^ f = x at *
    --> x : ℝ
    --> ih : ∀ {l : ℕ}, hp_K l + 49 * f ≤ s → P.val l (pile N Flm.cov f) ≤ hp_unit l * ↑(hp_count l) * x
    --> p : 1 ≤ x
    --> ⊢ … ≤ hp_unit l * ↑(hp_count l) * x + hp_unit l * ↑(hp_count l) * x * (hp_M * ↑(hp_offs s))
    refine add_le_add ((P.sum_at_le unc_le _ id).trans (le_mul_of_one_le_right (by positivity) p)) ?_
    --> ⊢ P.val l (glue N (pile N Flm.cov f)) ≤ hp_unit l * ↑(hp_count l) * x * (hp_M * ↑(hp_offs s))
    grw [P.val_glue hN (pile_nonneg f) ((Flm.invar_cov P.cov).pile hL f), hp_M, sum_mul, mul_sum]
    --> ⊢ ∑ c ∈ range 49, P.val (64 * (l + 1) + c) (pile N Flm.cov f) ≤ ∑ i ∈ range 49, hp_unit l * ↑(hp_count l) * x * (hp_u (64 + i) * ↑(hp_T (64 + i)) * ↑(hp_offs s))
    refine sum_le_sum fun c a => ?_
    --> c : ℕ;  a : c ∈ range 49
    --> ⊢ … ≤ hp_unit l * ↑(hp_count l) * x * (hp_u (64 + c) * ↑(hp_T (64 + c)) * ↑(hp_offs s))
    have := u c a
    --> this : 0 ≤ hp_u (64 + c)
    rw [mem_range] at a
    --> a : c < 49
    have e := (kid_eq a l).2.2
    --> e : hp_K (64 * (l + 1) + c) = hp_K l + c ∧ hp_unit (64 * (l + 1) + c) = hp_u (64 + c) * hp_unit l ∧ hp_count (64 * (l + 1) + c) = hp_count l * hp_offs (hp_K (64 * (l + 1) + c)) * hp_T (64 + c)
    grw [ih (by omega), e.2.1, e.2.2, show hp_offs (hp_K _) ≤ hp_offs s by unfold hp_offs; /-> ⊢ (hp_K (64 * (l + 1) + c) + 3) * (hp_K (64 * (l + 1) + c) + 3) * (hp_K (64 * (l + 1) + c) + 3) / 27 ≤ (s + 3) * (s + 3) * (s + 3) / 27 -/ gcongr <;> omega]
    --> ⊢ hp_u (64 + c) * hp_unit l * ↑(hp_count l * hp_offs s * hp_T (64 + c)) * x ≤ …
    push_cast; /-> ⊢ hp_u (64 + c) * hp_unit l * (↑(hp_count l) * ↑(hp_offs s) * ↑(hp_T (64 + c))) * x ≤ … -/ linarith

#pace Heap.Setup.val_pile
theorem some_safe {r m d} (h : hp_safe (hp_key l r m d) = 1) : some (ind ¬Flm.cov ·) (P.set l r d) = 0 := by
  rw [some, ← ind_and, ind_neg fun ⟨n, c⟩ => c (((P.known l r d n).fit m).cov P.cov P.kids (P.known l r d n).tidy h)]

#pace Heap.Setup.some_safe
theorem over_block (l r n : ℕ) : Over (hp_block l r n) (hp_unit l * ∑ k ∈ range n, P.at' l (r + k) (ind ¬Flm.cov ·)) := by
  rw [funext (hp_block.eq_def l r n)]
  --> ⊢ Over (fun x => have x_1 := hp_unit l * ↑n; have m := hp_floor 64 (hp_rate l * x_1) + 1; have y := x_1 / ↑m; if 2e-4 < x_1 ∧ y < 1 then ∑ i ∈ range m, hp_dart l (r + randint (part x i) 0 n) y (part (part x i) 0) else x_1) …
  extract_lets x m y
  --> x : ℝ;  m : ℕ;  y : ℝ
  --> ⊢ Over (fun x_1 => if 2e-4 < x ∧ y < 1 then ∑ i ∈ range m, hp_dart l (r + randint (part x_1 i) 0 n) y (part (part x_1 i) 0) else x) …
  split_ifs with h; swap; /-> h : ¬(2e-4 < x ∧ y < 1)  ⊢ Over (fun x_1 => x) (hp_unit l * ∑ k ∈ range n, P.at' l (r + k) fun x => ind ¬Flm.cov x) -/ exact .const (P.sum_at_le unc_le n _)
  --> h : 2e-4 < x ∧ y < 1
  --> ⊢ Over (fun x => ∑ i ∈ range m, hp_dart l (r + randint (part x i) 0 n) y (part (part x i) 0)) …
  have p : 0 < n := Nat.pos_of_ne_zero fun e => by norm_num [x, e] at h
  have y0 : 0 ≤ y := div_nonneg (by linarith [h.1]) (by simp)
  let g (k : ℕ) (d : Draw) := P.wt l (r + k) (part d 0) * some (ind ¬Flm.cov ·) (P.set l (r + k) (part d 0))
  have u (k) : Uses {.inr 0} (g k) := uses_part (P.uses_at l (r + k) _) 0
  have v (r) : Uses .univ (hp_dart l r y) := uses_ite ((P.uses_key ..).map₂ (P.uses_key ..) (hp_safe · = 1 ∨ hp_safe · = 1))
    (.const _) ((P.uses_wt l r).map fun w => -Real.log (1 - y * hp_clip w))
  have w := Uses.randint (j := 0) p (Set.mem_univ _)
  --> w : Uses Set.univ fun d => randint d 0 n
  convert Over.sum fun _ (_ : _ ∈ range m) => Over.of_log ((w.bind g fun k => uses_all (u k)).map (y * ·))
    (w.bind _ fun k => uses_all (uses_part (v (r + k)) 0)) (fun d => ?_) le_rfl using 1
  --> ⊢ … = ∑ i ∈ range m, mean fun d => y * g (randint d 0 n) d
  · rw [mean_mul_left, mean_bind_randint p g u (by simp)]
    --> ⊢ … = ∑ i ∈ range m, y * ((∑ k ∈ range n, mean (g k)) / ↑n)
    simp only [g, mean_part (P.uses_at ..), at', sum_const, card_range, nsmul_eq_mul, y, x]
    --> ⊢ (hp_unit l * ∑ k ∈ range n, mean fun d => P.wt l (r + k) d * some (fun x => ind ¬Flm.cov x) (P.set l (r + k) d)) = ↑m * (hp_unit l * ↑n / ↑m * ((∑ k ∈ range n, mean fun d => P.wt l (r + k) d * some (fun x => ind ¬Flm.cov x) (P.set l (r + k) d)) / ↑n))
    have : 0 < m := Nat.succ_pos _
    field_simp
  --> x✝ : x✝¹ ∈ range m;  d : Draw
  --> ⊢ Real.exp (-hp_dart l (r + randint d 0 n) y (part d 0)) ≤ 1 - y * g (randint d 0 n) d
  simp only [g, hp_dart]
  --> ⊢ Real.exp (-if hp_safe (hp_key l (r + randint d 0 n) 0 (part d 0)) = 1 ∨ hp_safe (hp_key l (r + randint d 0 n) 1 (part d 0)) = 1 then 0 else -Real.log (1 - y * hp_clip (hp_wt l (r + randint d 0 n) (part d 0)))) ≤ 1 - y * (P.wt l (r + randint d 0 n) (part d 0) * some (fun x => ind ¬Flm.cov x) (P.set l (r + randint d 0 n) (part d 0)))
  split_ifs with s
  --> s : hp_safe (hp_key l (r + randint d 0 n) 0 (part d 0)) = 1 ∨ hp_safe (hp_key l (r + randint d 0 n) 1 (part d 0)) = 1
  --> ⊢ Real.exp (-0) ≤ …
  · simp [s.elim P.some_safe P.some_safe]
  --> s : ¬(hp_safe (hp_key l (r + randint d 0 n) 0 (part d 0)) = 1 ∨ hp_safe (hp_key l (r + randint d 0 n) 1 (part d 0)) = 1)
  --> ⊢ Real.exp (- …) ≤ …
  rw [neg_neg, Real.exp_log (sub_pos.2 ((mul_le_of_le_one_right y0 clip_le).trans_lt h.2))]
  --> ⊢ 1 - y * hp_clip (hp_wt l (r + randint d 0 n) (part d 0)) ≤ 1 - y * (P.wt l (r + randint d 0 n) (part d 0) * some (fun x => ind ¬Flm.cov x) (P.set l (r + randint d 0 n) (part d 0)))
  gcongr 1 - y * ?_
  --> ⊢ … * … ≤ hp_clip (hp_wt l (r + randint d 0 n) (part d 0))
  generalize r + _ = r, part d 0 = d
  --> s : ¬(hp_safe (hp_key l (r✝ + randint d✝ 0 n) 0 (part d✝ 0)) = 1 ∨ hp_safe (hp_key l (r✝ + randint d✝ 0 n) 1 (part d✝ 0)) = 1)
  --> ⊢ P.wt l r d * some (fun x => ind ¬Flm.cov x) (P.set l r d) ≤ hp_clip (hp_wt l r d)
  by_cases n : (P.set l r d).Nonempty; swap; /-> p : 0 < n✝;  w : Uses Set.univ fun d => randint d 0 n✝;  s : ¬(hp_safe (hp_key l (r✝ + randint d✝ 0 n✝) 0 (part d✝ 0)) = 1 ∨ hp_safe (hp_key l (r✝ + randint d✝ 0 n✝) 1 (part d✝ 0)) = 1);  n : ¬(P.set l r d).Nonempty -/ simp [some, n, clip_nonneg]
  --> p : 0 < n✝;  w : Uses Set.univ fun d => randint d 0 n✝
  --> s : ¬(hp_safe (hp_key l (r✝ + randint d✝ 0 n✝) 0 (part d✝ 0)) = 1 ∨ hp_safe (hp_key l (r✝ + randint d✝ 0 n✝) 1 (part d✝ 0)) = 1)
  --> n : (P.set l r d).Nonempty
  exact le_max_of_le_right (le_min (P.wt_le unc_le ..)
    ((mul_le_of_le_one_right (P.wt_nonneg ..) ((ind_and ..).ge.trans (ind_le_one _))).trans (P.known l r d n).wt))

#pace Heap.Setup.over_block
theorem over_own (l : ℕ) : Over (hp_own l) (P.val l (ind ¬Flm.cov ·)) := by
  unfold hp_own; simp only [size_eq, key_zero]; split_ifs
  --> h✝ : 18000000000000000000 < ↑(hp_count l)
  --> ⊢ Over (fun d => hp_unit l * ↑(hp_count l)) (P.val l fun x => ind ¬Flm.cov x)
  · exact .const (P.sum_at_le unc_le _ id)
  --> h✝¹ : ¬18000000000000000000 < ↑(hp_count l);  h✝ : hp_rate l * hp_unit l < 1
  --> ⊢ Over (fun d => hp_block l 0 (hp_count l) d) (P.val l fun x => ind ¬Flm.cov x)
  · simpa only [zero_add] using! P.over_block l 0 (hp_count l)
  --> h✝¹ : ¬18000000000000000000 < ↑(hp_count l);  h✝ : ¬hp_rate l * hp_unit l < 1
  --> ⊢ Over (fun d => ∑ x ∈ range (hp_count l), if hp_safe (frames l x) = 1 then 0 else hp_block l x 1 (part d x)) (P.val l fun x => ind ¬Flm.cov x)
  rw [val, mul_sum]
  --> ⊢ Over … (∑ i ∈ range (hp_count l), hp_unit l * P.at' l i fun x => ind ¬Flm.cov x)
  refine .sum (X := fun r d => if hp_safe (frames l r) = 1 then 0 else hp_block l r 1 d) fun r _ => ?_
  --> r : ℕ;  x✝ : r ∈ range (hp_count l)
  --> ⊢ Over (fun d => if hp_safe (frames l r) = 1 then 0 else hp_block l r 1 d) (hp_unit l * P.at' l r fun x => ind ¬Flm.cov x)
  split_ifs with s
  --> s : hp_safe (frames l r) = 1  ⊢ Over (fun d => 0) (hp_unit l * P.at' l r fun x => ind ¬Flm.cov x)
  · exact .const (by simp [at', P.some_safe (key_zero l r _ ▸ s)])
  --> s : ¬hp_safe (frames l r) = 1
  --> ⊢ Over (fun d => hp_block l r 1 d) (hp_unit l * P.at' l r fun x => ind ¬Flm.cov x)
  · simpa using P.over_block l r 1

#pace Heap.Setup.over_own
theorem over_kids (hN : ∀ n ∈ N, ∃ i < hp_n, box i = n) (hL : N ⊆ boxes L) {f : ℕ}
    (h : ∀ l, Over (hp_go f l) (P.val l (pile N Flm.cov f))) (l : ℕ) :
    Over (fun d => ∑ c ∈ range 49, hp_go f (64 * (l + 1) + c) (part d c)) (P.val l (glue N (pile N Flm.cov f))) :=
  over_anti (.sum fun _ _ => h _) (P.val_glue hN (pile_nonneg f) ((Flm.invar_cov P.cov).pile hL f))

#pace Heap.Setup.over_kids
theorem over_go (hN : ∀ n ∈ N, ∃ i < hp_n, box i = n) (hL : N ⊆ boxes L) (f l : ℕ) :
    Over (hp_go f l) (P.val l (pile N Flm.cov f)) := by
  induction f using Nat.strong_induction_on generalizing l with | _ f ih
  --> ih : ∀ m < f, ∀ (l : ℕ), Over (hp_go m l) (P.val l (pile N Flm.cov m))
  rw [funext (hp_go.eq_def f l)]
  --> ⊢ Over (fun x => have x_1 := hp_all f l; if f = 0 ∨ x_1 < hp_tiny then x_1 else hp_own l (part x 0) + ∑ c ∈ range 49, hp_go (f - 1) (64 * (l + 1) + c) (part (part x 1) c)) (P.val l (pile N Flm.cov f))
  dsimp only
  --> ⊢ Over (fun x => if f = 0 ∨ hp_all f l < hp_tiny then hp_all f l else …) (P.val l (pile N Flm.cov f))
  split_ifs with h
  --> h : f = 0 ∨ hp_all f l < hp_tiny  ⊢ Over (fun x => hp_all f l) (P.val l (pile N Flm.cov f))
  · exact .const (by grw [hp_all, size_eq, P.val_pile hN hL f le_rfl])
  --> h : ¬(f = 0 ∨ hp_all f l < hp_tiny)  ⊢ Over (fun x => …) (P.val l (pile N Flm.cov f))
  obtain ⟨f, rfl⟩ := Nat.exists_eq_add_one_of_ne_zero (not_or.1 h).1
  --> ih : ∀ m < f + 1, ∀ (l : ℕ), Over (hp_go m l) (P.val l (pile N Flm.cov m))
  --> h : ¬(f + 1 = 0 ∨ hp_all (f + 1) l < hp_tiny)
  --> ⊢ Over (fun x => hp_own l (part x 0) + ∑ c ∈ range 49, hp_go (f + 1 - 1) (64 * (l + 1) + c) (part (part x 1) c)) (P.val l (pile N Flm.cov (f + 1)))
  rw [pile, val_add]
  --> ⊢ Over … ((P.val l fun U => ind ¬Flm.cov U) + P.val l (glue N (pile N Flm.cov f)))
  simpa only [sum_range_succ _ 1, sum_range_one, one_ne_zero, if_true, if_false] using! Over.sum (s := range 2)
    (X := fun i => if i = 0 then hp_own l else fun d => ∑ c ∈ range 49, hp_go f (64 * (l + 1) + c) (part d c))
    (v := fun i => P.val l (if i = 0 then (ind ¬Flm.cov ·) else glue N (pile N Flm.cov f)))
    fun i _ => by split_ifs; /-> i : ℕ;  x✝ : i ∈ range 2;  h✝ : i = 0  ⊢ Over (hp_own l) (P.val l fun x => ind ¬Flm.cov x) -/ exacts [P.over_own l, P.over_kids hN hL (ih f f.lt_succ_self) l]

#pace Heap.Setup.over_go
theorem over_total (hN : ∀ n ∈ N, ∃ i < hp_n, box i = n) (hL : N ⊆ boxes L) :
    Over (fun d => hp_total d / fn_theta) (heaps N Flm.cov / fn_theta) := by
  have t := theta_pos
  --> t : 0 < fn_theta
  convert over_anti (.sum fun c (_ : c ∈ range 49) => P.over_kids hN hL (P.over_go hN hL 5) c) ?_ using 2 with d
  --> d : Draw
  --> ⊢ hp_total d / fn_theta = ∑ i ∈ range 49, ∑ c ∈ range 49, hp_go 5 (64 * (i + 1) + c) (part (part d i) c)
  · exact mul_div_cancel_right₀ _ t.ne'
  --> ⊢ heaps N Flm.cov / fn_theta ≤ ∑ i ∈ range 49, P.val i (glue N (pile N Flm.cov 5))
  have (c) (h : c ∈ range 49) (F) : P.val c F = P.tickets c c (some F) / 2 / fn_theta := by
    have l : c < 64 := by rw [mem_range] at h; /-> h : c < 49 -/ omega
    simp only [val, tickets, at', hp_unit.eq_def c, hp_count.eq_def c, wt.eq_def P c, set.eq_def P c, eqn% hp_j, hp_cls, if_pos l]
    --> ⊢ (hp_u c * (1 / 2 / fn_theta) * ∑ r ∈ range (hp_T c), mean fun d => P.last c c (hp_tick (4096 * c + r % hp_T c)) d * some F (P.one c (hp_tick (4096 * c + r % hp_T c)) d)) = (hp_u c * ∑ t ∈ range (hp_T c), mean fun d => P.last c c (hp_tick (4096 * c + t)) d * some F (P.one c (hp_tick (4096 * c + t)) d)) / 2 / fn_theta
    rw [sum_congr rfl fun r h => by rw [Nat.mod_eq_of_lt (mem_range.1 h)]]; /-> ⊢ (hp_u c * (1 / 2 / fn_theta) * ∑ r ∈ range (hp_T c), mean fun d => P.last c c (hp_tick (4096 * c + r)) d * some F (P.one c (hp_tick (4096 * c + r)) d)) = … -/ ring
  grw [sum_congr rfl (this · · _), ← sum_div, ← sum_div, heaps_le 5, heapsAt]
  --> ⊢ total N (glue N (pile N Flm.cov 5)) / 2 / fn_theta ≤ (∑ i ∈ range 49, P.tickets i i (some (glue N (pile N Flm.cov 5)))) / 2 / fn_theta
  gcongr
  --> ⊢ total N (glue N (pile N Flm.cov 5)) ≤ ∑ i ∈ range 49, P.tickets i i (some (glue N (pile N Flm.cov 5)))
  simpa [perm6, turn, total, show ⇑(symIso 1 1) = id by ext; simp] using P.le_tickets hN two_pos (F := glue N (pile N Flm.cov 5))
    (fun _ => some_nonneg (glue_nonneg (pile_nonneg 5))) fun _ B t _ => by rw [some, ind_pos t.ne, one_mul]

#pace Heap.Setup.over_total
end Setup
end
end Heap

end

section -- Final.Lower









namespace Final
open Finset Base Bethe Numerics

theorem lower (F : Facts) : Lower fn_bound := by
  have E : Eff.Ok := by constructor <;> simp only [F.all]
  have S : Small.Ok := by constructor <;> simp only [F.all]
  have H : Heap.Setup := by constructor <;> simp only [F.all, Small.pieces S E]
  have θ := F.Final_Par.1
  --> θ : 0 < fn_theta
  have sub : Small.smallBoxes ⊆ boxes 26 := fun n => by rw [Small.mem_smallBoxes, mem_boxes]; /-> n : Fin 3 → ℕ  ⊢ (1 ≤ n 2 ∧ n 2 ≤ n 1 ∧ n 1 ≤ n 0 ∧ n 0 ≤ 16) ∧ n 1 ≤ 8 ∧ n 0 ≤ sm_cmax (n 1) → 1 ≤ n 2 ∧ n 2 ≤ n 1 ∧ n 1 ≤ n 0 ∧ n 0 ≤ 26 -/ omega
  have big : ∀ n ∈ boxes 26 \ Small.smallBoxes, Large.Big n := fun n h => by
    --> n : Fin 3 → ℕ;  h : n ∈ boxes 26 \ Small.smallBoxes  ⊢ Large.Big n
    rw [mem_sdiff, Small.mem_smallBoxes, sm_cmax, le_min_iff] at h
    --> h : n ∈ boxes 26 ∧ ¬((1 ≤ n 2 ∧ n 2 ≤ n 1 ∧ n 1 ≤ n 0 ∧ n 0 ≤ 16) ∧ n 1 ≤ 8 ∧ n 0 ≤ 14 ∧ n 0 ≤ 18 - n 1)
    exact ⟨h.1, fun _ => h.2 (by have := mem_boxes.1 h.1; clear h; /-> x✝ : n 1 ≤ 8 ∧ n 0 ≤ 14 ∧ n 1 + n 0 ≤ 18;  this : 1 ≤ n 2 ∧ n 2 ≤ n 1 ∧ n 1 ≤ n 0 ∧ n 0 ≤ 26  ⊢ (1 ≤ n 2 ∧ n 2 ≤ n 1 ∧ n 1 ≤ n 0 ∧ n 0 ≤ 16) ∧ n 1 ≤ 8 ∧ n 0 ≤ 14 ∧ n 0 ≤ 18 - n 1 -/ omega)⟩
  have bethe := free_le isAnchor_lo (Flm.invar_cov F.Flm_Cov)
    (Flm.hasSum_cov F.Flm_Cov F.Flm_Kids F.Flm_Sum F.chance (fun _ h => h.Flm_Sum) isAnchor_lo) sub (by
      --> ⊢ (∑ n ∈ boxes 26, (∏ i, ↑(n i)) * total {n} fun S => 1.001 ^ #S) ≤ 1e-3
      grw [← sum_sdiff sub, Large.vol_total_le F.Large_Num big, Small.vol_total_le S E]; /-> ⊢ 1e-10 + 1e-4 ≤ 1e-3 -/ norm_num)
  --> bethe : free ≤ ((f0 + ∑ j ∈ range tm_n, tm_c j * nlZB (Flm.region j) + total Small.smallBoxes fun S => ind ¬Flm.cov S) + heaps Small.smallBoxes Flm.cov + total (boxes 26 \ Small.smallBoxes) fun S => 1.001 ^ #S) + ∑' (B : Finset Problem.Site), ind (lo B = 0) * phiB B * ind (∃ i, 26 ≤ span B i)
  have tm := TM.bound (by constructor <;> simp only [F.all]) (by decide) F.chance fun _ h => h.Final_TestL.1
  --> tm : (-1) ^ 1 * (3 * Real.log 2 - f0 - ∑ j ∈ range tm_n, tm_c j * nlZB (TM.region j)) ≤ tm_bound 1
  rw [show TM.region = Flm.region from rfl] at tm
  --> tm : (-1) ^ 1 * (3 * Real.log 2 - f0 - ∑ j ∈ range tm_n, tm_c j * nlZB (Flm.region j)) ≤ tm_bound 1
  have cut := Cut.tail_le F.Cut_Num isAnchor_lo le_rfl
  --> cut : ∑' (B : Finset Problem.Site), ind (lo B = 0) * phiB B * ind (∃ i, 26 ≤ span B i) ≤ 66e-23
  have o := over_list fn_part 4 <| .cons (Eff.over_total E fun _ => Small.fits_of_mem S) <| .cons (Small.over_total S E θ) <|
    .cons (Large.over_total F.Large_Num big θ) <| .cons (H.over_total (fun _ => Small.exists_number S) sub) .nil
  --> o : Over (fun d => ∑ i ∈ range 4, fn_part i (Chance.part d i)) [((total Small.smallBoxes fun B => ind ¬Flm.cov B) - ∑ n ∈ Small.smallBoxes, ↑(mult n) * ∑ G ∈ polys n, Eff.rest n G) / fn_theta, (∑ n ∈ Small.smallBoxes, ↑(mult n) * ∑ G ∈ polys n, Eff.rest n G) / fn_theta, (total (boxes 26 \ Small.smallBoxes) fun x => 1.001 ^ #x) / fn_theta, heaps Small.smallBoxes Flm.cov / fn_theta].sum
  refine le_of_not_gt fun n => not_over fn_rounds.eq_def F.chance (fun _ h => h.Final_NumL.1) (over_sub o ?_)
  --> n : value < fn_bound
  --> ⊢ fn_room / fn_theta ≤ [((total Small.smallBoxes fun B => ind ¬Flm.cov B) - ∑ n ∈ Small.smallBoxes, ↑(mult n) * ∑ G ∈ polys n, Eff.rest n G) / fn_theta, (∑ n ∈ Small.smallBoxes, ↑(mult n) * ∑ G ∈ polys n, Eff.rest n G) / fn_theta, (total (boxes 26 \ Small.smallBoxes) fun x => 1.001 ^ #x) / fn_theta, heaps Small.smallBoxes Flm.cov / fn_theta].sum
  simp only [List.sum_cons, List.sum_nil, add_zero, ← add_div]
  --> ⊢ fn_room / fn_theta ≤ (… - … + (∑ n ∈ Small.smallBoxes, … + (… + heaps Small.smallBoxes Flm.cov))) / fn_theta
  exact div_le_div_of_nonneg_right (by rw [free] at bethe; linarith only [bethe, tm, cut, n, F.Final_NumL.1]) θ.le

#pace Final.lower
end Final

end
theorem main : Facts → Lower (2.062860980494087020099) := Final.lower
```

## Numerical facts for the upper bound

The proof assumes some finite numerical facts, as the proposition `Facts`, with their definitions in the namespace `Numerics`. They were checked in ball arithmetic by a generated program, which isn't shown.

Some assertions are random. `Passes d` says that those hold for a draw `d` of independent uniform numbers, whose law is `Chance.law`. Of them, `Facts` says only that they hold with probability above 10⁻⁹.

## Proof for the upper bound

What is the same as in the lower bound's proof, or nearly so, is left out.

```lean
-- Left out here: 48 repetitive declarations (nth, Rep, basis, …, passes).
def Final.TestU.facts : Prop :=
  True

-- Left out here: 30 repetitive declarations (passes, facts, passes, …, TM_Num).
theorem Facts.Final_TestU (h : Facts) : Final.TestU.facts := ⟨⟩
theorem Passes.Final_TestU {d} (h : Passes d) : Final.TestU.passes d := ⟨h.1, trivial⟩
theorem Facts.Flm_Cov (h : Facts) : Flm.Cov.facts := …  -- left out, as it's much like another proof
theorem Facts.Flm_Red (h : Facts) : Flm.Red.facts := ⟨⟩
theorem Facts.Flm_Kids (h : Facts) : Flm.Kids.facts := …  -- left out, as it's much like another proof
theorem Facts.Flm_Sum (h : Facts) : Flm.Sum.facts := ⟨h.2.2.2.2.2.2.2.2.2.2.2.2.2.2.2.2.2.1, trivial⟩
theorem Passes.Flm_Sum {d} (h : Passes d) : Flm.Sum.passes d := ⟨h.2.1, trivial⟩
theorem Facts.Final_Par (h : Facts) : Final.Par.facts := ⟨h.2.2.2.2.2.2.2.2.2.2.2.2.2.2.2.2.2.2.1, trivial⟩
theorem Facts.Eff_Par (h : Facts) : Eff.Par.facts := ⟨⟩
theorem Facts.Eff_Pat (h : Facts) : Eff.Pat.facts := …  -- left out, as it's much like another proof
theorem Facts.Eff_Eval (h : Facts) : Eff.Eval.facts := ⟨⟩
theorem Facts.Eff_Grow (h : Facts) : Eff.Grow.facts := ⟨⟩
theorem Facts.Eff_Pair (h : Facts) : Eff.Pair.facts := ⟨⟩
theorem Facts.Eff_Num (h : Facts) : Eff.Num.facts := ⟨h.2.2.2.2.2.2.2.2.2.2.2.2.2.2.2.2.2.2.2.2.2.2.2.1, trivial⟩
theorem Facts.Final_NumU (h : Facts) : Final.NumU.facts := ⟨h.2.2.2.2.2.2.2.2.2.2.2.2.2.2.2.2.2.2.2.2.2.2.2.2.1, trivial⟩
theorem Passes.Final_NumU {d} (h : Passes d) : Final.NumU.passes d := ⟨h.2.2.1, trivial⟩
theorem Facts.all (h : Facts) : TM.Jobs.facts ∧
  TM.Trie.facts ∧
  TM.Tree.facts ∧
  TM.Run.facts ∧
  TM.Num.facts ∧
  Final.TestU.facts ∧
  Flm.Cov.facts ∧
  Flm.Red.facts ∧
  Flm.Kids.facts ∧
  Flm.Sum.facts ∧
  Final.Par.facts ∧
  Eff.Par.facts ∧
  Eff.Pat.facts ∧
  Eff.Eval.facts ∧
  Eff.Grow.facts ∧
  Eff.Pair.facts ∧
  Eff.Num.facts ∧
  Final.NumU.facts ∧
  True
 := ⟨h.TM_Jobs, h.TM_Trie, h.TM_Tree, h.TM_Run, h.TM_Num, h.Final_TestU, h.Flm_Cov, h.Flm_Red, h.Flm_Kids, h.Flm_Sum, h.Final_Par, h.Eff_Par, h.Eff_Pat, h.Eff_Eval, h.Eff_Grow, h.Eff_Pair, h.Eff_Num, h.Final_NumU, trivial⟩
theorem Facts.chance (h : Facts) : (1 : ℝ) / 10 ^ 9 < Chance.law.real {d | Passes d} := h.2.2.2.2.2.2.2.2.2.2.2.2.2.2.2.2.2.2.2.2.2.2.2.2.2.1

-- Left out here: 923 repetitive declarations (untuneExpr, hideLets, untuneProof, …, anti).
section
namespace Eff
open Finset Base Bethe Numerics
open Flm (cov)
noncomputable section
variable {n : Fin 3 → ℕ} {g : ℕ → ℕ} {G : Finset Bond} {up way : ℕ}
variable (F : Ok)
include F

theorem Ok.theta' : 0 < ef_theta := F.run.1.2
#pace Eff.Ok.theta'
theorem halves : half up 0 n G + half up 1 n G
    ∈ Set.Icc (min (app (hp_val up) n (word n G)) (min (capAt up 0 n G) (capAt up 1 n G))) (app (hp_val up) n (word n G)) := …  -- left out, as it's much like another proof

#pace Eff.halves
theorem half_zero (h : ef_m up (n 0) (n 1) (n 2) = 0) : half up way n G = 0 := by simp [half, capAt, h, val_nonneg]
#pace Eff.half_zero
theorem seen_zero (h : ef_m up (n 0) (n 1) (n 2) = 0) : seen up n = 0 := by simp [seen, half_zero F h]

#pace Eff.seen_zero
theorem over_box (m : n ∈ grid) : Over (ef_box up way (n 0) (n 1) (n 2))
    ((if up = 0 then 1 else -1) / ef_unit up / 24 * (mult n * ∑ G ∈ (brick n ×ˢ univ).powerset, half up way n G)) := …  -- left out, as it's much like another proof

#pace Eff.over_box
theorem over_round (up way) : Over (ef_round up way)
    ((if up = 0 then 1 else -1) / ef_unit up / 24 * ∑ n ∈ grid, mult n * ∑ G ∈ (brick n ×ˢ univ).powerset, half up way n G) := …  -- left out, as it's much like another proof

#pace Eff.over_round
theorem over_sum (up) : Over (ef_sum up) ((if up = 0 then 1 else -1) * ((∑ r ∈ range 24, ∑ n ∈ grid, seen (up * (r + 2)) n) / 24) / ef_unit up) := …  -- left out, as it's much like another proof

#pace Eff.over_sum
section
variable (hn : Fits n) (m : G ∈ polys n) (c : Codes n g G)
include hn m

include c
theorem val_eq : app (ef_val up) n g = app (ef_graph up) n g * ind ¬cov (verts G) := …  -- left out, as it's much like another proof

#pace Eff.val_eq
end

theorem val_le (hn : Fits n) (h : G ⊆ brick n ×ˢ univ) :
    app (ef_val 1) n (word n G) ≤ if G ∈ polys n then wB G * ind ¬cov (verts G) else 0 := by
  have k {P} := graph_spec F.pat hn h (codes_word hn) 1 (P := P) nofun
  --> k : ∀ {P : ℝ → Prop}, (1 ≠ 0 → P 0) → (1 ≠ 0 → 1 = 2 ∨ G ∈ polys n → ∀ (r : ℝ), 0 ≤ r → r ≤ wB G → P r) → P (app (ef_graph 1) n (word n G))
  split_ifs with m
  --> m : G ∈ polys n  ⊢ app (ef_val 1) n (word n G) ≤ wB G * ind ¬cov (verts G)
  · rw [val_eq F hn m (codes_word hn)]
    --> ⊢ (app (ef_graph 1) n (word n G) * ind ¬cov (verts G)) ≤ wB G * ind ¬cov (verts G)
    exact mul_le_mul_of_nonneg_right (@k (· ≤ _) (fun _ => wB_nonneg G) fun _ _ _ _ => id) (ind_nonneg _)
  --> m : G ∉ polys n  ⊢ app (ef_val 1) n (word n G) ≤ 0
  · rw [app, app30, ef_val]
    exact ite_nonpos le_rfl (@k (· ≤ _) (fun _ => le_rfl) fun _ h => h.elim nofun m.elim)

-- Left out here: 24 repetitive declarations (perm6, turn, dims, …, hasSum_total).
end
end Eff
namespace Bethe
open Finset Base Problem
noncomputable section
section
variable {V : Type*} [DecidableEq V] {Z p : Finset V → ℝ} {g : Finset V → Finset V → ℝ} {A B : Finset V} {v : V}

theorem sum_powerset_ind (h : A ⊆ B) (f : Finset V → ℝ) : ∑ S ∈ A.powerset, f S = ∑ S ∈ B.powerset, f S * ind (S ⊆ A) :=
  sum_subset_zero_on_sdiff (by simpa) (by simp +contextual) (by simp +contextual)

#pace Bethe.sum_powerset_ind
theorem mpos_powerset (h : ∀ S, MPos B (g S)) : MPos B fun A => ∑ S ∈ A.powerset, g S A :=
  (MPos.sum fun S _ => (h S).mul (.subset S)).congr fun _ hA => sum_powerset_ind hA _

#pace Bethe.mpos_powerset
theorem mob_double : mob (fun A => ∑ S ∈ A.powerset, ∑ T ∈ A.powerset, g S T) B
    = ∑ S ∈ B.powerset, ∑ T ∈ B.powerset, g S T * ind (B = S ∪ T) := by
  simp only [← mob_ind, ← mob_mul_left, ← mob_sum]
  --> ⊢ … = mob (fun A => ∑ i ∈ B.powerset, ∑ i_1 ∈ B.powerset, g i i_1 * ind (i ∪ i_1 ⊆ A)) B
  refine mob_congr fun A hA => ?_
  --> A : Finset V;  hA : A ⊆ B
  --> ⊢ ∑ S ∈ A.powerset, ∑ T ∈ A.powerset, g S T = ∑ i ∈ B.powerset, ∑ i_1 ∈ B.powerset, g i i_1 * ind (i ∪ i_1 ⊆ A)
  simp only [sum_powerset_ind hA, sum_mul, union_subset_iff, ind_and]
  --> ⊢ ∑ x ∈ B.powerset, ∑ i ∈ B.powerset, g x i * ind (i ⊆ A) * ind (x ⊆ A) = ∑ x ∈ B.powerset, ∑ x_1 ∈ B.powerset, g x x_1 * (ind (x ⊆ A) * ind (x_1 ⊆ A))
  exact sum_congr rfl fun _ _ => sum_congr rfl fun _ _ => by ring

#pace Bethe.mob_double
variable (h : Shearer Z p)
include h

theorem mpos_ratio₁ (T : Finset V) : MPos B fun A => Z (A \ T) / Z A - 1 := fun C hC => by
  --> ⊢ 0 ≤ mob (fun A => Z (A \ T) / Z A - 1) C
  obtain rfl | ⟨v, hv⟩ := C.eq_empty_or_nonempty
  --> hC : ∅ ⊆ B  ⊢ 0 ≤ mob (fun A => Z (A \ T) / Z A - 1) ∅
  · simp [h.empty]
  --> v : V;  hv : v ∈ C
  · rw [mob_sub, mob_eq_zero (f := fun _ => 1) hv fun _ _ => rfl, sub_zero]; /-> ⊢ 0 ≤ mob (fun A => Z (A \ T) / Z A) C -/ exact h.mpos_ratio B T C hC

#pace Bethe.mpos_ratio₁
theorem mpos_ratio₂ (T : Finset V) :
    MPos B fun A => Z (A \ T) / Z A - 1 - ∑ S ∈ A.powerset, ind (¬Disjoint S T) * p S := by
  induction T using Finset.induction with
  --> ⊢ MPos B fun A => Z (A \ ∅) / Z A - 1 - ∑ S ∈ A.powerset, (ind ¬Disjoint S ∅) * p S
  | empty => simpa using mpos_ratio₁ h ∅
  | insert v T hv ih =>
    --> v : V;  hv : v ∉ T
    --> ih : MPos B fun A => Z (A \ T) / Z A - 1 - ∑ S ∈ A.powerset, (ind ¬Disjoint S T) * p S
    --> ⊢ MPos B fun A => Z (A \ insert v T) / Z A - 1 - ∑ S ∈ A.powerset, (ind ¬Disjoint S (insert v T)) * p S
    refine (ih.add (mpos_powerset fun S => (mpos_ratio₁ h (T ∪ S)).smul
      (mul_nonneg (ind_nonneg (v ∈ S ∧ Disjoint S T)) (h.nonneg S)))).congr fun A _ => ?_
    --> A : Finset V;  x✝ : A ⊆ B
    --> ⊢ … = Z (A \ T) / Z A - 1 - ∑ S ∈ A.powerset, (ind ¬Disjoint S T) * p S + ∑ S ∈ A.powerset, ind (v ∈ S ∧ Disjoint S T) * p S * (Z (A \ (T ∪ S)) / Z A - 1)
    have e (S) : ind (¬Disjoint S (insert v T)) = ind (¬Disjoint S T) + ind (v ∈ S ∧ Disjoint S T) := by
      by_cases a : v ∈ S <;> by_cases b : Disjoint S T <;> simp [a, b]
    have k : Z (A \ insert v T) = Z (A \ T) + ∑ S ∈ A.powerset, ind (v ∈ S ∧ Disjoint S T) * p S * Z (A \ (T ∪ S)) := by
      rw [sdiff_insert, h.step]
      --> ⊢ Z (A \ T) + ∑ S ∈ (A \ T).powerset with v ∈ S, p S * Z ((A \ T) \ S) = …
      simp only [ind_eq_ite, ite_mul, zero_mul, one_mul, ← sum_filter, sdiff_sdiff_left]
      --> ⊢ Z (A \ T) + ∑ x ∈ (A \ T).powerset with v ∈ x, p x * Z (A \ (T ⊔ x)) = Z (A \ T) + ∑ a ∈ A.powerset with v ∈ a ∧ Disjoint a T, p a * Z (A \ (T ∪ a))
      congr 2; ext; simp [subset_sdiff]; clear * -; /-> ⊢ (a✝ ⊆ A ∧ Disjoint a✝ T) ∧ v ∈ a✝ ↔ a✝ ⊆ A ∧ v ∈ a✝ ∧ Disjoint a✝ T -/ grind only
    simp only [e, k, add_div, sum_div, add_mul, mul_sub_one, sum_add_distrib, sum_sub_distrib, mul_div_assoc]
    --> ⊢ Z (A \ T) / Z A + ∑ x ∈ A.powerset, ind (v ∈ x ∧ Disjoint x T) * p x * (Z (A \ (T ∪ x)) / Z A) - 1 - (∑ x ∈ A.powerset, (ind ¬Disjoint x T) * p x + ∑ x ∈ A.powerset, ind (v ∈ x ∧ Disjoint x T) * p x) = Z (A \ T) / Z A - 1 - ∑ x ∈ A.powerset, (ind ¬Disjoint x T) * p x + (∑ x ∈ A.powerset, ind (v ∈ x ∧ Disjoint x T) * p x * (Z (A \ (T ∪ x)) / Z A) - ∑ x ∈ A.powerset, ind (v ∈ x ∧ Disjoint x T) * p x)
    ring

#pace Bethe.mpos_ratio₂
theorem le_mob_log₂ (hv : v ∈ B) : p B + (∑ S ∈ B.powerset, p S * ∑ T ∈ B.powerset, p T * ind (B = S ∪ T ∧ ¬Disjoint S T)) / 2
    ≤ mob (fun A => -Real.log (Z A)) B := by
  have x := h.mpos_pop B v
  --> x : MPos B fun A => 1 - Z A / Z (A.erase v)
  have q (S) := mul_nonneg (ind_nonneg (v ∈ S)) (h.nonneg S)
  --> q : ∀ (S : Finset V), 0 ≤ ind (v ∈ S) * p S
  have a := MPos.hasSum (fun n : ℕ => (x.pow (n + 2 + 1)).smul (c := ((n + 2 : ℕ) + 1)⁻¹) (by positivity)) fun A hA =>
    ((hasSum_nat_add_iff' 2).2 (log_hasSum (x.nonneg hA)
      (sub_lt_self _ (div_pos (h.pos _) (h.pos _))))).congr_fun fun _ => inv_mul_eq_div _ _
  --> a : MPos B fun A => -Real.log (1 - (1 - Z A / Z (A.erase v))) - ∑ i ∈ range 2, (1 - Z A / Z (A.erase v)) ^ (i + 1) / (↑i + 1)
  have b := mpos_powerset (B := B) fun S => ((mpos_ratio₂ h S).erase (v := v)).smul (q S)
  --> b : MPos B fun A => ∑ S ∈ A.powerset, ind (v ∈ S) * p S * (Z (A.erase v \ S) / Z (A.erase v) - 1 - ∑ S_1 ∈ (A.erase v).powerset, (ind ¬Disjoint S_1 S) * p S_1)
  have c := (mpos_powerset fun S => ((mpos_ratio₁ h S).erase (v := v)).smul (q S)).mul
    (x.add (mpos_powerset fun S => MPos.one.smul (q S)))
  --> c : MPos B fun A => (∑ S ∈ A.powerset, ind (v ∈ S) * p S * (Z (A.erase v \ S) / Z (A.erase v) - 1)) * (1 - Z A / Z (A.erase v) + ∑ S ∈ A.powerset, ind (v ∈ S) * p S * 1)
  let g (S T : Finset V) := ind (v ∈ S) * p S * (ind (v ∉ T) * (ind (¬Disjoint T S) * p T)) + ind (v ∈ S) * p S * (ind (v ∈ T) * p T) / 2
  have k := ((a.add b).add (c.smul one_half_pos.le)).congr (g := fun A => -Real.log (Z A) + Real.log (Z (A.erase v))
    - ∑ S ∈ A.powerset, ind (v ∈ S) * p S - ∑ S ∈ A.powerset, ∑ T ∈ A.powerset, g S T) (fun A _ => ?_) B Subset.rfl <;> clear a b c
  --> k : 0 ≤ mob (fun A => -Real.log (Z A) + Real.log (Z (A.erase v)) - ∑ S ∈ A.powerset, ind (v ∈ S) * p S - ∑ S ∈ A.powerset, ∑ T ∈ A.powerset, g S T) B
  · rw [mob_sub, mob_sub, mob_add, mob_eq_zero (f := fun A => Real.log (Z (A.erase v))) hv (by simp), mob_double,
      mob_unique (g := fun S => ind (v ∈ S) * p S) fun _ _ => rfl, ind_pos hv] at k
    --> k : 0 ≤ mob (fun A => -Real.log (Z A)) B + 0 - 1 * p B - ∑ S ∈ B.powerset, ∑ T ∈ B.powerset, g S T * ind (B = S ∪ T)
    have e (S T) : p S * (p T * ind (B = S ∪ T ∧ ¬Disjoint S T)) = g S T * ind (B = S ∪ T) + g T S * ind (B = T ∪ S) := by
      obtain rfl | n := eq_or_ne B (S ∪ T)
      --> hv : v ∈ S ∪ T;  x : MPos (S ∪ T) fun A => 1 - Z A / Z (A.erase v)
      --> k : 0 ≤ mob (fun A => -Real.log (Z A)) (S ∪ T) + 0 - 1 * p (S ∪ T) - ∑ S_1 ∈ (S ∪ T).powerset, ∑ T_1 ∈ (S ∪ T).powerset, g S_1 T_1 * ind (S ∪ T = S_1 ∪ T_1)
      --> ⊢ p S * (p T * ind (S ∪ T = S ∪ T ∧ ¬Disjoint S T)) = g S T * ind (S ∪ T = S ∪ T) + g T S * ind (S ∪ T = T ∪ S)
      · have d := @not_disjoint_iff.2 ∘ Exists.intro (p := fun v => v ∈ S ∧ v ∈ T) v
        --> d : v ∈ S ∧ v ∈ T → ¬Disjoint S T
        by_cases a : v ∈ S <;> by_cases b : v ∈ T <;> simp [a, b] at d hv <;>
          simp [g, a, b, d, union_comm T, disjoint_comm (a := T), mul_comm, mul_left_comm]
      --> n : B ≠ S ∪ T
      · simp [n, union_comm T]
    simp only [mul_sum, e, sum_add_distrib]
    --> ⊢ p B + (∑ x ∈ B.powerset, ∑ x_1 ∈ B.powerset, g x x_1 * ind (B = x ∪ x_1) + ∑ x ∈ B.powerset, ∑ x_1 ∈ B.powerset, g x_1 x * ind (B = x_1 ∪ x)) / 2 ≤ mob (fun A => -Real.log (Z A)) B
    linarith only [k, @sum_comm _ _ _ _ B.powerset B.powerset fun S T => g S T * ind (B = S ∪ T)]
  --> A : Finset V;  x✝ : A ⊆ B  ⊢ (long)
  have e : ∑ S ∈ A.powerset, ind (v ∈ S) * p S * (Z (A.erase v \ S) / Z (A.erase v)) = 1 - Z A / Z (A.erase v) := by
    rw [h.one_sub_ratio, sum_filter]
    --> ⊢ … = ∑ a ∈ A.powerset, if v ∈ a then p a * (Z (A \ a) / Z (A.erase v)) else 0
    exact sum_congr rfl fun S _ => by split_ifs with m <;> simp [m, erase_sdiff_comm]
  have f (f : Finset V → ℝ) : ∑ T ∈ (A.erase v).powerset, f T = ∑ T ∈ A.powerset, ind (v ∉ T) * f T :=
    sum_subset_zero_on_sdiff (by simp [erase_subset]) (by simp +contextual [subset_erase]) (by simp +contextual [subset_erase])
  simp only [g, f, mul_sub, mul_one, sum_sub_distrib, e, sum_add_distrib, ← sum_div, ← mul_sum, ← sum_mul, sum_range_succ,
    sum_range_zero, sub_sub_cancel, Real.log_div (h.pos _).ne' (h.pos _).ne']
  push_cast; ring
#pace Bethe.le_mob_log₂
end

variable {G H : Finset Bond} {B : Finset Site}

/-- The weight of the heaps of two polymers whose union is `G`. -/
def pairs (G : Finset Bond) : ℝ := (∑ x ∈ G.powerset ×ˢ G.powerset with x.1 ∪ x.2 = G, wB x.1 * wB x.2) / 2

theorem ww_nonneg : 0 ≤ wB G * wB H := mul_nonneg (wB_nonneg G) (wB_nonneg H)
#pace Bethe.ww_nonneg
theorem pairs_nonneg : 0 ≤ pairs G := div_nonneg (sum_nonneg' fun _ => ww_nonneg) zero_le_two

#pace Bethe.pairs_nonneg
theorem verts_union : verts (G ∪ H) = verts G ∪ verts H := by simp only [verts, image_union, union_union_union_comm]

#pace Bethe.verts_union
theorem IsPoly.meet (h : IsPoly (G ∪ H)) (a : IsPoly G) (b : IsPoly H) : ¬Disjoint (verts G) (verts H) := fun d => by
  --> ⊢ False
  obtain ⟨x, hx⟩ := a.verts_nonempty
  --> x : Site;  hx : x ∈ verts G
  obtain ⟨y, hy⟩ := b.verts_nonempty
  --> y : Site;  hy : y ∈ verts H
  have k {G e} (m : e ∈ G) := mem_bonds.1 (subset_bonds.2 Subset.rfl m)
  --> k : ∀ {G : Finset Bond} {e : Bond}, e ∈ G → e.1 ∈ verts G ∧ tip e ∈ verts G
  rw [disjoint_right] at d
  --> d : ∀ ⦃a : Site⦄, a ∈ verts H → a ∉ verts G
  exact d hy (h.conn (· ∈ verts G) (forall_mem_union.2 ⟨fun _ m => iff_of_true (k m).1 (k m).2,
    fun _ m => iff_of_false (d (k m).1) (d (k m).2)⟩) x (by simp [verts_union, hx]) y (by simp [verts_union, hy]) hx)

#pace Bethe.IsPoly.meet
theorem sum_pB (f : Finset Site → ℝ) : ∑ S ∈ B.powerset, pB S * f S = ∑ G ∈ (bonds B).powerset, wB G * f (verts G) := by
  refine (sum_congr rfl fun S m => (sum_mul ..).trans (sum_congr (ext fun G => ?_) ?_)).trans
    (sum_fiberwise_of_maps_to (g := verts) ?_ _) <;> simp_all [subset_bonds]

#pace Bethe.sum_pB
theorem sum_pairs_le {s : Finset (Finset Bond)} (n : B.Nonempty) (h : ∀ G ∈ s, IsPoly G ∧ verts G = B) :
    pB B + ∑ G ∈ s, pairs G ≤ phiB B := by
  refine le_trans ?_ (le_mob_log₂ shearerB n.choose_spec)
  --> ⊢ pB B + ∑ G ∈ s, pairs G ≤ pB B + (∑ S ∈ B.powerset, pB S * ∑ T ∈ B.powerset, pB T * ind (B = S ∪ T ∧ ¬Disjoint S T)) / 2
  simp only [pairs, ← sum_div, sum_pB]
  --> ⊢ pB B + (∑ i ∈ s, ∑ x ∈ i.powerset ×ˢ i.powerset with x.1 ∪ x.2 = i, wB x.1 * wB x.2) / 2 ≤ pB B + (∑ G ∈ (bonds B).powerset, wB G * ∑ G_1 ∈ (bonds B).powerset, wB G_1 * ind (B = verts G ∪ verts G_1 ∧ ¬Disjoint (verts G) (verts G_1))) / 2
  gcongr _ + ?_ / 2
  --> ⊢ ∑ i ∈ s, … ≤ ∑ G ∈ (bonds B).powerset, …
  simp only [mul_sum, ← mul_assoc]
  --> ⊢ … ≤ ∑ x ∈ (bonds B).powerset, ∑ x_1 ∈ (bonds B).powerset, wB x * wB x_1 * ind (B = verts x ∪ verts x_1 ∧ ¬Disjoint (verts x) (verts x_1))
  grw [← sum_product', sum_le_sum fun G m => have k := powerset_mono.2 (subset_bonds.2 (h G m).2.subset)
    sum_le_sum_of_subset_of_nonneg (filter_subset_filter _ (product_subset_product k k)) fun _ _ _ => ww_nonneg,
    sum_fiberwise_eq_sum_filter, sum_filter]
  --> ⊢ (∑ a ∈ (bonds B).powerset ×ˢ (bonds B).powerset, if a.1 ∪ a.2 ∈ s then wB a.1 * wB a.2 else 0) ≤ ∑ x ∈ (bonds B).powerset ×ˢ (bonds B).powerset, wB x.1 * wB x.2 * ind (B = verts x.1 ∪ verts x.2 ∧ ¬Disjoint (verts x.1) (verts x.2))
  refine sum_le_sum fun x _ => ?_
  --> x : Finset Bond × Finset Bond;  x✝ : x ∈ (bonds B).powerset ×ˢ (bonds B).powerset
  --> ⊢ (if x.1 ∪ x.2 ∈ s then wB x.1 * wB x.2 else 0) ≤ …
  split_ifs with m
  --> m : x.1 ∪ x.2 ∈ s
  --> ⊢ wB x.1 * wB x.2 ≤ wB x.1 * wB x.2 * ind (B = verts x.1 ∪ verts x.2 ∧ ¬Disjoint (verts x.1) (verts x.2))
  · by_cases a : IsPoly x.1 ∧ IsPoly x.2
    --> a : IsPoly x.1 ∧ IsPoly x.2
    · rw [ind_pos ⟨(h _ m).2 ▸ verts_union, (h _ m).1.meet a.1 a.2⟩, mul_one]
    --> a : ¬(IsPoly x.1 ∧ IsPoly x.2)
    · obtain a | a := not_and_or.1 a <;> simp [wB_eq_zero a]
  --> m : x.1 ∪ x.2 ∉ s
  --> ⊢ 0 ≤ wB x.1 * wB x.2 * ind (B = verts x.1 ∪ verts x.2 ∧ ¬Disjoint (verts x.1) (verts x.2))
  · exact mul_nonneg ww_nonneg (ind_nonneg _)

#pace Bethe.sum_pairs_le
/-- `le_free` with the pairs. -/
theorem le_free₂ {α cov P N L} (hα : IsAnchor α) (hc : Invar cov) (hP : HasSum (fun B => α B * phiB B * ind (cov B)) P)
    (hN : N ⊆ boxes L) : f0 + P + ∑ n ∈ N, mult n * ∑ G ∈ polys n, (wB G + pairs G) * ind (¬cov (verts G)) ≤ free := by
  have i : Invar fun S => phiB S / pB S := ⟨by simp, by simp [phiB_iso, pB_iso]⟩
  rw [add_assoc, ← le_sub_iff_add_le']
  --> ⊢ (P + ∑ n ∈ N, ↑(mult n) * ∑ G ∈ polys n, (wB G + pairs G) * ind ¬cov (verts G)) ≤ free - f0
  refine le_trans (add_le_add_right (sum_le_sum fun n _ => mul_le_mul_of_nonneg_left ?_ (Nat.cast_nonneg _)) P)
    (hasSum_le (fun B => ?_) (hP.add (hasSum_total hα hN (i.map₂ hc (· * ind ¬·)) fun S =>
      mul_nonneg (div_nonneg (phiB_nonneg S) (pB_nonneg S)) (ind_nonneg _))) (hasSum_phiB hα))
  --> n : Fin 3 → ℕ;  x✝ : n ∈ N
  --> ⊢ (∑ G ∈ polys n, …) ≤ ∑ G ∈ polys n, wB G * (phiB (verts G) / pB (verts G) * ind ¬cov (verts G))
  · simp only [← sum_fiberwise_of_maps_to (s := polys n) fun _ => mem_image_of_mem verts]
    --> ⊢ (∑ j ∈ image verts (polys n), ∑ G ∈ polys n with verts G = j, …) ≤ ∑ j ∈ image verts (polys n), ∑ G ∈ polys n with verts G = j, …
    refine sum_le_sum (forall_mem_image.2 fun G m => ?_)
    --> G : Finset Bond;  m : G ∈ polys n
    --> ⊢ (∑ G ∈ polys n with verts G = verts G, …) ≤ ∑ G ∈ polys n with verts G = verts G, …
    have p := mem_polys'.1 m
    --> p : IsPoly G ∧ dims (verts G) = n ∧ lo (verts G) = 0
    have e : ∑ H ∈ polys n with verts H = verts G, wB H = pB (verts G) :=
      sum_subset (by simp +contextual [subset_iff (s₂ := filter ..), subset_bonds]) fun H a b =>
        wB_eq_zero fun c => b (by simp [mem_polys', (mem_filter.1 a).2, p, c])
    have k (u : Finset Bond → ℝ) (f : Finset Site → ℝ) := (sum_congr rfl fun H (m : H ∈ {H ∈ polys n | verts H = verts G}) =>
      congrArg (u H * f ·) (mem_filter.1 m).2).trans (sum_mul ..).symm
    --> k : ∀ (u : Finset Bond → ℝ) (f : Finset Site → ℝ), ∑ H ∈ polys n with verts H = verts G, u H * f (verts H) = (∑ i ∈ polys n with verts i = verts G, u i) * f (verts G)
    rw [k _ (ind ¬cov ·), k _ fun S => phiB S / pB S * ind ¬cov S, sum_add_distrib, ← mul_assoc, e, mul_div_cancel₀ _
      (e ▸ sum_pos' (fun H _ => wB_nonneg H) ⟨G, mem_filter.2 ⟨m, rfl⟩, p.1.wB_pos⟩ : 0 < pB _).ne']
    --> ⊢ ((pB (verts G) + ∑ x ∈ polys n with verts x = verts G, pairs x) * ind ¬cov (verts G)) ≤ phiB (verts G) * ind ¬cov (verts G)
    exact mul_le_mul_of_nonneg_right (sum_pairs_le p.1.verts_nonempty (by simp +contextual [mem_polys'])) (ind_nonneg _)
  --> B : Finset Site
  --> ⊢ α B * phiB B * ind (cov B) + α B * (pN N B * (phiB B / pB B * ind ¬cov B)) ≤ α B * phiB B
  · have := mul_nonneg (mul_nonneg (hα.nonneg B) (phiB_nonneg B)) (ind_nonneg (¬cov B))
    --> this : 0 ≤ α B * phiB B * ind ¬cov B
    have := mul_le_of_le_one_right this (div_le_one_of_le₀ (a := pN N B) (mul_le_of_le_one_left (pB_nonneg B) (ind_le_one _)) (pB_nonneg B))
    --> this : (α B * phiB B * ind ¬cov B) * (pN N B / pB B) ≤ α B * phiB B * ind ¬cov B
    rw [ind_not] at this ⊢; /-> this : α B * phiB B * (1 - ind (cov B)) * (pN N B / pB B) ≤ α B * phiB B * (1 - ind (cov B))  ⊢ α B * phiB B * ind (cov B) + α B * (pN N B * (phiB B / pB B * (1 - ind (cov B)))) ≤ α B * phiB B -/ linear_combination this

#pace Bethe.le_free₂
end
end Bethe

end

section -- Eff.Upper



/-! The upper side's estimate of the single polymers and the pairs. -/
namespace Eff
open Finset Base Bethe Numerics
open Flm (cov)
variable {n : Fin 3 → ℕ} {g : ℕ → ℕ} {G : Finset Bond}

theorem le_pairs {s : Finset ℕ} (H : ℕ → Finset Bond)
    (h : ∀ r ∈ s, H (2 * r) ∪ H (2 * r + 1) = G ∧ ∀ a < 2, ∀ k < 2 * r + a, H k ≠ H (2 * r + a)) :
    ∑ r ∈ s, wB (H (2 * r)) * wB (H (2 * r + 1)) ≤ pairs G := by
  rw [pairs, le_div_iff₀ two_pos]
  --> ⊢ (∑ r ∈ s, wB (H (2 * r)) * wB (H (2 * r + 1))) * 2 ≤ ∑ x ∈ G.powerset ×ˢ G.powerset with x.1 ∪ x.2 = G, wB x.1 * wB x.2
  refine le_trans ?_ (sum_le_sum_of_subset_of_nonneg (s := (s ×ˢ range 2).image fun x => (H (2 * x.1 + x.2), H (2 * x.1 + (1 - x.2))))
    (image_subset_iff.2 fun ⟨r, a⟩ m => ?_) fun _ _ _ => ww_nonneg)
  --> ⊢ … ≤ ∑ i ∈ image (fun x => (H (2 * x.1 + x.2), H (2 * x.1 + (1 - x.2)))) (s ×ˢ range 2), wB i.1 * wB i.2
  · rw [sum_image, sum_product, sum_mul]
    --> ⊢ ∑ i ∈ s, wB (H (2 * i)) * wB (H (2 * i + 1)) * 2 ≤ ∑ x ∈ s, ∑ y ∈ range 2, wB (H (2 * (x, y).1 + (x, y).2), H (2 * (x, y).1 + (1 - (x, y).2))).1 * wB (H (2 * (x, y).1 + (x, y).2), H (2 * (x, y).1 + (1 - (x, y).2))).2
    · exact sum_le_sum fun r _ => by simp [sum_range_succ]; /-> r : ℕ;  x✝ : r ∈ s  ⊢ wB (H (2 * r)) * wB (H (2 * r + 1)) * 2 ≤ wB (H (2 * r)) * wB (H (2 * r + 1)) + wB (H (2 * r + 1)) * wB (H (2 * r)) -/ linarith
    --> ⊢ Set.InjOn (fun x => (H (2 * x.1 + x.2), H (2 * x.1 + (1 - x.2)))) ↑(s ×ˢ range 2)
    intro ⟨r, a⟩ u ⟨l, b⟩ v e
    --> r a : ℕ;  u : (r, a) ∈ ↑(s ×ˢ range 2);  l b : ℕ;  v : (l, b) ∈ ↑(s ×ˢ range 2)
    --> e : (fun x => (H (2 * x.1 + x.2), H (2 * x.1 + (1 - x.2)))) (r, a) = (fun x => (H (2 * x.1 + x.2), H (2 * x.1 + (1 - x.2)))) (l, b)
    --> ⊢ (r, a) = (l, b)
    simp only [mem_coe, mem_product, mem_range, Prod.mk_inj] at u v e ⊢
    --> u : r ∈ s ∧ a < 2;  v : l ∈ s ∧ b < 2
    --> e : H (2 * r + a) = H (2 * l + b) ∧ H (2 * r + (1 - a)) = H (2 * l + (1 - b))  ⊢ r = l ∧ a = b
    have := mt ((h r u.1).2 a u.2 _) (not_not.2 e.1.symm); have := mt ((h l v.1).2 b v.2 _) (not_not.2 e.1)
    --> this✝ : ¬2 * l + b < 2 * r + a;  this : ¬2 * r + a < 2 * l + b
    omega
  --> x✝ : ℕ × ℕ;  r a : ℕ;  m : (r, a) ∈ s ×ˢ range 2
  --> ⊢ (H (2 * (r, a).1 + (r, a).2), H (2 * (r, a).1 + (1 - (r, a).2))) ∈ {x ∈ G.powerset ×ˢ G.powerset | x.1 ∪ x.2 = G}
  · rw [mem_product, mem_range] at m
    --> m : (r, a).1 ∈ s ∧ (r, a).2 < 2
    obtain rfl | rfl := Nat.le_one_iff_eq_zero_or_eq_one.1 (Nat.le_of_lt_succ m.2) <;> simp [← (h r m.1).1, union_comm, -powerset_union]

#pace Eff.le_pairs
theorem sum_pair (F : Eff.Pat.facts) (hn : Fits n) (sub : G ⊆ brick n ×ˢ univ) (c : Codes n g G) (R : Finset ℕ) :
    ∑ r ∈ R, app (hp_pair r) n g ≤ pairs G := by
  conv => enter [1, 2, r]; rw [app, app30, eqn% hp_pair]
  extract_lets u; name_lets; clear_value raw K
  --> u : ℕ → ℕ;  Q : ℕ;  step byte : ℕ → ℕ;  ends : ℕ → ℕ → ℕ;  col : ℕ → ℕ;  V : ℕ;  rk spot : ℕ → ℕ
  --> nb : ℕ → ℕ → ℕ;  adj : ℕ → ℕ;  fill : ℕ → ℕ → ℕ → ℕ → ℕ;  split : ℕ → ℕ → ℕ;  far : ℕ → ℕ
  --> way : ℕ → ℕ → ℕ;  K : ℕ;  side : ℕ → ℕ;  keep raw h : ℕ → ℕ → ℕ;  bad : ℕ → ℕ;  w : ℕ → ℝ
  --> ⊢ (∑ r ∈ R, if r < K ∧ bad (2 * r) = 0 then w (2 * r) * w (2 * r + 1) else 0) ≤ pairs G
  let H (i) := decode n (raw i)
  have e (i) : h i = word n (H i) := funext (codes_decode.clean decode_subset)
  have k (i) : Codes n (h i) (H i) := e i ▸ codes_word hn
  have l (i) : w i ≤ wB (H i) := graph_spec F hn decode_subset (k i) 2 (P := (· ≤ _)) nofun (fun _ => wB_nonneg _) fun _ _ _ _ => id
  rw [← sum_filter]
  --> ⊢ ∑ a ∈ R with a < K ∧ bad (2 * a) = 0, w (2 * a) * w (2 * a + 1) ≤ pairs G
  refine (sum_le_sum fun r _ => mul_le_mul (l _) (l _) (graph_nonneg 2 n (g := h _)) (wB_nonneg _)).trans (le_pairs H fun r m => ?_)
  --> r : ℕ;  m : r ∈ {a ∈ R | a < K ∧ bad (2 * a) = 0}
  --> ⊢ H (2 * r) ∪ H (2 * r + 1) = G ∧ ∀ a < 2, ∀ k < 2 * r + a, H k ≠ H (2 * r + a)
  replace m := (mem_filter.1 m).2.2
  --> m : bad (2 * r) = 0
  simp only [bad, Nat.add_eq_zero_iff, tests_iff, test_iff] at m
  --> m : (∀ i < 24 * Q, ef_bit (u (i / 64)) (i % 64) = max (ef_bit (h (2 * r) (i / 64)) (i % 64)) (ef_bit (h (2 * r + 1) (i / 64)) (i % 64))) ∧ ∀ i < 2, ∀ i_1 < 2 * r + i, (1 - ∑ j ∈ range 30, if h i_1 j = h (2 * r + i) j then 0 else 1) = 0
  refine ⟨(Codes.decode (fun x hx y hy z hz i => ?_) (union_subset decode_subset decode_subset)).symm.trans ((c.sel hn).decode sub),
    fun a p i q d => by simpa [e, d] using m.2 a p i q⟩
  --> x : ℕ;  hx : x < n 0;  y : ℕ;  hy : y < n 1;  z : ℕ;  hz : z < n 2;  i : Fin 3
  --> ⊢ (pt x y z, i) ∈ decode n (raw (2 * r)) ∪ decode n (raw (2 * r + 1)) ↔ bit (sel g) (24 * (x * n 1 + y) + 8 * ↑i + z) = 1
  have b : bit (sel g) _ = max (bit (h _) _) (bit (h _) _) :=
    m.1 (24 * (x * n 1 + y) + 8 * i + z) (by have := col_lt hx hy; have := hn.2.2.1; /-> this✝ : x * n 1 + y < n 0 * n 1;  this : n 2 ≤ 8  ⊢ 24 * (x * n 1 + y) + 8 * ↑i + z < 24 * Q -/ omega)
  --> b : bit (sel g) (24 * (x * n 1 + y) + 8 * ↑i + z) = max (bit (h (2 * r)) (24 * (x * n 1 + y) + 8 * ↑i + z)) (bit (h (2 * r + 1)) (24 * (x * n 1 + y) + 8 * ↑i + z))
  have o {a b : ℕ} : max (a % 2) (b % 2) = 1 ↔ a % 2 = 1 ∨ b % 2 = 1 := by
    obtain p | p := a.mod_two_eq_zero_or_one <;> obtain q | q := b.mod_two_eq_zero_or_one <;> simp [p, q]
  rw [mem_union, k _ x hx y hy z hz, k _ x hx y hy z hz, b]; /-> ⊢ bit (h (2 * r)) (24 * (x * n 1 + y) + 8 * ↑i + z) = 1 ∨ bit (h (2 * r + 1)) (24 * (x * n 1 + y) + 8 * ↑i + z) = 1 ↔ max (bit (h (2 * r)) (24 * (x * n 1 + y) + 8 * ↑i + z)) (bit (h (2 * r + 1)) (24 * (x * n 1 + y) + 8 * ↑i + z)) = 1 -/ exact o.symm

#pace Eff.sum_pair
theorem sum_val (F : Ok) (hn : Fits n) (h : G ⊆ brick n ×ˢ univ) :
    ∑ r ∈ range 24, app (hp_val (r + 2)) n (word n G) ≤ 24 * if G ∈ polys n then (wB G + pairs G) * ind ¬cov (verts G) else 0 := by
  have v := val_le F hn h
  --> v : app (ef_val 1) n (word n G) ≤ if G ∈ polys n then wB G * ind ¬cov (verts G) else 0
  have e (r) : app (hp_val (r + 2)) n (word n G)
      ≤ app (ef_val 1) n (word n G) + 24 * min (app (ef_val 1) n (word n G)) (app (hp_pair r) n (word n G)) := by
    have := le_min (ef_val_nonneg 1 n (g := word n G)) (pair_nonneg r n (g := word n G))
    --> this : 0 ≤ min (app (ef_val 1) n (word n G)) (app (hp_pair r) n (word n G))
    simp only [app, app30, hp_val, Nat.min_eq_right (Nat.le_add_left 1 (r + 1)), Nat.add_sub_cancel] at this ⊢
    exact (ite_le_sup ..).trans (max_le le_rfl (le_add_of_nonneg_right (mul_nonneg (Nat.ofNat_nonneg _) this)))
  grw [sum_le_sum fun r _ => e r, sum_add_distrib, ← mul_sum, sum_const, card_range, nsmul_eq_mul, v]
  --> ⊢ (↑24 * if G ∈ polys n then wB G * ind ¬cov (verts G) else 0) + 24 * ∑ i ∈ range 24, min (if G ∈ polys n then wB G * ind ¬cov (verts G) else 0) (app (hp_pair i) n (word n G)) ≤ …
  by_cases m : G ∈ polys n ∧ ¬cov (verts G)
  --> m : G ∈ polys n ∧ ¬cov (verts G)
  · grw [sum_le_sum fun _ _ => min_le_right _ _, sum_pair F.pat hn h (codes_word hn)]; /-> ⊢ … + 24 * pairs G ≤ … -/ simp [m, mul_add]
  --> m : ¬(G ∈ polys n ∧ ¬cov (verts G))
  · grw [sum_le_sum fun _ _ => min_le_left _ _]; /-> ⊢ (… + 24 * ∑ i ∈ range 24, if G ∈ polys n then wB G * ind ¬cov (verts G) else 0) ≤ … -/ obtain m | m := not_and_or.1 m <;> simp [m]

#pace Eff.sum_val
theorem under_pairs (F : Ok) :
    Over hp_upper (-(∑ n ∈ boxes 16, mult n * ∑ G ∈ polys n, (wB G + pairs G) * ind ¬cov (verts G)) / ef_theta) := by
  unfold hp_upper
  --> ⊢ Over (fun d => ef_sum 1 d) …
  refine (over_sum F 1).anti (div_le_div_of_nonneg_right ?_ F.theta'.le)
  --> ⊢ … ≤ (if 1 = 0 then 1 else -1) * ((∑ r ∈ range 24, ∑ n ∈ grid, seen (1 * (r + 2)) n) / 24)
  simp only [one_ne_zero, if_false, neg_mul, one_mul, neg_le_neg_iff, div_eq_inv_mul]
  --> ⊢ 24⁻¹ * ∑ x ∈ range 24, ∑ x_1 ∈ grid, seen (x + 2) x_1 ≤ …
  have k {n} (h : n ∈ {n ∈ grid | ∑ r ∈ range 24, seen (r + 2) n ≠ 0}) : n ∈ boxes 16 ∧ Fits n := by
    rw [mem_filter, mem_grid] at h
    --> h : (n 0 ≤ 16 ∧ n 1 ≤ 8 ∧ n 2 ≤ 8) ∧ ∑ r ∈ range 24, seen (r + 2) n ≠ 0
    obtain ⟨r, -, z⟩ := exists_ne_zero_of_sum_ne_zero h.2
    --> r : ℕ;  z : seen (r + 2) n ≠ 0
    obtain ⟨a, b, c, d⟩ := (ite_ne_right_iff.1 (mt (seen_zero F) z)).1
    --> a : 1 ≤ n 2;  b : n 2 ≤ n 1;  c : n 1 ≤ n 0;  d : n 0 * n 1 ≤ 80
    exact ⟨mem_boxes.2 ⟨a, b, c, h.1.1⟩, h.1.1, h.1.2.1, h.1.2.2, d⟩
  rw [sum_comm, ← sum_filter_ne_zero, mul_sum]
  --> ⊢ ∑ i ∈ grid with ∑ x ∈ range 24, seen (x + 2) i ≠ 0, 24⁻¹ * ∑ x ∈ range 24, seen (x + 2) i ≤ …
  refine (sum_le_sum fun n h => ?_).trans (sum_le_sum_of_subset_of_nonneg (fun n h => (k h).1) fun n _ _ =>
    mul_nonneg (Nat.cast_nonneg _) (sum_nonneg' fun G => mul_nonneg (add_nonneg (wB_nonneg G) pairs_nonneg) (ind_nonneg _)))
  --> n : Fin 3 → ℕ;  h : n ∈ {x ∈ grid | ∑ x_1 ∈ range 24, seen (x_1 + 2) x ≠ 0}
  --> ⊢ 24⁻¹ * ∑ x ∈ range 24, seen (x + 2) n ≤ ↑(mult n) * ∑ G ∈ polys n, (wB G + pairs G) * ind ¬cov (verts G)
  unfold seen
  --> ⊢ 24⁻¹ * ∑ x ∈ range 24, ↑(mult n) * ∑ G ∈ (brick n ×ˢ univ).powerset, (half (x + 2) 0 n G + half (x + 2) 1 n G) ≤ …
  grw [← mul_sum, sum_comm, sum_le_sum fun G m => (sum_le_sum fun r _ => (@halves n G (r + 2) F).2).trans (sum_val F (k h).2 (mem_powerset.1 m)),
    ← mul_sum, sum_ite_mem, inter_eq_right.2 fun _ m => mem_powerset.2 (polys_subset m)]
  --> ⊢ 24⁻¹ * (↑(mult n) * (24 * ∑ i ∈ polys n, (wB i + pairs i) * ind ¬cov (verts i))) ≤ …
  linarith

#pace Eff.under_pairs
end Eff

end

section -- Final.Upper






namespace Final
open Finset Base Bethe Numerics

theorem upper (F : Facts) : Upper fn_bound := by
  have E : Eff.Ok := by constructor <;> simp only [F.all]
  have bethe := le_free₂ (L := 16) isAnchor_lo (Flm.invar_cov F.Flm_Cov)
    (Flm.hasSum_cov F.Flm_Cov F.Flm_Kids F.Flm_Sum F.chance (fun _ h => h.Flm_Sum) isAnchor_lo) Subset.rfl
  --> bethe : (f0 + ∑ j ∈ range tm_n, tm_c j * nlZB (Flm.region j) + ∑ n ∈ boxes 16, ↑(mult n) * ∑ G ∈ polys n, (wB G + pairs G) * ind ¬Flm.cov (verts G)) ≤ free
  have tm := TM.bound (by constructor <;> simp only [F.all]) (by decide) F.chance fun _ h => h.Final_TestU.1
  --> tm : (-1) ^ 0 * (3 * Real.log 2 - f0 - ∑ j ∈ range tm_n, tm_c j * nlZB (TM.region j)) ≤ tm_bound 0
  rw [show TM.region = Flm.region from rfl] at tm
  --> tm : (-1) ^ 0 * (3 * Real.log 2 - f0 - ∑ j ∈ range tm_n, tm_c j * nlZB (Flm.region j)) ≤ tm_bound 0
  refine le_of_not_gt fun n => not_over fn_rounds.eq_def F.chance (fun _ h => h.Final_NumU.1) (over_sub (Eff.under_pairs E) ?_)
  --> n : fn_bound < value
  --> ⊢ fn_room / ef_theta ≤ (-∑ n ∈ boxes 16, ↑(mult n) * ∑ G ∈ polys n, (wB G + pairs G) * ind ¬Flm.cov (verts G)) / ef_theta
  exact div_le_div_of_nonneg_right (by rw [free] at bethe; linarith only [bethe, tm, n, F.Final_NumU.1]) E.theta'.le

#pace Final.upper
end Final

end
theorem main : Facts → Upper (2.0628609804940870202148) := Final.upper
```
